# Interface tension of the Ising model in three dimensions: bounds proved in Lean

## Problem

Spins ±1 in the cube [−n, n]³ of the cubic lattice have weight exp((3/5) Σ σ(x) σ(y)), summed over the bonds that touch the cube. Let Z₊(n) be the partition function when all spins outside the cube are plus. Let Z±(n) be the partition function when those outside are plus where their third coordinate is at least 0, and minus elsewhere. The number is the interface tension in units of the temperature: the limit of log(Z₊(n) / Z±(n)) / (2n + 1)².

## Result

The exact value is between 1.18121494022563584319892383121045 and 1.18121494022563584319892891906931. The gap is 4.3e-24 of its size. This result is probabilistic: some of the numerical facts use random numbers, and the proof shows that the chance of a false bound passing is at most 10⁻⁹.

## The claim in Lean 4

```lean
import Mathlib

namespace Problem

noncomputable section

abbrev Site := Fin 3 → ℤ

def box (n : ℕ) : Finset Site := Fintype.piFinset fun _ => Finset.Icc (-(n : ℤ)) n

/-- In `box n` the minus spins are those in `S`. Outside it the spins are given by `outside`. -/
def spin (outside : Site → ℝ) (n : ℕ) (S : Finset Site) (x : Site) : ℝ :=
  if x ∈ box n then (if x ∈ S then -1 else 1) else outside x

/-- The sum of `σ x * σ y` over the bonds that touch `box n`. -/
def agreement (n : ℕ) (σ : Site → ℝ) : ℝ :=
  ∑ x ∈ box (n + 1), ∑ i : Fin 3,
    if x ∈ box n ∨ x + Pi.single i 1 ∈ box n then σ x * σ (x + Pi.single i 1) else 0

def partition (outside : Site → ℝ) (n : ℕ) : ℝ :=
  ∑ S ∈ (box n).powerset, Real.exp (3 / 5 * agreement n (spin outside n S))

def interfaceCost (n : ℕ) : ℝ :=
  Real.log (partition (fun _ => 1) n / partition (fun x => if 0 ≤ x 2 then 1 else -1) n)

end

end Problem

noncomputable def value : ℝ :=
  Filter.limsup (fun n : ℕ => Problem.interfaceCost n / (2 * (n : ℝ) + 1) ^ 2) Filter.atTop

def Lower (b : ℝ) : Prop := b ≤ value

def Upper (b : ℝ) : Prop := value ≤ b
```

## Numerical facts for the lower bound

The proof assumes some finite numerical facts, as the proposition `Facts`, with their definitions in the namespace `Numerics`. They were checked in ball arithmetic by a generated program, which isn't shown.

Some assertions are random. `Passes d` says that those hold for a draw `d` of independent uniform numbers, whose law is `Chance.law`. Of them, `Facts` says only that they hold with probability above 10⁻⁹.

## Proof for the lower bound

Comments that start with `-->` or `/->` are Lean's own output: what is new in the first goal and its hypotheses before the next tactic, apart from very long entries. In them, … is a subterm that hasn't changed since that goal or hypothesis was last shown.

```lean
-- For speed only: no linters, and no simp lemmas or instances that the proof does not use.
set_option linter.all false
set_option maxHeartbeats 400000
run_meta do
  let keep := Std.HashSet.ofList (("… (1076884 characters of data)".splitOn " ").map String.toNat!)
  let k (n : Lean.Name) := keep.contains n.hash.toNat
  Lean.modifyEnv (Lean.Meta.simpExtension.modifyState · fun s => { s with post := s.post.mapArrays (·.filter fun t => k t.origin.key) })
  Lean.modifyEnv (Lean.Meta.instanceExtension.modifyState · fun s => { s with discrTree := s.discrTree.mapArrays (·.filter (·.globalName?.all k)) })
section -- A.Fold

/-! Identifies the local definitions of the translated program with members of generic modules, by explicit congruences. -/
namespace Fold
open Lean Meta Elab Tactic

abbrev M := StateRefT (Std.HashMap Expr (Expr × Expr)) (StateRefT (List Syntax) TermElabM)
def tr (t a b c h k : Expr) := mkApp6 (.const ``Eq.trans [1]) t a b c h k
def sy (t a b h : Expr) := mkApp4 (.const ``Eq.symm [1]) t a b h
def rf (t a : Expr) := mkApp2 (.const ``Eq.refl [1]) t a
def cg (t f g a b h k : Expr) := mkApp8 (.const ``congr [1, 1]) t.bindingDomain! t.bindingBody! f g a b h k
def fe (t f g h : Expr) := mkApp5 (.const ``funext [1, 1]) t.bindingDomain! (.lam `x t.bindingDomain! t.bindingBody! .default) f g h

partial def ext (t h : Expr) : MetaM Expr := do
  let .forallE _ u t' _ := t | return h
  withLocalDeclD `x u fun x => do
    let k ← ext t' (h.app x)
    let e ← inferType k
    return fe t e.appFn!.appArg!.appFn! (← mkLambdaFVars #[x] e.appArg!) (← mkLambdaFVars #[x] k)

def param (env : Environment) : Expr → Option Expr
  | .app (.const (.str (.str `G _) p) _) s => do
    let n := (← s.getAppFn.constName?).appendAfter ("_" ++ p)
    guard (env.contains n)
    mkAppN (.const n []) s.getAppArgs
  | .const (.str `Numerics s) _ => if s.startsWith "x_" then some (.const (.str `G (s ++ "_eq")) []) else none
  | _ => none

def table (env : Environment) (m : NameMap Syntax) (e : Expr) : Option Syntax := do
  let n@(.str (.str `Numerics _) s) ← e.getAppFn.constName? | none
  guard (!e.hasLooseBVars && (← env.find? n).type.getForallArity = e.getAppNumArgs + 1)
  m.find? (.mkSimple s)

mutual
partial def norm (m : NameMap Syntax) (t e : Expr) : M (Expr × Expr) := do
  let env ← getEnv
  let l ← get
  let r ← IO.mkRef #[]
  e.forEach' fun x => do
    unless x.isFVar && l.contains x || (param env x).isSome || (table env m x).isSome do return true
    r.modify (·.push x); return false
  let xs ← r.get
  let v (i : Nat) := Expr.fvar ⟨.num `fold i⟩
  let mut f := (e.replace fun x => (xs.idxOf? x).map v).abstract ((Array.range xs.size).map v)
  let mut t := t
  for x in xs.reverse do
    let u ← inferType x
    f := .lam `x u f .default; t := .forallE `x u t .default
    unless (← get).contains x do
      if let some h := param env x then
        let y := (← inferType h).appArg!
        let (z, k) ← norm m u y
        modify (·.insert x (z, tr u x y z h k))
      else
        let w ← instantiateMVars (← Term.elabTermAndSynthesize (table env m x).get! u)
        let q := mkApp2 (.const (w.appFn!.constName!.appendAfter "_uniq") []) w.appArg! x
        let d := mkAppN (.const (x.getAppFn.constName!.str "eq_def") []) x.getAppArgs
        let a := Expr.lam `i u.bindingDomain! (← inferType d).bindingBody!.appArg! .default
        let b := (← inferType q).bindingDomain!.appArg!
        modify (·.insert x (x, rf u x))
        let h ← go m u a b
        modify (·.insert x (w, q.app (tr u x a b (fe u x a d) h)))
  let mut (a, b, p) := (f, f, rf t f)
  for x in xs do
    let (g, h) := (← get)[x]!
    p := cg t a b x g p h; a := a.app x; b := b.app g; t := t.bindingBody!
  return (b.headBeta, p)

partial def go (m : NameMap Syntax) (t e g : Expr) : M Expr := do
  let rec inner : Expr → Bool
    | .lam _ _ b _ | .mdata _ b => inner b
    | .letE n _ _ _ _ => (toString n).startsWith "m"
    | _ => false
  let rec lets (xs ys : Array Expr) (e : Expr) : M Expr := do
    let (true, .letE n u v b _) := (inner e, e.consumeMData) | return (← getLCtx).mkLambda ys (← go m t (e.instantiateRev xs) g) false
    let v := v.instantiateRev xs |>.consumeMData
    let w ← instantiateMVars (← Term.elabTermAndSynthesize (← modifyGetThe (List Syntax) fun l => (l.head![2], l.tail)) u)
    let .app c s := w | throwError "{w}"
    let k ← ext u (.app (.const (c.constName!.appendAfter "_def") []) s)
    let z := (← inferType k).appArg!
    let h := tr u v z w (← go m u v z) (sy u w z k)
    withLetDecl n u v fun x => withLetDecl `h (mkApp3 (.const ``Eq [1]) u x w) h fun y => do
      modify (·.insert x (w, y))
      lets (xs.push x) ((ys.push x).push y) b
  match inner e, e.consumeMData with
  | true, .lam n u _ i =>
    let (a, h) ← norm m t e
    withLocalDecl n i u fun x => do
      let b := a.consumeMData.bindingBody!.instantiate1 x
      let k := mkExpectedPropHint (← go m t.bindingBody! b (g.beta #[x])) (mkApp3 (.const ``Eq [1]) t.bindingBody! (a.app x) (g.app x))
      return tr t e a g h (fe t a g (.lam n u (k.abstract #[x]) i))
  | true, _ => lets #[] #[] e
  | _, _ =>
    let (a, h) ← norm m t e
    let (b, k) ← norm m t g
    let strip (e : Expr) : CoreM Expr := Core.transform e (post := fun e => pure <| .done <| match e with | .letE n t v b _ => if b.hasLooseBVar 0 then .letE n t v b true else b.instantiate1 v | e => if e.isAppOfArity ``instOfNatAtLeastTwo 4 then e.appFn! else e.consumeMData)
    unless a == b do unless (← strip a) == (← strip b) do throwError "{a}\ndiffers from\n{b}"
    return tr t e a g h (sy t g b k)
end

syntax item := ident " := " term
elab "fold_lets" "[" l:item,* "]" : tactic => withMainContext do
  let g ← getMainGoal
  let some (t, .const c _, r) := (← instantiateMVars (← g.getType)).consumeMData.eq? | throwError "not an equation"
  let m := l.getElems.foldl (fun (m : NameMap Syntax) s => m.insert s.raw[0].getId s.raw[2]) {}
  g.assign (← withEnableInfoTree false <| withTheReader Core.Context (fun c => { c with maxRecDepth := 100000, maxHeartbeats := 0 }) do (go m t (← getConstInfo c).value! r).run' {} |>.run' (l.getElems.raw.toList.filter fun s => (toString s[0].getId).startsWith "m"))
end Fold

end

section -- A.Gen


noncomputable section
namespace G
set_option maxRecDepth 100000
structure Scan where (n : ℕ) (x0 : ℕ) (f : ℕ → ℕ → ℕ)
@[irreducible] def Scan.t (S : Scan) (i : ℕ) : ℕ := ((if («i» = (0 : ℕ)) then (S.x0) else (S.f («i» - (1 : ℕ)) (S.t («i» - (1 : ℕ))))))
theorem Scan.t_uniq (S : Scan) (F : ℕ → ℕ) (h : F = fun (i : ℕ) => ((if («i» = (0 : ℕ)) then (S.x0) else (S.f («i» - (1 : ℕ)) (F («i» - (1 : ℕ))))))) : F = S.t :=
  funext fun i => Nat.strong_induction_on i fun i ih => by rw [h, Scan.t]; /-> ⊢ (fun i => if i = 0 then S.x0 else S.f (i - 1) (F (i - 1))) i = if i = 0 then S.x0 else S.f (i - 1) (S.t (i - 1)) -/ simp +contextual (disch := omega) only [ih]
structure Rows where (sl : ℕ) (m : ℕ) (od : ℕ) (c : ℕ → ℕ)
irreducible_def Rows.r0 (S : Rows) : ℕ := (Numerics.«sr» (S.sl))
irreducible_def Rows.p0 (S : Rows) : ℕ := (Numerics.«st» (S.r0))
irreducible_def Rows.e0 (S : Rows) : ℕ := ((((S.od) % (3 : ℕ)) * Numerics.«NE») + (S.p0))
irreducible_def Rows.en (S : Rows) (p : ℕ) : ℕ := (((Numerics.«oen» ((S.e0) + «p»)) / (2 : ℕ)))
irreducible_def Rows.f (S : Rows) (p : ℕ) (x : ℕ) : ℕ := (let «e» : ℕ := (Numerics.«oen» ((S.e0) + «p»)); let «y» : ℕ := (S.c («e» / (2 : ℕ))); (if ((«e» % (2 : ℕ)) = (1 : ℕ)) then «y» else (Numerics.«fadd» «x» «y»)))
def Rows.sc (S : Rows) : Scan := (G.Scan.mk ((Numerics.«st» (Numerics.«sr» ((S.sl) + (S.m)))) - (S.p0)) (0 : ℕ) S.f)
@[simp] theorem Rows.sc_n (S : Rows) : S.sc.n = ((Numerics.«st» (Numerics.«sr» ((S.sl) + (S.m)))) - (S.p0)) := by rw [Rows.sc]
@[simp] theorem Rows.sc_x0 (S : Rows) : S.sc.x0 = (0 : ℕ) := by rw [Rows.sc]
@[simp] theorem Rows.sc_f (S : Rows) : S.sc.f = S.f := by rw [Rows.sc]
irreducible_def Rows.seg (S : Rows) (l : ℕ) : ℕ := (let «r» : ℕ := (Numerics.«row» «l»); let «p» : ℕ := (Numerics.«st» «r»); (((«p» - (S.p0)) * (131072 : ℕ)) + ((Numerics.«st» («r» + (1 : ℕ))) - «p»)))
structure Fsum where (n : ℕ) (c : ℕ → ℕ → ℕ) (a : ℕ)
irreducible_def Fsum.f (S : Fsum) (i : ℕ) (x : ℕ) : ℕ := ((Numerics.«fadd» «x» (S.c (S.a) «i»)))
def Fsum.sc (S : Fsum) : Scan := (G.Scan.mk (S.n) (12610078956637388800 : ℕ) S.f)
@[simp] theorem Fsum.sc_n (S : Fsum) : S.sc.n = (S.n) := by rw [Fsum.sc]
@[simp] theorem Fsum.sc_x0 (S : Fsum) : S.sc.x0 = (12610078956637388800 : ℕ) := by rw [Fsum.sc]
@[simp] theorem Fsum.sc_f (S : Fsum) : S.sc.f = S.f := by rw [Fsum.sc]
irreducible_def Fsum.out (S : Fsum) : ℕ := (S.sc.t (S.n))
structure View where (J : ℕ) (d : ℕ) (od : ℕ) (wo : ℕ → ℕ) (xo : ℕ → ℕ)
irreducible_def View.kd (S : View) : ℕ := (((Numerics.«dsc» ((S.d) % (20 : ℕ))) / (100 : ℕ)) % (10 : ℕ))
irreducible_def View.fi (S : View) : ℕ := (((Numerics.«dsc» ((S.d) % (20 : ℕ))) / (10 : ℕ)) % (10 : ℕ))
irreducible_def View.fo (S : View) : ℕ := ((Numerics.«dsc» ((S.d) % (20 : ℕ))) % (10 : ℕ))
irreducible_def View.sl (S : View) : ℕ := (Numerics.«slc» (S.J) ((Numerics.«dsc» ((S.d) % (20 : ℕ))) / (1000 : ℕ)))
irreducible_def View.dr (S : View) : ℕ := (if (((S.kd) = (0 : ℕ)) ∧ (((S.fi) = (0 : ℕ)) ∧ ((0 : ℕ) < (S.fo)))) then (1 : ℕ) else (0 : ℕ))
irreducible_def View.c (S : View) (e : ℕ) : ℕ := ((Numerics.«fmul» (Numerics.«df» ((«e» % (4194304 : ℕ)) / (2 : ℕ))) (Numerics.«fexp» ((S.wo (((S.fo) * (131072 : ℕ)) + (Numerics.«tg» «e»))) + (if ((S.dr) = (0 : ℕ)) then (0 : ℕ) else (S.xo ((((Numerics.«lab» («e» / (549755813888 : ℕ))) % (131072 : ℕ)) * (131072 : ℕ)) + (Numerics.«tg» «e»))))))))
def View.rs (S : View) : Rows := (G.Rows.mk (S.sl) (if ((S.kd) = (0 : ℕ)) then (1 : ℕ) else (Numerics.«chi» (S.J))) (S.od) S.c)
@[simp] theorem View.rs_sl (S : View) : S.rs.sl = (S.sl) := by rw [View.rs]
@[simp] theorem View.rs_m (S : View) : S.rs.m = (if ((S.kd) = (0 : ℕ)) then (1 : ℕ) else (Numerics.«chi» (S.J))) := by rw [View.rs]
@[simp] theorem View.rs_od (S : View) : S.rs.od = (S.od) := by rw [View.rs]
@[simp] theorem View.rs_c (S : View) : S.rs.c = S.c := by rw [View.rs]
irreducible_def View.c2 (S : View) (p : ℕ) (i : ℕ) : ℕ := (let «y» : ℕ := (S.c (Numerics.«ent» («p» + «i»))); ((Numerics.«fmul» («y» % (18014398509481984 : ℕ)) («y» % (18014398509481984 : ℕ))) + (((«y» / (18014398509481984 : ℕ)) * (2 : ℕ)) * (18014398509481984 : ℕ))))
def View.n2_i (S : View) (p : ℕ) (l : ℕ) : Fsum := (G.Fsum.mk «l» S.c2 «p»)
@[simp] theorem View.n2_i_n (S : View) (p : ℕ) (l : ℕ) : (S.n2_i p l).n = «l» := by rw [View.n2_i]
@[simp] theorem View.n2_i_c (S : View) (p : ℕ) (l : ℕ) : (S.n2_i p l).c = S.c2 := by rw [View.n2_i]
@[simp] theorem View.n2_i_a (S : View) (p : ℕ) (l : ℕ) : (S.n2_i p l).a = «p» := by rw [View.n2_i]
irreducible_def View.n2 (S : View) (p : ℕ) (l : ℕ) : ℕ := ((((S.n2_i p l).out) / (2 : ℕ)))
irreducible_def View.rm (S : View) (i : ℕ) : ℕ := (let «r» : ℕ := ((S.rs.r0) + «i»); (Numerics.«flog» (if ((S.d) < (20 : ℕ)) then (S.rs.sc.t ((Numerics.«st» («r» + (1 : ℕ))) - (S.rs.p0))) else (S.n2 (Numerics.«st» «r») (Numerics.«ln» «r»)))))
irreducible_def View.xi (S : View) (l : ℕ) : ℕ := ((S.rm ((Numerics.«row» (((S.sl) * (131072 : ℕ)) + «l»)) - (S.rs.r0))))
irreducible_def View.c1 (S : View) (a : ℕ) (i : ℕ) : ℕ := ((Numerics.«fexp» ((S.xi (((«a» % (131072 : ℕ)) * (131072 : ℕ)) + (Numerics.«tg» (Numerics.«ent» ((«a» / (131072 : ℕ)) + «i»))))) + (1152 : ℕ))))
def View.n1_i (S : View) (a : ℕ) (l : ℕ) : Fsum := (G.Fsum.mk «l» S.c1 «a»)
@[simp] theorem View.n1_i_n (S : View) (a : ℕ) (l : ℕ) : (S.n1_i a l).n = «l» := by rw [View.n1_i]
@[simp] theorem View.n1_i_c (S : View) (a : ℕ) (l : ℕ) : (S.n1_i a l).c = S.c1 := by rw [View.n1_i]
@[simp] theorem View.n1_i_a (S : View) (a : ℕ) (l : ℕ) : (S.n1_i a l).a = «a» := by rw [View.n1_i]
irreducible_def View.n1 (S : View) (a : ℕ) (l : ℕ) : ℕ := (((S.n1_i a l).out))
irreducible_def View.u (S : View) (x : ℕ) : ℕ := (let «r» : ℕ := (Numerics.«row» ((((8 : ℕ) + ((4 : ℕ) * (S.J))) * (131072 : ℕ)) + «x»)); (if ((S.kd) = (0 : ℕ)) then (S.xi «x») else (if ((S.kd) = (1 : ℕ)) then (0 : ℕ) else (Numerics.«flog» (S.n1 (((Numerics.«st» «r») * (131072 : ℕ)) + «x») (Numerics.«ln» «r»))))))
irreducible_def View.wi (S : View) (x : ℕ) : ℕ := (((if ((«x» / (131072 : ℕ)) = (S.fo)) then (0 : ℕ) else (S.wo «x»)) + (if ((«x» / (131072 : ℕ)) = (if ((S.kd) = (0 : ℕ)) then (S.fi) else (0 : ℕ))) then (S.u («x» % (131072 : ℕ))) else (0 : ℕ))))
irreducible_def View.off (S : View) : ℕ := (if ((S.kd) < (2 : ℕ)) then (1600 : ℕ) else (2816 : ℕ))
irreducible_def View.wr (S : View) (k : ℕ) : ℕ := ((if ((S.kd) = (1 : ℕ)) then (S.xi (((«k» % (131072 : ℕ)) * (131072 : ℕ)) + (Numerics.«fld» «k» (S.fi)))) else (S.u (Numerics.«fld» «k» (if ((S.kd) = (0 : ℕ)) then (S.fi) else (0 : ℕ))))))
irreducible_def View.ns (S : View) (k : ℕ) : ℕ := ((if ((S.kd) < (2 : ℕ)) then (1 : ℕ) else (if ((Numerics.«chi» (S.J)) ≤ («k» % (131072 : ℕ))) then (0 : ℕ) else (if ((S.kd) = (3 : ℕ)) then (Numerics.«nsb» (Numerics.«fld» «k» (S.fi))) else (1 : ℕ)))))
irreducible_def View.lb (S : View) (k : ℕ) (j : ℕ) : ℕ := ((((if ((S.kd) = (0 : ℕ)) then (S.sl) else ((S.sl) + («k» % (131072 : ℕ)))) * (131072 : ℕ)) + (if ((S.kd) = (3 : ℕ)) then (Numerics.«pdep» (Numerics.«fld» «k» (S.fi)) «j») else (Numerics.«fld» «k» (S.fi)))))
structure Stage where (j : ℕ) (k : ℕ) (wa : ℕ → ℕ) (xa : ℕ → ℕ) (wb : ℕ → ℕ) (xb : ℕ → ℕ)
irreducible_def Stage.J (S : Stage) : ℕ := ((S.j) / (32 : ℕ))
irreducible_def Stage.da (S : Stage) : ℕ := (Numerics.«prg» (((((S.j) / (8 : ℕ)) % (4 : ℕ)) * (2 : ℕ)) + (0 : ℕ)) (S.k))
irreducible_def Stage.la (S : Stage) : ℕ := ((Numerics.«jl» (S.j) (S.k) ((0 : ℕ) * (min (S.k) (1 : ℕ)))) % (4096 : ℕ))
def Stage.a (S : Stage) : View := (G.View.mk (S.J) (S.da) ((Numerics.«jl» (S.j) (S.k) (0 : ℕ)) / (4096 : ℕ)) S.wa S.xa)
@[simp] theorem Stage.a_J (S : Stage) : S.a.J = (S.J) := by rw [Stage.a]
@[simp] theorem Stage.a_d (S : Stage) : S.a.d = (S.da) := by rw [Stage.a]
@[simp] theorem Stage.a_od (S : Stage) : S.a.od = ((Numerics.«jl» (S.j) (S.k) (0 : ℕ)) / (4096 : ℕ)) := by rw [Stage.a]
@[simp] theorem Stage.a_wo (S : Stage) : S.a.wo = S.wa := by rw [Stage.a]
@[simp] theorem Stage.a_xo (S : Stage) : S.a.xo = S.xa := by rw [Stage.a]
irreducible_def Stage.db (S : Stage) : ℕ := (Numerics.«prg» (((((S.j) / (8 : ℕ)) % (4 : ℕ)) * (2 : ℕ)) + (1 : ℕ)) (S.k))
irreducible_def Stage.lb (S : Stage) : ℕ := ((Numerics.«jl» (S.j) (S.k) ((1 : ℕ) * (min (S.k) (1 : ℕ)))) % (4096 : ℕ))
def Stage.b (S : Stage) : View := (G.View.mk (S.J) (S.db) ((Numerics.«jl» (S.j) (S.k) (1 : ℕ)) / (4096 : ℕ)) S.wb S.xb)
@[simp] theorem Stage.b_J (S : Stage) : S.b.J = (S.J) := by rw [Stage.b]
@[simp] theorem Stage.b_d (S : Stage) : S.b.d = (S.db) := by rw [Stage.b]
@[simp] theorem Stage.b_od (S : Stage) : S.b.od = ((Numerics.«jl» (S.j) (S.k) (1 : ℕ)) / (4096 : ℕ)) := by rw [Stage.b]
@[simp] theorem Stage.b_wo (S : Stage) : S.b.wo = S.wb := by rw [Stage.b]
@[simp] theorem Stage.b_xo (S : Stage) : S.b.xo = S.xb := by rw [Stage.b]
irreducible_def Stage.g (S : Stage) (y : ℕ) (l : ℕ) : ℕ := ((if («y» < (2251799813685248 : ℕ)) then (((S.a.wr «y») + «l») + (((7168 : ℕ) - (S.la)) - (S.a.off))) else (((S.b.wr («y» % (2251799813685248 : ℕ))) + «l») + (((7168 : ℕ) - (S.lb)) - (S.b.off)))))
irreducible_def Stage.lam (S : Stage) (y : ℕ) : ℕ := ((if («y» < (2251799813685248 : ℕ)) then (S.la) else (S.lb)))
irreducible_def Stage.ns (S : Stage) (y : ℕ) : ℕ := ((if («y» < (2251799813685248 : ℕ)) then (S.a.ns «y») else (S.b.ns («y» % (2251799813685248 : ℕ)))))
irreducible_def Stage.seg (S : Stage) (y : ℕ) (i : ℕ) : ℕ := ((if («y» < (2251799813685248 : ℕ)) then (S.a.rs.seg (S.a.lb «y» «i»)) else ((S.b.rs.seg (S.b.lb («y» % (2251799813685248 : ℕ)) «i»)) + (70368744177664 : ℕ))))
irreducible_def Stage.T (S : Stage) (p : ℕ) : ℕ := ((if («p» < (536870912 : ℕ)) then (S.a.rs.sc.t «p») else (S.b.rs.sc.t («p» - (536870912 : ℕ)))))
irreducible_def Stage.en (S : Stage) (p : ℕ) : ℕ := ((if («p» < (536870912 : ℕ)) then (S.a.rs.en «p») else (S.b.rs.en («p» - (536870912 : ℕ)))))
irreducible_def Stage.c (S : Stage) (p : ℕ) : ℕ := ((if («p» < (536870912 : ℕ)) then (S.a.c (S.a.rs.en «p»)) else (S.b.c (S.b.rs.en («p» - (536870912 : ℕ))))))
irreducible_def Stage.nk (S : Stage) (y : ℕ) (t : ℕ) : ℕ := ((if («y» < (2251799813685248 : ℕ)) then (Numerics.«setf» «y» (S.a.fo) «t») else ((Numerics.«setf» («y» % (2251799813685248 : ℕ)) (S.b.fo) «t») + ((min (S.k) (1 : ℕ)) * (2251799813685248 : ℕ)))))
irreducible_def Stage.op (S : Stage) : ℕ := (((max (Numerics.«jl» (S.j) (S.k) (2 : ℕ)) ((1 : ℕ) - (S.k))) * (64 : ℕ)) + ((Numerics.«jl» (S.j) (S.k) (3 : ℕ)) % (64 : ℕ)))
irreducible_def Stage.sa (S : Stage) : ℕ := (((Numerics.«pwt» (((S.la) + (448 : ℕ)) - (max (S.la) (S.lb)))) ^ (2 : ℕ)) * (64 : ℕ))
irreducible_def Stage.sb (S : Stage) : ℕ := (((Numerics.«pwt» (((S.lb) + (448 : ℕ)) - (max (S.la) (S.lb)))) ^ (2 : ℕ)) * (64 : ℕ))
irreducible_def Stage.cl (S : Stage) (y : ℕ) : ℕ := ((if («y» < (2251799813685248 : ℕ)) then ((S.sa) + (if ((S.k) < (2 : ℕ)) then (((Numerics.«fld» «y» (2 : ℕ)) % ((S.op) % (64 : ℕ))) + (1 : ℕ)) else (0 : ℕ))) else ((S.sb) + (if ((S.k) < (5 : ℕ)) then (((Numerics.«fld» «y» (2 : ℕ)) % ((S.op) % (64 : ℕ))) + (1 : ℕ)) else (0 : ℕ)))))
irreducible_def Stage.q (S : Stage) : ℝ := (Real.exp (((Real.log (2 : ℝ)) * (Nat.cast (max (S.la) (S.lb)) : ℝ)) / (64 : ℝ)))
structure Cum where (n : ℕ) (c : ℕ → ℕ)
@[irreducible] def Cum.t (S : Cum) (i : ℕ) : ℕ := ((if («i» = (0 : ℕ)) then (0 : ℕ) else ((S.t («i» - (1 : ℕ))) + (S.c («i» - (1 : ℕ))))))
theorem Cum.t_uniq (S : Cum) (F : ℕ → ℕ) (h : F = fun (i : ℕ) => ((if («i» = (0 : ℕ)) then (0 : ℕ) else ((F («i» - (1 : ℕ))) + (S.c («i» - (1 : ℕ))))))) : F = S.t :=
  funext fun i => Nat.strong_induction_on i fun i ih => by rw [h, Cum.t]; /-> ⊢ (fun i => if i = 0 then 0 else F (i - 1) + S.c (i - 1)) i = if i = 0 then 0 else S.t (i - 1) + S.c (i - 1) -/ simp +contextual (disch := omega) only [ih]
structure Find where (f : ℕ → ℕ → ℕ → ℕ)
irreducible_def Find.s0 (S : Find) (a : ℕ) (b : ℕ) (x : ℕ) : ℕ := ((if ((«x» % (1073741824 : ℕ)) < (2 : ℕ)) then «x» else (if ((S.f «a» «b» ((«x» / (1073741824 : ℕ)) + ((«x» % (1073741824 : ℕ)) / (2 : ℕ)))) = (0 : ℕ)) then («x» + (((«x» % (1073741824 : ℕ)) / (2 : ℕ)) * (1073741823 : ℕ))) else (((«x» / (1073741824 : ℕ)) * (1073741824 : ℕ)) + ((«x» % (1073741824 : ℕ)) / (2 : ℕ))))))
irreducible_def Find.s1 (S : Find) (a : ℕ) (b : ℕ) (x : ℕ) : ℕ := ((if ((«x» % (1073741824 : ℕ)) < (2 : ℕ)) then «x» else (S.s0 «a» «b» (S.s0 «a» «b» (S.s0 «a» «b» «x»)))))
irreducible_def Find.s2 (S : Find) (a : ℕ) (b : ℕ) (x : ℕ) : ℕ := ((if ((«x» % (1073741824 : ℕ)) < (2 : ℕ)) then «x» else (S.s1 «a» «b» (S.s1 «a» «b» (S.s1 «a» «b» «x»)))))
irreducible_def Find.out (S : Find) (a : ℕ) (b : ℕ) (i : ℕ) (n : ℕ) : ℕ := (((S.s2 «a» «b» (S.s2 «a» «b» (S.s2 «a» «b» ((«i» * (1073741824 : ℕ)) + «n»)))) / (1073741824 : ℕ)))
structure Own where (n : ℕ) (cum : ℕ → ℕ) (m : ℕ) (pt : ℕ → ℕ)
irreducible_def Own.gt (S : Own) (u : ℕ) (b : ℕ) (i : ℕ) : ℕ := (((S.cum «i») - «u»))
def Own.fi (S : Own) : Find := (G.Find.mk S.gt)
@[simp] theorem Own.fi_f (S : Own) : S.fi.f = S.gt := by rw [Own.fi]
irreducible_def Own.nx (S : Own) (k : ℕ) (i : ℕ) : ℕ := (let «u» : ℕ := (S.pt «k»); (if («u» < (S.cum («i» + (1 : ℕ)))) then «i» else (if («u» < (S.cum («i» + (2 : ℕ)))) then («i» + (1 : ℕ)) else (if («u» < (S.cum («i» + (3 : ℕ)))) then («i» + (2 : ℕ)) else (if («u» < (S.cum («i» + (4 : ℕ)))) then («i» + (3 : ℕ)) else (S.fi.out «u» (0 : ℕ) («i» + (4 : ℕ)) (if (((«i» + (12 : ℕ)) ≤ (S.n)) ∧ («u» < (S.cum («i» + (12 : ℕ))))) then (8 : ℕ) else (if (((«i» + (132 : ℕ)) ≤ (S.n)) ∧ («u» < (S.cum («i» + (132 : ℕ))))) then (128 : ℕ) else ((S.n) - («i» + (4 : ℕ)))))))))))
def Own.sc (S : Own) : Scan := (G.Scan.mk (S.m) (0 : ℕ) S.nx)
@[simp] theorem Own.sc_n (S : Own) : S.sc.n = (S.m) := by rw [Own.sc]
@[simp] theorem Own.sc_x0 (S : Own) : S.sc.x0 = (0 : ℕ) := by rw [Own.sc]
@[simp] theorem Own.sc_f (S : Own) : S.sc.f = S.nx := by rw [Own.sc]
structure Expand where (n : ℕ) (c : ℕ → ℕ)
def Expand.cum (S : Expand) : Cum := (G.Cum.mk (S.n) S.c)
@[simp] theorem Expand.cum_n (S : Expand) : S.cum.n = (S.n) := by rw [Expand.cum]
@[simp] theorem Expand.cum_c (S : Expand) : S.cum.c = S.c := by rw [Expand.cum]
irreducible_def Expand.tot (S : Expand) : ℕ := (S.cum.t (S.n))
def Expand.ow (S : Expand) : Own := (G.Own.mk (S.n) S.cum.t (S.tot) Numerics.«idn»)
@[simp] theorem Expand.ow_n (S : Expand) : S.ow.n = (S.n) := by rw [Expand.ow]
@[simp] theorem Expand.ow_cum (S : Expand) : S.ow.cum = S.cum.t := by rw [Expand.ow]
@[simp] theorem Expand.ow_m (S : Expand) : S.ow.m = (S.tot) := by rw [Expand.ow]
@[simp] theorem Expand.ow_pt (S : Expand) : S.ow.pt = Numerics.«idn» := by rw [Expand.ow]
irreducible_def Expand.own (S : Expand) (k : ℕ) : ℕ := ((S.ow.sc.t («k» + (1 : ℕ))))
structure Heads where (T : ℕ → ℕ)
irreducible_def Heads.sm (S : Heads) (e : ℕ) (u : ℕ) (h : ℕ) : ℕ := ((if («u» < ((S.T («e» - «h»)) + (Numerics.«ulg» «h»))) then (1 : ℕ) else (0 : ℕ)))
def Heads.fi (S : Heads) : Find := (G.Find.mk S.sm)
@[simp] theorem Heads.fi_f (S : Heads) : S.fi.f = S.sm := by rw [Heads.fi]
irreducible_def Heads.out (S : Heads) (e : ℕ) (l : ℕ) (u : ℕ) : ℕ := ((if ((«l» = (0 : ℕ)) ∨ («u» < (S.T «e»))) then (0 : ℕ) else (if ((«l» = (1 : ℕ)) ∨ («u» < ((S.T («e» - (1 : ℕ))) + (18014398509481984 : ℕ)))) then (1 : ℕ) else (min «l» ((S.fi.out «e» «u» (1 : ℕ) (if (((5 : ℕ) < «l») ∧ ((S.sm «e» «u» (5 : ℕ)) = (1 : ℕ))) then (4 : ℕ) else («l» - (1 : ℕ)))) + (1 : ℕ))))))
structure Loop where (f : ℕ → ℕ → ℕ)

-- Left out here: 14 repetitive declarations (l0, l1, l2_def, …, far_def).
irreducible_def Loop.out (S : Loop) (a : ℕ) (p : ℕ) : ℕ := (((S.far «a» (S.l1 «a» ((2 : ℕ) * «p»))) / (2 : ℕ)))
structure Chain where (n : ℕ) (key : ℕ → ℕ) (p0 : ℕ → ℕ) (np : ℕ)
@[irreducible] def Chain.w (S : Chain) (t : ℕ) : ℕ := (let «i» : ℕ := («t» % (S.n)); let «x» : ℕ := (if (((0 : ℕ) < «t») ∧ ((S.n) ≤ «t»)) then (S.w ((«t» - (1 : ℕ)) - ((S.n) - (1 : ℕ)))) else ((S.p0 «i») * (65536 : ℕ))); let «q» : ℕ := ((«x» / (65536 : ℕ)) % (16777216 : ℕ)); let «z» : ℕ := (if … (the rest restates the numerics in Lean)
theorem Chain.w_uniq (S : Chain) (F : ℕ → ℕ) (h : F = fun (t : ℕ) => (let «i» : ℕ := («t» % (S.n)); let «x» : ℕ := (if (((0 : ℕ) < «t») ∧ ((S.n) ≤ «t»)) then (F ((«t» - (1 : ℕ)) - ((S.n) - (1 : ℕ)))) else ((S.p0 «i») * (65536 : ℕ))); let «q» : ℕ := ((«x» / (65536 : ℕ)) % (16777216 : ℕ)); let «z» : … (the rest restates the numerics in Lean)
irreducible_def Chain.o (S : Chain) : ℕ := (((S.np) * (S.n)) - (S.n))
irreducible_def Chain.g (S : Chain) (k : ℕ) (i : ℕ) : ℕ := (let «x» : ℕ := (S.w ((S.o) + «i»)); let «q» : ℕ := ((«x» / (65536 : ℕ)) % (16777216 : ℕ)); let «z» : ℕ := (if («i» ≤ «q») then (S.w ((S.o) + «q»)) else «x»); let «p» : ℕ := (if ((«z» % (2 : ℕ)) = («x» % (2 : ℕ))) then «q» else («z» / (1099511627776 : ℕ))); (if ((S.key «p») = «k») then (((2 : ℕ) * «p») + (1 : ℕ)) else ((2 : ℕ) * «p»)))
def Chain.lp (S : Chain) : Loop := (G.Loop.mk S.g)
@[simp] theorem Chain.lp_f (S : Chain) : S.lp.f = S.g := by rw [Chain.lp]
irreducible_def Chain.ptr (S : Chain) (i : ℕ) : ℕ := ((S.lp.out (S.key «i») «i»))
structure Acc where (n : ℕ) (ptr : ℕ → ℕ) (x0 : ℕ) (f : ℕ → ℕ → ℕ)
@[irreducible] def Acc.t (S : Acc) (i : ℕ) : ℕ := ((S.f «i» (if ((S.ptr «i») < «i») then (S.t (S.ptr «i»)) else (S.x0))))
theorem Acc.t_uniq (S : Acc) (F : ℕ → ℕ) (h : F = fun (i : ℕ) => ((S.f «i» (if ((S.ptr «i») < «i») then (F (S.ptr «i»)) else (S.x0))))) : F = S.t := …  -- left out, as it's much like another proof
structure Var where (n : ℕ) (m : ℕ) (c : ℕ → ℕ) (h : ℕ → ℕ) (t : ℕ → ℕ)
irreducible_def Var.w (S : Var) (j : ℕ) : ℕ := (let «x» : ℕ := (S.c «j»); ((((«x» / (64 : ℕ)) * ((S.h «j») + ((4 : ℕ) * ((((S.t («j» + (1 : ℕ))) / (1099511627776 : ℕ)) + (1 : ℕ)) - (((S.t «j») / (1099511627776 : ℕ)) + (if (((0 : ℕ) < «j») ∧ ((S.c («j» - (1 : ℕ))) = «x»)) then (1 : ℕ) else (0 : ℕ))))))) * (64 : ℕ)) + («x» % (64 : ℕ))))
irreducible_def Var.s (S : Var) (g : ℕ) : ℕ := ((∑ «j» ∈ Finset.range (S.n), (if (((S.w «j») % (64 : ℕ)) = «g») then ((S.w «j») / (64 : ℕ)) else (0 : ℕ))))
irreducible_def Var.f (S : Var) (g : ℕ) (x : ℕ) : ℕ := ((max «x» (S.s («g» + (1 : ℕ)))))
def Var.sc (S : Var) : Scan := (G.Scan.mk (S.m) (0 : ℕ) S.f)
@[simp] theorem Var.sc_n (S : Var) : S.sc.n = (S.m) := by rw [Var.sc]
@[simp] theorem Var.sc_x0 (S : Var) : S.sc.x0 = (0 : ℕ) := by rw [Var.sc]
@[simp] theorem Var.sc_f (S : Var) : S.sc.f = S.f := by rw [Var.sc]
irreducible_def Var.out (S : Var) : ℕ := ((S.sc.t (S.m)) + (∑ «j» ∈ Finset.range (S.n), (if (((S.w «j») % (64 : ℕ)) = (0 : ℕ)) then ((S.w «j») / (64 : ℕ)) else (0 : ℕ))))
structure Step where (n : ℕ) (key : ℕ → ℕ) (x : ℕ → ℕ) (lam : ℕ → ℕ) (g : ℕ → ℕ → ℕ) (ns : ℕ → ℕ) (seg : ℕ → ℕ → ℕ) (T : ℕ → ℕ) (en : ℕ → ℕ) (c : ℕ → ℕ) (nk : ℕ → ℕ → ℕ) (cl : ℕ → ℕ) (op : ℕ) (rnd : ℕ → ℕ)
irreducible_def Step.xf (S : Step) (i : ℕ) : ℕ := ((Numerics.«big» ((S.x «i») / (2 : ℕ)) ((S.g ((S.key «i») / (2 : ℕ)) (S.lam ((S.key «i») / (2 : ℕ)))) - (1 : ℕ))))
irreducible_def Step.sn (S : Step) (i : ℕ) : ℕ := ((S.ns ((S.key «i») / (2 : ℕ))))
def Step.sb (S : Step) : Expand := (G.Expand.mk (S.n) S.sn)
@[simp] theorem Step.sb_n (S : Step) : S.sb.n = (S.n) := by rw [Step.sb]
@[simp] theorem Step.sb_c (S : Step) : S.sb.c = S.sn := by rw [Step.sb]
def Step.hd (S : Step) : Heads := (G.Heads.mk S.T)
@[simp] theorem Step.hd_T (S : Step) : S.hd.T = S.T := by rw [Step.hd]
irreducible_def Step.sa (S : Step) (j : ℕ) : ℕ := (let «i» : ℕ := (S.sb.own «j»); let «s» : ℕ := (S.seg ((S.key «i») / (2 : ℕ)) («j» - (S.sb.cum.t «i»))); let «y» : ℕ := (S.xf «i»); ((«s» * (131072 : ℕ)) + (S.hd.out ((«s» / (131072 : ℕ)) + («s» % (131072 : ℕ))) («s» % (131072 : ℕ)) ((«y» - ((«y» % (18014398509481984 : ℕ)) * (2 : ℕ))) - (1571756269952303104 : ℕ)))))
irreducible_def Step.hn (S : Step) (j : ℕ) : ℕ := (((S.sa «j») % (131072 : ℕ)))
def Step.he (S : Step) : Expand := (G.Expand.mk (S.sb.tot) S.hn)
@[simp] theorem Step.he_n (S : Step) : S.he.n = (S.sb.tot) := by rw [Step.he]
@[simp] theorem Step.he_c (S : Step) : S.he.c = S.hn := by rw [Step.he]
irreducible_def Step.tn (S : Step) (j : ℕ) : ℕ := (let «s» : ℕ := (S.sa «j»); let «h» : ℕ := (((«s» / (131072 : ℕ)) % (131072 : ℕ)) - («s» % (131072 : ℕ))); (if («h» = (0 : ℕ)) then (0 : ℕ) else (Numerics.«pos» (S.xf (S.sb.own «j»)) (S.T ((«s» / (17179869184 : ℕ)) + «h»)))))
def Step.tl (S : Step) : Cum := (G.Cum.mk (S.sb.tot) S.tn)
@[simp] theorem Step.tl_n (S : Step) : S.tl.n = (S.sb.tot) := by rw [Step.tl]
@[simp] theorem Step.tl_c (S : Step) : S.tl.c = S.tn := by rw [Step.tl]
irreducible_def Step.nc (S : Step) : ℕ := ((S.tl.t (S.sb.tot)) / (1099511627776 : ℕ))
irreducible_def Step.pt (S : Step) (k : ℕ) : ℕ := (((«k» * (1099511627776 : ℕ)) + (S.rnd ((S.he.tot) + «k»))))
irreducible_def Step.nt (S : Step) : ℕ := (if ((S.pt (S.nc)) < (S.tl.t (S.sb.tot))) then ((S.nc) + (1 : ℕ)) else (S.nc))
def Step.co (S : Step) : Own := (G.Own.mk (S.sb.tot) S.tl.t (S.nt) S.pt)
@[simp] theorem Step.co_n (S : Step) : S.co.n = (S.sb.tot) := by rw [Step.co]
@[simp] theorem Step.co_cum (S : Step) : S.co.cum = S.tl.t := by rw [Step.co]
@[simp] theorem Step.co_m (S : Step) : S.co.m = (S.nt) := by rw [Step.co]
@[simp] theorem Step.co_pt (S : Step) : S.co.pt = S.pt := by rw [Step.co]
irreducible_def Step.gt (S : Step) (y : ℕ) (u : ℕ) (p : ℕ) : ℕ := (((Numerics.«pos» «y» (S.T «p»)) - «u»))
def Step.fi (S : Step) : Find := (G.Find.mk S.gt)
@[simp] theorem Step.fi_f (S : Step) : S.fi.f = S.gt := by rw [Step.fi]
irreducible_def Step.sl (S : Step) (t : ℕ) : ℕ := (let «j» : ℕ := (if («t» < (S.he.tot)) then (S.he.own «t») else (S.co.sc.t ((«t» - (S.he.tot)) + (1 : ℕ)))); let «s» : ℕ := (S.sa «j»); let «i» : ℕ := (S.sb.own «j»); let «h» : ℕ := (((«s» / (131072 : ℕ)) % (131072 : ℕ)) - («s» % (131072 : ℕ))); ((«i» * (1073741824 : ℕ)) + (if («t» < (S.he.tot)) then (((«s» / (17179869184 : ℕ)) + «h») + («t» - (S.he.cum.t «j»))) else (S.fi.out (S.xf «i») ((S.pt («t» - (S.he.tot))) - (S.tl.t «j»)) («s» / (17179869184 : ℕ)) «h»))))
irreducible_def Step.hv (S : Step) (t : ℕ) : ℕ := (let «s» : ℕ := (S.sl «t»); (Numerics.«rou» (S.xf («s» / (1073741824 : ℕ))) (S.c («s» % (1073741824 : ℕ))) (S.rnd «t»)))
irreducible_def Step.vl (S : Step) (t : ℕ) : ℕ := ((if («t» < (S.he.tot)) then (S.hv «t») else (1 : ℕ)))
irreducible_def Step.nz (S : Step) (t : ℕ) : ℕ := ((min (S.vl «t») (1 : ℕ)))
def Step.fl (S : Step) : Expand := (G.Expand.mk ((S.he.tot) + (S.nt)) S.nz)
@[simp] theorem Step.fl_n (S : Step) : S.fl.n = ((S.he.tot) + (S.nt)) := by rw [Step.fl]
@[simp] theorem Step.fl_c (S : Step) : S.fl.c = S.nz := by rw [Step.fl]
irreducible_def Step.ts (S : Step) (t : ℕ) : ℕ := (let «s» : ℕ := (S.sl (S.fl.own «t»)); let «e» : ℕ := (S.en («s» % (1073741824 : ℕ))); let «y» : ℕ := (S.key («s» / (1073741824 : ℕ))); (((S.nk («y» / (2 : ℕ)) (Numerics.«tg» «e»)) * (2 : ℕ)) + (((«y» % (2 : ℕ)) + «e») % (2 : ℕ))))
irreducible_def Step.tk (S : Step) (t : ℕ) : ℕ := (((S.ts «t») / (2 : ℕ)))
irreducible_def Step.ck (S : Step) (t : ℕ) : ℕ := ((if ((S.op) < (64 : ℕ)) then «t» else (S.tk «t»)))
irreducible_def Step.np (S : Step) : ℕ := ((if ((S.op) < (64 : ℕ)) then (0 : ℕ) else (((Numerics.«lg» (S.fl.tot)) + ((S.op) / (64 : ℕ))) - (10 : ℕ))) + (1 : ℕ))
irreducible_def Step.p0 (S : Step) (t : ℕ) : ℕ := ((if ((S.op) < (64 : ℕ)) then «t» else ((if («t» = (0 : ℕ)) then (S.fl.tot) else «t») - (1 : ℕ))))
def Step.ch (S : Step) : Chain := (G.Chain.mk (S.fl.tot) S.ck S.p0 (S.np))
@[simp] theorem Step.ch_n (S : Step) : S.ch.n = (S.fl.tot) := by rw [Step.ch]
@[simp] theorem Step.ch_key (S : Step) : S.ch.key = S.ck := by rw [Step.ch]
@[simp] theorem Step.ch_p0 (S : Step) : S.ch.p0 = S.p0 := by rw [Step.ch]
@[simp] theorem Step.ch_np (S : Step) : S.ch.np = (S.np) := by rw [Step.ch]
irreducible_def Step.ad (S : Step) (t : ℕ) (y : ℕ) : ℕ := ((Numerics.«zadd» «y» (((2 : ℕ) * (S.vl (S.fl.own «t»))) + ((S.ts «t») % (2 : ℕ)))))
def Step.ac (S : Step) : Acc := (G.Acc.mk (S.fl.tot) S.ch.ptr (0 : ℕ) S.ad)
@[simp] theorem Step.ac_n (S : Step) : S.ac.n = (S.fl.tot) := by rw [Step.ac]
@[simp] theorem Step.ac_ptr (S : Step) : S.ac.ptr = S.ch.ptr := by rw [Step.ac]
@[simp] theorem Step.ac_x0 (S : Step) : S.ac.x0 = (0 : ℕ) := by rw [Step.ac]
@[simp] theorem Step.ac_f (S : Step) : S.ac.f = S.ad := by rw [Step.ac]
irreducible_def Step.il (S : Step) (t : ℕ) : ℕ := (let «p» : ℕ := (S.ch.ptr «t»); (if («p» < «t») then (0 : ℕ) else (min ((S.ac.t «p») / (2 : ℕ)) (1 : ℕ))))
def Step.ld (S : Step) : Expand := (G.Expand.mk (S.fl.tot) S.il)
@[simp] theorem Step.ld_n (S : Step) : S.ld.n = (S.fl.tot) := by rw [Step.ld]
@[simp] theorem Step.ld_c (S : Step) : S.ld.c = S.il := by rw [Step.ld]
irreducible_def Step.xo (S : Step) (i : ℕ) : ℕ := ((S.ac.t (S.ch.ptr (S.ld.own «i»))))
irreducible_def Step.ko (S : Step) (i : ℕ) : ℕ := (let «t» : ℕ := (S.ld.own «i»); (((S.tk «t») * (2 : ℕ)) + ((S.ac.t (S.ch.ptr «t»)) % (2 : ℕ))))
irreducible_def Step.va (S : Step) : ℕ := (((S.he.tot) + (S.nc)) + (1 : ℕ))
irreducible_def Step.cj (S : Step) (j : ℕ) : ℕ := ((S.cl ((S.key (S.sb.own «j»)) / (2 : ℕ))))
def Step.vf_i (S : Step) (g0 : ℕ) : Var := (G.Var.mk (S.sb.tot) «g0» S.cj S.hn S.tl.t)
@[simp] theorem Step.vf_i_n (S : Step) (g0 : ℕ) : (S.vf_i g0).n = (S.sb.tot) := by rw [Step.vf_i]
@[simp] theorem Step.vf_i_m (S : Step) (g0 : ℕ) : (S.vf_i g0).m = «g0» := by rw [Step.vf_i]
@[simp] theorem Step.vf_i_c (S : Step) (g0 : ℕ) : (S.vf_i g0).c = S.cj := by rw [Step.vf_i]
@[simp] theorem Step.vf_i_h (S : Step) (g0 : ℕ) : (S.vf_i g0).h = S.hn := by rw [Step.vf_i]
@[simp] theorem Step.vf_i_t (S : Step) (g0 : ℕ) : (S.vf_i g0).t = S.tl.t := by rw [Step.vf_i]
irreducible_def Step.vf (S : Step) (g0 : ℕ) : ℕ := (((S.vf_i g0).out))
irreducible_def Step.vg (S : Step) : ℕ := (if (((S.op) % (64 : ℕ)) = (0 : ℕ)) then ((((S.he.tot) + ((4 : ℕ) * (S.nc))) + (4 : ℕ)) * (16384 : ℕ)) else (S.vf ((S.op) % (64 : ℕ))))
irreducible_def Step.bi (S : Step) : ℕ := ((((∑ «t» ∈ Finset.range (S.he.tot), (S.hv «t»)) / (536870912 : ℕ)) + ((16 : ℕ) * (S.va))) + ((2 : ℕ) * (S.sb.tot)))
structure Tally where (n : ℕ) (key : ℕ → ℕ) (v : ℕ → ℕ) (np : ℕ)
irreducible_def Tally.p0 (S : Tally) (t : ℕ) : ℕ := (((if («t» = (0 : ℕ)) then (S.n) else «t») - (1 : ℕ)))
def Tally.ch (S : Tally) : Chain := (G.Chain.mk (S.n) S.key S.p0 ((S.np) + (1 : ℕ)))
@[simp] theorem Tally.ch_n (S : Tally) : S.ch.n = (S.n) := by rw [Tally.ch]
@[simp] theorem Tally.ch_key (S : Tally) : S.ch.key = S.key := by rw [Tally.ch]
@[simp] theorem Tally.ch_p0 (S : Tally) : S.ch.p0 = S.p0 := by rw [Tally.ch]
@[simp] theorem Tally.ch_np (S : Tally) : S.ch.np = ((S.np) + (1 : ℕ)) := by rw [Tally.ch]
irreducible_def Tally.f (S : Tally) (i : ℕ) (y : ℕ) : ℕ := ((«y» + (S.v «i»)))
def Tally.ac (S : Tally) : Acc := (G.Acc.mk (S.n) S.ch.ptr (0 : ℕ) S.f)
@[simp] theorem Tally.ac_n (S : Tally) : S.ac.n = (S.n) := by rw [Tally.ac]
@[simp] theorem Tally.ac_ptr (S : Tally) : S.ac.ptr = S.ch.ptr := by rw [Tally.ac]
@[simp] theorem Tally.ac_x0 (S : Tally) : S.ac.x0 = (0 : ℕ) := by rw [Tally.ac]
@[simp] theorem Tally.ac_f (S : Tally) : S.ac.f = S.f := by rw [Tally.ac]
structure Total where (n : ℕ) (key : ℕ → ℕ) (v : ℕ → ℕ) (np : ℕ)
def Total.ta (S : Total) : Tally := (G.Tally.mk (S.n) S.key S.v (S.np))
@[simp] theorem Total.ta_n (S : Total) : S.ta.n = (S.n) := by rw [Total.ta]
@[simp] theorem Total.ta_key (S : Total) : S.ta.key = S.key := by rw [Total.ta]
@[simp] theorem Total.ta_v (S : Total) : S.ta.v = S.v := by rw [Total.ta]
@[simp] theorem Total.ta_np (S : Total) : S.ta.np = (S.np) := by rw [Total.ta]
irreducible_def Total.f (S : Total) (i : ℕ) (y : ℕ) : ℕ := ((if ((S.ta.ch.ptr «i») < «i») then «y» else (S.ta.ac.t (S.ta.ch.ptr «i»))))
def Total.ac (S : Total) : Acc := (G.Acc.mk (S.n) S.ta.ch.ptr (0 : ℕ) S.f)
@[simp] theorem Total.ac_n (S : Total) : S.ac.n = (S.n) := by rw [Total.ac]
@[simp] theorem Total.ac_ptr (S : Total) : S.ac.ptr = S.ta.ch.ptr := by rw [Total.ac]
@[simp] theorem Total.ac_x0 (S : Total) : S.ac.x0 = (0 : ℕ) := by rw [Total.ac]
@[simp] theorem Total.ac_f (S : Total) : S.ac.f = S.f := by rw [Total.ac]
structure Sch where (n : ℕ) (key : ℕ → ℕ) (x : ℕ → ℕ)
irreducible_def Sch.v (S : Sch) (i : ℕ) : ℕ := ((Numerics.«p43» ((S.x «i») / (2 : ℕ))))
irreducible_def Sch.ks (S : Sch) (i : ℕ) : ℕ := ((((S.key «i») / (2 : ℕ)) % (131072 : ℕ)))
irreducible_def Sch.kr (S : Sch) (i : ℕ) : ℕ := ((((S.key «i») / (2 : ℕ)) % (17179869184 : ℕ)))
irreducible_def Sch.kc (S : Sch) (i : ℕ) : ℕ := ((((((S.key «i») / (2 : ℕ)) / (17179869184 : ℕ)) * (131072 : ℕ)) + (S.ks «i»)))
irreducible_def Sch.l (S : Sch) : ℕ := ((Numerics.«lg» (S.n)) - (4 : ℕ))
def Sch.r (S : Sch) : Total := (G.Total.mk (S.n) S.kr S.v (S.l))
@[simp] theorem Sch.r_n (S : Sch) : S.r.n = (S.n) := by rw [Sch.r]
@[simp] theorem Sch.r_key (S : Sch) : S.r.key = S.kr := by rw [Sch.r]
@[simp] theorem Sch.r_v (S : Sch) : S.r.v = S.v := by rw [Sch.r]
@[simp] theorem Sch.r_np (S : Sch) : S.r.np = (S.l) := by rw [Sch.r]
def Sch.c (S : Sch) : Total := (G.Total.mk (S.n) S.kc S.v (S.l))
@[simp] theorem Sch.c_n (S : Sch) : S.c.n = (S.n) := by rw [Sch.c]
@[simp] theorem Sch.c_key (S : Sch) : S.c.key = S.kc := by rw [Sch.c]
@[simp] theorem Sch.c_v (S : Sch) : S.c.v = S.v := by rw [Sch.c]
@[simp] theorem Sch.c_np (S : Sch) : S.c.np = (S.l) := by rw [Sch.c]
irreducible_def Sch.w (S : Sch) (i : ℕ) : ℕ := (((S.v «i») * ((((S.r.ac.t «i») * (S.c.ac.t «i»)) / (2000 : ℕ)) + (1 : ℕ))))
def Sch.ta (S : Sch) : Tally := (G.Tally.mk (S.n) S.ks S.w ((S.l) / (2 : ℕ)))
@[simp] theorem Sch.ta_n (S : Sch) : S.ta.n = (S.n) := by rw [Sch.ta]
@[simp] theorem Sch.ta_key (S : Sch) : S.ta.key = S.ks := by rw [Sch.ta]
@[simp] theorem Sch.ta_v (S : Sch) : S.ta.v = S.w := by rw [Sch.ta]
@[simp] theorem Sch.ta_np (S : Sch) : S.ta.np = ((S.l) / (2 : ℕ)) := by rw [Sch.ta]
irreducible_def Sch.out (S : Sch) : ℝ := (∑ «i» ∈ Finset.range (S.n), (if («i» ≤ (S.ta.ch.ptr «i»)) then ((4 : ℝ) * (Real.sqrt (Nat.cast (S.ta.ac.t (S.ta.ch.ptr «i»)) : ℝ))) else (0 : ℝ)))
structure Col where (j : ℕ) (b : ℕ) (la : ℕ) (lb : ℕ) (l0 : ℕ → ℕ) (g0 : ℕ → ℕ → ℕ) (n0 : ℕ → ℕ) (s0 : ℕ → ℕ → ℕ) (T0 : ℕ → ℕ) (e0 : ℕ → ℕ) (c0 : ℕ → ℕ) (k0 : ℕ → ℕ → ℕ) (a0 : ℕ → ℕ) (o0 : ℕ) (q0 : ℝ) (l1 : ℕ → ℕ) (g1 : ℕ → ℕ → ℕ) (n1 : ℕ → ℕ) (s1 : ℕ → ℕ → ℕ) (T1 : ℕ → ℕ) (e1 : ℕ → ℕ) (c1 : ℕ → ℕ) (k1 : ℕ → ℕ → ℕ) (a1 : ℕ → ℕ) (o1 : ℕ) (q1 : ℝ) (l2 : ℕ → ℕ) (g2 : ℕ → ℕ → ℕ) (n2 : ℕ → ℕ) (s2 : ℕ → ℕ → ℕ) (T2 : ℕ → ℕ) (e2 : ℕ → ℕ) (c2 : ℕ → ℕ) (k2 : ℕ → ℕ → ℕ) (a2 : ℕ → ℕ) (o2 : ℕ) (q2 : ℝ) (l3 : ℕ → ℕ) (g3 : ℕ → ℕ → ℕ) (n3 : ℕ → ℕ) (s3 : ℕ → ℕ → ℕ) (T3 : ℕ → ℕ) (e3 : ℕ → ℕ) (c3 : ℕ → ℕ) (k3 : ℕ → ℕ → ℕ) (a3 : ℕ → ℕ) (o3 : ℕ) (q3 : ℝ) (l4 : ℕ → ℕ) (g4 : ℕ → ℕ → ℕ) (n4 : ℕ → ℕ) (s4 : ℕ → ℕ → ℕ) (T4 : ℕ → ℕ) (e4 : ℕ → ℕ) (c4 : ℕ → ℕ) (k4 : ℕ → ℕ → ℕ) (a4 : ℕ → ℕ) (o4 : ℕ) (q4 : ℝ) (l5 : ℕ → ℕ) (g5 : ℕ → ℕ → ℕ) (n5 : ℕ → ℕ) (s5 : ℕ → ℕ → ℕ) (T5 : ℕ → ℕ) (e5 : ℕ → ℕ) (c5 : ℕ → ℕ) (k5 : ℕ → ℕ → ℕ) (a5 : ℕ → ℕ) (o5 : ℕ) (q5 : ℝ) (l6 : ℕ → ℕ) (g6 : ℕ → ℕ → ℕ) (n6 : ℕ → ℕ) (s6 : ℕ → ℕ → ℕ) (T6 : ℕ → ℕ) (e6 : ℕ → ℕ) (c6 : ℕ → ℕ) (k6 : ℕ → ℕ → ℕ) (a6 : ℕ → ℕ) (o6 : ℕ) (q6 : ℝ) (l7 : ℕ → ℕ) (g7 : ℕ → ℕ → ℕ) (n7 : ℕ → ℕ) (s7 : ℕ → ℕ → ℕ) (T7 : ℕ → ℕ) (e7 : ℕ → ℕ) (c7 : ℕ → ℕ) (k7 : ℕ → ℕ → ℕ) (a7 : ℕ → ℕ) (o7 : ℕ) (q7 : ℝ) (l8 : ℕ → ℕ) (g8 : ℕ → ℕ → ℕ) (n8 : ℕ → ℕ) (s8 : ℕ → ℕ → ℕ) (T8 : ℕ → ℕ) (e8 : ℕ → ℕ) (c8 : ℕ → ℕ) (k8 : ℕ → ℕ → ℕ) (a8 : ℕ → ℕ) (o8 : ℕ) (q8 : ℝ) (rnd : ℕ → ℕ)
irreducible_def Col.ki (S : Col) (i : ℕ) : ℕ := (((((S.b) + («i» * (2251799813685248 : ℕ))) * (2 : ℕ)) + «i»))
irreducible_def Col.xi (S : Col) (i : ℕ) : ℕ := (((2 : ℕ) + «i»))
irreducible_def Col.l9 (S : Col) (y : ℕ) : ℕ := ((if («y» < (2251799813685248 : ℕ)) then (S.la) else (S.lb)))
irreducible_def Col.r8 (S : Col) (i : ℕ) : ℕ := ((S.rnd (((((((S.j) * (131072 : ℕ)) + (S.b)) * (16 : ℕ)) + (8 : ℕ)) * (16777216 : ℕ)) + («i» % (16777216 : ℕ)))))
def Col.t8 (S : Col) : Step := (G.Step.mk (2 : ℕ) S.ki S.xi S.l9 S.g8 S.n8 S.s8 S.T8 S.e8 S.c8 S.k8 S.a8 (S.o8) S.r8)
@[simp] theorem Col.t8_n (S : Col) : S.t8.n = (2 : ℕ) := by rw [Col.t8]
@[simp] theorem Col.t8_key (S : Col) : S.t8.key = S.ki := by rw [Col.t8]
@[simp] theorem Col.t8_x (S : Col) : S.t8.x = S.xi := by rw [Col.t8]
@[simp] theorem Col.t8_lam (S : Col) : S.t8.lam = S.l9 := by rw [Col.t8]
@[simp] theorem Col.t8_g (S : Col) : S.t8.g = S.g8 := by rw [Col.t8]
@[simp] theorem Col.t8_ns (S : Col) : S.t8.ns = S.n8 := by rw [Col.t8]
@[simp] theorem Col.t8_seg (S : Col) : S.t8.seg = S.s8 := by rw [Col.t8]
@[simp] theorem Col.t8_T (S : Col) : S.t8.T = S.T8 := by rw [Col.t8]
@[simp] theorem Col.t8_en (S : Col) : S.t8.en = S.e8 := by rw [Col.t8]
@[simp] theorem Col.t8_c (S : Col) : S.t8.c = S.c8 := by rw [Col.t8]
@[simp] theorem Col.t8_nk (S : Col) : S.t8.nk = S.k8 := by rw [Col.t8]
@[simp] theorem Col.t8_cl (S : Col) : S.t8.cl = S.a8 := by rw [Col.t8]
@[simp] theorem Col.t8_op (S : Col) : S.t8.op = (S.o8) := by rw [Col.t8]
@[simp] theorem Col.t8_rnd (S : Col) : S.t8.rnd = S.r8 := by rw [Col.t8]
irreducible_def Col.r7 (S : Col) (i : ℕ) : ℕ := ((S.rnd (((((((S.j) * (131072 : ℕ)) + (S.b)) * (16 : ℕ)) + (7 : ℕ)) * (16777216 : ℕ)) + («i» % (16777216 : ℕ)))))
def Col.t7 (S : Col) : Step := (G.Step.mk (S.t8.ld.tot) S.t8.ko S.t8.xo S.l8 S.g7 S.n7 S.s7 S.T7 S.e7 S.c7 S.k7 S.a7 (S.o7) S.r7)

-- Left out here: 126 repetitive declarations (t7_n, t7_key, t7_x, …, t0_rnd).
irreducible_def Col.va (S : Col) : ℝ := (((((((((((S.q8) ^ (2 : ℕ)) * (Nat.cast (S.t8.vg) : ℝ)) + (((S.q7) ^ (2 : ℕ)) * (Nat.cast (S.t7.vg) : ℝ))) + (((S.q6) ^ (2 : ℕ)) * (Nat.cast (S.t6.vg) : ℝ))) + (((S.q5) ^ (2 : ℕ)) * (Nat.cast (S.t5.vg) : ℝ))) + (((S.q4) ^ (2 : ℕ)) * (Nat.cast (S.t4.vg) : ℝ))) + (((S.q3) ^ (2 : ℕ)) * (Nat.cast (S.t3.vg) : ℝ))) + (((S.q2) ^ (2 : ℕ)) * (Nat.cast (S.t2.vg) : ℝ))) + (((S.q1) ^ (2 : ℕ)) * (Nat.cast (S.t1.vg) : ℝ))) + (((S.q0) ^ (2 : ℕ)) * (Nat.cast (S.t0.vg) : ℝ)))
irreducible_def Col.bi (S : Col) : ℝ := ((((((((((S.q8) * (Nat.cast (S.t8.bi) : ℝ)) + ((S.q7) * (Nat.cast (S.t7.bi) : ℝ))) + ((S.q6) * (Nat.cast (S.t6.bi) : ℝ))) + ((S.q5) * (Nat.cast (S.t5.bi) : ℝ))) + ((S.q4) * (Nat.cast (S.t4.bi) : ℝ))) + ((S.q3) * (Nat.cast (S.t3.bi) : ℝ))) + ((S.q2) * (Nat.cast (S.t2.bi) : ℝ))) + ((S.q1) * (Nat.cast (S.t1.bi) : ℝ))) + ((S.q0) * (Nat.cast (S.t0.bi) : ℝ)))
irreducible_def Col.sz (S : Col) : ℕ := (((((((((((((((((((S.t8.va) / (16777216 : ℕ)) + ((S.t8.sb.tot) / (134217728 : ℕ))) + ((S.t7.va) / (16777216 : ℕ))) + ((S.t7.sb.tot) / (134217728 : ℕ))) + ((S.t6.va) / (16777216 : ℕ))) + ((S.t6.sb.tot) / (134217728 : ℕ))) + ((S.t5.va) / (16777216 : ℕ))) + ((S.t5.sb.tot) / (134217728 : ℕ))) + ((S.t4.va) / (16777216 : ℕ))) + ((S.t4.sb.tot) / (134217728 : ℕ))) + ((S.t3.va) / (16777216 : ℕ))) + ((S.t3.sb.tot) / (134217728 : ℕ))) + ((S.t2.va) / (16777216 : ℕ))) + ((S.t2.sb.tot) / (134217728 : ℕ))) + ((S.t1.va) / (16777216 : ℕ))) + ((S.t1.sb.tot) / (134217728 : ℕ))) + ((S.t0.va) / (16777216 : ℕ))) + ((S.t0.sb.tot) / (134217728 : ℕ)))
irreducible_def Col.y2 (S : Col) : ℕ := (∑ «i» ∈ Finset.range (S.t0.ld.tot), (((S.t0.xo «i») / (2 : ℕ)) ^ (2 : ℕ)))
def Col.y4_i (S : Col) (n : ℕ) : Sch := (G.Sch.mk «n» S.t0.ko S.t0.xo)
@[simp] theorem Col.y4_i_n (S : Col) (n : ℕ) : (S.y4_i n).n = «n» := by rw [Col.y4_i]
@[simp] theorem Col.y4_i_key (S : Col) (n : ℕ) : (S.y4_i n).key = S.t0.ko := by rw [Col.y4_i]
@[simp] theorem Col.y4_i_x (S : Col) (n : ℕ) : (S.y4_i n).x = S.t0.xo := by rw [Col.y4_i]
irreducible_def Col.y4 (S : Col) (n : ℕ) : ℝ := (((S.y4_i n).out))
irreducible_def Col.dn (S : Col) : ℝ := ((1 : ℝ) - (((Numerics.«jq» ((S.j) / (8 : ℕ)) (0 : ℕ)) * (S.va)) / (65536 : ℝ)))
irreducible_def Col.out (S : Col) : ℝ := (if (((S.sz) = (0 : ℕ)) ∧ (((0 : ℕ) < (S.la)) ∧ (((0 : ℕ) < (S.lb)) ∧ ((0 : ℝ) < (S.dn))))) then (((((S.q0) * (Real.sqrt (if ((((S.j) / (8 : ℕ)) % (4 : ℕ)) = (2 : ℕ)) then (S.y4 (S.t0.ld.tot)) else ((Nat.cast (S.y2) : ℝ))))) + ((S.bi) / (4194304 : ℝ))) ^ (2 : ℕ)) / (S.dn)) else (Numerics.«jq» ((S.j) / (8 : ℕ)) (1 : ℕ)))
structure Job where (j : ℕ) (rnd : ℕ → ℕ)
irreducible_def Job.J (S : Job) : ℕ := ((S.j) / (32 : ℕ))
irreducible_def Job.lo (S : Job) : ℕ := (Numerics.«jp» ((S.j) / (8 : ℕ)) ((S.j) % (8 : ℕ)))
irreducible_def Job.hi (S : Job) : ℕ := (Numerics.«jp» ((S.j) / (8 : ℕ)) (((S.j) % (8 : ℕ)) + (1 : ℕ)))
irreducible_def Job.wf (S : Job) (x : ℕ) : ℕ := ((if ((131072 : ℕ) ≤ «x») then ((((17 : ℕ) - (Numerics.«pc» («x» % (131072 : ℕ)))) * (532 : ℕ)) / (5 : ℕ)) else (if ((S.hi) ≤ «x») then (8192 : ℕ) else ((if ((S.lo) ≤ «x») then (2048 : ℕ) else (2016 : ℕ)) - (Numerics.«sd» ((2 : ℕ) + ((((S.j) / (8 : ℕ)) % (4 : ℕ)) * (2 : ℕ))) ((Numerics.«fsl» (S.J)) + «x»))))))
def Job.s0 (S : Job) : Stage := (G.Stage.mk (S.j) (0 : ℕ) S.wf Numerics.«idn» S.wf Numerics.«idn»)
@[simp] theorem Job.s0_j (S : Job) : S.s0.j = (S.j) := by rw [Job.s0]
@[simp] theorem Job.s0_k (S : Job) : S.s0.k = (0 : ℕ) := by rw [Job.s0]
@[simp] theorem Job.s0_wa (S : Job) : S.s0.wa = S.wf := by rw [Job.s0]
@[simp] theorem Job.s0_xa (S : Job) : S.s0.xa = Numerics.«idn» := by rw [Job.s0]
@[simp] theorem Job.s0_wb (S : Job) : S.s0.wb = S.wf := by rw [Job.s0]
@[simp] theorem Job.s0_xb (S : Job) : S.s0.xb = Numerics.«idn» := by rw [Job.s0]
def Job.s1 (S : Job) : Stage := (G.Stage.mk (S.j) (1 : ℕ) S.s0.a.wi S.s0.a.xi S.s0.b.wi S.s0.b.xi)

-- Left out here: 55 repetitive declarations (s1_j, s1_k, s1_wa, …, s8_xb).
irreducible_def Job.ca (S : Job) : ℕ := (((((((((((11264 : ℕ) + (if ((((S.j) / (8 : ℕ)) % (4 : ℕ)) = (0 : ℕ)) then (0 : ℕ) else (4096 : ℕ))) + (S.s0.a.off)) + (S.s1.a.off)) + (S.s2.a.off)) + (S.s3.a.off)) + (S.s4.a.off)) + (S.s5.a.off)) + (S.s6.a.off)) + (S.s7.a.off)) + (S.s8.a.off))
irreducible_def Job.cb (S : Job) : ℕ := (((((((((((11264 : ℕ) + (if ((((S.j) / (8 : ℕ)) % (4 : ℕ)) = (2 : ℕ)) then (4096 : ℕ) else (0 : ℕ))) + (S.s0.b.off)) + (S.s1.b.off)) + (S.s2.b.off)) + (S.s3.b.off)) + (S.s4.b.off)) + (S.s5.b.off)) + (S.s6.b.off)) + (S.s7.b.off)) + (S.s8.b.off))
def Job.run_i (S : Job) (b : ℕ) (la : ℕ) (lb : ℕ) : Col := (G.Col.mk (S.j) «b» «la» «lb» S.s0.lam S.s0.g S.s0.ns S.s0.seg S.s0.T S.s0.en S.s0.c S.s0.nk S.s0.cl (S.s0.op) (S.s0.q) S.s1.lam S.s1.g S.s1.ns S.s1.seg S.s1.T S.s1.en S.s1.c S.s1.nk S.s1.cl (S.s1.op) (S.s1.q) S.s2.lam S.s2.g S.s2.ns S.s2.seg S.s2.T S.s2.en S.s2.c S.s2.nk S.s2.cl (S.s2.op) (S.s2.q) S.s3.lam S.s3.g S.s3.ns S.s3.seg S.s3.T S.s3.en S.s3.c S.s3.nk S.s3.cl (S.s3.op) (S.s3.q) S.s4.lam S.s4.g S.s4.ns S.s4.seg S.s4.T S.s4.en S.s4.c S.s4.nk S.s4.cl (S.s4.op) (S.s4.q) S.s5.lam S.s5.g S.s5.ns S.s5.seg S.s5.T S.s5.en S.s5.c S.s5.nk S.s5.cl (S.s5.op) (S.s5.q) S.s6.lam S.s6.g S.s6.ns S.s6.seg S.s6.T S.s6.en S.s6.c S.s6.nk S.s6.cl (S.s6.op) (S.s6.q) S.s7.lam S.s7.g S.s7.ns S.s7.seg S.s7.T S.s7.en S.s7.c S.s7.nk S.s7.cl (S.s7.op) (S.s7.q) S.s8.lam S.s8.g S.s8.ns S.s8.seg S.s8.T S.s8.en S.s8.c S.s8.nk S.s8.cl (S.s8.op) (S.s8.q) S.rnd)
@[simp] theorem Job.run_i_j (S : Job) (b : ℕ) (la : ℕ) (lb : ℕ) : (S.run_i b la lb).j = (S.j) := by rw [Job.run_i]
@[simp] theorem Job.run_i_b (S : Job) (b : ℕ) (la : ℕ) (lb : ℕ) : (S.run_i b la lb).b = «b» := by rw [Job.run_i]
@[simp] theorem Job.run_i_la (S : Job) (b : ℕ) (la : ℕ) (lb : ℕ) : (S.run_i b la lb).la = «la» := by rw [Job.run_i]
@[simp] theorem Job.run_i_lb (S : Job) (b : ℕ) (la : ℕ) (lb : ℕ) : (S.run_i b la lb).lb = «lb» := by rw [Job.run_i]
@[simp] theorem Job.run_i_l0 (S : Job) (b : ℕ) (la : ℕ) (lb : ℕ) : (S.run_i b la lb).l0 = S.s0.lam := by rw [Job.run_i]
@[simp] theorem Job.run_i_g0 (S : Job) (b : ℕ) (la : ℕ) (lb : ℕ) : (S.run_i b la lb).g0 = S.s0.g := by rw [Job.run_i]
@[simp] theorem Job.run_i_n0 (S : Job) (b : ℕ) (la : ℕ) (lb : ℕ) : (S.run_i b la lb).n0 = S.s0.ns := by rw [Job.run_i]
@[simp] theorem Job.run_i_s0 (S : Job) (b : ℕ) (la : ℕ) (lb : ℕ) : (S.run_i b la lb).s0 = S.s0.seg := by rw [Job.run_i]
@[simp] theorem Job.run_i_T0 (S : Job) (b : ℕ) (la : ℕ) (lb : ℕ) : (S.run_i b la lb).T0 = S.s0.T := by rw [Job.run_i]
@[simp] theorem Job.run_i_e0 (S : Job) (b : ℕ) (la : ℕ) (lb : ℕ) : (S.run_i b la lb).e0 = S.s0.en := by rw [Job.run_i]
@[simp] theorem Job.run_i_c0 (S : Job) (b : ℕ) (la : ℕ) (lb : ℕ) : (S.run_i b la lb).c0 = S.s0.c := by rw [Job.run_i]
@[simp] theorem Job.run_i_k0 (S : Job) (b : ℕ) (la : ℕ) (lb : ℕ) : (S.run_i b la lb).k0 = S.s0.nk := by rw [Job.run_i]
@[simp] theorem Job.run_i_a0 (S : Job) (b : ℕ) (la : ℕ) (lb : ℕ) : (S.run_i b la lb).a0 = S.s0.cl := by rw [Job.run_i]
@[simp] theorem Job.run_i_o0 (S : Job) (b : ℕ) (la : ℕ) (lb : ℕ) : (S.run_i b la lb).o0 = (S.s0.op) := by rw [Job.run_i]
@[simp] theorem Job.run_i_q0 (S : Job) (b : ℕ) (la : ℕ) (lb : ℕ) : (S.run_i b la lb).q0 = (S.s0.q) := by rw [Job.run_i]

-- Left out here: 89 repetitive declarations (run_i_l1, run_i_g1, run_i_n1, …, run_i_rnd).
irreducible_def Job.run (S : Job) (b : ℕ) (la : ℕ) (lb : ℕ) : ℝ := (((S.run_i b la lb).out))
irreducible_def Job.col (S : Job) (b : ℕ) : ℝ := ((if ((Numerics.«mir» (S.J) «b») < «b») then (0 : ℝ) else (S.run «b» (((Numerics.«colw» (S.j) «b») + (S.ca)) - (((S.s8.a.wi «b») + (S.s8.a.wi (131072 : ℕ))) + (S.s8.a.wi (262144 : ℕ)))) (((Numerics.«colw» (S.j) «b») + (S.cb)) - (((S.s8.b.wi «b») + (S.s8.b.wi (131072 : ℕ))) + (S.s8.b.wi (262144 : ℕ)))))))
irreducible_def Job.out (S : Job) : ℝ := (∑ «i» ∈ Finset.range ((S.hi) - (S.lo)), (S.col ((S.lo) + «i»)))
structure Rnd where (d : Chance.Draw) (j : ℕ)
irreducible_def Rnd.rnd (S : Rnd) (i : ℕ) : ℕ := ((Chance.randint (S.d) («i» % (4503599627370496 : ℕ)) (1099511627776 : ℕ)))
def Rnd.jb (S : Rnd) : Job := (G.Job.mk (S.j) S.rnd)
@[simp] theorem Rnd.jb_j (S : Rnd) : S.jb.j = (S.j) := by rw [Rnd.jb]
@[simp] theorem Rnd.jb_rnd (S : Rnd) : S.jb.rnd = S.rnd := by rw [Rnd.jb]
structure Lower where (n : ℕ) (key : ℕ → ℕ)
irreducible_def Lower.gt (S : Lower) (u : ℕ) (b : ℕ) (i : ℕ) : ℕ := ((((S.key («i» - (1 : ℕ))) + (1 : ℕ)) - «u»))
def Lower.fi (S : Lower) : Find := (G.Find.mk S.gt)
@[simp] theorem Lower.fi_f (S : Lower) : S.fi.f = S.gt := by rw [Lower.fi]
irreducible_def Lower.out (S : Lower) (u : ℕ) : ℕ := ((S.fi.out «u» (0 : ℕ) (0 : ℕ) ((S.n) + (1 : ℕ))))
structure Merge where (m : ℕ) (n : ℕ) (key : ℕ → ℕ) (val : ℕ → ℕ) (d : ℕ) (o : ℕ)
irreducible_def Merge.nx (S : Merge) (t : ℕ) (x : ℕ) : ℕ := (let «a» : ℕ := (if ((«x» % (1073741824 : ℕ)) < (S.m)) then (S.key («x» % (1073741824 : ℕ))) else (S.d)); let «b» : ℕ := (if ((«x» / (1073741824 : ℕ)) < (S.n)) then ((S.key («x» / (1073741824 : ℕ))) - (S.d)) else (S.d)); (if ((min «a» «b») = (S.d)) then «x» else ((«x» + ((1 : ℕ) - («a» - «b»))) + (((1 : ℕ) - («b» - «a»)) * (1073741824 : ℕ)))))
def Merge.sc (S : Merge) : Scan := (G.Scan.mk (S.n) ((S.m) * (1073741824 : ℕ)) S.nx)
@[simp] theorem Merge.sc_n (S : Merge) : S.sc.n = (S.n) := by rw [Merge.sc]
@[simp] theorem Merge.sc_x0 (S : Merge) : S.sc.x0 = ((S.m) * (1073741824 : ℕ)) := by rw [Merge.sc]
@[simp] theorem Merge.sc_f (S : Merge) : S.sc.f = S.nx := by rw [Merge.sc]
irreducible_def Merge.gt (S : Merge) (u : ℕ) (b : ℕ) (i : ℕ) : ℕ := ((((S.sc.t («i» - (1 : ℕ))) + (1 : ℕ)) - «u»))
def Merge.fi (S : Merge) : Find := (G.Find.mk S.gt)
@[simp] theorem Merge.fi_f (S : Merge) : S.fi.f = S.gt := by rw [Merge.fi]
irreducible_def Merge.l (S : Merge) : ℕ := (S.fi.out (((S.n) * (1073741824 : ℕ)) + (S.m)) (0 : ℕ) (0 : ℕ) ((S.n) + (1 : ℕ)))
irreducible_def Merge.ky (S : Merge) (x : ℕ) (y : ℕ) : ℕ := ((if ((«x» % (1073741824 : ℕ)) < («y» % (1073741824 : ℕ))) then (S.key («x» % (1073741824 : ℕ))) else ((S.key («x» / (1073741824 : ℕ))) - (S.d))))
irreducible_def Merge.vl (S : Merge) (x : ℕ) (y : ℕ) : ℕ := ((Numerics.«zadd» (if ((«x» % (1073741824 : ℕ)) < («y» % (1073741824 : ℕ))) then (S.val («x» % (1073741824 : ℕ))) else (0 : ℕ)) (if ((«x» / (1073741824 : ℕ)) < («y» / (1073741824 : ℕ))) then (S.val («x» / (1073741824 : ℕ))) else (0 : ℕ))))
irreducible_def Merge.sz (S : Merge) (t : ℕ) : ℕ := (let «x» : ℕ := (S.sc.t «t»); let «y» : ℕ := (S.sc.t («t» + (1 : ℕ))); let «k» : ℕ := (S.ky «x» «y»); let «u» : ℕ := (Numerics.«unit» (min ((«k» % (16384 : ℕ)) + (Numerics.«pw» ((S.o) + («k» / (70368744177664 : ℕ))))) (32767 : ℕ))); let «v» : ℕ := ((S.vl «x» «y») / (2 : ℕ)); (if («u» ≤ («v» / (256 : ℕ))) then (0 : ℕ) else ((«v» / «u») + (1 : ℕ))))
irreducible_def Merge.kp (S : Merge) (t : ℕ) : ℕ := (((1 : ℕ) - (S.sz «t»)))
def Merge.ex (S : Merge) : Expand := (G.Expand.mk (S.l) S.kp)
@[simp] theorem Merge.ex_n (S : Merge) : S.ex.n = (S.l) := by rw [Merge.ex]
@[simp] theorem Merge.ex_c (S : Merge) : S.ex.c = S.kp := by rw [Merge.ex]
irreducible_def Merge.ko (S : Merge) (i : ℕ) : ℕ := (let «t» : ℕ := (S.ex.own «i»); (S.ky (S.sc.t «t») (S.sc.t («t» + (1 : ℕ)))))
irreducible_def Merge.vo (S : Merge) (i : ℕ) : ℕ := (let «t» : ℕ := (S.ex.own «i»); (S.vl (S.sc.t «t») (S.sc.t («t» + (1 : ℕ)))))
irreducible_def Merge.err (S : Merge) : ℕ := (∑ «t» ∈ Finset.range (S.l), (S.sz «t»))
structure Half where (J : ℕ) (z : ℕ) (s : ℕ) (b : ℕ) (m : ℕ) (n : ℕ) (key : ℕ → ℕ) (val : ℕ → ℕ)
irreducible_def Half.d (S : Half) : ℕ := (Numerics.«p2» ((46 : ℕ) + (S.z)))
irreducible_def Half.o (S : Half) : ℕ := (((((2 : ℕ) * (S.z)) + (S.J)) * (131072 : ℕ)) + (S.s))
def Half.mg (S : Half) : Merge := (G.Merge.mk ((S.b) * (S.m)) ((S.b) * (S.n)) S.key S.val (S.d) (S.o))
@[simp] theorem Half.mg_m (S : Half) : S.mg.m = ((S.b) * (S.m)) := by rw [Half.mg]
@[simp] theorem Half.mg_n (S : Half) : S.mg.n = ((S.b) * (S.n)) := by rw [Half.mg]
@[simp] theorem Half.mg_key (S : Half) : S.mg.key = S.key := by rw [Half.mg]
@[simp] theorem Half.mg_val (S : Half) : S.mg.val = S.val := by rw [Half.mg]
@[simp] theorem Half.mg_d (S : Half) : S.mg.d = (S.d) := by rw [Half.mg]
@[simp] theorem Half.mg_o (S : Half) : S.mg.o = (S.o) := by rw [Half.mg]
irreducible_def Half.ko (S : Half) (i : ℕ) : ℕ := ((if ((S.b) = (0 : ℕ)) then (S.key «i») else (S.mg.ko «i»)))
irreducible_def Half.vo (S : Half) (i : ℕ) : ℕ := ((if ((S.b) = (0 : ℕ)) then (S.val «i») else (S.mg.vo «i»)))
structure Starts where (n : ℕ) (key : ℕ → ℕ) (k : ℕ)
irreducible_def Starts.c (S : Starts) (i : ℕ) : ℕ := ((if («i» = (0 : ℕ)) then (0 : ℕ) else (if («i» ≤ (S.n)) then ((S.key («i» - (1 : ℕ))) + (1 : ℕ)) else (131072 : ℕ))))
def Starts.ow (S : Starts) : Own := (G.Own.mk ((S.n) + (1 : ℕ)) S.c ((S.k) + (1 : ℕ)) Numerics.«idn»)
@[simp] theorem Starts.ow_n (S : Starts) : S.ow.n = ((S.n) + (1 : ℕ)) := by rw [Starts.ow]
@[simp] theorem Starts.ow_cum (S : Starts) : S.ow.cum = S.c := by rw [Starts.ow]
@[simp] theorem Starts.ow_m (S : Starts) : S.ow.m = ((S.k) + (1 : ℕ)) := by rw [Starts.ow]
@[simp] theorem Starts.ow_pt (S : Starts) : S.ow.pt = Numerics.«idn» := by rw [Starts.ow]
irreducible_def Starts.out (S : Starts) (u : ℕ) : ℕ := ((S.ow.sc.t ((min «u» (65536 : ℕ)) + (1 : ℕ))))
structure Msort where (n : ℕ) (key : ℕ → ℕ)
irreducible_def Msort.o (S : Msort) : ℕ := ((Numerics.«lg» (((2 : ℕ) * (S.n)) - (1 : ℕ))) * (S.n))
@[irreducible] def Msort.w (S : Msort) (t : ℕ) : ℕ := (let «h» : ℕ := (Numerics.«p2» («t» / (S.n))); let «r» : ℕ := ((«t» % (S.n)) % «h»); let «l» : ℕ := ((S.n) - ((«t» % (S.n)) - «r»)); let «i» : ℕ := (if ((«r» = (0 : ℕ)) ∨ («t» = (0 : ℕ))) then (0 : ℕ) else ((S.w («t» - (1 : ℕ))) % (4194304 : ℕ))); let «a» : ℕ := (if (((0 : ℕ) < «t») ∧ («i» < (min («h» / (2 : ℕ)) «l»))) then ((S.w ((«t» - (1 : ℕ)) - ((((S.n) + «r») - «i») - (1 : ℕ)))) / (4194304 : ℕ)) else (4398046511104 : ℕ)); let «b» : ℕ := (if (((0 : ℕ) < «t») ∧ (((S.n) ≤ «t») ∧ ((((«h» / (2 : ℕ)) + «r») - «i») < (min «h» «l»)))) then ((S.w ((«t» - (1 : ℕ)) - ((((S.n) + «i») - («h» / (2 : ℕ))) - (1 : ℕ)))) / (4194304 : ℕ)) else (4398046511104 : ℕ)); (if («t» < (S.n)) then ((((S.key «t») * (4194304 : ℕ)) + «t») * (4194304 : ℕ)) else ((((min «a» «b») * (4194304 : ℕ)) + «i») + ((1 : ℕ) - («a» - «b»)))))
theorem Msort.w_uniq (S : Msort) (F : ℕ → ℕ) (h : F = fun (t : ℕ) => (let «h» : ℕ := (Numerics.«p2» («t» / (S.n))); let «r» : ℕ := ((«t» % (S.n)) % «h»); let «l» : ℕ := ((S.n) - ((«t» % (S.n)) - «r»)); let «i» : ℕ := (if ((«r» = (0 : ℕ)) ∨ («t» = (0 : ℕ))) then (0 : ℕ) else ((F («t» - (1 : ℕ))) % … (the rest restates the numerics in Lean)
irreducible_def Msort.out (S : Msort) (t : ℕ) : ℕ := (((S.w ((S.o) + «t»)) / (4194304 : ℕ)))
structure Trim where (o : ℕ) (wt : ℕ) (n : ℕ) (key : ℕ → ℕ) (val : ℕ → ℕ)
irreducible_def Trim.ia (S : Trim) (x : ℕ) : ℕ := (((if ((«x» % (2 : ℕ)) = (0 : ℕ)) then ((S.key («x» / (2 : ℕ))) / (1073741824 : ℕ)) else ((S.key («x» / (2 : ℕ))) / (16384 : ℕ))) % (65536 : ℕ)))
irreducible_def Trim.ok (S : Trim) (x : ℕ) : ℕ := ((if ((«x» % (2 : ℕ)) = (0 : ℕ)) then (1 : ℕ) else (min ((S.ia («x» - (1 : ℕ))) - (S.ia «x»)) (1 : ℕ))))
irreducible_def Trim.ib (S : Trim) (i : ℕ) : ℕ := ((Numerics.«kb» (S.key «i»)))
irreducible_def Trim.k (S : Trim) : ℕ := (if ((S.n) = (0 : ℕ)) then (0 : ℕ) else ((S.ib ((S.n) - (1 : ℕ))) + (1 : ℕ)))
def Trim.lo (S : Trim) : Starts := (G.Starts.mk (S.n) S.ib (S.k))
@[simp] theorem Trim.lo_n (S : Trim) : S.lo.n = (S.n) := by rw [Trim.lo]
@[simp] theorem Trim.lo_key (S : Trim) : S.lo.key = S.ib := by rw [Trim.lo]
@[simp] theorem Trim.lo_k (S : Trim) : S.lo.k = (S.k) := by rw [Trim.lo]
irreducible_def Trim.dv (S : Trim) (a : ℕ) : ℕ := ((Numerics.«p2» (((Numerics.«uh» ((S.o) + «a»)) / (64 : ℕ)) * (2 : ℕ))))
irreducible_def Trim.q (S : Trim) (a : ℕ) : ℕ := (let «p» : ℕ := (S.lo.out «a»); let «r» : ℕ := (S.lo.out («a» + (1 : ℕ))); (((Numerics.«lgu» ((∑ «i» ∈ Finset.range («r» - «p»), ((((S.val («p» + «i»)) / (2 : ℕ)) / (S.dv (Numerics.«ka» (S.key («p» + «i»))))) + (1 : ℕ))) + (Numerics.«sd» (17 : ℕ) ((S.o) + «a»)))) + (4096 : ℕ)) - (((Numerics.«uh» ((S.o) + «a»)) / (64 : ℕ)) * (128 : ℕ))))
irreducible_def Trim.mf (S : Trim) (i : ℕ) (y : ℕ) : ℕ := ((max «y» ((S.val «i») / (2 : ℕ))))
def Trim.mx (S : Trim) : Scan := (G.Scan.mk (S.n) (1 : ℕ) S.mf)
@[simp] theorem Trim.mx_n (S : Trim) : S.mx.n = (S.n) := by rw [Trim.mx]
@[simp] theorem Trim.mx_x0 (S : Trim) : S.mx.x0 = (1 : ℕ) := by rw [Trim.mx]
@[simp] theorem Trim.mx_f (S : Trim) : S.mx.f = S.mf := by rw [Trim.mx]
irreducible_def Trim.e (S : Trim) : ℕ := (((Numerics.«flog» (S.wt)) + (21184 : ℕ)) - ((Numerics.«lgu» (S.mx.t (S.n))) + ((64 : ℕ) * (Numerics.«cfg» (5 : ℕ)))))
irreducible_def Trim.sz (S : Trim) (i : ℕ) : ℕ := (let «y» : ℕ := ((((Numerics.«lgu» ((S.val «i») / (2 : ℕ))) + (S.q (Numerics.«kb» (S.key «i»)))) + (S.q (Numerics.«ka» (S.key «i»)))) - (S.e)); (if ((512 : ℕ) ≤ «y») then (0 : ℕ) else (Numerics.«pwt» «y»)))
irreducible_def Trim.kp (S : Trim) (x : ℕ) : ℕ := ((if ((0 : ℕ) < (S.sz («x» / (2 : ℕ)))) then (0 : ℕ) else (S.ok «x»)))
def Trim.ex (S : Trim) : Expand := (G.Expand.mk ((2 : ℕ) * (S.n)) S.kp)
@[simp] theorem Trim.ex_n (S : Trim) : S.ex.n = ((2 : ℕ) * (S.n)) := by rw [Trim.ex]
@[simp] theorem Trim.ex_c (S : Trim) : S.ex.c = S.kp := by rw [Trim.ex]
irreducible_def Trim.sk (S : Trim) (i : ℕ) : ℕ := (let «x» : ℕ := (S.ex.own «i»); (((S.ia «x») * (32 : ℕ)) + (min (31 : ℕ) ((((((Numerics.«lgu» ((S.val («x» / (2 : ℕ))) / (2 : ℕ))) + (S.q (S.ia (Numerics.«tw» «x»)))) + (S.q (S.ia «x»))) + (Numerics.«uh» ((S.o) + (S.ia (Numerics.«tw» «x»))))) - ((S.e) + (512 : ℕ))) / (110 : ℕ)))))
def Trim.so (S : Trim) : Msort := (G.Msort.mk (S.ex.tot) S.sk)
@[simp] theorem Trim.so_n (S : Trim) : S.so.n = (S.ex.tot) := by rw [Trim.so]
@[simp] theorem Trim.so_key (S : Trim) : S.so.key = S.sk := by rw [Trim.so]
irreducible_def Trim.it (S : Trim) (p : ℕ) : ℕ := ((S.ex.own ((S.so.out «p») % (4194304 : ℕ))))
irreducible_def Trim.err (S : Trim) : ℕ := (∑ «i» ∈ Finset.range (S.n), (S.sz «i»))
structure Cut where (n : ℕ) (sg : ℕ → ℕ) (mu : ℕ → ℕ) (T : ℕ → ℕ) (e : ℕ)
def Cut.hd (S : Cut) : Heads := (G.Heads.mk S.T)
@[simp] theorem Cut.hd_T (S : Cut) : S.hd.T = S.T := by rw [Cut.hd]
irreducible_def Cut.hs (S : Cut) (q : ℕ) : ℕ := (let «s» : ℕ := (S.sg «q»); (if ((«s» % (131072 : ℕ)) = (0 : ℕ)) then (0 : ℕ) else ((«s» * (131072 : ℕ)) + (S.hd.out ((«s» / (131072 : ℕ)) + («s» % (131072 : ℕ))) («s» % (131072 : ℕ)) ((((S.e) - (6 : ℕ)) * (18014398509481984 : ℕ)) - (S.mu «q»))))))
irreducible_def Cut.er (S : Cut) (q : ℕ) : ℕ := (let «s» : ℕ := (S.hs «q»); let «h» : ℕ := (((«s» / (131072 : ℕ)) % (131072 : ℕ)) - («s» % (131072 : ℕ))); (if («h» = (0 : ℕ)) then (0 : ℕ) else (Numerics.«fix» (Numerics.«fmul» (S.mu «q») (S.T ((«s» / (17179869184 : ℕ)) + «h»))) (S.e))))
irreducible_def Cut.hn (S : Cut) (q : ℕ) : ℕ := (((S.hs «q») % (131072 : ℕ)))
def Cut.he (S : Cut) : Expand := (G.Expand.mk (S.n) S.hn)
@[simp] theorem Cut.he_n (S : Cut) : S.he.n = (S.n) := by rw [Cut.he]
@[simp] theorem Cut.he_c (S : Cut) : S.he.c = S.hn := by rw [Cut.he]
irreducible_def Cut.sl (S : Cut) (t : ℕ) : ℕ := (let «q» : ℕ := (S.he.own «t»); let «s» : ℕ := (S.hs «q»); ((«q» * (1073741824 : ℕ)) + (((«s» / (17179869184 : ℕ)) + (((«s» / (131072 : ℕ)) % (131072 : ℕ)) - («s» % (131072 : ℕ)))) + («t» - (S.he.cum.t «q»)))))
irreducible_def Cut.err (S : Cut) : ℕ := (∑ «q» ∈ Finset.range (S.n), (S.er «q»))
structure RAcc where (n : ℕ) (ptr : ℕ → ℕ) (f : ℕ → ℝ)
@[irreducible] def RAcc.t (S : RAcc) (i : ℕ) : ℝ := ((if ((S.ptr «i») < «i») then ((S.f «i») + (S.t (S.ptr «i»))) else (S.f «i»)))
theorem RAcc.t_uniq (S : RAcc) (F : ℕ → ℝ) (h : F = fun (i : ℕ) => ((if ((S.ptr «i») < «i») then ((S.f «i») + (F (S.ptr «i»))) else (S.f «i»)))) : F = S.t := …  -- left out, as it's much like another proof
structure Prod where (n : ℕ) (sl : ℕ → ℕ) (sa : ℕ → ℕ) (ai : ℕ → ℕ) (tb : ℕ → ℕ) (bi : ℕ → ℕ) (vr : ℕ → ℝ) (sym : ℕ) (np : ℕ)
irreducible_def Prod.kp (S : Prod) (t : ℕ) : ℕ := (let «s» : ℕ := (S.sl «t»); (if ((S.sym) = (0 : ℕ)) then (1 : ℕ) else ((1 : ℕ) - ((S.tb («s» % (1073741824 : ℕ))) - (S.sa («s» / (1073741824 : ℕ)))))))
def Prod.fl (S : Prod) : Expand := (G.Expand.mk (S.n) S.kp)
@[simp] theorem Prod.fl_n (S : Prod) : S.fl.n = (S.n) := by rw [Prod.fl]
@[simp] theorem Prod.fl_c (S : Prod) : S.fl.c = S.kp := by rw [Prod.fl]
irreducible_def Prod.ts (S : Prod) (t : ℕ) : ℕ := (let «s» : ℕ := (S.sl (S.fl.own «t»)); let «a» : ℕ := (S.sa («s» / (1073741824 : ℕ))); let «b» : ℕ := (S.tb («s» % (1073741824 : ℕ))); ((((((max «a» «b») * (131072 : ℕ)) + (min «a» «b»)) * (4 : ℕ)) + ((1 : ℕ) - («b» - «a»))) + ((2 : ℕ) * ((1 : ℕ) - («a» - «b»)))))
irreducible_def Prod.tk (S : Prod) (t : ℕ) : ℕ := (((S.ts «t») / (4 : ℕ)))
irreducible_def Prod.gt (S : Prod) (u : ℕ) (b : ℕ) (t : ℕ) : ℕ := ((((S.sym) * ((S.tk «t») / (131072 : ℕ))) - «u»))
def Prod.fi (S : Prod) : Find := (G.Find.mk S.gt)
@[simp] theorem Prod.fi_f (S : Prod) : S.fi.f = S.gt := by rw [Prod.fi]
irreducible_def Prod.p0 (S : Prod) (t : ℕ) : ℕ := (let «u» : ℕ := ((S.sym) * ((S.tk «t») / (131072 : ℕ))); (if (((0 : ℕ) < «t») ∧ (((S.sym) * ((S.tk («t» - (1 : ℕ))) / (131072 : ℕ))) = «u»)) then («t» - (1 : ℕ)) else (S.fi.out «u» (0 : ℕ) «t» ((S.fl.tot) - «t»))))
irreducible_def Prod.ps (S : Prod) : ℕ := (((Numerics.«lg» (S.fl.tot)) - (S.np)) + (1 : ℕ))
def Prod.ch (S : Prod) : Chain := (G.Chain.mk (S.fl.tot) S.tk S.p0 (S.ps))
@[simp] theorem Prod.ch_n (S : Prod) : S.ch.n = (S.fl.tot) := by rw [Prod.ch]
@[simp] theorem Prod.ch_key (S : Prod) : S.ch.key = S.tk := by rw [Prod.ch]
@[simp] theorem Prod.ch_p0 (S : Prod) : S.ch.p0 = S.p0 := by rw [Prod.ch]
@[simp] theorem Prod.ch_np (S : Prod) : S.ch.np = (S.ps) := by rw [Prod.ch]
irreducible_def Prod.tv (S : Prod) (t : ℕ) : ℝ := (let «s» : ℕ := (S.sl (S.fl.own «t»)); ((S.vr (S.ai («s» / (1073741824 : ℕ)))) * (S.vr (S.bi («s» % (1073741824 : ℕ))))))
irreducible_def Prod.f1 (S : Prod) (t : ℕ) : ℝ := ((if (((S.ts «t») % (2 : ℕ)) = (1 : ℕ)) then (S.tv «t») else (0 : ℝ)))
irreducible_def Prod.f2 (S : Prod) (t : ℕ) : ℝ := ((if ((2 : ℕ) ≤ ((S.ts «t») % (4 : ℕ))) then (S.tv «t») else (0 : ℝ)))
def Prod.a1 (S : Prod) : RAcc := (G.RAcc.mk (S.fl.tot) S.ch.ptr S.f1)
@[simp] theorem Prod.a1_n (S : Prod) : S.a1.n = (S.fl.tot) := by rw [Prod.a1]
@[simp] theorem Prod.a1_ptr (S : Prod) : S.a1.ptr = S.ch.ptr := by rw [Prod.a1]
@[simp] theorem Prod.a1_f (S : Prod) : S.a1.f = S.f1 := by rw [Prod.a1]
def Prod.a2 (S : Prod) : RAcc := (G.RAcc.mk (((1 : ℕ) - (S.sym)) * (S.fl.tot)) S.ch.ptr S.f2)
@[simp] theorem Prod.a2_n (S : Prod) : S.a2.n = (((1 : ℕ) - (S.sym)) * (S.fl.tot)) := by rw [Prod.a2]
@[simp] theorem Prod.a2_ptr (S : Prod) : S.a2.ptr = S.ch.ptr := by rw [Prod.a2]
@[simp] theorem Prod.a2_f (S : Prod) : S.a2.f = S.f2 := by rw [Prod.a2]
irreducible_def Prod.il (S : Prod) (t : ℕ) : ℕ := (((1 : ℕ) - («t» - (S.ch.ptr «t»))))
def Prod.ld (S : Prod) : Expand := (G.Expand.mk (S.fl.tot) S.il)
@[simp] theorem Prod.ld_n (S : Prod) : S.ld.n = (S.fl.tot) := by rw [Prod.ld]
@[simp] theorem Prod.ld_c (S : Prod) : S.ld.c = S.il := by rw [Prod.ld]
irreducible_def Prod.sq (S : Prod) (p : ℕ) : ℝ := ((((S.a1.t «p») * (if ((S.sym) = (0 : ℕ)) then (S.a2.t «p») else (S.a1.t «p»))) * (Nat.cast (if (((S.ts «p») % (4 : ℕ)) = (3 : ℕ)) then (1 : ℕ) else (2 : ℕ)) : ℝ)))
irreducible_def Prod.out (S : Prod) : ℝ := (∑ «i» ∈ Finset.range (S.ld.tot), (S.sq (S.ch.ptr (S.ld.own «i»))))
structure Leaf where (J : ℕ) (s : ℕ) (n : ℕ) (ki : ℕ → ℕ) (vi : ℕ → ℕ)
irreducible_def Leaf.o (S : Leaf) : ℕ := (Numerics.«fsl» (S.J))
irreducible_def Leaf.wt (S : Leaf) : ℕ := (Numerics.«df» (((128 : ℕ) * (S.J)) + (Numerics.«eng» (S.J) (S.s))))
irreducible_def Leaf.key (S : Leaf) (i : ℕ) : ℕ := ((S.ki «i»))
irreducible_def Leaf.val (S : Leaf) (i : ℕ) : ℕ := ((S.vi «i»))
def Leaf.t (S : Leaf) : Trim := (G.Trim.mk (S.o) (S.wt) (S.n) S.key S.val)
@[simp] theorem Leaf.t_o (S : Leaf) : S.t.o = (S.o) := by rw [Leaf.t]
@[simp] theorem Leaf.t_wt (S : Leaf) : S.t.wt = (S.wt) := by rw [Leaf.t]
@[simp] theorem Leaf.t_n (S : Leaf) : S.t.n = (S.n) := by rw [Leaf.t]
@[simp] theorem Leaf.t_key (S : Leaf) : S.t.key = S.key := by rw [Leaf.t]
@[simp] theorem Leaf.t_val (S : Leaf) : S.t.val = S.val := by rw [Leaf.t]
irreducible_def Leaf.m (S : Leaf) : ℕ := (S.t.ex.tot)
irreducible_def Leaf.sa (S : Leaf) (p : ℕ) : ℕ := ((S.t.ia (S.t.it «p»)))
irreducible_def Leaf.tb (S : Leaf) (p : ℕ) : ℕ := ((S.t.ia (Numerics.«tw» (S.t.it «p»))))
def Leaf.lo (S : Leaf) : Starts := (G.Starts.mk (S.m) S.sa (S.t.k))
@[simp] theorem Leaf.lo_n (S : Leaf) : S.lo.n = (S.m) := by rw [Leaf.lo]
@[simp] theorem Leaf.lo_key (S : Leaf) : S.lo.key = S.sa := by rw [Leaf.lo]
@[simp] theorem Leaf.lo_k (S : Leaf) : S.lo.k = (S.t.k) := by rw [Leaf.lo]
irreducible_def Leaf.ls (S : Leaf) (a : ℕ) : ℕ := ((((S.lo.out «a») * (131072 : ℕ)) + ((S.lo.out («a» + (1 : ℕ))) - (S.lo.out «a»))))
irreducible_def Leaf.sg (S : Leaf) (p : ℕ) : ℕ := ((S.ls (S.tb «p»)))
irreducible_def Leaf.fv (S : Leaf) (p : ℕ) : ℕ := (((((64 : ℕ) * (Numerics.«hh» (S.o) (S.sa «p») (S.tb «p»))) + (5248 : ℕ)) - (Numerics.«lgu» ((S.val ((S.t.it «p») / (2 : ℕ))) / (2 : ℕ)))))
irreducible_def Leaf.gf (S : Leaf) (p : ℕ) (y : ℕ) : ℕ := ((if (((0 : ℕ) < «p») ∧ ((S.sa («p» - (1 : ℕ))) = (S.sa «p»))) then (Numerics.«fadd» «y» (Numerics.«fexp» ((2 : ℕ) * (S.fv «p»)))) else (Numerics.«fexp» ((2 : ℕ) * (S.fv «p»)))))
def Leaf.ga (S : Leaf) : Scan := (G.Scan.mk (S.m) (0 : ℕ) S.gf)
@[simp] theorem Leaf.ga_n (S : Leaf) : S.ga.n = (S.m) := by rw [Leaf.ga]
@[simp] theorem Leaf.ga_x0 (S : Leaf) : S.ga.x0 = (0 : ℕ) := by rw [Leaf.ga]
@[simp] theorem Leaf.ga_f (S : Leaf) : S.ga.f = S.gf := by rw [Leaf.ga]
irreducible_def Leaf.c (S : Leaf) (p : ℕ) (s : ℕ) : ℕ := ((if ((«s» % (131072 : ℕ)) = (0 : ℕ)) then (12610078956637388800 : ℕ) else (Numerics.«fmul» (Numerics.«fexp» (S.fv «p»)) ((S.ga.t ((«s» / (131072 : ℕ)) + («s» % (131072 : ℕ)))) / (2 : ℕ)))))
irreducible_def Leaf.tf (S : Leaf) (p : ℕ) (y : ℕ) : ℕ := ((if (((0 : ℕ) < «p») ∧ ((S.sa («p» - (1 : ℕ))) = (S.sa «p»))) then (Numerics.«fadd» «y» (S.c «p» (S.sg «p»))) else (S.c «p» (S.sg «p»))))
def Leaf.T (S : Leaf) : Scan := (G.Scan.mk (S.m) (0 : ℕ) S.tf)
@[simp] theorem Leaf.T_n (S : Leaf) : S.T.n = (S.m) := by rw [Leaf.T]
@[simp] theorem Leaf.T_x0 (S : Leaf) : S.T.x0 = (0 : ℕ) := by rw [Leaf.T]
@[simp] theorem Leaf.T_f (S : Leaf) : S.T.f = S.tf := by rw [Leaf.T]
irreducible_def Leaf.mu (S : Leaf) (p : ℕ) : ℕ := ((Numerics.«fmul» (S.wt) (S.c «p» (S.ls (S.sa «p»)))))
irreducible_def Leaf.vr (S : Leaf) (p : ℕ) : ℝ := ((((Nat.cast ((S.val ((S.t.it «p») / (2 : ℕ))) / (2 : ℕ)) : ℝ)) * (Numerics.«un» (((2 : ℕ) * (Numerics.«hh» (S.o) (S.sa «p») (S.tb «p»))) + ((S.val ((S.t.it «p») / (2 : ℕ))) % (2 : ℕ))))))
irreducible_def Leaf.e (S : Leaf) : ℕ := ((Numerics.«cfg» (6 : ℕ)) + (123 : ℕ))
def Leaf.cu (S : Leaf) : Cut := (G.Cut.mk (S.m) S.sg S.mu S.T.t (S.e))
@[simp] theorem Leaf.cu_n (S : Leaf) : S.cu.n = (S.m) := by rw [Leaf.cu]
@[simp] theorem Leaf.cu_sg (S : Leaf) : S.cu.sg = S.sg := by rw [Leaf.cu]
@[simp] theorem Leaf.cu_mu (S : Leaf) : S.cu.mu = S.mu := by rw [Leaf.cu]
@[simp] theorem Leaf.cu_T (S : Leaf) : S.cu.T = S.T.t := by rw [Leaf.cu]
@[simp] theorem Leaf.cu_e (S : Leaf) : S.cu.e = (S.e) := by rw [Leaf.cu]
def Leaf.pr (S : Leaf) : Prod := (G.Prod.mk (S.cu.he.tot) S.cu.sl S.sa Numerics.«idn» S.tb Numerics.«idn» S.vr (1 : ℕ) (((Numerics.«lg» (S.n)) / (2 : ℕ)) + (Numerics.«cfg» (12 : ℕ))))
@[simp] theorem Leaf.pr_n (S : Leaf) : S.pr.n = (S.cu.he.tot) := by rw [Leaf.pr]
@[simp] theorem Leaf.pr_sl (S : Leaf) : S.pr.sl = S.cu.sl := by rw [Leaf.pr]
@[simp] theorem Leaf.pr_sa (S : Leaf) : S.pr.sa = S.sa := by rw [Leaf.pr]
@[simp] theorem Leaf.pr_ai (S : Leaf) : S.pr.ai = Numerics.«idn» := by rw [Leaf.pr]
@[simp] theorem Leaf.pr_tb (S : Leaf) : S.pr.tb = S.tb := by rw [Leaf.pr]
@[simp] theorem Leaf.pr_bi (S : Leaf) : S.pr.bi = Numerics.«idn» := by rw [Leaf.pr]
@[simp] theorem Leaf.pr_vr (S : Leaf) : S.pr.vr = S.vr := by rw [Leaf.pr]
@[simp] theorem Leaf.pr_sym (S : Leaf) : S.pr.sym = (1 : ℕ) := by rw [Leaf.pr]
@[simp] theorem Leaf.pr_np (S : Leaf) : S.pr.np = (((Numerics.«lg» (S.n)) / (2 : ℕ)) + (Numerics.«cfg» (12 : ℕ))) := by rw [Leaf.pr]
irreducible_def Leaf.out (S : Leaf) : ℝ := (if (((S.n) < (8388608 : ℕ)) ∧ (((S.cu.he.tot) < (134217728 : ℕ)) ∧ (((S.pr.fl.tot) < (16777216 : ℕ)) ∧ (((0 : ℕ) < (S.t.e)) ∧ (∀ «p» : ℕ, «p» < (S.m) → (((0 : ℕ) < (S.fv «p»)) ∧ (((0 : ℕ) < (S.ga.t («p» + (1 : ℕ)))) ∧ (((0 : ℕ) < (S.T.t («p» + (1 : ℕ)))) … (the rest restates the numerics in Lean)
structure Node0 where (J : ℕ) (s0 : ℕ) (s1 : ℕ) (s : ℕ) (n : ℕ) (key : ℕ → ℕ) (val : ℕ → ℕ)
def Node0.go_i (S : Node0) (x : ℕ) : Leaf := (G.Leaf.mk (S.J) (S.s) (S.n) S.key S.val)
@[simp] theorem Node0.go_i_J (S : Node0) (x : ℕ) : (S.go_i x).J = (S.J) := by rw [Node0.go_i]
@[simp] theorem Node0.go_i_s (S : Node0) (x : ℕ) : (S.go_i x).s = (S.s) := by rw [Node0.go_i]
@[simp] theorem Node0.go_i_n (S : Node0) (x : ℕ) : (S.go_i x).n = (S.n) := by rw [Node0.go_i]
@[simp] theorem Node0.go_i_ki (S : Node0) (x : ℕ) : (S.go_i x).ki = S.key := by rw [Node0.go_i]
@[simp] theorem Node0.go_i_vi (S : Node0) (x : ℕ) : (S.go_i x).vi = S.val := by rw [Node0.go_i]
irreducible_def Node0.go (S : Node0) (x : ℕ) : ℝ := (((S.go_i x).out))
irreducible_def Node0.out (S : Node0) (x : ℕ) : ℝ := ((if ((Numerics.«rev» (S.s)) < (S.s)) then (0 : ℝ) else (S.go (0 : ℕ))))
structure Kid0 where (J : ℕ) (s0 : ℕ) (s1 : ℕ) (s : ℕ) (b : ℕ) (m : ℕ) (n : ℕ) (key : ℕ → ℕ) (val : ℕ → ℕ)
def Kid0.h (S : Kid0) : Half := (G.Half.mk (S.J) (0 : ℕ) (S.s) (S.b) (S.m) (S.n) S.key S.val)
@[simp] theorem Kid0.h_J (S : Kid0) : S.h.J = (S.J) := by rw [Kid0.h]
@[simp] theorem Kid0.h_z (S : Kid0) : S.h.z = (0 : ℕ) := by rw [Kid0.h]
@[simp] theorem Kid0.h_s (S : Kid0) : S.h.s = (S.s) := by rw [Kid0.h]
@[simp] theorem Kid0.h_b (S : Kid0) : S.h.b = (S.b) := by rw [Kid0.h]
@[simp] theorem Kid0.h_m (S : Kid0) : S.h.m = (S.m) := by rw [Kid0.h]
@[simp] theorem Kid0.h_n (S : Kid0) : S.h.n = (S.n) := by rw [Kid0.h]
@[simp] theorem Kid0.h_key (S : Kid0) : S.h.key = S.key := by rw [Kid0.h]
@[simp] theorem Kid0.h_val (S : Kid0) : S.h.val = S.val := by rw [Kid0.h]
def Kid0.k (S : Kid0) : Node0 := (G.Node0.mk (S.J) (S.s0) (S.s1) (S.s) (if ((S.b) = (0 : ℕ)) then (S.m) else (S.h.mg.ex.tot)) S.h.ko S.h.vo)
@[simp] theorem Kid0.k_J (S : Kid0) : S.k.J = (S.J) := by rw [Kid0.k]
@[simp] theorem Kid0.k_s0 (S : Kid0) : S.k.s0 = (S.s0) := by rw [Kid0.k]
@[simp] theorem Kid0.k_s1 (S : Kid0) : S.k.s1 = (S.s1) := by rw [Kid0.k]
@[simp] theorem Kid0.k_s (S : Kid0) : S.k.s = (S.s) := by rw [Kid0.k]
@[simp] theorem Kid0.k_n (S : Kid0) : S.k.n = (if ((S.b) = (0 : ℕ)) then (S.m) else (S.h.mg.ex.tot)) := by rw [Kid0.k]
@[simp] theorem Kid0.k_key (S : Kid0) : S.k.key = S.h.ko := by rw [Kid0.k]
@[simp] theorem Kid0.k_val (S : Kid0) : S.k.val = S.h.vo := by rw [Kid0.k]
structure Node1 where (J : ℕ) (s0 : ℕ) (s1 : ℕ) (s : ℕ) (n : ℕ) (key : ℕ → ℕ) (val : ℕ → ℕ)
def Node1.lo (S : Node1) : Lower := (G.Lower.mk (S.n) S.key)
@[simp] theorem Node1.lo_n (S : Node1) : S.lo.n = (S.n) := by rw [Node1.lo]
@[simp] theorem Node1.lo_key (S : Node1) : S.lo.key = S.key := by rw [Node1.lo]
irreducible_def Node1.m (S : Node1) : ℕ := (S.lo.out (70368744177664 : ℕ))
def Node1.go_i (S : Node1) (t : ℕ) (b : ℕ) : Kid0 := (G.Kid0.mk (S.J) (S.s0) (S.s1) «t» «b» (S.m) (S.n) S.key S.val)
@[simp] theorem Node1.go_i_J (S : Node1) (t : ℕ) (b : ℕ) : (S.go_i t b).J = (S.J) := by rw [Node1.go_i]
@[simp] theorem Node1.go_i_s0 (S : Node1) (t : ℕ) (b : ℕ) : (S.go_i t b).s0 = (S.s0) := by rw [Node1.go_i]
@[simp] theorem Node1.go_i_s1 (S : Node1) (t : ℕ) (b : ℕ) : (S.go_i t b).s1 = (S.s1) := by rw [Node1.go_i]
@[simp] theorem Node1.go_i_s (S : Node1) (t : ℕ) (b : ℕ) : (S.go_i t b).s = «t» := by rw [Node1.go_i]
@[simp] theorem Node1.go_i_b (S : Node1) (t : ℕ) (b : ℕ) : (S.go_i t b).b = «b» := by rw [Node1.go_i]
@[simp] theorem Node1.go_i_m (S : Node1) (t : ℕ) (b : ℕ) : (S.go_i t b).m = (S.m) := by rw [Node1.go_i]
@[simp] theorem Node1.go_i_n (S : Node1) (t : ℕ) (b : ℕ) : (S.go_i t b).n = (S.n) := by rw [Node1.go_i]
@[simp] theorem Node1.go_i_key (S : Node1) (t : ℕ) (b : ℕ) : (S.go_i t b).key = S.key := by rw [Node1.go_i]
@[simp] theorem Node1.go_i_val (S : Node1) (t : ℕ) (b : ℕ) : (S.go_i t b).val = S.val := by rw [Node1.go_i]
irreducible_def Node1.go (S : Node1) (t : ℕ) (b : ℕ) : ℝ := ((((S.go_i t b).k.out (0 : ℕ)) + ((Nat.cast ((S.go_i t b).h.mg.err) : ℝ) * Numerics.«ue»)))

-- Left out here: 526 repetitive declarations (2, Kid1, h, …, 2).
structure Tree where (J : ℕ) (s0 : ℕ) (s1 : ℕ)
irreducible_def Tree.o (S : Tree) : ℕ := (Numerics.«rst» (S.J))
irreducible_def Tree.key (S : Tree) (i : ℕ) : ℕ := ((Numerics.«rk» ((S.o) + «i»)))
irreducible_def Tree.val (S : Tree) (i : ℕ) : ℕ := ((Numerics.«rv» ((S.o) + «i»)))
def Tree.k (S : Tree) : Node16 := (G.Node16.mk (S.J) (S.s0) (S.s1) (0 : ℕ) ((Numerics.«rst» ((S.J) + (1 : ℕ))) - (S.o)) S.key S.val)
@[simp] theorem Tree.k_J (S : Tree) : S.k.J = (S.J) := by rw [Tree.k]
@[simp] theorem Tree.k_s0 (S : Tree) : S.k.s0 = (S.s0) := by rw [Tree.k]
@[simp] theorem Tree.k_s1 (S : Tree) : S.k.s1 = (S.s1) := by rw [Tree.k]
@[simp] theorem Tree.k_s (S : Tree) : S.k.s = (0 : ℕ) := by rw [Tree.k]
@[simp] theorem Tree.k_n (S : Tree) : S.k.n = ((Numerics.«rst» ((S.J) + (1 : ℕ))) - (S.o)) := by rw [Tree.k]
@[simp] theorem Tree.k_key (S : Tree) : S.k.key = S.key := by rw [Tree.k]
@[simp] theorem Tree.k_val (S : Tree) : S.k.val = S.val := by rw [Tree.k]
structure Sector where (J : ℕ) (l0 : ℕ) (dl : ℕ) (km : ℕ) (wt : ℕ) (sym : ℕ) (seg : ℕ → ℕ) (en : ℕ → ℕ) (T : ℕ → ℕ)
irreducible_def Sector.cn (S : Sector) (a : ℕ) : ℕ := ((min (Numerics.«row» ((S.l0) + («a» * (S.dl)))) (1 : ℕ)))
def Sector.ex (S : Sector) : Expand := (G.Expand.mk (S.km) S.cn)
@[simp] theorem Sector.ex_n (S : Sector) : S.ex.n = (S.km) := by rw [Sector.ex]
@[simp] theorem Sector.ex_c (S : Sector) : S.ex.c = S.cn := by rw [Sector.ex]
irreducible_def Sector.ms (S : Sector) (a : ℕ) : ℕ := (let «s» : ℕ := (S.seg ((S.l0) + («a» * (S.dl)))); (Numerics.«fix» (S.T ((«s» / (131072 : ℕ)) + («s» % (131072 : ℕ)))) (((Numerics.«alpha» (((2 : ℕ) * «a») + (S.J))) / (18014398509481984 : ℕ)) + (61 : ℕ))))
irreducible_def Sector.e (S : Sector) : ℕ := ((Numerics.«cfg» ((7 : ℕ) + (S.sym))) + (122 : ℕ))
irreducible_def Sector.e1 (S : Sector) : ℕ := (((S.e) + (Numerics.«lg» (∑ «i» ∈ Finset.range (S.ex.tot), (S.ms (S.ex.own «i»))))) - (59 : ℕ))
irreducible_def Sector.s1 (S : Sector) (i : ℕ) : ℕ := ((S.seg ((((9 : ℕ) + ((4 : ℕ) * (S.J))) * (131072 : ℕ)) + (S.ex.own «i»))))
irreducible_def Sector.m1 (S : Sector) (i : ℕ) : ℕ := ((Numerics.«fmul» (S.wt) (Numerics.«beta» (Numerics.«row» ((S.l0) + ((S.ex.own «i») * (S.dl)))))))
def Sector.c1 (S : Sector) : Cut := (G.Cut.mk (S.ex.tot) S.s1 S.m1 S.T (S.e1))
@[simp] theorem Sector.c1_n (S : Sector) : S.c1.n = (S.ex.tot) := by rw [Sector.c1]
@[simp] theorem Sector.c1_sg (S : Sector) : S.c1.sg = S.s1 := by rw [Sector.c1]
@[simp] theorem Sector.c1_mu (S : Sector) : S.c1.mu = S.m1 := by rw [Sector.c1]
@[simp] theorem Sector.c1_T (S : Sector) : S.c1.T = S.T := by rw [Sector.c1]
@[simp] theorem Sector.c1_e (S : Sector) : S.c1.e = (S.e1) := by rw [Sector.c1]
irreducible_def Sector.sa (S : Sector) (q : ℕ) : ℕ := ((S.ex.own ((S.c1.sl «q») / (1073741824 : ℕ))))
irreducible_def Sector.sg (S : Sector) (q : ℕ) : ℕ := ((S.seg ((S.l0) + ((Numerics.«tg» (S.en ((S.c1.sl «q») % (1073741824 : ℕ)))) * (S.dl)))))
irreducible_def Sector.mu (S : Sector) (q : ℕ) : ℕ := ((Numerics.«fmul» (S.m1 ((S.c1.sl «q») / (1073741824 : ℕ))) (Numerics.«ef» (S.en ((S.c1.sl «q») % (1073741824 : ℕ))))))
def Sector.c2 (S : Sector) : Cut := (G.Cut.mk (S.c1.he.tot) S.sg S.mu S.T (S.e))
@[simp] theorem Sector.c2_n (S : Sector) : S.c2.n = (S.c1.he.tot) := by rw [Sector.c2]
@[simp] theorem Sector.c2_sg (S : Sector) : S.c2.sg = S.sg := by rw [Sector.c2]
@[simp] theorem Sector.c2_mu (S : Sector) : S.c2.mu = S.mu := by rw [Sector.c2]
@[simp] theorem Sector.c2_T (S : Sector) : S.c2.T = S.T := by rw [Sector.c2]
@[simp] theorem Sector.c2_e (S : Sector) : S.c2.e = (S.e) := by rw [Sector.c2]
irreducible_def Sector.ai (S : Sector) (q : ℕ) : ℕ := (((S.en ((S.c1.sl «q») % (1073741824 : ℕ))) % (4194304 : ℕ)))
irreducible_def Sector.tb (S : Sector) (p : ℕ) : ℕ := ((Numerics.«tg» (S.en «p»)))
irreducible_def Sector.bi (S : Sector) (p : ℕ) : ℕ := (((S.en «p») % (4194304 : ℕ)))
def Sector.pr (S : Sector) : Prod := (G.Prod.mk (S.c2.he.tot) S.c2.sl S.sa S.ai S.tb S.bi Numerics.«cf» (S.sym) ((Numerics.«cfg» (11 : ℕ)) + ((9 : ℕ) * (S.sym))))
@[simp] theorem Sector.pr_n (S : Sector) : S.pr.n = (S.c2.he.tot) := by rw [Sector.pr]
@[simp] theorem Sector.pr_sl (S : Sector) : S.pr.sl = S.c2.sl := by rw [Sector.pr]
@[simp] theorem Sector.pr_sa (S : Sector) : S.pr.sa = S.sa := by rw [Sector.pr]
@[simp] theorem Sector.pr_ai (S : Sector) : S.pr.ai = S.ai := by rw [Sector.pr]
@[simp] theorem Sector.pr_tb (S : Sector) : S.pr.tb = S.tb := by rw [Sector.pr]
@[simp] theorem Sector.pr_bi (S : Sector) : S.pr.bi = S.bi := by rw [Sector.pr]
@[simp] theorem Sector.pr_vr (S : Sector) : S.pr.vr = Numerics.«cf» := by rw [Sector.pr]
@[simp] theorem Sector.pr_sym (S : Sector) : S.pr.sym = (S.sym) := by rw [Sector.pr]
@[simp] theorem Sector.pr_np (S : Sector) : S.pr.np = ((Numerics.«cfg» (11 : ℕ)) + ((9 : ℕ) * (S.sym))) := by rw [Sector.pr]
structure Zten where (J : ℕ)
irreducible_def Zten.c (S : Zten) (e : ℕ) : ℕ := ((Numerics.«fmul» (Numerics.«ef» «e») (Numerics.«alpha» (((2 : ℕ) * (Numerics.«tg» «e»)) + (S.J)))))
def Zten.rs (S : Zten) : Rows := (G.Rows.mk (9 : ℕ) (Numerics.«NL» - (9 : ℕ)) (Numerics.«cfg» (9 : ℕ)) S.c)
@[simp] theorem Zten.rs_sl (S : Zten) : S.rs.sl = (9 : ℕ) := by rw [Zten.rs]
@[simp] theorem Zten.rs_m (S : Zten) : S.rs.m = (Numerics.«NL» - (9 : ℕ)) := by rw [Zten.rs]
@[simp] theorem Zten.rs_od (S : Zten) : S.rs.od = (Numerics.«cfg» (9 : ℕ)) := by rw [Zten.rs]
@[simp] theorem Zten.rs_c (S : Zten) : S.rs.c = S.c := by rw [Zten.rs]
def Zten.sec_i (S : Zten) (l0 : ℕ) (dl : ℕ) (k : ℕ) (sym : ℕ) : Sector := (G.Sector.mk (S.J) «l0» «dl» (Numerics.«chi» (S.J)) (Numerics.«df» ((256 : ℕ) + «k»)) «sym» S.rs.seg S.rs.en S.rs.sc.t)
@[simp] theorem Zten.sec_i_J (S : Zten) (l0 : ℕ) (dl : ℕ) (k : ℕ) (sym : ℕ) : (S.sec_i l0 dl k sym).J = (S.J) := by rw [Zten.sec_i]
@[simp] theorem Zten.sec_i_l0 (S : Zten) (l0 : ℕ) (dl : ℕ) (k : ℕ) (sym : ℕ) : (S.sec_i l0 dl k sym).l0 = «l0» := by rw [Zten.sec_i]
@[simp] theorem Zten.sec_i_dl (S : Zten) (l0 : ℕ) (dl : ℕ) (k : ℕ) (sym : ℕ) : (S.sec_i l0 dl k sym).dl = «dl» := by rw [Zten.sec_i]
@[simp] theorem Zten.sec_i_km (S : Zten) (l0 : ℕ) (dl : ℕ) (k : ℕ) (sym : ℕ) : (S.sec_i l0 dl k sym).km = (Numerics.«chi» (S.J)) := by rw [Zten.sec_i]
@[simp] theorem Zten.sec_i_wt (S : Zten) (l0 : ℕ) (dl : ℕ) (k : ℕ) (sym : ℕ) : (S.sec_i l0 dl k sym).wt = (Numerics.«df» ((256 : ℕ) + «k»)) := by rw [Zten.sec_i]
@[simp] theorem Zten.sec_i_sym (S : Zten) (l0 : ℕ) (dl : ℕ) (k : ℕ) (sym : ℕ) : (S.sec_i l0 dl k sym).sym = «sym» := by rw [Zten.sec_i]
@[simp] theorem Zten.sec_i_seg (S : Zten) (l0 : ℕ) (dl : ℕ) (k : ℕ) (sym : ℕ) : (S.sec_i l0 dl k sym).seg = S.rs.seg := by rw [Zten.sec_i]
@[simp] theorem Zten.sec_i_en (S : Zten) (l0 : ℕ) (dl : ℕ) (k : ℕ) (sym : ℕ) : (S.sec_i l0 dl k sym).en = S.rs.en := by rw [Zten.sec_i]
@[simp] theorem Zten.sec_i_T (S : Zten) (l0 : ℕ) (dl : ℕ) (k : ℕ) (sym : ℕ) : (S.sec_i l0 dl k sym).T = S.rs.sc.t := by rw [Zten.sec_i]
irreducible_def Zten.sec (S : Zten) (l0 : ℕ) (dl : ℕ) (k : ℕ) (sym : ℕ) : ℝ := ((if ((((S.sec_i l0 dl k sym).pr.fl.tot) < (16777216 : ℕ)) ∧ ((((S.sec_i l0 dl k sym).c1.he.tot) < (134217728 : ℕ)) ∧ (((S.sec_i l0 dl k sym).c2.he.tot) < (134217728 : ℕ)))) then (((((Numerics.«cf» ((512 : ℕ) + ((2 : ℕ) … (the rest restates the numerics in Lean)
irreducible_def Zten.z (S : Zten) (s : ℕ) : ℝ := ((if («s» = (0 : ℕ)) then (S.sec (((9 : ℕ) + ((4 : ℕ) * (S.J))) * (131072 : ℕ)) (1 : ℕ) (0 : ℕ) (1 : ℕ)) else (if ((Numerics.«mult» («s» - (1 : ℕ))) = (0 : ℕ)) then (0 : ℝ) else (S.sec (((Numerics.«fsl» (S.J)) * (131072 : ℕ)) + («s» - (1 : ℕ))) (131072 : ℕ) (Numerics.«pc» («s» - (1 : ℕ))) (0 : ℕ)))))
irreducible_def Zten.out (S : Zten) : ℝ := ((S.z (0 : ℕ)) + ((2 : ℝ) * (∑ «s» ∈ Finset.range (65536 : ℕ), (S.z («s» + (1 : ℕ))))))
theorem x_fmul_eq : Numerics.x_fmul = Numerics.fmul := by delta Numerics.x_fmul Numerics.fmul Numerics.fmk Numerics.mh Numerics.ma; generalize 18014398509481984 = z; /-> z : ℕ  ⊢ (long) -/ with_reducible rfl
theorem x_fadd_eq : Numerics.x_fadd = Numerics.fadd := by delta Numerics.x_fadd Numerics.fadd Numerics.fmk Numerics.ma; generalize 18014398509481984 = z; with_reducible rfl
theorem x_pos_eq : Numerics.x_pos = Numerics.pos := by delta Numerics.x_pos Numerics.pos Numerics.shf Numerics.mh Numerics.ma; generalize 18014398509481984 = z; with_reducible rfl
theorem x_rou_eq : Numerics.x_rou = Numerics.rou := by delta Numerics.x_rou Numerics.rou Numerics.shf Numerics.mh Numerics.ma; generalize 18014398509481984 = z; with_reducible rfl
theorem x_big_eq : Numerics.x_big = Numerics.big := by delta Numerics.x_big Numerics.big Numerics.fnat Numerics.fmul Numerics.fmk Numerics.mh Numerics.ma; generalize 18014398509481984 = z; with_reducible rfl
theorem x_fix_eq : Numerics.x_fix = Numerics.fix := by delta Numerics.x_fix Numerics.fix Numerics.shf Numerics.ma; generalize 18014398509481984 = z; /-> z : ℕ  ⊢ (fun c e => have y0 := 36028797018963968 - c % z; have y1 := c / z + 55; (if e ≤ y1 then y0 / Numerics.p2 (min (y1 - e) 63) else y0 * Numerics.p2 (e - y1)) + 1) = fun c e => (if e ≤ c / z + 55 then (36028797018963968 - c % z) / Numerics.p2 (min (c / z + 55 - e) 63) else (36028797018963968 - c % z) * Numerics.p2 (e - (c / z + 55))) + 1 -/ with_reducible rfl
theorem x_row_eq : Numerics.x_row = Numerics.row := by delta Numerics.x_row Numerics.row Numerics.uhint Numerics.lab; generalize 18014398509481984 = z; with_reducible rfl
def job_i (d : Chance.Draw) (j : ℕ) : Rnd := (G.Rnd.mk «d» «j»)
@[simp] theorem job_i_d (d : Chance.Draw) (j : ℕ) : (job_i d j).d = «d» := by rw [job_i]
@[simp] theorem job_i_j (d : Chance.Draw) (j : ℕ) : (job_i d j).j = «j» := by rw [job_i]
theorem job_eq : Numerics.job = fun (d : Chance.Draw) (j : ℕ) => (((job_i d j).jb.out)) := by
  fold_lets [m813 := (job_i v815 v814).jb.hi, m812 := (job_i v815 v814).jb.lo, m811 := (job_i v815 v814).jb.J, m810 := (job_i v815 v814).jb.wf, m809 := (job_i v815 v814).jb.s0.da, m808 := (job_i v815 v814).jb.s0.J, m807 := (job_i v815 v814).jb.s0.a.sl, m806 := (job_i v815 v814).jb.s0.a.rs.r0, m805 := (job_i v815 v814).jb.s0.a.rs.p0, m804 := (job_i v815 v814).jb.s0.a.rs.e0, m803 := (job_i v815 v814).jb.s0.a.fo, m802 := (job_i v815 v814).jb.s0.a.fi, m801 := (job_i v815 v814).jb.s0.a.kd, m800 := (job_i v815 v814).jb.s0.a.dr, m799 := (job_i v815 v814).jb.s0.a.rs.f, m4 := (job_i v815 v814).jb.s0.a. … (104375 more characters)
def tree_i (J : ℕ) (s0 : ℕ) (s1 : ℕ) : Tree := (G.Tree.mk «J» «s0» «s1»)
@[simp] theorem tree_i_J (J : ℕ) (s0 : ℕ) (s1 : ℕ) : (tree_i J s0 s1).J = «J» := by rw [tree_i]
@[simp] theorem tree_i_s0 (J : ℕ) (s0 : ℕ) (s1 : ℕ) : (tree_i J s0 s1).s0 = «s0» := by rw [tree_i]
@[simp] theorem tree_i_s1 (J : ℕ) (s0 : ℕ) (s1 : ℕ) : (tree_i J s0 s1).s1 = «s1» := by rw [tree_i]
theorem tree_eq : Numerics.tree = fun (J : ℕ) (s0 : ℕ) (s1 : ℕ) => (((tree_i J s0 s1).k.out (0 : ℕ))) := by
  fold_lets [m450 := (tree_i v453 v452 v451).o, m449 := (tree_i v453 v452 v451).k.lo.out, m24 := (tree_i v453 v452 v451).k.lo.fi.out, m19 := (tree_i v453 v452 v451).k.lo.fi.s2, m15 := (tree_i v453 v452 v451).k.lo.fi.s1, m11 := (tree_i v453 v452 v451).k.lo.fi.s0, m7 := (tree_i v453 v452 v451).k.lo.gt, m3 := (tree_i v453 v452 v451).key, m448 := (tree_i v453 v452 v451).k.m, m447 := (tree_i v453 v452 v451).k.out, m445 := (tree_i v453 v452 v451).k.go, m442 := ((tree_i v453 v452 v451).k.go_i v444 v443).h.d, m441 := (tree_i v453 v452 v451).key, m440 := ((tree_i v453 v452 v451).k.go_i v444 v443).h.mg. … (223677 more characters)
def nrm_i (p : ℕ) (l : ℕ) : Fsum := (G.Fsum.mk «l» Numerics.«sqe» «p»)
@[simp] theorem nrm_i_n (p : ℕ) (l : ℕ) : (nrm_i p l).n = «l» := by rw [nrm_i]
@[simp] theorem nrm_i_c (p : ℕ) (l : ℕ) : (nrm_i p l).c = Numerics.«sqe» := by rw [nrm_i]
@[simp] theorem nrm_i_a (p : ℕ) (l : ℕ) : (nrm_i p l).a = «p» := by rw [nrm_i]
theorem nrm_eq : Numerics.nrm = fun (p : ℕ) (l : ℕ) => ((((nrm_i p l).out) / (2 : ℕ))) := by
  fold_lets [m4 := (nrm_i v6 v5).f, i2080s_sc_t := (nrm_i v6 v5).sc.t, m2 := (nrm_i v6 v5).out]
def zten_i (J : ℕ) : Zten := (G.Zten.mk «J»)
@[simp] theorem zten_i_J (J : ℕ) : (zten_i J).J = «J» := by rw [zten_i]
theorem zten_eq : Numerics.zten = fun (J : ℕ) => (((zten_i J).out)) := by
  fold_lets [m85 := (zten_i v86).rs.r0, m84 := (zten_i v86).rs.p0, m83 := (zten_i v86).rs.e0, m82 := (zten_i v86).rs.f, m4 := (zten_i v86).c, i2083t_rs_sc_t := (zten_i v86).rs.sc.t, m80 := (zten_i v86).z, m78 := (zten_i v86).sec, m73 := ((zten_i v86).sec_i v77 v76 v75 v74).cn, i2089s_ex_cum_t := ((zten_i v86).sec_i v77 v76 v75 v74).ex.cum.t, m71 := ((zten_i v86).sec_i v77 v76 v75 v74).ex.ow.nx, m23 := ((zten_i v86).sec_i v77 v76 v75 v74).ex.ow.fi.out, m18 := ((zten_i v86).sec_i v77 v76 v75 v74).ex.ow.fi.s2, m14 := ((zten_i v86).sec_i v77 v76 v75 v74).ex.ow.fi.s1, m10 := ((zten_i v86).sec_i v77 … (6911 more characters)
end G

end
end

section -- A.Flt

noncomputable section
namespace G
open Finset Numerics

scoped notation "ONE" => (18014398509481984 : ℕ)
scoped notation "FW" => (131072 : ℕ)
scoped notation "NX" => (65536 : ℕ)
scoped notation "IX" => (1073741824 : ℕ)
scoped notation "CI" => (4194304 : ℕ)
scoped notation "CELL" => (1099511627776 : ℕ)
@[simp] lemma two_dot : (2.0 : ℝ) = 2 := by norm_num
@[simp] lemma p2_eq (k) : p2 k = 2 ^ k := by rw [p2]
lemma tw2_pos (x) : 0 < tw2 x := Real.exp_pos _
lemma ma_bd (w) : ONE < ma w ∧ ma w ≤ 2 * ONE := by unfold ma; /-> ⊢ 18014398509481984 < 36028797018963968 - w % 18014398509481984 ∧ 36028797018963968 - w % 18014398509481984 ≤ 2 * 18014398509481984 -/ omega
lemma fval_eq (w) : fval w = ma w / 2 ^ 55 / 2 ^ (w / ONE) := by simp [fval, pow_add, div_div]
lemma fval_pos (w) : 0 < fval w := by have := Nat.zero_lt_of_lt (ma_bd w).1; rw [fval_eq]; /-> this : 0 < ma w  ⊢ 0 < ↑(ma w) / 2 ^ 55 / 2 ^ (w / 18014398509481984) -/ positivity
open Mathlib.Meta.Positivity Qq in
@[positivity Numerics.tw2 _, Numerics.fval _] def evalTw : PositivityExt where eval {u α} _ p e :=
  match p with | none => pure .none | some _ => pure (.positive (.app (.const (if e.isAppOf ``tw2 then ``tw2_pos else ``fval_pos) []) e.appArg!))
lemma tw2_mul (x y) : tw2 x * tw2 y = tw2 (x + y) := by simp only [tw2, ← Real.exp_add]; /-> ⊢ Real.exp (Real.log 2 * x / 64 + Real.log 2 * y / 64) = Real.exp (Real.log 2 * (x + y) / 64) -/ ring_nf
lemma tw2_div (x y) : tw2 x / tw2 y = tw2 (x - y) := by simp only [tw2, ← Real.exp_sub]; /-> ⊢ Real.exp (Real.log 2 * x / 64 - Real.log 2 * y / 64) = Real.exp (Real.log 2 * (x - y) / 64) -/ ring_nf
lemma tw2_pow (x) (n : ℕ) : tw2 x ^ n = tw2 (n * x) := by simp only [tw2, ← Real.exp_nat_mul]; /-> ⊢ Real.exp (↑n * (Real.log 2 * x / 64)) = Real.exp (Real.log 2 * (↑n * x) / 64) -/ ring_nf
lemma two_tw (n : ℕ) : 2 ^ n = tw2 (n * 64) := by rw [← tw2_pow]; /-> ⊢ 2 ^ n = tw2 64 ^ n -/ simp [tw2, Real.exp_log]
@[gcongr] lemma tw2_le {x y} (h : x ≤ y) : tw2 x ≤ tw2 y := by unfold tw2; /-> ⊢ Real.exp (Real.log 2 * x / 64) ≤ Real.exp (Real.log 2 * y / 64) -/ gcongr
@[simp] lemma tw2_zero : tw2 0 = 1 := by simp [tw2]
lemma dm (a b : ℕ) : (b * (a / b : ℕ) + (a % b : ℕ) : ℝ) = a := mod_cast Nat.div_add_mod a b

structure Up (n : ℕ) (x v : ℝ) : Prop where (p : 0 < x) (le : x ≤ v) (ge : v ≤ (1 + 1 / 2 ^ 54) ^ n * x)
namespace Up
variable {n m : ℕ} {x y u v : ℝ}
lemma rfl (h : 0 < x) : Up 0 x x := ⟨h, le_rfl, by simp⟩
lemma as (h : Up n x v) (k : n ≤ m) (e : x = y) : Up m y v := e ▸ ⟨h.p, h.le, h.ge.trans (by have := h.p; gcongr; /-> this : 0 < x  ⊢ 1 ≤ 1 + 1 / 2 ^ 54 -/ simp)⟩
lemma trans (h : Up n x u) (k : Up m u v) : Up (m + n) x v := ⟨h.p, h.le.trans k.le, by grw [k.ge, h.ge, ← mul_assoc, ← pow_add]⟩
lemma mul (h : Up n x u) (k : Up m y v) : Up (n + m) (x * y) (u * v) := by
  have a := h.p; have b := k.p; have := a.trans_le h.le; have := b.trans_le k.le
  --> a : 0 < x;  b : 0 < y;  this✝ : 0 < u;  this : 0 < v
  exact ⟨by positivity, by grw [h.le, k.le], by grw [h.ge, k.ge, mul_mul_mul_comm, ← pow_add]⟩
lemma add (h : Up n x u) (k : Up n y v) : Up n (x + y) (u + v) := ⟨add_pos h.p k.p, add_le_add h.le k.le, by grw [h.ge, k.ge, mul_add]⟩
lemma lin (h : Up n x u) (k : n ≤ 2 ^ 20) : u ≤ (1 + 1.01 * n / 2 ^ 54) * x := by
  refine h.ge.trans (mul_le_mul_of_nonneg_right ?_ h.p.le)
  --> ⊢ (1 + 1 / 2 ^ 54) ^ n ≤ 1 + 1.01 * ↑n / 2 ^ 54
  clear h; induction n with
  --> k : 0 ≤ 2 ^ 20  ⊢ (1 + 1 / 2 ^ 54) ^ 0 ≤ 1 + 1.01 * ↑0 / 2 ^ 54
  | zero => simp
  --> ih : n ≤ 2 ^ 20 → (1 + 1 / 2 ^ 54) ^ n ≤ 1 + 1.01 * ↑n / 2 ^ 54;  k : n + 1 ≤ 2 ^ 20
  --> ⊢ (1 + 1 / 2 ^ 54) ^ (n + 1) ≤ 1 + 1.01 * ↑(n + 1) / 2 ^ 54
  | succ n ih => grw [pow_succ, ih (by omega)]; rify at k ⊢; /-> k : ↑n + 1 ≤ 2 ^ 20  ⊢ (1 + 1.01 * ↑n / 2 ^ 54) * (1 + 1 / 2 ^ 54) ≤ 1 + 1.01 * (↑n + 1) / 2 ^ 54 -/ linarith
end Up

lemma fmk_up {e p x} (N K : ℕ) (h : ONE < p ∧ p ≤ 4 * ONE ∧ 0 < K ∧ N ≤ p * K ∧ p * K ≤ N + K) (hx : (N : ℝ) / K / 2 ^ 56 / 2 ^ e = x) : Up 1 x (fval (fmk e p)) := by
  subst hx
  --> ⊢ Up 1 (↑N / ↑K / 2 ^ 56 / 2 ^ e) (fval (fmk e p))
  obtain ⟨q, a, b⟩ : ∃ q : ℕ, (p ≤ q ∧ q * ONE + ONE + 1 ≤ p * (ONE + 1)) ∧ fval (fmk e p) = q / 2 ^ 56 / 2 ^ e := by
    rw [fval_eq]; by_cases k : p ≤ 2 * ONE
    --> k : p ≤ 2 * 18014398509481984
    --> ⊢ ∃ q, … ∧ ↑(ma (fmk e p)) / 2 ^ 55 / 2 ^ (fmk e p / 18014398509481984) = ↑q / 2 ^ 56 / 2 ^ e
    · exact ⟨ma (fmk e p), by unfold ma fmk; omega, by rw [show fmk e p / ONE = e + 1 by unfold fmk; omega]; /-> ⊢ ↑(ma (fmk e p)) / 2 ^ 55 / 2 ^ (e + 1) = ↑(ma (fmk e p)) / 2 ^ 56 / 2 ^ e -/ ring⟩
    --> k : ¬p ≤ 2 * 18014398509481984
    --> ⊢ ∃ q, … ∧ ↑(ma (fmk e p)) / 2 ^ 55 / 2 ^ (fmk e p / 18014398509481984) = ↑q / 2 ^ 56 / 2 ^ e
    · exact ⟨2 * ma (fmk e p), by unfold ma fmk; omega, by rw [show fmk e p / ONE = e by unfold fmk; omega]; push_cast; /-> ⊢ ↑(ma (fmk e p)) / 2 ^ 55 / 2 ^ e = 2 * ↑(ma (fmk e p)) / 2 ^ 56 / 2 ^ e -/ ring⟩
  obtain ⟨h : ONE + 1 ≤ p, -, k, c, d⟩ := h
  --> h : 18014398509481984 + 1 ≤ p;  k : 0 < K;  c : N ≤ p * K;  d : p * K ≤ N + K
  rify at a h c d
  --> a : ↑p ≤ ↑q ∧ ↑q * 18014398509481984 + 18014398509481984 + 1 ≤ ↑p * (18014398509481984 + 1)
  --> h : 18014398509481984 + 1 ≤ ↑p;  c : ↑N ≤ ↑p * ↑K;  d : ↑p * ↑K ≤ ↑N + ↑K
  have c : (N / K : ℝ) ≤ p := by field_simp; /-> ⊢ ↑N ≤ ↑K * ↑p -/ linarith
  have d : p - 1 ≤ (N / K : ℝ) := by field_simp; /-> ⊢ (↑p - 1) * ↑K ≤ ↑N -/ linarith
  have : 0 < (N / K : ℝ) := by linarith
  rw [b]; /-> ⊢ Up 1 (↑N / ↑K / 2 ^ 56 / 2 ^ e) (↑q / 2 ^ 56 / 2 ^ e) -/ exact ⟨by positivity, by gcongr; linarith, by rw [mul_div, mul_div]; gcongr; /-> ⊢ ↑q ≤ (1 + 1 / 2 ^ 54) ^ 1 * (↑N / ↑K) -/ linarith⟩
lemma mh_eq (x y) : mh x y = x * y / 2 ^ 48 := by
  have := congr($(Nat.div_add_mod x 268435456) * $(Nat.div_add_mod y 268435456))
  --> this : (268435456 * (x / 268435456) + x % 268435456) * (268435456 * (y / 268435456) + y % 268435456) = x * y
  simp only [mul_add, add_mul, mul_assoc, mul_left_comm _ 268435456] at this
  --> this : 268435456 * (268435456 * (x / 268435456 * (y / 268435456))) + 268435456 * (x % 268435456 * (y / 268435456)) + (268435456 * (x / 268435456 * (y % 268435456)) + x % 268435456 * (y % 268435456)) = x * y
  unfold mh; /-> ⊢ x / 268435456 * (y / 268435456) * 256 + (x / 268435456 * (y % 268435456) + x % 268435456 * (y / 268435456) + x % 268435456 * (y % 268435456) / 268435456) / 1048576 = x * y / 2 ^ 48 -/ omega
lemma fmul_up (a b) : Up 1 (fval a * fval b) (fval (fmul a b)) := by
  have := Nat.mul_le_mul (ma_bd a).1.le (ma_bd b).1.le; have := Nat.mul_le_mul (ma_bd a).2 (ma_bd b).2
  --> this✝ : 18014398509481984 * 18014398509481984 ≤ ma a * ma b
  --> this : ma a * ma b ≤ 2 * 18014398509481984 * (2 * 18014398509481984)
  exact fmk_up (ma a * ma b) ONE (by rw [mh_eq]; omega) (by simp only [fval_eq]; push_cast; /-> ⊢ ↑(ma a) * ↑(ma b) / 18014398509481984 / 2 ^ 56 / 2 ^ (a / 18014398509481984 + b / 18014398509481984) = ↑(ma a) / 2 ^ 55 / 2 ^ (a / 18014398509481984) * (↑(ma b) / 2 ^ 55 / 2 ^ (b / 18014398509481984)) -/ ring)
lemma fval_add (w k) : fval (w + k * ONE) = fval w / 2 ^ k := by
  rw [fval_eq, fval_eq, ma, ma, Nat.add_mul_mod_self_right, Nat.add_mul_div_right _ _ (by simp)]; /-> ⊢ ↑(36028797018963968 - w % 18014398509481984) / 2 ^ 55 / 2 ^ (w / 18014398509481984 + k) = ↑(36028797018963968 - w % 18014398509481984) / 2 ^ 55 / 2 ^ (w / 18014398509481984) / 2 ^ k -/ ring
lemma fval_bd (w) : 1 / 2 / 2 ^ (w / ONE) < fval w ∧ fval w ≤ 1 / 2 ^ (w / ONE) := by
  have := ma_bd w; rify at this; rw [fval_eq]; /-> this : 18014398509481984 < ↑(ma w) ∧ ↑(ma w) ≤ 2 * 18014398509481984  ⊢ 1 / 2 / 2 ^ (w / 18014398509481984) < ↑(ma w) / 2 ^ 55 / 2 ^ (w / 18014398509481984) ∧ ↑(ma w) / 2 ^ 55 / 2 ^ (w / 18014398509481984) ≤ 1 / 2 ^ (w / 18014398509481984) -/ constructor <;> gcongr ?_ / _ <;> linarith
lemma fval_anti : StrictAnti fval := fun a b h => by
  --> ⊢ fval b < fval a
  obtain e | e : a / ONE = b / ONE ∨ a / ONE + 1 ≤ b / ONE := by omega
  · simp only [fval_eq, e]; gcongr; unfold ma; /-> ⊢ 36028797018963968 - b % 18014398509481984 < 36028797018963968 - a % 18014398509481984 -/ omega
  · grw [(fval_bd b).2, ← e, pow_succ', ← div_div]; exact (fval_bd a).1; /-> ⊢ 1 ≤ 2 -/ simp
@[simp] lemma fval_zero : fval 0 = 1 := by norm_num [fval_eq, ma]
lemma fval_le {w} (k) (h : k * ONE ≤ w) : fval w ≤ 1 / 2 ^ k := by grw [(fval_bd w).2, show k ≤ w / ONE by omega]; simp
lemma fval_one (w) : fval w ≤ 1 := by simpa using fval_le 0 (w := w)
lemma fadd_up (a b) : Up 1 (fval a + fval b) (fval (fadd a b)) ∨ fadd a b = 0 ∧ 0.9 < fval a + fval b := by
  delta fadd; wlog h : a ≤ b; simpa only [min_comm, max_comm, add_comm (fval b)] using this b a (by omega)
  --> h : a ≤ b
  --> ⊢ Up 1 (fval a + fval b) (fval (fmk (min a b / 18014398509481984) (ma (min a b) + (ma (max a b) - 1) / p2 (min (max a b / 18014398509481984 - min a b / 18014398509481984) 63) + 1) - 18014398509481984)) ∨ fmk (min a b / 18014398509481984) (ma (min a b) + (ma (max a b) - 1) / p2 (min (max a b / 18014398509481984 - min a b / 18014398509481984) 63) + 1) - 18014398509481984 = 0 ∧ 0.9 < fval a + fval b
  obtain ⟨k, e⟩ := Nat.exists_eq_add_of_le (Nat.div_le_div_right (c := ONE) h)
  --> k : ℕ;  e : b / 18014398509481984 = a / 18014398509481984 + k
  have x := ma_bd a; have y := ma_bd b
  --> x : 18014398509481984 < ma a ∧ ma a ≤ 2 * 18014398509481984
  --> y : 18014398509481984 < ma b ∧ ma b ≤ 2 * 18014398509481984
  have d : (ma b - 1) / 2 ^ min k 63 = (ma b - 1) / 2 ^ k := by
    obtain h | h := le_total k 63; /-> h : k ≤ 63 -/ simp [h]
    --> h : 63 ≤ k
    have := Nat.pow_le_pow_right two_pos h
    --> this : 2 ^ 63 ≤ 2 ^ k
    rw [min_eq_right h, Nat.div_eq_of_lt, Nat.div_eq_of_lt] <;> omega
  simp only [min_eq_left h, max_eq_right h, e, p2_eq, Nat.add_sub_cancel_left, d]
  --> ⊢ Up 1 (fval a + fval b) (fval (fmk (a / 18014398509481984) (ma a + (ma b - 1) / 2 ^ k + 1) - 18014398509481984)) ∨ fmk (a / 18014398509481984) (ma a + (ma b - 1) / 2 ^ k + 1) - 18014398509481984 = 0 ∧ 0.9 < fval a + fval b
  generalize hw : fmk _ _ = w
  --> w : ℕ;  hw : fmk (a / 18014398509481984) (ma a + (ma b - 1) / 2 ^ k + 1) = w
  --> ⊢ Up 1 (fval a + fval b) (fval (w - 18014398509481984)) ∨ w - 18014398509481984 = 0 ∧ 0.9 < fval a + fval b
  have u : Up 1 ((fval a + fval b) / 2) (fval w) := hw ▸ fmk_up (ma a * 2 ^ k + ma b) (2 ^ k) (by
    --> ⊢ 18014398509481984 < ma a + (ma b - 1) / 2 ^ k + 1 ∧ ma a + (ma b - 1) / 2 ^ k + 1 ≤ 4 * 18014398509481984 ∧ 0 < 2 ^ k ∧ ma a * 2 ^ k + ma b ≤ (ma a + (ma b - 1) / 2 ^ k + 1) * 2 ^ k ∧ (ma a + (ma b - 1) / 2 ^ k + 1) * 2 ^ k ≤ ma a * 2 ^ k + ma b + 2 ^ k
    have := Nat.div_add_mod' (ma b - 1) (2 ^ k); have := Nat.mod_lt (ma b - 1) k.two_pow_pos; have := Nat.div_le_self (ma b - 1) (2 ^ k)
    --> this✝¹ : (ma b - 1) / 2 ^ k * 2 ^ k + (ma b - 1) % 2 ^ k = ma b - 1
    --> this✝ : (ma b - 1) % 2 ^ k < 2 ^ k;  this : (ma b - 1) / 2 ^ k ≤ ma b - 1
    simp only [add_mul]; generalize _ / 2 ^ k = q, _ % 2 ^ k = r at *; omega) (by simp only [fval_eq, e]; push_cast; field_simp; /-> ⊢ (↑(ma a) * 2 ^ k + ↑(ma b)) * 2 ^ (a / 18014398509481984 + k) = 2 ^ k * (↑(ma a) * 2 ^ (a / 18014398509481984 + k) + ↑(ma b) * 2 ^ (a / 18014398509481984)) -/ ring)
  obtain h | h := le_total w ONE
  --> h : w ≤ 18014398509481984
  · have := fval_anti.antitone h; rw [fval_eq, ma] at this; norm_num at this
    --> this : 1 / 2 ≤ fval w
    exact .inr ⟨by omega, by linarith [u.ge]⟩
  --> h : 18014398509481984 ≤ w
  have e := fval_add (w - ONE) 1
  --> e : fval (w - 18014398509481984 + 1 * 18014398509481984) = fval (w - 18014398509481984) / 2 ^ 1
  rw [one_mul, Nat.sub_add_cancel h] at e
  --> e : fval w = fval (w - 18014398509481984) / 2 ^ 1
  have := u.mul (.rfl two_pos)
  --> this : Up (1 + 0) ((fval a + fval b) / 2 * 2) (fval w * 2)
  generalize w - ONE = v at *
  --> v : ℕ;  e : fval w = fval v / 2 ^ 1
  --> ⊢ Up 1 (fval a + fval b) (fval v) ∨ v = 0 ∧ 0.9 < fval a + fval b
  exact .inl (by simpa [e] using this)
lemma fadd_le {a b} (h : 0 < fadd a b) : fval a + fval b ≤ fval (fadd a b) := ((fadd_up a b).resolve_right (h.ne' ·.1)).le
lemma fsum_up {T c : ℕ → ℕ} {n} (hn : n ≤ FW) (h0 : T 0 = c 0) (h : ∀ i < n, T (i + 1) = fadd (T i) (c (i + 1))) (b : ∀ i ≤ n, fval (c i) ≤ 1.1 / 2 ^ 18) :
    Up n (∑ i ∈ range (n + 1), fval (c i)) (fval (T n)) := by
  induction n with
  --> hn : 0 ≤ 131072;  h : ∀ i < 0, T (i + 1) = fadd (T i) (c (i + 1))
  --> b : ∀ i ≤ 0, fval (c i) ≤ 1.1 / 2 ^ 18  ⊢ Up 0 (∑ i ∈ range (0 + 1), fval (c i)) (fval (T 0))
  | zero => simpa [h0] using .rfl (fval_pos _)
  | succ n ih =>
    --> ih : n ≤ 131072 → (∀ i < n, T (i + 1) = fadd (T i) (c (i + 1))) → (∀ i ≤ n, fval (c i) ≤ 1.1 / 2 ^ 18) → Up n (∑ i ∈ range (n + 1), fval (c i)) (fval (T n))
    --> hn : n + 1 ≤ 131072;  h : ∀ i < n + 1, T (i + 1) = fadd (T i) (c (i + 1))
    --> b : ∀ i ≤ n + 1, fval (c i) ≤ 1.1 / 2 ^ 18
    --> ⊢ Up (n + 1) (∑ i ∈ range (n + 1 + 1), fval (c i)) (fval (T (n + 1)))
    replace ih := ih (by omega) (by grind) fun i _ => b i (by omega)
    --> ih : Up n (∑ i ∈ range (n + 1), fval (c i)) (fval (T n))
    have := sum_le_sum fun i (h : i ∈ range (n + 1 + 1)) => b i (mem_range_succ_iff.1 h)
    --> this : ∑ i ∈ range (n + 1 + 1), fval (c i) ≤ ∑ i ∈ range (n + 1 + 1), 1.1 / 2 ^ 18
    rw [sum_range_succ] at this ⊢; rw [h n (by simp)]
    --> this : ∑ x ∈ range (n + 1), fval (c x) + fval (c (n + 1)) ≤ ∑ i ∈ range (n + 1 + 1), 1.1 / 2 ^ 18
    --> ⊢ Up (n + 1) (∑ x ∈ range (n + 1), fval (c x) + fval (c (n + 1))) (fval (fadd (T n) (c (n + 1))))
    refine Up.as (n := 1 + n) ?_ (by omega) rfl
    --> ⊢ Up (1 + n) (∑ x ∈ range (n + 1), fval (c x) + fval (c (n + 1))) (fval (fadd (T n) (c (n + 1))))
    refine (ih.add ((Up.rfl (fval_pos _)).as (by simp) rfl)).trans ((fadd_up _ (c (n + 1))).resolve_right fun ⟨_, k⟩ => ?_)
    --> x✝ : fadd (T n) (c (n + 1)) = 0 ∧ 0.9 < fval (T n) + fval (c (n + 1))
    --> left✝ : fadd (T n) (c (n + 1)) = 0;  k : 0.9 < fval (T n) + fval (c (n + 1))  ⊢ False
    have p := ih.p
    --> p : 0 < ∑ i ∈ range (n + 1), fval (c i)
    grw [ih.lin (by omega), show n ≤ FW by omega] at k
    --> k : 0.9 < (1 + 1.01 * ↑131072 / 2 ^ 54) * ∑ i ∈ range (n + 1), fval (c i) + fval (c (n + 1))
    rify at hn; simp only [sum_const, card_range, nsmul_eq_mul] at this; push_cast at this k; /-> k : 0.9 < (1 + 1.01 * 131072 / 2 ^ 54) * ∑ i ∈ range (n + 1), fval (c i) + fval (c (n + 1));  hn : ↑n + 1 ≤ 131072;  this : ∑ x ∈ range (n + 1), fval (c x) + fval (c (n + 1)) ≤ (↑n + 1 + 1) * (1.1 / 2 ^ 18) -/ linarith [fval_pos (c (n + 1))]
lemma fval_half (w) : fval w ≤ fval (w / 2) ^ 2 := by
  have := sq_nonneg (ma (w / 2) - 2 ^ 54 : ℝ); have := sq_nonneg (ma (w / 2) - 2 ^ 55 : ℝ)
  --> this✝ : 0 ≤ (↑(ma (w / 2)) - 2 ^ 54) ^ 2;  this : 0 ≤ (↑(ma (w / 2)) - 2 ^ 55) ^ 2
  obtain ⟨a, b⟩ | ⟨a, b⟩ : w / ONE = w / 2 / ONE * 2 ∧ ma w + 2 * ONE ≤ 2 * ma (w / 2) ∨ w / ONE = w / 2 / ONE * 2 + 1 ∧ ma w + ONE ≤ 2 * ma (w / 2) := by
    unfold ma; /-> ⊢ … ∧ 36028797018963968 - w % 18014398509481984 + 2 * 18014398509481984 ≤ 2 * (36028797018963968 - w / 2 % 18014398509481984) ∨ … ∧ 36028797018963968 - w % 18014398509481984 + 18014398509481984 ≤ 2 * (36028797018963968 - w / 2 % 18014398509481984) -/ omega
  all_goals rify at b; simp only [fval_eq, a, pow_add _ (_ * 2), pow_mul]; field_simp; linarith
lemma flog_le (w) : fval w ≤ tw2 (64 - flog w) := by
  have a : flog w * 2 ^ 48 + ma w ≤ (w / ONE + 2) * ONE + 233 * 2 ^ 46 := by unfold flog ma; /-> ⊢ (w + 16395917393395712) / 281474976710656 * 2 ^ 48 + (36028797018963968 - w % 18014398509481984) ≤ … -/ omega
  have l := Real.log_two_gt_d9
  --> l : 0.6931471803 < Real.log 2
  calc _ ≤ (Real.log 2 * 5.75 / 64 + 1) * (2.718 * (Real.log 2 * (ma w / 2 ^ 48) / 64)) / 2 ^ 2 / 2 ^ (w / ONE) := by
        rw [fval_eq]; gcongr ?_ / _; have := Nat.zero_lt_of_lt (ma_bd w).1; field_simp; /-> this : 0 < ma w  ⊢ 64 ^ 2 ≤ 2 ^ 5 * Real.log 2 * (Real.log 2 * 5.75 + 64) * 2.718 -/ nlinarith only [l]
    _ ≤ tw2 5.75 * tw2 (ma w / 2 ^ 48) / 2 ^ 2 / 2 ^ (w / ONE) := by
        grw [Real.add_one_le_exp, show 2.718 ≤ Real.exp 1 by linarith [Real.exp_one_gt_d9], Real.exp_one_mul_le_exp]; /-> ⊢ Real.exp (Real.log 2 * 5.75 / 64) * Real.exp … / 2 ^ 2 / 2 ^ (w / 18014398509481984) ≤ … -/ rfl
    _ ≤ _ := by rw [two_tw 2, two_tw (w / _), tw2_mul, tw2_div, tw2_div]; gcongr tw2 ?_; generalize w / ONE = e at *; rify at a; norm_num; /-> e : ℕ;  a : ↑(flog w) * 2 ^ 48 + ↑(ma w) ≤ (↑e + 2) * 18014398509481984 + 233 * 2 ^ 46  ⊢ 23 / 4 + ↑(ma w) / 281474976710656 ≤ 64 - ↑(flog w) + ↑e * 64 + 128 -/ linarith
lemma shf_eq {x} (h : x < 2 ^ 63) (a b) : shf x a b = x * 2 ^ a / 2 ^ b := by
  simp only [shf, p2_eq]; split_ifs with k
  --> k : a ≤ b  ⊢ x / 2 ^ min (b - a) 63 = x * 2 ^ a / 2 ^ b
  · rw [← Nat.pow_sub_mul_pow 2 k, Nat.mul_div_mul_right _ _ a.two_pow_pos]
    --> ⊢ x / 2 ^ min (b - a) 63 = x / 2 ^ (b - a)
    obtain k | k := le_total (b - a) 63; /-> k : b - a ≤ 63 -/ rw [min_eq_left k]
    --> k : 63 ≤ b - a
    rw [min_eq_right k, Nat.div_eq_of_lt h, Nat.div_eq_of_lt (h.trans_le (Nat.pow_le_pow_right two_pos k))]
  --> k : ¬a ≤ b  ⊢ x * 2 ^ (a - b) = x * 2 ^ a / 2 ^ b
  · rw [← Nat.pow_sub_mul_pow 2 (le_of_not_ge k), ← mul_assoc]; /-> ⊢ x * 2 ^ (a - b) = x * 2 ^ (a - b) * 2 ^ b / 2 ^ b -/ simp
lemma fdiv (a b : ℕ) : ((a / b : ℕ) : ℝ) ≤ a / b ∧ (a / b : ℝ) < (a / b : ℕ) + 1 :=
  ⟨Nat.cast_div_le, by rw [← Nat.floor_div_eq_div (K := ℝ)]; exact Nat.lt_floor_add_one _⟩
lemma fix_le (c e) : fval c * 2 ^ e ≤ fix c e := by
  grw [fix, shf_eq (by have := ma_bd c; omega), Nat.cast_succ, ← (fdiv ..).2, fval_eq]
  --> ⊢ ↑(ma c) / 2 ^ 55 / 2 ^ (c / 18014398509481984) * 2 ^ e ≤ ↑(ma c * 2 ^ e) / ↑(2 ^ (c / 18014398509481984 + 55))
  push_cast; ring_nf; /-> ⊢ ↑(ma c) * 2⁻¹ ^ (c / 18014398509481984) * 2 ^ e * (1 / 36028797018963968) ≤ ↑(ma c) * 2⁻¹ ^ (c / 18014398509481984) * 2 ^ e * (1 / 36028797018963968) -/ rfl
lemma lg_bd (x) : x < 2 * 2 ^ lg x ∧ (0 < x → 2 ^ lg x ≤ x) := by fun_induction lg x <;> grind
lemma fnat_up {x} (h : 0 < x) : Up 1 (x / 2 / 2 ^ lg x) (fval (fnat x (lg x))) := by
  have ⟨a, b⟩ := (lg_bd x).imp_right (· h)
  --> a : x < 2 * 2 ^ lg x;  b : 2 ^ lg x ≤ x
  generalize lg x = l at *
  --> l : ℕ;  a : x < 2 * 2 ^ l;  b : 2 ^ l ≤ x  ⊢ Up 1 (↑x / 2 / 2 ^ l) (fval (fnat x l))
  simp only [fnat, p2_eq]; split_ifs with k
  --> k : 55 < l  ⊢ Up 1 (↑x / 2 / 2 ^ l) (fval (fmk 0 (x / 2 ^ (l - 55) + 1)))
  · obtain ⟨k, rfl⟩ := Nat.exists_eq_add_of_le k.le
    --> a : x < 2 * 2 ^ (55 + k✝);  b : 2 ^ (55 + k✝) ≤ x;  k : 55 < 55 + k✝
    --> ⊢ Up 1 (↑x / 2 / 2 ^ (55 + k✝)) (fval (fmk 0 (x / 2 ^ (55 + k✝ - 55) + 1)))
    clear k
    --> k : ℕ;  a : x < 2 * 2 ^ (55 + k);  b : 2 ^ (55 + k) ≤ x
    --> ⊢ Up 1 (↑x / 2 / 2 ^ (55 + k)) (fval (fmk 0 (x / 2 ^ (55 + k - 55) + 1)))
    simp only [pow_add, ← mul_assoc, Nat.add_sub_cancel_left] at a b ⊢
    --> a : x < 2 * 2 ^ 55 * 2 ^ k;  b : 2 ^ 55 * 2 ^ k ≤ x
    --> ⊢ Up 1 (↑x / 2 / (2 ^ 55 * 2 ^ k)) (fval (fmk 0 (x / 2 ^ k + 1)))
    have p := k.two_pow_pos
    --> p : 0 < 2 ^ k
    rw [← Nat.le_div_iff_mul_le p] at b; rw [← Nat.div_lt_iff_lt_mul p] at a
    --> a : x / 2 ^ k < 2 * 2 ^ 55;  b : 2 ^ 55 ≤ x / 2 ^ k
    have := Nat.div_add_mod' x (2 ^ k); have := Nat.mod_lt x p
    --> this✝ : x / 2 ^ k * 2 ^ k + x % 2 ^ k = x;  this : x % 2 ^ k < 2 ^ k
    generalize x / 2 ^ k = q, x % 2 ^ k = r at *
    --> q r : ℕ;  a : q < 2 * 2 ^ 55;  b : 2 ^ 55 ≤ q;  this✝ : q * 2 ^ k + r = x;  this : r < 2 ^ k
    --> ⊢ Up 1 (↑x / 2 / (2 ^ 55 * 2 ^ k)) (fval (fmk 0 (q + 1)))
    exact fmk_up x (2 ^ k) (by rw [add_mul]; omega) (by push_cast; /-> ⊢ ↑x / 2 ^ k / 2 ^ 56 / 2 ^ 0 = ↑x / 2 / (2 ^ 55 * 2 ^ k) -/ ring)
  --> k : ¬55 < l  ⊢ Up 1 (↑x / 2 / 2 ^ l) (fval (fmk 0 (x * 2 ^ (55 - l) + 1)))
  have e := Nat.pow_sub_mul_pow 2 (not_lt.1 k)
  --> e : 2 ^ (55 - l) * 2 ^ l = 2 ^ 55
  have p := (55 - l).two_pow_pos
  --> p : 0 < 2 ^ (55 - l)
  generalize 2 ^ (55 - l) = q at e p
  --> q : ℕ;  e : q * 2 ^ l = 2 ^ 55;  p : 0 < q  ⊢ Up 1 (↑x / 2 / 2 ^ l) (fval (fmk 0 (x * q + 1)))
  exact fmk_up (x * q) 1 ⟨by nlinarith, by nlinarith, by omega⟩ (by rify at e ⊢; field_simp; /-> e : ↑q * 2 ^ l = 2 ^ 55  ⊢ ↑q * 2 ^ l = 2 ^ 55 -/ linarith)

def bval (w : ℕ) : ℝ := ma w * 2 ^ (w / ONE) / 2 ^ 103
lemma mh_lt (a b) : mh (ma a) (ma b) ≤ 2 ^ 62 := by have := Nat.mul_le_mul (ma_bd a).2 (ma_bd b).2; rw [mh_eq]; /-> this : ma a * ma b ≤ 2 * 18014398509481984 * (2 * 18014398509481984)  ⊢ ma a * ma b / 2 ^ 48 ≤ 2 ^ 62 -/ omega
lemma pos_eq (x c) : pos x c = mh (ma x) (ma c) * 2 ^ (x / ONE) / 2 ^ (c / ONE + 110) := by rw [pos, shf_eq ((mh_lt ..).trans_lt (by simp))]
lemma pos_bd (x c) : pos x c ≤ bval x * fval c ∧ (1 - 1 / 2 ^ 60) * (bval x * fval c) ≤ pos x c + 1 := by
  have := Nat.mul_le_mul (ma_bd x).1.le (ma_bd c).1.le
  --> this : 18014398509481984 * 18014398509481984 ≤ ma x * ma c
  have a : mh (ma x) (ma c) * 2 ^ 48 ≤ ma x * ma c ∧ 1152921504606846975 * (ma x * ma c) ≤ mh (ma x) (ma c) * 2 ^ 108 := by rw [mh_eq]; /-> ⊢ ma x * ma c / 2 ^ 48 * 2 ^ 48 ≤ ma x * ma c ∧ 1152921504606846975 * (ma x * ma c) ≤ ma x * ma c / 2 ^ 48 * 2 ^ 108 -/ lia
  rify at a; rw [pos_eq, bval, fval_eq]
  --> a : ↑(mh (ma x) (ma c)) * 2 ^ 48 ≤ ↑(ma x) * ↑(ma c) ∧ 1152921504606846975 * (↑(ma x) * ↑(ma c)) ≤ ↑(mh (ma x) (ma c)) * 2 ^ 108
  --> ⊢ ↑(mh (ma x) (ma c) * 2 ^ (x / 18014398509481984) / 2 ^ (c / 18014398509481984 + 110)) ≤ ↑(ma x) * 2 ^ (x / 18014398509481984) / 2 ^ 103 * (↑(ma c) / 2 ^ 55 / 2 ^ (c / 18014398509481984)) ∧ (1 - 1 / 2 ^ 60) * (↑(ma x) * 2 ^ (x / 18014398509481984) / 2 ^ 103 * (↑(ma c) / 2 ^ 55 / 2 ^ (c / 18014398509481984))) ≤ ↑(mh (ma x) (ma c) * 2 ^ (x / 18014398509481984) / 2 ^ (c / 18014398509481984 + 110)) + 1
  refine ⟨(fdiv ..).1.trans ?_, le_trans ?_ (fdiv ..).2.le⟩ <;> push_cast [pow_add _ (c / _)] <;> field_simp <;> linarith
lemma pos_anti (x) : Antitone (pos x) := fun a b h => by
  --> ⊢ pos x b ≤ pos x a
  rw [pos_eq, pos_eq]
  --> ⊢ mh (ma x) (ma b) * 2 ^ (x / 18014398509481984) / 2 ^ (b / 18014398509481984 + 110) ≤ mh (ma x) (ma a) * 2 ^ (x / 18014398509481984) / 2 ^ (a / 18014398509481984 + 110)
  obtain e | e : a / ONE = b / ONE ∨ a / ONE + 1 ≤ b / ONE := by omega
  · simp only [mh_eq, e]; gcongr; unfold ma; /-> ⊢ 36028797018963968 - b % 18014398509481984 ≤ 36028797018963968 - a % 18014398509481984 -/ omega
  have := Nat.mul_le_mul_left (ma x) (show ONE + 1 ≤ _ from (ma_bd a).1); have := Nat.mul_le_mul_left (ma x) (ma_bd b).2; have := ma_bd x
  --> this✝¹ : ma x * (18014398509481984 + 1) ≤ ma x * ma a
  --> this✝ : ma x * ma b ≤ ma x * (2 * 18014398509481984)
  --> this : 18014398509481984 < ma x ∧ ma x ≤ 2 * 18014398509481984
  grw [← e, show mh (ma x) (ma b) ≤ 2 * mh (ma x) (ma a) by simp only [mh_eq]; lia, add_right_comm, pow_succ', mul_assoc, Nat.mul_div_mul_left] <;> simp
lemma rou_eq (x c) {u} (h : u < CELL) : rou x c u = (pos x c + u) / CELL := by
  have := mh_lt x c
  --> this : mh (ma x) (ma c) ≤ 2 ^ 62
  simp only [rou, pos_eq]
  generalize mh _ _ = m, x / ONE = a, c / ONE = b at *
  --> m a b : ℕ;  this : m ≤ 2 ^ 62
  --> ⊢ (if a + 40 ≤ b + 150 then (shf m (a + 40) (b + 150) + u) / 1099511627776 else shf (m + shf u (b + 150 - a) 40) a (b + 150)) = (m * 2 ^ a / 2 ^ (b + 110) + u) / 1099511627776
  split_ifs with k
  --> k : a + 40 ≤ b + 150
  --> ⊢ (shf m (a + 40) (b + 150) + u) / 1099511627776 = (m * 2 ^ a / 2 ^ (b + 110) + u) / 1099511627776
  · rw [shf_eq (by omega), pow_add, pow_add 2 (b + 110) 40, ← mul_assoc, Nat.mul_div_mul_right _ _ (by simp)]
  --> k : ¬a + 40 ≤ b + 150
  --> ⊢ shf (m + shf u (b + 150 - a) 40) a (b + 150) = (m * 2 ^ a / 2 ^ (b + 110) + u) / 1099511627776
  have v : u * 2 ^ (b + 150 - a) / 2 ^ 40 ≤ u := by grw [show b + 150 - a ≤ 40 by omega] <;> simp
  rw [shf_eq (x := u) (by omega), shf_eq (by omega), show CELL = 2 ^ 40 by simp]
  --> ⊢ (m + u * 2 ^ (b + 150 - a) / 2 ^ 40) * 2 ^ a / 2 ^ (b + 150) = (m * 2 ^ a / 2 ^ (b + 110) + u) / 2 ^ 40
  obtain ⟨k, rfl⟩ : ∃ k, a = k + (b + 110) := Nat.exists_eq_add_of_le' (by omega)
  --> ⊢ (m + u * 2 ^ (b + 150 - (k✝ + (b + 110))) / 2 ^ 40) * 2 ^ (k✝ + (b + 110)) / 2 ^ (b + 150) = (m * 2 ^ (k✝ + (b + 110)) / 2 ^ (b + 110) + u) / 2 ^ 40
  clear k v; rw [show b + 150 = 40 + (b + 110) by omega]; generalize b + 110 = b
  --> k : ℕ
  --> ⊢ (m + u * 2 ^ (40 + b - (k + b)) / 2 ^ 40) * 2 ^ (k + b) / 2 ^ (40 + b) = (m * 2 ^ (k + b) / 2 ^ b + u) / 2 ^ 40
  rw [Nat.add_sub_add_right, pow_add 2 k, pow_add 2 40, ← mul_assoc, ← mul_assoc, Nat.mul_div_mul_right _ _ (by simp), Nat.mul_div_cancel _ (by simp)]
  --> ⊢ (m + u * 2 ^ (40 - k) / 2 ^ 40) * 2 ^ k / 2 ^ 40 = (m * 2 ^ k + u) / 2 ^ 40
  obtain l | l := le_total k 40
  --> l : k ≤ 40
  · rw [← Nat.pow_sub_mul_pow 2 l, mul_comm (2 ^ _) (2 ^ k), Nat.mul_div_mul_right _ _ (by simp)]
    --> ⊢ (m + u / 2 ^ k) * 2 ^ k / (2 ^ k * 2 ^ (40 - k)) = (m * 2 ^ k + u) / (2 ^ k * 2 ^ (40 - k))
    simp [← Nat.div_div_eq_div_mul, Nat.mul_add_div, mul_comm m]
  --> l : 40 ≤ k
  · rw [← Nat.pow_sub_mul_pow 2 l]; simp [l, Nat.div_eq_of_lt h, ← mul_assoc]; /-> ⊢ m * 2 ^ (k - 40) = (m * 2 ^ (k - 40) * 1099511627776 + u) / 1099511627776 -/ omega

def zv (x : ℕ) : ℝ := (-1) ^ x * (x / 2 : ℕ)
lemma sg_eq (x : ℕ) : (-1 : ℝ) ^ x = 1 - 2 * (x % 2 : ℕ) := by
  rw [neg_one_pow_eq_pow_mod_two]; obtain h | h := x.mod_two_eq_zero_or_one <;> norm_num [h]
@[simp] lemma zv_zero : zv 0 = 0 := by simp [zv]
lemma zv_abs (x) : |zv x| = (x / 2 : ℕ) := by simp [zv]
lemma zv_add (x y) : zv (zadd x y) = zv x + zv y := by
  have a (x) : zv x = (if x % 2 = 0 then (x / 2 : ℕ) else -(x / 2 : ℕ) : ℤ) := by
    obtain h | h := x.mod_two_eq_zero_or_one <;> norm_num [zv, sg_eq, h, -Int.natCast_ediv, -Int.natCast_div]
  simp only [a, ← Int.cast_add, Int.cast_inj, zadd]
  obtain h | h := x.mod_two_eq_zero_or_one <;> obtain k | k := y.mod_two_eq_zero_or_one <;> rw [h, k] <;> omega

variable [F : Fact Facts]
lemma near_le {x w} (h : near x w = 1) : Up 1 x (fval w) := by
  have ⟨a, b⟩ := one_ne_zero.ite_eq_left_iff.1 h
  --> a : x ≤ fval w;  b : fval w ≤ (1 + 1 / 2.0 ^ 54) * x
  rw [two_dot] at b
  --> b : fval w ≤ (1 + 1 / 2 ^ 54) * x
  exact ⟨by linarith [fval_pos w], a, by linarith⟩
lemma e64_up {i : ℕ} (h : i < 64) : Up 1 (tw2 (-i)) (fval (e64 i)) := by
  have ⟨a, b, _⟩ := F.1.2.2.1
  --> a : e64 0 = 0
  --> b : ∀ i < 63, near (tw2 (-↑(i + 1))) (e64 (i + 1)) = 1 ∧ e64 (i + 1) < 18014398509481984
  --> right✝ : (∀ i < 305, near (cf (2 * i) / 16777216) (df i) = 1) ∧ (∀ v < 4096, ↑v ≤ tw2 ↑(lgt v)) ∧ (∀ y < 512, tw2 ↑y ≤ ↑(pwt y)) ∧ (∀ x < 32768, ↑(unit x) ≤ 32 * tw2 ↑x * ue) ∧ (∀ s < 512, ∀ t < 512, (∑ j ∈ range (nsb s), if pd9 (s * 512 + j) = t then 1 else 0) = sb9 t s ∧ (nsb s ≤ t ∨ pd9 (s * 512 + t) ≤ s) ∧ nsb s ≤ 512) ∧ (∀ i < ND, 324259173170675712 ≤ df i) ∧ ∀ J < 2, ∀ z < 17, ∀ s < 65536, 0 < pf J z s
  obtain _ | i := i
  --> h : 0 < 64  ⊢ Up 1 (tw2 (-↑0)) (fval (e64 0))
  · simpa [a] using (Up.rfl one_pos).as (by simp) rfl
  --> h : i + 1 < 64  ⊢ Up 1 (tw2 (-↑(i + 1))) (fval (e64 (i + 1)))
  · exact near_le (b i (by omega)).1
lemma fexp_up (l : ℕ) : Up 1 (tw2 (-l)) (fval (fexp l)) := by
  rw [fexp, fval_add]
  --> ⊢ Up 1 (tw2 (-↑l)) (fval (e64 (l % 64)) / 2 ^ (l / 64))
  refine ((e64_up (by omega)).mul (.rfl (by positivity))).as le_rfl ?_
  --> ⊢ tw2 (-↑(l % 64)) * (2 ^ (l / 64))⁻¹ = tw2 (-↑l)
  rw [← div_eq_mul_inv, two_tw, tw2_div, ← dm l 64]; push_cast; /-> ⊢ tw2 (-↑(l % 64) - ↑(l / 64) * 64) = tw2 (-(64 * ↑(l / 64) + ↑(l % 64))) -/ ring_nf
lemma big_up {x : ℕ} (h : 0 < x) (g : ℕ) : Up 3 (x * tw2 (g + 1) / 2 ^ 48) (bval (big x g)) := by
  have u := ((fnat_up h).mul (e64_up (i := 63 - g % 64) (by omega))).trans (fmul_up ..)
  --> u : Up (1 + (1 + 1)) (↑x / 2 / 2 ^ lg x * tw2 (-↑(63 - g % 64))) (fval (fmul (fnat x (lg x)) (e64 (63 - g % 64))))
  have l := (lg_bd x).2 h
  --> l : 2 ^ lg x ≤ x
  simp only [big]
  --> ⊢ Up 3 (↑x * tw2 (↑g + 1) / 2 ^ 48) (bval (fmul (fnat x (lg x)) (e64 (63 - g % 64)) % 18014398509481984 + (g / 64 + lg x + 2 - fmul (fnat x (lg x)) (e64 (63 - g % 64)) / 18014398509481984) * 18014398509481984))
  generalize fmul (fnat _ _) (e64 _) = w at *; generalize lg x = k at *
  --> w k : ℕ;  l : 2 ^ k ≤ x;  u : Up (1 + (1 + 1)) (↑x / 2 / 2 ^ k * tw2 (-↑(63 - g % 64))) (fval w)
  --> ⊢ Up 3 (↑x * tw2 (↑g + 1) / 2 ^ 48) (bval (w % 18014398509481984 + (g / 64 + k + 2 - w / 18014398509481984) * 18014398509481984))
  have : w < 3 * ONE := by
    by_contra! a
    --> a : 3 * 18014398509481984 ≤ w  ⊢ False
    have := u.le.trans (fval_le _ a)
    --> this : ↑x / 2 / 2 ^ k * tw2 (-↑(63 - g % 64)) ≤ 1 / 2 ^ 3
    grw [← l, show 63 - g % 64 ≤ 1 * 64 by omega, ← zero_sub, ← tw2_div, Nat.cast_mul, Nat.cast_ofNat (n := 64), ← two_tw, tw2_zero] at this
    --> this : ↑(2 ^ k) / 2 / 2 ^ k * (1 / 2 ^ 1) ≤ 1 / 2 ^ 3
    push_cast at this; field_simp at this; /-> this : 2 ≤ 1 -/ linarith
  obtain ⟨e, he⟩ : ∃ e, g / 64 + k + 2 = e + w / ONE := Nat.exists_eq_add_of_le' (by omega)
  convert u.mul (.rfl (x := 2 ^ (g / 64 + k + 2) / 2 ^ 48) (by positivity)) using 1
  --> ⊢ ↑x * tw2 (↑g + 1) / 2 ^ 48 = ↑x / 2 / 2 ^ k * tw2 (-↑(63 - g % 64)) * (2 ^ (g / 64 + k + 2) / 2 ^ 48)
  · simp only [pow_add _ (_ + k), pow_add _ _ k]; field_simp
    --> ⊢ tw2 (↑g + 1) = 2 * tw2 (-↑(63 - g % 64)) * 2 ^ (g / 64)
    rw [mul_right_comm, ← pow_succ', two_tw, tw2_mul, Nat.cast_sub (by omega), ← dm g 64]; push_cast; /-> ⊢ tw2 (64 * ↑(g / 64) + ↑(g % 64) + 1) = tw2 ((↑(g / 64) + 1) * 64 + -(63 - ↑(g % 64))) -/ ring_nf
  --> ⊢ bval … = fval w * (2 ^ (g / 64 + k + 2) / 2 ^ 48)
  · rw [he, bval, fval_eq, ma, ma, Nat.add_mul_mod_self_right, Nat.add_sub_cancel, show (w % ONE + e * ONE) / ONE = e by omega, pow_add 2 e, Nat.mod_mod]; /-> ⊢ ↑(36028797018963968 - w % 18014398509481984) * 2 ^ e / 2 ^ 103 = ↑(36028797018963968 - w % 18014398509481984) / 2 ^ 55 / 2 ^ (w / 18014398509481984) * (2 ^ e * 2 ^ (w / 18014398509481984) / 2 ^ 48) -/ field_simp
set_option allowUnsafeReducibility true in
attribute [irreducible] fadd fmul flog fexp big pos rou fix zadd fval tw2 ent Numerics.rw df cnt rkey sd pc rev eng cf row st lab sr uof oen
macro "om" : tactic => `(tactic| first | omega | lia)

end G
end
end

section -- A.Lib

noncomputable section
set_option maxHeartbeats 400000
namespace G
open Finset Numerics

@[simp] lemma Scan.zero (S : Scan) : S.t 0 = S.x0 := by rw [Scan.t]; /-> ⊢ (if 0 = 0 then S.x0 else S.f (0 - 1) (S.t (0 - 1))) = S.x0 -/ simp
lemma Scan.succ (S : Scan) (i) : S.t (i + 1) = S.f i (S.t i) := by rw [Scan.t]; /-> ⊢ (if i + 1 = 0 then S.x0 else S.f (i + 1 - 1) (S.t (i + 1 - 1))) = S.f i (S.t i) -/ simp
@[simp] lemma Cum.zero (S : Cum) : S.t 0 = 0 := by rw [Cum.t]; /-> ⊢ (if 0 = 0 then 0 else S.t (0 - 1) + S.c (0 - 1)) = 0 -/ simp
lemma Cum.succ (S : Cum) (i) : S.t (i + 1) = S.t i + S.c i := by rw [Cum.t]; /-> ⊢ (if i + 1 = 0 then 0 else S.t (i + 1 - 1) + S.c (i + 1 - 1)) = S.t i + S.c i -/ simp
lemma Cum.mono (S : Cum) : Monotone S.t := monotone_nat_of_le_succ (by simp [Cum.succ])
lemma Cum.sum (S : Cum) (f : ℕ → ℝ) (n) : ∑ k ∈ range (S.t n), f k = ∑ i ∈ range n, ∑ j ∈ range (S.c i), f (S.t i + j) := by
  induction n with | zero => simp | succ n ih => rw [S.succ, sum_range_add, sum_range_succ, ih]
lemma rsum_eq {M} [AddCommMonoid M] {n} {f g : ℕ → M} (h : ∀ i < n, f i = g i) : ∑ i ∈ range n, f i = ∑ i ∈ range n, g i := sum_congr rfl (by simpa)
lemma rsum_le {n} {f g : ℕ → ℝ} (h : ∀ i < n, f i ≤ g i) : ∑ i ∈ range n, f i ≤ ∑ i ∈ range n, g i := sum_le_sum (by simpa)

lemma Find.spec (S : Find) (a b i) {n} (h : n ≤ 2 ^ 27) : let r := S.out a b i n
    i ≤ r ∧ r ≤ i + (n - 1) ∧ (r = i ∨ S.f a b r = 0) ∧ (i + n ≤ r + 1 ∨ S.f a b (r + 1) ≠ 0) := by
  let P (k x : ℕ) := x % IX ≤ 2 ^ k ∧ i ≤ x / IX ∧ x / IX + (x % IX - 1) ≤ i + (n - 1) ∧ (x / IX = i ∨ S.f a b (x / IX) = 0) ∧
    ∃ e, e = x / IX + (x % IX - 1) + 1 ∧ (i + n ≤ e ∨ S.f a b e ≠ 0)
  have z {k l x y} (h : P k x) (e : 2 ≤ x % IX → P l y) : P l (if x % IX < 2 then x else y) := by
    split_ifs; /-> h✝ : x % 1073741824 < 2  ⊢ P l x -/ exacts [⟨by have := l.two_pow_pos; om, h.2⟩, e (by om)]
  have s0 {k x} (h : P (k + 1) x) : P k (S.s0 a b x) := by
    rw [Find.s0]; refine z h fun _ => ?_
    --> x✝ : 2 ≤ x % 1073741824
    --> ⊢ P k (if S.f a b (x / 1073741824 + x % 1073741824 / 2) = 0 then x + x % 1073741824 / 2 * 1073741823 else x / 1073741824 * 1073741824 + x % 1073741824 / 2)
    obtain ⟨_, _, _, c, e, _, d⟩ := h
    --> h : n ≤ 2 ^ 27;  left✝³ : x % 1073741824 ≤ 2 ^ (k + 1);  left✝² : i ≤ x / 1073741824
    --> left✝¹ : x / 1073741824 + (x % 1073741824 - 1) ≤ i + (n - 1)
    --> c : x / 1073741824 = i ∨ S.f a b (x / 1073741824) = 0;  e : ℕ
    --> left✝ : e = x / 1073741824 + (x % 1073741824 - 1) + 1;  d : i + n ≤ e ∨ S.f a b e ≠ 0
    split_ifs with g <;> refine ⟨by om, by om, by om, ?_, ?_⟩
    --> g : S.f a b (x / 1073741824 + x % 1073741824 / 2) = 0
    --> ⊢ (x + x % 1073741824 / 2 * 1073741823) / 1073741824 = i ∨ S.f a b ((x + x % 1073741824 / 2 * 1073741823) / 1073741824) = 0
    exacts [.inr (by rw [← g]; congr 1; om), ⟨e, by om, d⟩, by rwa [show (x / IX * IX + x % IX / 2) / IX = x / IX by om], ⟨_, by om, .inr g⟩]
  have s1 {k x} (h : P (k + 3) x) : P k (S.s1 a b x) := by rw [Find.s1]; /-> ⊢ P k (if x % 1073741824 < 2 then x else S.s0 a b (S.s0 a b (S.s0 a b x))) -/ exact z h fun _ => s0 (s0 (s0 h))
  have s2 {k x} (h : P (k + 9) x) : P k (S.s2 a b x) := by rw [Find.s2]; /-> ⊢ P k (if x % 1073741824 < 2 then x else S.s1 a b (S.s1 a b (S.s1 a b x))) -/ exact z h fun _ => s1 (s1 (s1 h))
  obtain ⟨_, _, _, c, e, k, d⟩ := s2 (k := 0) (s2 (s2 (x := i * IX + n) ⟨by om, by om, by om, by om, _, rfl, by om⟩))
  --> left✝² : S.s2 a b (S.s2 a b (S.s2 a b (i * 1073741824 + n))) % 1073741824 ≤ 2 ^ 0
  --> left✝¹ : i ≤ S.s2 a b (S.s2 a b (S.s2 a b (i * 1073741824 + n))) / 1073741824
  --> left✝ : S.s2 a b (S.s2 a b (S.s2 a b (i * 1073741824 + n))) / 1073741824 + (S.s2 a b (S.s2 a b (S.s2 a b (i * 1073741824 + n))) % 1073741824 - 1) ≤ i + (n - 1)
  --> c : S.s2 a b (S.s2 a b (S.s2 a b (i * 1073741824 + n))) / 1073741824 = i ∨ S.f a b (S.s2 a b (S.s2 a b (S.s2 a b (i * 1073741824 + n))) / 1073741824) = 0
  --> e : ℕ
  --> k : e = S.s2 a b (S.s2 a b (S.s2 a b (i * 1073741824 + n))) / 1073741824 + (S.s2 a b (S.s2 a b (S.s2 a b (i * 1073741824 + n))) % 1073741824 - 1) + 1
  --> d : i + n ≤ e ∨ S.f a b e ≠ 0
  rw [Find.out]; /-> ⊢ let r := S.s2 a b (S.s2 a b (S.s2 a b (i * 1073741824 + n))) / 1073741824; … -/ exact ⟨by om, by om, c, by convert d using 2 <;> grind⟩

lemma Own.spec (S : Own) (h : S.n ≤ 2 ^ 27) (c : Monotone S.cum) (p : Monotone S.pt) (z : S.cum 0 = 0) {k} (e : S.pt k < S.cum S.n) :
    let i := S.sc.t (k + 1); i < S.n ∧ S.cum i ≤ S.pt k ∧ S.pt k < S.cum (i + 1) := by
  have s {k i} (a : S.cum i ≤ S.pt k) (e : S.pt k < S.cum S.n) : S.cum (S.nx k i) ≤ S.pt k ∧ S.pt k < S.cum (S.nx k i + 1) := by
    simp only [Own.nx]
    generalize hn : @ite ℕ _ (_) 8 _ = n
    --> n : ℕ
    --> hn : (if i + 12 ≤ S.n ∧ S.pt k < S.cum (i + 12) then 8 else if i + 132 ≤ S.n ∧ S.pt k < S.cum (i + 132) then 128 else S.n - (i + 4)) = n
    --> ⊢ (long)
    have ⟨n1, n2⟩ : n ≤ 2 ^ 27 ∧ S.pt k < S.cum (i + 4 + n) := by have := @c S.n (i + 4 + n); /-> this : S.n ≤ i + 4 + n → S.cum S.n ≤ S.cum (i + 4 + n) -/ grind
    have := S.fi.spec (S.pt k) 0 (i + 4) n1
    --> this : have r := S.fi.out (S.pt k) 0 (i + 4) n; i + 4 ≤ r ∧ r ≤ i + 4 + (n - 1) ∧ (r = i + 4 ∨ S.fi.f (S.pt k) 0 r = 0) ∧ (i + 4 + n ≤ r + 1 ∨ S.fi.f (S.pt k) 0 (r + 1) ≠ 0)
    --> ⊢ (long)
    simp only [fi_f, gt] at this
    --> this : i + 4 ≤ S.fi.out (S.pt k) 0 (i + 4) n ∧ S.fi.out (S.pt k) 0 (i + 4) n ≤ i + 4 + (n - 1) ∧ (S.fi.out (S.pt k) 0 (i + 4) n = i + 4 ∨ S.cum (S.fi.out (S.pt k) 0 (i + 4) n) - S.pt k = 0) ∧ (i + 4 + n ≤ S.fi.out (S.pt k) 0 (i + 4) n + 1 ∨ S.cum (S.fi.out (S.pt k) 0 (i + 4) n + 1) - S.pt k ≠ 0)
    --> ⊢ (long)
    generalize S.fi.out _ _ _ _ = r at this
    --> r : ℕ
    --> this : i + 4 ≤ r ∧ r ≤ i + 4 + (n - 1) ∧ (r = i + 4 ∨ S.cum r - S.pt k = 0) ∧ (i + 4 + n ≤ r + 1 ∨ S.cum (r + 1) - S.pt k ≠ 0)
    --> ⊢ S.cum (if S.pt k < S.cum (i + 1) then i else if S.pt k < S.cum (i + 2) then i + 1 else if S.pt k < S.cum (i + 3) then i + 2 else if S.pt k < S.cum (i + 4) then i + 3 else r) ≤ S.pt k ∧ S.pt k < S.cum ((if S.pt k < S.cum (i + 1) then i else if S.pt k < S.cum (i + 2) then i + 1 else if S.pt k < S.cum (i + 3) then i + 2 else if S.pt k < S.cum (i + 4) then i + 3 else r) + 1)
    have := @c (i + 4 + n) (r + 1)
    --> this : i + 4 + n ≤ r + 1 → S.cum (i + 4 + n) ≤ S.cum (r + 1)
    clear hn; grind
  suffices _ ∧ _ from ⟨c.reflect_lt (lt_of_le_of_lt this.1 e), this⟩
  --> ⊢ S.cum (S.sc.t (k + 1)) ≤ S.pt k ∧ S.pt k < S.cum (S.sc.t (k + 1) + 1)
  induction k with rw [Scan.succ, sc_f]
  --> e : S.pt 0 < S.cum S.n  ⊢ S.cum (S.nx 0 (S.sc.t 0)) ≤ S.pt 0 ∧ S.pt 0 < S.cum (S.nx 0 (S.sc.t 0) + 1)
  | zero => exact s (by simp [z]) e
  --> ih : S.pt k < S.cum S.n → S.cum (S.sc.t (k + 1)) ≤ S.pt k ∧ S.pt k < S.cum (S.sc.t (k + 1) + 1)
  --> e : S.pt (k + 1) < S.cum S.n
  --> ⊢ S.cum (S.nx (k + 1) (S.sc.t (k + 1))) ≤ S.pt (k + 1) ∧ S.pt (k + 1) < S.cum (S.nx (k + 1) (S.sc.t (k + 1)) + 1)
  | succ k ih => exact s ((ih ((p k.le_succ).trans_lt e)).1.trans (p k.le_succ)) e
lemma own_eq {c : ℕ → ℕ} (m : Monotone c) {i j u} (a : c i ≤ u ∧ u < c (i + 1)) (b : c j ≤ u ∧ u < c (j + 1)) : i = j := by
  have := @m (i + 1) j; have := @m (j + 1) i; /-> this✝ : i + 1 ≤ j → c (i + 1) ≤ c j;  this : j + 1 ≤ i → c (j + 1) ≤ c i -/ om

namespace Expand
variable (S : Expand) (h : S.n ≤ 2 ^ 27)
lemma tot_le (c : ∀ i, S.c i ≤ 1) : S.tot ≤ S.n := by
  rw [tot]; /-> ⊢ S.cum.t S.n ≤ S.n -/ induction S.n with | zero => simp | succ n ih => grw [Cum.succ, ih, cum_c, c]
include h
lemma spec {k} (e : k < S.tot) : S.own k < S.n ∧ S.cum.t (S.own k) ≤ k ∧ k < S.cum.t (S.own k + 1) := by
  simpa [own, idn] using S.ow.spec h S.cum.mono monotone_id (by simp) (k := k) (by simpa [idn, tot] using e)
lemma pos {k} (e : k < S.tot) : S.own k < S.n ∧ k - S.cum.t (S.own k) < S.c (S.own k) := by
  have := S.spec h e; rw [Cum.succ, cum_c] at this; /-> this : S.own k < S.n ∧ S.cum.t (S.own k) ≤ k ∧ k < S.cum.t (S.own k) + S.c (S.own k) -/ om
lemma sum (f : ℕ → ℕ → ℝ) : ∑ k ∈ range S.tot, f (S.own k) (k - S.cum.t (S.own k)) = ∑ i ∈ range S.n, ∑ j ∈ range (S.c i), f i j := by
  rw [tot, Cum.sum]; refine rsum_eq fun i a => rsum_eq fun j b => ?_
  --> i : ℕ;  a : i < S.n;  j : ℕ;  b : j < S.cum.c i
  --> ⊢ f (S.own (S.cum.t i + j)) (S.cum.t i + j - S.cum.t (S.own (S.cum.t i + j))) = f i j
  have e := S.cum.succ i; have := @S.cum.mono (i + 1) _ a
  --> e : S.cum.t (i + 1) = S.cum.t i + S.cum.c i;  this : S.cum.t (i + 1) ≤ S.cum.t S.n
  simp [own_eq (j := i) S.cum.mono (S.spec h (k := S.cum.t i + j) (by rw [tot]; om)).2 (by om)]
lemma sum' (f : ℕ → ℝ) : ∑ k ∈ range S.tot, f (S.own k) = ∑ i ∈ range S.n, S.c i * f i := by simpa using S.sum h fun i _ => f i
lemma mono {k l} (a : k < l) (e : l < S.tot) : S.own k ≤ S.own l ∧ (S.c (S.own k) ≤ 1 → S.own k < S.own l) := by
  have := S.spec h e; have := S.spec h (a.trans e); have := @S.cum.mono (S.own l + 1) (S.own k)
  --> this✝¹ : S.own l < S.n ∧ S.cum.t (S.own l) ≤ l ∧ l < S.cum.t (S.own l + 1)
  --> this✝ : S.own k < S.n ∧ S.cum.t (S.own k) ≤ k ∧ k < S.cum.t (S.own k + 1)
  --> this : S.own l + 1 ≤ S.own k → S.cum.t (S.own l + 1) ≤ S.cum.t (S.own k)
  grind [Cum.succ, cum_c]
end Expand

lemma Lower.spec (S : Lower) (h : S.n < 2 ^ 27) (m : ∀ i j, i ≤ j → j < S.n → S.key i ≤ S.key j) (u) : S.out u ≤ S.n ∧ ∀ i < S.n, i < S.out u ↔ S.key i < u := by
  have := S.fi.spec u 0 0 (n := S.n + 1) h
  --> this : have r := S.fi.out u 0 0 (S.n + 1); 0 ≤ r ∧ r ≤ 0 + (S.n + 1 - 1) ∧ (r = 0 ∨ S.fi.f u 0 r = 0) ∧ (0 + (S.n + 1) ≤ r + 1 ∨ S.fi.f u 0 (r + 1) ≠ 0)
  simp only [fi_f, gt, out, Nat.add_sub_cancel] at this ⊢
  --> this : 0 ≤ S.fi.out u 0 0 (S.n + 1) ∧ S.fi.out u 0 0 (S.n + 1) ≤ 0 + S.n ∧ (S.fi.out u 0 0 (S.n + 1) = 0 ∨ S.key (S.fi.out u 0 0 (S.n + 1) - 1) + 1 - u = 0) ∧ (0 + (S.n + 1) ≤ S.fi.out u 0 0 (S.n + 1) + 1 ∨ S.key (S.fi.out u 0 0 (S.n + 1)) + 1 - u ≠ 0)
  --> ⊢ S.fi.out u 0 0 (S.n + 1) ≤ S.n ∧ ∀ i < S.n, i < S.fi.out u 0 0 (S.n + 1) ↔ S.key i < u
  generalize S.fi.out _ _ _ _ = r at this
  --> r : ℕ
  --> this : 0 ≤ r ∧ r ≤ 0 + S.n ∧ (r = 0 ∨ S.key (r - 1) + 1 - u = 0) ∧ (0 + (S.n + 1) ≤ r + 1 ∨ S.key r + 1 - u ≠ 0)
  --> ⊢ r ≤ S.n ∧ ∀ i < S.n, i < r ↔ S.key i < u
  exact ⟨by om, fun i _ => by have := m i (r - 1); have := m r i; /-> i : ℕ;  x✝ : i < S.n;  this✝ : i ≤ r - 1 → r - 1 < S.n → S.key i ≤ S.key (r - 1);  this : r ≤ i → i < S.n → S.key r ≤ S.key i -/ om⟩

lemma Loop.spec (S : Loop) {a p} (I : ℕ → ℕ → Prop) (Q : ℕ → Prop) (z : ∀ p, ¬I 0 p)
    (h : ∀ m p, I (m + 1) p → if S.f a p % 2 = 1 then Q (S.f a p / 2) else I m (S.f a p / 2)) (k : I 16777492 p) : Q (S.out a p) := by
  let P (m x : ℕ) := if x % 2 = 1 then Q (x / 2) else I m (x / 2)
  let A (g : ℕ → ℕ) (k : ℕ) := ∀ m x, P (m + k) x → P m (g x)
  have c {f g k l} (a : A f k) (b : A g l) : A (fun x => f (g x)) (k + l) := fun m x h => a _ _ (b _ _ (add_assoc m k l ▸ h))
  have i {f g k} (a : A f k) (e : ∀ x, g x = if x % 2 = 1 then x else f x) : A g k := fun m x h => by
    --> h✝ : ∀ (m p : ℕ), I (m + 1) p → if S.f a✝ p % 2 = 1 then Q (S.f a✝ p / 2) else I m (S.f a✝ p / 2)
    --> f g : ℕ → ℕ;  k : ℕ;  a : A f k;  e : ∀ (x : ℕ), g x = if x % 2 = 1 then x else f x;  m x : ℕ
    --> h : P (m + k) x  ⊢ P m (g x)
    rw [e]; split_ifs with e; simpa [P, e] using h; /-> e : ¬x % 2 = 1  ⊢ P m (f x) -/ exact a _ _ h
  have s {f g k} (a : A f k) := i (g := g) (c a (c a (c a a)))
  --> s : ∀ {f g : ℕ → ℕ} {k : ℕ}, A f k → (∀ (x : ℕ), g x = if x % 2 = 1 then x else f (f (f (f x)))) → A g (k + (k + (k + k)))
  have l0 : A (S.l0 a) 1 := fun m x k => by rw [l0]; split_ifs with e <;> simp only [P, e, if_true, if_false] at k ⊢; /-> m x : ℕ;  e : x % 2 = 1;  k : Q (x / 2)  ⊢ Q (x / 2) -/ exacts [k, h _ _ k]
  have l1 := s l0 (l1_def S a); have l2 := s l1 (l2_def S a); have l4 := s (s l2 (l3_def S a)) (l4_def S a)
  --> l1 : A (S.l1 a) (1 + (1 + (1 + 1)))
  --> l2 : A (S.l2 a) (1 + (1 + (1 + 1)) + (1 + (1 + (1 + 1)) + (1 + (1 + (1 + 1)) + (1 + (1 + (1 + 1))))))
  have l := s (s (s (s (s (s (s (s l4 (l5_def S a)) (l6_def S a)) (l7_def S a)) (l8_def S a)) (l9_def S a)) (l10_def S a)) (l11_def S a)) (l12_def S a)
  have := c (i (c l (c l4 l2)) (far_def S a)) l1 0 (2 * p) (by simpa [P])
  --> this : P 0 ((fun x => S.far a (S.l1 a x)) (2 * p))
  simp [P, z] at this; /-> this : S.far a (S.l1 a (2 * p)) % 2 = 1 ∧ Q (S.far a (S.l1 a (2 * p)) / 2) -/ simp [out, this]

/-- `p` is the last position that satisfies `P`, in the cyclic order that ends just before `i`. -/
def Pr (n : ℕ) (P : ℕ → Prop) (i p : ℕ) := p < n ∧ P p ∧ ∀ j < n, P j → j ≤ p ∧ (j < i → p < i) ∨ p < i ∧ i ≤ j
def Wd (n : ℕ) (c h : ℕ → ℕ) (i w : ℕ) := w % NX = h i ∧ Pr n (fun j => c j = c i ∧ (j < i → h j % 2 = h i % 2)) i (w / NX % 16777216) ∧
  Pr n (fun j => c j = c i ∧ (j < i → h j % 2 ≠ h i % 2)) i (w / CELL)
def nxp (i x y : ℕ) := let z := if i ≤ x / NX % 16777216 then y else x; if z % 2 = x % 2 then x / NX % 16777216 else z / CELL
lemma Wd.next {n c h i x y} (l : i < n) (a : Wd n c h i x) (b : let q := x / NX % 16777216; q < n → Wd n c h q y) :
    Pr n (fun j => 2 * c j + h j % 2 = 2 * c i + h i % 2) i (nxp i x y) := by
  obtain ⟨a, ⟨q0, q1, q2⟩, -⟩ := a
  --> a : x % 65536 = h i;  q0 : x / 65536 % 16777216 < n
  --> q1 : c (x / 65536 % 16777216) = c i ∧ (x / 65536 % 16777216 < i → h (x / 65536 % 16777216) % 2 = h i % 2)
  --> q2 : ∀ j < n, (fun j => c j = c i ∧ (j < i → h j % 2 = h i % 2)) j → j ≤ x / 65536 % 16777216 ∧ (j < i → x / 65536 % 16777216 < i) ∨ x / 65536 % 16777216 < i ∧ i ≤ j
  obtain ⟨b, -, p0, p1, p2⟩ := b q0
  --> b : y % 65536 = h (x / 65536 % 16777216);  p0 : y / 1099511627776 < n
  --> p1 : c (y / 1099511627776) = c (x / 65536 % 16777216) ∧ (y / 1099511627776 < x / 65536 % 16777216 → h (y / 1099511627776) % 2 ≠ h (x / 65536 % 16777216) % 2)
  --> p2 : ∀ j < n, (fun j => c j = c (x / 65536 % 16777216) ∧ (j < x / 65536 % 16777216 → h j % 2 ≠ h (x / 65536 % 16777216) % 2)) j → j ≤ y / 1099511627776 ∧ (j < x / 65536 % 16777216 → y / 1099511627776 < x / 65536 % 16777216) ∨ y / 1099511627776 < x / 65536 % 16777216 ∧ x / 65536 % 16777216 ≤ j
  have a : x % 2 = h i % 2 ∧ y % 2 = h (x / NX % 16777216) % 2 := by om
  unfold nxp; generalize x / NX % _ = q at *
  --> q : ℕ;  b✝ : let q := q; q < n → Wd n c h q y;  q0 : q < n
  --> q1 : c q = c i ∧ (q < i → h q % 2 = h i % 2)
  --> q2 : ∀ j < n, (fun j => c j = c i ∧ (j < i → h j % 2 = h i % 2)) j → j ≤ q ∧ (j < i → q < i) ∨ q < i ∧ i ≤ j
  --> b : y % 65536 = h q
  --> p1 : c (y / 1099511627776) = c q ∧ (y / 1099511627776 < q → h (y / 1099511627776) % 2 ≠ h q % 2)
  --> p2 : ∀ j < n, (fun j => c j = c q ∧ (j < q → h j % 2 ≠ h q % 2)) j → j ≤ y / 1099511627776 ∧ (j < q → y / 1099511627776 < q) ∨ y / 1099511627776 < q ∧ q ≤ j
  --> a : x % 2 = h i % 2 ∧ y % 2 = h q % 2
  --> ⊢ Pr n … i (have z := if i ≤ q then y else x; if z % 2 = x % 2 then q else z / 1099511627776)
  have := p2 i l
  --> this : (fun j => c j = c q ∧ (j < q → h j % 2 ≠ h q % 2)) i → i ≤ y / 1099511627776 ∧ (i < q → y / 1099511627776 < q) ∨ y / 1099511627776 < q ∧ q ≤ i
  by_cases e : i ≤ q <;> simp only [e, if_true, if_false, a] <;> generalize y / CELL = p at * <;> (try split_ifs) <;>
    exact ⟨by om, by grind, fun j l => by have := p2 j l; have := q2 j l; grind⟩
lemma Wd.step {n c h i p v} (l : n < 2 ^ 24) (k : h i < NX) (hi : i < n) (a : Pr n (c · = c i) i p) (b : if p < i then Wd n c h p v else v = p * CELL) :
    let d := (v % 2 + h i % 2) % 2; Wd n c h i ((p % 16777216 * (1 + d * 16777215) + v / CELL * (16777216 - d * 16777215)) * NX + h i) := by
  obtain ⟨p0, p1, p2⟩ := a
  --> p0 : p < n;  p1 : c p = c i
  --> p2 : ∀ j < n, (fun x => c x = c i) j → j ≤ p ∧ (j < i → p < i) ∨ p < i ∧ i ≤ j
  have ⟨x, y⟩ : Pr n (fun j => c j = c i ∧ (j < i → h j % 2 = v % 2)) i p ∧ Pr n (fun j => c j = c i ∧ (j < i → h j % 2 ≠ v % 2)) i (v / CELL) := by
    split_ifs at b
    --> h✝ : p < i;  b : Wd n c h p v
    · obtain ⟨b, -, q0, q1, q2⟩ := b
      --> b : v % 65536 = h p;  q0 : v / 1099511627776 < n
      --> q1 : c (v / 1099511627776) = c p ∧ (v / 1099511627776 < p → h (v / 1099511627776) % 2 ≠ h p % 2)
      --> q2 : ∀ j < n, (fun j => c j = c p ∧ (j < p → h j % 2 ≠ h p % 2)) j → j ≤ v / 1099511627776 ∧ (j < p → v / 1099511627776 < p) ∨ v / 1099511627776 < p ∧ p ≤ j
      rw [show v % 2 = h p % 2 by om]; generalize v / CELL = q at *
      --> q : ℕ;  q0 : q < n;  q1 : c q = c p ∧ (q < p → h q % 2 ≠ h p % 2)
      --> q2 : ∀ j < n, (fun j => c j = c p ∧ (j < p → h j % 2 ≠ h p % 2)) j → j ≤ q ∧ (j < p → q < p) ∨ q < p ∧ p ≤ j
      --> ⊢ Pr n (fun j => c j = c i ∧ (j < i → h j % 2 = h p % 2)) i p ∧ Pr n (fun j => c j = c i ∧ (j < i → h j % 2 ≠ h p % 2)) i q
      have := q2 i hi
      --> this : (fun j => c j = c p ∧ (j < p → h j % 2 ≠ h p % 2)) i → i ≤ q ∧ (i < p → q < p) ∨ q < p ∧ p ≤ i
      constructor <;> exact ⟨by om, by grind, fun j l => by have := p2 j l; have := q2 j l; grind⟩
    --> h✝ : ¬p < i;  b : v = p * 1099511627776
    · simp [b, Pr]; /-> ⊢ (p < n ∧ (c p = c i ∧ (p < i → h p % 2 = p * 1099511627776 % 2)) ∧ ∀ j < n, c j = c i → (j < i → h j % 2 = p * 1099511627776 % 2) → j ≤ p ∧ (j < i → p < i) ∨ p < i ∧ i ≤ j) ∧ p < n ∧ (c p = c i ∧ (p < i → ¬h p % 2 = p * 1099511627776 % 2)) ∧ ∀ j < n, c j = c i → (j < i → ¬h j % 2 = p * 1099511627776 % 2) → j ≤ p ∧ (j < i → p < i) ∨ p < i ∧ i ≤ j -/ grind
  have := y.1
  --> this : v / 1099511627776 < n
  clear b p2; generalize v / CELL = q at *
  --> q : ℕ;  y : Pr n (fun j => c j = c i ∧ (j < i → h j % 2 ≠ v % 2)) i q;  this : q < n
  --> ⊢ let d := (v % 2 + h i % 2) % 2; Wd n c h i ((p % 16777216 * (1 + d * 16777215) + q * (16777216 - d * 16777215)) * 65536 + h i)
  obtain d | d := (v % 2 + h i % 2).mod_two_eq_zero_or_one <;> simp only [d] <;> refine ⟨by om, ?_, ?_⟩ <;>
    [convert x using 2; convert y using 2; convert y using 2; convert x using 2] <;> om

def hsb (k : ℕ) : ℕ → ℕ | 0 => hsh k 0 | r + 1 => if (r + 1) % 16 = 0 then hsh k (r + 1) else hsb k r / 2
def cls (c k : ℕ) : ℕ → ℕ | 0 => c | r + 1 => 2 * cls c k r + hsb k r % 2
def Cyc (n : ℕ) (key ptr : ℕ → ℕ) := ∀ i < n, Pr n (key · = key i) i (ptr i)
lemma Chain.spec (S : Chain) (κ : ℕ → ℕ) (l : S.n < 2 ^ 24) {np} (e : S.np = np + 1) (h : Cyc S.n (fun i => κ (S.key i)) S.p0) : Cyc S.n S.key S.ptr := by
  have b (k r) : hsb k r < NX := by fun_induction hsb k r <;> (try rw [hsh]) <;> om
  have w (r) : ∀ i < S.n, Wd S.n (fun i => cls (κ (S.key i)) (S.key i) r) (fun i => hsb (S.key i) r) i (S.w (r * S.n + i)) := by
    induction r using Nat.strong_induction_on with | _ r ir
    --> ir : ∀ m < r, ∀ i < S.n, Wd S.n (fun i => cls (κ (S.key i)) (S.key i) m) (fun i => hsb (S.key i) m) i (S.w (m * S.n + i))
    intro i; induction i using Nat.strong_induction_on with | _ i ii
    --> i : ℕ
    --> ii : ∀ m < i, m < S.n → Wd S.n (fun i => cls (κ (S.key i)) (S.key i) r) (fun i => hsb (S.key i) r) m (S.w (r * S.n + m))
    --> ⊢ i < S.n → Wd S.n (fun i => cls (κ (S.key i)) (S.key i) r) (fun i => hsb (S.key i) r) i (S.w (r * S.n + i))
    intro hi
    --> hi : i < S.n
    have m := Nat.mul_add_mod_of_lt (a := r) hi
    --> m : (r * S.n + i) % S.n = i
    have d : (r * S.n + i) / S.n = r := by simp [add_comm _ i, Nat.add_mul_div_right _ _ (Nat.zero_lt_of_lt hi), hi]
    rw [w.eq_def, m, d]; extract_lets j x q z p g v d
    --> j x q z p g v d : ℕ
    --> ⊢ Wd S.n … (fun i => hsb (S.key i) r) i ((p % 16777216 * (1 + d * 16777215) + v / 1099511627776 * (16777216 - d * 16777215)) * 65536 + g)
    obtain ⟨a, c⟩ : g = hsb (S.key i) r ∧ Pr S.n (fun j => cls (κ (S.key j)) (S.key j) r = cls (κ (S.key i)) (S.key i) r) i p := by
      obtain _ | r := r
      --> ir : ∀ m < 0, ∀ i < S.n, Wd S.n (fun i => cls (κ (S.key i)) (S.key i) m) (fun i => hsb (S.key i) m) i (S.w (m * S.n + i))
      --> ii : ∀ m < i, m < S.n → Wd S.n (fun i => cls (κ (S.key i)) (S.key i) 0) (fun i => hsb (S.key i) 0) m (S.w (0 * S.n + m))
      --> m : (0 * S.n + i) % S.n = i;  d✝ : (0 * S.n + i) / S.n = 0
      --> ⊢ g = hsb (S.key i) 0 ∧ Pr S.n (fun j => cls (κ (S.key j)) (S.key j) 0 = cls (κ (S.key i)) (S.key i) 0) i p
      · have := (h i hi).1
        --> this : S.p0 i < S.n
        exact ⟨by simp [g, hsb, j], by rw [show p = S.p0 i by simp [p, z, q, x, j, hi.not_ge]; om]; /-> ⊢ Pr S.n (fun j => cls (κ (S.key j)) (S.key j) 0 = cls (κ (S.key i)) (S.key i) 0) i (S.p0 i) -/ exact h i hi⟩
      --> ir : ∀ m < r + 1, …
      --> ii : ∀ m < i, m < S.n → Wd S.n (fun i => cls (κ (S.key i)) (S.key i) (r + 1)) (fun i => hsb (S.key i) (r + 1)) m (S.w ((r + 1) * S.n + m))
      --> m : ((r + 1) * S.n + i) % S.n = i;  d✝ : ((r + 1) * S.n + i) / S.n = r + 1
      --> ⊢ g = hsb (S.key i) (r + 1) ∧ Pr S.n (fun j => cls (κ (S.key j)) (S.key j) (r + 1) = cls (κ (S.key i)) (S.key i) (r + 1)) i p
      have k := ir r (by simp)
      --> k : ∀ i < S.n, Wd S.n (fun i => cls (κ (S.key i)) (S.key i) r) (fun i => hsb (S.key i) r) i (S.w (r * S.n + i))
      have e := add_one_mul r S.n
      --> e : (r + 1) * S.n = r * S.n + S.n
      have hx : x = S.w (r * S.n + i) := (if_pos (by om)).trans (by congr 1; /-> ⊢ (r + 1) * S.n + i - 1 - (S.n - 1) = r * S.n + i -/ om)
      have hz : z = if i ≤ q then S.w (r * S.n + q) else x := ite_congr (by ext; om) (fun _ => by have := hx ▸ (k i hi).2.1.1; congr 1; om) fun _ => rfl
      refine ⟨by simp only [g, hx, hsb, j, (k i hi).1], ?_⟩
      --> ⊢ Pr S.n (fun j => cls (κ (S.key j)) (S.key j) (r + 1) = cls (κ (S.key i)) (S.key i) (r + 1)) i p
      simpa only [p, hz, q, hx, nxp, cls] using (k i hi).next hi (k _)
    have := Wd.step (c := fun i => cls (κ (S.key i)) (S.key i) r) (h := fun i => hsb (S.key i) r) (v := v) l (b ..) hi c ?_
    --> this : have d := (v % 2 + hsb (S.key i) r % 2) % 2; Wd S.n (fun i => cls (κ (S.key i)) (S.key i) r) (fun i => hsb (S.key i) r) i ((p % 16777216 * (1 + d * 16777215) + v / 1099511627776 * (16777216 - d * 16777215)) * 65536 + hsb (S.key i) r)
    · simpa only [d, a] using this
    --> ⊢ if p < i then Wd S.n … (fun i => hsb (S.key i) r) p v else v = p * 1099511627776
    split_ifs with k
    --> k : p < i  ⊢ Wd S.n (fun i => cls (κ (S.key i)) (S.key i) r) (fun i => hsb (S.key i) r) p v
    · rw [show v = S.w (r * S.n + p) from (if_pos (by om)).trans (by congr 1; om)]; /-> ⊢ Wd S.n (fun i => cls (κ (S.key i)) (S.key i) r) (fun i => hsb (S.key i) r) p (S.w (r * S.n + p)) -/ exact ii p k c.1
    --> k : ¬p < i  ⊢ v = p * 1099511627776
    · exact if_neg (k ·.1)
  intro i hi
  --> i : ℕ;  hi : i < S.n  ⊢ Pr S.n (fun x => S.key x = S.key i) i (S.ptr i)
  let c (i) := cls (κ (S.key i)) (S.key i) (np + 1)
  let rk (j) := if j < i then j + S.n else j
  rw [ptr]; refine S.lp.spec (fun m p => p < S.n ∧ c p = c i ∧ let r := if p ≤ i then p + S.n else p; r ≤ i + m ∧ ∀ j < S.n, S.key j = S.key i → rk j < r)
    (Pr _ _ i) (by grind) (fun m p ⟨p0, p1, p2, p3⟩ => ?_) (by grind)
  --> m p : ℕ
  --> x✝ : p < S.n ∧ c p = c i ∧ let r := if p ≤ i then p + S.n else p; r ≤ i + (m + 1) ∧ ∀ j < S.n, S.key j = S.key i → rk j < r
  --> p0 : p < S.n;  p1 : c p = c i;  p2 : (if p ≤ i then p + S.n else p) ≤ i + (m + 1)
  --> p3 : ∀ j < S.n, S.key j = S.key i → rk j < if p ≤ i then p + S.n else p
  --> ⊢ if S.lp.f (S.key i) p % 2 = 1 then Pr S.n (fun x => S.key x = S.key i) i (S.lp.f (S.key i) p / 2) else S.lp.f (S.key i) p / 2 < S.n ∧ c (S.lp.f (S.key i) p / 2) = c i ∧ let r := if S.lp.f (S.key i) p / 2 ≤ i then S.lp.f (S.key i) p / 2 + S.n else S.lp.f (S.key i) p / 2; r ≤ i + m ∧ ∀ j < S.n, S.key j = S.key i → rk j < r
  obtain ⟨q, g, q0, q1, q2⟩ : ∃ q, S.g (S.key i) p = (if S.key q = S.key i then 2 * q + 1 else 2 * q) ∧ Pr S.n (c · = c p) p q :=
    ⟨_, by simp only [g, o, e, add_one_mul, Nat.add_sub_cancel, nxp]; rfl, (w np p p0).next p0 (w np _)⟩
  have k (j l) (e : S.key j = S.key i) := And.intro (p3 j l e) (q2 j l (by simp only [p1, c, e]))
  --> k : ∀ j < S.n, S.key j = S.key i → (rk j < if p ≤ i then p + S.n else p) ∧ (j ≤ q ∧ (j < p → q < p) ∨ q < p ∧ p ≤ j)
  have := k i hi rfl
  --> this : (rk i < if p ≤ i then p + S.n else p) ∧ (i ≤ q ∧ (i < p → q < p) ∨ q < p ∧ p ≤ i)
  rw [lp_f, g]; clear_value c; clear * - k this q0 q1 p0 p1 p2 hi
  by_cases e : S.key q = S.key i <;> simp [e, Nat.mul_add_div, Pr] <;> grind
lemma cyc_all {n p} (h : ∀ t, p t = (if t = 0 then n else t) - 1) : Cyc n (fun _ => 0) p := by grind [Cyc, Pr]

namespace Cyc
variable {n : ℕ} {key ptr : ℕ → ℕ} (h : Cyc n key ptr)
include h
lemma acc {t v : ℕ → ℝ} (e : ∀ i, t i = (if ptr i < i then t (ptr i) else 0) + v i) {i} (l : i < n) (k : i ≤ ptr i) :
    t (ptr i) = ∑ j ∈ range n, if key j = key i then v j else 0 := by
  have a (i) (l : i < n) : t i = ∑ j ∈ range n, if key j = key i ∧ j ≤ i then v j else 0 := by
    induction i using Nat.strong_induction_on with | _ i ih
    --> ih : ∀ m < i, m < n → t m = ∑ j ∈ range n, if key j = key m ∧ j ≤ m then v j else 0
    have ⟨a, b, c⟩ := h i l
    --> a : ptr i < n;  b : (fun x => key x = key i) (ptr i)
    --> c : ∀ j < n, (fun x => key x = key i) j → j ≤ ptr i ∧ (j < i → ptr i < i) ∨ ptr i < i ∧ i ≤ j
    rw [e, ← sum_ite_eq_of_mem' _ i v (mem_range.2 l)]; split_ifs with k
    --> k : ptr i < i  ⊢ (t (ptr i) + ∑ x ∈ range n, if x = i then v x else 0) = …
    · rw [ih _ k a, ← sum_add_distrib]; /-> ⊢ ∑ x ∈ range n, ((if key x = key (ptr i) ∧ x ≤ ptr i then v x else 0) + if x = i then v x else 0) = … -/ exact rsum_eq (by grind)
    --> k : ¬ptr i < i
    --> ⊢ (0 + ∑ x ∈ range n, if x = i then v x else 0) = ∑ j ∈ range n, if key j = key i ∧ j ≤ i then v j else 0
    · rw [zero_add]; /-> ⊢ (∑ x ∈ range n, if x = i then v x else 0) = ∑ j ∈ range n, if key j = key i ∧ j ≤ i then v j else 0 -/ exact rsum_eq (by grind)
  have ⟨b, c, d⟩ := h i l
  --> b : ptr i < n;  c : (fun x => key x = key i) (ptr i)
  --> d : ∀ j < n, (fun x => key x = key i) j → j ≤ ptr i ∧ (j < i → ptr i < i) ∨ ptr i < i ∧ i ≤ j
  rw [a _ b]; /-> ⊢ (∑ j ∈ range n, if key j = key (ptr i) ∧ j ≤ ptr i then v j else 0) = … -/ exact rsum_eq (by grind)
lemma first {i} (l : i < n) : ∃ j < n, j ≤ ptr j ∧ key j = key i ∧ ∀ t f : ℕ → ℕ, (∀ i, t i = if ptr i < i then t (ptr i) else f i) → t i = f j := by
  induction i using Nat.strong_induction_on with | _ i ih
  --> ih : ∀ m < i, m < n → ∃ j < n, j ≤ ptr j ∧ key j = key m ∧ ∀ (t f : ℕ → ℕ), (∀ (i : ℕ), t i = if ptr i < i then t (ptr i) else f i) → t m = f j
  by_cases k : ptr i < i
  --> k : ptr i < i
  · have ⟨j, a, b, c, d⟩ := ih _ k (k.trans l)
    --> j : ℕ;  a : j < n;  b : j ≤ ptr j;  c : key j = key (ptr i)
    --> d : ∀ (t f : ℕ → ℕ), (∀ (i : ℕ), t i = if ptr i < i then t (ptr i) else f i) → t (ptr i) = f j
    exact ⟨j, a, b, c.trans (h i l).2.1, fun t f e => by rw [e, if_pos k, d t f e]⟩
  --> k : ¬ptr i < i
  · exact ⟨i, l, by om, rfl, fun t f e => by rw [e, if_neg k]⟩
lemma sum (f : ℕ → ℝ) {K} (b : ∀ i < n, key i < K) (z : ∀ k, (∀ i < n, key i ≠ k) → f k = 0) :
    ∑ i ∈ range n, (if i ≤ ptr i then f (key i) else 0) = ∑ k ∈ range K, f k := by
  rw [← sum_filter]; refine sum_of_injOn key (fun i a j b e => ?_) (fun i => by grind) (fun k _ a => z k fun i l e => a ?_) (by simp)
  --> i : ℕ;  a : i ∈ ↑({a ∈ range n | a ≤ ptr a});  j : ℕ;  b : j ∈ ↑({a ∈ range n | a ≤ ptr a})
  --> e : key i = key j  ⊢ i = j
  · simp at a b; have := (h i a.1).2.2 j b.1 e.symm; have := (h j b.1).2.2 i a.1 e; /-> a : i < n ∧ i ≤ ptr i;  b : j < n ∧ j ≤ ptr j;  this✝ : j ≤ ptr i ∧ (j < i → ptr i < i) ∨ ptr i < i ∧ i ≤ j;  this : i ≤ ptr j ∧ (i < j → ptr j < j) ∨ ptr j < j ∧ j ≤ i -/ om
  --> k : ℕ;  x✝ : k ∈ range K;  a : k ∉ key '' ↑({a ∈ range n | a ≤ ptr a});  i : ℕ;  l : i < n
  --> e : key i = k  ⊢ k ∈ key '' ↑({a ∈ range n | a ≤ ptr a})
  · have ⟨j, a, b, c, _⟩ := h.first l
    --> j : ℕ;  a : j < n;  b : j ≤ ptr j;  c : key j = key i
    --> right✝ : ∀ (t f : ℕ → ℕ), (∀ (i : ℕ), t i = if ptr i < i then t (ptr i) else f i) → t i = f j
    exact ⟨j, by simp [a, b], c.trans e⟩
end Cyc

lemma Fsum.le (S : Fsum) (l : S.n ≤ NX) (h : ∀ i < S.n, fval (S.c S.a i) ≤ 1.1 / 2 ^ 18) : ∑ i ∈ range S.n, fval (S.c S.a i) ≤ fval S.out := by
  have := fsum_up (T := S.sc.t) (c := fun i => if i = 0 then S.sc.x0 else S.c S.a (i - 1)) (n := S.n) (by om) (by simp) (by simp [Scan.succ, f]) fun i l => by
    --> i : ℕ;  l : i ≤ S.n  ⊢ fval (if i = 0 then S.sc.x0 else S.c S.a (i - 1)) ≤ 1.1 / 2 ^ 18
    split_ifs; /-> h✝ : i = 0  ⊢ fval S.sc.x0 ≤ 1.1 / 2 ^ 18 -/ exacts [(fval_le 18 (by simp)).trans (by norm_num), h _ (by om)]
  --> this : Up S.n (∑ i ∈ range (S.n + 1), fval (if i = 0 then S.sc.x0 else S.c S.a (i - 1))) (fval (S.sc.t S.n))
  grw [out, ← this.le]; /-> ⊢ ∑ i ∈ range S.n, fval (S.c S.a i) ≤ ∑ i ∈ range (S.n + 1), fval (if i = 0 then S.sc.x0 else S.c S.a (i - 1)) -/ simp [sum_range_succ', (fval_pos _).le]

end G
end
end

section -- A.Tab

noncomputable section
set_option maxHeartbeats 400000
namespace G
open Finset Numerics

scoped notation "et " l:max i:max => ent (st (row l) + i)
scoped notation "rl " l:max => ln (row l)
lemma okE {p} [Decidable p] (h : (if p then 1 else 0) = 1) : p := one_ne_zero.ite_eq_left_iff.1 h
lemma inc_le {f : ℕ → ℤ} {n} (h : ∀ i, i + 1 < n → f i < f (i + 1)) (i j) (a : i ≤ j) : j < n → f i + j ≤ f j + i := by
  induction j, a using Nat.le_induction with | base => simp | succ j _ ih => have := h j; /-> ih : j < n → f i + ↑j ≤ f j + ↑i;  this : j + 1 < n → f j < f (j + 1)  ⊢ j + 1 < n → f i + ↑(j + 1) ≤ f (j + 1) + ↑i -/ om
lemma inc_inj {f : ℕ → ℤ} {n} (h : ∀ i, i + 1 < n → f i < f (i + 1)) {i j} (a : i < n) (b : j < n) (e : f i = f j) : i = j := by
  have := inc_le h i j; have := inc_le h j i; /-> this✝ : i ≤ j → j < n → f i + ↑j ≤ f j + ↑i;  this : j ≤ i → i < n → f j + ↑i ≤ f i + ↑j -/ om
lemma sum_perm {g : ℕ → ℕ} {n} (l : ∀ i < n, g i < n) (k : ℕ → ℤ) (h : ∀ i, i + 1 < n → k (g i) < k (g (i + 1))) (f : ℕ → ℝ) :
    ∑ i ∈ range n, f (g i) = ∑ i ∈ range n, f i := by
  simp only [sum_range]
  --> ⊢ ∑ i, f (g ↑i) = ∑ i, f ↑i
  refine Fintype.sum_bijective (fun i : Fin n => (⟨g i, l _ i.2⟩ : Fin n)) (Finite.injective_iff_bijective.1 fun i j e => ?_) _ _ fun _ => rfl
  --> i j : Fin n;  e : ⟨g ↑i, ⋯⟩ = ⟨g ↑j, ⋯⟩  ⊢ i = j
  exact Fin.ext (inc_inj (f := k ∘ g) h i.2 j.2 (congrArg k (Fin.val_eq_of_eq e)))
lemma bit_eq (s z : ℕ) : s / 2 ^ z % 2 = (s.testBit z).toNat := (Nat.toNat_testBit ..).symm
lemma sum_bit (n) (f : ℕ → ℕ) : ∑ z ∈ range n, f z % 2 ≤ n := (sum_le_card_nsmul _ _ 1 (by om)).trans (by simp)
lemma pc_le (s) : pc s ≤ 16 := by rw [pc]; /-> ⊢ ∑ z ∈ range 16, s / p2 z % 2 ≤ 16 -/ apply sum_bit
lemma eng_lt {J} (h : J < 2) (s) : eng J s < 128 := by grw [eng, sum_bit, pc_le, H]; /-> ⊢ 4 * 16 + (16 - 1) + (1 - J) * ((s + s / p2 (16 - 1)) % 2) - J * ((s + s / p2 (16 - 1)) % 2) < 128 -/ interval_cases J <;> om
@[simp] lemma sb9_self (s) : sb9 s s = 1 := by simp [sb9]
lemma sbs_eq (t s : ℕ) : sbs t s = if ∀ z ∈ range 18, t.testBit z → s.testBit z then 1 else 0 := by
  have e (a b : Bool) : a.toNat ≤ b.toNat ↔ (a → b) := by cases a <;> cases b <;> simp
  simp only [← prod_boole, sbs, sb9, p2_eq, bit_eq, e, show 512 = 2 ^ 9 from rfl, Nat.testBit_div_two_pow, Nat.testBit_mod_two_pow]
  --> ⊢ ((∏ x ∈ range 9, if (decide (x < 9) && t.testBit x) = true → (decide (x < 9) && s.testBit x) = true then 1 else 0) * ∏ x ∈ range 9, if t.testBit (x + 9) = true → s.testBit (x + 9) = true then 1 else 0) = ∏ i ∈ range 18, if t.testBit i = true → s.testBit i = true then 1 else 0
  rw [prod_range_add _ 9 9]; /-> ⊢ … = (∏ x ∈ range 9, if t.testBit x = true → s.testBit x = true then 1 else 0) * ∏ x ∈ range 9, if t.testBit (9 + x) = true → s.testBit (9 + x) = true then 1 else 0 -/ congr 1 <;> refine prod_congr rfl ?_ <;> simp +contextual [add_comm]
lemma cf_pi {J} (h : J < 2) (s) : cf (2 * (128 * J + eng J s)) = xe ^ eng J s / kap J := by
  have := eng_lt h s
  --> this : eng J s < 128
  simp [cf, show 128 * J + eng J s < 256 by om, Nat.mul_add_div, Nat.div_eq_of_lt this, Nat.mod_eq_of_lt this]
lemma cf_xi {k} (h : k ≤ 16) : cf (2 * (256 + k)) = xi2 ^ k ∧ cf (2 * (288 + k)) = 1 / xi2 ^ k / 2 ^ 64 := by
  simp (disch := omega) [cf, if_pos, if_neg, show (256 + k) % 32 = k by om, show (288 + k) % 32 = k by om]

def Has (l t c : ℕ) := ∃ i < rl l, tg (et l i) = t ∧ (et l i) % CI = c
lemma get_has {l t} (h : 0 < Numerics.get l t) : Has l t (Numerics.get l t - 1) := by
  simp only [Numerics.get] at h ⊢
  --> h : 0 < if st (row l) ≤ ufind t (st (row l)) (rl l) 20 ∧ ufind t (st (row l)) (rl l) 20 < st (row l + 1) ∧ tg (ent (ufind t (st (row l)) (rl l) 20)) = t then ent (ufind t (st (row l)) (rl l) 20) % 4194304 + 1 else 0
  --> ⊢ Has l t ((if st (row l) ≤ ufind t (st (row l)) (rl l) 20 ∧ ufind t (st (row l)) (rl l) 20 < st (row l + 1) ∧ tg (ent (ufind t (st (row l)) (rl l) 20)) = t then ent (ufind t (st (row l)) (rl l) 20) % 4194304 + 1 else 0) - 1)
  generalize ufind _ _ _ _ = p at *
  --> p : ℕ
  --> h : 0 < if st (row l) ≤ p ∧ p < st (row l + 1) ∧ tg (ent p) = t then ent p % 4194304 + 1 else 0
  --> ⊢ Has l t ((if st (row l) ≤ p ∧ p < st (row l + 1) ∧ tg (ent p) = t then ent p % 4194304 + 1 else 0) - 1)
  split_ifs at h ⊢ with k; /-> k : st (row l) ≤ p ∧ p < st (row l + 1) ∧ tg (ent p) = t;  h : 0 < ent p % 4194304 + 1  ⊢ Has l t (ent p % 4194304 + 1 - 1) -/ exacts [⟨p - st (row l), by unfold ln; om, by simp [k]⟩, by om]
lemma mat_has {l t} (h : mat l t ≠ 0) : ∃ c, Has l t c := by
  have ⟨i, a, b⟩ := exists_ne_zero_of_sum_ne_zero h
  --> i : ℕ;  a : i ∈ range (rl l);  b : (if tg (et l i) = t then cf (et l i % 4194304) else 0) ≠ 0
  exact ⟨_, i, mem_range.1 a, (ite_ne_right_iff.1 b).1, rfl⟩

variable [F : Fact Facts] {l i t c J : ℕ}
lemma cf_up (c) : cf c = (-1) ^ c * |cf c| ∧ Up 1 (|cf c| / 2 ^ 24) (fval (df (c / 2))) := by
  have e : cf c = (-1) ^ c * cf (2 * (c / 2)) := by simp [cf, sg_eq]
  have u : Up 1 (cf (2 * (c / 2)) / 2 ^ 24) (fval (df (c / 2))) := by
    generalize c / 2 = i
    --> i : ℕ  ⊢ Up 1 (cf (2 * i) / 2 ^ 24) (fval (df i))
    by_cases h : i < 305
    --> h : i < 305
    · exact (near_le (F.1.2.2.1.2.2.1 i h)).as le_rfl (by norm_num)
    --> h : ¬i < 305
    · exact (Up.rfl (fval_pos _)).as (by simp) (by simp (disch := omega) [cf, if_neg]; /-> ⊢ fval (df i) = fval (df i) * 16777216 / 2 ^ 24 -/ ring)
  have := abs_of_pos (a := cf (2 * (c / 2))) (by linarith [u.p])
  --> this : |cf (2 * (c / 2))| = cf (2 * (c / 2))
  rw [e]; /-> ⊢ (-1) ^ c * cf (2 * (c / 2)) = (-1) ^ c * |(-1) ^ c * cf (2 * (c / 2))| ∧ Up 1 (|(-1) ^ c * cf (2 * (c / 2))| / 2 ^ 24) (fval (df (c / 2))) -/ simpa [this]
omit F in
lemma row_or (l) : row l = 0 ∨ lab (row l) = l ∧ row l < NR := by rw [row]; generalize uhint l = r; split_ifs with h; /-> r : ℕ;  h : 0 < r ∧ r < NR ∧ lab r = l  ⊢ r = 0 ∨ lab r = l ∧ r < NR -/ exacts [.inr h.2.symm, .inl rfl]
lemma row_ok (l) : okt (row l) = 1 := F.1.2.1.2.2.1 _ (by have := F.1.2.1.1; have := row_or l; /-> this✝ : 0 < NR;  this : row l = 0 ∨ lab (row l) = l ∧ row l < NR  ⊢ row l < NR -/ om)
lemma row_lab (h : i < rl l) : row l ≠ 0 ∧ lab (row l) = l ∧ row l < NR := by
  have : row l ≠ 0 := fun e => by simp [e, ln, F.1.2.1.2.1] at h
  exact ⟨this, (row_or l).resolve_left this⟩
lemma ent_ok (h : i < rl l) : (et l i) / 549755813888 = row l ∧ fval (df ((et l i) % CI / 2)) ≤ 1 / 2 ^ 18 ∧ tg (et l i) < NX :=
  have ⟨a, b, c, _⟩ := (okE (okE (row_ok l)).1).2 i h
  ⟨a, fval_le 18 (F.1.2.2.1.2.2.2.2.2.2.2.1 _ b), c⟩
lemma tg_inc (l i) (h : i + 1 < rl l) : (tg (et l i) : ℤ) < tg (et l (i + 1)) := by simpa using ((okE (okE (row_ok l)).1).2 _ h).2.2.2.1
lemma rl_le (l) : rl l ≤ NX := by
  by_contra! h; have := inc_le (f := fun i => tg (et l i)) (tg_inc l) 0 _ (by simp) h; have := (ent_ok h).2.2; /-> h : 65536 < rl l;  this✝ : ↑(tg (et l 0)) + ↑65536 ≤ ↑(tg (et l 65536)) + ↑0;  this : tg (et l 65536) < 65536  ⊢ False -/ om
lemma Has.mat (h : Has l t c) : mat l t = cf c := by
  obtain ⟨i, h, rfl, rfl⟩ := h
  --> i : ℕ;  h : i < rl l  ⊢ Numerics.mat l (tg (et l i)) = cf (et l i % 4194304)
  exact (sum_eq_single_of_mem i (mem_range.2 h) fun j a b => if_neg fun e => b (inc_inj (f := fun i => tg (et l i)) (tg_inc l) (mem_range.1 a) h (by om))).trans (if_pos rfl)
lemma row_sum (l n) (f : ℕ → ℝ) (h : ∀ t, f t ≠ 0 → (t < NX → t < n) ∧ (t < n → ∃ c, Has l t c)) : ∑ i ∈ range (rl l), f (tg (et l i)) = ∑ t ∈ range n, f t := by
  refine sum_bij_ne_zero (fun i _ _ => tg (et l i)) ?_ ?_ ?_ (by simp) <;> simp only [mem_range]
  --> ⊢ ∀ a < rl l, f (tg (et l a)) ≠ 0 → tg (et l a) < n
  · exact fun i a b => (h _ b).1 (ent_ok a).2.2
  --> ⊢ ∀ a₁ < rl l, f (tg (et l a₁)) ≠ 0 → ∀ a₂ < rl l, f (tg (et l a₂)) ≠ 0 → tg (et l a₁) = tg (et l a₂) → a₁ = a₂
  · exact fun i a _ j b _ e => inc_inj (f := fun i => tg (et l i)) (tg_inc l) a b (by om)
  --> ⊢ ∀ b < n, f b ≠ 0 → ∃ a, ∃ (_ : a < rl l) (_ : f (tg (et l a)) ≠ 0), tg (et l a) = b
  · intro t c b; obtain ⟨_, i, a, rfl, _⟩ := (h t b).2 c; /-> i : ℕ;  a : i < rl l;  right✝ : et l i % 4194304 = w✝;  c : tg (et l i) < n;  b : f (tg (et l i)) ≠ 0  ⊢ ∃ a, ∃ (_ : a < rl l) (_ : f (tg (et l a)) ≠ 0), tg (et l a) = tg (et l i) -/ exact ⟨i, a, b, rfl⟩
def Wid (l n : ℕ) := ∀ t, mat l t ≠ 0 → t < n
lemma wid (l) : Wid l NX := fun t h => by obtain ⟨_, i, a, rfl, _⟩ := mat_has h; /-> i : ℕ;  a : i < rl l;  right✝ : et l i % 4194304 = w✝;  h : mat l (tg (et l i)) ≠ 0  ⊢ tg (et l i) < 65536 -/ exact (ent_ok a).2.2
lemma Wid.sum {n} (h : Wid l n) (f : ℝ → ℕ → ℝ) (z : ∀ t, f 0 t = 0 := by simp) :
    ∑ i ∈ range (rl l), f (cf ((et l i) % CI)) (tg (et l i)) = ∑ t ∈ range n, f (mat l t) t := by
  rw [← row_sum l n _ fun t e => have e : mat l t ≠ 0 := (e <| · ▸ z t); ⟨fun _ => h t e, fun _ => mat_has e⟩]
  --> ⊢ … = ∑ i ∈ range (rl l), f (mat l (tg (et l i))) (tg (et l i))
  exact rsum_eq fun i a => by rw [Has.mat ⟨i, a, rfl, rfl⟩]
lemma Has.ok {k s} (h : Has (k * FW + s) t c) (e : s < FW) : (k < 16 ∨ 0 < Numerics.get ((8 + 4 * sj k) * FW + (k - fsl (sj k))) s) ∧ ∃ u, oke k s (sj k) t c u = 1 := by
  obtain ⟨i, h, rfl, rfl⟩ := h
  --> i : ℕ;  h : i < rl (k * 131072 + s)
  --> ⊢ … ∧ ∃ u, oke k s (sj k) (tg (et (k * 131072 + s)i)) (et (k * 131072 + s)i % 4194304) u = 1
  have ⟨a, b, _⟩ := row_lab h
  --> a : row (k * 131072 + s) ≠ 0;  b : lab (row (k * 131072 + s)) = k * 131072 + s
  --> right✝ : row (k * 131072 + s) < NR
  have := (okE (row_ok _)).2.resolve_left a
  --> this : okl (row (k * 131072 + s)) (lab (row (k * 131072 + s)) / 131072) (lab (row (k * 131072 + s)) % 131072) = 1
  rw [b, Nat.mul_add_mod_of_lt e, show (k * FW + s) / FW = k by om] at this
  --> this : okl (row (k * 131072 + s)) k s = 1
  have ⟨_, _, a, b⟩ := okE this
  --> left✝¹ : k < NL;  left✝ : sr k ≤ row (k * 131072 + s)
  --> a : k < 16 ∨ 0 < Numerics.get ((8 + 4 * sj k) * 131072 + (k - fsl (sj k))) s
  --> b : ∀ i < rl (k * 131072 + s), oke k s (sj k) (tg (et (k * 131072 + s)i)) (et (k * 131072 + s)i % 4194304) (ustart k s (tg (ent (st (row (k * 131072 + s))))) + i) = 1
  exact ⟨a, _, b i h⟩
lemma mat_shape {k s} (a : k < 7) (b : s < NX) (c : t < NX) : mat (k * FW + s) t = if shape k s t = 0 then 0 else cf (shape k s t - 1) := by
  have e {c} (h : Has (k * FW + s) t c) := (h.ok (by om)).2.elim fun _ h => (okE h).1.resolve_left a.not_ge
  --> e : ∀ {c : ℕ}, Has (k * 131072 + s) t c → shape k s t = c + 1
  split_ifs with z
  --> z : shape k s t = 0  ⊢ mat (k * 131072 + s) t = 0
  · by_contra h; have ⟨_, h⟩ := mat_has h; /-> h✝ : ¬mat (k * 131072 + s) t = 0;  h : Has (k * 131072 + s) t w✝  ⊢ False -/ simp [e h] at z
  --> z : ¬shape k s t = 0  ⊢ mat (k * 131072 + s) t = cf (shape k s t - 1)
  obtain ⟨u, x, rfl⟩ : ∃ u < if k < 2 then 1 else if k = 2 ∨ k = 4 then 512 else 128, cand k s u = t :=
    ⟨if k < 2 then 0 else if k = 2 ∨ k = 4 then t % 512 else t / 512, by unfold shape hf at z; unfold cand; clear e; grind⟩
  --> ⊢ mat (k * 131072 + s) (cand k s u) = cf (shape k s (cand k s u) - 1)
  have h := get_has ((F.1.2.1.2.2.2.2 s b k a u x).resolve_left z)
  --> h : Has (k * 131072 + s) (cand k s u) (Numerics.get (k * 131072 + s) (cand k s u) - 1)
  rw [e h, h.mat]; /-> ⊢ cf (Numerics.get (k * 131072 + s) (cand k s u) - 1) = cf (Numerics.get (k * 131072 + s) (cand k s u) - 1 + 1 - 1) -/ rfl

lemma chi_bd (h : J < 2) : 0 < chi J ∧ chi J ≤ NX := (F.1.2.2.2.2.1 J h).imp_right (·.1)
lemma st_ok {a} (h : J < 2) (k : a < chi J) : oka J a = 1 := (F.1.2.2.2.2.1 J h).2.2.2 a k
lemma mir_ok {a} (h : J < 2) (k : a < chi J) : mir J a < chi J ∧ mir J (mir J a) = a := (okE (st_ok h k)).2.imp_right (·.1)
lemma sj_fsl {a} (h : J < 2) (k : a < chi J) : sj (fsl J + a) = J ∧ 16 ≤ fsl J := by unfold sj FS1 fsl; /-> ⊢ (if 16 + J * chi 0 + a < 16 then (16 + J * chi 0 + a) / 12 else if 16 + J * chi 0 + a < 16 + 1 * chi 0 then 0 else 1) = J ∧ 16 ≤ 16 + J * chi 0 -/ interval_cases J <;> grind
structure Sy (J : ℕ) (L M : ℕ → ℕ) : Prop where
  h : ∀ a < chi J, ∀ b, mat (L a) b ≠ 0 → b < chi J ∧ mat (L b) a = mat (L a) b ∧ mat (M (mir J a)) (mir J b) = mat (L a) b
lemma sy_of {L M : ℕ → ℕ} (l m d) (e : ∀ a, L a = l + a * d ∧ M a = m + a * d) (h : ∀ a < chi J, ∀ b c, Has (L a) b c → oks J l m d a b c = 1) : Sy J L M := .mk fun a k b z => by
  --> ⊢ b < chi J ∧ mat (L b) a = mat (L a) b ∧ mat (M (mir J a)) (mir J b) = mat (L a) b
  have ⟨c, z⟩ := mat_has z
  --> c : ℕ;  z : Has (L a) b c
  have ⟨_, u, v, w⟩ := okE (h a k b c z)
  --> u : b < chi J;  v : Numerics.get (l + b * d) a = c + 1
  --> w : Numerics.get (m + mir J a * d) (mir J b) = c + 1
  have g {l t} (h : Numerics.get l t = c + 1) : mat l t = cf c := by rw [(get_has (by om)).mat, h]; /-> ⊢ cf (c + 1 - 1) = cf c -/ rfl
  rw [z.mat]; /-> ⊢ b < chi J ∧ mat (L b) a = cf c ∧ mat (M (mir J a)) (mir J b) = cf c -/ simp only [e, u, g v, g w, and_self]
abbrev lK (k J a : ℕ) := (k + 4 * J) * FW + a
abbrev lF (J s a : ℕ) := (fsl J + a) * FW + s
lemma syK (h : J < 2) (k) (e : k = 9 ∨ k = 10 := by simp) : Sy J (lK k J) (lK k J) := sy_of ((k + 4 * J) * FW) ((k + 4 * J) * FW) 1 (by simp) fun a l b c z => by
  --> ⊢ oks J ((k + 4 * J) * 131072) ((k + 4 * J) * 131072) 1 a b c = 1
  have ⟨_, _, z⟩ := z.ok (by have := chi_bd h; /-> this : 0 < chi J ∧ chi J ≤ 65536  ⊢ a < 131072 -/ om)
  --> left✝ : k + 4 * J < 16 ∨ 0 < Numerics.get ((8 + 4 * sj (k + 4 * J)) * 131072 + (k + 4 * J - fsl (sj (k + 4 * J)))) a
  --> z : oke (k + 4 * J) a (sj (k + 4 * J)) b c w✝ = 1
  rw [show sj _ = J by unfold sj; om] at z
  --> z : oke (k + 4 * J) a J b c w✝ = 1
  have := (okE z).2.2.1; /-> this : k + 4 * J < 9 + 4 * J ∨ 10 + 4 * J < k + 4 * J ∨ oks J ((k + 4 * J) * 131072) ((k + 4 * J) * 131072) 1 a b c = 1 -/ om
lemma Has.f {a s} (z : Has (lF J s a) t c) (h : J < 2) (k : a < chi J) (e : s < FW) : Has (lK 8 J a) s (2 * (256 + pc s)) ∧ s < NX ∧
    oks J (fsl J * FW + s) (fsl J * FW + rev s) FW a t c = 1 ∧ (t ≤ a → ∃ u, rst J ≤ u ∧ u < rst (J + 1) ∧ rkey u = (s * NX + a) * NX + t) := by
  have ⟨d, u, z⟩ := z.ok e
  --> d : fsl J + a < 16 ∨ 0 < Numerics.get ((8 + 4 * sj (fsl J + a)) * 131072 + (fsl J + a - fsl (sj (fsl J + a)))) s
  --> u : ℕ;  z : oke (fsl J + a) s (sj (fsl J + a)) t c u = 1
  have j := sj_fsl h k
  --> j : sj (fsl J + a) = J ∧ 16 ≤ fsl J
  replace z := (okE z).2.2.2.resolve_left (by om)
  --> z : s < 65536 ∧ oks (sj (fsl J + a)) (fsl (sj (fsl J + a)) * 131072 + s) (fsl (sj (fsl J + a)) * 131072 + rev s) 131072 (fsl J + a - fsl (sj (fsl J + a))) t c = 1 ∧ (fsl J + a - fsl (sj (fsl J + a)) < t ∨ rst (sj (fsl J + a)) ≤ u ∧ u < rst (sj (fsl J + a) + 1) ∧ rkey u = (s * 65536 + (fsl J + a - fsl (sj (fsl J + a)))) * 65536 + t)
  replace d := get_has (d.resolve_left (by om))
  --> d : Has … s (Numerics.get ((8 + 4 * sj (fsl J + a)) * 131072 + (fsl J + a - fsl (sj (fsl J + a)))) s - 1)
  rw [j.1, Nat.add_sub_cancel_left] at z d
  --> z : s < 65536 ∧ oks J (fsl J * 131072 + s) (fsl J * 131072 + rev s) 131072 a t c = 1 ∧ (a < t ∨ rst J ≤ u ∧ u < rst (J + 1) ∧ rkey u = (s * 65536 + a) * 65536 + t)
  --> d : Has ((8 + 4 * J) * 131072 + a) s (Numerics.get ((8 + 4 * J) * 131072 + a) s - 1)
  have ⟨_, _, y⟩ := d.ok (by have := chi_bd h; om)
  --> left✝ : 8 + 4 * J < 16 ∨ 0 < Numerics.get ((8 + 4 * sj (8 + 4 * J)) * 131072 + (8 + 4 * J - fsl (sj (8 + 4 * J)))) a
  --> y : oke (8 + 4 * J) a (sj (8 + 4 * J)) s (Numerics.get ((8 + 4 * J) * 131072 + a) s - 1) w✝ = 1
  exact ⟨(okE y).2.1.resolve_left (by unfold sj; om) ▸ d, z.1, z.2.1, fun h => ⟨u, z.2.2.resolve_left h.not_gt⟩⟩
lemma syF {s} (h : J < 2) (e : s < NX) : Sy J (lF J s) (lF J (rev s)) := sy_of (fsl J * FW + s) (fsl J * FW + rev s) FW (by unfold lF; om) fun a l b c z => (z.f h l (by om)).2.2.1
def mx (J : ℕ) (L : ℕ → ℕ) : Matrix (Fin (chi J)) (Fin (chi J)) ℝ := .of fun a b => mat (L a) b
lemma Sy.wid {L M a} (h : Sy J L M) (k : a < chi J) : Wid (L a) (chi J) := fun _ z => (h.h a k _ z).1
lemma Sy.symm {L M a b} (h : Sy J L M) (k : a < chi J) (l : b < chi J) : mat (L a) b = mat (L b) a := by have := h.h a k b; have := h.h b l a; /-> this✝ : mat (L a) b ≠ 0 → b < chi J ∧ mat (L b) a = mat (L a) b ∧ mat (M (mir J a)) (mir J b) = mat (L a) b;  this : mat (L b) a ≠ 0 → a < chi J ∧ mat (L a) b = mat (L b) a ∧ mat (M (mir J b)) (mir J a) = mat (L b) a -/ grind
lemma Sy.tr {L M} (h : Sy J L M) : (mx J L).transpose = mx J L := Matrix.ext fun a b => h.symm b.2 a.2

def TS (T c : ℕ → ℕ) (p n : ℕ) := ∀ i < n, Up 1 ((if i = 0 then 0 else fval (T (p + i))) + fval (c (p + i))) (fval (T (p + (i + 1))))
lemma TS.le {T c p n} (h : TS T c p n) (l : i < n) : ∑ j ∈ range (i + 1), fval (c (p + j)) ≤ fval (T (p + (i + 1))) := by
  induction i with grw [sum_range_succ, ← (h _ l).le]
  --> l : 0 < n
  --> ⊢ ∑ x ∈ range 0, fval (c (p + x)) + fval (c (p + 0)) ≤ (if 0 = 0 then 0 else fval (T (p + 0))) + fval (c (p + 0))
  | zero => simp
  --> ih : i < n → ∑ j ∈ range (i + 1), fval (c (p + j)) ≤ fval (T (p + (i + 1)));  l : i + 1 < n
  --> ⊢ ∑ x ∈ range (i + 1), fval (c (p + x)) + fval (c (p + (i + 1))) ≤ (if i + 1 = 0 then 0 else fval (T (p + (i + 1)))) + fval (c (p + (i + 1)))
  | succ i ih => simpa using ih (by om)
omit F in
lemma mono_on {f : ℕ → ℕ} {n} (h : ∀ i < n, f i ≤ f (i + 1)) (i j) (a : i ≤ j) : j ≤ n → f i ≤ f j := by
  induction j, a using Nat.le_induction with | base => simp | succ j _ ih => have := h j; om
lemma sr_le (h : t * FW ≤ l) (z : 0 < rl l) : sr t ≤ row l := by
  have ⟨a, _⟩ := row_lab z
  --> a : row l ≠ 0;  right✝ : lab (row l) = l ∧ row l < NR
  have ⟨a, b, _⟩ := okE ((okE (row_ok _)).2.resolve_left a)
  --> a : lab (row l) / 131072 < NL;  b : sr (lab (row l) / 131072) ≤ row l
  --> right✝ : (lab (row l) / 131072 < 16 ∨ 0 < Numerics.get ((8 + 4 * sj (lab (row l) / 131072)) * 131072 + (lab (row l) / 131072 - fsl (sj (lab (row l) / 131072)))) (lab (row l) % 131072)) ∧ ∀ i < rl l, oke (lab (row l) / 131072) (lab (row l) % 131072) (sj (lab (row l) / 131072)) (tg (et l i)) (et l i % 4194304) (ustart (lab (row l) / 131072) (lab (row l) % 131072) (tg (ent (st (row l)))) + i) = 1
  exact (mono_on F.1.2.1.2.2.2.1 t _ (by om) a.le).trans b
lemma Rows.spec (S : Rows) (h : S.sl * FW ≤ l) (b : ∀ i < rl l, fval (S.c (et l i)) ≤ 1.1 / 2 ^ 18) : let p := S.seg l / FW
    (S.seg l % FW = rl l ∧ p < 2 ^ 28 ∧ (0 < rl l → p + rl l = st (row l + 1) - S.p0)) ∧ TS S.sc.t (fun p => S.c (S.en p)) p (rl l) ∧
    (∀ i < rl l, ∃ j < rl l, S.en (p + i) = et l j) ∧ ∀ f : ℕ → ℝ, ∑ i ∈ range (rl l), f (S.en (p + i)) = ∑ i ∈ range (rl l), f (et l i) := by
  have n := rl_le l
  --> n : rl l ≤ 65536
  have e := ln.eq_1 (row l)
  --> e : rl l = st (row l + 1) - st (row l)
  have ⟨x, y⟩ : S.seg l % FW = rl l ∧ S.seg l / FW = st (row l) - S.p0 := by simp only [seg]; /-> ⊢ ((st (row l) - S.p0) * 131072 + (st (row l + 1) - st (row l))) % 131072 = rl l ∧ ((st (row l) - S.p0) * 131072 + (st (row l + 1) - st (row l))) / 131072 = st (row l) - S.p0 -/ om
  have s : st (row l) < 2 ^ 28 := by unfold st; /-> ⊢ rw (row l) % 268435456 < 2 ^ 28 -/ om
  simp only [x, y]; clear x y
  --> ⊢ (True ∧ st (row l) - S.p0 < 2 ^ 28 ∧ (0 < rl l → st (row l) - S.p0 + rl l = st (row l + 1) - S.p0)) ∧ TS S.sc.t (fun p => S.c (S.en p)) (st (row l) - S.p0) (rl l) ∧ (∀ i < rl l, ∃ j < rl l, S.en (st (row l) - S.p0 + i) = et l j) ∧ ∀ (f : ℕ → ℝ), ∑ x ∈ range (rl l), f (S.en (st (row l) - S.p0 + x)) = ∑ i ∈ range (rl l), f (et l i)
  obtain z | z := Nat.eq_zero_or_pos (rl l); simp [z, TS]; /-> z : rl l = 0  ⊢ st (row l) - S.p0 < 268435456 -/ om
  --> z : rl l > 0
  have a3 := (row_lab z).2.2
  --> a3 : row l < NR
  have m := mono_on (f := st) fun r h => (okE (okE (F.1.2.1.2.2.1 r h)).1).1
  --> m : ∀ (i j : ℕ), i ≤ j → j ≤ NR → st i ≤ st j
  have m2 : _ ≤ NE := m _ _ a3 le_rfl
  --> m2 : st (row l).succ ≤ NE
  obtain ⟨p, hp⟩ := Nat.exists_eq_add_of_le (show S.p0 ≤ st (row l) by rw [p0, r0]; /-> ⊢ st (sr S.sl) ≤ st (row l) -/ exact m _ _ (sr_le h z) a3.le)
  --> p : ℕ;  hp : st (row l) = S.p0 + p
  rw [show st (row l) - S.p0 = p by om]
  --> ⊢ (True ∧ p < 2 ^ 28 ∧ (0 < rl l → p + rl l = st (row l + 1) - S.p0)) ∧ TS S.sc.t (fun p => S.c (S.en p)) p (rl l) ∧ (∀ i < rl l, ∃ j < rl l, S.en (p + i) = et l j) ∧ ∀ (f : ℕ → ℝ), ∑ x ∈ range (rl l), f (S.en (p + x)) = ∑ i ∈ range (rl l), f (et l i)
  have o (i h) := ((okE (okE (row_ok l)).1).2 i h).2.2.2.2 (S.od % 3) (by om)
  --> o : ∀ i < rl l, f18 (uof (st (row l) + i)) (S.od % 3) < rl l ∧ (i = 0 ∨ urank (st (row l)) (S.od % 3) (f18 (uof (st (row l) + i)) (S.od % 3)) < urank (st (row l)) (S.od % 3) (f18 (uof (st (row l) + (i - 1))) (S.od % 3)))
  have k (i) (h : i < rl l) : oen (S.e0 + (p + i)) = (et l (f18 (uof (st (row l) + i)) (S.od % 3))) * 2 + if i = 0 then 1 else 0 := by
    have : st (row l) + i < NE := by om
    rw [show S.e0 + (p + i) = st (row l) + i + S.od % 3 * NE by rw [e0]; /-> ⊢ S.od % 3 * NE + S.p0 + (p + i) = st (row l) + i + S.od % 3 * NE -/ om]
    --> ⊢ oen (st (row l) + i + S.od % 3 * NE) = …
    simp [oen, Nat.add_mul_div_right _ _ (Nat.zero_lt_of_lt this), Nat.mod_eq_of_lt this, Nat.div_eq_of_lt this, ent_ok h]
  have u (i) (h : i < rl l) : S.en (p + i) = et l (f18 (uof (st (row l) + i)) (S.od % 3)) := by rw [en, k i h]; /-> ⊢ (… * 2 + if i = 0 then 1 else 0) / 2 = et l(f18 (uof (st (row l) + i)) (S.od % 3)) -/ om
  have t (i) (h : i < rl l) : S.sc.t (p + (i + 1)) = if i = 0 then S.c (S.en (p + i)) else fadd (S.sc.t (p + i)) (S.c (S.en (p + i))) := by
    simp only [← add_assoc p, Scan.succ, sc_f, f, en]; /-> ⊢ (if oen (S.e0 + (p + i)) % 2 = 1 then S.c (oen (S.e0 + (p + i)) / 2) else fadd (S.sc.t (p + i)) (S.c (oen (S.e0 + (p + i)) / 2))) = if i = 0 then S.c (oen (S.e0 + (p + i)) / 2) else fadd (S.sc.t (p + i)) (S.c (oen (S.e0 + (p + i)) / 2)) -/ exact if_congr (by rw [k i h]; om) rfl rfl
  refine ⟨⟨trivial, by om⟩, fun i h => ?_, fun i h => ⟨_, (o i h).1, u i h⟩, fun f => ?_⟩
  --> i : ℕ;  h : i < rl l
  --> ⊢ Up 1 ((if i = 0 then 0 else fval (S.sc.t (p + i))) + fval ((fun p => S.c (S.en p)) (p + i))) (fval (S.sc.t (p + (i + 1))))
  · have c (j) (e : j ≤ i) := u j (e.trans_lt h) ▸ b _ (o j (e.trans_lt h)).1
    --> c : ∀ j ≤ i, fval (S.c (S.en (p + j))) ≤ 1.1 / 2 ^ 18
    have v := fsum_up (T := fun i => S.sc.t (p + (i + 1))) (by om) ((t 0 z).trans (if_pos rfl)) (fun j _ => (t _ (by om)).trans (if_neg (by simp))) c
    --> v : Up i (∑ i ∈ range (i + 1), fval (S.c (S.en (p + i)))) (fval (S.sc.t (p + (i + 1))))
    have w := v.lin (by om)
    --> w : fval (S.sc.t (p + (i + 1))) ≤ (1 + 1.01 * ↑i / 2 ^ 54) * ∑ i ∈ range (i + 1), fval (S.c (S.en (p + i)))
    grw [sum_le_sum fun j h => c j (mem_range_succ_iff.1 h), sum_const, card_range, nsmul_eq_mul] at w
    --> w : fval (S.sc.t (p + (i + 1))) ≤ (1 + 1.01 * ↑i / 2 ^ 54) * (↑i.succ * (1.1 / 2 ^ 18))
    rw [t i h] at w ⊢; split_ifs at w ⊢
    --> h✝ : i = 0;  w : fval (S.c (S.en (p + i))) ≤ (1 + 1.01 * ↑i / 2 ^ 54) * (↑i.succ * (1.1 / 2 ^ 18))
    --> ⊢ Up 1 (0 + fval ((fun p => S.c (S.en p)) (p + i))) (fval (S.c (S.en (p + i))))
    · exact (Up.rfl (fval_pos _)).as (by simp) (by simp)
    --> h✝ : ¬i = 0
    --> w : fval (fadd (S.sc.t (p + i)) (S.c (S.en (p + i)))) ≤ (1 + 1.01 * ↑i / 2 ^ 54) * (↑i.succ * (1.1 / 2 ^ 18))
    --> ⊢ Up 1 (fval (S.sc.t (p + i)) + …) (fval (fadd (S.sc.t (p + i)) (S.c (S.en (p + i)))))
    refine (fadd_up ..).resolve_right fun e => ?_
    --> e : fadd (S.sc.t (p + i)) ((fun p => S.c (S.en p)) (p + i)) = 0 ∧ 0.9 < fval (S.sc.t (p + i)) + fval ((fun p => S.c (S.en p)) (p + i))
    --> ⊢ False
    grw [e.1, Nat.cast_succ, h.le, n, h.le, n] at w; /-> w : fval 0 ≤ (1 + 1.01 * ↑65536 / 2 ^ 54) * ((↑65536 + 1) * (1.1 / 2 ^ 18)) -/ norm_num at w
  --> f : ℕ → ℝ
  · rw [← sum_perm (fun i h => (o i h).1) (-urank (st (row l)) (S.od % 3) ·) (fun i h => by simpa using (o _ h).2) fun i => f (et l i)]
    --> ⊢ ∑ x ∈ range (rl l), f (S.en (p + x)) = ∑ i ∈ range (rl l), f (et l(f18 (uof (st (row l) + i)) (S.od % 3)))
    exact rsum_eq fun i h => by rw [u i h]

lemma pd9_ok {s} (h : s < 512) : 0 < nsb s ∧ (∀ j < nsb s, pd9 (s * 512 + j) ≤ s) ∧ ∀ t < 512, ∑ j ∈ range (nsb s), (if pd9 (s * 512 + j) = t then 1 else 0) = sb9 t s := by
  have k := F.1.2.2.1.2.2.2.2.2.2.1 s h
  --> k : ∀ t < 512, (∑ j ∈ range (nsb s), if pd9 (s * 512 + j) = t then 1 else 0) = sb9 t s ∧ (nsb s ≤ t ∨ pd9 (s * 512 + t) ≤ s) ∧ nsb s ≤ 512
  exact ⟨by simp [nsb], fun j l => (k j (l.trans_le (k s h).2.2)).2.1.resolve_left l.not_ge, fun t h => (k t h).1⟩
omit F in
lemma sum_grid {M} [AddCommMonoid M] (m n) (f : ℕ → ℕ → M) : ∑ k ∈ range (m * n), f (k / m) (k % m) = ∑ i ∈ range n, ∑ j ∈ range m, f i j := by
  induction n with
  | zero => simp
  | succ n ih =>
    rw [mul_add_one, sum_range_add, ih, sum_range_succ]
    exact congrArg _ (rsum_eq fun j h => by simp [Nat.mul_add_div (Nat.zero_lt_of_lt h), Nat.mod_eq_of_lt h, Nat.div_eq_of_lt h])
lemma pdep_ok {s} (h : s < FW) : (∀ j < nsb s, pdep s j ≤ s) ∧ ∀ n, s < n → n ≤ FW → ∀ f : ℕ → ℝ, ∑ j ∈ range (nsb s), f (pdep s j) = ∑ t ∈ range n, sbs t s * f t := by
  have ⟨a0, a1, a2⟩ := pd9_ok (s := s % 512) (by om)
  --> a0 : 0 < nsb (s % 512);  a1 : ∀ j < nsb (s % 512), pd9 (s % 512 * 512 + j) ≤ s % 512
  --> a2 : ∀ t < 512, (∑ j ∈ range (nsb (s % 512)), if pd9 (s % 512 * 512 + j) = t then 1 else 0) = sb9 t (s % 512)
  have ⟨_, b1, b2⟩ := pd9_ok (s := s / 512) (by om)
  --> left✝ : 0 < nsb (s / 512);  b1 : ∀ j < nsb (s / 512), pd9 (s / 512 * 512 + j) ≤ s / 512
  --> b2 : ∀ t < 512, (∑ j ∈ range (nsb (s / 512)), if pd9 (s / 512 * 512 + j) = t then 1 else 0) = sb9 t (s / 512)
  have e : nsb s = nsb (s % 512) * nsb (s / 512) := by simp [nsb, show s / 512 / 512 = 0 by om, show s / 512 % 512 = s / 512 by om, show pc 0 = 0 by simp [pc]]
  have a (j) := a1 _ (Nat.mod_lt j a0)
  --> a : ∀ (j : ℕ), pd9 (s % 512 * 512 + j % nsb (s % 512)) ≤ s % 512
  have l (j) (h : j < nsb s) : pdep s j ≤ s := by have := a j; have := b1 _ (Nat.div_lt_of_lt_mul (e ▸ h)); simp only [pdep]; /-> this✝ : pd9 (s % 512 * 512 + j % nsb (s % 512)) ≤ s % 512;  this : pd9 (s / 512 * 512 + j / nsb (s % 512)) ≤ s / 512  ⊢ pd9 (s % 512 * 512 + j % nsb (s % 512)) + 512 * pd9 (s / 512 * 512 + j / nsb (s % 512)) ≤ s -/ om
  refine ⟨l, fun n x y f => ?_⟩
  --> n : ℕ;  x : s < n;  y : n ≤ 131072;  f : ℕ → ℝ
  trans ∑ j ∈ range (nsb s), ∑ t ∈ range n, (if pdep s j = t then 1 else 0 : ℕ) * f t
  --> ⊢ ∑ j ∈ range (nsb s), f (pdep s j) = ∑ j ∈ range (nsb s), ∑ t ∈ range n, ↑(if pdep s j = t then 1 else 0) * f t
  · exact rsum_eq fun j h => by simp [(l j h).trans_lt x]
  --> ⊢ ∑ j ∈ range (nsb s), ∑ t ∈ range n, ↑(if pdep s j = t then 1 else 0) * f t = ∑ t ∈ range n, ↑(sbs t s) * f t
  rw [sum_comm]; refine rsum_eq fun t h => ?_
  --> t : ℕ;  h : t < n  ⊢ ∑ x ∈ range (nsb s), ↑(if pdep s x = t then 1 else 0) * f t = ↑(sbs t s) * f t
  rw [← sum_mul, ← Nat.cast_sum, sbs, ← a2 _ (by om), ← b2 _ (by om), sum_mul_sum, sum_comm, ← sum_grid, e]
  --> ⊢ ↑(∑ x ∈ range (nsb (s % 512) * nsb (s / 512)), if pdep s x = t then 1 else 0) * f t = ↑(∑ k ∈ range (nsb (s % 512) * nsb (s / 512)), (if pd9 (s % 512 * 512 + k % nsb (s % 512)) = t % 512 then 1 else 0) * if pd9 (s / 512 * 512 + k / nsb (s % 512)) = t / 512 then 1 else 0) * f t
  congr! 3 with j; have := a j; clear * - this; /-> j : ℕ;  this : pd9 (s % 512 * 512 + j % nsb (s % 512)) ≤ s % 512  ⊢ (if pdep s j = t then 1 else 0) = (if pd9 (s % 512 * 512 + j % nsb (s % 512)) = t % 512 then 1 else 0) * if pd9 (s / 512 * 512 + j / nsb (s % 512)) = t / 512 then 1 else 0 -/ grind [pdep]

end G
end
end

section -- T.Azuma


noncomputable section
namespace G
open Finset MeasureTheory ProbabilityTheory BigOperators

variable {K N : ℕ} [NeZero K]
def Fair (K : ℕ) (f : ℕ → ℝ) := ∑ u ∈ range K, Real.exp (f u) ≤ K
lemma fair {g : ℕ → ℝ} (c w m l : ℝ) (h : ∀ u < K, |g u - c| ≤ w / 2) (e : ∑ u ∈ range K, g u = m) : Fair K fun u => l * (m / K - g u) - l ^ 2 * w ^ 2 / 8 := by
  have := (hasSubgaussianMGF_of_mem_Icc (μ := (PMF.uniformOfFintype (Fin K)).toMeasure) (X := (g ·)) (a := c - w / 2) (b := c + w / 2) .of_discrete
    (.of_forall fun u => by have := abs_le.1 (h u u.2); constructor <;> linarith)).mgf_le (-l)
  --> this : mgf (fun ω => g ↑ω - ∫ (x : Fin K), g ↑x ∂(PMF.uniformOfFintype (Fin K)).toMeasure) (PMF.uniformOfFintype (Fin K)).toMeasure (-l) ≤ Real.exp (↑((‖c + w / 2 - (c - w / 2)‖₊ / 2) ^ 2) * (-l) ^ 2 / 2)
  have k := NeZero.pos K
  --> k : 0 < K
  simp [mgf, PMF.integral_eq_sum, inv_mul_eq_div, ← sum_div, ← sum_range g, e, div_pow] at this
  --> this : (∑ x, Real.exp (-(l * (g ↑x - m / ↑K)))) / ↑K ≤ Real.exp (w ^ 2 / 2 ^ 2 * l ^ 2 / 2)
  simp only [Fair, Real.exp_sub, ← sum_div, sum_range]
  --> ⊢ (∑ i, Real.exp (l * (m / ↑K - g ↑i))) / Real.exp (l ^ 2 * w ^ 2 / 8) ≤ ↑K
  rw [div_le_comm₀ (by positivity) (by positivity)]; ring_nf at this ⊢; /-> this : (↑K)⁻¹ * ∑ x, Real.exp (-(l * g ↑x) + l * m * (↑K)⁻¹) ≤ Real.exp (l ^ 2 * w ^ 2 * (1 / 8))  ⊢ (↑K)⁻¹ * ∑ x, Real.exp (l * m * (↑K)⁻¹ - l * g ↑x) ≤ Real.exp (l ^ 2 * w ^ 2 * (1 / 8)) -/ simpa only [neg_add_eq_sub] using this
lemma hermite (z) : ∑ u ∈ range K, (z + u) / K = z := by
  induction z with
  --> ⊢ ∑ u ∈ range K, (0 + u) / K = 0
  | zero => simp +contextual
  | succ z ih =>
    --> ih : ∑ u ∈ range K, (z + u) / K = z  ⊢ ∑ u ∈ range K, (z + 1 + u) / K = z + 1
    have := sum_range_succ' (fun u => (z + u) / K) K
    --> this : ∑ k ∈ range (K + 1), (z + k) / K = ∑ k ∈ range K, (z + (k + 1)) / K + (z + 0) / K
    rw [sum_range_succ, ih, Nat.add_div_right _ (NeZero.pos K)] at this
    --> this : z + (z / K + 1) = ∑ k ∈ range K, (z + (k + 1)) / K + (z + 0) / K
    simp only [add_assoc, add_comm 1, add_zero] at this ⊢; /-> this : z + (z / K + 1) = ∑ k ∈ range K, (z + (k + 1)) / K + z / K  ⊢ ∑ x ∈ range K, (z + (x + 1)) / K = z + 1 -/ omega
def Mg (K N : ℕ) (X : (ℕ → ℕ) → ℝ) := ∃ n ≤ N, ∃ f : ℕ → ℕ → ℝ, (∀ t < n, Fair K (f t)) ∧ ∀ r, (∀ t, r t < K) → X r ≤ ∑ t ∈ range n, f t (r t)
lemma Mg.le [NeZero N] {X} (h : Mg K N X) : 𝔼 b : Fin N → Fin K, Real.exp (X fun i => b (Fin.ofNat _ i)) ≤ 1 := by
  obtain ⟨n, l, f, a, b⟩ := h
  --> n : ℕ;  l : n ≤ N;  f : ℕ → ℕ → ℝ;  a : ∀ t < n, Fair K (f t)
  --> b : ∀ (r : ℕ → ℕ), (∀ (t : ℕ), r t < K) → X r ≤ ∑ t ∈ range n, f t (r t)
  trans ∏ t : Fin N, 𝔼 u : Fin K, Real.exp (if t < n then f t u else 0)
  --> ⊢ 𝔼 b, Real.exp (X fun i => ↑(b (Fin.ofNat N i))) ≤ ∏ t, 𝔼 u, Real.exp (if ↑t < n then f ↑t ↑u else 0)
  · simp only [Fintype.expect_eq_sum_div_card, prod_div_distrib, Fintype.prod_sum, ← Real.exp_sum]; simp
    --> ⊢ (∑ x, Real.exp (X fun i => ↑(x ↑i))) / ↑K ^ N ≤ (∑ x, Real.exp (∑ x_1, if ↑x_1 < n then f ↑x_1 ↑(x x_1) else 0)) / ↑K ^ N
    gcongr with r; grw [b _ (by simp)]
    --> r : Fin N → Fin K;  a✝ : r ∈ univ
    --> ⊢ ∑ t ∈ range n, f t ↑(r ↑t) ≤ ∑ x, if ↑x < n then f ↑x ↑(r x) else 0
    obtain ⟨k, rfl⟩ := Nat.exists_eq_add_of_le l
    --> k : ℕ;  l : n ≤ n + k;  r : Fin (n + k) → Fin K
    simp [Fin.sum_univ_add, sum_range, fun i : Fin n => Fin.natCast_eq_mk (i.2.trans_le l)]; /-> ⊢ ∑ x, f ↑x ↑(r ⟨↑x, ⋯⟩) ≤ ∑ x, f ↑x ↑(r (Fin.castAdd k x)) -/ rfl
  --> ⊢ ∏ t, 𝔼 u, Real.exp (if ↑t < n then f ↑t ↑u else 0) ≤ 1
  refine prod_le_one (fun _ _ => by positivity) fun t _ => ?_
  --> t : Fin N;  x✝ : t ∈ univ
  split_ifs with h; swap; /-> h : ¬↑t < n  ⊢ 𝔼 i, Real.exp 0 ≤ 1 -/ simp
  --> h : ↑t < n  ⊢ 𝔼 i, Real.exp (f ↑t ↑i) ≤ 1
  rw [Fintype.expect_eq_sum_div_card]; /-> ⊢ (∑ i, Real.exp (f ↑t ↑i)) / ↑(Fintype.card (Fin K)) ≤ 1 -/ exact div_le_one_of_le₀ (by simpa [Fair, sum_range] using a t h) (by simp)

lemma azuma0 {I B} [Fintype I] [DecidableEq I] [Fintype B] [Nonempty B] (s : Finset I) (ρ : I → ℕ) (X : I → (I → B) → B → ℝ)
    (h : ∀ i ∈ s, ∀ ω, 𝔼 b, Real.exp (X i ω b) ≤ 1) (e : ∀ i j ω b, ρ j ≤ ρ i → X i (Function.update ω j b) = X i ω) :
    𝔼 ω, Real.exp (∑ i ∈ s, X i ω (ω i)) ≤ 1 := by
  induction s using induction_on_min_value ρ with
  --> h : ∀ i ∈ ∅, ∀ (ω : I → B), 𝔼 b, Real.exp (X i ω b) ≤ 1  ⊢ 𝔼 ω, Real.exp (∑ i ∈ ∅, X i ω (ω i)) ≤ 1
  | empty => simp
  | insert j s n l ih =>
    --> j : I;  n : j ∉ s;  l : ∀ x ∈ s, ρ j ≤ ρ x
    --> ih : (∀ i ∈ s, ∀ (ω : I → B), 𝔼 b, Real.exp (X i ω b) ≤ 1) → 𝔼 ω, Real.exp (∑ i ∈ s, X i ω (ω i)) ≤ 1
    --> h : ∀ i ∈ insert j s, ∀ (ω : I → B), 𝔼 b, Real.exp (X i ω b) ≤ 1
    --> ⊢ 𝔼 ω, Real.exp (∑ i ∈ insert j s, X i ω (ω i)) ≤ 1
    have := Fintype.expect_bijective (fun p : (I → B) × B => (Function.update p.1 j p.2, p.1 j)) (Function.Involutive.bijective fun _ => by simp) _
      (fun p => Real.exp (∑ i ∈ insert j s, X i p.1 (p.1 i))) fun _ => rfl
    --> this : 𝔼 i, Real.exp (∑ i_1 ∈ insert j s, X i_1 (Function.update i.1 j i.2, i.1 j).1 ((Function.update i.1 j i.2, i.1 j).1 i_1)) = 𝔼 i, Real.exp (∑ i_1 ∈ insert j s, X i_1 i.1 (i.1 i_1))
    simp only [← univ_product_univ, expect_product, Fintype.expect_const] at this
    --> this : 𝔼 i, 𝔼 i_1, Real.exp (∑ x ∈ insert j s, X x (Function.update i j i_1) (Function.update i j i_1 x)) = 𝔼 i, Real.exp (∑ x ∈ insert j s, X x i (i x))
    grw [← this, ← ih fun i k => h i (by simp [k])]; gcongr with ω
    --> ω : I → B;  a✝ : ω ∈ univ
    --> ⊢ 𝔼 i, Real.exp (∑ x ∈ insert j s, X x (Function.update ω j i) (Function.update ω j i x)) ≤ Real.exp (∑ i ∈ s, X i ω (ω i))
    have k (b) : ∑ i ∈ s, X i (Function.update ω j b) (Function.update ω j b i) = ∑ i ∈ s, X i ω (ω i) :=
      sum_congr rfl fun i k => by rw [e _ _ _ _ (l i k), Function.update_of_ne (by grind)]
    simp [n, k, e, Real.exp_add, ← expect_mul, Real.exp_pos, h j]

/-- Block `i` of `N` random numbers is used after the blocks `j` with `j % 16 > i % 16`. -/
theorem azuma [NeZero N] (M) [NeZero M] (s : Finset ℕ) (l : ∀ i ∈ s, i < M) (X : ℕ → (ℕ → ℕ → ℕ) → (ℕ → ℕ) → ℝ) (h : ∀ i ∈ s, ∀ ω, Mg K N (X i ω))
    (e : ∀ i ω υ, (∀ j, i % 16 < j % M % 16 → ω j = υ j) → i < M → X i ω = X i υ) {P : Chance.Draw → Prop} (p : 1 / 10 ^ 9 < Chance.law.real {d | P d}) :
    ∃ d, P d ∧ let ω (j i : ℕ) := Chance.randint d ((j * N + i % N) % (M * N)) K; ∑ i ∈ s, X i ω (ω i) ≤ 21 := by
  let v (ω : Fin M → Fin N → Fin K) (j i : ℕ) : ℕ := ω (Fin.ofNat _ j) (Fin.ofNat _ i)
  have a := azuma0 (s.attachFin l) (· % 16) (fun i ω b => X i (v ω) fun i => b (Fin.ofNat _ i)) (fun i k ω => (h i (by simpa using k) _).le) fun i j ω b k => by
    --> i j : Fin M;  ω : Fin M → Fin N → Fin K;  b : Fin N → Fin K;  k : ↑j % 16 ≤ ↑i % 16
    --> ⊢ (fun b_1 => X (↑i) (v (Function.update ω j b)) fun i => ↑(b_1 (Fin.ofNat N i))) = fun b => X (↑i) (v ω) fun i => ↑(b (Fin.ofNat N i))
    rw [e i _ (v ω) (fun t h => ?_) i.2]
    --> t : ℕ;  h : ↑i % 16 < t % M % 16  ⊢ v (Function.update ω j b) t = v ω t
    simp only [v, Function.update_of_ne (show Fin.ofNat M t ≠ j by rintro rfl; /-> k : ↑(Fin.ofNat M t) % 16 ≤ ↑i % 16  ⊢ False -/ exact h.not_ge k)]
  --> a : 𝔼 ω, Real.exp (∑ i ∈ s.attachFin l, X (↑i) (v ω) fun i_1 => ↑(ω i (Fin.ofNat N i_1))) ≤ 1
  let Y (ω) := ∑ i ∈ s, X i (v ω) (v ω i)
  replace a : 𝔼 ω, Real.exp (Y ω) ≤ 1 := by
    convert a using 3; simp only [Y]; nth_rw 1 [← map_valEmbedding_attachFin l, sum_map]; /-> i✝ : Fin M → Fin N → Fin K;  a✝ : i✝ ∈ univ  ⊢ ∑ x ∈ s.attachFin l, X (Fin.valEmbedding x) (v i✝) (v i✝ (Fin.valEmbedding x)) = ∑ i ∈ s.attachFin l, X (↑i) (v i✝) fun i_1 => ↑(i✝ i (Fin.ofNat N i_1)) -/ simp [v]
  let A (ω : Fin M → Fin N → Fin K) := ⋂ p : Fin M × Fin N, (Chance.randint · (finProdFinEquiv p) K) ⁻¹' {(ω p.1 p.2).1}
  have q (ω) : Chance.law.real (A ω) = 1 / Fintype.card (Fin M → Fin N → Fin K) := by
    have i := (Chance.indep_uniform.precomp (Fin.val_injective.comp (@finProdFinEquiv M N).injective)).comp (fun _ u => ⌊K * u⌋₊ % K)
      fun _ => (measurable_from_nat (f := … (left out)
    rw [measureReal_def, show Chance.law (A ω) = _ from i.meas_iInter fun p => ⟨_, measurableSet_singleton _, rfl⟩, ENNReal.toReal_prod]
    --> ⊢ ∏ i, (Chance.law ((fun x => Chance.randint x (↑(finProdFinEquiv i)) K) ⁻¹' {↑(ω i.1 i.2)})).toReal = …
    exact (prod_congr rfl fun p _ => Chance.law_randint _ (ω ..).2).trans (by simp [pow_mul'])
  contrapose! p
  --> p : ∀ (d : Chance.Draw), P d → ¬have ω := fun j i => Chance.randint d ((j * N + i % N) % (M * N)) K; ∑ i ∈ s, X i ω (ω i) ≤ 21
  --> ⊢ Chance.law.real {d | P d} ≤ 1 / 10 ^ 9
  calc _ ≤ Chance.law.real (⋃ ω ∈ univ.filter (21 ≤ Y ·), A ω) := measureReal_mono (fun d h => Set.mem_iUnion₂.2
        ⟨fun j i => ⟨_, Chance.randint_lt d (finProdFinEquiv (j, i)) (NeZero.pos K)⟩, ?_, by simp [A]⟩) (by simp)
    _ ≤ (𝔼 ω, Real.exp (Y ω)) / Real.exp 21 := by
      grw [measureReal_biUnion_finset_le, sum_filter, Fintype.expect_eq_sum_div_card, div_right_comm, sum_div, sum_div]
      --> ⊢ (∑ a, if 21 ≤ Y a then Chance.law.real (A a) else 0) ≤ ∑ i, Real.exp (Y i) / Real.exp 21 / ↑(Fintype.card (Fin M → Fin N → Fin K))
      gcongr; split_ifs with h; swap; /-> a : Fin M → Fin N → Fin K;  a✝ : a ∈ univ;  h : ¬21 ≤ Y a  ⊢ 0 ≤ Real.exp (Y a) / Real.exp 21 / ↑(Fintype.card (Fin M → Fin N → Fin K)) -/ positivity
      --> a : Fin M → Fin N → Fin K;  a✝ : a ∈ univ;  h : 21 ≤ Y a
      --> ⊢ Chance.law.real (A a) ≤ Real.exp (Y a) / Real.exp 21 / ↑(Fintype.card (Fin M → Fin N → Fin K))
      grw [q, ← h]; /-> ⊢ 1 / … ≤ Real.exp 21 / Real.exp 21 / ↑(Fintype.card (Fin M → Fin N → Fin K)) -/ simp
    _ ≤ _ := by grw [a, ← Nat.cast_ofNat (n := 21), ← Real.exp_one_pow, ← Real.exp_one_gt_d9]; /-> ⊢ 1 / 2.7182818283 ^ OfNat.ofNat 21 ≤ 1 / 10 ^ 9 -/ norm_num
  --> d : Chance.Draw;  h : d ∈ {d | P d}
  --> ⊢ (fun j i => ⟨Chance.randint d (↑(finProdFinEquiv (j, i))) K, ⋯⟩) ∈ {x | 21 ≤ Y x}
  have k (j i) : (j * N + i % N) % (M * N) = i % N + N * (j % M) := by
    simp [mul_comm _ N, Nat.mod_mul, Nat.mul_add_div (NeZero.pos N)]
  simpa [Y, v, k] using le_of_not_ge (p d h)

end G
end
end

section -- A.Step


noncomputable section
set_option maxHeartbeats 400000
namespace G
open Finset Numerics

def lv (n : ℕ) (key x : ℕ → ℕ) (φ : ℕ → ℝ) : ℝ := ∑ i ∈ range n, (-1) ^ key i * (x i / 2 : ℕ) * φ (key i / 2)
lemma Heads.le (S : Heads) (e l u) : S.out e l u ≤ l := by rw [out]; /-> ⊢ (if l = 0 ∨ u < S.T e then 0 else if l = 1 ∨ u < S.T (e - 1) + 18014398509481984 then 1 else min l (S.fi.out e u 1 (if 5 < l ∧ S.sm e u 5 = 1 then 4 else l - 1) + 1)) ≤ l -/ om
@[simp] lemma sg_mod (x : ℕ) : (-1 : ℝ) ^ (x % 2) = (-1) ^ x := (neg_one_pow_eq_pow_mod_two x).symm
lemma Cyc.lin {n key ptr} (h : Cyc n key ptr) {t v : ℕ → ℝ} (e : ∀ i, t i = (if ptr i < i then t (ptr i) else 0) + v i) (φ : ℕ → ℝ) :
    ∑ i ∈ range n, (if i ≤ ptr i then t (ptr i) * φ (key i) else 0) = ∑ i ∈ range n, v i * φ (key i) := by
  have b (i) (l : i < n) := Nat.lt_succ_of_le (le_sup (f := key) (mem_range.2 l))
  --> b : ∀ i < n, key i < ((range n).sup key).succ
  have := h.sum (fun k => (∑ j ∈ range n, if key j = k then v j else 0) * φ k) b fun k z => by rw [rsum_eq fun i l => if_neg (z i l)]; /-> k : ℕ;  z : ∀ i < n, key i ≠ k  ⊢ (∑ i ∈ range n, 0) * φ k = 0 -/ simp
  --> this : (∑ i ∈ range n, if i ≤ ptr i then (∑ j ∈ range n, if key j = key i then v j else 0) * φ (key i) else 0) = ∑ k ∈ range ((range n).sup key).succ, (∑ j ∈ range n, if key j = k then v j else 0) * φ k
  refine (rsum_eq fun i l => ite_congr rfl (by rw [h.acc e l ·]) fun _ => rfl).trans (this.trans ?_)
  --> ⊢ ∑ k ∈ range ((range n).sup key).succ, (∑ j ∈ range n, if key j = k then v j else 0) * φ k = ∑ i ∈ range n, v i * φ (key i)
  simp only [sum_mul]; rw [sum_comm]; /-> ⊢ ∑ y ∈ range n, ∑ x ∈ range ((range n).sup key).succ, (if key y = x then v y else 0) * φ x = ∑ i ∈ range n, v i * φ (key i) -/ exact rsum_eq fun i l => by simp [b i l]

def Wt (U : ℕ → ℝ) := (∀ g, 0 ≤ U g) ∧ U 0 = 1 ∧ ∑ g ∈ range 64, U (g + 1) ≤ 1
def cq (U : ℕ → ℝ) (x : ℕ) : ℝ := (x / 64 : ℕ) * U (x % 64)
def Spread (n K : ℕ) (h t : ℕ → ℕ) (Q : ℕ → ℝ) (v : ℕ) := (∀ j, 0 ≤ Q j) ∧ ∃ ρ : ℕ → ℝ, (∀ k, 0 ≤ ρ k ∧ ∀ j < n, t j / CELL ≤ k → k ≤ t (j + 1) / CELL → Q j ≤ ρ k) ∧
  ∑ j ∈ range n, h j * Q j + 4 * ∑ k ∈ range K, ρ k ≤ v
lemma Var.spec (S : Var) {U} (u : Wt U) (t : Monotone S.t) (m : S.m ≤ 64) (c : ∀ j, S.c j % 64 ≤ S.m) (K) : Spread S.n K S.h S.t (cq U <| S.c ·) S.out := by
  have p (x) : 0 ≤ cq U x := mul_nonneg (by simp) (u.1 _)
  obtain ⟨I, e⟩ : ∃ I : ℕ → Finset ℕ, ∀ j, I j = Ico (S.t j / CELL + if 0 < j ∧ S.c (j - 1) = S.c j then 1 else 0) (S.t (j + 1) / CELL + 1) := ⟨_, fun _ => rfl⟩
  have z (k j) : 0 ≤ if k ∈ I j then cq U (S.c j) else 0 := ite_nonneg (p _) le_rfl
  refine ⟨fun _ => p _, fun k => ∑ j ∈ range S.n, if k ∈ I j then cq U (S.c j) else 0, fun k => ⟨sum_nonneg fun _ _ => z .., fun j => ?_⟩, ?_⟩
  --> k j : ℕ
  --> ⊢ j < S.n → S.t j / 1099511627776 ≤ k → k ≤ S.t (j + 1) / 1099511627776 → (fun x => cq U (S.c x)) j ≤ (fun k => ∑ j ∈ range S.n, if k ∈ I j then cq U (S.c j) else 0) k
  · induction j using Nat.strong_induction_on with | _ j ih
    --> ih : ∀ m < j, m < S.n → S.t m / 1099511627776 ≤ k → k ≤ S.t (m + 1) / 1099511627776 → (fun x => cq U (S.c x)) m ≤ (fun k => ∑ j ∈ range S.n, if k ∈ I j then cq U (S.c j) else 0) k
    intro l a b; by_cases d : k ∈ I j; /-> l : j < S.n;  a : S.t j / 1099511627776 ≤ k;  b : k ≤ S.t (j + 1) / 1099511627776;  d : k ∈ I j -/ exact (if_pos d).ge.trans (single_le_sum (fun j _ => z k j) (mem_range.2 l))
    --> l : j < S.n;  a : S.t j / 1099511627776 ≤ k;  b : k ≤ S.t (j + 1) / 1099511627776;  d : k ∉ I j
    rw [e, mem_Ico] at d; split_ifs at d with s; swap; /-> s : ¬(0 < j ∧ S.c (j - 1) = S.c j);  d : ¬(S.t j / 1099511627776 + 0 ≤ k ∧ k < S.t (j + 1) / 1099511627776 + 1) -/ om
    --> s : 0 < j ∧ S.c (j - 1) = S.c j
    --> d : ¬(S.t j / 1099511627776 + 1 ≤ k ∧ k < S.t (j + 1) / 1099511627776 + 1)
    obtain _ | j := j; simp at s
    --> ih : ∀ m < j + 1, …;  l : j + 1 < S.n;  a : S.t (j + 1) / 1099511627776 ≤ k
    --> b : k ≤ S.t (j + 1 + 1) / 1099511627776;  s : 0 < j + 1 ∧ S.c (j + 1 - 1) = S.c (j + 1)
    --> d : ¬(S.t (j + 1) / 1099511627776 + 1 ≤ k ∧ k < S.t (j + 1 + 1) / 1099511627776 + 1)
    --> ⊢ (fun x => cq U (S.c x)) (j + 1) ≤ (fun k => ∑ j ∈ range S.n, if k ∈ I j then cq U (S.c j) else 0) k
    exact (congrArg (cq U) s.2).ge.trans (ih j (by simp) (by om) (by have := t j.le_succ; om) (by om))
  --> ⊢ ∑ j ∈ range S.n, ↑(S.h j) * (fun x => cq U (S.c x)) j + 4 * ∑ k ∈ range K, (fun k => ∑ j ∈ range S.n, if k ∈ I j then cq U (S.c j) else 0) k ≤ ↑S.out
  have w (j) : S.w j / 64 = S.c j / 64 * (S.h j + 4 * #(I j)) ∧ S.w j % 64 = S.c j % 64 := by simp only [w, e, Nat.card_Ico]; generalize S.c j / 64 * _ = x; /-> x : ℕ  ⊢ (x * 64 + S.c j % 64) / 64 = x ∧ (x * 64 + S.c j % 64) % 64 = S.c j % 64 -/ om
  have mx (n i) (l : i < n) : S.s (i + 1) ≤ S.sc.t n := by induction n, l using Nat.le_induction <;> rw [Scan.succ, sc_f, f] <;> om
  trans ∑ g ∈ range (S.m + 1), S.s g * U g
  --> ⊢ … ≤ ∑ g ∈ range (S.m + 1), ↑(S.s g) * U g
  · simp only [s, w, Nat.cast_sum, sum_mul]; rw [sum_comm, sum_comm (s := range (S.m + 1)), mul_sum, ← sum_add_distrib]; refine rsum_le fun j _ => ?_
    --> j : ℕ;  x✝ : j < S.n
    --> ⊢ (↑(S.h j) * cq U (S.c j) + 4 * ∑ x ∈ range K, if x ∈ I j then cq U (S.c j) else 0) ≤ ∑ x ∈ range (S.m + 1), ↑(if S.c j % 64 = x then S.c j / 64 * (S.h j + 4 * #(I j)) else 0) * U x
    have := p (S.c j); grw [sum_ite_mem, sum_const, nsmul_eq_mul, inter_subset_right]; simp [c, cq]; /-> this : 0 ≤ cq U (S.c j)  ⊢ ↑(S.h j) * (↑(S.c j / 64) * U (S.c j % 64)) + 4 * (↑(#(I j)) * (↑(S.c j / 64) * U (S.c j % 64))) ≤ ↑(S.c j / 64) * (↑(S.h j) + 4 * ↑(#(I j))) * U (S.c j % 64) -/ linarith only
  --> ⊢ ∑ g ∈ range (S.m + 1), ↑(S.s g) * U g ≤ ↑S.out
  grw [sum_range_succ', rsum_le fun g l => mul_le_mul_of_nonneg_right (Nat.cast_le.2 (mx _ g l)) (u.1 _), ← mul_sum,
    sum_le_sum_of_subset_of_nonneg (range_mono m) fun _ _ _ => u.1 _, u.2.2, u.2.1, out, s]; /-> ⊢ ↑(S.sc.t S.m) * 1 + ↑(∑ j ∈ range S.n, if S.w j % 64 = 0 then S.w j / 64 else 0) * 1 ≤ ↑(S.sc.t S.m + ∑ j ∈ range S.n, if S.w j % 64 = 0 then S.w j / 64 else 0) -/ simp

namespace Step
variable (S : Step) (φ : ℕ → ℝ)
def Ok (ψ : ℕ → ℝ) := ∃ cr : ℕ → ℝ, (∀ p, Up 3 (cr p) (fval (S.c p))) ∧ ∀ y, 0 < S.g y (S.lam y) ∧
  (∀ j < S.ns y, S.seg y j / FW < 10 ^ 9 ∧ TS S.T S.c (S.seg y j / FW) (S.seg y j % FW)) ∧ ψ y = ∑ j ∈ range (S.ns y), ∑ i ∈ range (S.seg y j % FW),
    let p := S.seg y j / FW + i; tw2 (S.g y (S.lam y)) / 2 ^ 88 * cr p * ((-1) ^ S.en p * φ (S.nk y (tg (S.en p))))
def ct (i p : ℕ) : ℝ := (-1) ^ S.key i * ((-1) ^ S.en p * φ (S.nk (S.key i / 2) (tg (S.en p))))
lemma sizes (h : S.va < 2 ^ 24) : S.fl.n < 2 ^ 24 ∧ S.fl.tot < 2 ^ 24 ∧ S.ld.tot < 2 ^ 24 ∧ ∀ i < S.ld.tot, 0 < S.xo i / 2 := by
  have a := S.fl.tot_le (by simp [nz]); have b := S.ld.tot_le fun _ => by simp only [ld_c, il]; /-> a : S.fl.tot ≤ S.fl.n;  x✝ : ℕ  ⊢ (if S.ch.ptr x✝ < x✝ then 0 else min (S.ac.t (S.ch.ptr x✝) / 2) 1) ≤ 1 -/ om
  --> a : S.fl.tot ≤ S.fl.n;  b : S.ld.tot ≤ S.ld.n
  have : S.fl.n < 2 ^ 24 := by rw [va] at h; rw [fl_n, nt]; /-> h : S.he.tot + S.nc + 1 < 2 ^ 24  ⊢ (S.he.tot + if S.pt S.nc < S.tl.t S.sb.tot then S.nc + 1 else S.nc) < 2 ^ 24 -/ om
  have := S.ld_n
  --> this : S.ld.n = S.fl.tot
  refine ⟨by om, by om, by om, fun i l => ?_⟩
  --> i : ℕ;  l : i < S.ld.tot
  have := (S.ld.pos (by om) l).2
  --> this : i - S.ld.cum.t (S.ld.own i) < S.ld.c (S.ld.own i)
  simp only [ld_c, il, xo] at this ⊢; /-> this : i - S.ld.cum.t (S.ld.own i) < if S.ch.ptr (S.ld.own i) < S.ld.own i then 0 else min (S.ac.t (S.ch.ptr (S.ld.own i)) / 2) 1  ⊢ 0 < S.ac.t (S.ch.ptr (S.ld.own i)) / 2 -/ om
lemma cyc (h : S.va < 2 ^ 24) : Cyc S.fl.tot S.ck S.ch.ptr := by
  have c (κ) := S.ch.spec κ (S.sizes h).2.1 (S.ch_np.trans (np_def S))
  --> c : ∀ (κ : ℕ → ℕ), Cyc S.ch.n (fun i => κ (S.ch.key i)) S.ch.p0 → Cyc S.ch.n S.ch.key S.ch.ptr
  by_cases e : S.op < 64
  --> e : S.op < 64
  exacts [c id (by simp +contextual [Cyc, Pr, ck, p0, e]), c (fun _ => 0) (cyc_all (by simp [p0, e]))]
lemma merged (h : S.va < 2 ^ 24) : lv S.ld.tot S.ko S.xo φ = ∑ t ∈ range (S.he.tot + S.nt), S.vl t * S.ct φ (S.sl t / IX) (S.sl t % IX) := by
  have ⟨a, b, _⟩ := S.sizes h
  --> a : S.fl.n < 2 ^ 24;  b : S.fl.tot < 2 ^ 24
  --> right✝ : S.ld.tot < 2 ^ 24 ∧ ∀ i < S.ld.tot, 0 < S.xo i / 2
  have c := (S.cyc h).lin (t := fun i => zv (S.ac.t i))
    (v := fun t => (-1) ^ S.ts t * S.vl (S.fl.own t)) (fun i => by rw [Acc.t, ac_f, ad, zv_add, apply_ite zv]; simp [zv, pow_add, Nat.mul_add_div]) fun k => φ (if S.op < 64 then S.tk k else k)
  --> c : (∑ i ∈ range S.fl.tot, if i ≤ S.ch.ptr i then zv (S.ac.t (S.ch.ptr i)) * φ (if S.op < 64 then S.tk (S.ck i) else S.ck i) else 0) = ∑ i ∈ range S.fl.tot, (-1) ^ S.ts i * ↑(S.vl (S.fl.own i)) * φ (if S.op < 64 then S.tk (S.ck i) else S.ck i)
  simp only [show ∀ t, (if S.op < 64 then S.tk (S.ck t) else S.ck t) = S.tk t from fun _ => by rw [ck]; split_ifs <;> rfl] at c
  --> c : (∑ x ∈ range S.fl.tot, if x ≤ S.ch.ptr x then zv (S.ac.t (S.ch.ptr x)) * φ (S.tk x) else 0) = ∑ x ∈ range S.fl.tot, (-1) ^ S.ts x * ↑(S.vl (S.fl.own x)) * φ (S.tk x)
  have k (a b : ℕ) : (a * 2 + b % 2) / 2 = a ∧ (-1 : ℝ) ^ (a * 2) = 1 := ⟨by om, by simp⟩
  refine Eq.trans (.trans (rsum_eq fun t _ => ?_) ((S.ld.sum' (by rw [ld_n]; om) fun t => zv (S.ac.t (S.ch.ptr t)) * φ (S.tk t)).trans (rsum_eq fun t _ => ?_)))
    (c.trans (.trans (rsum_eq fun t _ => ?_) ((S.fl.sum' (by om) fun t => S.vl t * S.ct φ (S.sl t / IX) (S.sl t % IX)).trans (rsum_eq fun t _ => ?_))))
  --> t : ℕ;  x✝ : t < S.ld.tot
  --> ⊢ (-1) ^ S.ko t * ↑(S.xo t / 2) * φ (S.ko t / 2) = zv (S.ac.t (S.ch.ptr (S.ld.own t))) * φ (S.tk (S.ld.own t))
  · simp [ko, xo, zv, k, pow_add]
  --> t : ℕ;  x✝ : t < S.ld.n
  --> ⊢ ↑(S.ld.c t) * (zv (S.ac.t (S.ch.ptr t)) * φ (S.tk t)) = if t ≤ S.ch.ptr t then zv (S.ac.t (S.ch.ptr t)) * φ (S.tk t) else 0
  · rw [ld_c, il, zv]; dsimp only; /-> ⊢ ↑(if S.ch.ptr t < t then 0 else min (S.ac.t (S.ch.ptr t) / 2) 1) * ((-1) ^ S.ac.t (S.ch.ptr t) * ↑(S.ac.t (S.ch.ptr t) / 2) * φ (S.tk t)) = if t ≤ S.ch.ptr t then (-1) ^ S.ac.t (S.ch.ptr t) * ↑(S.ac.t (S.ch.ptr t) / 2) * φ (S.tk t) else 0 -/ cases S.ac.t (S.ch.ptr t) / 2 <;> by_cases e : t ≤ S.ch.ptr t <;> simp [← not_le, e]
  --> t : ℕ;  x✝ : t < S.fl.tot
  --> ⊢ (-1) ^ S.ts t * ↑(S.vl (S.fl.own t)) * φ (S.tk t) = ↑(S.vl (S.fl.own t)) * S.ct φ (S.sl (S.fl.own t) / 1073741824) (S.sl (S.fl.own t) % 1073741824)
  · simp [tk, ts, k, pow_add, ct]; ring
  --> t : ℕ;  x✝ : t < S.fl.n
  --> ⊢ ↑(S.fl.c t) * (↑(S.vl t) * …) = ↑(S.vl t) * S.ct φ (S.sl t / 1073741824) (S.sl t % 1073741824)
  cases e : S.vl t <;> simp [nz, e]
lemma inj (h : S.va < 2 ^ 24) (o : ¬S.op < 64) : Set.InjOn (S.ko · / 2) (range S.ld.tot) := fun i a j b e => by
  --> ⊢ i = j
  have l := (S.sizes h).2.1
  --> l : S.fl.tot < 2 ^ 24
  have n : S.ld.n ≤ 2 ^ 27 := by rw [ld_n]; /-> ⊢ S.fl.tot ≤ 2 ^ 27 -/ om
  have c (t) : S.ld.c t ≤ 1 ∧ (0 < S.ld.c t → t ≤ S.ch.ptr t) := by simp only [ld_c, il]; /-> ⊢ (if S.ch.ptr t < t then 0 else min (S.ac.t (S.ch.ptr t) / 2) 1) ≤ 1 ∧ ((0 < if S.ch.ptr t < t then 0 else min (S.ac.t (S.ch.ptr t) / 2) 1) → t ≤ S.ch.ptr t) -/ om
  simp at a b
  --> a : i < S.ld.tot;  b : j < S.ld.tot
  replace e : S.tk (S.ld.own i) = S.tk (S.ld.own j) := by simp only [ko] at e; /-> e : (S.tk (S.ld.own i) * 2 + S.ac.t (S.ch.ptr (S.ld.own i)) % 2) / 2 = (S.tk (S.ld.own j) * 2 + S.ac.t (S.ch.ptr (S.ld.own j)) % 2) / 2 -/ om
  have k := S.cyc h
  --> k : Cyc S.fl.tot S.ck S.ch.ptr
  rw [show S.ck = S.tk by ext; simp [ck, o]] at k
  --> k : Cyc S.fl.tot S.tk S.ch.ptr
  have x := S.ld.pos n a; have y := S.ld.pos n b
  --> x : S.ld.own i < S.ld.n ∧ i - S.ld.cum.t (S.ld.own i) < S.ld.c (S.ld.own i)
  --> y : S.ld.own j < S.ld.n ∧ j - S.ld.cum.t (S.ld.own j) < S.ld.c (S.ld.own j)
  have := (k _ x.1).2.2 _ y.1 e.symm; have := (k _ y.1).2.2 _ x.1 e
  --> this✝ : S.ld.own j ≤ S.ch.ptr (S.ld.own i) ∧ (S.ld.own j < S.ld.own i → S.ch.ptr (S.ld.own i) < S.ld.own i) ∨ S.ch.ptr (S.ld.own i) < S.ld.own i ∧ S.ld.own i ≤ S.ld.own j
  --> this : S.ld.own i ≤ S.ch.ptr (S.ld.own j) ∧ (S.ld.own i < S.ld.own j → S.ch.ptr (S.ld.own j) < S.ld.own j) ∨ S.ch.ptr (S.ld.own j) < S.ld.own j ∧ S.ld.own j ≤ S.ld.own i
  have := @S.ld.mono n i j; have := @S.ld.mono n j i; have := c (S.ld.own i); have := c (S.ld.own j); /-> this✝² : i < j → j < S.ld.tot → S.ld.own i ≤ S.ld.own j ∧ (S.ld.c (S.ld.own i) ≤ 1 → S.ld.own i < S.ld.own j);  this✝¹ : j < i → i < S.ld.tot → S.ld.own j ≤ S.ld.own i ∧ (S.ld.c (S.ld.own j) ≤ 1 → S.ld.own j < S.ld.own i);  this✝ : S.ld.c (S.ld.own i) ≤ 1 ∧ (0 < S.ld.c (S.ld.own i) → S.ld.own i ≤ S.ch.ptr (S.ld.own i));  this : S.ld.c (S.ld.own j) ≤ 1 ∧ (0 < S.ld.c (S.ld.own j) → S.ld.own j ≤ S.ch.ptr (S.ld.own j)) -/ om

def mark (y p i : ℕ) := if i = 0 then 0 else pos y (S.T (p + i))
lemma mark_le {p n} (h : TS S.T S.c p n) (y i j) (a : i ≤ j) (l : j ≤ n) : S.mark y p i ≤ S.mark y p j := by
  induction j, a using Nat.le_induction with
  --> l : i ≤ n  ⊢ S.mark y p i ≤ S.mark y p i
  | base => rfl
  | succ j _ ih =>
    --> ih : j ≤ n → S.mark y p i ≤ S.mark y p j;  l : j + 1 ≤ n  ⊢ S.mark y p i ≤ S.mark y p (j + 1)
    have := (h j l).le
    --> this : (if j = 0 then 0 else fval (S.T (p + j))) + fval (S.c (p + j)) ≤ fval (S.T (p + (j + 1)))
    grw [ih (by om), mark]; split_ifs at *; /-> h✝ : j = 0;  this : 0 + fval (S.c (p + j)) ≤ fval (S.T (p + (j + 1)))  ⊢ 0 ≤ S.mark y p (j + 1) -/ simp
    --> h✝ : ¬j = 0;  this : fval (S.T (p + j)) + fval (S.c (p + j)) ≤ fval (S.T (p + (j + 1)))
    --> ⊢ pos y (S.T (p + j)) ≤ S.mark y p (j + 1)
    exact (if_neg (by simp)).ge.trans' (pos_anti y (fval_anti.le_iff_ge.1 (by linarith [fval_pos (S.c (p + j))])))
lemma sum_find {p n} (h : TS S.T S.c p n) (l : n ≤ FW) (y) (f : ℕ → ℝ) (k) (e : k ≤ n) :
    ∑ v ∈ range (S.mark y p k), f (S.fi.out y v p n) = ∑ i ∈ range k, (S.mark y p (i + 1) - S.mark y p i) * f (p + i) := by
  induction k with
  --> e : 0 ≤ n  ⊢ ∑ v ∈ range (S.mark y p 0), f (S.fi.out y v p n) = ∑ i ∈ range 0, …
  | zero => simp [mark]
  | succ k ih =>
    --> ih : k ≤ n → ∑ v ∈ range (S.mark y p k), f (S.fi.out y v p n) = ∑ i ∈ range k, (↑(S.mark y p (i + 1)) - ↑(S.mark y p i)) * f (p + i)
    --> e : k + 1 ≤ n  ⊢ ∑ v ∈ range (S.mark y p (k + 1)), f (S.fi.out y v p n) = ∑ i ∈ range (k + 1), …
    have m := S.mark_le h y
    --> m : ∀ (i j : ℕ), i ≤ j → j ≤ n → S.mark y p i ≤ S.mark y p j
    obtain ⟨d, hd⟩ := Nat.exists_eq_add_of_le (m k _ (by simp) e)
    --> d : ℕ;  hd : S.mark y p (k + 1) = S.mark y p k + d
    rw [sum_range_succ, ← ih (by om), hd, sum_range_add, rsum_eq (n := d) (g := fun _ => f (p + k)) fun v _ => congrArg f ?_]; /-> ⊢ ∑ x ∈ range (S.mark y p k), f (S.fi.out y x p n) + ∑ i ∈ range d, f (p + k) = ∑ v ∈ range (S.mark y p k), f (S.fi.out y v p n) + (↑(S.mark y p k + d) - ↑(S.mark y p k)) * f (p + k) -/ simp
    --> v : ℕ;  x✝ : v < d  ⊢ S.fi.out y (S.mark y p k + v) p n = p + k
    have ⟨a, b⟩ := S.fi.spec y (S.mark y p k + v) p (n := n) (by om)
    --> a : p ≤ S.fi.out y (S.mark y p k + v) p n
    --> b : S.fi.out y (S.mark y p k + v) p n ≤ p + (n - 1) ∧ (S.fi.out y (S.mark y p k + v) p n = p ∨ S.fi.f y (S.mark y p k + v) (S.fi.out y (S.mark y p k + v) p n) = 0) ∧ (p + n ≤ S.fi.out y (S.mark y p k + v) p n + 1 ∨ S.fi.f y (S.mark y p k + v) (S.fi.out y (S.mark y p k + v) p n + 1) ≠ 0)
    obtain ⟨i, a⟩ := Nat.exists_eq_add_of_le a
    --> i : ℕ;  a : S.fi.out y (S.mark y p k + v) p n = p + i
    simp only [a, fi_f, gt, add_assoc] at b ⊢
    --> b : p + i ≤ p + (n - 1) ∧ (p + i = p ∨ pos y (S.T (p + i)) - (S.mark y p k + v) = 0) ∧ (p + n ≤ p + (i + 1) ∨ pos y (S.T (p + (i + 1))) - (S.mark y p k + v) ≠ 0)
    --> ⊢ p + i = p + k
    have := m (k + 1) i; have := m (i + 1) k; have := mark.eq_1 S y p i; have : S.mark y p (i + 1) = _ := if_neg i.succ_ne_zero
    --> this✝² : k + 1 ≤ i → i ≤ n → S.mark y p (k + 1) ≤ S.mark y p i
    --> this✝¹ : i + 1 ≤ k → k ≤ n → S.mark y p (i + 1) ≤ S.mark y p k
    --> this✝ : S.mark y p i = if i = 0 then 0 else pos y (S.T (p + i))
    --> this : S.mark y p (i + 1) = pos y (S.T (p + (i + 1)))
    om
lemma tail_err {p n i y x} (h : TS S.T S.c p n) (l : i < n) (u : Up 6 x (bval y * fval (S.c (p + i)))) :
    |x - (S.mark y p (i + 1) - S.mark y p i)| ≤ 2 + S.mark y p n / 2 ^ 50 := by
  have b := pos_of_mul_pos_left (u.p.trans_le u.le) (fval_pos _).le
  --> b : 0 < bval y
  have v := (Up.rfl b).mul (h i l)
  --> v : Up (0 + 1) (bval y * ((if i = 0 then 0 else fval (S.T (p + i))) + fval (S.c (p + i)))) (bval y * fval (S.T (p + (i + 1))))
  have m := S.mark_le h y (i + 1) n l le_rfl
  --> m : S.mark y p (i + 1) ≤ S.mark y p n
  generalize S.mark y p n = M at *; rify at m; simp only [mark, if_neg i.succ_ne_zero] at m ⊢
  --> M : ℕ;  m : ↑(pos y (S.T (p + (i + 1)))) ≤ ↑M
  --> ⊢ |x - (↑(pos y (S.T (p + (i + 1)))) - ↑(if i = 0 then 0 else pos y (S.T (p + i))))| ≤ 2 + ↑M / 2 ^ 50
  rw [abs_le]; split_ifs at * <;> constructor <;> push_cast <;>
    linarith [u.p, u.le, u.ge, v.le, v.ge, pos_bd y (S.T (p + i)), pos_bd y (S.T (p + (i + 1))), mul_pos b (fval_pos (S.T (p + i)))]

def hd0 (j : ℕ) := S.sa j / FW % FW - S.sa j % FW
def ps (j : ℕ) := S.sa j / 17179869184
def hp (t : ℕ) := S.ps (S.he.own t) + (S.hd0 (S.he.own t) + (t - S.he.cum.t (S.he.own t)))
def hi (t : ℕ) := S.sb.own (S.he.own t)
def hz (t : ℕ) := pos (S.xf (S.hi t)) (S.c (S.hp t))
def tf (j v : ℕ) := let s := S.sb.own j * IX + S.fi.out (S.xf (S.sb.own j)) v (S.ps j) (S.hd0 j); S.ct φ (s / IX) (s % IX)
lemma sa_eq (j) : let s := S.seg (S.key (S.sb.own j) / 2) (j - S.sb.cum.t (S.sb.own j)); s / FW = S.ps j ∧ s % FW = S.hd0 j + S.hn j ∧ S.hd0 j + S.hn j < FW := by
  intro s
  --> s : ℕ  ⊢ s / 131072 = S.ps j ∧ s % 131072 = S.hd0 j + S.hn j ∧ S.hd0 j + S.hn j < 131072
  obtain ⟨h, b, a⟩ : ∃ h, S.sa j = s * FW + h ∧ h ≤ s % FW := ⟨_, sa_def .., S.hd.le ..⟩
  rw [ps, hd0, hn]; clear_value s
  --> ⊢ s / 131072 = S.sa j / 17179869184 ∧ s % 131072 = S.sa j / 131072 % 131072 - S.sa j % 131072 + S.sa j % 131072 ∧ S.sa j / 131072 % 131072 - S.sa j % 131072 + S.sa j % 131072 < 131072
  rw [← Nat.div_div_eq_div_mul _ FW FW, show S.sa j / FW = s by om, show S.sa j % FW = h by om]; clear b; /-> ⊢ s / 131072 = s / 131072 ∧ s % 131072 = s % 131072 - h + h ∧ s % 131072 - h + h < 131072 -/ om
lemma slot {p} (h : p < IX) (i) : (i * IX + p) / IX = i ∧ (i * IX + p) % IX = p := by om
lemma same (r T) (h : T = {S with rnd := r}) : T.xf = S.xf ∧ T.sb = S.sb ∧ T.sa = S.sa ∧ T.he = S.he ∧ T.tl = S.tl ∧ T.fi = S.fi ∧ T.nc = S.nc ∧ T.va = S.va ∧ T.vg = S.vg := by
  have e : T.n = S.n ∧ T.key = S.key ∧ T.x = S.x ∧ T.lam = S.lam ∧ T.g = S.g ∧ T.ns = S.ns ∧ T.seg = S.seg ∧ T.T = S.T ∧ T.cl = S.cl ∧ T.op = S.op := by simp [h]
  have a : T.xf = S.xf ∧ T.sb = S.sb ∧ T.fi = S.fi := by simp [funext_iff, xf, sb, sn, fi, gt, e]
  have b : T.sa = S.sa := by ext; /-> x✝ : ℕ  ⊢ T.sa x✝ = S.sa x✝ -/ simp only [sa, a, e, hd]
  have c : T.he = S.he ∧ T.tl = S.tl ∧ T.hn = S.hn ∧ T.cj = S.cj := by simp [cj, funext_iff, he, tl, hn, tn, a, b, e]
  simp only [a, b, c, nc, va, vg, vf, vf_i, e, and_self]
variable {S φ} {ψ : ℕ → ℝ} {q : ℝ} (h : S.Ok φ ψ) (hq : ∀ i p, |S.ct φ i p| ≤ q) (hn : S.n < 2 ^ 24) (hx : ∀ i < S.n, 0 < S.x i / 2) (hs : S.sb.tot ≤ 2 ^ 27)
include h hn
lemma Ok.sub {j} (l : j < S.sb.tot) : S.ps j + S.hd0 j + S.hn j < IX ∧ S.hd0 j ≤ FW ∧ TS S.T S.c (S.ps j) (S.hd0 j) := by
  have ⟨_, _, h⟩ := h
  --> left✝ : ∀ (p : ℕ), Up 3 (w✝ p) (fval (S.c p))
  --> h : ∀ (y : ℕ), 0 < S.g y (S.lam y) ∧ (∀ j < S.ns y, S.seg y j / 131072 < 10 ^ 9 ∧ TS S.T S.c (S.seg y j / 131072) (S.seg y j % 131072)) ∧ ψ y = ∑ j ∈ range (S.ns y), ∑ i ∈ range (S.seg y j % 131072), have p := S.seg y j / 131072 + i; tw2 ↑(S.g y (S.lam y)) / 2 ^ 88 * w✝ p * ((-1) ^ S.en p * φ (S.nk y (tg (S.en p))))
  have a := (h (S.key (S.sb.own j) / 2)).2.1 _ (by simpa only [sb_c, sn] using (S.sb.pos (by rw [sb_n]; om) l).2)
  --> a : S.seg (S.key (S.sb.own j) / 2) (j - S.sb.cum.t (S.sb.own j)) / 131072 < 10 ^ 9 ∧ TS S.T S.c (S.seg (S.key (S.sb.own j) / 2) (j - S.sb.cum.t (S.sb.own j)) / 131072) (S.seg (S.key (S.sb.own j) / 2) (j - S.sb.cum.t (S.sb.own j)) % 131072)
  have ⟨b, c, _⟩ := S.sa_eq j
  --> b : S.seg (S.key (S.sb.own j) / 2) (j - S.sb.cum.t (S.sb.own j)) / 131072 = S.ps j
  --> c : S.seg (S.key (S.sb.own j) / 2) (j - S.sb.cum.t (S.sb.own j)) % 131072 = S.hd0 j + S.hn j
  --> right✝ : S.hd0 j + S.hn j < 131072
  rw [b, c] at a; /-> a : S.ps j < 10 ^ 9 ∧ TS S.T S.c (S.ps j) (S.hd0 j + S.hn j) -/ exact ⟨by om, by om, fun i _ => a.2 i (by om)⟩
variable [Fact Facts]
include hq hx hs
lemma Ok.bias : lv S.n S.key S.x ψ * CELL ≤ ∑ t ∈ range S.he.tot, (S.hz t * S.ct φ (S.hi t) (S.hp t) + (2 + S.hz t / 2 ^ 51) * q) +
    ∑ j ∈ range S.sb.tot, (∑ v ∈ range (S.tn j), S.tf φ j v + FW * ((2 + S.tn j / 2 ^ 50) * q)) := by
  have ⟨cr, u, k⟩ := h
  --> cr : ℕ → ℝ;  u : ∀ (p : ℕ), Up 3 (cr p) (fval (S.c p))
  --> k : ∀ (y : ℕ), 0 < S.g y (S.lam y) ∧ (∀ j < S.ns y, S.seg y j / 131072 < 10 ^ 9 ∧ TS S.T S.c (S.seg y j / 131072) (S.seg y j % 131072)) ∧ ψ y = ∑ j ∈ range (S.ns y), ∑ i ∈ range (S.seg y j % 131072), have p := S.seg y j / 131072 + i; tw2 ↑(S.g y (S.lam y)) / 2 ^ 88 * cr p * ((-1) ^ S.en p * φ (S.nk y (tg (S.en p))))
  let x (i p) := (S.x i / 2 : ℕ) * tw2 (S.g (S.key i / 2) (S.lam (S.key i / 2))) / 2 ^ 48 * cr p
  have n : S.sb.n ≤ 2 ^ 27 := by rw [sb_n]; /-> ⊢ S.n ≤ 2 ^ 27 -/ om
  replace u (j p) (l : j < S.sb.tot) : Up 6 (x (S.sb.own j) p) (bval (S.xf (S.sb.own j)) * fval (S.c p)) := by
    rw [xf]; /-> ⊢ Up 6 (x (S.sb.own j) p) (bval (big (S.x (S.sb.own j) / 2) (S.g (S.key (S.sb.own j) / 2) (S.lam (S.key (S.sb.own j) / 2)) - 1)) * fval (S.c p)) -/ exact ((big_up (hx _ (S.sb.pos n l).1) _).mul (u p)).as le_rfl (by rw [Nat.cast_pred (k _).1, sub_add_cancel])
  have e {a b d : ℝ} (h : |a - b| ≤ d) (i p) : a * S.ct φ i p ≤ b * S.ct φ i p + d * q := by
    have := (abs_nonneg _).trans h
    --> this : 0 ≤ d
    grw [← hq i p, ← h, ← abs_mul, ← le_abs_self]; /-> ⊢ a * S.ct φ i p ≤ b * S.ct φ i p + (a - b) * S.ct φ i p -/ linarith
  have a := S.sb.sum n fun i j => ∑ t ∈ range (S.seg (S.key i / 2) j % FW), let p := S.seg (S.key i / 2) j / FW + t; x i p * S.ct φ i p
  --> a : (∑ k ∈ range S.sb.tot, ∑ t ∈ range (S.seg (S.key (S.sb.own k) / 2) (k - S.sb.cum.t (S.sb.own k)) % 131072), let p := S.seg (S.key (S.sb.own k) / 2) (k - S.sb.cum.t (S.sb.own k)) / 131072 + t; x (S.sb.own k) p * S.ct φ (S.sb.own k) p) = ∑ i ∈ range S.sb.n, ∑ j ∈ range (S.sb.c i), ∑ t ∈ range (S.seg (S.key i / 2) j % 131072), let p := S.seg (S.key i / 2) j / 131072 + t; x i p * S.ct φ i p
  refine Eq.trans_le ?_ (a.ge.trans ?_)
  --> ⊢ lv S.n S.key S.x ψ * ↑1099511627776 = ∑ i ∈ range S.sb.n, ∑ j ∈ range (S.sb.c i), ∑ t ∈ range (S.seg (S.key i / 2) j % 131072), let p := S.seg (S.key i / 2) j / 131072 + t; x i p * S.ct φ i p
  · simp only [lv, (k _).2.2, mul_sum, sum_mul, sb_n, sb_c, sn, x, ct]; congr! 3; push_cast; /-> x✝² : ℕ;  a✝² : x✝² ∈ range S.n;  x✝¹ : ℕ;  a✝¹ : x✝¹ ∈ range (S.ns (S.key x✝² / 2));  x✝ : ℕ;  a✝ : x✝ ∈ range (S.seg (S.key x✝² / 2) x✝¹ % 131072)  ⊢ (long) -/ ring
  --> ⊢ (∑ k ∈ range S.sb.tot, ∑ t ∈ range (S.seg (S.key (S.sb.own k) / 2) (k - S.sb.cum.t (S.sb.own k)) % 131072), let p := S.seg (S.key (S.sb.own k) / 2) (k - S.sb.cum.t (S.sb.own k)) / 131072 + t; x (S.sb.own k) p * S.ct φ (S.sb.own k) p) ≤ …
  have b := S.he.sum hs fun j t => let p := S.ps j + (S.hd0 j + t); x (S.sb.own j) p * S.ct φ (S.sb.own j) p
  --> b : (∑ k ∈ range S.he.tot, let p := S.ps (S.he.own k) + (S.hd0 (S.he.own k) + (k - S.he.cum.t (S.he.own k))); x (S.sb.own (S.he.own k)) p * S.ct φ (S.sb.own (S.he.own k)) p) = ∑ i ∈ range S.he.n, ∑ j ∈ range (S.he.c i), let p := S.ps i + (S.hd0 i + j); x (S.sb.own i) p * S.ct φ (S.sb.own i) p
  clear_value x; have s := S.sa_eq; dsimp only at s
  --> s : ∀ (j : ℕ), S.seg (S.key (S.sb.own j) / 2) (j - S.sb.cum.t (S.sb.own j)) / 131072 = S.ps j ∧ S.seg (S.key (S.sb.own j) / 2) (j - S.sb.cum.t (S.sb.own j)) % 131072 = S.hd0 j + S.hn j ∧ S.hd0 j + S.hn j < 131072
  simp only [s, sum_range_add, he_n, he_c] at b ⊢
  --> b : ∑ x_1 ∈ range S.he.tot, x (S.sb.own (S.he.own x_1)) (S.ps (S.he.own x_1) + (S.hd0 (S.he.own x_1) + (x_1 - S.he.cum.t (S.he.own x_1)))) * S.ct φ (S.sb.own (S.he.own x_1)) (S.ps (S.he.own x_1) + (S.hd0 (S.he.own x_1) + (x_1 - S.he.cum.t (S.he.own x_1)))) = ∑ x_1 ∈ range S.sb.tot, ∑ x_2 ∈ range (S.hn x_1), x (S.sb.own x_1) (S.ps x_1 + (S.hd0 x_1 + x_2)) * S.ct φ (S.sb.own x_1) (S.ps x_1 + (S.hd0 x_1 + x_2))
  --> ⊢ ∑ x_1 ∈ range S.sb.tot, (∑ x_2 ∈ range (S.hd0 x_1), x (S.sb.own x_1) (S.ps x_1 + x_2) * S.ct φ (S.sb.own x_1) (S.ps x_1 + x_2) + ∑ x_2 ∈ range (S.hn x_1), x (S.sb.own x_1) (S.ps x_1 + (S.hd0 x_1 + x_2)) * S.ct φ (S.sb.own x_1) (S.ps x_1 + (S.hd0 x_1 + x_2))) ≤ …
  rw [sum_add_distrib, ← b, add_comm]
  --> ⊢ ∑ x_1 ∈ range S.he.tot, x (S.sb.own (S.he.own x_1)) (S.ps (S.he.own x_1) + (S.hd0 (S.he.own x_1) + (x_1 - S.he.cum.t (S.he.own x_1)))) * S.ct φ (S.sb.own (S.he.own x_1)) (S.ps (S.he.own x_1) + (S.hd0 (S.he.own x_1) + (x_1 - S.he.cum.t (S.he.own x_1)))) + ∑ x_1 ∈ range S.sb.tot, … ≤ …
  refine add_le_add (rsum_le fun t l => e ?_ ..) (rsum_le fun j l => ?_)
  --> t : ℕ;  l : t < S.he.tot
  --> ⊢ |x (S.sb.own (S.he.own t)) (S.ps (S.he.own t) + (S.hd0 (S.he.own t) + (t - S.he.cum.t (S.he.own t)))) - ↑(S.hz t)| ≤ 2 + ↑(S.hz t) / 2 ^ 51
  · have u := u _ (S.hp t) (S.he.pos hs l).1
    --> u : Up 6 (x (S.sb.own (S.he.own t)) (S.hp t)) (bval (S.xf (S.sb.own (S.he.own t))) * fval (S.c (S.hp t)))
    rw [← hi] at u; rw [abs_le, hz, ← hi, ← hp]; /-> u : Up 6 (x (S.hi t) (S.hp t)) (bval (S.xf (S.hi t)) * fval (S.c (S.hp t)))  ⊢ -(2 + ↑(pos (S.xf (S.hi t)) (S.c (S.hp t))) / 2 ^ 51) ≤ x (S.hi t) (S.hp t) - ↑(pos (S.xf (S.hi t)) (S.c (S.hp t))) ∧ x (S.hi t) (S.hp t) - ↑(pos (S.xf (S.hi t)) (S.c (S.hp t))) ≤ 2 + ↑(pos (S.xf (S.hi t)) (S.c (S.hp t))) / 2 ^ 51 -/ constructor <;> linarith [u.p, u.le, u.ge, pos_bd (S.xf (S.hi t)) (S.c (S.hp t))]
  --> j : ℕ;  l : j < S.sb.tot
  --> ⊢ ∑ x_1 ∈ range (S.hd0 j), x (S.sb.own j) (S.ps j + x_1) * S.ct φ (S.sb.own j) (S.ps j + x_1) ≤ ∑ v ∈ range (S.tn j), S.tf φ j v + …
  have ⟨a, b, c⟩ := h.sub hn l
  --> a : S.ps j + S.hd0 j + S.hn j < 1073741824;  b : S.hd0 j ≤ 131072;  c : TS S.T S.c (S.ps j) (S.hd0 j)
  have := (abs_nonneg _).trans (hq 0 0)
  --> this : 0 ≤ q
  rw [show S.tn j = S.mark (S.xf (S.sb.own j)) (S.ps j) (S.hd0 j) by rw [tn, mark, ps, hd0]]
  --> ⊢ … ≤ ∑ v ∈ range (S.mark (S.xf (S.sb.own j)) (S.ps j) (S.hd0 j)), S.tf φ j v + ↑131072 * ((2 + ↑(S.mark (S.xf (S.sb.own j)) (S.ps j) (S.hd0 j)) / 2 ^ 50) * q)
  unfold tf; grw [S.sum_find c b _ (fun p => let s := S.sb.own j * IX + p; S.ct φ (s / IX) (s % IX)) _ le_rfl, ← b]
  --> ⊢ … ≤ (∑ i ∈ range (S.hd0 j), (↑(S.mark (S.xf (S.sb.own j)) (S.ps j) (i + 1)) - ↑(S.mark (S.xf (S.sb.own j)) (S.ps j) i)) * let s := S.sb.own j * 1073741824 + (S.ps j + i); S.ct φ (s / 1073741824) (s % 1073741824)) + ↑(S.hd0 j) * …
  refine (rsum_le fun i k => e (S.tail_err c k (u j _ l)) ..).trans ?_
  --> ⊢ ∑ i ∈ range (S.hd0 j), (… * S.ct φ (S.sb.own j) (S.ps j + i) + … * q) ≤ (∑ i ∈ range (S.hd0 j), (↑(S.mark (S.xf (S.sb.own j)) (S.ps j) (i + 1)) - ↑(S.mark (S.xf (S.sb.own j)) (S.ps j) i)) * let s := S.sb.own j * 1073741824 + (S.ps j + i); S.ct φ (s / 1073741824) (s % 1073741824)) + ↑(S.hd0 j) * ((2 + ↑(S.mark (S.xf (S.sb.own j)) (S.ps j) (S.hd0 j)) / 2 ^ 50) * q)
  rw [sum_add_distrib]; /-> ⊢ ∑ x ∈ range (S.hd0 j), (↑(S.mark (S.xf (S.sb.own j)) (S.ps j) (x + 1)) - ↑(S.mark (S.xf (S.sb.own j)) (S.ps j) x)) * S.ct φ (S.sb.own j) (S.ps j + x) + ∑ x ∈ range (S.hd0 j), … ≤ … -/ exact add_le_add (rsum_le fun i k => by simp only [slot (p := S.ps j + i) (by om), le_rfl]) (by simp)

theorem Ok.mg (hv : S.va < 2 ^ 24)
    (hu : S.op % 64 ≠ 0 → ∃ U, Wt U ∧ ∀ y, S.cl y % 64 ≤ S.op % 64 ∧ ∀ e, |φ (S.nk y (tg e))| ≤ q / 128 * √(cq U (S.cl y))) {l : ℝ} (l0 : 0 ≤ l) : Mg CELL 16777216 fun r => let T := {S with rnd := r}
    l * (lv S.n S.key S.x ψ - lv T.ld.tot T.ko T.xo φ - q * T.bi / 2 ^ 22) - l ^ 2 * q ^ 2 * T.vg / 131072 := by
  obtain ⟨Q, v0, v1, ρ, v2, v3⟩ : ∃ Q : ℕ → ℝ, (∀ j p, |S.ct φ (S.sb.own j) p| ≤ q / 128 * √(Q j)) ∧ Spread S.sb.tot (S.nc + 1) S.hn S.tl.t Q S.vg := by
    rw [vg]; split_ifs with z
    --> z : S.op % 64 = 0
    --> ⊢ ∃ Q, … ∧ Spread S.sb.tot (S.nc + 1) S.hn S.tl.t Q ((S.he.tot + 4 * S.nc + 4) * 16384)
    · refine ⟨fun _ => 128 ^ 2, by simp [hq], by simp, fun _ => 128 ^ 2, by simp, ?_⟩
      --> ⊢ ∑ j ∈ range S.sb.tot, ↑(S.hn j) * (fun x => 128 ^ 2) j + 4 * ∑ k ∈ range (S.nc + 1), (fun x => 128 ^ 2) k ≤ ↑((S.he.tot + 4 * S.nc + 4) * 16384)
      have := S.he.sum' hs fun _ => 128 ^ 2; simp at this ⊢; /-> this : ↑S.he.tot * 128 ^ 2 = ∑ x ∈ range S.sb.tot, ↑(S.hn x) * 128 ^ 2  ⊢ ∑ x ∈ range S.sb.tot, ↑(S.hn x) * 128 ^ 2 + 4 * ((↑S.nc + 1) * 128 ^ 2) ≤ (↑S.he.tot + 4 * ↑S.nc + 4) * 16384 -/ linarith only [this]
    --> z : ¬S.op % 64 = 0  ⊢ ∃ Q, … ∧ Spread S.sb.tot (S.nc + 1) S.hn S.tl.t Q (S.vf (S.op % 64))
    have ⟨U, u, b⟩ := hu z
    --> U : ℕ → ℝ;  u : Wt U
    --> b : ∀ (y : ℕ), S.cl y % 64 ≤ S.op % 64 ∧ ∀ (e : ℕ), |φ (S.nk y (tg e))| ≤ q / 128 * √(cq U (S.cl y))
    rw [vf]; /-> ⊢ ∃ Q, … ∧ Spread S.sb.tot (S.nc + 1) S.hn S.tl.t Q (S.vf_i (S.op % 64)).out -/ exact ⟨_, by simp [ct, cj, b], (S.vf_i (S.op % 64)).spec u S.tl.mono (by rw [vf_i_m]; om) (by simp [cj, b]) _⟩
  replace v3 := (add_le_add_left (S.he.sum' hs Q).le _).trans v3
  --> v3 : ∑ k ∈ range S.he.tot, Q (S.he.own k) + 4 * ∑ k ∈ range (S.nc + 1), ρ k ≤ ↑S.vg
  have q0 := (abs_nonneg _).trans (hq 0 0)
  --> q0 : 0 ≤ q
  obtain ⟨g, g1, g2, g3⟩ : ∃ g : ℕ → ℝ, (∀ u, |g u| ≤ q / 128 * √(ρ (u / CELL))) ∧ (∀ u, S.tl.t S.sb.tot ≤ u → g u = 0) ∧
      ∀ u j, j < S.sb.tot ∧ S.tl.t j ≤ u ∧ u < S.tl.t (j + 1) → g u = S.tf φ j (u - S.tl.t j) := by
    refine ⟨fun u => if h : ∃ j < S.sb.tot, S.tl.t j ≤ u ∧ u < S.tl.t (j + 1) then S.tf φ h.choose (u - S.tl.t h.choose) else 0, fun u => ?_,
      fun u a => dif_neg fun ⟨j, b, _, c⟩ => c.not_ge ((S.tl.mono b).trans a), fun u j a => (dif_pos ⟨j, a⟩).trans ?_⟩
    --> u : ℕ
    --> ⊢ |(fun u => if h : ∃ j < S.sb.tot, S.tl.t j ≤ u ∧ u < S.tl.t (j + 1) then S.tf φ h.choose (u - S.tl.t h.choose) else 0) u| ≤ q / 128 * √(ρ (u / 1099511627776))
    · dsimp only; split_ifs with k; swap; rw [abs_zero]; /-> k : ¬∃ j < S.sb.tot, S.tl.t j ≤ u ∧ u < S.tl.t (j + 1)  ⊢ 0 ≤ q / 128 * √(ρ (u / 1099511627776)) -/ positivity
      --> k : ∃ j < S.sb.tot, S.tl.t j ≤ u ∧ u < S.tl.t (j + 1)
      --> ⊢ |S.tf φ k.choose (u - S.tl.t k.choose)| ≤ q / 128 * √(ρ (u / 1099511627776))
      have a := k.choose_spec; generalize k.choose = j at a
      --> j : ℕ;  a : j < S.sb.tot ∧ S.tl.t j ≤ u ∧ u < S.tl.t (j + 1)
      --> ⊢ |S.tf φ j (u - S.tl.t j)| ≤ q / 128 * √(ρ (u / 1099511627776))
      have ⟨b, c, _⟩ := h.sub hn a.1
      --> b : S.ps j + S.hd0 j + S.hn j < 1073741824;  c : S.hd0 j ≤ 131072
      --> right✝ : TS S.T S.c (S.ps j) (S.hd0 j)
      have d := (S.fi.spec (S.xf (S.sb.own j)) (u - S.tl.t j) (S.ps j) (c.trans (by simp))).2.1
      --> d : S.fi.out (S.xf (S.sb.own j)) (u - S.tl.t j) (S.ps j) (S.hd0 j) ≤ S.ps j + (S.hd0 j - 1)
      simp only [tf]; /-> ⊢ |S.ct φ ((S.sb.own j * 1073741824 + S.fi.out (S.xf (S.sb.own j)) (u - S.tl.t j) (S.ps j) (S.hd0 j)) / 1073741824) ((S.sb.own j * 1073741824 + S.fi.out (S.xf (S.sb.own j)) (u - S.tl.t j) (S.ps j) (S.hd0 j)) % 1073741824)| ≤ q / 128 * √(ρ (u / 1099511627776)) -/ grw [(slot (by om) _).1, v0, (v2 (u / CELL)).2 j a.1 (by om) (by om)]
    --> u j : ℕ;  a : j < S.sb.tot ∧ S.tl.t j ≤ u ∧ u < S.tl.t (j + 1)
    --> ⊢ S.tf φ ⋯.choose (u - S.tl.t ⋯.choose) = S.tf φ j (u - S.tl.t j)
    · generalize_proofs k; /-> k : ∃ j < S.sb.tot, S.tl.t j ≤ u ∧ u < S.tl.t (j + 1)  ⊢ S.tf φ k.choose (u - S.tl.t k.choose) = S.tf φ j (u - S.tl.t j) -/ rw [own_eq S.tl.mono k.choose_spec.2 a.2]
  let m (k) := ∑ u ∈ range CELL, g (k * CELL + u)
  have n : S.tl.t S.sb.tot ≤ CELL * (S.nc + 1) := by rw [nc]; /-> ⊢ S.tl.t S.sb.tot ≤ 1099511627776 * (S.tl.t S.sb.tot / 1099511627776 + 1) -/ om
  have sm : ∑ k ∈ range (S.nc + 1), m k = ∑ j ∈ range S.sb.tot, ∑ v ∈ range (S.tn j), S.tf φ j v := by
    simp only [m, ← sum_grid CELL, Nat.div_add_mod']
    --> ⊢ ∑ x ∈ range (1099511627776 * (S.nc + 1)), g x = ∑ j ∈ range S.sb.tot, ∑ v ∈ range (S.tn j), S.tf φ j v
    rw [eventually_constant_sum g2 n, Cum.sum]
    --> ⊢ ∑ i ∈ range S.sb.tot, ∑ j ∈ range (S.tl.c i), g (S.tl.t i + j) = …
    exact rsum_eq fun j a => rsum_eq fun v b => by rw [g3 _ j (by simpa [Cum.succ, a]), Nat.add_sub_cancel_left]
  refine ⟨S.he.tot + (S.nc + 1), by rw [va] at hv; om, fun t u => if t < S.he.tot then
      l * (S.hz t * S.ct φ (S.hi t) (S.hp t) / CELL - ((S.hz t + u) / CELL : ℕ) * S.ct φ (S.hi t) (S.hp t)) - l ^ 2 * (q / 128 * √(Q (S.he.own t))) ^ 2 / 8
    else l * (m (t - S.he.tot) / CELL - g ((t - S.he.tot) * CELL + u)) - l ^ 2 * (2 * (q / 128 * √(ρ (t - S.he.tot)))) ^ 2 / 8, fun t _ => ?_, fun r hr => ?_⟩
  --> t : ℕ;  x✝ : t < S.he.tot + (S.nc + 1)
  --> ⊢ Fair 1099511627776 ((fun t u => if t < S.he.tot then l * (↑(S.hz t) * S.ct φ (S.hi t) (S.hp t) / ↑1099511627776 - ↑((S.hz t + u) / 1099511627776) * S.ct φ (S.hi t) (S.hp t)) - l ^ 2 * (q / 128 * √(Q (S.he.own t))) ^ 2 / 8 else l * (m (t - S.he.tot) / ↑1099511627776 - g ((t - S.he.tot) * 1099511627776 + u)) - l ^ 2 * (2 * (q / 128 * √(ρ (t - S.he.tot)))) ^ 2 / 8) t)
  · dsimp only; split_ifs; swap; /-> h✝ : ¬t < S.he.tot  ⊢ Fair 1099511627776 fun u => … -/ exact fair 0 _ _ _ (fun u k => by grw [sub_zero, g1, show (_ * CELL + u) / CELL = t - S.he.tot by om]; simp) rfl
    --> h✝ : t < S.he.tot  ⊢ Fair 1099511627776 fun u => …
    refine fair (((S.hz t / CELL : ℕ) + 1 / 2) * S.ct φ (S.hi t) (S.hp t)) _ _ _ (fun u k => ?_) (by rw [← sum_mul, ← Nat.cast_sum, hermite])
    --> u : ℕ;  k : u < 1099511627776
    --> ⊢ |… - (↑(S.hz t / 1099511627776) + 1 / 2) * S.ct φ (S.hi t) (S.hp t)| ≤ q / 128 * √(Q (S.he.own t)) / 2
    grw [← sub_mul, abs_mul, hi, v0]; have : 0 ≤ q / 128 * √(Q (S.he.own t)) := by positivity
    --> ⊢ |↑((S.hz t + u) / 1099511627776) - (↑(S.hz t / 1099511627776) + 1 / 2)| * (q / 128 * √(Q (S.he.own t))) ≤ q / 128 * √(Q (S.he.own t)) / 2
    obtain e | e : (S.hz t + u) / CELL = S.hz t / CELL ∨ (S.hz t + u) / CELL = S.hz t / CELL + 1 := by om
    all_goals norm_num [e]; linarith
  --> r : ℕ → ℕ;  hr : ∀ (t : ℕ), r t < 1099511627776
  --> ⊢ (fun r => …) r ≤ ∑ t ∈ range (S.he.tot + (S.nc + 1)), (fun t u => if t < S.he.tot then l * (↑(S.hz t) * S.ct φ (S.hi t) (S.hp t) / ↑1099511627776 - ↑((S.hz t + u) / 1099511627776) * S.ct φ (S.hi t) (S.hp t)) - l ^ 2 * (q / 128 * √(Q (S.he.own t))) ^ 2 / 8 else l * (m (t - S.he.tot) / ↑1099511627776 - g ((t - S.he.tot) * 1099511627776 + u)) - l ^ 2 * (2 * (q / 128 * √(ρ (t - S.he.tot)))) ^ 2 / 8) t (r t)
  beta_reduce; extract_lets T
  --> T : Step
  --> ⊢ … ≤ ∑ t ∈ range (S.he.tot + (S.nc + 1)), if t < S.he.tot then l * (… - ↑((S.hz t + r t) / 1099511627776) * S.ct φ (S.hi t) (S.hp t)) - … else l * (m (t - S.he.tot) / ↑1099511627776 - g ((t - S.he.tot) * 1099511627776 + r t)) - …
  have e0 : T.n = S.n ∧ T.key = S.key ∧ T.x = S.x ∧ T.lam = S.lam ∧ T.g = S.g ∧ T.ns = S.ns ∧ T.seg = S.seg ∧ T.T = S.T ∧ T.c = S.c ∧ T.ct = S.ct ∧ T.rnd = r := by
    and_intros <;> rfl
  have e := S.same r T rfl
  --> e : T.xf = S.xf ∧ T.sb = S.sb ∧ T.sa = S.sa ∧ T.he = S.he ∧ T.tl = S.tl ∧ T.fi = S.fi ∧ T.nc = S.nc ∧ T.va = S.va ∧ T.vg = S.vg
  clear_value T
  have a (t) (l : t < S.he.tot) : T.sl t / IX = S.hi t ∧ T.sl t % IX = S.hp t := by
    have ⟨a, b⟩ := S.he.pos hs l
    --> a : S.he.own t < S.he.n;  b : t - S.he.cum.t (S.he.own t) < S.he.c (S.he.own t)
    have := h.sub hn a
    --> this : S.ps (S.he.own t) + S.hd0 (S.he.own t) + S.hn (S.he.own t) < 1073741824 ∧ S.hd0 (S.he.own t) ≤ 131072 ∧ TS S.T S.c (S.ps (S.he.own t)) (S.hd0 (S.he.own t))
    simpa only [sl, e, l, if_true, hp, hi, ps, hd0, add_assoc] using slot (p := S.hp t) (by rw [hp]; rw [he_c] at b; om) (S.hi t)
  have b (t) (l : t < S.he.tot) : T.hv t = (S.hz t + r t) / CELL := by simp only [Step.hv, a t l, e, e0, rou_eq _ _ (hr t), hz]
  have p (k) : T.pt k = k * CELL + r (S.he.tot + k) ∧ r (S.he.tot + k) < CELL := by simp only [pt, e, e0, hr, and_self]
  have nt (k) : k < T.nt ↔ T.pt k < S.tl.t S.sb.tot := by
    have := p k; have := p S.nc; have := nc_def S
    --> this✝¹ : T.pt k = k * 1099511627776 + r (S.he.tot + k) ∧ r (S.he.tot + k) < 1099511627776
    --> this✝ : T.pt S.nc = S.nc * 1099511627776 + r (S.he.tot + S.nc) ∧ r (S.he.tot + S.nc) < 1099511627776
    --> this : S.nc = S.tl.t S.sb.tot / 1099511627776
    simp only [nt, e]; /-> ⊢ (k < if T.pt S.nc < S.tl.t S.sb.tot then S.nc + 1 else S.nc) ↔ T.pt k < S.tl.t S.sb.tot -/ obtain rfl | _ := eq_or_ne k S.nc <;> om
  have o : lv T.ld.tot T.ko T.xo φ = ∑ t ∈ range S.he.tot, ((S.hz t + r t) / CELL : ℕ) * S.ct φ (S.hi t) (S.hp t) + ∑ k ∈ range (S.nc + 1), g (T.pt k) := by
    rw [T.merged φ (by simpa only [e]), sum_range_add, eventually_constant_sum (n := S.nc + 1) (N := T.nt) (fun k l => g2 _ (by have := nt k; om)) (by simp only [Step.nt, e]; /-> ⊢ (if T.pt S.nc < S.tl.t S.sb.tot then S.nc + 1 else S.nc) ≤ S.nc + 1 -/ om)]
    --> ⊢ ∑ x ∈ range T.he.tot, ↑(T.vl x) * T.ct φ (T.sl x / 1073741824) (T.sl x % 1073741824) + ∑ x ∈ range T.nt, ↑(T.vl (T.he.tot + x)) * T.ct φ (T.sl (T.he.tot + x) / 1073741824) (T.sl (T.he.tot + x) % 1073741824) = … + ∑ k ∈ range T.nt, g (T.pt k)
    simp only [e, e0, vl]; apply congrArg₂ <;> refine rsum_eq fun t l => ?_; /-> l0 : 0 ≤ l✝;  t : ℕ;  l : t < S.he.tot  ⊢ ↑(if t < S.he.tot then T.hv t else 1) * S.ct φ (T.sl t / 1073741824) (T.sl t % 1073741824) = … -/ simp [l, a t l, b t l]
    --> l0 : 0 ≤ l✝;  t : ℕ;  l : t < T.nt
    --> ⊢ ↑(if S.he.tot + t < S.he.tot then T.hv (S.he.tot + t) else 1) * S.ct φ (T.sl (S.he.tot + t) / 1073741824) (T.sl (S.he.tot + t) % 1073741824) = g (T.pt t)
    have := T.co.spec (by simpa only [co_n, e]) T.tl.mono (monotone_nat_of_le_succ fun k => by have := p k; have := p (k + 1); rw [co_pt]; om) T.tl.zero (k := t) (by simpa [e, ← nt])
    --> this : have i := T.co.sc.t (t + 1); i < T.co.n ∧ T.co.cum i ≤ T.co.pt t ∧ T.co.pt t < T.co.cum (i + 1)
    simp only [co_n, co_cum, co_pt, e] at this
    --> this : T.co.sc.t (t + 1) < S.sb.tot ∧ S.tl.t (T.co.sc.t (t + 1)) ≤ T.pt t ∧ T.pt t < S.tl.t (T.co.sc.t (t + 1) + 1)
    simp [g3 _ _ this, tf, sl, e, ps, hd0]
  have z : ∑ t ∈ range S.he.tot, S.hz t ≤ ∑ t ∈ range S.he.tot, (T.hv t + 1) * CELL := sum_le_sum fun t l => by rw [b t (mem_range.1 l)]; /-> l0 : 0 ≤ l✝;  t : ℕ;  l : t ∈ range S.he.tot  ⊢ S.hz t ≤ ((S.hz t + r t) / 1099511627776 + 1) * 1099511627776 -/ om
  have t : S.tl.t S.sb.tot = ∑ j ∈ range S.sb.tot, S.tn j := by rify; /-> ⊢ ↑(S.tl.t S.sb.tot) = ∑ x ∈ range S.sb.tot, ↑(S.tn x) -/ simpa using S.tl.sum 1 _
  replace z : ∑ t ∈ range S.he.tot, S.hz t + 2 ^ 52 * S.he.tot + 2 ^ 69 * S.sb.tot + 2 ^ 18 * ∑ j ∈ range S.sb.tot, S.tn j ≤ 2 ^ 69 * T.bi := by
    simp [← sum_mul, sum_add_distrib] at z; simp only [bi, e]; rw [va]; clear * - z t n; /-> z : ∑ t ∈ range S.he.tot, S.hz t ≤ (∑ x ∈ range S.he.tot, T.hv x + S.he.tot) * 1099511627776  ⊢ … ≤ 2 ^ 69 * ((∑ x ∈ range S.he.tot, T.hv x) / 536870912 + 16 * (S.he.tot + S.nc + 1) + 2 * S.sb.tot) -/ om
  rify at z
  --> z : ∑ x ∈ range S.he.tot, ↑(S.hz x) + 2 ^ 52 * ↑S.he.tot + 2 ^ 69 * ↑S.sb.tot + 2 ^ 18 * ∑ x ∈ range S.sb.tot, ↑(S.tn x) ≤ 2 ^ 69 * ↑T.bi
  have B := mul_le_mul_of_nonneg_left (h.bias hq hn hx hs) l0
  --> B : l * (lv S.n S.key S.x ψ * ↑1099511627776) ≤ l * (∑ t ∈ range S.he.tot, (↑(S.hz t) * S.ct φ (S.hi t) (S.hp t) + (2 + ↑(S.hz t) / 2 ^ 51) * q) + ∑ j ∈ range S.sb.tot, (∑ v ∈ range (S.tn j), S.tf φ j v + ↑131072 * ((2 + ↑(S.tn j) / 2 ^ 50) * q)))
  rw [o, sum_range_add _ S.he.tot, sum_ite_of_true (by simp), sum_ite_of_false (by simp)]
  simp only [e]; clear_value m
  simp only [mul_pow, Real.sq_sqrt (v1 _), Real.sq_sqrt (v2 _).1, sum_add_distrib, sum_sub_distrib, ← mul_sum, ← sum_mul, ← sum_div, sum_const, card_range, nsmul_eq_mul, Nat.add_sub_cancel_left, sm, p] at B ⊢
  --> B : … ≤ l * (∑ x ∈ range S.he.tot, ↑(S.hz x) * S.ct φ (S.hi x) (S.hp x) + (↑S.he.tot * 2 + (∑ i ∈ range S.he.tot, ↑(S.hz i)) / 2 ^ 51) * q + (∑ x ∈ range S.sb.tot, ∑ v ∈ range (S.tn x), S.tf φ x v + ↑131072 * ((↑S.sb.tot * 2 + (∑ i ∈ range S.sb.tot, ↑(S.tn i)) / 2 ^ 50) * q)))
  --> ⊢ (long)
  push_cast at B ⊢; /-> B : l * (lv S.n S.key S.x ψ * 1099511627776) ≤ l * (… + (… + 131072 * …))  ⊢ (long) -/ linarith only [B, mul_le_mul_of_nonneg_left z (mul_nonneg l0 q0), mul_le_mul_of_nonneg_left v3 (sq_nonneg (l * q))]

end Step
end G
end
end

section -- T.Mat

noncomputable section
namespace Ising
open Finset Matrix
open scoped Matrix.Norms.L2Operator

open Classical in
def ind (p : Prop) : ℝ := if p then 1 else 0
lemma ind_pos {p : Prop} (h : p) : ind p = 1 := by simp [ind, h]
lemma ind_neg {p : Prop} (h : ¬p) : ind p = 0 := by simp [ind, h]
@[simp] lemma ind_true : ind True = 1 := ind_pos trivial
@[simp] lemma ind_false : ind False = 0 := ind_neg id
@[simp] lemma ind_nonneg (p : Prop) : 0 ≤ ind p := by by_cases p <;> simp [*]
@[simp] lemma ind_le_one (p : Prop) : ind p ≤ 1 := by by_cases p <;> simp [*]
lemma ind_eq (p : Prop) [Decidable p] : ind p = if p then 1 else 0 := by by_cases p <;> simp [*]
lemma ind_mono {p q : Prop} (h : p → q) : ind p ≤ ind q := by by_cases p <;> simp_all
lemma ind_and (p q : Prop) : ind (p ∧ q) = ind p * ind q := by by_cases p <;> simp [*]
lemma ind_not (p : Prop) : ind (¬p) = 1 - ind p := by by_cases p <;> simp [*]
lemma ind_or (p q : Prop) : ind (p ∨ q) ≤ ind p + ind q := by by_cases p <;> simp [*]
lemma prod_ind {α} (s : Finset α) (p : α → Prop) : ∏ i ∈ s, ind (p i) = ind (∀ i ∈ s, p i) := by
  classical simp [ind_eq, prod_ite_zero]
lemma ind_ex {α} (s : Finset α) (p : α → Prop) : ind (∃ i ∈ s, p i) ≤ ∑ i ∈ s, ind (p i) := by
  by_cases h : ∃ i ∈ s, p i
  · obtain ⟨i, hi, h⟩ := h
    exact (ind_mono fun _ => h).trans (single_le_sum (f := fun i => ind (p i)) (by simp) hi)
  · rw [ind_neg h]; exact sum_nonneg (by simp)

lemma le_of_pow_le_mul {a b C : ℝ} (hb : 0 < b) (n0 : ℕ) (h : ∀ n, a ^ (n + n0) ≤ C * b ^ (n + n0)) : a ≤ b := by
  by_contra! h'
  --> h' : b < a  ⊢ False
  have h1 := (one_lt_div hb).2 h'
  --> h1 : 1 < a / b
  obtain ⟨n, hn⟩ := pow_unbounded_of_one_lt C h1
  --> n : ℕ;  hn : C < (a / b) ^ n
  have := hn.trans_le (pow_le_pow_right₀ h1.le (Nat.le_add_right n n0))
  --> this : C < (a / b) ^ (n + n0)
  rw [div_pow, lt_div_iff₀ (by positivity)] at this
  --> this : C * b ^ (n + n0) < a ^ (n + n0)
  linarith [h n]

lemma sum_inj_le {α β} {s : Finset α} {t : Finset β} {f : α → ℝ} {g : β → ℝ} (i : α → β)
    (hg : ∀ b ∈ t, 0 ≤ g b) (hi : ∀ a ∈ s, ∀ b ∈ s, f a ≠ 0 → f b ≠ 0 → i a = i b → a = b)
    (h : ∀ a ∈ s, f a ≠ 0 → i a ∈ t ∧ f a ≤ g (i a)) : ∑ a ∈ s, f a ≤ ∑ b ∈ t, g b := by
  classical
  rw [← sum_filter_ne_zero]
  --> ⊢ ∑ x ∈ s with f x ≠ 0, f x ≤ ∑ b ∈ t, g b
  calc _ ≤ ∑ a ∈ s with f a ≠ 0, g (i a) := sum_le_sum (by grind)
    _ = ∑ b ∈ (s.filter (f · ≠ 0)).image i, g b := (sum_image (by intro a; grind)).symm
    _ ≤ _ := sum_le_sum_of_subset_of_nonneg (by grind) (by grind)

lemma four_fun {α} [DistribLattice α] {f g h k : α → ℝ} {s t u v : Finset α}
    (H : ∀ a b, h (a ⊓ b) + k (a ⊔ b) ≤ f a + g b) (H' : ∀ a ∈ s, ∀ b ∈ t, a ⊓ b ∈ u ∧ a ⊔ b ∈ v) :
    (∑ a ∈ s, Real.exp (-f a)) * ∑ a ∈ t, Real.exp (-g a) ≤ (∑ a ∈ u, Real.exp (-h a)) * ∑ a ∈ v, Real.exp (-k a) := by
  classical
  have p (f : α → ℝ) : 0 ≤ fun a => Real.exp (-f a) := fun a => (Real.exp_pos _).le
  refine (four_functions_theorem _ _ _ _ (p f) (p g) (p h) (p k) (fun a b => ?_) s t).trans ?_
  --> a b : α  ⊢ Real.exp (-f a) * Real.exp (-g b) ≤ Real.exp (-h (a ⊓ b)) * Real.exp (-k (a ⊔ b))
  · simp only [← Real.exp_add, Real.exp_le_exp]; /-> ⊢ -f a + -g b ≤ -h (a ⊓ b) + -k (a ⊔ b) -/ linarith [H a b]
  --> ⊢ (∑ a ∈ s ⊼ t, Real.exp (-h a)) * ∑ a ∈ s ⊻ t, Real.exp (-k a) ≤ …
  · gcongr
    --> ⊢ s ⊼ t ⊆ u
    · exact infs_subset_iff.2 fun a ha b hb => (H' a ha b hb).1
    --> ⊢ s ⊻ t ⊆ v
    · exact sups_subset_iff.2 fun a ha b hb => (H' a ha b hb).2

def pad {Y : Type} {n : ℕ} (a b : Y) (ρ : Fin n → Y) (i : ℤ) : Y :=
  if h : i < 0 then a else if h' : i < n then ρ ⟨i.toNat, by omega⟩ else b

section
variable {Y : Type} {n : ℕ} {a b : Y} {ρ : Fin n → Y} {i : ℤ}
lemma pad_lo (h : i < 0) : pad a b ρ i = a := by simp [pad, h]
lemma pad_hi (h : n ≤ i) : pad a b ρ i = b := by grind [pad]
@[simp] lemma pad_fin (i : Fin n) : pad a b ρ i = ρ i := by grind [pad]
@[simp] lemma pad_const : pad a a (fun _ : Fin n => a) i = a := by simp [pad]
lemma pad_cases (n : ℕ) (i : ℤ) : i < 0 ∨ n ≤ i ∨ ∃ j : Fin n, i = j := by
  by_contra! h
  --> h : 0 ≤ i ∧ i < ↑n ∧ ∀ (j : Fin n), i ≠ ↑↑j  ⊢ False
  exact h.2.2 ⟨i.toNat, by omega⟩ (by simp; /-> ⊢ 0 ≤ i -/ omega)
lemma sum_snoc [Fintype Y] (f : (Fin (n + 1) → Y) → ℝ) : ∑ x, f x = ∑ c, ∑ x : Fin n → Y, f (Fin.snoc x c) := by
  rw [← (Fin.snocEquiv _).sum_comp, Fintype.sum_prod_type]; /-> ⊢ ∑ x, ∑ y, f ((Fin.snocEquiv fun i => Y) (x, y)) = ∑ c, ∑ x, f (Fin.snoc x c) -/ rfl
end

variable {Y : Type} [Fintype Y] [DecidableEq Y]

def mprod (A : ℕ → Matrix Y Y ℝ) : ℕ → Matrix Y Y ℝ
  | 0 => 1
  | n + 1 => mprod A n * A n

@[simp] lemma mprod_const (A : Matrix Y Y ℝ) (n) : mprod (fun _ => A) n = A ^ n := by
  induction n <;> simp [mprod, pow_succ, *]

lemma mprod_add {A : ℕ → Matrix Y Y ℝ} (T) (n k) (h : ∀ i < k, A (n + i) = T) : mprod A (n + k) = mprod A n * T ^ k := by
  induction k with
  --> h : ∀ i < 0, A (n + i) = T  ⊢ mprod A (n + 0) = mprod A n * T ^ 0
  | zero => simp
  --> ih : (∀ i < k, A (n + i) = T) → mprod A (n + k) = mprod A n * T ^ k;  h : ∀ i < k + 1, A (n + i) = T
  --> ⊢ mprod A (n + (k + 1)) = mprod A n * T ^ (k + 1)
  | succ k ih => rw [← add_assoc, mprod, ih (by grind), h k (by omega), pow_succ, mul_assoc]

lemma sum_pad (A : ℕ → Matrix Y Y ℝ) (n : ℕ) (a b : Y) :
    ∑ ρ : Fin n → Y, ∏ i ∈ range (n + 1), A i (pad a b ρ (i - 1)) (pad a b ρ i) = mprod A (n + 1) a b := by
  induction n generalizing b with
  --> ⊢ ∑ ρ, ∏ i ∈ range (0 + 1), A i (pad a b ρ (↑i - 1)) (pad a b ρ ↑i) = mprod A (0 + 1) a b
  | zero => simp [mprod, pad]
  | succ n ih =>
    --> ih : ∀ (b : Y), ∑ ρ, ∏ i ∈ range (n + 1), A i (pad a b ρ (↑i - 1)) (pad a b ρ ↑i) = mprod A (n + 1) a b
    --> ⊢ ∑ ρ, ∏ i ∈ range (n + 1 + 1), A i (pad a b ρ (↑i - 1)) (pad a b ρ ↑i) = mprod A (n + 1 + 1) a b
    rw [sum_snoc, mprod, mul_apply]
    --> ⊢ ∑ c, ∑ x, ∏ i ∈ range (n + 1 + 1), A i (pad a b (Fin.snoc x c) (↑i - 1)) (pad a b (Fin.snoc x c) ↑i) = ∑ j, mprod A (n + 1) a j * A (n + 1) j b
    refine sum_congr rfl fun c _ => ?_
    --> c : Y;  x✝ : c ∈ univ  ⊢ … = mprod A (n + 1) a c * A (n + 1) c b
    rw [← ih, sum_mul]
    --> ⊢ … = ∑ i, (∏ i_1 ∈ range (n + 1), A i_1 (pad a c i (↑i_1 - 1)) (pad a c i ↑i_1)) * A (n + 1) c b
    refine sum_congr rfl fun ρ _ => ?_
    --> ρ : Fin n → Y;  x✝ : ρ ∈ univ
    --> ⊢ ∏ i ∈ range (n + 1 + 1), A i (pad a b (Fin.snoc ρ c) (↑i - 1)) (pad a b (Fin.snoc ρ c) ↑i) = (∏ i ∈ range (n + 1), A i (pad a c ρ (↑i - 1)) (pad a c ρ ↑i)) * A (n + 1) c b
    have this (i : ℤ) (h : i ≤ n) : pad a b (Fin.snoc ρ c) i = pad a c ρ i := by
      simp only [pad, Fin.snoc]; /-> ⊢ (if h : i < 0 then a else if h' : i < ↑(n + 1) then if h_1 : i.toNat < n then cast ⋯ (ρ (⟨i.toNat, ⋯⟩.castLT ⋯)) else cast ⋯ c else b) = if h : i < 0 then a else if h' : i < ↑n then ρ ⟨i.toNat, ⋯⟩ else c -/ split_ifs <;> first | rfl | omega
    rw [prod_range_succ, this _ (by omega), pad_hi (by omega), pad_hi le_rfl]
    --> ⊢ (∏ x ∈ range (n + 1), A x (pad a b (Fin.snoc ρ c) (↑x - 1)) (pad a b (Fin.snoc ρ c) ↑x)) * A (n + 1) c b = …
    congr 1
    --> ⊢ ∏ x ∈ range (n + 1), … = ∏ i ∈ range (n + 1), …
    exact prod_congr rfl fun i hi => by rw [this _ (by grind), this _ (by grind)]

lemma sum_cyc (A : ℕ → Matrix Y Y ℝ) (n : ℕ) :
    ∑ x : Fin (n + 1) → Y, ∏ k : Fin (n + 1), A k (x k) (x (k + 1)) = (mprod A (n + 1)).trace := by
  have this (G : Matrix Y Y ℝ) : ∑ x : Fin (n + 1) → Y, (∏ k : Fin n, A k (x k.castSucc) (x k.succ)) * G (x (Fin.last n)) (x 0)
      = (mprod A n * G).trace := by
    induction n generalizing G with
    --> ⊢ ∑ x, (∏ k, A (↑k) (x k.castSucc) (x k.succ)) * G (x (Fin.last 0)) (x 0) = (mprod A 0 * G).trace
    | zero => rw [sum_snoc]; /-> ⊢ ∑ c, ∑ x, (∏ k, A (↑k) (Fin.snoc x c k.castSucc) (Fin.snoc x c k.succ)) * G (Fin.snoc x c (Fin.last 0)) (Fin.snoc x c 0) = (mprod A 0 * G).trace -/ simp [mprod, trace, Fin.snoc]
    | succ n ih =>
      --> ih : ∀ (G : Matrix Y Y ℝ), ∑ x, (∏ k, A (↑k) (x k.castSucc) (x k.succ)) * G (x (Fin.last n)) (x 0) = (mprod A n * G).trace
      --> ⊢ ∑ x, (∏ k, A (↑k) (x k.castSucc) (x k.succ)) * G (x (Fin.last (n + 1))) (x 0) = (mprod A (n + 1) * G).trace
      rw [mprod, mul_assoc, ← ih, sum_snoc, sum_comm]
      --> ⊢ ∑ y, ∑ x, (∏ k, A (↑k) (Fin.snoc y x k.castSucc) (Fin.snoc y x k.succ)) * G (Fin.snoc y x (Fin.last (n + 1))) (Fin.snoc y x 0) = ∑ x, … * (A n * G) (x (Fin.last n)) (x 0)
      simp [Fin.prod_univ_castSucc, mul_apply, mul_sum, mul_assoc, Fin.succ_castSucc, -Fin.castSucc_succ]
  simp [mprod, ← this, Fin.prod_univ_castSucc]

abbrev Rg (m : ℕ) := Fin (2 * m + 1 + 1)
def elo {m} (k : Rg m) : Rg m := if k.val % 2 = 0 then k else k + 1
def ehi {m} (k : Rg m) : Rg m := if k.val % 2 = 0 then k + 1 else k

lemma sum_alt (A : Matrix Y Y ℝ) (m : ℕ) :
    ∑ x : Rg m → Y, ∏ k, A (x (elo k)) (x (ehi k)) = ((A * Aᵀ) ^ (m + 1)).trace := by
  have this (m : ℕ) : mprod (fun k => if k % 2 = 0 then A else Aᵀ) (2 * m) = (A * Aᵀ) ^ m := by
    induction m <;> simp [mul_add, mprod, pow_succ, mul_assoc, *]
  rw [← this]
  --> ⊢ ∑ x, ∏ k, A (x (elo k)) (x (ehi k)) = (mprod (fun k => if k % 2 = 0 then A else Aᵀ) (2 * (m + 1))).trace
  refine Eq.trans ?_ (sum_cyc _ (2 * m + 1))
  --> ⊢ ∑ x, ∏ k, A (x (elo k)) (x (ehi k)) = ∑ x, ∏ k, (if ↑k % 2 = 0 then A else Aᵀ) (x k) (x (k + 1))
  congr! 2 with x _ k
  --> x : Rg m → Y;  a✝¹ : x ∈ univ;  k : Rg m;  a✝ : k ∈ univ
  --> ⊢ A (x (elo k)) (x (ehi k)) = (if ↑k % 2 = 0 then A else Aᵀ) (x k) (x (k + 1))
  unfold elo ehi; /-> ⊢ A (x (if ↑k % 2 = 0 then k else k + 1)) (x (if ↑k % 2 = 0 then k + 1 else k)) = … -/ split_ifs <;> rfl

lemma mulVec_sq_le (A : Matrix Y Y ℝ) (v : Y → ℝ) : ∑ i, (A *ᵥ v) i ^ 2 ≤ ‖A‖ ^ 2 * ∑ i, v i ^ 2 := by
  have := pow_le_pow_left₀ (norm_nonneg _) (l2_opNorm_mulVec A (WithLp.toLp 2 v)) 2
  --> this : ‖(EuclideanSpace.equiv Y ℝ).symm (A *ᵥ (WithLp.toLp 2 v).ofLp)‖ ^ 2 ≤ (‖A‖ * ‖WithLp.toLp 2 v‖) ^ 2
  simpa [mul_pow, EuclideanSpace.norm_sq_eq] using this

lemma entry_le_norm (A : Matrix Y Y ℝ) (a b : Y) : A a b ≤ ‖A‖ := by
  refine (abs_le_of_sq_le_sq' ?_ (norm_nonneg _)).2
  --> ⊢ A a b ^ 2 ≤ ‖A‖ ^ 2
  refine (single_le_sum (f := fun i => A i b ^ 2) (fun _ _ => sq_nonneg _) (mem_univ a)).trans ?_
  --> ⊢ ∑ x, A x b ^ 2 ≤ ‖A‖ ^ 2
  simpa [Pi.single_apply] using mulVec_sq_le A (Pi.single b 1)

lemma norm_tr (A : Matrix Y Y ℝ) : ‖Aᵀ‖ = ‖A‖ := l2_opNorm_conjTranspose A
lemma norm_mul_tr (A : Matrix Y Y ℝ) : ‖A * Aᵀ‖ = ‖A‖ ^ 2 := by
  rw [← norm_tr A, sq]; /-> ⊢ ‖A * Aᵀ‖ = ‖Aᵀ‖ * ‖Aᵀ‖ -/ exact l2_opNorm_conjTranspose_mul_self Aᵀ

lemma spec (A : Matrix Y Y ℝ) (h : Aᵀ = A) : ∃ (U : Matrix Y Y ℝ) (d : Y → ℝ), Uᵀ * U = 1 ∧ U * Uᵀ = 1 ∧
    (∀ n : ℕ, A ^ n = U * diagonal (d ^ n) * Uᵀ) ∧ ‖A‖ = ‖d‖ ∧ (∀ n : ℕ, (A ^ n).trace = ∑ i, d i ^ n) ∧
    (∀ (n : ℕ) v w, v ⬝ᵥ (A ^ n) *ᵥ w = ∑ i, d i ^ n * ((Uᵀ *ᵥ v) i * (Uᵀ *ᵥ w) i)) ∧ (A.PosSemidef → ∀ i, 0 ≤ d i) := by
  have hA : A.IsHermitian := h
  have h0 : A = hA.eigenvectorUnitary.1 * diagonal hA.eigenvalues * hA.eigenvectorUnitary.1ᵀ := hA.spectral_theorem
  have hp : A.PosSemidef → ∀ i, 0 ≤ hA.eigenvalues i := fun h => h.eigenvalues_nonneg
  generalize hA.eigenvalues = d at *
  --> d : Y → ℝ;  h0 : A = ↑hA.eigenvectorUnitary * diagonal d * (↑hA.eigenvectorUnitary)ᵀ
  --> hp : A.PosSemidef → ∀ (i : Y), 0 ≤ d i
  generalize hA.eigenvectorUnitary = U at *
  --> U : ↥(unitaryGroup Y ℝ);  h0 : A = ↑U * diagonal d * (↑U)ᵀ
  obtain ⟨U, hU⟩ := U
  --> U : Matrix Y Y ℝ;  hU : U ∈ unitaryGroup Y ℝ;  h0 : A = ↑⟨U, hU⟩ * diagonal d * (↑⟨U, hU⟩)ᵀ
  have h1 : Uᵀ * U = 1 := hU.1
  have h2 : U * Uᵀ = 1 := hU.2
  have h3 (n : ℕ) : A ^ n = U * diagonal (d ^ n) * Uᵀ := by
    induction n with
    --> ⊢ A ^ 0 = U * diagonal (d ^ 0) * Uᵀ
    | zero => simp [h2]
    | succ n ih =>
      --> ih : A ^ n = U * diagonal (d ^ n) * Uᵀ  ⊢ A ^ (n + 1) = U * diagonal (d ^ (n + 1)) * Uᵀ
      rw [pow_succ, ih, h0]; simp only [← mul_assoc]
      --> ⊢ U * diagonal (d ^ n) * Uᵀ * U * diagonal d * Uᵀ = U * diagonal (d ^ (n + 1)) * Uᵀ
      rw [mul_assoc _ Uᵀ, h1, mul_one, mul_assoc U, diagonal_mul_diagonal]; /-> ⊢ (U * diagonal fun i => (d ^ n) i * d i) * Uᵀ = U * diagonal (d ^ (n + 1)) * Uᵀ -/ rfl
  refine ⟨U, d, h1, h2, h3, ?_, fun n => ?_, fun n v w => ?_, hp⟩
  --> ⊢ ‖A‖ = ‖d‖
  · rw [h0, CStarRing.norm_mul_mem_unitary _ (U := Uᵀ) ⟨h2, h1⟩, CStarRing.norm_mem_unitary_mul _ hU, l2_opNorm_diagonal]
  --> n : ℕ  ⊢ (A ^ n).trace = ∑ i, d i ^ n
  · rw [h3, trace_mul_cycle, h1]; /-> ⊢ (1 * diagonal (d ^ n)).trace = ∑ i, d i ^ n -/ simp
  --> n : ℕ;  v w : Y → ℝ  ⊢ v ⬝ᵥ A ^ n *ᵥ w = ∑ i, d i ^ n * ((Uᵀ *ᵥ v) i * (Uᵀ *ᵥ w) i)
  · rw [h3, ← mulVec_mulVec, ← mulVec_mulVec, dotProduct_mulVec, ← mulVec_transpose]
    --> ⊢ Uᵀ *ᵥ v ⬝ᵥ diagonal (d ^ n) *ᵥ Uᵀ *ᵥ w = ∑ i, d i ^ n * ((Uᵀ *ᵥ v) i * (Uᵀ *ᵥ w) i)
    simp only [dotProduct, mulVec_diagonal]; /-> ⊢ ∑ x, (Uᵀ *ᵥ v) x * ((d ^ n) x * (Uᵀ *ᵥ w) x) = ∑ i, d i ^ n * ((Uᵀ *ᵥ v) i * (Uᵀ *ᵥ w) i) -/ exact sum_congr rfl fun _ _ => mul_left_comm ..

lemma psd_mul_tr (A : Matrix Y Y ℝ) : (A * Aᵀ).PosSemidef := posSemidef_self_mul_conjTranspose A

lemma trace_pow_le (A : Matrix Y Y ℝ) (m : ℕ) : ((A * Aᵀ) ^ (m + 1)).trace ≤ (∑ a, ∑ b, A a b ^ 2) ^ (m + 1) := by
  obtain ⟨U, d, -, -, -, -, h, -, hp⟩ := spec (A * Aᵀ) (by simp)
  --> U : Matrix Y Y ℝ;  d : Y → ℝ;  h : ∀ (n : ℕ), ((A * Aᵀ) ^ n).trace = ∑ i, d i ^ n
  --> hp : (A * Aᵀ).PosSemidef → ∀ (i : Y), 0 ≤ d i
  have hp := hp (psd_mul_tr A)
  --> hp : ∀ (i : Y), 0 ≤ d i
  have : ∑ a, ∑ b, A a b ^ 2 = ∑ i, d i := by simpa [trace, mul_apply, sq] using h 1
  rw [this, h, pow_succ, mul_sum]
  --> ⊢ ∑ i, d i ^ (m + 1) ≤ ∑ i, (∑ i, d i) ^ m * d i
  refine sum_le_sum fun i hi => ?_
  --> i : Y;  hi : i ∈ univ  ⊢ d i ^ (m + 1) ≤ (∑ i, d i) ^ m * d i
  have := hp i
  --> this : 0 ≤ d i
  rw [pow_succ]; gcongr; /-> ⊢ d i ≤ ∑ i, d i -/ exact single_le_sum (fun i _ => hp i) hi

variable [Nonempty Y]

lemma exists_norm_eq (d : Y → ℝ) : ∃ i, ‖d‖ = |d i| := by
  obtain ⟨i, hi⟩ := Finite.exists_max fun i => |d i|
  --> i : Y;  hi : ∀ (x : Y), |d x| ≤ |d i|
  exact ⟨i, le_antisymm ((pi_norm_le_iff_of_nonempty _).2 hi) (norm_le_pi_norm d i)⟩

lemma norm_pow_le_trace (A : Matrix Y Y ℝ) (m : ℕ) : ‖A‖ ^ (2 * (m + 1)) ≤ ((A * Aᵀ) ^ (m + 1)).trace := by
  obtain ⟨U, d, -, -, -, hn, h, -, hp⟩ := spec (A * Aᵀ) (by simp)
  --> U : Matrix Y Y ℝ;  d : Y → ℝ;  hn : ‖A * Aᵀ‖ = ‖d‖
  --> h : ∀ (n : ℕ), ((A * Aᵀ) ^ n).trace = ∑ i, d i ^ n;  hp : (A * Aᵀ).PosSemidef → ∀ (i : Y), 0 ≤ d i
  have hp := hp (psd_mul_tr A)
  --> hp : ∀ (i : Y), 0 ≤ d i
  obtain ⟨i, hi⟩ := exists_norm_eq d
  --> i : Y;  hi : ‖d‖ = |d i|
  rw [pow_mul, ← norm_mul_tr, hn, hi, h, abs_of_nonneg (hp i)]
  --> ⊢ d i ^ (m + 1) ≤ ∑ i, d i ^ (m + 1)
  exact single_le_sum (fun i _ => pow_nonneg (hp i) (m + 1)) (mem_univ i)

lemma norm_mprod (A : ℕ → Matrix Y Y ℝ) (n) : ‖mprod A n‖ ≤ ∏ i ∈ range n, ‖A i‖ := by
  induction n with
  --> ⊢ ‖mprod A 0‖ ≤ ∏ i ∈ range 0, ‖A i‖
  | zero => simp [mprod]
  --> ih : ‖mprod A n‖ ≤ ∏ i ∈ range n, ‖A i‖  ⊢ ‖mprod A (n + 1)‖ ≤ ∏ i ∈ range (n + 1), ‖A i‖
  | succ n ih => rw [prod_range_succ, mprod]; /-> ⊢ ‖mprod A n * A n‖ ≤ (∏ x ∈ range n, ‖A x‖) * ‖A n‖ -/ exact (norm_mul_le _ _).trans (by gcongr)

lemma mprod_le {A : ℕ → Matrix Y Y ℝ} {k : ℕ → ℝ} (h : ∀ i, ‖A i‖ ≤ k i) (n a b) : mprod A n a b ≤ ∏ i ∈ range n, k i :=
  (entry_le_norm _ _ _).trans ((norm_mprod _ _).trans (prod_le_prod (by simp) fun i _ => h i))

lemma pow_entry_nonneg {A : Matrix Y Y ℝ} (h : ∀ a b, 0 ≤ A a b) (n : ℕ) (a b) : 0 ≤ (A ^ n) a b :=
  pow_apply_nonneg h n a b

lemma trace_le_entry {A : Matrix Y Y ℝ} {c : ℝ} (e) (h0 : ∀ a b, 0 ≤ A a b) (hs : Aᵀ = A) (h : ∀ a b, A a b ≤ c * A e b) (m : ℕ) :
    ((A * Aᵀ) ^ (m + 1)).trace ≤ Fintype.card Y * (c ^ 2 * (A ^ (2 * m + 1 + 1)) e e) := by
  rw [hs, ← sq, ← pow_mul, show 2 * (m + 1) = 2 * m + 1 + 1 from rfl, pow_succ A, pow_succ' A, ← nsmul_eq_mul]
  --> ⊢ (A * A ^ (2 * m) * A).trace ≤ Fintype.card Y • (c ^ 2 * (A * A ^ (2 * m) * A) e e)
  refine sum_le_card_nsmul _ _ _ fun a _ => ?_
  --> a : Y;  x✝ : a ∈ univ  ⊢ (A * A ^ (2 * m) * A).diag a ≤ c ^ 2 * (A * A ^ (2 * m) * A) e e
  simp only [diag_apply, mul_apply, sum_mul, mul_sum]
  --> ⊢ ∑ x, ∑ i, A a i * (A ^ (2 * m)) i x * A x a ≤ ∑ x, ∑ i, c ^ 2 * (A e i * (A ^ (2 * m)) i x * A x e)
  gcongr 2 with b _ d
  --> b : Y;  a✝¹ : b ∈ univ;  d : Y;  a✝ : d ∈ univ
  --> ⊢ A a d * (A ^ (2 * m)) d b * A b a ≤ c ^ 2 * (A e d * (A ^ (2 * m)) d b * A b e)
  have s (a b) : A a b = A b a := congrFun₂ hs b a
  have := mul_le_mul (h a d) (h a b) (h0 _ _) ((h0 _ _).trans (h a d))
  --> this : A a d * A a b ≤ c * A e d * (c * A e b)
  rw [s b, s b]
  --> ⊢ A a d * (A ^ (2 * m)) d b * A a b ≤ c ^ 2 * (A e d * (A ^ (2 * m)) d b * A e b)
  nlinarith [pow_entry_nonneg h0 (2 * m) d b]

end Ising
end
end

section -- T.Top

noncomputable section
namespace Ising
open Finset Matrix Kronecker

/-- What a gap and an approximate fixed point, of squared norm `V` and energy `E`, say about the moments `m`. -/
def Lead (m : ℕ → ℝ) (V E o r γ : ℝ) := ∃ N, 0 < N ∧ (∀ n, m (2 * n) ≤ N ^ (2 * n)) ∧ E ≤ N * V ∧ N * V ≤ E + 1.001 * (r ^ 2 / (1 - γ)) ∧
  ∀ α, 0 < α → (α + 0.0001) ^ 2 * V ≤ (1.000001 * |o|) ^ 2 → ∀ n, α ^ 2 * N ^ (2 * n) ≤ m (2 * n)

variable {I K T S : Type} [Fintype I] [DecidableEq I] [Fintype K] [DecidableEq K] [Fintype T] [Fintype S] [DecidableEq S] {r γ : ℝ}
lemma lead0 (d z v : I → ℝ) (r1 : r ^ 2 ≤ 1e-14) (g1 : γ ≤ 0.99) (hv : 0.999 ≤ ∑ i, v i ^ 2) (hz : ∑ i, z i ^ 2 ≤ 1)
    (gap : ∀ x : I → ℝ, ∑ i, z i * x i = 0 → ∑ i, d i * x i ^ 2 ≤ γ * ∑ i, x i ^ 2) (pos : ∀ n : ℕ, 0 ≤ ∑ i, d i ^ n * z i ^ 2)
    (res : ∑ i, (d i - 1) ^ 2 * v i ^ 2 ≤ r ^ 2) : Lead (fun n => ∑ i, d i ^ n * z i ^ 2) (∑ i, v i ^ 2) (∑ i, d i * v i ^ 2) (∑ i, z i * v i) r γ := by
  obtain ⟨i, hi⟩ : ∃ i, (d i - 1) ^ 2 < 1e-6 ^ 2 := by
    by_contra! h
    --> h : ∀ (i : I), 1e-6 ^ 2 ≤ (d i - 1) ^ 2  ⊢ False
    grw [← h, ← mul_sum] at res; /-> res : 1e-6 ^ 2 * ∑ i, v i ^ 2 ≤ r ^ 2 -/ linarith
  have ⟨i0, i1⟩ := abs_lt_of_sq_lt_sq' hi (by norm_num)
  --> i0 : -1e-6 < d i - 1;  i1 : d i - 1 < 1e-6
  have p : 0 < d i := by linarith
  have g (j) (hj : j ≠ i) : d j ≤ γ := by
    have g (a b) := gap (Pi.single i a + Pi.single j b)
    --> g : ∀ (a b : ℝ), ∑ i_1, z i_1 * (Pi.single i a + Pi.single j b) i_1 = 0 → ∑ i_1, d i_1 * (Pi.single i a + Pi.single j b) i_1 ^ 2 ≤ γ * ∑ i_1, (Pi.single i a + Pi.single j b) i_1 ^ 2
    simp [sq, Pi.single_apply, mul_add, sum_add_distrib, hj, hj.symm] at g
    --> g : ∀ (a b : ℝ), z i * a + z j * b = 0 → d i * (a * a) + d j * (b * b) ≤ γ * (a * a) + γ * (b * b)
    have : z i ≠ 0 := fun h => by linarith [g 1 0 (by simp [h])]
    refine le_of_mul_le_mul_right ?_ (mul_self_pos.2 this)
    --> ⊢ d j * (z i * z i) ≤ γ * (z i * z i)
    linarith [g (z j) (-z i) (by ring), mul_nonneg (sq_nonneg (z j)) (show 0 ≤ d i - γ by linarith)]
  have le (j) : d j ≤ d i := by obtain rfl | h := eq_or_ne j i; rfl; /-> h : j ≠ i -/ linarith [g j h]
  refine ⟨d i, p, fun n => ?_, ?_, ?_, fun α a0 h n => ?_⟩
  --> n : ℕ  ⊢ (fun n => ∑ i, d i ^ n * z i ^ 2) (2 * n) ≤ d i ^ (2 * n)
  · refine le_trans ?_ (mul_le_of_le_one_right (by positivity) hz)
    --> ⊢ (fun n => ∑ i, d i ^ n * z i ^ 2) (2 * n) ≤ d i ^ (2 * n) * ∑ i, z i ^ 2
    simp only [mul_sum, pow_mul]
    --> ⊢ ∑ x, (d x ^ 2) ^ n * z x ^ 2 ≤ ∑ i_1, (d i ^ 2) ^ n * z i_1 ^ 2
    refine sum_le_sum fun j _ => ?_
    --> j : I;  x✝ : j ∈ univ  ⊢ (d j ^ 2) ^ n * z j ^ 2 ≤ (d i ^ 2) ^ n * z j ^ 2
    obtain h | h := eq_or_ne (z j) 0; /-> h : z j = 0 -/ simp [h]
    --> h : z j ≠ 0
    gcongr ?_ ^ _ * _
    --> ⊢ d j ^ 2 ≤ d i ^ 2
    obtain k | k := le_total (-d j) (d i); /-> k : -d j ≤ d i -/ exact sq_le_sq' (by linarith) (le j)
    --> k : d i ≤ -d j
    refine le_of_pow_le_mul (C := (z j ^ 2)⁻¹) (by positivity) 0 fun n => ?_
    --> ⊢ (d j ^ 2) ^ (n + 0) ≤ (z j ^ 2)⁻¹ * (d i ^ 2) ^ (n + 0)
    have := single_le_sum (fun k _ => mul_nonneg (sub_nonneg.2 ((odd_two_mul_add_one n).pow_le_pow.2 (le k))) (sq_nonneg (z k))) (mem_univ j)
    --> this : (d i ^ (2 * n + 1) - d j ^ (2 * n + 1)) * z j ^ 2 ≤ ∑ x, (d i ^ (2 * n + 1) - d x ^ (2 * n + 1)) * z x ^ 2
    simp only [sub_mul, sum_sub_distrib, ← mul_sum] at this
    --> this : d i ^ (2 * n + 1) * z j ^ 2 - d j ^ (2 * n + 1) * z j ^ 2 ≤ d i ^ (2 * n + 1) * ∑ i, z i ^ 2 - ∑ x, d x ^ (2 * n + 1) * z x ^ 2
    grw [hz, ← pos] at this
    --> this : d i ^ (2 * n + 1) * z j ^ 2 - d j ^ (2 * n + 1) * z j ^ 2 ≤ d i ^ (2 * n + 1) * 1 - 0
    simp only [pow_succ _ (2 * n), pow_mul] at this
    --> this : (d i ^ 2) ^ n * d i * z j ^ 2 - (d j ^ 2) ^ n * d j * z j ^ 2 ≤ (d i ^ 2) ^ n * d i * 1 - 0
    rw [le_inv_mul_iff₀ (by positivity), ← mul_le_mul_iff_left₀ p, add_zero]
    --> ⊢ z j ^ 2 * (d j ^ 2) ^ n * d i ≤ (d i ^ 2) ^ n * d i
    nth_grw 1 [k]
    --> ⊢ z j ^ 2 * (d j ^ 2) ^ n * -d j ≤ (d i ^ 2) ^ n * d i
    linarith [show 0 ≤ (d i ^ 2) ^ n * d i * z j ^ 2 by positivity]
  --> ⊢ ∑ i, d i * v i ^ 2 ≤ d i * ∑ i, v i ^ 2
  · rw [mul_sum]; gcongr; /-> hi : (d i✝ - 1) ^ 2 < 1e-6 ^ 2;  i0 : -1e-6 < d i✝ - 1;  i1 : d i✝ - 1 < 1e-6;  p : 0 < d i✝;  g : ∀ (j : I), j ≠ i✝ → d j ≤ γ;  le : ∀ (j : I), d j ≤ d i✝;  a✝ : i ∈ univ  ⊢ d i ≤ d i✝ -/ apply le
  --> ⊢ d i * ∑ i, v i ^ 2 ≤ ∑ i, d i * v i ^ 2 + 1.001 * (r ^ 2 / (1 - γ))
  · rw [mul_div_left_comm]; grw [← res]; rw [mul_sum, sum_mul, ← sum_add_distrib]
    swap; /-> ⊢ 0 ≤ 1.001 / (1 - γ) -/ exact div_nonneg (by norm_num) (by linarith)
    --> ⊢ ∑ i_1, d i * v i_1 ^ 2 ≤ ∑ x, (d x * v x ^ 2 + (d x - 1) ^ 2 * v x ^ 2 * (1.001 / (1 - γ)))
    gcongr with j
    --> j : I;  a✝ : j ∈ univ  ⊢ d i * v j ^ 2 ≤ d j * v j ^ 2 + (d j - 1) ^ 2 * v j ^ 2 * (1.001 / (1 - γ))
    rw [mul_right_comm, ← add_mul]; gcongr
    --> ⊢ d i ≤ d j + (d j - 1) ^ 2 * (1.001 / (1 - γ))
    rw [← sub_le_iff_le_add', mul_div, le_div_iff₀ (by linarith)]
    --> ⊢ (d i - d j) * (1 - γ) ≤ (d j - 1) ^ 2 * 1.001
    obtain rfl | h := eq_or_ne j i; /-> hi : (d j - 1) ^ 2 < 1e-6 ^ 2;  i0 : -1e-6 < d j - 1;  i1 : d j - 1 < 1e-6;  p : 0 < d j;  g : ∀ (j_1 : I), j_1 ≠ j → d j_1 ≤ γ;  le : ∀ (j_1 : I), d j_1 ≤ d j  ⊢ (d j - d j) * (1 - γ) ≤ (d j - 1) ^ 2 * 1.001 -/ linarith [sq_nonneg (d j - 1)]
    --> h : j ≠ i
    have := g j h
    --> this : d j ≤ γ
    linarith [mul_le_mul (show d i - d j ≤ 1.001 * (1 - d j) by linarith) (show 1 - γ ≤ 1 - d j by linarith) (by linarith) (by linarith)]
  --> α : ℝ;  a0 : 0 < α;  h : (α + 1e-4) ^ 2 * ∑ i, v i ^ 2 ≤ (1.000001 * |∑ i, z i * v i|) ^ 2;  n : ℕ
  --> ⊢ α ^ 2 * d i ^ (2 * n) ≤ (fun n => ∑ i, d i ^ n * z i ^ 2) (2 * n)
  · simp only [pow_mul]
    --> ⊢ α ^ 2 * (d i ^ 2) ^ n ≤ ∑ x, (d x ^ 2) ^ n * z x ^ 2
    refine le_trans ?_ (single_le_sum (fun _ _ => by positivity) (mem_univ i))
    --> ⊢ α ^ 2 * (d i ^ 2) ^ n ≤ (d i ^ 2) ^ n * z i ^ 2
    rw [mul_comm]; gcongr _ * ?_
    --> ⊢ α ^ 2 ≤ z i ^ 2
    have c := sum_sq_le_sum_mul_sum_of_sq_le_mul univ (r := fun j => z j * v j - if j = i then z j * v j else 0) (fun j _ => sq_nonneg (z j))
      (g := fun j => 10000 * ((d j - 1) ^ 2 * v j ^ 2)) (fun _ _ => by positivity) fun j _ => by
        --> j : I;  x✝ : j ∈ univ
        --> ⊢ (z j * v j - if j = i then z j * v j else 0) ^ 2 ≤ z j ^ 2 * (10000 * ((d j - 1) ^ 2 * v j ^ 2))
        split_ifs with h; simp; /-> h : j = i  ⊢ 0 ≤ z j ^ 2 * (10000 * ((d j - 1) ^ 2 * v j ^ 2)) -/ positivity
        --> h : ¬j = i  ⊢ (z j * v j - 0) ^ 2 ≤ z j ^ 2 * (10000 * ((d j - 1) ^ 2 * v j ^ 2))
        linarith [mul_le_mul_of_nonneg_left (one_le_pow₀ (n := 2) (show 1 ≤ 100 * (1 - d j) by linarith [g j h])) (sq_nonneg (z j * v j))]
    --> c : (∑ i_1, (z i_1 * v i_1 - if i_1 = i then z i_1 * v i_1 else 0)) ^ 2 ≤ (∑ i, z i ^ 2) * ∑ i, 10000 * ((d i - 1) ^ 2 * v i ^ 2)
    simp [sum_sub_distrib, ← mul_sum] at c
    --> c : (∑ x, z x * v x - z i * v i) ^ 2 ≤ (∑ i, z i ^ 2) * (10000 * ∑ i, (d i - 1) ^ 2 * v i ^ 2)
    grw [hz, res, r1] at c
    --> c : (∑ x, z x * v x - z i * v i) ^ 2 ≤ 1 * (10000 * 1e-14)
    have c := abs_le_of_sq_le_sq (c.trans (show _ ≤ 1e-5 ^ 2 by norm_num)) (by norm_num)
    --> c : |∑ x, z x * v x - z i * v i| ≤ 1e-5
    have b := Real.abs_le_sqrt (single_le_sum (fun j _ => sq_nonneg (v j)) (mem_univ i))
    --> b : |v i| ≤ √(∑ x, v x ^ 2)
    have h := Real.sqrt_le_sqrt h
    --> h : √((α + 1e-4) ^ 2 * ∑ i, v i ^ 2) ≤ √((1.000001 * |∑ i, z i * v i|) ^ 2)
    rw [Real.sqrt_mul (sq_nonneg _), Real.sqrt_sq (by positivity), Real.sqrt_sq (by positivity)] at h
    --> h : (α + 1e-4) * √(∑ i, v i ^ 2) ≤ 1.000001 * |∑ i, z i * v i|
    have := Real.le_sqrt_of_sq_le (x := 0.9) (le_trans (by norm_num) hv)
    --> this : 0.9 ≤ √(∑ i, v i ^ 2)
    rw [← sq_abs (z i)]; gcongr
    --> ⊢ α ≤ |z i|
    by_contra! k
    --> k : |z i| < α  ⊢ False
    grw [← abs_sub_abs_le_abs_sub, abs_mul, b] at c
    --> c : |∑ x, z x * v x| - |z i| * √(∑ x, v x ^ 2) ≤ 1e-5
    have e := c
    --> e : |∑ x, z x * v x| - |z i| * √(∑ x, v x ^ 2) ≤ 1e-5
    grw [(sq_le_one_iff_abs_le_one _).1 ((single_le_sum (fun j _ => sq_nonneg (z j)) (mem_univ i)).trans hz)] at e
    --> e : |∑ x, z x * v x| - 1 * √(∑ x, v x ^ 2) ≤ 1e-5
    grw [k.le] at c; /-> c : |∑ x, z x * v x| - α * √(∑ x, v x ^ 2) ≤ 1e-5 -/ linarith

def amp (A : T → Matrix I I ℝ) (x y : I → ℝ) {L} (τ : Fin L → T) : ℝ := x ⬝ᵥ (List.ofFn fun i => A (τ i)).prod *ᵥ y
def mo (W : T → ℝ) (A : T → Matrix I I ℝ) (B : T → Matrix K K ℝ) (x : I → ℝ) (y : K → ℝ) (L : ℕ) : ℝ :=
  ∑ τ : Fin L → T, (∏ i, W (τ i)) * (amp A x x τ * amp B y y τ)
def act (W : T → ℝ) (A : T → Matrix I I ℝ) (B : T → Matrix K K ℝ) (M : Matrix I K ℝ) := ∑ t, W t • (A t * M * B t)
def fr (M N : Matrix I K ℝ) : ℝ := (Mᵀ * N).trace

open scoped Matrix.Norms.Frobenius
lemma fr_eq (M N : Matrix I K ℝ) : fr M N = ∑ a, ∑ b, M a b * N a b := sum_comm
lemma nsq (M : Matrix I K ℝ) : ‖M‖ ^ 2 = ∑ a, ∑ b, M a b ^ 2 := by
  rw [frobenius_norm_def, ← Real.sqrt_eq_rpow, Real.sq_sqrt (by positivity)]; /-> ⊢ ∑ i, ∑ j, ‖M i j‖ ^ 2 = ∑ a, ∑ b, M a b ^ 2 -/ simp
lemma fr_self (M : Matrix I K ℝ) : fr M M = ‖M‖ ^ 2 := by simp only [fr_eq, nsq, ← sq]
lemma fr_le (M N : Matrix I K ℝ) : |fr M N - fr M M| ≤ ‖M‖ * ‖N - M‖ := by
  refine abs_le_of_sq_le_sq ?_ (by positivity)
  --> ⊢ (fr M N - fr M M) ^ 2 ≤ (‖M‖ * ‖N - M‖) ^ 2
  simp only [mul_pow, nsq, fr_eq, ← sum_sub_distrib, ← mul_sub, ← Fintype.sum_prod_type']
  --> ⊢ (∑ x, M x.1 x.2 * (N x.1 x.2 - M x.1 x.2)) ^ 2 ≤ (∑ x, M x.1 x.2 ^ 2) * ∑ x, (N - M) x.1 x.2 ^ 2
  exact sum_mul_sq_le_sq_mul_sq ..
lemma fr_vec (x y) (M : Matrix I K ℝ) : fr (vecMulVec x y) M = x ⬝ᵥ M *ᵥ y := by
  simp only [fr_eq, vecMulVec_apply, dotProduct, mulVec, mul_sum]; congr! 2; /-> x✝¹ : I;  a✝¹ : x✝¹ ∈ univ;  x✝ : K;  a✝ : x✝ ∈ univ  ⊢ x x✝¹ * y x✝ * M x✝¹ x✝ = x x✝¹ * (M x✝¹ x✝ * y x✝) -/ ring

theorem lead {W : T → ℝ} {A B} {x : I → ℝ} {y : K → ℝ} (v) (hA : ∀ t, (A t)ᵀ = A t) (hB : ∀ t, (B t)ᵀ = B t) (r1 : r ≤ 1e-7) (g1 : γ ≤ 0.99)
    (hv : 0.999 ≤ fr v v) (hx : x ⬝ᵥ x ≤ 1) (hy : y ⬝ᵥ y ≤ 1) (gap : ∀ M, x ⬝ᵥ M *ᵥ y = 0 → fr M (act W A B M) ≤ γ * fr M M)
    (pos : ∀ n, 0 ≤ mo W A B x y n) (res : ‖act W A B v - v‖ ≤ r) : Lead (mo W A B x y) (fr v v) (fr v (act W A B v)) (x ⬝ᵥ v *ᵥ y) r γ := by
  obtain ⟨E, e0, e1⟩ : ∃ E : Matrix _ _ ℝ, Eᵀ = E ∧ ∀ M, E *ᵥ vec M = vec (act W A B M) := ⟨∑ t, W t • B t ⊗ₖ A t,
    by simp [transpose_sum, ← kroneckerMap_transpose, hA, hB], by simp [act, sum_mulVec, smul_mulVec, kronecker_mulVec_vec, vec_sum, hB]⟩
  --> E : Matrix (K × I) (K × I) ℝ;  e0 : Eᵀ = E;  e1 : ∀ (M : Matrix I K ℝ), E *ᵥ M.vec = (act W A B M).vec
  have f (M N : Matrix I K ℝ) : vec M ⬝ᵥ vec N = fr M N := vec_dotProduct_vec ..
  have m (n a b) : vec (vecMulVec x y) ⬝ᵥ E ^ n *ᵥ vec (vecMulVec a b) = ∑ τ : Fin n → T, (∏ i, W (τ i)) * (amp A a x τ * amp B b y τ) := by
    induction n generalizing a b with
    --> ⊢ (vecMulVec x y).vec ⬝ᵥ E ^ 0 *ᵥ (vecMulVec a b).vec = ∑ τ, (∏ i, W (τ i)) * (amp A a x τ * amp B b y τ)
    | zero => simp [f, fr_vec, amp, vecMulVec_mulVec, dotProduct_comm, mul_comm]
    | succ n ih =>
      --> ih : ∀ (a : I → ℝ) (b : K → ℝ), (vecMulVec x y).vec ⬝ᵥ E ^ n *ᵥ (vecMulVec a b).vec = ∑ τ, (∏ i, W (τ i)) * (amp A a x τ * amp B b y τ)
      --> ⊢ (vecMulVec x y).vec ⬝ᵥ E ^ (n + 1) *ᵥ (vecMulVec a b).vec = ∑ τ, (∏ i, W (τ i)) * (amp A a x τ * amp B b y τ)
      rw [pow_succ, ← mulVec_mulVec, e1, ← (Fin.consEquiv _).sum_comp, Fintype.sum_prod_type]
      --> ⊢ (vecMulVec x y).vec ⬝ᵥ E ^ n *ᵥ (act W A B (vecMulVec a b)).vec = ∑ x_1, ∑ y_1, (∏ i, W ((Fin.consEquiv fun i => T) (x_1, y_1) i)) * (amp A a x ((Fin.consEquiv fun i => T) (x_1, y_1)) * amp B b y ((Fin.consEquiv fun i => T) (x_1, y_1)))
      have this (t) : A t *ᵥ a = a ᵥ* A t := by rw [← mulVec_transpose, hA]
      simp only [act, vec_sum, mulVec_sum, dotProduct_sum, vec_smul, mulVec_smul, dotProduct_smul, mul_vecMulVec, vecMulVec_mul, ih]
      --> ⊢ ∑ x_1, W x_1 • ∑ τ, (∏ i, W (τ i)) * (amp A (A x_1 *ᵥ a) x τ * amp B (b ᵥ* B x_1) y τ) = …
      simp [amp, mul_sum, Fin.prod_univ_succ, this, dotProduct_mulVec, mul_assoc]
  obtain ⟨U, d, u, -, -, -, -, h, -⟩ := spec E e0
  --> U : Matrix (K × I) (K × I) ℝ;  d : K × I → ℝ;  u : Uᵀ * U = 1
  --> h : ∀ (n : ℕ) (v w : K × I → ℝ), v ⬝ᵥ E ^ n *ᵥ w = ∑ i, d i ^ n * ((Uᵀ *ᵥ v) i * (Uᵀ *ᵥ w) i)
  have h0 (M N) := h 0 (vec M) (vec N)
  --> h0 : ∀ (M N : Matrix I K ℝ), M.vec ⬝ᵥ E ^ 0 *ᵥ N.vec = ∑ i, d i ^ 0 * ((Uᵀ *ᵥ M.vec) i * (Uᵀ *ᵥ N.vec) i)
  have h1 (M) := h 1 (vec M) (vec M)
  --> h1 : ∀ (M : Matrix I K ℝ), M.vec ⬝ᵥ E ^ 1 *ᵥ M.vec = ∑ i, d i ^ 1 * ((Uᵀ *ᵥ M.vec) i * (Uᵀ *ᵥ M.vec) i)
  have h2 := h 2 (vec v) (vec v)
  --> h2 : v.vec ⬝ᵥ E ^ 2 *ᵥ v.vec = ∑ i, d i ^ 2 * ((Uᵀ *ᵥ v.vec) i * (Uᵀ *ᵥ v.vec) i)
  rw [sq, ← mulVec_mulVec, dotProduct_mulVec, ← mulVec_transpose, e0] at h2
  --> h2 : E *ᵥ v.vec ⬝ᵥ E *ᵥ v.vec = ∑ i, d i ^ 2 * ((Uᵀ *ᵥ v.vec) i * (Uᵀ *ᵥ v.vec) i)
  simp only [pow_zero, pow_one, one_mulVec, one_mul, e1, f, ← sq] at h0 h1 h2
  --> h0 : ∀ (M N : Matrix I K ℝ), fr M N = ∑ x, (Uᵀ *ᵥ M.vec) x * (Uᵀ *ᵥ N.vec) x
  --> h1 : ∀ (M : Matrix I K ℝ), fr M (act W A B M) = ∑ x, d x * (Uᵀ *ᵥ M.vec) x ^ 2
  --> h2 : fr (act W A B v) (act W A B v) = ∑ x, d x ^ 2 * (Uᵀ *ᵥ v.vec) x ^ 2
  replace m : mo W A B x y = _ := funext fun n => (m n x y).symm.trans (h ..)
  --> m : mo W A B x y = fun n => ∑ i, d i ^ n * ((Uᵀ *ᵥ (vecMulVec x y).vec) i * (Uᵀ *ᵥ (vecMulVec x y).vec) i)
  have m0 := congrFun m 0
  --> m0 : mo W A B x y 0 = ∑ i, d i ^ 0 * ((Uᵀ *ᵥ (vecMulVec x y).vec) i * (Uᵀ *ᵥ (vecMulVec x y).vec) i)
  simp only [← fr_vec, m, h1] at gap pos ⊢
  --> gap : ∀ (M : Matrix I K ℝ), fr (vecMulVec x y) M = 0 → ∑ x, d x * (Uᵀ *ᵥ M.vec) x ^ 2 ≤ γ * fr M M
  --> pos : ∀ (n : ℕ), 0 ≤ ∑ i, d i ^ n * ((Uᵀ *ᵥ (vecMulVec x y).vec) i * (Uᵀ *ᵥ (vecMulVec x y).vec) i)
  --> ⊢ Lead (fun n => ∑ i, d i ^ n * ((Uᵀ *ᵥ (vecMulVec x y).vec) i * (Uᵀ *ᵥ (vecMulVec x y).vec) i)) (fr v v) (∑ x, d x * (Uᵀ *ᵥ v.vec) x ^ 2) (fr (vecMulVec x y) v) r γ
  simp only [h0, ← sq] at gap pos ⊢
  --> gap : ∀ (M : Matrix I K ℝ), ∑ x_1, (Uᵀ *ᵥ (vecMulVec x y).vec) x_1 * (Uᵀ *ᵥ M.vec) x_1 = 0 → ∑ x, d x * (Uᵀ *ᵥ M.vec) x ^ 2 ≤ γ * ∑ x, (Uᵀ *ᵥ M.vec) x ^ 2
  --> pos : ∀ (n : ℕ), 0 ≤ ∑ x_1, d x_1 ^ n * (Uᵀ *ᵥ (vecMulVec x y).vec) x_1 ^ 2
  --> ⊢ Lead (fun n => ∑ x_1, d x_1 ^ n * (Uᵀ *ᵥ (vecMulVec x y).vec) x_1 ^ 2) (∑ x, (Uᵀ *ᵥ v.vec) x ^ 2) (∑ x, d x * (Uᵀ *ᵥ v.vec) x ^ 2) (∑ x_1, (Uᵀ *ᵥ (vecMulVec x y).vec) x_1 * (Uᵀ *ᵥ v.vec) x_1) r γ
  have r0 := (norm_nonneg _).trans res
  --> r0 : 0 ≤ r
  refine lead0 _ _ _ (by grw [r1]; norm_num) g1 (by simpa only [h0, sq] using hv) ?_ (fun w => ?_) pos (le_trans ?_ (pow_le_pow_left₀ (norm_nonneg _) res 2))
  --> ⊢ ∑ i, (Uᵀ *ᵥ (vecMulVec x y).vec) i ^ 2 ≤ 1
  · simp [mo, amp, ← sq] at m0
    --> m0 : x ⬝ᵥ x * y ⬝ᵥ y = ∑ x_1, (Uᵀ *ᵥ (vecMulVec x y).vec) x_1 ^ 2
    exact m0 ▸ mul_le_one₀ hx (dotProduct_self_star_nonneg y) hy
  --> w : K × I → ℝ  ⊢ ∑ i, (Uᵀ *ᵥ (vecMulVec x y).vec) i * w i = 0 → ∑ i, d i * w i ^ 2 ≤ γ * ∑ i, w i ^ 2
  · obtain ⟨M, e⟩ := vec_bijective.2 (U *ᵥ w)
    --> M : Matrix I K ℝ;  e : M.vec = U *ᵥ w
    simpa [e, u] using gap M
  --> ⊢ ∑ i, (d i - 1) ^ 2 * (Uᵀ *ᵥ v.vec) i ^ 2 ≤ ‖act W A B v - v‖ ^ 2
  · have this (M) : ‖M - v‖ ^ 2 = fr M M - 2 * fr v M + fr v v := by
      simp only [nsq, fr_eq, mul_sum, ← sum_sub_distrib, ← sum_add_distrib, Matrix.sub_apply]; congr! 2; /-> x✝¹ : I;  a✝¹ : x✝¹ ∈ univ;  x✝ : K;  a✝ : x✝ ∈ univ  ⊢ (M x✝¹ x✝ - v x✝¹ x✝) ^ 2 = M x✝¹ x✝ * M x✝¹ x✝ - 2 * (v x✝¹ x✝ * M x✝¹ x✝) + v x✝¹ x✝ * v x✝¹ x✝ -/ ring
    rw [this, h2, h1, h0, mul_sum, ← sum_sub_distrib, ← sum_add_distrib]
    --> ⊢ … ≤ ∑ x, (d x ^ 2 * (Uᵀ *ᵥ v.vec) x ^ 2 - 2 * (d x * (Uᵀ *ᵥ v.vec) x ^ 2) + (Uᵀ *ᵥ v.vec) x * (Uᵀ *ᵥ v.vec) x)
    gcongr; /-> i : K × I;  a✝ : i ∈ univ  ⊢ (d i - 1) ^ 2 * (Uᵀ *ᵥ v.vec) i ^ 2 ≤ d i ^ 2 * (Uᵀ *ᵥ v.vec) i ^ 2 - 2 * (d i * (Uᵀ *ᵥ v.vec) i ^ 2) + (Uᵀ *ᵥ v.vec) i * (Uᵀ *ᵥ v.vec) i -/ linarith

def Dom (A B : Matrix I I ℝ) := (B - A).PosSemidef ∧ (B + A).PosSemidef
lemma Dom.conj {A B : Matrix I I ℝ} (h : Dom A B) (M : Matrix I K ℝ) : Dom (Mᵀ * A * M) (Mᵀ * B * M) := by
  simpa [Dom, Matrix.mul_sub, Matrix.sub_mul, Matrix.mul_add, Matrix.add_mul] using h.imp (·.conjTranspose_mul_mul_same M) (·.conjTranspose_mul_mul_same M)
lemma Dom.sum {A B : T → Matrix I I ℝ} {w : T → ℝ} (h : ∀ t, Dom (A t) (B t)) (p : ∀ t, 0 ≤ w t) : Dom (∑ t, w t • A t) (∑ t, w t • B t) := by
  simp only [Dom, ← sum_sub_distrib, ← sum_add_distrib, ← smul_add, ← smul_sub]
  --> ⊢ (∑ x, w x • (B x - A x)).PosSemidef ∧ (∑ x, w x • (B x + A x)).PosSemidef
  exact ⟨posSemidef_sum _ fun t _ => (h t).1.smul (p t), posSemidef_sum _ fun t _ => (h t).2.smul (p t)⟩
lemma Dom.fr {A B} {d e : S → ℝ} {P : Matrix S I ℝ} {Q : Matrix S K ℝ} (h : Dom A (Pᵀ * diagonal d * P)) (k : Dom B (Qᵀ * diagonal e * Q)) (M : Matrix I K ℝ) :
    fr M (A * M * Bᵀ) ≤ ∑ a, ∑ b, d a * e b * (P * M * Qᵀ) a b ^ 2 := by
  have := ((k.1.kronecker h.2).add (k.2.kronecker h.1)).dotProduct_mulVec_nonneg (vec M)
  --> this : 0 ≤ star M.vec ⬝ᵥ (kroneckerMap (fun x1 x2 => x1 * x2) (Qᵀ * diagonal e * Q - B) (Pᵀ * diagonal d * P + A) + kroneckerMap (fun x1 x2 => x1 * x2) (Qᵀ * diagonal e * Q + B) (Pᵀ * diagonal d * P - A)) *ᵥ M.vec
  simp [add_mulVec, kronecker_mulVec_vec, vec_dotProduct_vec, Matrix.mul_sub, Matrix.sub_mul, Matrix.mul_add, Matrix.add_mul] at this
  --> this : 0 ≤ (Mᵀ * (Pᵀ * diagonal d * P * M * (Qᵀ * (diagonal e * Q)))).trace + (Mᵀ * (A * M * (Qᵀ * (diagonal e * Q)))).trace - ((Mᵀ * (Pᵀ * diagonal d * P * M * Bᵀ)).trace + (Mᵀ * (A * M * Bᵀ)).trace) + ((Mᵀ * (Pᵀ * diagonal d * P * M * (Qᵀ * (diagonal e * Q)))).trace - (Mᵀ * (A * M * (Qᵀ * (diagonal e * Q)))).trace + ((Mᵀ * (Pᵀ * diagonal d * P * M * Bᵀ)).trace - (Mᵀ * (A * M * Bᵀ)).trace))
  trans Ising.fr (P * M * Qᵀ) (diagonal d * (P * M * Qᵀ) * diagonal e)
  --> ⊢ Ising.fr M (A * M * Bᵀ) ≤ Ising.fr (P * M * Qᵀ) (diagonal d * (P * M * Qᵀ) * diagonal e)
  · simp [Ising.fr, Matrix.mul_assoc, trace_mul_comm Q] at this ⊢; linarith
  --> ⊢ Ising.fr (P * M * Qᵀ) (diagonal d * (P * M * Qᵀ) * diagonal e) ≤ ∑ a, ∑ b, d a * e b * (P * M * Qᵀ) a b ^ 2
  · simp only [fr_eq, mul_diagonal, diagonal_mul]; gcongr 2; /-> x✝ : S;  a✝¹ : x✝ ∈ univ;  x : S;  a✝ : x ∈ univ  ⊢ (P * M * Qᵀ) x✝ x * (d x✝ * (P * M * Qᵀ) x✝ x * e x) ≤ d x✝ * e x * (P * M * Qᵀ) x✝ x ^ 2 -/ linarith

lemma schur {M : I → I → ℝ} (s : ∀ a b, M a b = M b a) (h : I → ℝ) (p : ∀ a, 0 < h a) (x : I → ℝ) :
    |∑ a, ∑ b, x a * (M a b * x b)| ≤ ∑ a, (∑ b, |M a b| * h b) / h a * x a ^ 2 := by
  have k (a b) : 2 * |x a * (M a b * x b)| ≤ |M a b| * h b / h a * x a ^ 2 + |M b a| * h a / h b * x b ^ 2 := by
    have := p a; have := p b
    --> this✝ : 0 < h a;  this : 0 < h b
    rw [s b, abs_mul, abs_mul, ← sq_abs, ← sq_abs (x b)]; field_simp
    --> ⊢ 2 * |x a| * |M a b| * |x b| * h b * h a ≤ |M a b| * (|x a| ^ 2 * h b ^ 2 + |x b| ^ 2 * h a ^ 2)
    linarith [mul_nonneg (abs_nonneg (M a b)) (sq_nonneg (h b * |x a| - h a * |x b|))]
  have := sum_le_sum (s := univ) fun a _ => sum_le_sum (s := univ) fun b _ => k a b
  --> this : ∑ i, ∑ i_1, 2 * |x i * (M i i_1 * x i_1)| ≤ ∑ i, ∑ i_1, (|M i i_1| * h i_1 / h i * x i ^ 2 + |M i_1 i| * h i / h i_1 * x i_1 ^ 2)
  simp only [sum_add_distrib, ← mul_sum] at this
  --> this : 2 * ∑ i, ∑ i_1, |x i * (M i i_1 * x i_1)| ≤ ∑ x_1, ∑ x_2, |M x_1 x_2| * h x_2 / h x_1 * x x_1 ^ 2 + ∑ x_1, ∑ x_2, |M x_2 x_1| * h x_1 / h x_2 * x x_2 ^ 2
  nth_rw 3 [sum_comm] at this
  --> this : … ≤ … + ∑ y, ∑ x_1, |M y x_1| * h x_1 / h y * x y ^ 2
  grw [abs_sum_le_sum_abs, abs_sum_le_sum_abs]; simp only [sum_div, sum_mul]; /-> ⊢ ∑ i, ∑ i_1, |x i * (M i i_1 * x i_1)| ≤ ∑ x_1, ∑ i, |M x_1 i| * h i / h x_1 * x x_1 ^ 2 -/ linarith

lemma dom_diag {M : Matrix I I ℝ} (s : Mᵀ = M) (h : I → ℝ) (p : ∀ a, 0 < h a) : Dom M (diagonal fun a => (∑ b, |M a b| * h b) / h a) := by
  constructor <;> refine .of_dotProduct_mulVec_nonneg (by simp [IsHermitian, s]) fun x => ?_
  --> x : I → ℝ  ⊢ 0 ≤ star x ⬝ᵥ ((diagonal fun a => (∑ b, |M a b| * h b) / h a) - M) *ᵥ x
  all_goals
    have := abs_le.1 (schur (fun a b => congr($s b a)) h p x)
    simp only [add_mulVec, sub_mulVec, dotProduct_add, dotProduct_sub, star_trivial]
    simp only [dotProduct, mulVec_diagonal, mul_left_comm (x _) (_ / _), ← sq]
    simp only [mulVec, dotProduct, mul_sum, transpose_apply] at this ⊢; linarith

end Ising
end
end

section -- T.Model

noncomputable section
namespace Ising
open Finset Matrix
open scoped Matrix.Norms.L2Operator

abbrev Pt := ℤ × ℤ
def cor : Fin 4 → Pt := ![(0, 0), (0, 1), (1, 1), (1, 0)]
def dv : Fin 4 → Pt := ![(-1, 0), (0, 1), (1, 0), (0, -1)]
def rect (N L : ℕ) : Finset Pt := Ico 0 (N : ℤ) ×ˢ Ico 0 (L : ℤ)
lemma mem_rect {N L p} : p ∈ rect N L ↔ (0 ≤ p.1 ∧ p.1 < N) ∧ 0 ≤ p.2 ∧ p.2 < L := by simp [rect]
@[simp] lemma card_rect (N L) : (rect N L).card = N * L := by simp [rect]
lemma prod_rect (N L) (f : Pt → ℝ) : ∏ p ∈ rect N L, f p = ∏ t ∈ range N, ∏ i ∈ range L, f (t, i) := by
  simp [rect, prod_product, Int.Ico_eq_finset_map]
lemma add_cor_mem {N L p} (h : p ∈ rect N L) (d) : p + cor d ∈ rect (N + 1) (L + 1) := by
  fin_cases d <;> simp [mem_rect, cor] at * <;> omega
lemma sum_shift {s t : Finset Pt} (f : Pt → ℝ) (c : Pt) (h : ∀ p, f p ≠ 0 → p ∈ t ∧ p + c ∈ s) :
    ∑ q ∈ s, f (q - c) = ∑ p ∈ t, f p :=
  sum_bij_ne_zero (fun q _ _ => q - c) (fun _ _ h' => (h _ h').1) (by simp)
    (fun p _ h' => ⟨p + c, (h _ h').2, by simpa, by simp⟩) (by simp)

structure Model (X : Type) where
  e : X
  ok : X → Prop
  V : X → ℝ
  U : X → X → ℝ
  ok_e : ok e
  V_e : V e = 0
  U_e : U e e = 0
  U_comm : ∀ a b, U a b = U b a
attribute [simp] Model.ok_e Model.V_e Model.U_e

variable {X : Type} [Fintype X] [DecidableEq X] (M : Model X) {N L : ℕ}

def crn (σ : Pt → X) (q : Pt) (d : Fin 4) : X := σ (q - cor d)
lemma crn_eq (σ : Pt → X) (t i) : crn σ (t, i) = ![σ (t, i), σ (t, i - 1), σ (t - 1, i - 1), σ (t - 1, i)] := by
  ext d; /-> d : Fin 4  ⊢ crn σ (t, i) d = ![σ (t, i), σ (t, i - 1), σ (t - 1, i - 1), σ (t - 1, i)] d -/ fin_cases d <;> simp [crn, cor]
def rowOf (L : ℕ) (σ : Pt → X) (t : ℤ) (i : Fin L) : X := σ (t, i)

namespace Model
abbrev er (L : ℕ) : Fin L → X := fun _ => M.e
def ofRows (ρ : Fin N → Fin L → X) (p : Pt) : X := pad M.e M.e (pad (M.er L) (M.er L) ρ p.1) p.2
lemma ofRows_out (ρ : Fin N → Fin L → X) : ∀ p ∉ rect N L, M.ofRows ρ p = M.e := by
  rintro ⟨t, i⟩ h
  --> t i : ℤ;  h : (t, i) ∉ rect N L  ⊢ M.ofRows ρ (t, i) = M.e
  obtain h | h | h | h : t < 0 ∨ N ≤ t ∨ i < 0 ∨ L ≤ i := by rw [mem_rect] at h; /-> h : ¬((0 ≤ (t, i).1 ∧ (t, i).1 < ↑N) ∧ 0 ≤ (t, i).2 ∧ (t, i).2 < ↑L) -/ omega
  all_goals first | simp [ofRows, pad_lo h, er] | simp [ofRows, pad_hi h, er]
open Classical in
def Conf (N L : ℕ) : Finset (Pt → X) := (univ.image (M.ofRows (N := N) (L := L))).filter fun σ => ∀ p, M.ok (σ p)
lemma mem_Conf {σ} : σ ∈ M.Conf N L ↔ (∀ p ∉ rect N L, σ p = M.e) ∧ ∀ p, M.ok (σ p) := by
  simp only [Conf, mem_filter, mem_image, mem_univ, true_and]
  --> ⊢ ((∃ a, M.ofRows a = σ) ∧ ∀ (p : Pt), M.ok (σ p)) ↔ (∀ p ∉ rect N L, σ p = M.e) ∧ ∀ (p : Pt), M.ok (σ p)
  refine and_congr_left' ⟨by rintro ⟨ρ, rfl⟩; exact M.ofRows_out ρ, fun h => ⟨fun t i => σ (t, i), ?_⟩⟩
  --> h : ∀ p ∉ rect N L, σ p = M.e  ⊢ (M.ofRows fun t i => σ (↑↑t, ↑↑i)) = σ
  ext p
  --> p : Pt  ⊢ M.ofRows (fun t i => σ (↑↑t, ↑↑i)) p = σ p
  by_cases hp : p ∈ rect N L
  --> hp : p ∈ rect N L
  · rw [mem_rect] at hp; /-> hp : (0 ≤ p.1 ∧ p.1 < ↑N) ∧ 0 ≤ p.2 ∧ p.2 < ↑L -/ simp [ofRows, pad, hp, hp.1.1.not_gt, hp.2.1.not_gt]
  --> hp : p ∉ rect N L
  · rw [h p hp, M.ofRows_out _ p hp]

def En (N L : ℕ) (σ : Pt → X) : ℝ :=
  ∑ p ∈ rect (N + 1) (L + 1), (M.V (σ p) + M.U (σ p) (σ (p + dv 0)) + M.U (σ p) (σ (p + dv 3)))
def Zf (N L : ℕ) (F : (Pt → X) → ℝ) : ℝ := ∑ σ ∈ M.Conf N L, Real.exp (-M.En N L σ) * F σ
def Z (N L : ℕ) : ℝ := M.Zf N L fun _ => 1
def Pr (N L : ℕ) (E : (Pt → X) → Prop) : ℝ := M.Zf N L (fun σ => ind (E σ)) / M.Z N L

lemma Z_pos (N L) : 0 < M.Z N L :=
  sum_pos (fun _ _ => by positivity) ⟨fun _ => M.e, by simp [mem_Conf]⟩
lemma Zf_mono {F G} (h : ∀ σ ∈ M.Conf N L, F σ ≤ G σ) : M.Zf N L F ≤ M.Zf N L G :=
  sum_le_sum fun σ hσ => by grw [h σ hσ]
lemma Zf_congr {F G} (h : ∀ σ ∈ M.Conf N L, F σ = G σ) : M.Zf N L F = M.Zf N L G :=
  sum_congr rfl fun σ hσ => by rw [h σ hσ]
lemma Zf_nonneg {F} (h : ∀ σ, 0 ≤ F σ) : 0 ≤ M.Zf N L F :=
  sum_nonneg fun σ _ => by have := h σ; /-> this : 0 ≤ F σ  ⊢ 0 ≤ Real.exp (-M.En N L σ) * F σ -/ positivity
lemma Zf_sum {α} (s : Finset α) (F : α → (Pt → X) → ℝ) : M.Zf N L (fun σ => ∑ i ∈ s, F i σ) = ∑ i ∈ s, M.Zf N L (F i) := by
  simp only [Zf, mul_sum]; /-> ⊢ ∑ x ∈ M.Conf N L, ∑ i ∈ s, Real.exp (-M.En N L x) * F i x = ∑ i ∈ s, ∑ σ ∈ M.Conf N L, Real.exp (-M.En N L σ) * F i σ -/ exact sum_comm
lemma Zf_add (F G : (Pt → X) → ℝ) : M.Zf N L (fun σ => F σ + G σ) = M.Zf N L F + M.Zf N L G := by
  simp only [Zf, mul_add, sum_add_distrib]
lemma Zf_mul (c) (F : (Pt → X) → ℝ) : M.Zf N L (fun σ => c * F σ) = c * M.Zf N L F := by
  simp only [Zf, mul_sum, mul_left_comm]
lemma Zf_const (c) : M.Zf N L (fun _ => c) = c * M.Z N L := by simp [Z, ← Zf_mul]
lemma Zf_ind (E : (Pt → X) → Prop) : M.Zf N L (fun σ => ind (E σ)) = M.Pr N L E * M.Z N L := by
  simp [Pr, (M.Z_pos N L).ne']
lemma Pr_nonneg (E) : 0 ≤ M.Pr N L E := div_nonneg (M.Zf_nonneg (by simp)) (M.Z_pos _ _).le
lemma Pr_mono {E F : (Pt → X) → Prop} (h : ∀ σ ∈ M.Conf N L, E σ → F σ) : M.Pr N L E ≤ M.Pr N L F :=
  div_le_div_of_nonneg_right (M.Zf_mono fun σ hσ => ind_mono (h σ hσ)) (M.Z_pos _ _).le
lemma Pr_or (E F : (Pt → X) → Prop) : M.Pr N L (fun σ => E σ ∨ F σ) ≤ M.Pr N L E + M.Pr N L F := by
  simp only [Pr, ← add_div, ← Zf_add]
  --> ⊢ (M.Zf N L fun σ => ind (E σ ∨ F σ)) / M.Z N L ≤ (M.Zf N L fun σ => ind (E σ) + ind (F σ)) / M.Z N L
  exact div_le_div_of_nonneg_right (M.Zf_mono fun σ _ => ind_or _ _) (M.Z_pos _ _).le
lemma Pr_not (E : (Pt → X) → Prop) : M.Pr N L E + M.Pr N L (fun σ => ¬E σ) = 1 := by
  simp [Pr, ← add_div, ← Zf_add, ind_not, Zf_const, (M.Z_pos N L).ne']
@[simp] lemma Pr_false : M.Pr N L (fun _ => False) = 0 := by simp [Pr, Zf]
lemma Pr_le_one (E) : M.Pr N L E ≤ 1 := by linarith [M.Pr_not (N := N) (L := L) E, M.Pr_nonneg (N := N) (L := L) (¬E ·)]
lemma Pr_ex {α} (s : Finset α) (F : α → (Pt → X) → Prop) {E : (Pt → X) → Prop} (h : ∀ σ ∈ M.Conf N L, E σ → ∃ i ∈ s, F i σ) :
    M.Pr N L E ≤ ∑ i ∈ s, M.Pr N L (F i) := by
  simp only [Pr, ← sum_div, ← Zf_sum]
  --> ⊢ (M.Zf N L fun σ => ind (E σ)) / M.Z N L ≤ (M.Zf N L fun σ => ∑ i ∈ s, ind (F i σ)) / M.Z N L
  exact div_le_div_of_nonneg_right (M.Zf_mono fun σ hσ => (ind_mono (h σ hσ)).trans (ind_ex _ _)) (M.Z_pos _ _).le
lemma jensen (F : (Pt → X) → ℝ) : Real.exp (M.Zf N L F / M.Z N L) * M.Z N L ≤ M.Zf N L fun σ => Real.exp (F σ) := by
  have := M.Z_pos N L
  --> this : 0 < M.Z N L
  set a := M.Zf N L F / M.Z N L with ha
  --> ⊢ Real.exp a * M.Z N L ≤ M.Zf N L fun σ => Real.exp (F σ)
  calc _ = M.Zf N L fun σ => Real.exp a * (F σ + (1 - a)) := by rw [Zf_mul, Zf_add, Zf_const, ha]; field_simp; /-> ⊢ M.Z N L = M.Zf N L F + (M.Z N L - M.Zf N L F) -/ ring
    _ ≤ _ := M.Zf_mono fun σ _ => by
      --> σ : Pt → X;  x✝ : σ ∈ M.Conf N L  ⊢ Real.exp a * (F σ + (1 - a)) ≤ Real.exp (F σ)
      grw [show F σ + (1 - a) = F σ - a + 1 by ring, Real.add_one_le_exp, ← Real.exp_add]; /-> ⊢ Real.exp (a + (F σ - a)) ≤ Real.exp (F σ) -/ simp

def pe (c : Fin 4 → X) : ℝ := ∑ d, (M.V (c d) / 4 + M.U (c d) (c (d + 1)) / 2)
def base (c : Fin 4 → X) : ℝ := ind (∀ d, M.ok (c d)) * Real.exp (-M.pe c)
lemma base_nonneg (c) : 0 ≤ M.base c := mul_nonneg (by simp) (by positivity)
lemma base_vec (a b c d) : M.base ![a, b, c, d] = ind (M.ok a) * ind (M.ok b) * ind (M.ok c) * ind (M.ok d) *
    Real.exp (-((M.V a + M.V b + M.V c + M.V d) / 4 + (M.U a b + M.U b c + M.U c d + M.U d a) / 2)) := by
  simp [base, pe, Fin.sum_univ_four, Fin.forall_fin_succ, ind_and]; /-> ⊢ ind (M.ok a) * (ind (M.ok b) * (ind (M.ok c) * ind (M.ok d))) * Real.exp (-(M.U d a / 2) + -(M.V d / 4) + (-(M.U c d / 2) + -(M.V c / 4) + (-(M.U b c / 2) + -(M.V b / 4) + (-(M.U a b / 2) + -(M.V a / 4))))) = … * Real.exp (-(… / 2) + -((M.V a + M.V b + M.V c + M.V d) / 4)) -/ ring_nf
lemma base_rot (a b c d) : M.base ![a, b, c, d] = M.base ![b, c, d, a] := by simp only [base_vec]; /-> ⊢ ind (M.ok a) * ind (M.ok b) * ind (M.ok c) * ind (M.ok d) * Real.exp (-((M.V a + M.V b + M.V c + M.V d) / 4 + (M.U a b + M.U b c + M.U c d + M.U d a) / 2)) = ind (M.ok b) * ind (M.ok c) * ind (M.ok d) * ind (M.ok a) * Real.exp (-((M.V b + M.V c + M.V d + M.V a) / 4 + (M.U b c + M.U c d + M.U d a + M.U a b) / 2)) -/ ring_nf
lemma base_rev (a b c d) : M.base ![a, b, c, d] = M.base ![d, c, b, a] := by simp only [base_vec, M.U_comm]; /-> ⊢ ind (M.ok a) * ind (M.ok b) * ind (M.ok c) * ind (M.ok d) * Real.exp (-((M.V a + M.V b + M.V c + M.V d) / 4 + (M.U a b + M.U b c + M.U c d + M.U a d) / 2)) = ind (M.ok d) * ind (M.ok c) * ind (M.ok b) * ind (M.ok a) * Real.exp (-((M.V d + M.V c + M.V b + M.V a) / 4 + (M.U c d + M.U b c + M.U a b + M.U a d) / 2)) -/ ring_nf

lemma sum_pe {σ : Pt → X} (h : ∀ p ∉ rect N L, σ p = M.e) : ∑ q ∈ rect (N + 1) (L + 1), M.pe (crn σ q) = M.En N L σ := by
  have hV (d) := sum_shift (s := rect (N + 1) (L + 1)) (t := rect (N + 1) (L + 1)) (fun p => M.V (σ p)) (cor d) fun p hp => by
    --> d : Fin 4;  p : Pt;  hp : M.V (σ p) ≠ 0
    --> ⊢ p ∈ rect (N + 1) (L + 1) ∧ p + cor d ∈ rect (N + 1) (L + 1)
    have : p ∈ rect N L := by by_contra hn; /-> hn : p ∉ rect N L  ⊢ False -/ simp [h p hn] at hp
    exact ⟨by rw [mem_rect] at *; omega, add_cor_mem this d⟩
  --> hV : ∀ (d : Fin 4), ∑ q ∈ rect (N + 1) (L + 1), M.V (σ (q - cor d)) = ∑ p ∈ rect (N + 1) (L + 1), M.V (σ p)
  have hU (d k) (hd : d = 0 ∧ k = 1 ∨ d = 3 ∧ k = 3) := sum_shift (s := rect (N + 1) (L + 1)) (t := rect (N + 1) (L + 1))
      (fun p => M.U (σ p) (σ (p + dv d))) (cor k) fun p hp => by
    --> d k : Fin 4;  hd : d = 0 ∧ k = 1 ∨ d = 3 ∧ k = 3;  p : Pt;  hp : M.U (σ p) (σ (p + dv d)) ≠ 0
    --> ⊢ p ∈ rect (N + 1) (L + 1) ∧ p + cor k ∈ rect (N + 1) (L + 1)
    have : p ∈ rect N L ∨ p + dv d ∈ rect N L := by by_contra! hn; /-> hn : p ∉ rect N L ∧ p + dv d ∉ rect N L  ⊢ False -/ simp [h _ hn.1, h _ hn.2] at hp
    obtain ⟨rfl, rfl⟩ | ⟨rfl, rfl⟩ := hd <;> simp [mem_rect, cor, dv] at this ⊢ <;> omega
  --> hU : ∀ (d k : Fin 4), d = 0 ∧ k = 1 ∨ d = 3 ∧ k = 3 → ∑ q ∈ rect (N + 1) (L + 1), M.U (σ (q - cor k)) (σ (q - cor k + dv d)) = ∑ p ∈ rect (N + 1) (L + 1), M.U (σ p) (σ (p + dv d))
  have e (q : Pt) : q - cor 1 + dv 0 = q - cor 2 ∧ q - cor 3 + dv 3 = q - cor 2 ∧ q - cor 0 = q := by
    simp [cor, dv, Prod.ext_iff, sub_eq_add_neg]
  have e' (q : Pt) : q + dv 0 = q - cor 3 ∧ q + dv 3 = q - cor 1 := ⟨rfl, rfl⟩
  have h1 := hU 0 1 (by simp)
  --> h1 : ∑ q ∈ rect (N + 1) (L + 1), M.U (σ (q - cor 1)) (σ (q - cor 1 + dv 0)) = ∑ p ∈ rect (N + 1) (L + 1), M.U (σ p) (σ (p + dv 0))
  have h2 := hU 3 3 (by simp)
  --> h2 : ∑ q ∈ rect (N + 1) (L + 1), M.U (σ (q - cor 3)) (σ (q - cor 3 + dv 3)) = ∑ p ∈ rect (N + 1) (L + 1), M.U (σ p) (σ (p + dv 3))
  simp only [e] at h1 h2
  --> h1 : ∑ x ∈ rect (N + 1) (L + 1), M.U (σ (x - cor 1)) (σ (x - cor 2)) = …
  --> h2 : ∑ x ∈ rect (N + 1) (L + 1), M.U (σ (x - cor 3)) (σ (x - cor 2)) = …
  simp only [pe, crn, En, Fin.sum_univ_four, sum_add_distrib, ← sum_div, hV]
  simp only [Fin.reduceAdd, e, e', M.U_comm (σ (_ - cor 3))] at h1 h2 ⊢
  --> h1 : … = ∑ x ∈ rect (N + 1) (L + 1), M.U (σ x) (σ (x - cor 3))
  --> h2 : ∑ x ∈ rect (N + 1) (L + 1), M.U (σ (x - cor 2)) (σ (x - cor 3)) = ∑ x ∈ rect (N + 1) (L + 1), M.U (σ x) (σ (x - cor 1))
  --> ⊢ (long)
  linarith

def rowM (f : ℕ → (Fin 4 → X) → ℝ) (L : ℕ) : Matrix (Fin L → X) (Fin L → X) ℝ := Matrix.of fun a b =>
  ∏ i ∈ range (L + 1), f i ![pad M.e M.e b i, pad M.e M.e b (i - 1), pad M.e M.e a (i - 1), pad M.e M.e a i]
def T (L : ℕ) := M.rowM (fun _ => M.base) L
lemma T_nonneg (a b) : 0 ≤ M.T L a b := by simp only [T, rowM, of_apply]; /-> ⊢ 0 ≤ ∏ x ∈ range (L + 1), M.base ![pad M.e M.e b ↑x, pad M.e M.e b (↑x - 1), pad M.e M.e a (↑x - 1), pad M.e M.e a ↑x] -/ exact prod_nonneg fun _ _ => M.base_nonneg _
lemma T_comm (a b) : M.T L a b = M.T L b a := by simp only [T, rowM, of_apply]; /-> ⊢ ∏ x ∈ range (L + 1), M.base ![pad M.e M.e b ↑x, pad M.e M.e b (↑x - 1), pad M.e M.e a (↑x - 1), pad M.e M.e a ↑x] = ∏ x ∈ range (L + 1), M.base ![pad M.e M.e a ↑x, pad M.e M.e a (↑x - 1), pad M.e M.e b (↑x - 1), pad M.e M.e b ↑x] -/ exact prod_congr rfl fun _ _ => M.base_rev ..
lemma T_symm : (M.T L)ᵀ = M.T L := by ext; /-> i✝ j✝ : Fin L → X  ⊢ (M.T L)ᵀ i✝ j✝ = M.T L i✝ j✝ -/ apply T_comm

lemma Zf_rows (F) : M.Zf N L F = ∑ ρ : Fin N → Fin L → X, (∏ q ∈ rect (N + 1) (L + 1), M.base (crn (M.ofRows ρ) q)) * F (M.ofRows ρ) := by
  classical
  rw [Zf, Conf, sum_filter, sum_image]
  --> ⊢ (∑ x, if ∀ (p : Pt), M.ok (M.ofRows x p) then Real.exp (-M.En N L (M.ofRows x)) * F (M.ofRows x) else 0) = …
  · congr! 1 with ρ
    --> ρ : Fin N → Fin L → X;  a✝ : ρ ∈ univ
    --> ⊢ (if ∀ (p : Pt), M.ok (M.ofRows ρ p) then Real.exp (-M.En N L (M.ofRows ρ)) * F (M.ofRows ρ) else 0) = …
    simp only [base, prod_mul_distrib, prod_ind, ← Real.exp_sum, sum_neg_distrib, M.sum_pe (M.ofRows_out ρ)]
    --> ⊢ … = ind (∀ i ∈ rect (N + 1) (L + 1), ∀ (d : Fin 4), M.ok (crn (M.ofRows ρ) i d)) * Real.exp (-M.En N L (M.ofRows ρ)) * F (M.ofRows ρ)
    split_ifs with h
    --> h : ∀ (p : Pt), M.ok (M.ofRows ρ p)
    --> ⊢ Real.exp (-M.En N L (M.ofRows ρ)) * F (M.ofRows ρ) = ind (∀ i ∈ rect (N + 1) (L + 1), ∀ (d : Fin 4), M.ok (crn (M.ofRows ρ) i d)) * Real.exp (-M.En N L (M.ofRows ρ)) * F (M.ofRows ρ)
    · simp [crn, h]
    --> h : ¬∀ (p : Pt), M.ok (M.ofRows ρ p)
    --> ⊢ 0 = ind (∀ i ∈ rect (N + 1) (L + 1), ∀ (d : Fin 4), M.ok (crn (M.ofRows ρ) i d)) * Real.exp (-M.En N L (M.ofRows ρ)) * F (M.ofRows ρ)
    · rw [ind_neg]; /-> ⊢ 0 = 0 * Real.exp (-M.En N L (M.ofRows ρ)) * F (M.ofRows ρ) -/ simp
      --> ⊢ ¬∀ i ∈ rect (N + 1) (L + 1), ∀ (d : Fin 4), M.ok (crn (M.ofRows ρ) i d)
      refine fun h' => h fun p => ?_
      --> h' : ∀ i ∈ rect (N + 1) (L + 1), ∀ (d : Fin 4), M.ok (crn (M.ofRows ρ) i d);  p : Pt
      --> ⊢ M.ok (M.ofRows ρ p)
      by_cases hp : p ∈ rect N L
      --> hp : p ∈ rect N L
      · simpa [crn] using h' _ (add_cor_mem hp 0) 0
      --> hp : p ∉ rect N L
      · simp [M.ofRows_out ρ p hp]
  --> ⊢ Set.InjOn M.ofRows ↑univ
  · intro ρ _ ρ' _ h
    --> ρ : Fin N → Fin L → X;  a✝¹ : ρ ∈ ↑univ;  ρ' : Fin N → Fin L → X;  a✝ : ρ' ∈ ↑univ
    --> h : M.ofRows ρ = M.ofRows ρ'  ⊢ ρ = ρ'
    ext t i; /-> t : Fin N;  i : Fin L  ⊢ ρ t i = ρ' t i -/ simpa [ofRows] using congrFun h (t, i)

lemma Zf_plaq (g : Pt → (Fin 4 → X) → ℝ) : M.Zf N L (fun σ => ∏ q ∈ rect (N + 1) (L + 1), g q (crn σ q)) =
    mprod (fun t => M.rowM (fun i c => M.base c * g (t, i) c) L) (N + 1) (M.er L) (M.er L) := by
  simp only [Zf_rows, ← prod_mul_distrib, ← sum_pad]
  --> ⊢ ∑ x, ∏ x_1 ∈ rect (N + 1) (L + 1), M.base (crn (M.ofRows x) x_1) * g x_1 (crn (M.ofRows x) x_1) = ∑ ρ, ∏ i ∈ range (N + 1), M.rowM (fun i_1 c => M.base c * g (↑i, ↑i_1) c) L (pad (M.er L) (M.er L) ρ (↑i - 1)) (pad (M.er L) (M.er L) ρ ↑i)
  simp only [prod_rect, crn_eq]; /-> ⊢ ∑ x, ∏ x_1 ∈ range (N + 1), ∏ x_2 ∈ range (L + 1), M.base ![M.ofRows x (↑x_1, ↑x_2), M.ofRows x (↑x_1, ↑x_2 - 1), M.ofRows x (↑x_1 - 1, ↑x_2 - 1), M.ofRows x (↑x_1 - 1, ↑x_2)] * g (↑x_1, ↑x_2) ![M.ofRows x (↑x_1, ↑x_2), M.ofRows x (↑x_1, ↑x_2 - 1), M.ofRows x (↑x_1 - 1, ↑x_2 - 1), M.ofRows x (↑x_1 - 1, ↑x_2)] = … -/ rfl

lemma Z_eq (N L) : M.Z N L = (M.T L ^ (N + 1)) (M.er L) (M.er L) := by
  simpa [Z, T] using M.Zf_plaq (N := N) (L := L) fun _ _ => 1

lemma Zf_diag (g : ℕ → (Fin L → X) → ℝ) : M.Zf N L (fun σ => ∏ t ∈ range (N + 1), g t (rowOf L σ t)) =
    mprod (fun t => M.T L * diagonal (g t)) (N + 1) (M.er L) (M.er L) := by
  simp only [Zf_rows, prod_mul_distrib, ← sum_pad, prod_rect, crn_eq, mul_diagonal]
  --> ⊢ ∑ x, (∏ x_1 ∈ range (N + 1), ∏ x_2 ∈ range (L + 1), M.base ![M.ofRows x (↑x_1, ↑x_2), M.ofRows x (↑x_1, ↑x_2 - 1), M.ofRows x (↑x_1 - 1, ↑x_2 - 1), M.ofRows x (↑x_1 - 1, ↑x_2)]) * ∏ t ∈ range (N + 1), g t (rowOf L (M.ofRows x) ↑t) = ∑ x, (∏ x_1 ∈ range (N + 1), M.T L (pad (M.er L) (M.er L) x (↑x_1 - 1)) (pad (M.er L) (M.er L) x ↑x_1)) * ∏ x_1 ∈ range (N + 1), g x_1 (pad (M.er L) (M.er L) x ↑x_1)
  congr! 4
  --> x✝¹ : Fin N → Fin L → X;  a✝¹ : x✝¹ ∈ univ;  a✝ : x✝ ∈ range (N + 1)
  --> ⊢ rowOf L (M.ofRows x✝¹) ↑x✝ = pad (M.er L) (M.er L) x✝¹ ↑x✝
  ext; /-> a✝¹ : x✝² ∈ univ;  a✝ : x✝¹ ∈ range (N + 1);  x✝ : Fin L  ⊢ rowOf L (M.ofRows x✝²) (↑x✝¹) x✝ = pad (M.er L) (M.er L) x✝² (↑x✝¹) x✝ -/ simp [rowOf, ofRows]

lemma Zf_one (g : (Fin L → X) → ℝ) (i j : ℕ) : M.Zf (i + 1 + j) L (fun σ => g (rowOf L σ i)) =
    ∑ a, (M.T L ^ (i + 1)) (M.er L) a * g a * (M.T L ^ (j + 1)) a (M.er L) := by
  convert M.Zf_diag (N := i + 1 + j) (fun t a => if t = i then g a else 1) using 1
  --> ⊢ … = M.Zf (i + 1 + j) L fun σ => ∏ t ∈ range (i + 1 + j + 1), if t = i then g (rowOf L σ ↑t) else 1
  · simp [show i ≤ i + 1 + j by omega]
  --> ⊢ … = mprod (fun t => M.T L * diagonal fun a => if t = i then g a else 1) (i + 1 + j + 1) (M.er L) (M.er L)
  · rw [add_assoc, mprod_add (M.T L) _ _ (fun k _ => by simp [show i + 1 + k ≠ i by omega]), mprod,
      ← zero_add i, mprod_add (M.T L) _ _ (fun k h => by simp [h.ne]), mul_apply]
    --> ⊢ ∑ a, (M.T L ^ (0 + i + 1)) (M.er L) a * g a * (M.T L ^ (j + 1)) a (M.er L) = ∑ j_1, (mprod (fun t => M.T L * diagonal fun a => if t = 0 + i then g a else 1) 0 * M.T L ^ i * (M.T L * diagonal fun a => if 0 + i = 0 + i then g a else 1)) (M.er L) j_1 * (M.T L ^ (j + 1)) j_1 (M.er L)
    simp [mprod, ← mul_assoc, ← pow_succ]

lemma Zf_two (a b : Fin L → X) (n : ℕ) : M.Zf (1 + n + 1) L (fun σ => ind (rowOf L σ 0 = a ∧ rowOf L σ (1 + n) = b)) =
    M.T L (M.er L) a * (M.T L ^ (n + 1)) a b * M.T L b (M.er L) := by
  convert M.Zf_diag (N := 1 + n + 1) (fun t c => (if t = 0 then ind (c = a) else 1) * if t = 1 + n then ind (c = b) else 1) using 1
  --> ⊢ … = M.Zf (1 + n + 1) L fun σ => ∏ t ∈ range (1 + n + 1 + 1), (if t = 0 then ind (rowOf L σ ↑t = a) else 1) * if t = 1 + n then ind (rowOf L σ ↑t = b) else 1
  · simp only [prod_mul_distrib]; /-> ⊢ … = M.Zf (1 + n + 1) L fun σ => (∏ x ∈ range (1 + n + 1 + 1), if x = 0 then ind (rowOf L σ ↑x = a) else 1) * ∏ x ∈ range (1 + n + 1 + 1), if x = 1 + n then ind (rowOf L σ ↑x = b) else 1 -/ simp [ind_and]
  --> ⊢ … = mprod (fun t => M.T L * diagonal fun c => (if t = 0 then ind (c = a) else 1) * if t = 1 + n then ind (c = b) else 1) (1 + n + 1 + 1) (M.er L) (M.er L)
  · rw [mprod, mprod, mprod_add (M.T L) _ _ (fun k h => by simp [h.ne]), ← mul_assoc _ (M.T L) (diagonal _), ← mul_assoc _ (M.T L) (diagonal _),
      mul_assoc _ (M.T L ^ n), ← pow_succ]
    --> ⊢ … = ((mprod … 1 * M.T L ^ (n + 1) * diagonal fun c => (if 1 + n = 0 then ind (c = a) else 1) * if 1 + n = 1 + n then ind (c = b) else 1) * M.T L * diagonal fun c => (if 1 + n + 1 = 0 then ind (c = a) else 1) * if 1 + n + 1 = 1 + n then ind (c = b) else 1) (M.er L) (M.er L)
    generalize M.T L ^ (n + 1) = P
    --> P : Matrix (Fin L → X) (Fin L → X) ℝ
    --> ⊢ M.T L (M.er L) a * P a b * M.T L b (M.er L) = ((… * P * …) * M.T L * …) (M.er L) (M.er L)
    simp [mprod, show 0 ≠ 1 + n by omega]
    --> ⊢ … = (((M.T L * diagonal fun c => ind (c = a)) * P * diagonal fun c => ind (c = b)) * M.T L) (M.er L) (M.er L)
    rw [mul_apply]; simp [ind_eq]; rw [mul_apply]; /-> ⊢ M.T L (M.er L) a * P a b = ∑ j, (M.T L * diagonal fun c => if c = a then 1 else 0) (M.er L) j * P j b ∨ M.T L b (M.er L) = 0 -/ simp

end Model
end Ising
end
end

section -- T.Chess

noncomputable section
namespace Ising
open Finset Matrix
open scoped Matrix.Norms.L2Operator

variable {X : Type} [Fintype X] [DecidableEq X] (M : Model X) {N L : ℕ}

abbrev Tor (m : ℕ) := Rg m × Rg m
def tc {m} (c : Tor m) : Fin 4 → Tor m := ![(ehi c.1, ehi c.2), (ehi c.1, elo c.2), (elo c.1, elo c.2), (elo c.1, ehi c.2)]
def tor (f : (Fin 4 → X) → ℝ) (m : ℕ) : ℝ := ∑ σ : Tor m → X, ∏ c, f fun d => σ (tc c d)
def colM (f : (Fin 4 → X) → ℝ) (m : ℕ) : Matrix (Rg m → X) (Rg m → X) ℝ := Matrix.of fun u v =>
  ∏ k, f ![v (ehi k), u (ehi k), u (elo k), v (elo k)]
def vol (m : ℕ) := 2 * (m + 1) * (2 * (m + 1))
lemma vol_ne (m) : vol m ≠ 0 := by simp [vol]

lemma tor_eq (f : (Fin 4 → X) → ℝ) (m) : tor f m = ((colM f m * (colM f m)ᵀ) ^ (m + 1)).trace := by
  rw [← sum_alt]
  --> ⊢ tor f m = ∑ x, ∏ k, colM f m (x (elo k)) (x (ehi k))
  refine Fintype.sum_equiv ⟨fun σ l k => σ (k, l), fun x c => x c.2 c.1, fun _ => rfl, fun _ => rfl⟩ _ _ fun σ => ?_
  --> σ : Tor m → X
  --> ⊢ (∏ c, f fun d => σ (tc c d)) = ∏ k, colM f m ({ toFun := fun σ l k => σ (k, l), invFun := fun x c => x c.2 c.1, left_inv := ⋯, right_inv := ⋯ } σ (elo k)) ({ toFun := fun σ l k => σ (k, l), invFun := fun x c => x c.2 c.1, left_inv := ⋯, right_inv := ⋯ } σ (ehi k))
  simp only [Fintype.prod_prod_type_right, colM, of_apply]
  --> ⊢ (∏ y, ∏ x, f fun d => σ (tc (x, y) d)) = ∏ k, ∏ k_1, f ![… σ (ehi k) (ehi k_1), … σ (elo k) (ehi k_1), { toFun := fun σ l k => σ (k, l), invFun := fun x c => x c.2 c.1, left_inv := ⋯, right_inv := ⋯ } σ (elo k) (elo k_1), { toFun := fun σ l k => σ (k, l), invFun := fun x c => x c.2 c.1, left_inv := ⋯, right_inv := ⋯ } σ (ehi k) (elo k_1)]
  refine prod_congr rfl fun l _ => prod_congr rfl fun k _ => congrArg f ?_
  --> l : Rg m;  x✝¹ : l ∈ univ;  k : Rg m;  x✝ : k ∈ univ
  --> ⊢ (fun d => σ (tc (k, l) d)) = ![… σ (ehi l) (ehi k), … σ (elo l) (ehi k), … σ (elo l) (elo k), … σ (ehi l) (elo k)]
  ext d; /-> d : Fin 4  ⊢ σ (tc (k, l) d) = … d -/ fin_cases d <;> rfl

lemma sum_vec4 (f : (Fin 4 → X) → ℝ) : ∑ c, f c = ∑ a : X × X, ∑ b : X × X, f ![b.2, b.1, a.1, a.2] := by
  have this (c : Fin 4 → X) : ![c 0, c 1, c 2, c 3] = c := by ext d; /-> d : Fin (Nat.succ 0).succ.succ.succ  ⊢ ![c 0, c 1, c 2, c 3] d = c d -/ fin_cases d <;> rfl
  rw [← Fintype.sum_prod_type']
  --> ⊢ ∑ c, f c = ∑ x, f ![x.2.2, x.2.1, x.1.1, x.1.2]
  exact Fintype.sum_equiv (⟨fun c => ((c 2, c 3), (c 1, c 0)), fun p => ![p.2.2, p.2.1, p.1.1, p.1.2], this, fun _ => rfl⟩ : (Fin 4 → X) ≃ (X × X) × X × X) _ _
    fun c => congrArg f (this c).symm

lemma tor_le (f : (Fin 4 → X) → ℝ) (m) {ζ : ℝ} (h : ∑ c, f c ^ 4 ≤ ζ ^ 4) : tor f m ≤ ζ ^ vol m := by
  rw [tor_eq, show vol m = 4 * (m + 1) * (m + 1) by unfold vol; ring, pow_mul, pow_mul]
  --> ⊢ ((colM f m * (colM f m)ᵀ) ^ (m + 1)).trace ≤ ((ζ ^ 4) ^ (m + 1)) ^ (m + 1)
  refine (trace_pow_le _ _).trans (pow_le_pow_left₀ (by positivity) ?_ _)
  --> ⊢ ∑ a, ∑ b, colM f m a b ^ 2 ≤ (ζ ^ 4) ^ (m + 1)
  have := trace_pow_le (Matrix.of fun a b : X × X => f ![b.2, b.1, a.1, a.2] ^ 2) m
  --> this : (((of fun a b => f ![b.2, b.1, a.1, a.2] ^ 2) * (of fun a b => f ![b.2, b.1, a.1, a.2] ^ 2)ᵀ) ^ (m + 1)).trace ≤ (∑ a, ∑ b, of (fun a b => f ![b.2, b.1, a.1, a.2] ^ 2) a b ^ 2) ^ (m + 1)
  rw [← sum_alt] at this
  --> this : ∑ x, ∏ k, of … (x (elo k)) (x (ehi k)) ≤ (∑ a, ∑ b, of (fun a b => f ![b.2, b.1, a.1, a.2] ^ 2) a b ^ 2) ^ (m + 1)
  refine le_trans (Eq.ge ?_) (this.trans (pow_le_pow_left₀ (by positivity) ?_ _))
  --> ⊢ ∑ x, ∏ k, of (fun a b => f ![b.2, b.1, a.1, a.2] ^ 2) (x (elo k)) (x (ehi k)) = ∑ a, ∑ b, colM f m a b ^ 2
  · rw [← Fintype.sum_prod_type']
    --> ⊢ ∑ x, ∏ k, of (fun a b => f ![b.2, b.1, a.1, a.2] ^ 2) (x (elo k)) (x (ehi k)) = ∑ x, colM f m x.1 x.2 ^ 2
    exact Fintype.sum_equiv (Equiv.arrowProdEquivProdArrow _ _ _) _ _ fun x => prod_pow _ _ _
  --> ⊢ ∑ a, ∑ b, of (fun a b => f ![b.2, b.1, a.1, a.2] ^ 2) a b ^ 2 ≤ ζ ^ 4
  · rw [sum_vec4] at h; /-> h : ∑ a, ∑ b, f ![b.2, b.1, a.1, a.2] ^ 4 ≤ ζ ^ 4 -/ simpa [← pow_mul] using h

namespace Model

lemma trace_rowM (f L m) : ((M.rowM f L * (M.rowM f L)ᵀ) ^ (m + 1)).trace = mprod (fun i => colM (f i) m) (L + 1) (M.er _) (M.er _) := by
  rw [← sum_alt, ← sum_pad]
  --> ⊢ ∑ x, ∏ k, M.rowM f L (x (elo k)) (x (ehi k)) = ∑ ρ, ∏ i ∈ range (L + 1), colM (f i) m (pad (M.er (2 * m + 1 + 1)) (M.er (2 * m + 1 + 1)) ρ (↑i - 1)) (pad (M.er (2 * m + 1 + 1)) (M.er (2 * m + 1 + 1)) ρ ↑i)
  refine Fintype.sum_equiv (Equiv.piComm _) _ _ fun x => ?_
  --> x : Rg m → Fin L → X
  --> ⊢ … = ∏ i ∈ range (L + 1), colM (f i) m (pad (M.er (2 * m + 1 + 1)) (M.er (2 * m + 1 + 1)) ((Equiv.piComm fun a b => X) x) (↑i - 1)) (pad (M.er (2 * m + 1 + 1)) (M.er (2 * m + 1 + 1)) ((Equiv.piComm fun a b => X) x) ↑i)
  have this (i k) : pad (M.er _) (M.er _) (Equiv.piComm _ x) i k = pad M.e M.e (x k) i := by
    unfold pad; /-> ⊢ (if h : i < 0 then M.er (2 * m + 1 + 1) else if h' : i < ↑L then (Equiv.piComm fun a a_1 => X) x ⟨i.toNat, ⋯⟩ else M.er (2 * m + 1 + 1)) k = if h : i < 0 then M.e else if h' : i < ↑L then x k ⟨i.toNat, ⋯⟩ else M.e -/ split_ifs <;> rfl
  --> this : ∀ (i : ℤ) (k : Fin (2 * m + 1 + 1)), pad (M.er (2 * m + 1 + 1)) (M.er (2 * m + 1 + 1)) ((Equiv.piComm fun a a_1 => X) x) i k = pad M.e M.e (x k) i
  simp only [rowM, colM, of_apply, this]
  --> ⊢ ∏ k, ∏ i ∈ range (L + 1), f i ![pad M.e M.e (x (ehi k)) ↑i, pad M.e M.e (x (ehi k)) (↑i - 1), pad M.e M.e (x (elo k)) (↑i - 1), pad M.e M.e (x (elo k)) ↑i] = ∏ i ∈ range (L + 1), ∏ x_1, f i ![pad M.e M.e (x (ehi x_1)) ↑i, pad M.e M.e (x (ehi x_1)) (↑i - 1), pad M.e M.e (x (elo x_1)) (↑i - 1), pad M.e M.e (x (elo x_1)) ↑i]
  exact prod_comm

lemma norm_rowM (f L m) {k : ℕ → ℝ} (hk : ∀ i, 0 ≤ k i) (h : ∀ i, tor (f i) m ≤ k i ^ vol m) :
    ‖M.rowM f L‖ ≤ ∏ i ∈ range (L + 1), k i := by
  have : Nonempty X := ⟨M.e⟩
  refine le_of_pow_le_pow_left₀ (by simp) (prod_nonneg fun i _ => hk i) ((norm_pow_le_trace _ m).trans ?_)
  --> ⊢ ((M.rowM f L * (M.rowM f L)ᵀ) ^ (m + 1)).trace ≤ (∏ i ∈ range (L + 1), k i) ^ (2 * (m + 1))
  rw [trace_rowM, ← prod_pow]
  --> ⊢ mprod (fun i => colM (f i) m) (L + 1) (M.er (2 * m + 1 + 1)) (M.er (2 * m + 1 + 1)) ≤ ∏ x ∈ range (L + 1), k x ^ (2 * (m + 1))
  refine mprod_le (fun i => ?_) ..
  --> i : ℕ  ⊢ ‖colM (f i) m‖ ≤ k i ^ (2 * (m + 1))
  refine le_of_pow_le_pow_left₀ (by simp) (pow_nonneg (hk i) _) ((norm_pow_le_trace _ m).trans ?_)
  --> ⊢ ((colM (f i) m * (colM (f i) m)ᵀ) ^ (m + 1)).trace ≤ (k i ^ (2 * (m + 1))) ^ (2 * (m + 1))
  rw [← tor_eq, ← pow_mul]; /-> ⊢ tor (f i) m ≤ k i ^ (2 * (m + 1) * (2 * (m + 1))) -/ exact h i

lemma one_le_tor (m) : 1 ≤ tor M.base m :=
  le_trans (by simp [base, pe]) (single_le_sum (fun _ _ => prod_nonneg fun _ _ => M.base_nonneg _) (mem_univ fun _ => M.e))
def km (m : ℕ) : ℝ := tor M.base m ^ (vol m : ℝ)⁻¹
lemma km_pow (m) : M.km m ^ vol m = tor M.base m := Real.rpow_inv_natCast_pow (by linarith [M.one_le_tor m]) (vol_ne m)
lemma one_le_km (m) : 1 ≤ M.km m := Real.one_le_rpow (M.one_le_tor m) (by positivity)
def κ : ℝ := ⨅ m, M.km m
lemma one_le_κ : 1 ≤ M.κ := le_ciInf M.one_le_km
lemma κ_pos : 0 < M.κ := by linarith [M.one_le_κ]
lemma km_bdd : BddBelow (Set.range M.km) := ⟨1, by rintro _ ⟨m, rfl⟩; /-> m : ℕ  ⊢ 1 ≤ M.km m -/ exact M.one_le_km m⟩

def Bnd (g : (Fin 4 → X) → ℝ) (ζ : ℝ) : Prop := 0 ≤ ζ ∧ ∀ m, tor (fun c => M.base c * g c) m ≤ ζ ^ vol m * tor M.base m

lemma norm_rowM_le (L) {g : ℕ → _} {ζ : ℕ → ℝ} (h : ∀ i, M.Bnd (g i) (ζ i)) :
    ‖M.rowM (fun i c => M.base c * g i c) L‖ ≤ (∏ i ∈ range (L + 1), ζ i) * M.κ ^ (L + 1) := by
  refine le_on_closure (f := fun _ => _) (g := fun k => (∏ i ∈ range (L + 1), ζ i) * k ^ (L + 1)) ?_ continuousOn_const (by fun_prop)
    (csInf_mem_closure (Set.range_nonempty _) M.km_bdd)
  --> ⊢ ∀ x ∈ Set.range fun m => M.km m, … ≤ (∏ i ∈ range (L + 1), ζ i) * x ^ (L + 1)
  rintro _ ⟨m, rfl⟩
  --> m : ℕ
  --> ⊢ ‖M.rowM (fun i c => M.base c * g i c) L‖ ≤ (∏ i ∈ range (L + 1), ζ i) * (fun m => M.km m) m ^ (L + 1)
  refine (M.norm_rowM _ L m (k := fun i => ζ i * M.km m) (fun i => ?_) fun i => ?_).trans (by simp [prod_mul_distrib])
  --> i : ℕ  ⊢ 0 ≤ ζ i * M.km m
  · exact mul_nonneg (h i).1 (by linarith [M.one_le_km m])
  --> i : ℕ  ⊢ tor (fun c => M.base c * g i c) m ≤ (ζ i * M.km m) ^ vol m
  · rw [mul_pow, km_pow]; /-> ⊢ tor (fun c => M.base c * g i c) m ≤ ζ i ^ vol m * tor M.base m -/ exact (h i).2 m

def lam (L : ℕ) : ℝ := ‖M.T L‖
lemma lam_le (L) : M.lam L ≤ M.κ ^ (L + 1) := by
  simpa [lam, T] using M.norm_rowM_le L (g := fun _ _ => 1) (ζ := fun _ => 1) (by simp [Bnd])
lemma T_er : M.T L (M.er L) (M.er L) = 1 := by simp [T, rowM, base_vec]
lemma one_le_lam (L) : 1 ≤ M.lam L := M.T_er ▸ entry_le_norm _ _ _
lemma lam_pos (L) : 0 < M.lam L := by linarith [M.one_le_lam L]

theorem chess {g : Pt → _} {ζ : Pt → ℝ} (h : ∀ q, M.Bnd (g q) (ζ q)) {b : ℕ → ℝ}
    (hb : ∀ t : ℕ, M.κ ^ (L + 1) ≤ b t ∨ M.lam L ≤ b t ∧ ∀ i, ζ (t, i) = 1 ∧ ∀ c, g (t, i) c = 1) :
    M.Zf N L (fun σ => ∏ q ∈ rect (N + 1) (L + 1), g q (crn σ q)) ≤ (∏ q ∈ rect (N + 1) (L + 1), ζ q) * ∏ t ∈ range (N + 1), b t := by
  have : Nonempty X := ⟨M.e⟩
  rw [Zf_plaq, prod_rect, ← prod_mul_distrib]
  --> ⊢ mprod (fun t => M.rowM (fun i c => M.base c * g (↑t, ↑i) c) L) (N + 1) (M.er L) (M.er L) ≤ ∏ x ∈ range (N + 1), (∏ i ∈ range (L + 1), ζ (↑x, ↑i)) * b x
  refine mprod_le (fun t => ?_) ..
  --> t : ℕ  ⊢ ‖M.rowM (fun i c => M.base c * g (↑t, ↑i) c) L‖ ≤ (∏ i ∈ range (L + 1), ζ (↑t, ↑i)) * b t
  obtain hb | ⟨h1, h2⟩ := hb t
  --> hb : M.κ ^ (L + 1) ≤ b t
  · exact (M.norm_rowM_le L fun i => h (t, i)).trans (mul_le_mul_of_nonneg_left hb (prod_nonneg fun _ _ => (h _).1))
  --> h1 : M.lam L ≤ b t;  h2 : ∀ (i : ℤ), ζ (↑t, i) = 1 ∧ ∀ (c : Fin 4 → X), g (↑t, i) c = 1
  · simpa [h2, lam, T] using h1

lemma Z_le_lam (N L) : M.Z N L ≤ M.lam L ^ (N + 1) := by
  rw [Z_eq]; /-> ⊢ (M.T L ^ (N + 1)) (M.er L) (M.er L) ≤ M.lam L ^ (N + 1) -/ exact (entry_le_norm _ _ _).trans (norm_pow_le' _ (by simp))

def Zs (m : ℕ) := M.Z (2 * m + 1) (2 * m + 1)
lemma Zs_pos (m) : 0 < M.Zs m := M.Z_pos _ _
lemma Zs_le (m) : M.Zs m ≤ M.κ ^ vol m := by
  rw [vol, pow_mul]; /-> ⊢ M.Zs m ≤ (M.κ ^ (2 * (m + 1))) ^ (2 * (m + 1)) -/ exact (M.Z_le_lam _ _).trans (pow_le_pow_left₀ (M.lam_pos _).le (M.lam_le _) _)

lemma fin_energy : ∃ C, 1 ≤ C ∧ ∀ a b c d, M.base ![a, b, c, d] ≤ C * M.base ![a, b, M.e, M.e] := by
  obtain ⟨C, hC⟩ := Finite.exists_le fun p : (Fin 4 → X) × (Fin 4 → X) => M.pe p.1 - M.pe p.2
  --> C : ℝ;  hC : ∀ (i : (Fin 4 → X) × (Fin 4 → X)), M.pe i.1 - M.pe i.2 ≤ C
  refine ⟨Real.exp C, Real.one_le_exp (by simpa using hC (M.er 4, M.er 4)), fun a b c d => ?_⟩
  --> a b c d : X  ⊢ M.base ![a, b, c, d] ≤ Real.exp C * M.base ![a, b, M.e, M.e]
  rw [base, base, mul_left_comm, ← Real.exp_add]
  --> ⊢ ind (∀ (d_1 : Fin 4), M.ok (![a, b, c, d] d_1)) * Real.exp (-M.pe ![a, b, c, d]) ≤ ind (∀ (d : Fin 4), M.ok (![a, b, M.e, M.e] d)) * Real.exp (C + -M.pe ![a, b, M.e, M.e])
  refine mul_le_mul (ind_mono (by simp +contextual [Fin.forall_fin_succ])) (Real.exp_le_exp.2 ?_) (by positivity) (by simp)
  --> ⊢ -M.pe ![a, b, c, d] ≤ C + -M.pe ![a, b, M.e, M.e]
  linarith [hC (![a, b, M.e, M.e], ![a, b, c, d])]

lemma trace_le_Z : ∃ C, 1 ≤ C ∧ ∀ m, tor M.base m ≤ C ^ (2 * m + 1 + 1) * ((M.T (2 * m + 1) * (M.T _)ᵀ) ^ (m + 1)).trace ∧
    ∀ L, ((M.T L * (M.T L)ᵀ) ^ (m + 1)).trace ≤ C ^ (L + 1) * M.Z (2 * m + 1) L := by
  have : Nonempty X := ⟨M.e⟩
  obtain ⟨C, h1, hC⟩ := M.fin_energy
  --> C : ℝ;  h1 : 1 ≤ C;  hC : ∀ (a b c d : X), M.base ![a, b, c, d] ≤ C * M.base ![a, b, M.e, M.e]
  have h2 : (1 : ℝ) ≤ Fintype.card X := by exact_mod_cast Fintype.card_pos
  refine ⟨Fintype.card X * C ^ 2, one_le_mul_of_one_le_of_one_le h2 (one_le_pow₀ h1), fun m => ⟨?_, fun L => ?_⟩⟩
  --> m : ℕ  ⊢ tor M.base m ≤ (↑(Fintype.card X) * C ^ 2) ^ (2 * m + 1 + 1) * …
  · rw [tor_eq, T, trace_rowM, mprod_const]
    --> ⊢ ((colM M.base m * (colM M.base m)ᵀ) ^ (m + 1)).trace ≤ … * (colM M.base m ^ (2 * m + 1 + 1)) (M.er (2 * m + 1 + 1)) (M.er (2 * m + 1 + 1))
    refine (trace_le_entry (A := colM M.base m) (c := ∏ _k : Rg m, C) (M.er _) (fun _ _ => by rw [colM, of_apply]; exact prod_nonneg fun _ _ => M.base_nonneg _) ?_ (fun a b => ?_) m).trans_eq (by simp; /-> ⊢ ↑(Fintype.card X) ^ (2 * m + 1 + 1) * ((C ^ (2 * m + 1 + 1)) ^ 2 * …) = (↑(Fintype.card X) * C ^ 2) ^ (2 * m + 1 + 1) * (colM M.base m ^ (2 * m + 1 + 1)) (M.er (2 * m + 1 + 1)) (M.er (2 * m + 1 + 1)) -/ ring)
    --> ⊢ (colM M.base m)ᵀ = colM M.base m
    · ext a b; simp only [colM, transpose_apply, of_apply]; /-> a b : Rg m → X  ⊢ ∏ k, M.base ![a (ehi k), b (ehi k), b (elo k), a (elo k)] = ∏ k, M.base ![b (ehi k), a (ehi k), a (elo k), b (elo k)] -/ exact prod_congr rfl fun _ _ => by rw [base_rev, base_rot, base_rot]
    --> a b : Rg m → X  ⊢ colM M.base m a b ≤ (∏ _k, C) * colM M.base m (M.er (2 * m + 1 + 1)) b
    · simp only [colM, of_apply, ← prod_mul_distrib]
      --> ⊢ ∏ k, M.base ![b (ehi k), a (ehi k), a (elo k), b (elo k)] ≤ ∏ x, C * M.base ![b (ehi x), M.er (2 * m + 1 + 1) (ehi x), M.er (2 * m + 1 + 1) (elo x), b (elo x)]
      exact prod_le_prod (fun _ _ => M.base_nonneg _) fun _ _ => by rw [← base_rot, ← M.base_rot _ _ M.e]; /-> x✝¹ : Rg m;  x✝ : x✝¹ ∈ univ  ⊢ M.base ![b (elo x✝¹), b (ehi x✝¹), a (ehi x✝¹), a (elo x✝¹)] ≤ C * M.base ![b (elo x✝¹), b (ehi x✝¹), M.e, M.er (2 * m + 1 + 1) (elo x✝¹)] -/ apply hC
  --> m L : ℕ
  --> ⊢ ((M.T L * (M.T L)ᵀ) ^ (m + 1)).trace ≤ (↑(Fintype.card X) * C ^ 2) ^ (L + 1) * M.Z (2 * m + 1) L
  · refine (trace_le_entry (c := ∏ _k ∈ range (L + 1), C) (M.er _) M.T_nonneg M.T_symm (fun a b => ?_) m).trans ?_
    --> a b : Fin L → X  ⊢ M.T L a b ≤ (∏ _k ∈ range (L + 1), C) * M.T L (M.er L) b
    · simp only [T, rowM, of_apply, ← prod_mul_distrib]
      --> ⊢ ∏ x ∈ range (L + 1), M.base ![pad M.e M.e b ↑x, pad M.e M.e b (↑x - 1), pad M.e M.e a (↑x - 1), pad M.e M.e a ↑x] ≤ ∏ x ∈ range (L + 1), C * M.base ![pad M.e M.e b ↑x, pad M.e M.e b (↑x - 1), pad M.e M.e (M.er L) (↑x - 1), pad M.e M.e (M.er L) ↑x]
      exact prod_le_prod (fun _ _ => M.base_nonneg _) fun _ _ => by simp only [pad_const]; /-> x✝ : x✝¹ ∈ range (L + 1)  ⊢ M.base ![pad M.e M.e b ↑x✝¹, pad M.e M.e b (↑x✝¹ - 1), pad M.e M.e a (↑x✝¹ - 1), pad M.e M.e a ↑x✝¹] ≤ C * M.base ![pad M.e M.e b ↑x✝¹, pad M.e M.e b (↑x✝¹ - 1), M.e, M.e] -/ apply hC
    --> ⊢ ↑(Fintype.card (Fin L → X)) * ((∏ _k ∈ range (L + 1), C) ^ 2 * (M.T L ^ (2 * m + 1 + 1)) (M.er L) (M.er L)) ≤ …
    · have := M.Z_pos (2 * m + 1) L
      --> this : 0 < M.Z (2 * m + 1) L
      simp [← Z_eq, mul_pow, mul_assoc, pow_right_comm C 2]; gcongr; /-> ⊢ L ≤ L + 1 -/ simp

lemma le_Zs : ∃ C, 1 ≤ C ∧ ∀ m, M.κ ^ vol m ≤ C ^ (2 * (m + 1)) * M.Zs m := by
  obtain ⟨C, h1, hC⟩ := M.trace_le_Z
  --> C : ℝ;  h1 : 1 ≤ C
  --> hC : ∀ (m : ℕ), tor M.base m ≤ C ^ (2 * m + 1 + 1) * ((M.T (2 * m + 1) * (M.T (2 * m + 1))ᵀ) ^ (m + 1)).trace ∧ ∀ (L : ℕ), ((M.T L * (M.T L)ᵀ) ^ (m + 1)).trace ≤ C ^ (L + 1) * M.Z (2 * m + 1) L
  refine ⟨C ^ 2, one_le_pow₀ h1, fun m => (pow_le_pow_left₀ M.κ_pos.le (ciInf_le M.km_bdd m) _).trans ?_⟩
  --> m : ℕ  ⊢ M.km m ^ vol m ≤ (C ^ 2) ^ (2 * (m + 1)) * M.Zs m
  grw [km_pow, (hC m).1, (hC m).2, Zs]
  --> ⊢ C ^ (2 * m + 1 + 1) * (C ^ (2 * m + 1 + 1) * M.Z (2 * m + 1) (2 * m + 1)) ≤ (C ^ 2) ^ (2 * (m + 1)) * M.Z (2 * m + 1) (2 * m + 1)
  apply le_of_eq; /-> ⊢ C ^ (2 * m + 1 + 1) * (C ^ (2 * m + 1 + 1) * M.Z (2 * m + 1) (2 * m + 1)) = (C ^ 2) ^ (2 * (m + 1)) * M.Z (2 * m + 1) (2 * m + 1) -/ ring

lemma lam_le_of_Z {b C : ℝ} (hb : 0 < b) (h : ∀ m, M.Z (2 * m + 1) L ≤ C * (b ^ 2) ^ (m + 1)) : M.lam L ≤ b := by
  have : Nonempty X := ⟨M.e⟩
  obtain ⟨D, h1, hD⟩ := M.trace_le_Z
  --> D : ℝ;  h1 : 1 ≤ D
  --> hD : ∀ (m : ℕ), tor M.base m ≤ D ^ (2 * m + 1 + 1) * ((M.T (2 * m + 1) * (M.T (2 * m + 1))ᵀ) ^ (m + 1)).trace ∧ ∀ (L : ℕ), ((M.T L * (M.T L)ᵀ) ^ (m + 1)).trace ≤ D ^ (L + 1) * M.Z (2 * m + 1) L
  refine le_of_pow_le_pow_left₀ two_ne_zero hb.le (le_of_pow_le_mul (C := D ^ (L + 1) * C) (by positivity) 1 fun m => ?_)
  --> m : ℕ  ⊢ (M.lam L ^ 2) ^ (m + 1) ≤ D ^ (L + 1) * C * (b ^ 2) ^ (m + 1)
  grw [← pow_mul, lam, norm_pow_le_trace, (hD m).2, h, mul_assoc]

lemma κ_le_lam {B : ℝ} (hB : 0 < B) (h : ∀ L, M.lam (2 * L + 1) ≤ B * M.lam L ^ 2) (L) : M.κ ^ (L + 1) ≤ B * M.lam L := by
  obtain ⟨C, h1, hC⟩ := M.le_Zs
  --> C : ℝ;  h1 : 1 ≤ C;  hC : ∀ (m : ℕ), M.κ ^ vol m ≤ C ^ (2 * (m + 1)) * M.Zs m
  have hk := M.κ_pos
  --> hk : 0 < M.κ
  let a (L) := M.κ ^ (L + 1) / (B * M.lam L)
  have h2 (L) : a L ^ 2 ≤ a (2 * L + 1) := by
    have := M.lam_pos (2 * L + 1)
    --> this : 0 < M.lam (2 * L + 1)
    simp only [a]; grw [h]; apply le_of_eq; /-> ⊢ (M.κ ^ (L + 1) / (B * M.lam L)) ^ 2 = M.κ ^ (2 * L + 1 + 1) / (B * (B * M.lam L ^ 2)) -/ ring
  have h3 (L) : a (2 * L + 1) ≤ C / B := by
    have := M.lam_pos (2 * L + 1)
    --> this : 0 < M.lam (2 * L + 1)
    have : M.κ ^ (2 * L + 1 + 1) ≤ C * M.lam (2 * L + 1) := by
      refine le_of_pow_le_pow_left₀ (n := 2 * (L + 1)) (by simp) (by positivity) ?_
      --> ⊢ (M.κ ^ (2 * L + 1 + 1)) ^ (2 * (L + 1)) ≤ (C * M.lam (2 * L + 1)) ^ (2 * (L + 1))
      rw [← pow_mul, mul_pow]; refine (hC L).trans ?_; gcongr; /-> ⊢ M.Zs L ≤ M.lam (2 * L + 1) ^ (2 * (L + 1)) -/ apply Z_le_lam
    simp only [a]; grw [this]; apply le_of_eq; /-> ⊢ C * M.lam (2 * L + 1) / (B * M.lam (2 * L + 1)) = C / B -/ field_simp
  have := M.lam_pos L
  --> this : 0 < M.lam L
  refine (div_le_one (by positivity)).1 (le_of_pow_le_mul (C := C / B) one_pos 2 fun n => ?_)
  --> n : ℕ  ⊢ (M.κ ^ (L + 1) / (B * M.lam L)) ^ (n + 2) ≤ C / B * 1 ^ (n + 2)
  have key : ∃ L', a L ^ (n + 2) ≤ a L' ^ 2 := by
    induction n with
    --> ⊢ ∃ L', a L ^ (0 + 2) ≤ a L' ^ 2
    | zero => exact ⟨L, le_rfl⟩
    | succ n ih =>
      --> ih : ∃ L', a L ^ (n + 2) ≤ a L' ^ 2  ⊢ ∃ L', a L ^ (n + 1 + 2) ≤ a L' ^ 2
      obtain ⟨L', h⟩ := ih
      --> L' : ℕ;  h : a L ^ (n + 2) ≤ a L' ^ 2
      have h0 : 0 ≤ a L := by positivity
      obtain h4 | h4 := le_total (a L) 1
      --> h4 : a L ≤ 1
      · exact ⟨L, pow_le_pow_of_le_one h0 h4 (by omega)⟩
      --> h4 : 1 ≤ a L
      · refine ⟨2 * L' + 1, ?_⟩
        --> ⊢ a L ^ (n + 1 + 2) ≤ a (2 * L' + 1) ^ 2
        grw [← h2, ← h, ← pow_mul]; /-> ⊢ a L ^ (n + 1 + 2) ≤ a L ^ ((n + 2) * 2) -/ exact pow_le_pow_right₀ h4 (by omega)
  obtain ⟨L', h⟩ := key
  --> L' : ℕ;  h : a L ^ (n + 2) ≤ a L' ^ 2
  simpa using h.trans ((h2 _).trans (h3 _))

open Filter Topology in
lemma tend_small (c : ℝ) : Tendsto (fun m : ℕ => c / (2 * ((m : ℝ) + 1))) atTop (𝓝 0) := by
  simpa [field] using (tendsto_one_div_add_atTop_nhds_zero_nat (𝕜 := ℝ)).const_mul (c / 2) |>.congr (f₂ := fun m : ℕ => c / (2 * ((m : ℝ) + 1))) (by intro; /-> x✝ : ℕ  ⊢ c / 2 * (1 / (↑x✝ + 1)) = c / (2 * (↑x✝ + 1)) -/ field_simp)

open Filter Topology in
lemma tend_Zs : Tendsto (fun m => Real.log (M.Zs m) / vol m) atTop (𝓝 (Real.log M.κ)) := by
  obtain ⟨C, h1, hC⟩ := M.le_Zs
  --> C : ℝ;  h1 : 1 ≤ C;  hC : ∀ (m : ℕ), M.κ ^ vol m ≤ C ^ (2 * (m + 1)) * M.Zs m
  have hk := M.κ_pos
  --> hk : 0 < M.κ
  have := (tend_small (Real.log C)).const_sub (Real.log M.κ)
  --> this : Tendsto (fun x => Real.log M.κ - Real.log C / (2 * (↑x + 1))) atTop (𝓝 (Real.log M.κ - 0))
  rw [sub_zero] at this
  --> this : Tendsto (fun x => Real.log M.κ - Real.log C / (2 * (↑x + 1))) atTop (𝓝 (Real.log M.κ))
  refine this.squeeze tendsto_const_nhds (fun m => ?_) fun m => ?_
  --> m : ℕ  ⊢ (fun x => Real.log M.κ - Real.log C / (2 * (↑x + 1))) m ≤ Real.log (M.Zs m) / ↑(vol m)
  · have := Real.log_le_log (by positivity) (hC m)
    --> this : Real.log (M.κ ^ vol m) ≤ Real.log (C ^ (2 * (m + 1)) * M.Zs m)
    rw [Real.log_mul (by positivity) (M.Zs_pos m).ne'] at this
    --> this : Real.log (M.κ ^ vol m) ≤ Real.log (C ^ (2 * (m + 1))) + Real.log (M.Zs m)
    simp only [Real.log_pow, vol] at *; push_cast at *; field_simp; /-> hC : ∀ (m : ℕ), M.κ ^ (2 * (m + 1) * (2 * (m + 1))) ≤ C ^ (2 * (m + 1)) * M.Zs m;  this : 2 * (↑m + 1) * (2 * (↑m + 1)) * Real.log M.κ ≤ 2 * (↑m + 1) * Real.log C + Real.log (M.Zs m)  ⊢ 2 * (↑m + 1) * (Real.log M.κ * 2 * (↑m + 1) - Real.log C) ≤ Real.log (M.Zs m) -/ linarith
  --> m : ℕ  ⊢ Real.log (M.Zs m) / ↑(vol m) ≤ Real.log M.κ
  · have := Real.log_le_log (M.Zs_pos m) (M.Zs_le m)
    --> this : Real.log (M.Zs m) ≤ Real.log (M.κ ^ vol m)
    simp only [Real.log_pow, vol] at *; push_cast at *; field_simp; /-> hC : ∀ (m : ℕ), M.κ ^ (2 * (m + 1) * (2 * (m + 1))) ≤ C ^ (2 * (m + 1)) * M.Zs m;  this : Real.log (M.Zs m) ≤ 2 * (↑m + 1) * (2 * (↑m + 1)) * Real.log M.κ  ⊢ Real.log (M.Zs m) ≤ 2 ^ 2 * (↑m + 1) ^ 2 * Real.log M.κ -/ linarith

end Model
end Ising
end
end

section -- T.Flip

noncomputable section
namespace Ising
open Finset

open Lean Meta Elab Tactic in
/-- Generalizes the Boolean atoms of the goal. -/
elab "bgen" : tactic => liftMetaTactic fun g => do
  let ref ← IO.mkRef (#[] : Array Expr)
  (← instantiateMVars (← g.getType)).forEach' fun e => do
    if e.hasLooseBVars then return true
    unless (← inferType e).isConstOf ``Bool do return true
    if [``Bool.xor, ``Bool.not, ``Bool.and, ``Bool.or, ``bne, ``BEq.beq, ``true, ``false, ``ite].any e.isAppOf then return true
    ref.modify fun a => if a.contains e then a else a.push e
    return false
  let (xs, g) ← g.generalize ((← ref.get).map fun e => { expr := e })
  return [(← g.revert xs).2]
macro "bdec" hs:(ppSpace colGt ident)* : tactic =>
  `(tactic| (have h : True := trivial; revert h $[$hs:ident]*; bgen; first | decide | simp +contextual))

def bd (b : Bool) : ℝ := if b then 6 / 5 else 0
@[simp] lemma bd_true : bd true = 6 / 5 := rfl
@[simp] lemma bd_false : bd false = 0 := rfl
@[simp] lemma bd_nonneg (b) : 0 ≤ bd b := by cases b <;> norm_num
def xx : ℝ := Real.exp (-(6 / 5))
lemma xx_pos : 0 < xx := Real.exp_pos _
lemma xx_le : xx ≤ 0.3012 := by
  have := Real.sum_le_exp_of_nonneg (x := 6 / 5) (by norm_num) 12
  --> this : ∑ i ∈ range 12, (6 / 5) ^ i / ↑i.factorial ≤ Real.exp (6 / 5)
  rw [xx, Real.exp_neg, inv_le_comm₀ (by positivity) (by norm_num)]
  --> ⊢ 0.3012⁻¹ ≤ Real.exp (6 / 5)
  refine le_trans ?_ this
  --> ⊢ 0.3012⁻¹ ≤ ∑ i ∈ range 12, (6 / 5) ^ i / ↑i.factorial
  norm_num [sum_range_succ, Nat.factorial]
lemma xx_pow (n : ℕ) : xx ^ n = Real.exp (-(n * (6 / 5))) := by rw [xx, ← Real.exp_nat_mul]; /-> ⊢ Real.exp (↑n * -(6 / 5)) = Real.exp (-(↑n * (6 / 5))) -/ simp

structure Refl (ι : Type) where
  r : ι → ι
  ε : ι → Bool
  rr : ∀ z, r (r z) = z
  εr : ∀ z, ε (r z) = ε z
attribute [simp] Refl.rr Refl.εr

namespace Refl
variable {α ι E : Type} (R : Refl ι)
def app (c : ι → Bool) (z : ι) : Bool := c (R.r z) ^^ R.ε z
open Classical in
def flp (S : ι → Prop) (c : ι → Bool) (z : ι) : Bool := if S z then R.app c z else c z
open Classical in
lemma app_flp {S : ι → Prop} (h : ∀ z, S (R.r z) ↔ S z) (c z) : R.app (R.flp S c) z = if S z then c z else R.app c z := by
  by_cases hz : S z <;> simp [app, flp, h, hz]
lemma flp_flp {S : ι → Prop} (h : ∀ z, S (R.r z) ↔ S z) (c) : R.flp S (R.flp S c) = c := by
  ext z; rw [flp, R.app_flp h, flp]; /-> z : ι  ⊢ (if S z then if S z then c z else R.app c z else if S z then R.app c z else c z) = c z -/ split_ifs <;> rfl

def opw (p p' q q' s : Bool) : ℝ := (1 - xx) * ind (p ≠ p' ∧ q ≠ q' ∧ (p ^^ q) = s)
def clw (p p' q q' s : Bool) : ℝ := if p ≠ p' ∧ q ≠ q' then xx else Real.exp (-(bd (p ^^ q ^^ s) + bd (p' ^^ q' ^^ s)) / 2)

lemma flip0 (B : Finset E) (a b : E → α) (u v : E → ι) (s : E → Bool) (A : α → ι → Prop)
    (Ω Ω' : Finset (α → ι → Bool)) (H F G : (α → ι → Bool) → ℝ)
    (hH : ∀ σ, H σ = ∑ e ∈ B, bd (σ (a e) (u e) ^^ σ (b e) (v e) ^^ s e)) (hR : ∀ σ : α → ι → Bool, H (fun p => R.app (σ p)) = H σ)
    (h : ∀ σ ∈ Ω, ∃ P : α → ι → Prop, A ≤ P ∧ (∀ p z, P p z → P p (R.r z)) ∧
      (∀ e ∈ B, σ (a e) (u e) ≠ R.app (σ (a e)) (u e) → σ (b e) (v e) ≠ R.app (σ (b e)) (v e) →
        (σ (a e) (u e) ^^ σ (b e) (v e)) = s e → (P (a e) (u e) ↔ P (b e) (v e))) ∧
      ∀ S, A ≤ S → S ≤ P → (fun p => R.flp (S p) (σ p)) ∈ Ω' ∧
        G (fun p => R.flp (S p) (σ p)) - H (fun p => R.flp (S p) (σ p)) ≤ F σ - H σ) :
    ∑ σ ∈ Ω, Real.exp (-F σ) ≤ ∑ σ ∈ Ω', Real.exp (-G σ) := by
  classical
  let ev (f : Bool → Bool → Bool → Bool → Bool → ℝ) (σ : α → ι → Bool) (e) :=
    f (σ (a e) (u e)) (R.app (σ (a e)) (u e)) (σ (b e) (v e)) (R.app (σ (b e)) (v e)) (s e)
  let W (ω σ) := (∏ e ∈ ω, ev opw σ e) * ∏ e ∈ B \ ω, ev clw σ e
  have h0 (ω σ) : 0 ≤ W ω σ := mul_nonneg (prod_nonneg fun _ _ => mul_nonneg (by linarith [xx_le]) (ind_nonneg _))
    (prod_nonneg fun _ _ => by simp only [ev, clw, xx]; /-> ω : Finset E;  σ : α → ι → Bool;  x✝¹ : E;  x✝ : x✝¹ ∈ B \ ω  ⊢ 0 ≤ if σ (a x✝¹) (u x✝¹) ≠ R.app (σ (a x✝¹)) (u x✝¹) ∧ σ (b x✝¹) (v x✝¹) ≠ R.app (σ (b x✝¹)) (v x✝¹) then Real.exp (-(6 / 5)) else Real.exp (-(bd (σ (a x✝¹) (u x✝¹) ^^ σ (b x✝¹) (v x✝¹) ^^ s x✝¹) + bd (R.app (σ (a x✝¹)) (u x✝¹) ^^ R.app (σ (b x✝¹)) (v x✝¹) ^^ s x✝¹)) / 2) -/ positivity)
  have h1 (p p' q q' s) : opw p p' q q' s + clw p p' q q' s = Real.exp (-(bd (p ^^ q ^^ s) + bd (p' ^^ q' ^^ s)) / 2) := by
    revert p p' q q' s; /-> s : E → Bool;  hH : ∀ (σ : α → ι → Bool), H σ = ∑ e ∈ B, bd (σ (a e) (u e) ^^ σ (b e) (v e) ^^ s e);  h : ∀ σ ∈ Ω, ∃ P, A ≤ P ∧ … ∧ (∀ e ∈ B, … → … → (σ (a e) (u e) ^^ σ (b e) (v e)) = s e → (P (a e) (u e) ↔ P (b e) (v e))) ∧ …  ⊢ ∀ (p p' q q' s : Bool), … -/ norm_num [opw, clw, xx]
  have h2 (F : (α → ι → Bool) → ℝ) (σ) : Real.exp (-F σ) = ∑ ω ∈ B.powerset, W ω σ * Real.exp (H σ - F σ) := by
    rw [← sum_mul, ← prod_add]
    --> ⊢ Real.exp (-F σ) = (∏ i ∈ B, (ev opw σ i + ev clw σ i)) * Real.exp (H σ - F σ)
    simp only [ev, h1, ← Real.exp_sum, ← Real.exp_add, ← sum_div, sum_neg_distrib, sum_add_distrib]
    --> ⊢ Real.exp (-F σ) = Real.exp (-(∑ x ∈ B, bd (σ (a x) (u x) ^^ σ (b x) (v x) ^^ s x) + ∑ x ∈ B, bd (R.app (σ (a x)) (u x) ^^ R.app (σ (b x)) (v x) ^^ s x)) / 2 + (H σ - F σ))
    rw [← hH, ← hH fun p => R.app (σ p), hR]; /-> ⊢ Real.exp (-F σ) = Real.exp (-(H σ + H σ) / 2 + (H σ - F σ)) -/ ring_nf
  simp only [h2 F, h2 G]
  --> ⊢ ∑ x ∈ Ω, ∑ ω ∈ B.powerset, W ω x * Real.exp (H x - F x) ≤ ∑ x ∈ Ω', ∑ ω ∈ B.powerset, W ω x * Real.exp (H x - G x)
  rw [sum_comm, sum_comm (s := Ω')]
  --> ⊢ ∑ y ∈ B.powerset, ∑ x ∈ Ω, W y x * Real.exp (H x - F x) ≤ ∑ y ∈ B.powerset, ∑ x ∈ Ω', W y x * Real.exp (H x - G x)
  refine sum_le_sum fun ω hω => ?_
  --> ω : Finset E;  hω : ω ∈ B.powerset
  --> ⊢ ∑ x ∈ Ω, W ω x * Real.exp (H x - F x) ≤ ∑ x ∈ Ω', W ω x * Real.exp (H x - G x)
  let S (p z) := ∀ P : α → ι → Prop, A ≤ P → (∀ p z, P p z → P p (R.r z)) → (∀ e ∈ ω, P (a e) (u e) ↔ P (b e) (v e)) → P p z
  have S1 (p z) (h : S p z) : S p (R.r z) := fun P a b c => b _ _ (h P a b c)
  have S2 (p z) : S p (R.r z) ↔ S p z := ⟨fun h => R.rr z ▸ S1 _ _ h, S1 p z⟩
  have S3 (e) (he : e ∈ ω) : S (a e) (u e) ↔ S (b e) (v e) := forall₄_congr fun _ _ _ c => c e he
  refine sum_inj_le (fun σ p => R.flp (S p) (σ p)) (fun σ _ => mul_nonneg (h0 _ _) (by positivity))
    (fun σ _ τ _ _ _ h => funext fun p => Function.Involutive.injective (R.flp_flp (S2 p)) (congrFun h p)) fun σ hσ hn => ?_
  --> σ : α → ι → Bool;  hσ : σ ∈ Ω;  hn : W ω σ * Real.exp (H σ - F σ) ≠ 0
  --> ⊢ (fun p => R.flp (S p) (σ p)) ∈ Ω' ∧ W ω σ * Real.exp (H σ - F σ) ≤ (W ω fun p => R.flp (S p) (σ p)) * Real.exp ((H fun p => R.flp (S p) (σ p)) - G fun p => R.flp (S p) (σ p))
  obtain ⟨P, p1, p2, p3, p4⟩ := h σ hσ
  --> P : α → ι → Prop;  p1 : A ≤ P;  p2 : ∀ (p : α) (z : ι), P p z → P p (R.r z)
  --> p3 : ∀ e ∈ B, σ (a e) (u e) ≠ R.app (σ (a e)) (u e) → σ (b e) (v e) ≠ R.app (σ (b e)) (v e) → (σ (a e) (u e) ^^ σ (b e) (v e)) = s e → (P (a e) (u e) ↔ P (b e) (v e))
  --> p4 : ∀ (S : α → ι → Prop), A ≤ S → S ≤ P → (fun p => R.flp (S p) (σ p)) ∈ Ω' ∧ ((G fun p => R.flp (S p) (σ p)) - H fun p => R.flp (S p) (σ p)) ≤ F σ - H σ
  obtain ⟨q1, q2⟩ := p4 S (fun p z h P a _ _ => a p z h) fun p z h => h P p1 p2 fun e he => by
    --> p : α;  z : ι;  h : S p z;  e : E;  he : e ∈ ω  ⊢ P (a e) (u e) ↔ P (b e) (v e)
    have := not_imp_comm.1 ind_neg (right_ne_zero_of_mul (prod_ne_zero_iff.1 (left_ne_zero_of_mul (left_ne_zero_of_mul hn)) e he))
    --> this : σ (a e) (u e) ≠ R.app (σ (a e)) (u e) ∧ σ (b e) (v e) ≠ R.app (σ (b e)) (v e) ∧ (σ (a e) (u e) ^^ σ (b e) (v e)) = s e
    exact p3 e (mem_powerset.1 hω he) this.1 this.2.1 this.2.2
  --> q1 : (fun p => R.flp (S p) (σ p)) ∈ Ω'
  --> q2 : ((G fun p => R.flp (S p) (σ p)) - H fun p => R.flp (S p) (σ p)) ≤ F σ - H σ
  refine ⟨q1, mul_le_mul (le_of_eq ?_) (Real.exp_le_exp.2 (by linarith)) (by positivity) (h0 ω fun p => R.flp (S p) (σ p))⟩
  --> ⊢ W ω σ = W ω fun p => R.flp (S p) (σ p)
  have c1 : ∀ p p' q q' s, clw p p' q q' s = clw p' p q q' s ∧ clw p p' q q' s = clw p p' q' q s := by simp [clw]
  have c2 : ∀ p p' q q' s, opw p p' q q' s = opw p' p q' q s := by simp [opw]
  clear_value S
  refine congrArg₂ (· * ·) (prod_congr rfl fun e he => ?_) (prod_congr rfl fun e _ => ?_)
  --> e : E;  he : e ∈ ω  ⊢ ev opw σ e = ev opw (fun p => R.flp (S p) (σ p)) e
  · simp only [ev, R.app_flp (S2 _), flp, S3 e he]; split_ifs; /-> h✝ : S (b e) (v e)  ⊢ opw (σ (a e) (u e)) (R.app (σ (a e)) (u e)) (σ (b e) (v e)) (R.app (σ (b e)) (v e)) (s e) = opw (R.app (σ (a e)) (u e)) (σ (a e) (u e)) (R.app (σ (b e)) (v e)) (σ (b e) (v e)) (s e) -/ exacts [c2 .., rfl]
  --> e : E;  x✝ : e ∈ B \ ω  ⊢ ev clw σ e = ev clw (fun p => R.flp (S p) (σ p)) e
  · simp only [ev, R.app_flp (S2 _), flp]; split_ifs; /-> h✝¹ : S (a e) (u e);  h✝ : S (b e) (v e)  ⊢ clw (σ (a e) (u e)) (R.app (σ (a e)) (u e)) (σ (b e) (v e)) (R.app (σ (b e)) (v e)) (s e) = clw (R.app (σ (a e)) (u e)) (σ (a e) (u e)) (R.app (σ (b e)) (v e)) (σ (b e) (v e)) (s e) -/ exacts [(c1 ..).1.trans (c1 ..).2, (c1 ..).1, (c1 ..).2, rfl]

def Closed (HB : Finset (E × ι)) (VB : Finset ι) (a b : E → α) (nx : ι → ι) (tw : ι → Bool) (σ : α → ι → Bool) (P : α → ι → Prop) : Prop :=
  (∀ p z, P p z → P p (R.r z)) ∧
  (∀ e z, (e, z) ∈ HB → σ (a e) z ≠ R.app (σ (a e)) z → σ (b e) z ≠ R.app (σ (b e)) z → σ (a e) z = σ (b e) z → (P (a e) z ↔ P (b e) z)) ∧
  ∀ p, ∀ z ∈ VB, σ p z ≠ R.app (σ p) z → σ p (nx z) ≠ R.app (σ p) (nx z) → (σ p z ^^ σ p (nx z)) = tw z → (P p z ↔ P p (nx z))

lemma flip1 (HB : Finset (E × ι)) (Λ : Finset α) (VB : Finset ι) (a b : E → α) (nx : ι → ι) (tw : ι → Bool) (A : α → ι → Prop)
    (Ω Ω' : Finset (α → ι → Bool)) (H F G : (α → ι → Bool) → ℝ)
    (hH : ∀ σ, H σ = ∑ e ∈ HB, bd (σ (a e.1) e.2 ^^ σ (b e.1) e.2) + ∑ p ∈ Λ, ∑ z ∈ VB, bd (σ p z ^^ σ p (nx z) ^^ tw z))
    (hR : ∀ σ : α → ι → Bool, H (fun p => R.app (σ p)) = H σ)
    (h : ∀ σ ∈ Ω, ∃ P, A ≤ P ∧ R.Closed HB VB a b nx tw σ P ∧ ∀ S, A ≤ S → S ≤ P → (fun p => R.flp (S p) (σ p)) ∈ Ω' ∧
        G (fun p => R.flp (S p) (σ p)) - H (fun p => R.flp (S p) (σ p)) ≤ F σ - H σ) :
    ∑ σ ∈ Ω, Real.exp (-F σ) ≤ ∑ σ ∈ Ω', Real.exp (-G σ) := by
  refine R.flip0 (HB.disjSum (Λ ×ˢ VB)) (Sum.elim (a ·.1) (·.1)) (Sum.elim (b ·.1) (·.1)) (Sum.elim (·.2) (·.2))
    (Sum.elim (·.2) (nx ·.2)) (Sum.elim (fun _ => false) (tw ·.2)) A Ω Ω' H F G (by simp [hH, sum_product]) hR fun σ hσ => ?_
  --> σ : α → ι → Bool;  hσ : σ ∈ Ω  ⊢ (long)
  obtain ⟨P, h1, ⟨h2, h3, h4⟩, h5⟩ := h σ hσ
  --> P : α → ι → Prop;  h1 : A ≤ P
  --> h5 : ∀ (S : α → ι → Prop), A ≤ S → S ≤ P → (fun p => R.flp (S p) (σ p)) ∈ Ω' ∧ ((G fun p => R.flp (S p) (σ p)) - H fun p => R.flp (S p) (σ p)) ≤ F σ - H σ
  --> h2 : ∀ (p : α) (z : ι), P p z → P p (R.r z)
  --> h3 : ∀ (e : E) (z : ι), (e, z) ∈ HB → σ (a e) z ≠ R.app (σ (a e)) z → σ (b e) z ≠ R.app (σ (b e)) z → σ (a e) z = σ (b e) z → (P (a e) z ↔ P (b e) z)
  --> h4 : ∀ (p : α), ∀ z ∈ VB, σ p z ≠ R.app (σ p) z → σ p (nx z) ≠ R.app (σ p) (nx z) → (σ p z ^^ σ p (nx z)) = tw z → (P p z ↔ P p (nx z))
  --> ⊢ (long)
  refine ⟨P, h1, h2, ?_, h5⟩
  rintro (e | e) he x y z
  --> e : E × ι;  he : Sum.inl e ∈ HB.disjSum (Λ ×ˢ VB)
  --> x : σ (Sum.elim (fun x => a x.1) (fun x => x.1) (Sum.inl e)) (Sum.elim (fun x => x.2) (fun x => x.2) (Sum.inl e)) ≠ R.app (σ (Sum.elim (fun x => a x.1) (fun x => x.1) (Sum.inl e))) (Sum.elim (fun x => x.2) (fun x => x.2) (Sum.inl e))
  --> y : σ (Sum.elim (fun x => b x.1) (fun x => x.1) (Sum.inl e)) (Sum.elim (fun x => x.2) (fun x => nx x.2) (Sum.inl e)) ≠ R.app (σ (Sum.elim (fun x => b x.1) (fun x => x.1) (Sum.inl e))) (Sum.elim (fun x => x.2) (fun x => nx x.2) (Sum.inl e))
  --> z : (σ (Sum.elim (fun x => a x.1) (fun x => x.1) (Sum.inl e)) (Sum.elim (fun x => x.2) (fun x => x.2) (Sum.inl e)) ^^ σ (Sum.elim (fun x => b x.1) (fun x => x.1) (Sum.inl e)) (Sum.elim (fun x => x.2) (fun x => nx x.2) (Sum.inl e))) = Sum.elim (fun x => false) (fun x => tw x.2) (Sum.inl e)
  --> ⊢ P (Sum.elim (fun x => a x.1) (fun x => x.1) (Sum.inl e)) (Sum.elim (fun x => x.2) (fun x => x.2) (Sum.inl e)) ↔ P (Sum.elim (fun x => b x.1) (fun x => x.1) (Sum.inl e)) (Sum.elim (fun x => x.2) (fun x => nx x.2) (Sum.inl e))
  · exact h3 _ _ (by simpa using he) x y (by simpa using z)
  --> e : α × ι;  he : Sum.inr e ∈ HB.disjSum (Λ ×ˢ VB)
  --> x : σ (Sum.elim (fun x => a x.1) (fun x => x.1) (Sum.inr e)) (Sum.elim (fun x => x.2) (fun x => x.2) (Sum.inr e)) ≠ R.app (σ (Sum.elim (fun x => a x.1) (fun x => x.1) (Sum.inr e))) (Sum.elim (fun x => x.2) (fun x => x.2) (Sum.inr e))
  --> y : σ (Sum.elim (fun x => b x.1) (fun x => x.1) (Sum.inr e)) (Sum.elim (fun x => x.2) (fun x => nx x.2) (Sum.inr e)) ≠ R.app (σ (Sum.elim (fun x => b x.1) (fun x => x.1) (Sum.inr e))) (Sum.elim (fun x => x.2) (fun x => nx x.2) (Sum.inr e))
  --> z : (σ (Sum.elim (fun x => a x.1) (fun x => x.1) (Sum.inr e)) (Sum.elim (fun x => x.2) (fun x => x.2) (Sum.inr e)) ^^ σ (Sum.elim (fun x => b x.1) (fun x => x.1) (Sum.inr e)) (Sum.elim (fun x => x.2) (fun x => nx x.2) (Sum.inr e))) = Sum.elim (fun x => false) (fun x => tw x.2) (Sum.inr e)
  --> ⊢ P (Sum.elim (fun x => a x.1) (fun x => x.1) (Sum.inr e)) (Sum.elim (fun x => x.2) (fun x => x.2) (Sum.inr e)) ↔ P (Sum.elim (fun x => b x.1) (fun x => x.1) (Sum.inr e)) (Sum.elim (fun x => x.2) (fun x => nx x.2) (Sum.inr e))
  · exact h4 _ _ (by simp at he; exact he.2) x y z

lemma app_xor (c d z) : (R.app c z ^^ R.app d z) = (c (R.r z) ^^ d (R.r z)) := by unfold app; /-> ⊢ (c (R.r z) ^^ R.ε z ^^ (d (R.r z) ^^ R.ε z)) = (c (R.r z) ^^ d (R.r z)) -/ bdec
lemma sum_r [Fintype ι] (f : ι → ℝ) : ∑ z, f (R.r z) = ∑ z, f z := (Function.Involutive.bijective R.rr).sum_comp f
end Refl

structure Lay (ι : Type) where
  nx : ι → ι
  tw : ι → Bool
  wall : ι → Prop

abbrev Edge := Pt × Fin 4
def Edge.to (e : Edge) : Pt := e.1 + dv e.2
def HE (N L : ℕ) : Finset Edge := rect (N + 1) (L + 1) ×ˢ {0, 3}

namespace Lay
variable {ι : Type} [Fintype ι] [DecidableEq ι] (Y : Lay ι) {N L : ℕ}
def vb (c : ι → Bool) (z : ι) : ℝ := bd (c z ^^ c (Y.nx z) ^^ Y.tw z) - bd (Y.tw z)
@[simps] def md : Model (ι → Bool) where
  e _ := false
  ok c := ∀ z, Y.wall z → c z = false
  V c := ∑ z, Y.vb c z
  U c d := ∑ z, bd (c z ^^ d z)
  ok_e := by simp
  V_e := by simp [vb]
  U_e := by simp
  U_comm := by simp [Bool.xor_comm]

lemma mem_Conf {σ} : σ ∈ Y.md.Conf N L ↔ ∀ p z, σ p z = true → p ∈ rect N L ∧ ¬Y.wall z := by
  simp only [Model.mem_Conf, funext_iff, md_e, md_ok]; /-> ⊢ ((∀ p ∉ rect N L, ∀ (x : ι), σ p x = false) ∧ ∀ (p : Pt) (z : ι), Y.wall z → σ p z = false) ↔ … -/ grind

theorem flip (Y' : Lay ι) (R : Refl ι) (Ex : Finset (Edge × ι)) (VB : Finset ι) (A : Pt → ι → Prop) (E E' : (Pt → ι → Bool) → Prop)
    (h1 : ∀ e ∈ Ex, e.1 ∈ HE N L ∧ R.r e.2 = e.2) (h2 : ∀ z ∈ VB, Y'.nx z = Y.nx z ∧ Y'.tw z = Y.tw z)
    (h3 : ∀ c, ∑ z ∈ VB, bd (R.app c z ^^ R.app c (Y.nx z) ^^ Y.tw z) = ∑ z ∈ VB, bd (c z ^^ c (Y.nx z) ^^ Y.tw z))
    (h : ∀ σ ∈ Y.md.Conf N L, E σ → ∃ P, A ≤ P ∧ R.Closed (HE N L ×ˢ univ \ Ex) VB Prod.fst Edge.to Y.nx Y.tw σ P ∧
      ∀ S, A ≤ S → S ≤ P → ∀ τ, τ = (fun p => R.flp (S p) (σ p)) → τ ∈ Y'.md.Conf N L ∧ E' τ ∧
        (∀ e ∈ Ex, σ e.1.1 e.2 ≠ σ e.1.to e.2 ∧ τ e.1.1 e.2 = τ e.1.to e.2) ∧
        ∀ p, ∑ z ∈ VBᶜ, Y'.vb (τ p) z = ∑ z ∈ VBᶜ, Y.vb (σ p) z) :
    Y.md.Zf N L (fun σ => ind (E σ)) ≤ xx ^ Ex.card * Y'.md.Zf N L (fun σ => ind (E' σ)) := by
  classical
  have sub : Ex ⊆ HE N L ×ˢ univ := fun e he => by simp [h1 e he]
  let hz (σ : Pt → ι → Bool) (e : Edge × ι) := bd (σ e.1.1 e.2 ^^ σ e.1.to e.2)
  have en (Y : Lay ι) (σ) : Y.md.En N L σ = ∑ e ∈ HE N L ×ˢ univ, hz σ e +
      ∑ p ∈ rect (N + 1) (L + 1), ∑ z ∈ VB, Y.vb (σ p) z + ∑ p ∈ rect (N + 1) (L + 1), ∑ z ∈ VBᶜ, Y.vb (σ p) z := by
    simp only [Model.En, HE, sum_product, ← sum_add_distrib (s := rect _ _), add_assoc, sum_add_sum_compl]
    --> ⊢ ∑ x ∈ rect (N + 1) (L + 1), (Y.md.V (σ x) + (Y.md.U (σ x) (σ (x + dv 0)) + Y.md.U (σ x) (σ (x + dv 3)))) = ∑ x ∈ rect (N + 1) (L + 1), (∑ y ∈ {0, 3}, ∑ y_1, hz σ ((x, y), y_1) + ∑ z, Y.vb (σ x) z)
    exact sum_congr rfl fun _ _ => by simp [hz, Edge.to]; /-> x✝¹ : Pt;  x✝ : x✝¹ ∈ rect (N + 1) (L + 1)  ⊢ ∑ z, Y.vb (σ x✝¹) z + (∑ z, bd (σ x✝¹ z ^^ σ (x✝¹ + dv 0) z) + ∑ z, bd (σ x✝¹ z ^^ σ (x✝¹ + dv 3) z)) = ∑ z, bd (σ x✝¹ z ^^ σ (x✝¹ + dv 0) z) + ∑ z, bd (σ x✝¹ z ^^ σ (x✝¹ + dv 3) z) + ∑ z, Y.vb (σ x✝¹) z -/ ring
  convert R.flip1 (HE N L ×ˢ univ \ Ex) (rect (N + 1) (L + 1)) VB Prod.fst Edge.to Y.nx Y.tw A ((Y.md.Conf N L).filter E)
    ((Y'.md.Conf N L).filter E') _ (Y.md.En N L) (fun σ => Y'.md.En N L σ + Ex.card * (6 / 5)) (fun _ => rfl) (fun σ => ?_) (fun σ hσ => ?_) using 1
  --> ⊢ (Y.md.Zf N L fun σ => ind (E σ)) = ∑ σ ∈ Y.md.Conf N L with E σ, Real.exp (-Y.md.En N L σ)
  · simp [Model.Zf, sum_filter, ind_eq]
  --> ⊢ (xx ^ #Ex * Y'.md.Zf N L fun σ => ind (E' σ)) = ∑ σ ∈ Y'.md.Conf N L with E' σ, Real.exp (-(Y'.md.En N L σ + ↑(#Ex) * (6 / 5)))
  · simp [Model.Zf, sum_filter, ind_eq, mul_sum, xx_pow, Real.exp_add]
  --> σ : Pt → ι → Bool
  --> ⊢ ∑ e ∈ HE N L ×ˢ univ \ Ex, bd ((fun p => R.app (σ p)) e.1.1 e.2 ^^ (fun p => R.app (σ p)) e.1.to e.2) + ∑ p ∈ rect (N + 1) (L + 1), ∑ z ∈ VB, bd ((fun p => R.app (σ p)) p z ^^ (fun p => R.app (σ p)) p (Y.nx z) ^^ Y.tw z) = ∑ e ∈ HE N L ×ˢ univ \ Ex, bd (σ e.1.1 e.2 ^^ σ e.1.to e.2) + ∑ p ∈ rect (N + 1) (L + 1), ∑ z ∈ VB, bd (σ p z ^^ σ p (Y.nx z) ^^ Y.tw z)
  · simp only [h3, sum_sdiff_eq_sub sub, R.app_xor, sum_product]
    --> ⊢ ∑ x ∈ HE N L, ∑ x_1, bd (σ x.1 (R.r x_1) ^^ σ x.to (R.r x_1)) - ∑ x ∈ Ex, bd (σ x.1.1 (R.r x.2) ^^ σ x.1.to (R.r x.2)) + ∑ x ∈ rect (N + 1) (L + 1), ∑ z ∈ VB, bd (σ x z ^^ σ x (Y.nx z) ^^ Y.tw z) = ∑ x ∈ HE N L, ∑ x_1, bd (σ x.1 x_1 ^^ σ x.to x_1) - ∑ e ∈ Ex, bd (σ e.1.1 e.2 ^^ σ e.1.to e.2) + ∑ x ∈ rect (N + 1) (L + 1), ∑ z ∈ VB, bd (σ x z ^^ σ x (Y.nx z) ^^ Y.tw z)
    congr 2
    --> ⊢ ∑ x ∈ HE N L, ∑ x_1, bd (σ x.1 (R.r x_1) ^^ σ x.to (R.r x_1)) = ∑ x ∈ HE N L, ∑ x_1, bd (σ x.1 x_1 ^^ σ x.to x_1)
    · exact sum_congr rfl fun e _ => R.sum_r fun z => hz σ (e, z)
    --> ⊢ ∑ x ∈ Ex, bd (σ x.1.1 (R.r x.2) ^^ σ x.1.to (R.r x.2)) = ∑ e ∈ Ex, bd (σ e.1.1 e.2 ^^ σ e.1.to e.2)
    · exact sum_congr rfl fun e he => by rw [(h1 e he).2]
  --> σ : Pt → ι → Bool;  hσ : σ ∈ filter E (Y.md.Conf N L)  ⊢ (long)
  · obtain ⟨P, p1, p2, p3⟩ := h σ (mem_filter.1 hσ).1 (mem_filter.1 hσ).2
    --> P : Pt → ι → Prop;  p1 : A ≤ P;  p2 : R.Closed (HE N L ×ˢ univ \ Ex) VB Prod.fst Edge.to Y.nx Y.tw σ P
    --> p3 : ∀ (S : Pt → ι → Prop), A ≤ S → S ≤ P → ∀ (τ : Pt → ι → Bool), (τ = fun p => R.flp (S p) (σ p)) → τ ∈ Y'.md.Conf N L ∧ E' τ ∧ (∀ e ∈ Ex, σ e.1.1 e.2 ≠ σ e.1.to e.2 ∧ τ e.1.1 e.2 = τ e.1.to e.2) ∧ ∀ (p : Pt), ∑ z ∈ VBᶜ, Y'.vb (τ p) z = ∑ z ∈ VBᶜ, Y.vb (σ p) z
    --> ⊢ (long)
    refine ⟨P, p1, p2, fun S s1 s2 => ?_⟩
    --> S : Pt → ι → Prop;  s1 : A ≤ S;  s2 : S ≤ P  ⊢ (long)
    obtain ⟨q1, q2, q3, q4⟩ := p3 S s1 s2 _ rfl
    --> q1 : (fun p => R.flp (S p) (σ p)) ∈ Y'.md.Conf N L;  q2 : E' fun p => R.flp (S p) (σ p)
    --> q3 : ∀ e ∈ Ex, σ e.1.1 e.2 ≠ σ e.1.to e.2 ∧ R.flp (S e.1.1) (σ e.1.1) e.2 = R.flp (S e.1.to) (σ e.1.to) e.2
    --> q4 : ∀ (p : Pt), ∑ z ∈ VBᶜ, Y'.vb (R.flp (S p) (σ p)) z = ∑ z ∈ VBᶜ, Y.vb (σ p) z  ⊢ (long)
    refine ⟨mem_filter.2 ⟨q1, q2⟩, ?_⟩
    have e1 (c) : ∑ z ∈ VB, Y'.vb c z = ∑ z ∈ VB, Y.vb c z := sum_congr rfl fun z hz => by simp [vb, h2 z hz]
    have e2 : ∑ e ∈ Ex, hz σ e = ∑ e ∈ Ex, 6 / 5 := sum_congr rfl fun e he => by simp [hz, bd, (q3 e he).1]
    have e3 : ∑ e ∈ Ex, hz (fun p => R.flp (S p) (σ p)) e = 0 := sum_eq_zero fun e he => by simp [hz, (q3 e he).2]
    simp only [en, q4, e1, sum_sdiff_eq_sub sub]
    simp only [vb, sum_sub_distrib, hz, sum_const, nsmul_eq_mul] at e2 e3 ⊢
    --> e2 : ∑ x ∈ Ex, bd (σ x.1.1 x.2 ^^ σ x.1.to x.2) = ↑(#Ex) * (6 / 5)
    --> e3 : ∑ x ∈ Ex, bd (R.flp (S x.1.1) (σ x.1.1) x.2 ^^ R.flp (S x.1.to) (σ x.1.to) x.2) = 0  ⊢ (long)
    linarith
end Lay

lemma Model.Zf_prod {X X₁ X₂ : Type} [Fintype X] [DecidableEq X] [Fintype X₁] [DecidableEq X₁] [Fintype X₂] [DecidableEq X₂]
    (M : Model X) (M₁ : Model X₁) (M₂ : Model X₂) (Φ : X ≃ X₁ × X₂) (he : Φ M.e = (M₁.e, M₂.e))
    (ho : ∀ c, M.ok c ↔ M₁.ok (Φ c).1 ∧ M₂.ok (Φ c).2) (hV : ∀ c, M.V c = M₁.V (Φ c).1 + M₂.V (Φ c).2)
    (hU : ∀ c d, M.U c d = M₁.U (Φ c).1 (Φ d).1 + M₂.U (Φ c).2 (Φ d).2) (N L F G) :
    M.Zf N L (fun σ => F (fun p => (Φ (σ p)).1) * G fun p => (Φ (σ p)).2) = M₁.Zf N L F * M₂.Zf N L G := by
  rw [Model.Zf, Model.Zf, Model.Zf, sum_mul_sum, ← sum_product']
  --> ⊢ ∑ σ ∈ M.Conf N L, Real.exp (-M.En N L σ) * ((F fun p => (Φ (σ p)).1) * G fun p => (Φ (σ p)).2) = ∑ x ∈ M₁.Conf N L ×ˢ M₂.Conf N L, Real.exp (-M₁.En N L x.1) * F x.1 * (Real.exp (-M₂.En N L x.2) * G x.2)
  refine sum_equiv ((Equiv.piCongrRight fun _ => Φ).trans (Equiv.arrowProdEquivProdArrow _ _ _)) (fun σ => ?_) fun σ _ => ?_
  --> σ : Pt → X
  --> ⊢ σ ∈ M.Conf N L ↔ ((Equiv.piCongrRight fun x => Φ).trans (Equiv.arrowProdEquivProdArrow Pt (fun a => X₁) fun a => X₂)) σ ∈ M₁.Conf N L ×ˢ M₂.Conf N L
  · simp only [mem_product, Model.mem_Conf, ← Φ.injective.eq_iff, he, ho, Prod.ext_iff, forall_and]
    exact and_and_and_comm
  --> σ : Pt → X;  x✝ : σ ∈ M.Conf N L  ⊢ (long)
  · rw [mul_mul_mul_comm, ← Real.exp_add]
    congr 2
    --> ⊢ -M.En N L σ = -M₁.En N L (((Equiv.piCongrRight fun x => Φ).trans (Equiv.arrowProdEquivProdArrow Pt (fun a => X₁) fun a => X₂)) σ).1 + -M₂.En N L (((Equiv.piCongrRight fun x => Φ).trans (Equiv.arrowProdEquivProdArrow Pt (fun a => X₁) fun a => X₂)) σ).2
    simp [Model.En, hV, hU, sum_add_distrib]; ring

end Ising
end
end

section -- T.Ring

noncomputable section
namespace Ising
open Finset

variable {M N L w : ℕ} {J : Bool}
def nxt (z : Fin M) : Fin M := ⟨if z.1 + 1 = M then 0 else z + 1, by grind⟩
@[simps] def ring (M : ℕ) (J : Bool) (w : ℕ) : Lay (Fin M) := ⟨nxt, fun z => J && z.1 + 1 = M, fun z => z.1 = w⟩
abbrev rm (M : ℕ) (J : Bool) (w : ℕ) := (ring M J w).md
def WOk (M : ℕ) (J : Bool) (w : ℕ) : Prop := J = false ∨ w = M ∨ 2 * w = M
abbrev Cf (M : ℕ) := Pt → Fin M → Bool

def fold (J : Bool) (j : Fin M) : Refl (Fin M) where
  r z := ⟨if 2 * j.1 < z then 2 * j + M - z else if 2 * j.1 < M + z then 2 * j - z else 2 * j - z - M, by grind⟩
  ε z := !(J && (2 * j.1 < z ∨ M + z ≤ 2 * j.1))
  rr := by grind
  εr := by grind

def Edge.rev (e : Edge) : Edge := (e.to, e.2 + 2)
lemma dv_add_two : ∀ d, dv (d + 2) = -dv d := by decide
@[simp] lemma rev_to (e : Edge) : e.rev.to = e.1 := by simp [Edge.rev, Edge.to, dv_add_two]
@[simp] lemma rev_fst (e : Edge) : e.rev.1 = e.to := rfl
@[simp] lemma rev_rev (e : Edge) : e.rev.rev = e := Prod.ext (by simp) (by simp [Edge.rev, add_assoc])

def crs (J : Bool) (j z : Fin M) : Bool := J && (M + 2 * j.1 < 2 * z ∨ M + 2 * z.1 < 2 * j)
lemma dxor (a b : Prop) [Decidable a] [Decidable b] : (decide a ^^ decide b) = decide (¬(a ↔ b)) := by
  by_cases a <;> simp [*]
lemma dxor' (a b : Prop) [Decidable a] [Decidable b] : (decide a != decide b) = decide (¬(a ↔ b)) ∧ (!decide a) = decide (¬a) := by
  by_cases a <;> simp [*]
lemma fold_facts (J : Bool) (j z : Fin M) : let R := fold J j; let cr := crs J j
    (R.r j = j ∧ R.ε j = true ∧ cr j = false) ∧ nxt (R.r (nxt z)) = R.r z ∧
    (ring M J w).tw (R.r (nxt z)) = (R.ε z ^^ R.ε (nxt z) ^^ (ring M J w).tw z) ∧
    (R.r z = z ∨ cr (R.r z) = (cr z ^^ !R.ε z)) ∧
    ((cr z ^^ cr (nxt z)) = (ring M J w).tw z ∨ nxt z = R.r z ∨ R.r z = z ∧ R.ε z = false ∨
      R.r (nxt z) = nxt z ∧ R.ε (nxt z) = false) ∧ (cr z = true → R.ε z = false) := by
  have a (z : Fin M) : z.1 + 1 = M ∧ (nxt z).1 = 0 ∨ z.1 + 1 < M ∧ (nxt z).1 = z + 1 := by simp only [nxt]; /-> ⊢ ↑z + 1 = M ∧ (if ↑z + 1 = M then 0 else ↑z + 1) = 0 ∨ ↑z + 1 < M ∧ (if ↑z + 1 = M then 0 else ↑z + 1) = ↑z + 1 -/ split_ifs <;> omega
  have b (z : Fin M) : let r := ((fold J j).r z).1; r < M ∧ (r + z = 2 * j + M ∨ r + z = 2 * j ∨ r + z + M = 2 * j) := by
    simp only [fold]; split_ifs <;> omega
  have c (z) : (fold J j).ε z = !(J && (2 * j.1 < z ∨ M + z ≤ 2 * j.1)) := rfl
  have := a z; have := a ((fold J j).r (nxt z)); have := b z; have := b (nxt z); have := b j
  --> this✝³ : ↑z + 1 = M ∧ ↑(nxt z) = 0 ∨ ↑z + 1 < M ∧ ↑(nxt z) = ↑z + 1
  --> this✝² : ↑((fold J j).r (nxt z)) + 1 = M ∧ ↑(nxt ((fold J j).r (nxt z))) = 0 ∨ ↑((fold J j).r (nxt z)) + 1 < M ∧ ↑(nxt ((fold J j).r (nxt z))) = ↑((fold J j).r (nxt z)) + 1
  --> this✝¹ : let r := ↑((fold J j).r z); r < M ∧ (r + ↑z = 2 * ↑j + M ∨ r + ↑z = 2 * ↑j ∨ r + ↑z + M = 2 * ↑j)
  --> this✝ : let r := ↑((fold J j).r (nxt z)); r < M ∧ (r + ↑(nxt z) = 2 * ↑j + M ∨ r + ↑(nxt z) = 2 * ↑j ∨ r + ↑(nxt z) + M = 2 * ↑j)
  --> this : let r := ↑((fold J j).r j); r < M ∧ (r + ↑j = 2 * ↑j + M ∨ r + ↑j = 2 * ↑j ∨ r + ↑j + M = 2 * ↑j)
  dsimp only at *
  --> b : ∀ (z : Fin M), ↑((fold J j).r z) < M ∧ (↑((fold J j).r z) + ↑z = 2 * ↑j + M ∨ ↑((fold J j).r z) + ↑z = 2 * ↑j ∨ ↑((fold J j).r z) + ↑z + M = 2 * ↑j)
  --> this✝¹ : ↑((fold J j).r z) < M ∧ (↑((fold J j).r z) + ↑z = 2 * ↑j + M ∨ ↑((fold J j).r z) + ↑z = 2 * ↑j ∨ ↑((fold J j).r z) + ↑z + M = 2 * ↑j)
  --> this✝ : ↑((fold J j).r (nxt z)) < M ∧ (↑((fold J j).r (nxt z)) + ↑(nxt z) = 2 * ↑j + M ∨ ↑((fold J j).r (nxt z)) + ↑(nxt z) = 2 * ↑j ∨ ↑((fold J j).r (nxt z)) + ↑(nxt z) + M = 2 * ↑j)
  --> this : ↑((fold J j).r j) < M ∧ (↑((fold J j).r j) + ↑j = 2 * ↑j + M ∨ ↑((fold J j).r j) + ↑j = 2 * ↑j ∨ ↑((fold J j).r j) + ↑j + M = 2 * ↑j)
  --> ⊢ (long)
  refine ⟨?_, ?_, ?_, ?_, ?_, ?_⟩ <;> simp only [c, crs, ring_tw, Fin.ext_iff] <;> cases J <;>
    (try simp [-Bool.decide_or, dxor, -Bool.decide_iff_dist, -decide_not, dxor']) <;> first | omega | (clear a b c; grind (splits := 100))

def Cln (Q : Finset Pt) (σ : Cf M) : Prop := ∀ p ∈ Q, ∀ z, σ p z = false
lemma Pr_cln : (rm M J w).Pr N L (Cln ∅) = 1 := by simpa [Cln] using (rm M J w).Pr_not (N := N) (L := L) (Cln ∅)
theorem vanB' (hw : WOk M J w) (Q) (j : Fin M) (Γ : Finset Edge) :
    (rm M J w).Pr N L (fun σ => (∀ e ∈ Γ, σ e.1 j = true ∧ σ e.to j = false) ∧ Cln Q σ) ≤ xx ^ Γ.card * (rm M J w).Pr N L (Cln Q) := by
  by_cases h : ∃ σ ∈ (rm M J w).Conf N L, ∀ e ∈ Γ, σ e.1 j = true ∧ σ e.to j = false
  swap
  --> h : ¬∃ σ ∈ (rm M J w).Conf N L, ∀ e ∈ Γ, σ e.1 j = true ∧ σ e.to j = false
  · exact (Model.Pr_mono _ fun σ a b => h ⟨σ, a, b.1⟩).trans (by simp [xx_pos, Model.Pr_nonneg])
  --> h : ∃ σ ∈ (rm M J w).Conf N L, ∀ e ∈ Γ, σ e.1 j = true ∧ σ e.to j = false
  obtain ⟨σ0, c0, g0⟩ := h
  --> σ0 : Pt → Fin M → Bool;  c0 : σ0 ∈ (rm M J w).Conf N L
  --> g0 : ∀ e ∈ Γ, σ0 e.1 j = true ∧ σ0 e.to j = false
  let u (e : Edge) := (if e.2 = 0 ∨ e.2 = 3 then e else e.rev, j)
  have hc : (Γ.image u).card = Γ.card := card_image_of_injOn fun a ha b hb h => by
    --> a : Edge;  ha : a ∈ ↑Γ;  b : Edge;  hb : b ∈ ↑Γ;  h : u a = u b  ⊢ a = b
    have := g0 a ha; have := g0 b hb
    --> this✝ : σ0 a.1 j = true ∧ σ0 a.to j = false;  this : σ0 b.1 j = true ∧ σ0 b.to j = false
    grind [rev_rev, rev_fst]
  have f := fold_facts (w := w) J j
  --> f : ∀ (z : Fin M), have R := fold J j; have cr := crs J j; (R.r j = j ∧ R.ε j = true ∧ cr j = false) ∧ nxt (R.r (nxt z)) = R.r z ∧ (ring M J w).tw (R.r (nxt z)) = (R.ε z ^^ R.ε (nxt z) ^^ (ring M J w).tw z) ∧ (R.r z = z ∨ cr (R.r z) = (cr z ^^ !R.ε z)) ∧ ((cr z ^^ cr (nxt z)) = (ring M J w).tw z ∨ nxt z = R.r z ∨ R.r z = z ∧ R.ε z = false ∨ R.r (nxt z) = nxt z ∧ R.ε (nxt z) = false) ∧ (cr z = true → R.ε z = false)
  have f5 (z : Fin M) (h : z.1 = w) : crs J j z = false := by obtain h | h := hw <;> simp [crs, h]; /-> h : w = M ∨ 2 * w = M  ⊢ J = true → 2 * ↑z ≤ M + 2 * ↑j ∧ 2 * ↑j ≤ M + 2 * ↑z -/ omega
  generalize fold J j = R at f
  --> R : Refl (Fin M);  f : ∀ (z : Fin M), have R := R; …
  generalize crs J j = cr at f f5
  --> cr : Fin M → Bool;  f : ∀ (z : Fin M), have R := R; have cr := cr; …
  --> f5 : ∀ (z : Fin M), ↑z = w → cr z = false
  have f0 := (f j).1
  --> f0 : R.r j = j ∧ R.ε j = true ∧ cr j = false
  simp only [forall_and] at f
  obtain ⟨-, f1, f2, f3, f4, f6⟩ := f
  --> f1 : ∀ (x : Fin M), nxt (R.r (nxt x)) = R.r x
  --> f2 : ∀ (x : Fin M), (ring M J w).tw (R.r (nxt x)) = (R.ε x ^^ R.ε (nxt x) ^^ (ring M J w).tw x)
  --> f3 : ∀ (x : Fin M), R.r x = x ∨ cr (R.r x) = (cr x ^^ !R.ε x)
  --> f4 : ∀ (x : Fin M), (cr x ^^ cr (nxt x)) = (ring M J w).tw x ∨ nxt x = R.r x ∨ R.r x = x ∧ R.ε x = false ∨ R.r (nxt x) = nxt x ∧ R.ε (nxt x) = false
  --> f6 : ∀ (x : Fin M), cr x = true → R.ε x = false
  rw [Model.Pr, div_le_iff₀ (Model.Z_pos ..), ← hc, mul_assoc, ← Model.Zf_ind]
  --> ⊢ ((rm M J w).Zf N L fun σ => ind (… ∧ Cln Q σ)) ≤ xx ^ #(image u Γ) * (rm M J w).Zf N L fun σ => ind (Cln Q σ)
  refine Lay.flip _ _ R _ univ (fun p z => z = j ∧ ∃ e ∈ Γ, e.1 = p) _ _ (forall_mem_image.2 fun e he => ⟨?_, f0.1⟩) (by simp)
    (fun c => ?_) fun σ hσ ⟨hE, hQ⟩ => ?_
  --> e : Edge;  he : e ∈ Γ  ⊢ (u e).1 ∈ HE N L
  · have := ((Lay.mem_Conf _).1 c0 _ _ (g0 e he).1).1
    --> this : e.1 ∈ rect N L
    obtain ⟨p, d⟩ := e
    --> p : Pt;  d : Fin 4;  he : (p, d) ∈ Γ;  this : (p, d).1 ∈ rect N L  ⊢ (u (p, d)).1 ∈ HE N L
    fin_cases d <;> simp [u, HE, mem_rect, Edge.rev, Edge.to, dv] at this ⊢ <;> omega
  --> c : Fin M → Bool
  --> ⊢ ∑ z, bd (R.app c z ^^ R.app c ((ring M J w).nx z) ^^ (ring M J w).tw z) = ∑ z, bd (c z ^^ c ((ring M J w).nx z) ^^ (ring M J w).tw z)
  · refine Fintype.sum_bijective (fun z => R.r (nxt z)) (Function.Involutive.bijective fun z => by simp [f1]) _ _ fun z => congrArg bd ?_
    --> z : Fin M
    --> ⊢ … = (c (R.r (nxt z)) ^^ c ((ring M J w).nx (R.r (nxt z))) ^^ (ring M J w).tw (R.r (nxt z)))
    simp only [ring_nx, f1, f2, Refl.app]; /-> ⊢ (c (R.r z) ^^ R.ε z ^^ (c (R.r (nxt z)) ^^ R.ε (nxt z)) ^^ (ring M J w).tw z) = (c (R.r (nxt z)) ^^ c (R.r z) ^^ (R.ε z ^^ R.ε (nxt z) ^^ (ring M J w).tw z)) -/ bdec
  --> σ : Pt → Fin M → Bool;  hσ : σ ∈ (ring M J w).md.Conf N L
  --> x✝ : (∀ e ∈ Γ, σ e.1 j = true ∧ σ e.to j = false) ∧ Cln Q σ
  --> hE : ∀ e ∈ Γ, σ e.1 j = true ∧ σ e.to j = false;  hQ : Cln Q σ  ⊢ (long)
  rw [Lay.mem_Conf] at hσ
  --> hσ : ∀ (p : Pt) (z : Fin M), σ p z = true → p ∈ rect N L ∧ ¬(ring M J w).wall z  ⊢ (long)
  let P (p z) := σ p z ≠ R.app (σ p) z ∧ σ p z ≠ cr z
  have hr (p z) : P p z → P p (R.r z) := by have := f3 z; simp only [P, Refl.app, R.rr, R.εr]; /-> this : R.r z = z ∨ cr (R.r z) = (cr z ^^ !R.ε z)  ⊢ σ p z ≠ (σ p (R.r z) ^^ R.ε z) ∧ σ p z ≠ cr z → σ p (R.r z) ≠ (σ p z ^^ R.ε z) ∧ σ p (R.r z) ≠ cr (R.r z) -/ rcases this with h | h <;> simp only [h] <;> bdec
  refine ⟨P, ?_, ⟨hr, fun _ _ _ h1 h2 h3 => by simp only [P]; bdec h1 h2 h3, fun p z _ h1 h2 h3 => ?_⟩, ?_⟩
  --> ⊢ (fun p z => z = j ∧ ∃ e ∈ Γ, e.1 = p) ≤ P
  · rintro _ _ ⟨rfl, e, he, rfl⟩; /-> g0 : ∀ e ∈ Γ, σ0 e.1 i✝ = true ∧ σ0 e.to i✝ = false;  f0 : R.r i✝ = i✝ ∧ R.ε i✝ = true ∧ cr i✝ = false;  x✝ : (∀ e ∈ Γ, σ e.1 i✝ = true ∧ σ e.to i✝ = false) ∧ Cln Q σ;  hE : ∀ e ∈ Γ, σ e.1 i✝ = true ∧ σ e.to i✝ = false;  e : Edge;  he : e ∈ Γ  ⊢ P e.1 i✝ -/ simp [P, Refl.app, f0, hE e he]
  --> p : Pt;  z : Fin M;  x✝ : z ∈ univ;  h1 : σ p z ≠ R.app (σ p) z
  --> h2 : σ p ((ring M J w).nx z) ≠ R.app (σ p) ((ring M J w).nx z)
  --> h3 : (σ p z ^^ σ p ((ring M J w).nx z)) = (ring M J w).tw z  ⊢ P p z ↔ P p ((ring M J w).nx z)
  · obtain h | h | h | h := f4 z
    --> h : (cr z ^^ cr (nxt z)) = (ring M J w).tw z
    · simp only [P, ring_nx] at h2 h3 ⊢; /-> h2 : σ p (nxt z) ≠ R.app (σ p) (nxt z);  h3 : (σ p z ^^ σ p (nxt z)) = (ring M J w).tw z  ⊢ σ p z ≠ R.app (σ p) z ∧ σ p z ≠ cr z ↔ σ p (nxt z) ≠ R.app (σ p) (nxt z) ∧ σ p (nxt z) ≠ cr (nxt z) -/ bdec h h1 h2 h3
    --> h : nxt z = R.r z
    · rw [ring_nx, h]; /-> ⊢ P p z ↔ P p (R.r z) -/ exact ⟨hr p z, fun h => R.rr z ▸ hr _ _ h⟩
    --> h : R.r z = z ∧ R.ε z = false
    · simp [Refl.app, h] at h1
    --> h : R.r (nxt z) = nxt z ∧ R.ε (nxt z) = false
    · simp [Refl.app, h] at h2
  --> ⊢ ∀ (S : Pt → Fin M → Prop), (fun p z => z = j ∧ ∃ e ∈ Γ, e.1 = p) ≤ S → S ≤ P → ∀ (τ : Pt → Fin M → Bool), (τ = fun p => R.flp (S p) (σ p)) → τ ∈ (ring M J w).md.Conf N L ∧ Cln Q τ ∧ (∀ e ∈ image u Γ, σ e.1.1 e.2 ≠ σ e.1.to e.2 ∧ τ e.1.1 e.2 = τ e.1.to e.2) ∧ ∀ (p : Pt), ∑ z ∈ univᶜ, (ring M J w).vb (τ p) z = ∑ z ∈ univᶜ, (ring M J w).vb (σ p) z
  rintro S s1 s2 _ rfl
  --> S : Pt → Fin M → Prop;  s1 : (fun p z => z = j ∧ ∃ e ∈ Γ, e.1 = p) ≤ S;  s2 : S ≤ P
  --> ⊢ (fun p => R.flp (S p) (σ p)) ∈ (ring M J w).md.Conf N L ∧ (Cln Q fun p => R.flp (S p) (σ p)) ∧ (∀ e ∈ image u Γ, σ e.1.1 e.2 ≠ σ e.1.to e.2 ∧ (fun p => R.flp (S p) (σ p)) e.1.1 e.2 = (fun p => R.flp (S p) (σ p)) e.1.to e.2) ∧ ∀ (p : Pt), ∑ z ∈ univᶜ, (ring M J w).vb ((fun p => R.flp (S p) (σ p)) p) z = …
  refine ⟨(Lay.mem_Conf _).2 fun p z h => ?_, fun p q z => ?_, forall_mem_image.2 fun e he => ?_, by simp⟩
  --> p : Pt;  z : Fin M;  h : R.flp (S p) (σ p) z = true  ⊢ p ∈ rect N L ∧ ¬(ring M J w).wall z
  · have h1 : S p z → P p z := s2 p z
    have h2 := f3 z; have h3 := hσ p z; have h4 := hσ p (R.r z); have h5 := f5 z; have h6 := hr p z
    --> h2 : R.r z = z ∨ cr (R.r z) = (cr z ^^ !R.ε z)
    --> h3 : σ p z = true → p ∈ rect N L ∧ ¬(ring M J w).wall z
    --> h4 : σ p (R.r z) = true → p ∈ rect N L ∧ ¬(ring M J w).wall (R.r z);  h5 : ↑z = w → cr z = false
    --> h6 : P p z → P p (R.r z)
    have h7 : cr z = true → R.ε z = false := f6 z
    rw [Refl.flp] at h; split_ifs at h with hs
    --> hs : S p z;  h : R.app (σ p) z = true
    · have h1 := h1 hs
      --> h1 : P p z
      have : σ p z = true ∨ σ p (R.r z) = true ∧ cr z = true := by simp only [P, Refl.app] at h h1; /-> h : (σ p (R.r z) ^^ R.ε z) = true;  h1 : σ p z ≠ (σ p (R.r z) ^^ R.ε z) ∧ σ p z ≠ cr z -/ bdec h h1 h7
      rcases this with h | h
      --> h : σ p z = true
      exacts [h3 h, ⟨(h4 h.1).1, fun a => by simp [h5 a] at h⟩]
    --> hs : ¬S p z;  h : σ p z = true
    · exact h3 h
  --> p : Pt;  q : p ∈ Q;  z : Fin M  ⊢ (fun p => R.flp (S p) (σ p)) p z = false
  · refine (if_neg fun s => ?_).trans (hQ p q z)
    --> s : S p z  ⊢ False
    have a := s2 p z s; have b := f6 z; simp only [P, Refl.app, hQ p q] at a; /-> b : cr z = true → R.ε z = false;  a : false ≠ (false ^^ R.ε z) ∧ false ≠ cr z -/ bdec a b
  --> e : Edge;  he : e ∈ Γ
  --> ⊢ σ (u e).1.1 (u e).2 ≠ σ (u e).1.to (u e).2 ∧ (fun p => R.flp (S p) (σ p)) (u e).1.1 (u e).2 = (fun p => R.flp (S p) (σ p)) (u e).1.to (u e).2
  · have h1 : S e.1 j := s1 _ _ ⟨rfl, e, he, rfl⟩
    have h2 : ¬S e.to j := fun h => (s2 _ _ h).2 (by simp [hE e he, f0])
    simp only [u]; /-> ⊢ σ (if e.2 = 0 ∨ e.2 = 3 then e else e.rev).1 j ≠ σ (if e.2 = 0 ∨ e.2 = 3 then e else e.rev).to j ∧ R.flp (S (if e.2 = 0 ∨ e.2 = 3 then e else e.rev).1) (σ (if e.2 = 0 ∨ e.2 = 3 then e else e.rev).1) j = R.flp (S (if e.2 = 0 ∨ e.2 = 3 then e else e.rev).to) (σ (if e.2 = 0 ∨ e.2 = 3 then e else e.rev).to) j -/ split_ifs <;> simp [Refl.flp, Refl.app, h1, h2, f0, hE e he]

theorem vanB (hw : WOk M J w) (j : Fin M) (Γ : Finset Edge) : (rm M J w).Pr N L (fun σ => ∀ e ∈ Γ, σ e.1 j = true ∧ σ e.to j = false) ≤ xx ^ Γ.card := by
  simpa [Pr_cln, Cln] using vanB' (N := N) (L := L) hw ∅ j Γ

lemma dlr {ι} [Fintype ι] [DecidableEq ι] (Y : Lay ι) {p} (hp : p ∈ rect N L) (c) :
    Y.md.Pr N L (fun σ => σ p = c ∧ ∀ d z, c z = true → σ (p + dv d) z = false) ≤ Real.exp (-(Y.md.V c + 4 * ∑ z, bd (c z))) := by
  rw [Model.Pr, div_le_iff₀ (Model.Z_pos ..), ← Model.Zf_const]
  --> ⊢ (Y.md.Zf N L fun σ => ind (σ p = c ∧ …)) ≤ Y.md.Zf N L fun x => …
  have key {a : ℝ} {q : Prop} (h : a * ind q ≠ 0) : q := not_imp_comm.1 ind_neg (right_ne_zero_of_mul h)
  refine sum_inj_le (fun σ => Function.update σ p Y.md.e) (fun _ _ => by positivity) (fun σ _ τ _ h1 h2 h => funext fun q => ?_)
    fun σ hσ h => ⟨?_, ?_⟩
  --> σ : Pt → ι → Bool;  x✝¹ : σ ∈ Y.md.Conf N L;  τ : Pt → ι → Bool;  x✝ : τ ∈ Y.md.Conf N L
  --> h1 : Real.exp (-Y.md.En N L σ) * (fun σ => ind (σ p = c ∧ ∀ (d : Fin 4) (z : ι), c z = true → σ (p + dv d) z = false)) σ ≠ 0
  --> h2 : Real.exp (-Y.md.En N L τ) * (fun σ => ind (σ p = c ∧ ∀ (d : Fin 4) (z : ι), c z = true → σ (p + dv d) z = false)) τ ≠ 0
  --> h : Function.update σ p Y.md.e = Function.update τ p Y.md.e;  q : Pt  ⊢ σ q = τ q
  · have := congrFun h q; have := (key h1).1; have := (key h2).1; clear h1 h2; /-> this✝¹ : Function.update σ p Y.md.e q = Function.update τ p Y.md.e q;  this✝ : σ p = c;  this : τ p = c -/ grind
  --> σ : Pt → ι → Bool;  hσ : σ ∈ Y.md.Conf N L
  --> h : Real.exp (-Y.md.En N L σ) * (fun σ => ind (σ p = c ∧ ∀ (d : Fin 4) (z : ι), c z = true → σ (p + dv d) z = false)) σ ≠ 0
  --> ⊢ Function.update σ p Y.md.e ∈ Y.md.Conf N L
  · have := Y.md.ok_e; rw [Model.mem_Conf] at *; clear h; /-> hσ : (∀ p ∉ rect N L, σ p = Y.md.e) ∧ ∀ (p : Pt), Y.md.ok (σ p);  this : Y.md.ok Y.md.e  ⊢ (∀ p_1 ∉ rect N L, Function.update σ p Y.md.e p_1 = Y.md.e) ∧ ∀ (p_1 : Pt), Y.md.ok (Function.update σ p Y.md.e p_1) -/ grind
  --> σ : Pt → ι → Bool;  hσ : σ ∈ Y.md.Conf N L
  --> h : Real.exp (-Y.md.En N L σ) * (fun σ => ind (σ p = c ∧ ∀ (d : Fin 4) (z : ι), c z = true → σ (p + dv d) z = false)) σ ≠ 0
  --> ⊢ Real.exp (-Y.md.En N L σ) * (fun σ => …) σ ≤ Real.exp (-Y.md.En N L (Function.update σ p Y.md.e)) * (fun x => …) (Function.update σ p Y.md.e)
  simp only [ind_pos (key h), mul_one, ← Real.exp_add, Real.exp_le_exp]
  --> ⊢ -Y.md.En N L σ ≤ -Y.md.En N L (Function.update σ p Y.md.e) + -(Y.md.V c + 4 * ∑ z, bd (c z))
  obtain ⟨rfl, h⟩ := key h
  --> h✝ : Real.exp (-Y.md.En N L σ) * (fun σ_1 => ind (σ_1 p = σ p ∧ ∀ (d : Fin 4) (z : ι), σ p z = true → σ_1 (p + dv d) z = false)) σ ≠ 0
  --> h : ∀ (d : Fin 4) (z : ι), σ p z = true → σ (p + dv d) z = false
  --> ⊢ -Y.md.En N L σ ≤ -Y.md.En N L (Function.update σ p Y.md.e) + -(Y.md.V (σ p) + 4 * ∑ z, bd (σ p z))
  generalize hu : ∑ z, bd (σ p z) = u
  --> u : ℝ;  hu : ∑ z, bd (σ p z) = u
  --> ⊢ -Y.md.En N L σ ≤ -Y.md.En N L (Function.update σ p Y.md.e) + -(Y.md.V (σ p) + 4 * u)
  have h1 (d) : Y.md.U (σ p) (σ (p + dv d)) = Y.md.U Y.md.e (σ (p + dv d)) + u := by
    simp only [Lay.md_U, ← hu, ← sum_add_distrib]
    --> ⊢ ∑ z, bd (σ p z ^^ σ (p + dv d) z) = ∑ x, (bd (Y.md.e x ^^ σ (p + dv d) x) + bd (σ p x))
    exact sum_congr rfl fun z _ => by cases hz : σ p z <;> simp [h, hz]
  let τ := Function.update σ p Y.md.e
  have h0 : ∀ d, dv d ≠ 0 := by decide
  have h2 (d q) : Y.md.U (σ q) (σ (q + dv d)) = Y.md.U (τ q) (τ (q + dv d)) + (if q = p then u else 0) + if q = p + dv (d + 2) then u else 0 := by
    have := h1 (d + 2)
    --> this : Y.md.U (σ p) (σ (p + dv (d + 2))) = Y.md.U Y.md.e (σ (p + dv (d + 2))) + u
    rw [dv_add_two] at *
    --> this : Y.md.U (σ p) (σ (p + -dv d)) = Y.md.U Y.md.e (σ (p + -dv d)) + u
    --> ⊢ Y.md.U (σ q) (σ (q + dv d)) = … + if q = p + -dv d then u else 0
    split_ifs with a b b
    --> a : q = p;  b : q = p + -dv d  ⊢ Y.md.U (σ q) (σ (q + dv d)) = Y.md.U (τ q) (τ (q + dv d)) + u + u
    · simp [a, h0] at b
    --> a : q = p;  b : ¬q = p + -dv d  ⊢ Y.md.U (σ q) (σ (q + dv d)) = Y.md.U (τ q) (τ (q + dv d)) + u + 0
    · simp [a, τ, h0, h1, -Lay.md_U]
    --> a : ¬q = p;  b : q = p + -dv d  ⊢ Y.md.U (σ q) (σ (q + dv d)) = Y.md.U (τ q) (τ (q + dv d)) + 0 + u
    · simpa [b, τ, h0, Y.md.U_comm, -Lay.md_U] using this
    --> a : ¬q = p;  b : ¬q = p + -dv d  ⊢ Y.md.U (σ q) (σ (q + dv d)) = Y.md.U (τ q) (τ (q + dv d)) + 0 + 0
    · simp [τ, a, eq_add_neg_iff_add_eq.not.1 b]
  have h3 (q) : Y.md.V (σ q) = Y.md.V (τ q) + if q = p then Y.md.V (σ p) else 0 := by
    split_ifs with a <;> simp [τ, a, -Lay.md_V]
  have h4 : p ∈ rect (N + 1) (L + 1) ∧ p + dv (0 + 2) ∈ rect (N + 1) (L + 1) ∧ p + dv (3 + 2) ∈ rect (N + 1) (L + 1) := by
    simp [mem_rect, dv] at hp ⊢; /-> hp : (0 ≤ p.1 ∧ p.1 < ↑N) ∧ 0 ≤ p.2 ∧ p.2 < ↑L  ⊢ ((0 ≤ p.1 ∧ p.1 ≤ ↑N) ∧ 0 ≤ p.2 ∧ p.2 ≤ ↑L) ∧ ((0 ≤ p.1 + 1 ∧ p.1 < ↑N) ∧ 0 ≤ p.2 ∧ p.2 ≤ ↑L) ∧ (0 ≤ p.1 ∧ p.1 ≤ ↑N) ∧ 0 ≤ p.2 + 1 ∧ p.2 < ↑L -/ omega
  generalize Y.md.V (σ p) = v at *
  --> v : ℝ;  h3 : ∀ (q : Pt), Y.md.V (σ q) = Y.md.V (τ q) + if q = p then v else 0
  --> ⊢ -Y.md.En N L σ ≤ -Y.md.En N L (Function.update σ p Y.md.e) + -(v + 4 * u)
  simp only [Model.En, h2, h3, sum_add_distrib, sum_ite_eq', h4, if_true, τ]
  linarith

lemma col_sum (h1 : 2 ≤ M) : ∑ c, Real.exp (-((rm M J w).V c + 4 * ∑ z, bd (c z))) ≤ 1.018 * 1.00076 ^ M := by
  obtain ⟨n, rfl⟩ := Nat.exists_eq_add_of_le' h1
  --> n : ℕ;  h1 : 2 ≤ n + 2
  --> ⊢ ∑ c, Real.exp (-((rm (n + 2) J w).V c + 4 * ∑ z, bd (c z))) ≤ 1.018 * 1.00076 ^ (n + 2)
  let m (s : Bool) : Matrix Bool Bool ℝ := .of fun a b => (if a then xx ^ 4 else 1) * (if a ^^ b then if s then xx⁻¹ else xx else 1)
  have h := sum_cyc (fun k => m (J && k = n + 1)) (n + 1)
  --> h : ∑ x, ∏ k, m (J && decide (↑k = n + 1)) (x k) (x (k + 1)) = (mprod (fun k => m (J && decide (k = n + 1))) (n + 1 + 1)).trace
  have x0 := xx_pos
  --> x0 : 0 < xx
  have x1 := xx_le
  --> x1 : xx ≤ 0.3012
  have x3 : xx ^ 3 ≤ 0.0274 := by grw [x1]; /-> ⊢ 0.3012 ^ 3 ≤ 274e-4 -/ norm_num
  have x4 : xx ^ 4 ≤ 0.008231 := by grw [x1]; /-> ⊢ 0.3012 ^ 4 ≤ 8231e-6 -/ norm_num
  have m0 (k) := pow_entry_nonneg (A := m false) (fun a b => by simp only [m, Matrix.of_apply]; positivity) k
  --> m0 : ∀ (k : ℕ) (a b : Bool), 0 ≤ (m false ^ k) a b
  have x5 : xx ^ 4 * xx ≤ 0.00248 := by grw [← pow_succ, x1]; /-> ⊢ 0.3012 ^ (4 + 1) ≤ 248e-5 -/ norm_num
  have key (k : ℕ) (a) : (m false ^ (k + 1)) a false + 0.00251 * (m false ^ (k + 1)) a true ≤ 1.00076 ^ k * (if a then 0.0084 * xx else 1.0008) ∧
      (m false ^ (k + 1)) a true ≤ 1.00076 ^ k * if a then 0.0083 else 0.305 := by
    induction k with
    --> ⊢ ((m false ^ (0 + 1)) a false + 251e-5 * (m false ^ (0 + 1)) a true ≤ 1.00076 ^ 0 * …) ∧ (m false ^ (0 + 1)) a true ≤ 1.00076 ^ 0 * if a = true then 83e-4 else 0.305
    | zero => cases a <;> simp [m] <;> constructor <;> nlinarith
    | succ k ih =>
      --> ih : ((m false ^ (k + 1)) a false + 251e-5 * (m false ^ (k + 1)) a true ≤ 1.00076 ^ k * if a = true then 84e-4 * xx else 1.0008) ∧ (m false ^ (k + 1)) a true ≤ 1.00076 ^ k * if a = true then 83e-4 else 0.305
      --> ⊢ ((m false ^ (k + 1 + 1)) a false + 251e-5 * (m false ^ (k + 1 + 1)) a true ≤ 1.00076 ^ (k + 1) * …) ∧ (m false ^ (k + 1 + 1)) a true ≤ 1.00076 ^ (k + 1) * if a = true then 83e-4 else 0.305
      have h1 := m0 (k + 1) a true; have h2 := m0 (k + 1) a false
      --> h1 : 0 ≤ (m false ^ (k + 1)) a true;  h2 : 0 ≤ (m false ^ (k + 1)) a false
      have h3 : (0 : ℝ) ≤ 1.00076 ^ k := by positivity
      rw [pow_succ, pow_succ 1.00076]
      --> ⊢ ((m false ^ (k + 1) * m false) a false + 251e-5 * (m false ^ (k + 1) * m false) a true ≤ 1.00076 ^ k * 1.00076 * …) ∧ (m false ^ (k + 1) * m false) a true ≤ 1.00076 ^ k * 1.00076 * if a = true then 83e-4 else 0.305
      generalize m false ^ (k + 1) = A at *
      --> A : Matrix Bool Bool ℝ;  ih : (A a false + 251e-5 * A a true ≤ …) ∧ A a true ≤ …;  h1 : 0 ≤ A a true
      --> h2 : 0 ≤ A a false
      --> ⊢ ((A * m false) a false + 251e-5 * (A * m false) a true ≤ …) ∧ (A * m false) a true ≤ …
      have := mul_le_mul_of_nonneg_left x5 h1; have := mul_le_mul_of_nonneg_left x4 h1
      --> this✝ : A a true * (xx ^ 4 * xx) ≤ A a true * 248e-5;  this : A a true * xx ^ 4 ≤ A a true * 8231e-6
      have := mul_le_mul_of_nonneg_left x1 h2; have := mul_le_mul_of_nonneg_left x1 h3
      --> this✝ : A a false * xx ≤ A a false * 0.3012;  this : 1.00076 ^ k * xx ≤ 1.00076 ^ k * 0.3012
      cases a <;> simp [m, Matrix.mul_apply] at ih ⊢ <;> constructor <;> linarith
  have key (k : ℕ) (a b) : (m false ^ (k + 1)) a b ≤ 1.00076 ^ k * if b then if a then 0.0083 else 0.305 else if a then 0.0084 * xx else 1.0008 := by
    cases b
    --> ⊢ (m false ^ (k + 1)) a false ≤ 1.00076 ^ k * if false = true then if a = true then 83e-4 else 0.305 else …
    exacts [le_trans (by linarith [m0 (k + 1) a true]) (key k a).1, (key k a).2]
  refine le_trans (Eq.le ?_) (h.le.trans ?_)
  --> ⊢ … = ∑ x, ∏ k, m (J && decide (↑k = n + 1)) (x k) (x (k + 1))
  · refine sum_congr rfl fun c _ => ?_
    --> c : Fin (n + 2) → Bool;  x✝ : c ∈ univ
    --> ⊢ Real.exp (-((rm (n + 2) J w).V c + 4 * ∑ z, bd (c z))) = ∏ k, m (J && decide (↑k = n + 1)) (c k) (c (k + 1))
    simp only [Lay.md_V, mul_sum, ← sum_add_distrib, ← sum_neg_distrib, Real.exp_sum]
    --> ⊢ ∏ x, Real.exp (-((ring (n + 2) J w).vb c x + 4 * bd (c x))) = …
    refine prod_congr rfl fun z _ => ?_
    --> z : Fin (n + 2);  x✝ : z ∈ univ
    --> ⊢ Real.exp (-((ring (n + 2) J w).vb c z + 4 * bd (c z))) = m (J && decide (↑z = n + 1)) (c z) (c (z + 1))
    have : nxt z = z + 1 := by simp [nxt, Fin.ext_iff, Fin.val_add_one]
    simp only [Lay.vb, ring_nx, ring_tw, this, Nat.add_right_cancel_iff]
    --> ⊢ Real.exp (-(bd (c z ^^ c (z + 1) ^^ J && decide (↑z = n + 1)) - bd (J && decide (↑z = n + 1)) + 4 * bd (c z))) = …
    cases c z <;> cases c (z + 1) <;> cases (J && z.1 = n + 1) <;> simp [m, xx_pow] <;> norm_num [xx, ← Real.exp_neg, ← Real.exp_add]
  --> ⊢ (mprod (fun k => m (J && decide (k = n + 1))) (n + 1 + 1)).trace ≤ 1.018 * 1.00076 ^ (n + 2)
  · rw [mprod]
    --> ⊢ (mprod … (n + 1) * m (J && decide (n + 1 = n + 1))).trace ≤ 1.018 * 1.00076 ^ (n + 2)
    have := mprod_add (A := fun k => m (J && k = n + 1)) (m false) 0 (n + 1) fun i h => by simp [h.ne]
    --> this : mprod (fun k => m (J && decide (k = n + 1))) (0 + (n + 1)) = mprod (fun k => m (J && decide (k = n + 1))) 0 * m false ^ (n + 1)
    have m1 (a b) : 0 ≤ m J a b := by simp only [m, Matrix.of_apply]; /-> ⊢ 0 ≤ (if a = true then xx ^ 4 else 1) * if (a ^^ b) = true then if J = true then xx⁻¹ else xx else 1 -/ positivity
    simp only [zero_add] at this ⊢
    --> this : mprod … (n + 1) = …  ⊢ (… * m (J && decide True)).trace ≤ 1.018 * 1.00076 ^ (n + 2)
    rw [this]
    --> ⊢ (mprod … 0 * m false ^ (n + 1) * m (J && decide True)).trace ≤ 1.018 * 1.00076 ^ (n + 2)
    simp only [mprod, one_mul, Matrix.trace, Matrix.diag_apply, Matrix.mul_apply, decide_true, Bool.and_true]
    --> ⊢ ∑ i, ∑ j, (m false ^ (n + 1)) i j * m J j i ≤ 1.018 * 1.00076 ^ (n + 2)
    refine (sum_le_sum fun a _ => sum_le_sum fun b _ => mul_le_mul_of_nonneg_right (key n a b) (m1 b a)).trans ?_
    --> ⊢ ∑ i, ∑ i_1, (1.00076 ^ n * if i_1 = true then if i = true then 83e-4 else 0.305 else if i = true then 84e-4 * xx else 1.0008) * m J i_1 i ≤ 1.018 * 1.00076 ^ (n + 2)
    simp only [mul_assoc, ← mul_sum]
    --> ⊢ 1.00076 ^ n * ∑ i, ∑ i_1, (if i_1 = true then if i = true then 83e-4 else 0.305 else …) * m J i_1 i ≤ 1.018 * 1.00076 ^ (n + 2)
    rw [mul_comm]
    --> ⊢ (∑ i, …) * 1.00076 ^ n ≤ 1.018 * 1.00076 ^ (n + 2)
    gcongr ?_ * _ ^ ?_ <;> try norm_num
    --> ⊢ 83 / 10000 * m J true true + 21 / 2500 * xx * m J false true + (61 / 200 * m J true false + 1251 / 1250 * m J false false) ≤ 509 / 500
    cases J <;> simp [m] <;> field_simp <;> nlinarith

end Ising
end
end

section -- T.Unif

noncomputable section
namespace Ising.Unif
open Finset

variable {Λ : Type} [Fintype Λ] [DecidableEq Λ] [AddCommGroup Λ] (u : Bool → Λ)
def le (a : Λ → Bool) : ℝ := ∑ v, ∑ i, bd (a v ^^ a (v + u i))
def ve (a b : Λ → Bool) : ℝ := ∑ v, bd (a v ^^ b v)
def fl (s : Bool) (a : Λ → Bool) (v : Λ) : Bool := a v ^^ s
@[simp] lemma fl_fl (s t) (a : Λ → Bool) : fl s (fl t a) = fl (t ^^ s) a := by ext; /-> x✝ : Λ  ⊢ fl s (fl t a) x✝ = fl (t ^^ s) a x✝ -/ simp [fl]
@[simp] lemma fl_false (a : Λ → Bool) : fl false a = a := by ext; /-> x✝ : Λ  ⊢ fl false a x✝ = a x✝ -/ simp [fl]
lemma xor_xor : ∀ a b s : Bool, ((a ^^ s) ^^ (b ^^ s)) = (a ^^ b) := by decide
@[simp] lemma le_fl (s a) : le u (fl s a) = le u a := by simp only [le, fl, xor_xor]
@[simp] lemma le_const (s) : le u (fun _ => s) = 0 := by simp [le]
lemma sum_fl (s) (f : (Λ → Bool) → ℝ) : ∑ a, f (fl s a) = ∑ a, f a := (Function.Involutive.bijective fun a => by simp).sum_comp f
def VM : Matrix (Λ → Bool) (Λ → Bool) ℝ := .of fun a b => Real.exp (-(le u a / 2 + le u b / 2 + ve a b))
lemma VM_fl (n : ℕ) (s a b) : (VM u ^ (n + 1)) (fl s a) (fl s b) = (VM u ^ (n + 1)) a b := by
  have h (a b) : VM u (fl s a) (fl s b) = VM u a b := by simp only [VM, Matrix.of_apply, le_fl, ve, fl, xor_xor]
  induction n generalizing b with
  --> ⊢ (VM u ^ (0 + 1)) (fl s a) (fl s b) = (VM u ^ (0 + 1)) a b
  | zero => simp [h]
  --> ih : ∀ (b : Λ → Bool), (VM u ^ (n + 1)) (fl s a) (fl s b) = (VM u ^ (n + 1)) a b
  --> ⊢ (VM u ^ (n + 1 + 1)) (fl s a) (fl s b) = (VM u ^ (n + 1 + 1)) a b
  | succ n ih => rw [pow_succ, Matrix.mul_apply, ← sum_fl s]; /-> ⊢ ∑ a_1, (VM u ^ (n + 1)) (fl s a) (fl s a_1) * VM u (fl s a_1) (fl s b) = (VM u ^ (n + 1) * VM u) a b -/ simp only [ih, h, Matrix.mul_apply]
def SE (n : ℕ) (σ : ℤ → Λ → Bool) : ℝ := ∑ i ∈ range n, le u (σ i) + ∑ i ∈ range (n + 1), ve (σ (i - 1)) (σ i)
def W (n : ℕ) (a b : Λ → Bool) : ℝ := ∑ ρ : Fin n → Λ → Bool, Real.exp (-SE u n (pad a b ρ))
lemma W_pos (n a b) : 0 < W u n a b := by unfold W; /-> ⊢ 0 < ∑ ρ, Real.exp (-SE u n (pad a b ρ)) -/ positivity
lemma VM_pow (n a b) : (VM u ^ (n + 1)) a b = Real.exp (-(le u a / 2 + le u b / 2)) * W u n a b := by
  rw [← mprod_const, ← sum_pad, W, mul_sum]
  --> ⊢ ∑ ρ, ∏ i ∈ range (n + 1), VM u (pad a b ρ (↑i - 1)) (pad a b ρ ↑i) = ∑ i, … * Real.exp (-SE u n (pad a b i))
  refine sum_congr rfl fun ρ _ => ?_
  --> ρ : Fin n → Λ → Bool;  x✝ : ρ ∈ univ  ⊢ … = … * Real.exp (-SE u n (pad a b ρ))
  simp only [VM, Matrix.of_apply, ← Real.exp_sum, ← Real.exp_add, sum_neg_distrib, sum_add_distrib, SE, ← sum_div]
  --> ⊢ Real.exp (-((∑ i ∈ range (n + 1), le u (pad a b ρ (↑i - 1))) / 2 + (∑ i ∈ range (n + 1), le u (pad a b ρ ↑i)) / 2 + ∑ x ∈ range (n + 1), ve (pad a b ρ (↑x - 1)) (pad a b ρ ↑x))) = Real.exp (-(le u a / 2 + le u b / 2) + -(∑ i ∈ range n, le u (pad a b ρ ↑i) + ∑ x ∈ range (n + 1), ve (pad a b ρ (↑x - 1)) (pad a b ρ ↑x)))
  rw [sum_range_succ', sum_range_succ]
  --> ⊢ Real.exp (-((∑ k ∈ range n, le u (pad a b ρ (↑(k + 1) - 1)) + le u (pad a b ρ (↑0 - 1))) / 2 + (∑ x ∈ range n, le u (pad a b ρ ↑x) + le u (pad a b ρ ↑n)) / 2 + …)) = …
  simp [pad_lo, pad_hi]; /-> ⊢ -… + (-((∑ x ∈ range n, le u (pad a b ρ ↑x) + le u b) / 2) + -((∑ x ∈ range n, le u (pad a b ρ ↑x) + le u a) / 2)) = -(le u b / 2) + -(le u a / 2) + (-… + -∑ x ∈ range n, le u (pad a b ρ ↑x)) -/ ring

lemma W_super (n a b c d) : W u n a b * W u n c d ≤ W u n (a ⊓ c) (b ⊓ d) * W u n (a ⊔ c) (b ⊔ d) := by
  refine four_fun (fun ρ τ => ?_) (by simp)
  --> ρ τ : Fin n → Λ → Bool
  --> ⊢ SE u n (pad (a ⊓ c) (b ⊓ d) (ρ ⊓ τ)) + SE u n (pad (a ⊔ c) (b ⊔ d) (ρ ⊔ τ)) ≤ SE u n (pad a b ρ) + SE u n (pad c d τ)
  have h (f : _ → _ → Λ → Bool) (i) : pad (f a c) (f b d) (fun k => f (ρ k) (τ k)) i = f (pad a b ρ i) (pad c d τ i) := by
    unfold pad; /-> ⊢ (if h : i < 0 then f a c else if h' : i < ↑n then (fun k => f (ρ k) (τ k)) ⟨i.toNat, ⋯⟩ else f b d) = f (if h : i < 0 then a else if h' : i < ↑n then ρ ⟨i.toNat, ⋯⟩ else b) (if h : i < 0 then c else if h' : i < ↑n then τ ⟨i.toNat, ⋯⟩ else d) -/ split_ifs <;> rfl
  have h1 (i) : pad (a ⊓ c) (b ⊓ d) (ρ ⊓ τ) i = _ := h (· ⊓ ·) i
  --> h1 : ∀ (i : ℤ), pad (a ⊓ c) (b ⊓ d) (ρ ⊓ τ) i = pad a b ρ i ⊓ pad c d τ i
  have h2 (i) : pad (a ⊔ c) (b ⊔ d) (ρ ⊔ τ) i = _ := h (· ⊔ ·) i
  --> h2 : ∀ (i : ℤ), pad (a ⊔ c) (b ⊔ d) (ρ ⊔ τ) i = pad a b ρ i ⊔ pad c d τ i
  have h3 : ∀ a b c d : Bool, bd ((a ⊓ c) ^^ (b ⊓ d)) + bd ((a ⊔ c) ^^ (b ⊔ d)) ≤ bd (a ^^ b) + bd (c ^^ d) := by norm_num
  rw [SE, SE, SE, SE]
  refine (add_add_add_comm ..).trans_le (le_of_le_of_eq ?_ (add_add_add_comm ..))
  simp only [h1, h2, le, ve, ← sum_add_distrib]
  gcongr ∑ _ ∈ _, ∑ _, ∑ _, ?_ + ∑ _ ∈ _, ∑ _, ?_ <;> apply h3

lemma W_shift (n a b t) : W u n (fun v => a (t + v)) (fun v => b (t + v)) = W u n a b := by
  refine (Fintype.sum_equiv (Equiv.piCongrRight fun _ => (Equiv.addLeft t).symm.arrowCongr (.refl _)) _ _ fun ρ => ?_).symm
  --> ρ : Fin n → Λ → Bool
  --> ⊢ Real.exp (-SE u n (pad a b ρ)) = Real.exp (-SE u n (pad (fun v => a (t + v)) (fun v => b (t + v)) ((Equiv.piCongrRight fun x => (Equiv.symm (Equiv.addLeft t)).arrowCongr (Equiv.refl Bool)) ρ)))
  have h (i) : pad (fun v => a (t + v)) (fun v => b (t + v)) (fun k v => ρ k (t + v)) i = fun v => pad a b ρ i (t + v) := by
    unfold pad; /-> ⊢ (if h : i < 0 then fun v => a (t + v) else if h' : i < ↑n then (fun k v => ρ k (t + v)) ⟨i.toNat, ⋯⟩ else fun v => b (t + v)) = fun v => (if h : i < 0 then a else if h' : i < ↑n then ρ ⟨i.toNat, ⋯⟩ else b) (t + v) -/ split_ifs <;> rfl
  change _ = Real.exp (-SE u n (pad _ _ fun k v => ρ k (t + v)))
  --> ⊢ Real.exp (-SE u n (pad a b ρ)) = Real.exp (-SE u n (pad (fun v => a (t + v)) (fun v => b (t + v)) fun k v => ρ k (t + v)))
  simp only [SE, h]
  --> ⊢ Real.exp (-(∑ i ∈ range n, le u (pad a b ρ ↑i) + ∑ i ∈ range (n + 1), ve (pad a b ρ (↑i - 1)) (pad a b ρ ↑i))) = Real.exp (-((∑ x ∈ range n, le u fun v => pad a b ρ (↑x) (t + v)) + ∑ x ∈ range (n + 1), ve (fun v => pad a b ρ (↑x - 1) (t + v)) fun v => pad a b ρ (↑x) (t + v)))
  congr! 4 <;> exact (Fintype.sum_equiv (Equiv.addLeft t) _ _ (by simp [add_assoc])).symm

lemma W_fold (n a b) : W u n a b ≤ W u n (a ⊔ b) (a ⊓ b) := by
  classical
  let Ω (a b : Λ → Bool) := univ.image fun (ρ : Fin n → _) v i => pad a b ρ i v
  have h (a b) : W u n a b = ∑ σ ∈ Ω a b, Real.exp (-SE u n fun i v => σ v i) := by
    rw [sum_image, W]
    --> ⊢ Set.InjOn (fun ρ v i => pad a b ρ i v) ↑univ
    intro ρ _ τ _ h; ext i v; /-> ρ : Fin n → Λ → Bool;  a✝¹ : ρ ∈ ↑univ;  τ : Fin n → Λ → Bool;  a✝ : τ ∈ ↑univ;  h : (fun ρ v i => pad a b ρ i v) ρ = (fun ρ v i => pad a b ρ i v) τ;  i : Fin n;  v : Λ  ⊢ ρ i v = τ i v -/ simpa using congrFun₂ h v i
  rw [h, h]
  --> ⊢ ∑ σ ∈ Ω a b, Real.exp (-SE u n fun i v => σ v i) ≤ ∑ σ ∈ Ω (a ⊔ b) (a ⊓ b), Real.exp (-SE u n fun i v => σ v i)
  let R : Refl ℤ := ⟨fun i => n - 1 - i, fun _ => false, by simp, by simp⟩
  have ha (c i) : R.app c i = c (n - 1 - i) := by simp [Refl.app, R]
  refine R.flip1 (E := Λ × Bool) (univ ×ˢ (range n).map Nat.castEmbedding) univ ((range (n + 1)).map Nat.castEmbedding) (·.1)
    (fun e => e.1 + u e.2) (· - 1) (fun _ => false) (fun v i => (i < 0 ∨ n ≤ i) ∧ a v = false ∧ b v = true) _ _
    (fun σ => SE u n fun i v => σ v i) _ _ (fun σ => ?_) (fun σ => ?_) (forall_mem_image.2 fun ρ _ => ?_)
  --> σ : Λ → ℤ → Bool
  --> ⊢ (SE u n fun i v => σ v i) = ∑ e ∈ univ ×ˢ map Nat.castEmbedding (range n), bd (σ e.1.1 e.2 ^^ σ (e.1.1 + u e.1.2) e.2) + ∑ p, ∑ z ∈ map Nat.castEmbedding (range (n + 1)), bd (σ p z ^^ σ p (z - 1) ^^ false)
  · rw [sum_product_right, sum_comm (s := (univ : Finset Λ))]
    --> ⊢ (SE u n fun i v => σ v i) = ∑ y ∈ map Nat.castEmbedding (range n), ∑ x, bd (σ (x, y).1.1 (x, y).2 ^^ σ ((x, y).1.1 + u (x, y).1.2) (x, y).2) + ∑ y ∈ …, ∑ x, bd (σ x y ^^ σ x (y - 1) ^^ false)
    simp [SE, le, ve, Fintype.sum_prod_type, Bool.xor_comm]
  --> σ : Λ → ℤ → Bool  ⊢ (SE u n fun i v => (fun p => R.app (σ p)) v i) = SE u n fun i v => σ v i
  · simp only [SE, ha]
    --> ⊢ ((∑ x ∈ range n, le u fun v => σ v (↑n - 1 - ↑x)) + ∑ x ∈ range (n + 1), ve (fun v => σ v (↑n - 1 - (↑x - 1))) fun v => σ v (↑n - 1 - ↑x)) = (∑ x ∈ range n, le u fun v => σ v ↑x) + ∑ x ∈ range (n + 1), ve (fun v => σ v (↑x - 1)) fun v => σ v ↑x
    congr 1 <;> rw [← sum_range_reflect] <;> refine sum_congr rfl fun i hi => ?_ <;> rw [mem_range] at hi
    --> i : ℕ;  hi : i < n  ⊢ (le u fun v => σ v (↑n - 1 - ↑(n - 1 - i))) = le u fun v => σ v ↑i
    · congr! 3; /-> x✝ : Λ  ⊢ ↑n - 1 - ↑(n - 1 - i) = ↑i -/ omega
    --> i : ℕ;  hi : i < n + 1
    --> ⊢ (ve (fun v => σ v (↑n - 1 - (↑(n + 1 - 1 - i) - 1))) fun v => σ v (↑n - 1 - ↑(n + 1 - 1 - i))) = ve (fun v => σ v (↑i - 1)) fun v => σ v ↑i
    · refine sum_congr rfl fun v _ => ?_
      --> v : Λ;  x✝ : v ∈ univ
      --> ⊢ bd (… v ^^ (fun v => σ v (↑n - 1 - ↑(n + 1 - 1 - i))) v) = bd ((fun v => σ v (↑i - 1)) v ^^ (fun v => σ v ↑i) v)
      rw [Bool.xor_comm]; beta_reduce; /-> ⊢ bd (σ v (↑n - 1 - ↑(n + 1 - 1 - i)) ^^ σ v (↑n - 1 - (↑(n + 1 - 1 - i) - 1))) = bd (σ v (↑i - 1) ^^ σ v ↑i) -/ congr 3 <;> omega
  --> ρ : Fin n → Λ → Bool;  x✝ : ρ ∈ univ  ⊢ (long)
  refine ⟨fun v i => pad a b ρ i v ≠ pad a b ρ (n - 1 - i) v ∧ (pad a b ρ i v = true ↔ n ≤ 2 * i), ?_, ⟨?_, ?_, ?_⟩, fun S s1 s2 => ⟨?_, by simp⟩⟩
  --> ⊢ (fun v i => (i < 0 ∨ ↑n ≤ i) ∧ a v = false ∧ b v = true) ≤ fun v i => pad a b ρ i v ≠ pad a b ρ (↑n - 1 - i) v ∧ (pad a b ρ i v = true ↔ ↑n ≤ 2 * i)
  · rintro v i ⟨h | h, h1⟩
    --> v : Λ;  i : ℤ;  h1 : a v = false ∧ b v = true;  h : i < 0
    --> ⊢ pad a b ρ i v ≠ pad a b ρ (↑n - 1 - i) v ∧ (pad a b ρ i v = true ↔ ↑n ≤ 2 * i)
    · beta_reduce; rw [pad_lo h, pad_hi (by omega)]; simp [h1]; /-> ⊢ 2 * i < ↑n -/ omega
    --> v : Λ;  i : ℤ;  h1 : a v = false ∧ b v = true;  h : ↑n ≤ i
    --> ⊢ pad a b ρ i v ≠ pad a b ρ (↑n - 1 - i) v ∧ (pad a b ρ i v = true ↔ ↑n ≤ 2 * i)
    · beta_reduce; rw [pad_hi h, pad_lo (by omega)]; simp [h1]; /-> ⊢ ↑n ≤ 2 * i -/ omega
  --> ⊢ ∀ (p : Λ) (z : ℤ), (fun v i => pad a b ρ i v ≠ pad a b ρ (↑n - 1 - i) v ∧ (pad a b ρ i v = true ↔ ↑n ≤ 2 * i)) p z → (fun v i => pad a b ρ i v ≠ pad a b ρ (↑n - 1 - i) v ∧ (pad a b ρ i v = true ↔ ↑n ≤ 2 * i)) p (R.r z)
  iterate 3 generalize pad a b ρ = f; simp only [ha, R, sub_sub_cancel, bne_eq_false_iff_eq]; clear * -; grind
  --> S : Λ → ℤ → Prop;  s1 : (fun v i => (i < 0 ∨ ↑n ≤ i) ∧ a v = false ∧ b v = true) ≤ S
  --> s2 : S ≤ fun v i => pad a b ρ i v ≠ pad a b ρ (↑n - 1 - i) v ∧ (pad a b ρ i v = true ↔ ↑n ≤ 2 * i)
  --> ⊢ (fun p => R.flp (S p) ((fun v i => pad a b ρ i v) p)) ∈ Ω (a ⊔ b) (a ⊓ b)
  refine mem_image.2 ⟨fun i v => R.flp (S v) (fun i => pad a b ρ i v) i, mem_univ _, ?_⟩
  --> ⊢ (fun v i => pad (a ⊔ b) (a ⊓ b) (fun i v => R.flp (S v) (fun i => pad a b ρ i v) ↑↑i) i v) = fun p => …
  ext v i
  --> v : Λ;  i : ℤ  ⊢ … = R.flp (S v) ((fun v i => pad a b ρ i v) v) i
  have s1 := s1 v i; have s2 := s2 v i
  --> s1 : (fun v i => (i < 0 ∨ ↑n ≤ i) ∧ a v = false ∧ b v = true) v i ≤ S v i
  --> s2 : S v i ≤ (fun v i => pad a b ρ i v ≠ pad a b ρ (↑n - 1 - i) v ∧ (pad a b ρ i v = true ↔ ↑n ≤ 2 * i)) v i
  simp only [le_Prop_eq] at s1 s2
  --> s1 : (i < 0 ∨ ↑n ≤ i) ∧ a v = false ∧ b v = true → S v i
  --> s2 : S v i → pad a b ρ i v ≠ pad a b ρ (↑n - 1 - i) v ∧ (pad a b ρ i v = true ↔ ↑n ≤ 2 * i)
  obtain h | h | ⟨j, rfl⟩ := pad_cases n i
  --> h : i < 0
  · simp only [Refl.flp, ha, pad_lo h, pad_hi (show n ≤ n - 1 - i by omega)] at s2 ⊢
    --> s2 : S v i → a v ≠ b v ∧ (a v = true ↔ ↑n ≤ 2 * i)  ⊢ (a ⊔ b) v = if S v i then b v else a v
    split_ifs with hs <;> simp [hs, h, show ¬n ≤ 2 * i by omega] at s1 s2 ⊢; bdec s2; /-> hs : ¬S v i;  s1 : a v = false → b v = false;  s2 : True  ⊢ b v = true → a v = true -/ bdec s1
  --> h : ↑n ≤ i
  · simp only [Refl.flp, ha, pad_hi h, pad_lo (show n - 1 - i < 0 by omega)] at s2 ⊢
    --> s2 : S v i → b v ≠ a v ∧ (b v = true ↔ ↑n ≤ 2 * i)  ⊢ (a ⊓ b) v = if S v i then a v else b v
    split_ifs with hs <;> simp [hs, h, show n ≤ 2 * i by omega] at s1 s2 ⊢; bdec s2; bdec s1
  --> j : Fin n;  s1 : (↑↑j < 0 ∨ ↑n ≤ ↑↑j) ∧ a v = false ∧ b v = true → S v ↑↑j
  --> s2 : S v ↑↑j → pad a b ρ (↑↑j) v ≠ pad a b ρ (↑n - 1 - ↑↑j) v ∧ (pad a b ρ (↑↑j) v = true ↔ ↑n ≤ 2 * ↑↑j)
  --> ⊢ pad (a ⊔ b) (a ⊓ b) … (↑↑j) v = R.flp (S v) ((fun v i => pad a b ρ i v) v) ↑↑j
  · simp

lemma W_le (n) : ∃ φ : Bool → ℝ, (∀ a b, W u n a b ≤ Real.exp (∑ v, φ (a v ^^ b v))) ∧
    ∀ s t, W u n (fun _ => s) (fun _ => t) = Real.exp (Fintype.card Λ * φ (s ^^ t)) := by
  classical
  have hc : (0 : ℝ) < Fintype.card Λ := by exact_mod_cast Fintype.card_pos
  obtain ⟨φ, h0⟩ : ∃ φ : Bool → ℝ, ∀ s t, W u n (fun _ => s) (fun _ => t) = Real.exp (Fintype.card Λ * φ (s ^^ t)) := by
    refine ⟨fun s => Real.log (W u n (fun _ => s) fun _ => false) / Fintype.card Λ, fun s t => ?_⟩
    --> s t : Bool
    --> ⊢ (W u n (fun x => s) fun x => t) = Real.exp (↑(Fintype.card Λ) * (fun s => Real.log (W u n (fun x => s) fun x => false) / ↑(Fintype.card Λ)) (s ^^ t))
    rw [mul_div_cancel₀ _ hc.ne', Real.exp_log (W_pos ..)]
    --> ⊢ (W u n (fun x => s) fun x => t) = W u n (fun x => s ^^ t) fun x => false
    simpa +unfoldPartialApp [VM_pow, fl] using (VM_fl u n t (fun _ => s) fun _ => t).symm
  --> φ : Bool → ℝ
  --> h0 : ∀ (s t : Bool), (W u n (fun x => s) fun x => t) = Real.exp (↑(Fintype.card Λ) * φ (s ^^ t))
  refine ⟨φ, fun a b => (W_fold ..).trans ?_, h0⟩
  --> a b : Λ → Bool  ⊢ W u n (a ⊔ b) (a ⊓ b) ≤ Real.exp (∑ v, φ (a v ^^ b v))
  let f (p : (Λ → Bool) × (Λ → Bool)) := Real.log (W u n p.1 p.2) - ∑ v, φ (p.1 v ^^ p.2 v)
  obtain ⟨p, hp, hm⟩ := exists_max_image {p | p.2 ≤ p.1} f ⟨⊥, by simp⟩
  --> p : (Λ → Bool) × (Λ → Bool);  hp : p ∈ {p | p.2 ≤ p.1};  hm : ∀ x' ∈ {p | p.2 ≤ p.1}, f x' ≤ f p
  simp only [mem_filter, mem_univ, true_and] at hp hm
  --> hp : p.2 ≤ p.1;  hm : ∀ (x' : (Λ → Bool) × (Λ → Bool)), x'.2 ≤ x'.1 → f x' ≤ f p
  let g (t : Λ) := (fun v => p.1 (t + v), fun v => p.2 (t + v))
  have := sup'_induction univ_nonempty g (p := fun q => q.2 ≤ q.1 ∧ f p ≤ f q) (fun q hq r hr => ⟨sup_le_sup hq.1 hr.1, ?_⟩)
    (fun t _ => ⟨fun v => hp _, ?_⟩)
  --> this : (univ.sup' ⋯ g).2 ≤ (univ.sup' ⋯ g).1 ∧ f p ≤ f (univ.sup' ⋯ g)
  · have e (a : Λ → Bool) (v) : univ.sup (fun t => a (t + v)) = univ.sup a := by
      conv_rhs => rw [← map_univ_equiv (Equiv.addRight v), sup_map]
      --> ⊢ (univ.sup fun t => a (t + v)) = univ.sup (a ∘ ⇑(Equiv.toEmbedding (Equiv.addRight v)))
      rfl
    have e : univ.sup' univ_nonempty g = (fun _ => univ.sup p.1, fun _ => univ.sup p.2) := by
      rw [sup'_eq_sup]; ext v
      --> v : Λ  ⊢ (univ.sup g).1 v = (fun x => univ.sup p.1, fun x => univ.sup p.2).1 v
      · exact (comp_sup_eq_sup_comp (fun q : (Λ → Bool) × (Λ → Bool) => q.1 v) (fun _ _ => rfl) rfl).trans (e _ v)
      --> v : Λ  ⊢ (univ.sup g).2 v = (fun x => univ.sup p.1, fun x => univ.sup p.2).2 v
      · exact (comp_sup_eq_sup_comp (fun q : (Λ → Bool) × (Λ → Bool) => q.2 v) (fun _ _ => rfl) rfl).trans (e _ v)
    --> e : univ.sup' ⋯ g = (fun x => univ.sup p.1, fun x => univ.sup p.2)
    have := (hm (a ⊔ b, a ⊓ b) inf_le_sup).trans this.2
    --> this : f (a ⊔ b, a ⊓ b) ≤ f (univ.sup' ⋯ g)
    simp only [e, f, h0, Real.log_exp, sum_const, card_univ, nsmul_eq_mul, sub_self, sub_nonpos,
      Pi.sup_apply, Pi.inf_apply, show ∀ a b : Bool, ((a ⊔ b) ^^ (a ⊓ b)) = (a ^^ b) by decide] at this
    --> this : Real.log (W u n (a ⊔ b) (a ⊓ b)) ≤ ∑ x, φ (a x ^^ b x)
    exact Real.le_exp_of_log_le this
  --> q : (Λ → Bool) × (Λ → Bool);  hq : q.2 ≤ q.1 ∧ f p ≤ f q;  r : (Λ → Bool) × (Λ → Bool)
  --> hr : r.2 ≤ r.1 ∧ f p ≤ f r  ⊢ f p ≤ f (q ⊔ r)
  · have h1 := hm (q ⊓ r) (inf_le_inf hq.1 hr.1)
    --> h1 : f (q ⊓ r) ≤ f p
    have h2 := Real.log_le_log (mul_pos (W_pos ..) (W_pos ..)) (W_super u n q.1 q.2 r.1 r.2)
    --> h2 : Real.log (W u n q.1 q.2 * W u n r.1 r.2) ≤ Real.log (W u n (q.1 ⊓ r.1) (q.2 ⊓ r.2) * W u n (q.1 ⊔ r.1) (q.2 ⊔ r.2))
    simp only [Real.log_mul (W_pos ..).ne' (W_pos ..).ne'] at h2
    --> h2 : Real.log (W u n q.1 q.2) + Real.log (W u n r.1 r.2) ≤ Real.log (W u n (q.1 ⊓ r.1) (q.2 ⊓ r.2)) + Real.log (W u n (q.1 ⊔ r.1) (q.2 ⊔ r.2))
    have h3 : ∀ a b c d : Bool, b ≤ a → d ≤ c → φ ((a ⊓ c) ^^ (b ⊓ d)) + φ ((a ⊔ c) ^^ (b ⊔ d)) = φ (a ^^ b) + φ (c ^^ d) := by
      simp +decide [add_comm]
    have h3 := Fintype.sum_congr _ _ fun v => h3 _ _ _ _ (hq.1 v) (hr.1 v)
    --> h3 : ∑ a, (φ (min (q.1 a) (r.1 a) ^^ min (q.2 a) (r.2 a)) + φ (max (q.1 a) (r.1 a) ^^ max (q.2 a) (r.2 a))) = ∑ a, (φ (q.1 a ^^ q.2 a) + φ (r.1 a ^^ r.2 a))
    simp only [f, sum_add_distrib, Prod.fst_inf, Prod.snd_inf, Prod.fst_sup, Prod.snd_sup, Pi.sup_apply, Pi.inf_apply] at h1 h3 hq hr ⊢
    --> hq : q.2 ≤ q.1 ∧ Real.log (W u n p.1 p.2) - ∑ v, φ (p.1 v ^^ p.2 v) ≤ Real.log (W u n q.1 q.2) - ∑ v, φ (q.1 v ^^ q.2 v)
    --> hr : r.2 ≤ r.1 ∧ Real.log (W u n p.1 p.2) - ∑ v, φ (p.1 v ^^ p.2 v) ≤ Real.log (W u n r.1 r.2) - ∑ v, φ (r.1 v ^^ r.2 v)
    --> h1 : Real.log (W u n (q.1 ⊓ r.1) (q.2 ⊓ r.2)) - ∑ x, φ (min (q.1 x) (r.1 x) ^^ min (q.2 x) (r.2 x)) ≤ Real.log (W u n p.1 p.2) - ∑ v, φ (p.1 v ^^ p.2 v)
    --> h3 : ∑ x, φ (min (q.1 x) (r.1 x) ^^ min (q.2 x) (r.2 x)) + ∑ x, φ (max (q.1 x) (r.1 x) ^^ max (q.2 x) (r.2 x)) = ∑ x, φ (q.1 x ^^ q.2 x) + ∑ x, φ (r.1 x ^^ r.2 x)
    --> ⊢ Real.log (W u n p.1 p.2) - ∑ v, φ (p.1 v ^^ p.2 v) ≤ Real.log (W u n (q.1 ⊔ r.1) (q.2 ⊔ r.2)) - ∑ x, φ (max (q.1 x) (r.1 x) ^^ max (q.2 x) (r.2 x))
    linarith [hq.2, hr.2]
  --> t : Λ;  x✝ : t ∈ univ  ⊢ f p ≤ f (g t)
  · simp only [f, g, W_shift, ← Equiv.sum_comp (Equiv.addLeft t) fun v => φ (p.1 v ^^ p.2 v)]; /-> ⊢ Real.log (W u n p.1 p.2) - ∑ i, φ (p.1 ((Equiv.addLeft t) i) ^^ p.2 ((Equiv.addLeft t) i)) ≤ Real.log (W u n p.1 p.2) - ∑ x, φ (p.1 (t + x) ^^ p.2 (t + x)) -/ rfl

def Vk (k : ℕ × Bool) (a b : Λ → Bool) : ℝ := (VM u ^ (k.1 + 1)) a (fl k.2 b)
lemma Vk_pos (k a b) : 0 < Vk u k a b := by rw [Vk, VM_pow]; /-> ⊢ 0 < Real.exp (-(le u a / 2 + le u (fl k.2 b) / 2)) * W u k.1 a (fl k.2 b) -/ exact mul_pos (by positivity) (W_pos ..)
lemma Vk_comp (k l a b) : ∑ c, Vk u k a c * Vk u l c b = Vk u (k.1 + 1 + l.1, l.2 ^^ k.2) a b := by
  rw [Vk, add_assoc _ l.1, pow_add, Matrix.mul_apply, eq_comm, ← sum_fl k.2]
  --> ⊢ ∑ a_1, (VM u ^ (k.1 + 1)) a (fl k.2 a_1) * (VM u ^ (l.1 + 1)) (fl k.2 a_1) (fl (k.1 + 1 + l.1, l.2 ^^ k.2).2 b) = ∑ c, Vk u k a c * Vk u l c b
  simp only [Vk, ← fl_fl, VM_fl]

variable {ι : Type} [Fintype ι] [DecidableEq ι]
def ZI (F : (ι → Λ → Bool) → ℝ) (I : Finset ι) (η : ι → Λ → Bool) : ℝ := ∑ ξ with ∀ z ∈ I, ξ z = η z, F ξ

lemma ZI_erase (F : (ι → Λ → Bool) → ℝ) {I : Finset ι} {z} (h : z ∈ I) (η) : ZI F (I.erase z) η = ∑ a, ZI F I (Function.update η z a) := by
  rw [ZI, ← sum_fiberwise _ (· z)]
  --> ⊢ ∑ j, ∑ i ∈ {ξ | ∀ z_1 ∈ I.erase z, ξ z_1 = η z_1} with i z = j, F i = ∑ a, ZI F I (Function.update η z a)
  exact sum_congr rfl fun a _ => sum_congr (by ext; simp; grind) fun _ _ => rfl

def Wt (π : ι → ι) (k : ι → ℕ × Bool) (I : Finset ι) (η : ι → Λ → Bool) : ℝ := ∏ z ∈ I, Vk u (k z) (η z) (η (π z))
lemma Wt_pos (π : ι → ι) (k I η) : 0 < Wt u π k I η := prod_pos fun _ _ => Vk_pos ..

lemma elim (π₀ : Equiv.Perm ι) (k₀ I) : ∃ (π : Equiv.Perm ι) (k C : _), 0 < C ∧ (∀ z ∉ I, π z = z) ∧
    ∀ η, ZI (Wt u π₀ k₀ univ) I η = C * Wt u π k I η := by
  obtain ⟨I, rfl⟩ := compl_surjective I
  --> ⊢ ∃ π k C, 0 < C ∧ (∀ z ∉ Iᶜ, π z = z) ∧ ∀ (η : ι → Λ → Bool), ZI (Wt u (⇑π₀) k₀ univ) Iᶜ η = C * Wt u (⇑π) k Iᶜ η
  induction I using Finset.induction with
  --> ⊢ ∃ π k C, 0 < C ∧ (∀ z ∉ ∅ᶜ, π z = z) ∧ ∀ (η : ι → Λ → Bool), ZI (Wt u (⇑π₀) k₀ univ) ∅ᶜ η = C * Wt u (⇑π) k ∅ᶜ η
  | empty => exact ⟨π₀, k₀, 1, by simp [ZI, ← funext_iff, sum_filter]⟩
  | insert z I hz ih =>
  --> z : ι;  hz : z ∉ I
  --> ih : ∃ π k C, 0 < C ∧ (∀ z ∉ Iᶜ, π z = z) ∧ ∀ (η : ι → Λ → Bool), ZI (Wt u (⇑π₀) k₀ univ) Iᶜ η = C * Wt u (⇑π) k Iᶜ η
  --> ⊢ ∃ π k C, 0 < C ∧ (∀ z_1 ∉ (insert z I)ᶜ, π z_1 = z_1) ∧ ∀ (η : ι → Λ → Bool), ZI (Wt u (⇑π₀) k₀ univ) (insert z I)ᶜ η = C * Wt u (⇑π) k (insert z I)ᶜ η
  obtain ⟨π, k, C, h0, h1, h2⟩ := ih
  --> π : Equiv.Perm ι;  k : ι → ℕ × Bool;  C : ℝ;  h0 : 0 < C;  h1 : ∀ z ∉ Iᶜ, π z = z
  --> h2 : ∀ (η : ι → Λ → Bool), ZI (Wt u (⇑π₀) k₀ univ) Iᶜ η = C * Wt u (⇑π) k Iᶜ η
  rw [← mem_compl] at hz
  --> hz : z ∈ Iᶜ
  simp only [compl_insert, ZI_erase _ hz, h2]
  --> ⊢ ∃ π_1 k_1 C_1, 0 < C_1 ∧ (∀ z_1 ∉ Iᶜ.erase z, π_1 z_1 = z_1) ∧ ∀ (η : ι → Λ → Bool), ∑ x, C * Wt u (⇑π) k Iᶜ (Function.update η z x) = C_1 * Wt u (⇑π_1) k_1 (Iᶜ.erase z) η
  clear h2
  generalize Iᶜ = I at *
  --> hz : z ∈ I;  h1 : ∀ z ∉ I, π z = z
  --> ⊢ ∃ π_1 k_1 C_1, 0 < C_1 ∧ (∀ z_1 ∉ I.erase z, π_1 z_1 = z_1) ∧ ∀ (η : ι → Λ → Bool), ∑ x, C * Wt u (⇑π) k I (Function.update η z x) = C_1 * Wt u (⇑π_1) k_1 (I.erase z) η
  simp only [Wt, ← mul_prod_erase I _ hz]
  --> ⊢ ∃ π_1 k_1 C_1, 0 < C_1 ∧ (∀ z_1 ∉ I.erase z, π_1 z_1 = z_1) ∧ ∀ (η : ι → Λ → Bool), ∑ x, C * (Vk u (k z) (Function.update η z x z) (Function.update η z x (π z)) * ∏ z_1 ∈ I.erase z, Vk u (k z_1) (Function.update η z x z_1) (Function.update η z x (π z_1))) = C_1 * ∏ z ∈ I.erase z, Vk u (k_1 z) (η z) (η (π_1 z))
  have e (I : Finset ι) (h : ∀ y ∈ I, y ≠ z ∧ π y ≠ z) (η : ι → _) (a) :
      ∏ y ∈ I, Vk u (k y) (Function.update η z a y) (Function.update η z a (π y)) = Wt u π k I η :=
    prod_congr rfl fun y hy => by simp [h y hy]
  have inj := π.injective
  --> inj : Function.Injective ⇑π
  by_cases h : π z = z
  --> h : π z = z
  · refine ⟨π, k, C * ∑ a, Vk u (k z) a a, mul_pos h0 (sum_pos (fun _ _ => Vk_pos ..) (by simp)), by grind, fun η => ?_⟩
    --> η : ι → Λ → Bool  ⊢ … = (C * ∑ a, Vk u (k z) a a) * ∏ z ∈ I.erase z, Vk u (k z) (η z) (η (π z))
    simp [e (I.erase z) (by grind), h, mul_sum, sum_mul, mul_assoc, Wt]
  --> h : ¬π z = z
  obtain ⟨y, rfl⟩ := π.surjective z
  --> y : ι;  hz : π y ∈ I
  --> e : ∀ (I : Finset ι), (∀ y_1 ∈ I, y_1 ≠ π y ∧ π y_1 ≠ π y) → ∀ (η : ι → Λ → Bool) (a : Λ → Bool), ∏ y_1 ∈ I, Vk u (k y_1) (Function.update η (π y) a y_1) (Function.update η (π y) a (π y_1)) = Wt u (⇑π) k I η
  --> h : ¬π (π y) = π y
  --> ⊢ ∃ π_1 k_1 C_1, 0 < C_1 ∧ (∀ z ∉ I.erase (π y), π_1 z = z) ∧ ∀ (η : ι → Λ → Bool), ∑ x, C * (Vk u (k (π y)) (Function.update η (π y) x (π y)) (Function.update η (π y) x (π (π y))) * ∏ z ∈ I.erase (π y), Vk u (k z) (Function.update η (π y) x z) (Function.update η (π y) x (π z))) = C_1 * ∏ z ∈ I.erase (π y), Vk u (k_1 z) (η z) (η (π_1 z))
  have hy : y ∈ I.erase (π y) := by grind
  refine ⟨π * Equiv.swap y (π y), Function.update k y ((k y).1 + 1 + (k (π y)).1, (k (π y)).2 ^^ (k y).2), C, h0, by simp; grind, fun η => ?_⟩
  --> η : ι → Λ → Bool
  --> ⊢ … = C * ∏ z ∈ I.erase (π y), Vk u (Function.update k y ((k y).1 + 1 + (k (π y)).1, (k (π y)).2 ^^ (k y).2) z) (η z) (η ((π * Equiv.swap y (π y)) z))
  simp only [← mul_prod_erase _ _ hy, e ((I.erase (π y)).erase y) (by grind)]
  --> ⊢ ∑ x, C * (… * (Vk u (k y) (Function.update η (π y) x y) (Function.update η (π y) x (π y)) * Wt u (⇑π) k ((I.erase (π y)).erase y) η)) = C * (Vk u (Function.update k y … y) (η y) (η ((π * Equiv.swap y (π y)) y)) * ∏ z ∈ (I.erase (π y)).erase y, Vk u (Function.update k y ((k y).1 + 1 + (k (π y)).1, (k (π y)).2 ^^ (k y).2) z) (η z) (η ((π * Equiv.swap y (π y)) z)))
  rw [prod_congr (g := fun z => Vk u (k z) (η z) (η (π z))) rfl (by simp +contextual [Equiv.swap_apply_def])]
  --> ⊢ … = C * (… * ∏ z ∈ (I.erase (π y)).erase y, Vk u (k z) (η z) (η (π z)))
  simp [h, ne_of_mem_erase hy, ← Vk_comp, sum_mul, mul_sum, Wt]
  --> ⊢ ∑ x, C * (Vk u (k (π y)) x (η (π (π y))) * (Vk u (k y) (η y) x * …)) = ∑ i, C * (Vk u (k y) (η y) i * Vk u (k (π y)) i (η (π (π y))) * ∏ z ∈ (I.erase (π y)).erase y, Vk u (k z) (η z) (η (π z)))
  exact sum_congr rfl fun _ _ => by ring

theorem uniformize (π₀ : Equiv.Perm ι) (k₀ I η) : ZI (Wt u π₀ k₀ univ) I η ^ Fintype.card Λ ≤
    Real.exp (-∑ z ∈ I, le u (η z)) ^ Fintype.card Λ * ∏ v, ZI (Wt u π₀ k₀ univ) I fun z _ => η z v := by
  obtain ⟨π, k, C, h0, h1, h2⟩ := elim u π₀ k₀ I
  --> π : Equiv.Perm ι;  k : ι → ℕ × Bool;  C : ℝ;  h0 : 0 < C;  h1 : ∀ z ∉ I, π z = z
  --> h2 : ∀ (η : ι → Λ → Bool), ZI (Wt u (⇑π₀) k₀ univ) I η = C * Wt u (⇑π) k I η
  choose φ p1 p2 using W_le u
  --> φ : ℕ → Bool → ℝ;  p1 : ∀ (n : ℕ) (a b : Λ → Bool), W u n a b ≤ Real.exp (∑ v, φ n (a v ^^ b v))
  --> p2 : ∀ (n : ℕ) (s t : Bool), (W u n (fun x => s) fun x => t) = Real.exp (↑(Fintype.card Λ) * φ n (s ^^ t))
  have e : ∑ z ∈ I, le u (η (π z)) = ∑ z ∈ I, le u (η z) := π.sum_comp I (fun z => le u (η z)) fun z => not_imp_comm.1 (h1 z)
  have h3 : Wt u π k I η ≤ _ := prod_le_prod (fun _ _ => (Vk_pos ..).le) fun z _ =>
    (VM_pow ..).trans_le (mul_le_mul_of_nonneg_left (p1 ..) (Real.exp_pos _).le)
  --> h3 : Wt u (⇑π) k I η ≤ ∏ i ∈ I, Real.exp (-(le u (η i) / 2 + le u (fl (k i).2 (η (π i))) / 2)) * Real.exp (∑ v, φ (k i).1 (η i v ^^ fl (k i).2 (η (π i)) v))
  have := Wt_pos u π k I η
  --> this : 0 < Wt u (⇑π) k I η
  simp only [h2]
  --> ⊢ (C * Wt u (⇑π) k I η) ^ Fintype.card Λ ≤ … * ∏ x, C * Wt u (⇑π) k I fun z x_1 => η z x
  grw [h3]
  --> ⊢ (C * ∏ i ∈ I, Real.exp (-(le u (η i) / 2 + le u (fl (k i).2 (η (π i))) / 2)) * Real.exp (∑ v, φ (k i).1 (η i v ^^ fl (k i).2 (η (π i)) v))) ^ Fintype.card Λ ≤ …
  simp only [le_fl]
  --> ⊢ (C * ∏ x ∈ I, Real.exp (-(le u (η x) / 2 + le u (η (π x)) / 2)) * Real.exp (∑ v, φ (k x).1 (η x v ^^ fl (k x).2 (η (π x)) v))) ^ Fintype.card Λ ≤ …
  simp +unfoldPartialApp only [Wt, Vk, VM_pow, fl, p2, le_const, prod_mul_distrib, ← Real.exp_sum, sum_neg_distrib, sum_add_distrib, ← sum_div, e]
  --> ⊢ (C * (Real.exp (-((∑ i ∈ I, le u (η i)) / 2 + (∑ i ∈ I, le u (η i)) / 2)) * Real.exp (∑ x ∈ I, ∑ v, φ (k x).1 (η x v ^^ (η (π x) v ^^ (k x).2))))) ^ Fintype.card Λ ≤ Real.exp (-∑ i ∈ I, le u (η i)) ^ Fintype.card Λ * ((∏ x, C) * (Real.exp (-((∑ i, ∑ i ∈ I, 0) / 2 + (∑ i, ∑ i ∈ I, 0) / 2)) * Real.exp (∑ x, ∑ x_1 ∈ I, ↑(Fintype.card Λ) * φ (k x_1).1 (η x_1 x ^^ (η (π x_1) x ^^ (k x_1).2)))))
  rw [sum_comm]
  --> ⊢ (C * (… * Real.exp (∑ y, ∑ x ∈ I, φ (k x).1 (η x y ^^ (η (π x) y ^^ (k x).2))))) ^ Fintype.card Λ ≤ …
  simp [← mul_sum, Real.exp_nat_mul]
  --> ⊢ (C * (Real.exp (-∑ i ∈ I, le u (η i)) * …)) ^ Fintype.card Λ ≤ … * (C ^ Fintype.card Λ * Real.exp (∑ i, ∑ i_1 ∈ I, φ (k i_1).1 (η i_1 i ^^ (η (π i_1) i ^^ (k i_1).2))) ^ Fintype.card Λ)
  apply le_of_eq; /-> ⊢ (C * (Real.exp (-∑ i ∈ I, le u (η i)) * Real.exp (∑ y, ∑ x ∈ I, φ (k x).1 (η x y ^^ (η (π x) y ^^ (k x).2))))) ^ Fintype.card Λ = Real.exp (-∑ i ∈ I, le u (η i)) ^ Fintype.card Λ * (C ^ Fintype.card Λ * Real.exp (∑ i, ∑ i_1 ∈ I, φ (k i_1).1 (η i_1 i ^^ (η (π i_1) i ^^ (k i_1).2))) ^ Fintype.card Λ) -/ ring

end Unif
end Ising
end
end

section -- T.Marks

noncomputable section
namespace Ising
open Finset Unif

variable {M N L w m : ℕ} {J : Bool}
def tu (m : ℕ) (i : Bool) : Tor m := if i then (1, 0) else (0, 1)
lemma card_Tor : Fintype.card (Tor m) = vol m := by simp [vol]; /-> ⊢ (2 * m + 1 + 1) * (2 * m + 1 + 1) = 2 * (m + 1) * (2 * (m + 1)) -/ ring
lemma sum_tc2 (ψ : Tor m → Tor m → ℝ) (h : ∀ a b, ψ a b = ψ b a) :
    ∑ c, ∑ d, ψ (tc c d) (tc c (d + 1)) = 2 * ∑ v, ∑ i, ψ v (v + tu m i) := by
  have : ∑ v, ∑ i, ψ v (v + tu m i) = ∑ v, ∑ i, ψ (v + tu m (!i)) (v + tu m (!i) + tu m i) := by
    rw [sum_comm, eq_comm, sum_comm]; /-> ⊢ ∑ y, ∑ x, ψ (x + tu m !y) ((x + tu m !y) + tu m y) = ∑ y, ∑ x, ψ x (x + tu m y) -/ exact sum_congr rfl fun i _ => Equiv.sum_comp (Equiv.addRight _) fun v => ψ v (v + tu m i)
  rw [two_mul (α := ℝ)]; nth_rw 1 [this, ← sum_add_distrib]
  --> ⊢ ∑ c, ∑ d, ψ (tc c d) (tc c (d + 1)) = ∑ x, (∑ i, ψ (x + tu m !i) ((x + tu m !i) + tu m i) + ∑ i, ψ x (x + tu m i))
  refine sum_congr rfl fun ⟨k, l⟩ _ => ?_
  --> x✝¹ : Tor m;  k l : Rg m;  x✝ : (k, l) ∈ univ
  --> ⊢ ∑ d, ψ (tc (k, l) d) (tc (k, l) (d + 1)) = ∑ i, ψ ((k, l) + tu m !i) (((k, l) + tu m !i) + tu m i) + ∑ i, ψ (k, l) ((k, l) + tu m i)
  simp [Fin.sum_univ_four, tc, tu, elo, ehi]; split_ifs <;> simp only [h] <;> ring
lemma sum_tc (φ : Tor m → ℝ) : ∑ c, ∑ d, φ (tc c d) = 4 * ∑ v, φ v := by
  have := sum_tc2 (fun a b => φ a + φ b) fun _ _ => add_comm ..
  --> this : ∑ c, ∑ d, (φ (tc c d) + φ (tc c (d + 1))) = 2 * ∑ v, ∑ i, (φ v + φ (v + tu m i))
  have e (t) : ∑ v, φ (v + t) = ∑ v, φ v := Equiv.sum_comp (Equiv.addRight _) φ
  simp [Fin.sum_univ_four, sum_add_distrib, e, ← mul_sum] at this ⊢; /-> this : ∑ x, φ (tc x 0) + ∑ x, φ (tc x 1) + ∑ x, φ (tc x 2) + ∑ x, φ (tc x 3) + (∑ x, φ (tc x 1) + ∑ x, φ (tc x 2) + ∑ x, φ (tc x 3) + ∑ x, φ (tc x 0)) = 2 * (2 * ∑ i, φ i + (∑ i, φ i + ∑ i, φ i))  ⊢ ∑ x, φ (tc x 0) + ∑ x, φ (tc x 1) + ∑ x, φ (tc x 2) + ∑ x, φ (tc x 3) = 4 * ∑ v, φ v -/ linarith

def pw (c : Fin 4 → Bool) : ℝ := Real.exp (-(∑ d, bd (c d ^^ c (d + 1))) / 2)
lemma prod_pw (a : Tor m → Bool) : ∏ c, pw (fun d => a (tc c d)) = Real.exp (-Unif.le (tu m) a) := by
  simp only [pw, ← Real.exp_sum, ← sum_div, sum_neg_distrib, sum_tc2 (fun v w => bd (a v ^^ a w)) (by simp [Bool.xor_comm]), Unif.le]
  --> ⊢ Real.exp (-(2 * ∑ v, ∑ i, bd (a v ^^ a (v + tu m i))) / 2) = Real.exp (-∑ v, ∑ i, bd (a v ^^ a (v + tu m i)))
  ring_nf

lemma nxt_bij : Function.Bijective (nxt (M := M)) := Finite.injective_iff_bijective.1 fun a b => by grind [nxt]
def rW (M : ℕ) (J : Bool) (w m : ℕ) := Wt (tu m) (nxt (M := M)) (fun z => (0, (ring M J w).tw z)) univ
lemma rW_eq : ∃ C, 0 < C ∧ ∀ η, Real.exp (-(∑ z, Unif.le (tu m) (η z) + ∑ v, (rm M J w).V fun z => η z v)) = C * rW M J w m η := by
  refine ⟨Real.exp (∑ v : Tor m, ∑ z, bd ((ring M J w).tw z)), by positivity, fun η => ?_⟩
  --> η : Fin M → Tor m → Bool  ⊢ … = Real.exp (∑ v, ∑ z, bd ((ring M J w).tw z)) * rW M J w m η
  simp only [rW, Wt, Vk, zero_add, pow_one, VM, Matrix.of_apply, le_fl, ← Real.exp_sum, ← Real.exp_add, sum_neg_distrib, sum_add_distrib,
    ← sum_div, nxt_bij.sum_comp fun z => Unif.le (tu m) (η z), ve, fl, Lay.md_V, Lay.vb, sum_sub_distrib, Bool.xor_assoc, ring_nx]
  --> ⊢ Real.exp (-(∑ z, le (tu m) (η z) + (∑ x, ∑ x_1, bd (η x_1 x ^^ (η (nxt x_1) x ^^ (ring M J w).tw x_1)) - ∑ x, ∑ x, bd ((ring M J w).tw x)))) = Real.exp (∑ v, ∑ x, bd ((ring M J w).tw x) + -((∑ i, le (tu m) (η i)) / 2 + (∑ z, le (tu m) (η z)) / 2 + ∑ x, ∑ v, bd (η x v ^^ (η (nxt x) v ^^ (ring M J w).tw x))))
  rw [sum_comm]; /-> ⊢ Real.exp (-(∑ z, le (tu m) (η z) + (∑ y, ∑ x, bd (η y x ^^ (η (nxt y) x ^^ (ring M J w).tw y)) - ∑ x, ∑ x, bd ((ring M J w).tw x)))) = … -/ ring_nf

lemma tor_layers : ∃ C, 0 < C ∧ ∀ g : _ → ℝ, tor (fun c => (rm M J w).base c * g c) m =
    C * ∑ η, ind (∀ z : Fin M, z.1 = w → ∀ v, η z v = false) * (∏ c, g fun d z => η z (tc c d)) * rW M J w m η := by
  obtain ⟨C, h0, h⟩ := rW_eq (M := M) (J := J) (w := w) (m := m)
  --> C : ℝ;  h0 : 0 < C
  --> h : ∀ (η : Fin M → Tor m → Bool), Real.exp (-(∑ z, le (tu m) (η z) + ∑ v, (rm M J w).V fun z => η z v)) = C * rW M J w m η
  refine ⟨C, h0, fun g => ?_⟩
  --> g : (Fin 4 → Fin M → Bool) → ℝ
  rw [mul_sum]
  --> ⊢ … = ∑ i, C * ((ind (∀ (z : Fin M), ↑z = w → ∀ (v : Tor m), i z v = false) * ∏ c, g fun d z => i z (tc c d)) * rW M J w m i)
  refine Fintype.sum_equiv (Equiv.piComm _) _ _ fun σ => ?_
  --> σ : Tor m → Fin M → Bool
  --> ⊢ (∏ c, (fun c => (rm M J w).base c * g c) fun d => σ (tc c d)) = C * ((ind (∀ (z : Fin M), ↑z = w → ∀ (v : Tor m), (Equiv.piComm fun a b => Bool) σ z v = false) * ∏ c, g fun d z => (Equiv.piComm fun a b => Bool) σ z (tc c d)) * rW M J w m ((Equiv.piComm fun a b => Bool) σ))
  rw [mul_left_comm, ← h, prod_mul_distrib, mul_right_comm]
  --> ⊢ ((∏ x, (rm M J w).base fun d => σ (tc x d)) * ∏ x, g fun d => σ (tc x d)) = … * Real.exp (-(∑ z, le (tu m) ((Equiv.piComm fun a b => Bool) σ z) + ∑ v, (rm M J w).V fun z => (Equiv.piComm fun a b => Bool) σ z v)) * …
  simp only [Model.base, prod_mul_distrib, prod_ind, ← Real.exp_sum]
  --> ⊢ (ind (∀ i ∈ univ, ∀ (d : Fin 4), (rm M J w).ok (σ (tc i d))) * Real.exp (∑ x, -(rm M J w).pe fun d => σ (tc x d)) * ∏ x, g fun d => σ (tc x d)) = …
  congr 3
  --> ⊢ … = ∀ (z : Fin M), …
  · refine propext ⟨fun h z hz v => ?_, fun h c _ d z hz => h z hz _⟩
    --> h : ∀ i ∈ univ, ∀ (d : Fin 4), (rm M J w).ok (σ (tc i d));  z : Fin M;  hz : ↑z = w;  v : Tor m
    obtain ⟨d, hd⟩ : ∃ d, tc v d = v := by simp only [tc, elo, ehi]; /-> ⊢ ∃ d, ![(if ↑v.1 % 2 = 0 then v.1 + 1 else v.1, if ↑v.2 % 2 = 0 then v.2 + 1 else v.2), (if ↑v.1 % 2 = 0 then v.1 + 1 else v.1, if ↑v.2 % 2 = 0 then v.2 else v.2 + 1), (if ↑v.1 % 2 = 0 then v.1 else v.1 + 1, if ↑v.2 % 2 = 0 then v.2 else v.2 + 1), (if ↑v.1 % 2 = 0 then v.1 else v.1 + 1, if ↑v.2 % 2 = 0 then v.2 + 1 else v.2)] d = v -/ split_ifs <;> simp [Fin.exists_fin_succ]
    exact hd ▸ h v (mem_univ _) d z hz
  --> ⊢ (∑ x, -(rm M J w).pe fun d => σ (tc x d)) = -(∑ z, le (tu m) ((Equiv.piComm fun a b => Bool) σ z) + ∑ v, (rm M J w).V fun z => (Equiv.piComm fun a b => Bool) σ z v)
  · simp only [Model.pe, sum_neg_distrib, sum_add_distrib, ← sum_div, sum_tc fun v => (rm M J w).V (σ v),
      sum_tc2 (fun a b => (rm M J w).U (σ a) (σ b)) fun _ _ => Model.U_comm .., Unif.le]
    --> ⊢ -((4 * ∑ v, (rm M J w).V (σ v)) / 4 + (2 * ∑ v, ∑ i, (rm M J w).U (σ v) (σ (v + tu m i))) / 2) = -(∑ z, ∑ v, ∑ i, bd (… ^^ (Equiv.piComm fun a b => Bool) σ z (v + tu m i)) + ∑ v, (rm M J w).V fun z => (Equiv.piComm fun a b => Bool) σ z v)
    rw [sum_comm (s := (univ : Finset (Fin M)))]
    --> ⊢ … = -(∑ y, ∑ x, ∑ i, bd ((Equiv.piComm fun a b => Bool) σ x y ^^ (Equiv.piComm fun a b => Bool) σ x (y + tu m i)) + …)
    simp [sum_add_distrib, Function.swap]; /-> ⊢ -∑ x, ∑ z, bd (σ x z ^^ σ (x + tu m false) z) + -∑ x, ∑ z, bd (σ x z ^^ σ (x + tu m true) z) + -∑ x, ∑ z, (ring M J w).vb (σ x) z = -∑ x, ∑ z, (ring M J w).vb (fun z => σ x z) z + (-∑ x, ∑ x_1, bd (σ x x_1 ^^ σ (x + tu m false) x_1) + -∑ x, ∑ x_1, bd (σ x x_1 ^^ σ (x + tu m true) x_1)) -/ ring

def Run (c : Fin M → Bool) (r : Fin M × Fin M) : Prop :=
  r.1 < r.2 ∧ r.2.1 + 1 < M ∧ c r.1 = false ∧ c (nxt r.2) = false ∧ ∀ z, r.1 < z → z ≤ r.2 → c z = true
def ends (r : Fin M × Fin M) : Finset (Fin M) := {r.1, nxt r.1, r.2, nxt r.2}
lemma nxt_val {z : Fin M} (h : z.1 + 1 < M) : (nxt z).1 = z + 1 := if_neg h.ne
lemma Run.ends {c r} (h : Run (M := M) c r) : c r.1 = false ∧ c (nxt r.1) = true ∧ c r.2 = true ∧ c (nxt r.2) = false := by
  obtain ⟨h1, h2, h3, h4, h5⟩ := h
  --> h1 : r.1 < r.2;  h2 : ↑r.2 + 1 < M;  h3 : c r.1 = false;  h4 : c (nxt r.2) = false
  --> h5 : ∀ (z : Fin M), r.1 < z → z ≤ r.2 → c z = true
  have := nxt_val (z := r.1) (by omega)
  --> this : ↑(nxt r.1) = ↑r.1 + 1
  exact ⟨h3, h5 _ (by omega) (by omega), h5 _ h1 le_rfl, h4⟩

lemma run_gain (c₀ : Fin M → Bool) (Rn : Finset (Fin M × Fin M)) (h : ∀ r ∈ Rn, Run c₀ r) : ∃ X : Fin M → Bool,
    (∀ z, c₀ z = false → X z = false) ∧ ∀ c : Fin M → Bool, (∀ r ∈ Rn, ∀ z, z = r.1 ∨ z = r.2 → (c z ^^ c (nxt z)) = true) →
      (rm M J w).V c = (rm M J w).V (fun z => c z ^^ X z) + Rn.card * (12 / 5) := by
  induction Rn using Finset.induction with
  --> h : ∀ r ∈ ∅, Run c₀ r
  --> ⊢ ∃ X, … ∧ ∀ (c : Fin M → Bool), (∀ r ∈ ∅, …) → (rm M J w).V c = ((rm M J w).V fun z => c z ^^ X z) + ↑(#∅) * (12 / 5)
  | empty => exact ⟨fun _ => false, by simp⟩
  | insert r Rn hr ih =>
  --> r : Fin M × Fin M;  hr : r ∉ Rn
  --> ih : (∀ r ∈ Rn, Run c₀ r) → ∃ X, (∀ (z : Fin M), c₀ z = false → X z = false) ∧ ∀ (c : Fin M → Bool), (∀ r ∈ Rn, ∀ (z : Fin M), z = r.1 ∨ z = r.2 → (c z ^^ c (nxt z)) = true) → (rm M J w).V c = ((rm M J w).V fun z => c z ^^ X z) + ↑(#Rn) * (12 / 5)
  --> h : ∀ r_1 ∈ insert r Rn, Run c₀ r_1
  --> ⊢ ∃ X, … ∧ ∀ (c : Fin M → Bool), (∀ r_1 ∈ insert r Rn, ∀ (z : Fin M), z = r_1.1 ∨ z = r_1.2 → (c z ^^ c (nxt z)) = true) → (rm M J w).V c = ((rm M J w).V fun z => c z ^^ X z) + ↑(#(insert r Rn)) * (12 / 5)
  obtain ⟨h1, h2⟩ := (forall_mem_insert ..).1 h
  --> h1 : Run c₀ r;  h2 : ∀ x ∈ Rn, Run c₀ x
  obtain ⟨X, x1, x2⟩ := ih h2
  --> X : Fin M → Bool;  x1 : ∀ (z : Fin M), c₀ z = false → X z = false
  --> x2 : ∀ (c : Fin M → Bool), (∀ r ∈ Rn, ∀ (z : Fin M), z = r.1 ∨ z = r.2 → (c z ^^ c (nxt z)) = true) → (rm M J w).V c = ((rm M J w).V fun z => c z ^^ X z) + ↑(#Rn) * (12 / 5)
  clear ih h
  have ⟨a1, a2, a3, a4, a5⟩ := h1
  --> a1 : r.1 < r.2;  a2 : ↑r.2 + 1 < M;  a3 : c₀ r.1 = false;  a4 : c₀ (nxt r.2) = false
  --> a5 : ∀ (z : Fin M), r.1 < z → z ≤ r.2 → c₀ z = true
  let I (z) := decide (r.1 < z ∧ z ≤ r.2)
  have e (c : Fin M → Bool) (z) : ((c z ^^ I z) ^^ (c (nxt z) ^^ I (nxt z))) = ((c z ^^ c (nxt z)) ^^ decide (z = r.1 ∨ z = r.2)) := by
    have : (I z ^^ I (nxt z)) = decide (z = r.1 ∨ z = r.2) := by
      simp only [I, dxor, decide_eq_decide, nxt, Fin.lt_def, Fin.le_def]; /-> ⊢ ¬(↑r.1 < ↑z ∧ ↑z ≤ ↑r.2 ↔ (↑r.1 < if ↑z + 1 = M then 0 else ↑z + 1) ∧ (if ↑z + 1 = M then 0 else ↑z + 1) ≤ ↑r.2) ↔ z = r.1 ∨ z = r.2 -/ split_ifs <;> omega
    bdec this
  refine ⟨fun z => I z ^^ X z, fun z hz => by simpa [I, hz, x1 z hz] using a5 z, fun c hc => ?_⟩
  --> c : Fin M → Bool
  --> hc : ∀ r_1 ∈ insert r Rn, ∀ (z : Fin M), z = r_1.1 ∨ z = r_1.2 → (c z ^^ c (nxt z)) = true
  --> ⊢ (rm M J w).V c = ((rm M J w).V fun z => c z ^^ (fun z => I z ^^ X z) z) + ↑(#(insert r Rn)) * (12 / 5)
  obtain ⟨c1, c2⟩ := (forall_mem_insert ..).1 hc
  --> c1 : ∀ (z : Fin M), z = r.1 ∨ z = r.2 → (c z ^^ c (nxt z)) = true
  --> c2 : ∀ x ∈ Rn, ∀ (z : Fin M), z = x.1 ∨ z = x.2 → (c z ^^ c (nxt z)) = true
  have h3 := x2 (fun z => c z ^^ I z) fun s hs z hz => by
    --> s : Fin M × Fin M;  hs : s ∈ Rn;  z : Fin M;  hz : z = s.1 ∨ z = s.2
    --> ⊢ (c z ^^ I z ^^ (c (nxt z) ^^ I (nxt z))) = true
    have ⟨b1, b2, b3, b4, b5⟩ := h2 s hs
    --> b1 : s.1 < s.2;  b2 : ↑s.2 + 1 < M;  b3 : c₀ s.1 = false;  b4 : c₀ (nxt s.2) = false
    --> b5 : ∀ (z : Fin M), s.1 < z → z ≤ s.2 → c₀ z = true
    have := nxt_val a2; have := nxt_val b2
    --> this✝ : ↑(nxt r.2) = ↑r.2 + 1;  this : ↑(nxt s.2) = ↑s.2 + 1
    have := a5 s.1; have := a5 (nxt s.2); have := b5 r.1; have := b5 (nxt r.2)
    --> this✝² : r.1 < s.1 → s.1 ≤ r.2 → c₀ s.1 = true
    --> this✝¹ : r.1 < nxt s.2 → nxt s.2 ≤ r.2 → c₀ (nxt s.2) = true
    --> this✝ : s.1 < r.1 → r.1 ≤ s.2 → c₀ r.1 = true
    --> this : s.1 < nxt r.2 → nxt r.2 ≤ s.2 → c₀ (nxt r.2) = true
    have : ¬(r.1 = s.1 ∧ r.2 = s.2) := fun h => hr (Prod.ext h.1 h.2 ▸ hs)
    rw [e, c2 s hs z hz]
    --> ⊢ (true ^^ decide (z = r.1 ∨ z = r.2)) = true
    simp only [a3, a4, b3, b4, Bool.false_eq_true, imp_false] at *; simp; /-> a3 a4 b3 b4 : True;  this✝² : r.1 < s.1 → ¬s.1 ≤ r.2;  this✝¹ : r.1 < nxt s.2 → ¬nxt s.2 ≤ r.2;  this✝ : s.1 < r.1 → ¬r.1 ≤ s.2;  this : s.1 < nxt r.2 → ¬nxt r.2 ≤ s.2  ⊢ ¬z = r.1 ∧ ¬z = r.2 -/ omega
  --> h3 : ((rm M J w).V fun z => c z ^^ I z) = ((rm M J w).V fun z => c z ^^ I z ^^ X z) + ↑(#Rn) * (12 / 5)
  have h4 (z) : (ring M J w).vb c z = (ring M J w).vb (fun z => c z ^^ I z) z + if z ∈ ({r.1, r.2} : Finset _) then 6 / 5 else 0 := by
    simp only [Lay.vb, ring_nx, e, mem_insert, mem_singleton]
    --> ⊢ bd (c z ^^ c (nxt z) ^^ (ring M J w).tw z) - bd ((ring M J w).tw z) = bd (c z ^^ c (nxt z) ^^ decide (z = r.1 ∨ z = r.2) ^^ (ring M J w).tw z) - bd ((ring M J w).tw z) + if z = r.1 ∨ z = r.2 then 6 / 5 else 0
    split_ifs with hz
    --> hz : z = r.1 ∨ z = r.2
    --> ⊢ bd (c z ^^ c (nxt z) ^^ (ring M J w).tw z) - bd ((ring M J w).tw z) = bd (c z ^^ c (nxt z) ^^ decide (z = r.1 ∨ z = r.2) ^^ (ring M J w).tw z) - bd ((ring M J w).tw z) + 6 / 5
    · rw [c1 z hz]; /-> ⊢ bd (true ^^ (ring M J w).tw z) - bd ((ring M J w).tw z) = bd (true ^^ decide (z = r.1 ∨ z = r.2) ^^ (ring M J w).tw z) - bd ((ring M J w).tw z) + 6 / 5 -/ simp [hz, show z.1 + 1 ≠ M by omega]
    --> hz : ¬(z = r.1 ∨ z = r.2)
    --> ⊢ bd (c z ^^ c (nxt z) ^^ (ring M J w).tw z) - bd ((ring M J w).tw z) = bd (c z ^^ c (nxt z) ^^ decide (z = r.1 ∨ z = r.2) ^^ (ring M J w).tw z) - bd ((ring M J w).tw z) + 0
    · simp [hz]
  --> h4 : ∀ (z : Fin M), (ring M J w).vb c z = (ring M J w).vb (fun z => c z ^^ I z) z + if z ∈ {r.1, r.2} then 6 / 5 else 0
  simp only [Lay.md_V, Bool.xor_assoc] at h3
  --> h3 : ∑ z, (ring M J w).vb (fun z => c z ^^ I z) z = ∑ z, (ring M J w).vb (fun z => c z ^^ (I z ^^ X z)) z + ↑(#Rn) * (12 / 5)
  simp only [Lay.md_V, h4, sum_add_distrib, h3, Fintype.sum_ite_mem]
  --> ⊢ ∑ z, (ring M J w).vb (fun z => c z ^^ (I z ^^ X z)) z + ↑(#Rn) * (12 / 5) + ∑ i ∈ {r.1, r.2}, 6 / 5 = ∑ z, (ring M J w).vb (fun z => c z ^^ (I z ^^ X z)) z + ↑(#(insert r Rn)) * (12 / 5)
  simp [hr, a1.ne]; /-> ⊢ … + 2 * (6 / 5) = … + (↑(#Rn) + 1) * (12 / 5) -/ ring

def ein (e : Fin 4 × Bool) : Fin 4 := if e.2 then e.1 + 1 else e.1
def eout (e : Fin 4 × Bool) : Fin 4 := if e.2 then e.1 + 2 else e.1 + 3
def nun (c : Fin 4 → Bool) : ℕ := ∑ d, if c d ^^ c (d + 1) then 2 else 0
lemma plaq_sum (P Q : (Fin 4 → Bool) → Prop) [DecidablePred P] (h : ∀ c, Q c → P c) (q : ℚ) {ζ : ℝ} (hq : 0 ≤ (q : ℝ) ∧ q ≤ ζ)
    (key : ∑ c with P c, (3012 / 10000) ^ nun c ≤ q ^ 4) : ∑ c, (ind (Q c) * pw c) ^ 4 ≤ ζ ^ 4 := by
  have key := (Rat.cast_le (K := ℝ)).2 key
  --> key : ↑(∑ c with P c, (3012 / 10000) ^ nun c) ≤ ↑(q ^ 4)
  push_cast at key
  --> key : ∑ x with P x, (3012 / 10000) ^ nun x ≤ ↑q ^ 4
  refine le_trans ?_ (key.trans (pow_le_pow_left₀ hq.1 hq.2 _))
  --> ⊢ ∑ c, (ind (Q c) * pw c) ^ 4 ≤ ∑ x with P x, (3012 / 10000) ^ nun x
  rw [sum_filter]
  --> ⊢ ∑ c, (ind (Q c) * pw c) ^ 4 ≤ ∑ a, if P a then (3012 / 10000) ^ nun a else 0
  refine sum_le_sum fun c _ => ?_
  --> c : Fin 4 → Bool;  x✝ : c ∈ univ
  --> ⊢ (ind (Q c) * pw c) ^ 4 ≤ if P c then (3012 / 10000) ^ nun c else 0
  by_cases hc : Q c
  --> hc : Q c
  · rw [if_pos (h c hc), ind_pos hc, one_mul]
    --> ⊢ pw c ^ 4 ≤ (3012 / 10000) ^ nun c
    refine le_trans (le_of_eq ?_) (pow_le_pow_left₀ xx_pos.le (by linarith [xx_le]) _)
    --> ⊢ pw c ^ 4 = xx ^ nun c
    simp only [xx_pow, pw, ← Real.exp_nat_mul, nun, bd, ← sum_filter]; simp; /-> ⊢ 4 * (-(↑(#{x | ¬c x = c (x + 1)}) * (6 / 5)) / 2) = -(↑(#{x | ¬c x = c (x + 1)}) * 2 * (6 / 5)) -/ ring
  --> hc : ¬Q c
  · rw [ind_neg hc, zero_mul, zero_pow (by simp)]; /-> ⊢ 0 ≤ if P c then (3012 / 10000) ^ nun c else 0 -/ positivity

lemma layer_bnd (I : Finset (Fin M)) (Q : Fin M → (Fin 4 → Bool) → Prop) (ζ : Fin M → ℝ) (G : Fin 4 → ℝ)
    (hw : ∀ z : Fin M, z.1 = w → z ∈ I) (h0 : ∀ z, 0 ≤ ζ z) (hζ : ∀ z ∈ I, ∑ c, (ind (Q z c) * pw c) ^ 4 ≤ ζ z ^ 4)
    (hG : ∀ d, ∃ X, (rm M J w).ok X ∧ ∀ c : Fin M → Bool, (∀ z ∈ I, ∃ a, Q z a ∧ a d = c z) →
      (rm M J w).V c = (rm M J w).V (fun z => c z ^^ X z) + G d) :
    (rm M J w).Bnd (fun c => ind (∀ z ∈ I, Q z fun d => c d z)) ((∏ z ∈ I, ζ z) * Real.exp (-(∑ d, G d) / 4)) := by
  refine ⟨mul_nonneg (prod_nonneg fun z _ => h0 z) (by positivity), fun m => ?_⟩
  --> m : ℕ  ⊢ tor (fun c => (rm M J w).base c * … c) m ≤ … ^ vol m * tor (rm M J w).base m
  obtain ⟨C, c0, hC⟩ := tor_layers (M := M) (J := J) (w := w) (m := m)
  --> C : ℝ;  c0 : 0 < C
  --> hC : ∀ (g : (Fin 4 → Fin M → Bool) → ℝ), tor (fun c => (rm M J w).base c * g c) m = C * ∑ η, (ind (∀ (z : Fin M), ↑z = w → ∀ (v : Tor m), η z v = false) * ∏ c, g fun d z => η z (tc c d)) * rW M J w m η
  have e1 := hC fun _ => 1
  --> e1 : tor (fun c => (rm M J w).base c * 1) m = C * ∑ η, (ind (∀ (z : Fin M), ↑z = w → ∀ (v : Tor m), η z v = false) * ∏ c, 1) * rW M J w m η
  simp only [mul_one, prod_const_one] at e1
  --> e1 : tor (fun c => (rm M J w).base c) m = C * ∑ x, ind (∀ (z : Fin M), ↑z = w → ∀ (v : Tor m), x z v = false) * rW M J w m x
  rw [hC, e1, mul_left_comm, mul_pow, mul_assoc]
  --> ⊢ C * ∑ η, (ind (∀ (z : Fin M), ↑z = w → ∀ (v : Tor m), η z v = false) * ∏ c, ind (∀ z ∈ I, Q z fun d => (fun d z => η z (tc c d)) d z)) * rW M J w m η ≤ C * ((∏ z ∈ I, ζ z) ^ vol m * (Real.exp ((-∑ d, G d) / 4) ^ vol m * ∑ x, ind (∀ (z : Fin M), ↑z = w → ∀ (v : Tor m), x z v = false) * rW M J w m x))
  refine mul_le_mul_of_nonneg_left ?_ c0.le
  --> ⊢ … ≤ (∏ z ∈ I, ζ z) ^ vol m * …
  clear e1 hC
  set Z := ∑ η, ind (∀ z : Fin M, z.1 = w → ∀ v, η z v = false) * rW M J w m η
  --> ⊢ … ≤ (∏ z ∈ I, ζ z) ^ vol m * (Real.exp ((-∑ d, G d) / 4) ^ vol m * Z)
  have w0 (η) : 0 < rW M J w m η := Wt_pos ..
  have z0 : 0 < Z := sum_pos' (fun _ _ => mul_nonneg (ind_nonneg _) (w0 _).le) ⟨fun _ _ => false, by simp [w0]⟩
  have i0 (η) : 0 < ZI (rW M J w m) I η := sum_pos (fun _ _ => w0 _) ⟨η, by simp⟩
  have key (η : Fin M → Tor m → Bool) (h1 : ∀ z : Fin M, z.1 = w → ∀ v, η z v = false) (h2 : ∀ c, ∀ z ∈ I, Q z fun d => η z (tc c d)) :
      ZI (rW M J w m) I η ≤ Real.exp (-∑ z ∈ I, Unif.le (tu m) (η z)) * (Real.exp (-(∑ d, G d) / 4) ^ vol m * Z) := by
    have h3 (c d) : Real.log (ZI (rW M J w m) I fun z _ => η z (tc c d)) ≤ -(vol m * G d) + Real.log Z := by
      obtain ⟨X, x1, x2⟩ := hG d
      --> X : Fin M → Bool;  x1 : (rm M J w).ok X
      --> x2 : ∀ (c : Fin M → Bool), (∀ z ∈ I, ∃ a, Q z a ∧ a d = c z) → (rm M J w).V c = ((rm M J w).V fun z => c z ^^ X z) + G d
      obtain ⟨C, c0, hC⟩ := rW_eq (M := M) (J := J) (w := w) (m := m)
      --> c0✝ : 0 < C✝
      --> hC : ∀ (η : Fin M → Tor m → Bool), Real.exp (-(∑ z, le (tu m) (η z) + ∑ v, (rm M J w).V fun z => η z v)) = C * rW M J w m η
      rw [Real.log_le_iff_le_exp (i0 _), Real.exp_add, Real.exp_log z0, mul_sum]
      --> ⊢ … ≤ ∑ i, Real.exp (-(↑(vol m) * G d)) * (ind (∀ (z : Fin M), ↑z = w → ∀ (v : Tor m), i z v = false) * rW M J w m i)
      refine sum_inj_le (fun ξ z => fl (X z) (ξ z)) (fun _ _ => mul_nonneg (by positivity) (mul_nonneg (ind_nonneg _) (w0 _).le))
        (fun a _ b _ _ _ h => funext fun z => by simpa using congrArg (fl (X z)) (congrFun h z)) fun ξ hξ _ => ⟨mem_univ _, ?_⟩
      --> ξ : Fin M → Tor m → Bool;  hξ : ξ ∈ {ξ | ∀ z ∈ I, ξ z = (fun z x => η z (tc c d)) z}
      --> x✝ : rW M J w m ξ ≠ 0
      --> ⊢ rW M J w m ξ ≤ Real.exp (-(↑(vol m) * G d)) * (ind (∀ (z : Fin M), ↑z = w → ∀ (v : Tor m), (fun z => fl (X z) (ξ z)) z v = false) * rW M J w m fun z => fl (X z) (ξ z))
      simp only [mem_filter, mem_univ, true_and] at hξ
      --> hξ : ∀ z ∈ I, ξ z = fun x => η z (tc c d)
      rw [ind_pos fun z hz v => by simp [x1 z hz, hξ z (hw z hz), h1 z hz], one_mul, ← mul_le_mul_iff_right₀ c0, mul_left_comm, ← hC, ← hC]
      --> ⊢ Real.exp (-(∑ z, le (tu m) (ξ z) + ∑ v, (rm M J w).V fun z => ξ z v)) ≤ Real.exp (-(↑(vol m) * G d)) * Real.exp (-(∑ z, le (tu m) (fl (X z) (ξ z)) + ∑ v, (rm M J w).V fun z => fl (X z) (ξ z) v))
      simp only [fun v => x2 (fun z => ξ z v) fun z hz => ⟨_, h2 c z hz, by simp [hξ z hz]⟩, le_fl, ← Real.exp_add, Real.exp_le_exp, fl,
        sum_add_distrib, sum_const, card_univ, card_Tor, nsmul_eq_mul]
      --> ⊢ -(∑ z, le (tu m) (ξ z) + ((∑ x, (rm M J w).V fun z => ξ z x ^^ X z) + ↑(vol m) * G d)) ≤ -(↑(vol m) * G d) + -(∑ z, le (tu m) (ξ z) + ∑ x, (rm M J w).V fun z => ξ z x ^^ X z)
      linarith
    --> h3 : ∀ (c : Tor m) (d : Fin 4), Real.log (ZI (rW M J w m) I fun z x => η z (tc c d)) ≤ -(↑(vol m) * G d) + Real.log Z
    have h4 := sum_le_sum fun c (_ : c ∈ univ) => sum_le_sum fun d (_ : d ∈ univ) => h3 c d
    --> h4 : ∑ i, ∑ i_1, Real.log (ZI (rW M J w m) I fun z x => η z (tc i i_1)) ≤ ∑ i, ∑ i, (-(↑(vol m) * G i) + Real.log Z)
    rw [sum_tc fun v => Real.log (ZI (rW M J w m) I fun z _ => η z v), ← Real.log_prod fun _ _ => (i0 _).ne'] at h4
    --> h4 : 4 * Real.log (∏ i, ZI (rW M J w m) I fun z x => η z i) ≤ ∑ i, ∑ i, (-(↑(vol m) * G i) + Real.log Z)
    refine le_of_pow_le_pow_left₀ Fintype.card_ne_zero (by positivity) ((uniformize (tu m) (.ofBijective _ nxt_bij) _ I η).trans ?_)
    --> ⊢ (… ^ Fintype.card (Tor m) * ∏ v, ZI (Wt (tu m) (⇑(Equiv.ofBijective nxt ⋯)) (fun z => (0, (ring M J w).tw z)) univ) I fun z x => η z v) ≤ (Real.exp (-∑ z ∈ I, le (tu m) (η z)) * …) ^ Fintype.card (Tor m)
    rw [mul_pow]
    --> ⊢ … ≤ … ^ Fintype.card (Tor m) * … ^ Fintype.card (Tor m)
    refine mul_le_mul_of_nonneg_left ((Real.log_le_log_iff (prod_pos fun v _ => i0 fun z _ => η z v) (by positivity)).1 ?_) (by positivity)
    --> ⊢ Real.log (∏ i, ZI (rW M J w m) I fun z x => η z i) ≤ Real.log (… ^ Fintype.card (Tor m))
    rw [Real.log_pow, Real.log_mul (by positivity) z0.ne', Real.log_pow, Real.log_exp, card_Tor]
    --> ⊢ Real.log (∏ i, ZI (rW M J w m) I fun z x => η z i) ≤ ↑(vol m) * (↑(vol m) * ((-∑ d, G d) / 4) + Real.log Z)
    simp only [sum_add_distrib, sum_const, card_univ, card_Tor, nsmul_eq_mul, sum_neg_distrib, ← mul_sum, Fintype.card_fin] at h4
    --> h4 : … ≤ ↑(vol m) * -(↑(vol m) * ∑ i, G i) + ↑(vol m) * (↑4 * Real.log Z)
    push_cast at h4; /-> h4 : … ≤ ↑(vol m) * -(↑(vol m) * ∑ i, G i) + ↑(vol m) * (4 * Real.log Z) -/ linarith
  let T (z) : Finset (Tor m → Bool) := if z ∈ I then univ else {fun _ => false}
  let f (z) (a : Tor m → Bool) := if z ∈ I then ∏ c, ind (Q z fun d => a (tc c d)) * pw fun d => a (tc c d) else 1
  have f0 (z a) : 0 ≤ f z a := ite_nonneg (prod_nonneg fun _ _ => mul_nonneg (by simp) (Real.exp_pos _).le) zero_le_one
  have h1 : ∏ z, ∑ a ∈ T z, f z a ≤ (∏ z ∈ I, ζ z) ^ vol m := by
    rw [← prod_pow, ← Fintype.prod_ite_mem I]
    --> ⊢ ∏ z, ∑ a ∈ T z, f z a ≤ ∏ i, if i ∈ I then ζ i ^ vol m else 1
    refine prod_le_prod (fun _ _ => sum_nonneg fun _ _ => f0 ..) fun z _ => ?_
    --> z : Fin M;  x✝ : z ∈ univ  ⊢ ∑ a ∈ T z, f z a ≤ if z ∈ I then ζ z ^ vol m else 1
    simp only [T, f]; split_ifs with h
    --> h : z ∈ I  ⊢ (∑ x, ∏ c, ind (Q z fun d => x (tc c d)) * pw fun d => x (tc c d)) ≤ ζ z ^ vol m
    exacts [tor_le _ m (hζ z h), by simp]
  refine le_trans ?_ (mul_le_mul_of_nonneg_right h1 (by positivity))
  --> ⊢ … ≤ (∏ z, ∑ a ∈ T z, f z a) * …
  rw [prod_univ_sum, sum_mul, ← sum_fiberwise_of_maps_to (t := Fintype.piFinset T) (g := fun η z => if z ∈ I then η z else fun _ => false)
    (fun _ _ => Fintype.mem_piFinset.2 fun z => by by_cases h : z ∈ I <;> simp [T, h])]
  --> ⊢ ∑ j ∈ Fintype.piFinset T, ∑ i with (fun z => if z ∈ I then i z else fun x => false) = j, (ind (∀ (z : Fin M), ↑z = w → ∀ (v : Tor m), i z v = false) * ∏ c, ind (∀ z ∈ I, Q z fun d => (fun d z => i z (tc c d)) d z)) * rW M J w m i ≤ ∑ i ∈ Fintype.piFinset T, (∏ i_1, f i_1 (i i_1)) * …
  refine sum_le_sum fun η _ => ?_
  --> η : Fin M → Tor m → Bool;  x✝ : η ∈ Fintype.piFinset T  ⊢ ∑ i with … = η, … ≤ (∏ i, f i (η i)) * …
  simp only [prod_ind, ← ind_and, mem_univ, forall_const]
  --> ⊢ ∑ x with (fun z => if z ∈ I then x z else fun x => false) = η, ind ((∀ (z : Fin M), ↑z = w → ∀ (v : Tor m), x z v = false) ∧ ∀ (i : Tor m), ∀ z ∈ I, Q z fun d => x z (tc i d)) * rW M J w m x ≤ …
  trans ind ((∀ z : Fin M, z.1 = w → ∀ v, η z v = false) ∧ ∀ c, ∀ z ∈ I, Q z fun d => η z (tc c d)) * ZI (rW M J w m) I η
  --> ⊢ … ≤ ind ((∀ (z : Fin M), ↑z = w → ∀ (v : Tor m), η z v = false) ∧ ∀ (c : Tor m), ∀ z ∈ I, Q z fun d => η z (tc c d)) * ZI (rW M J w m) I η
  · rw [ZI, mul_sum]
    --> ⊢ … ≤ ∑ i with ∀ z ∈ I, i z = η z, … * rW M J w m i
    refine sum_inj_le id (fun _ _ => mul_nonneg (ind_nonneg _) (w0 _).le) (fun _ _ _ _ _ _ h => h) fun ξ h _ => ?_
    --> ξ : Fin M → Tor m → Bool;  h : ξ ∈ {i | (fun z => if z ∈ I then i z else fun x => false) = η}
    --> x✝ : ind ((∀ (z : Fin M), ↑z = w → ∀ (v : Tor m), ξ z v = false) ∧ ∀ (i : Tor m), ∀ z ∈ I, Q z fun d => ξ z (tc i d)) * rW M J w m ξ ≠ 0
    --> ⊢ id ξ ∈ {ξ | ∀ z ∈ I, ξ z = η z} ∧ ind ((∀ (z : Fin M), ↑z = w → ∀ (v : Tor m), ξ z v = false) ∧ ∀ (i : Tor m), ∀ z ∈ I, Q z fun d => ξ z (tc i d)) * rW M J w m ξ ≤ … * rW M J w m (id ξ)
    obtain rfl := (mem_filter.1 h).2
    --> x✝ : (fun z => if z ∈ I then ξ z else fun x => false) ∈ Fintype.piFinset T
    --> h : ξ ∈ {i | (fun z => if z ∈ I then i z else fun x => false) = fun z => if z ∈ I then ξ z else fun x => false}
    --> ⊢ id ξ ∈ {ξ_1 | ∀ z ∈ I, ξ_1 z = (fun z => if z ∈ I then ξ z else fun x => false) z} ∧ … ≤ ind ((∀ (z : Fin M), ↑z = w → ∀ (v : Tor m), (fun z => if z ∈ I then ξ z else fun x => false) z v = false) ∧ ∀ (c : Tor m), ∀ z ∈ I, Q z fun d => (fun z => if z ∈ I then ξ z else fun x => false) z (tc c d)) * rW M J w m (id ξ)
    simp +contextual [hw]
  --> ⊢ ind ((∀ (z : Fin M), ↑z = w → ∀ (v : Tor m), η z v = false) ∧ ∀ (c : Tor m), ∀ z ∈ I, Q z fun d => η z (tc c d)) * ZI (rW M J w m) I η ≤ …
  rw [ind]; split_ifs with h
  --> h : (∀ (z : Fin M), ↑z = w → ∀ (v : Tor m), η z v = false) ∧ ∀ (c : Tor m), ∀ z ∈ I, Q z fun d => η z (tc c d)
  --> ⊢ 1 * ZI (rW M J w m) I η ≤ (∏ i, f i (η i)) * (Real.exp ((-∑ d, G d) / 4) ^ vol m * Z)
  · simp only [f, Fintype.prod_ite_mem, prod_mul_distrib, prod_ind, prod_pw, ← Real.exp_sum]
    --> ⊢ 1 * ZI (rW M J w m) I η ≤ ind (∀ i ∈ I, ∀ i_1 ∈ univ, Q i fun d => η i (tc i_1 d)) * Real.exp (∑ x ∈ I, -le (tu m) (η x)) * …
    rw [ind_pos fun z hz c _ => h.2 c z hz]
    --> ⊢ 1 * ZI (rW M J w m) I η ≤ 1 * Real.exp (∑ x ∈ I, -le (tu m) (η x)) * (Real.exp ((-∑ d, G d) / 4) ^ vol m * Z)
    simpa using key η h.1 h.2
  --> h : ¬((∀ (z : Fin M), ↑z = w → ∀ (v : Tor m), η z v = false) ∧ ∀ (c : Tor m), ∀ z ∈ I, Q z fun d => η z (tc c d))
  --> ⊢ 0 * ZI (rW M J w m) I η ≤ (∏ i, f i (η i)) * (Real.exp ((-∑ d, G d) / 4) ^ vol m * Z)
  · rw [zero_mul]; /-> ⊢ 0 ≤ (∏ i, f i (η i)) * (Real.exp ((-∑ d, G d) / 4) ^ vol m * Z) -/ exact mul_nonneg (prod_nonneg fun _ _ => f0 ..) (by positivity)

lemma plaq_bnd (Ed : Fin M → Finset (Fin 4 × Bool)) (Rn : Fin 4 → Finset (Fin M × Fin M)) (c₀ : Fin 4 → Fin M → Bool)
    (h0 : ∀ d, (rm M J w).ok (c₀ d)) (h : ∀ d, ∀ r ∈ Rn d, Run (c₀ d) r) :
    (rm M J w).Bnd (fun c => ind (∀ z, (∀ e ∈ Ed z, c (ein e) z = true ∧ c (eout e) z = false) ∧ ∀ d, ∀ r ∈ Rn d, z ∈ ends r → c d z = c₀ d z))
      (0.5494 ^ (∑ z, (Ed z).card) * 0.5762 ^ ∑ d, (Rn d).card) := by
  let Pl := univ.biUnion fun d => (Rn d).biUnion ends
  have ⟨a0, a1⟩ := layer_bnd (J := J) (w := w) {z | z.1 = w ∨ Ed z ≠ ∅ ∨ z ∈ Pl}
    (fun z c => ((∀ e ∈ Ed z, c (ein e) = true ∧ c (eout e) = false) ∧ ∀ d, ∀ r ∈ Rn d, z ∈ ends r → c d = c₀ d z) ∧ (z.1 = w → c = fun _ => false))
    (fun z => 0.5494 ^ (Ed z).card * if z ∈ Pl then 1.0122 else 1) (fun d => (Rn d).card * (12 / 5)) (by simp +contextual) (fun _ => by positivity) ?_ ?_
  --> a0 : 0 ≤ (∏ z with ↑z = w ∨ Ed z ≠ ∅ ∨ z ∈ Pl, 0.5494 ^ #(Ed z) * if z ∈ Pl then 1.0122 else 1) * Real.exp ((-∑ d, ↑(#(Rn d)) * (12 / 5)) / 4)
  · refine ⟨by positivity, fun m => le_trans (le_of_eq ?_) ((a1 m).trans (mul_le_mul_of_nonneg_right (pow_le_pow_left₀ a0 ?_ _)
      (zero_le_one.trans (Model.one_le_tor ..))))⟩ <;> clear a0 a1
    --> m : ℕ
    --> ⊢ tor (fun c => (rm M J w).base c * … c) m = tor (fun c => (rm M J w).base c * (fun c => ind (∀ z ∈ {z | ↑z = w ∨ Ed z ≠ ∅ ∨ z ∈ Pl}, ((∀ e ∈ Ed z, (fun d => c d z) (ein e) = true ∧ (fun d => c d z) (eout e) = false) ∧ ∀ (d : Fin 4), ∀ r ∈ Rn d, z ∈ ends r → (fun d => c d z) d = c₀ d z) ∧ (↑z = w → (fun d => c d z) = fun x => false))) c) m
    · congr 1; ext c
      --> c : Fin 4 → Fin M → Bool  ⊢ (long)
      by_cases hc : ∀ d, (rm M J w).ok (c d)
      --> hc : ∀ (d : Fin 4), (rm M J w).ok (c d)  ⊢ (long)
      · refine congrArg (_ * ind ·) <| propext ⟨fun h z _ => ⟨h z, fun hz => funext fun d => hc d z hz⟩, fun h z => ⟨fun e he => (h z ?_).1.1 e he, fun d r hr hz => (h z ?_).1.2 d r hr hz⟩⟩
        --> h : ∀ z ∈ {z | ↑z = w ∨ Ed z ≠ ∅ ∨ z ∈ Pl}, ((∀ e ∈ Ed z, (fun d => c d z) (ein e) = true ∧ (fun d => c d z) (eout e) = false) ∧ ∀ (d : Fin 4), ∀ r ∈ Rn d, z ∈ ends r → (fun d => c d z) d = c₀ d z) ∧ (↑z = w → (fun d => c d z) = fun x => false)
        --> z : Fin M;  e : Fin 4 × Bool;  he : e ∈ Ed z  ⊢ z ∈ {z | ↑z = w ∨ Ed z ≠ ∅ ∨ z ∈ Pl}
        · simp [ne_empty_of_mem he]
        --> h : ∀ z ∈ {z | ↑z = w ∨ Ed z ≠ ∅ ∨ z ∈ Pl}, ((∀ e ∈ Ed z, (fun d => c d z) (ein e) = true ∧ (fun d => c d z) (eout e) = false) ∧ ∀ (d : Fin 4), ∀ r ∈ Rn d, z ∈ ends r → (fun d => c d z) d = c₀ d z) ∧ (↑z = w → (fun d => c d z) = fun x => false)
        --> z : Fin M;  d : Fin 4;  r : Fin M × Fin M;  hr : r ∈ Rn d;  hz : z ∈ ends r
        --> ⊢ z ∈ {z | ↑z = w ∨ Ed z ≠ ∅ ∨ z ∈ Pl}
        · simp [show z ∈ Pl from mem_biUnion.2 ⟨d, mem_univ _, mem_biUnion.2 ⟨r, hr, hz⟩⟩]
      --> hc : ¬∀ (d : Fin 4), (rm M J w).ok (c d)  ⊢ (long)
      · simp only [Model.base, ind_neg hc, zero_mul]
    --> m : ℕ
    --> ⊢ (∏ z with ↑z = w ∨ Ed z ≠ ∅ ∨ z ∈ Pl, 0.5494 ^ #(Ed z) * if z ∈ Pl then 1.0122 else 1) * Real.exp ((-∑ d, ↑(#(Rn d)) * (12 / 5)) / 4) ≤ (0.5494 ^ ∑ z, #(Ed z)) * 0.5762 ^ ∑ d, #(Rn d)
    · have h1 : Pl.card ≤ 4 * ∑ d, (Rn d).card := by
        rw [mul_comm, sum_mul]
        --> ⊢ #Pl ≤ ∑ i, #(Rn i) * 4
        exact card_biUnion_le.trans (sum_le_sum fun _ _ => card_biUnion_le_card_mul _ _ _ fun _ _ => card_le_four)
      have h2 : Real.exp (-(3 / 5)) ≤ 0.54882 := le_of_pow_le_pow_left₀ two_ne_zero (by norm_num) (by
        --> ⊢ Real.exp (-(3 / 5)) ^ 2 ≤ 0.54882 ^ 2
        have := xx_le; rw [← Real.exp_nat_mul]; norm_num [xx] at this ⊢; /-> this : Real.exp (-(6 / 5)) ≤ 753 / 2500  ⊢ Real.exp (-(6 / 5)) ≤ 753008481 / 2500000000 -/ linarith)
      rw [prod_filter_of_ne (fun z _ => by contrapose!; simp +contextual), prod_mul_distrib, prod_pow_eq_pow_sum, Fintype.prod_ite_mem,
        prod_const, ← sum_mul, ← Nat.cast_sum, mul_assoc]
      --> ⊢ (0.5494 ^ ∑ i, #(Ed i)) * (1.0122 ^ #Pl * Real.exp (-(↑(∑ x, #(Rn x)) * (12 / 5)) / 4)) ≤ …
      generalize ∑ d, (Rn d).card = n at *
      --> n : ℕ;  h1 : #Pl ≤ 4 * n
      --> ⊢ (0.5494 ^ ∑ i, #(Ed i)) * (1.0122 ^ #Pl * Real.exp (-(↑n * (12 / 5)) / 4)) ≤ (0.5494 ^ ∑ z, #(Ed z)) * 0.5762 ^ n
      gcongr
      --> ⊢ 1.0122 ^ #Pl * Real.exp (-(↑n * (12 / 5)) / 4) ≤ 0.5762 ^ n
      grw [pow_le_pow_right₀ (by norm_num) h1, pow_mul, show -((n : ℝ) * (12 / 5)) / 4 = n * -(3 / 5) by ring, Real.exp_nat_mul, h2, ← mul_pow]
      --> ⊢ (1.0122 ^ 4 * 0.54882) ^ n ≤ 0.5762 ^ n
      gcongr; /-> ⊢ 1.0122 ^ 4 * 0.54882 ≤ 0.5762 -/ norm_num
  --> ⊢ ∀ z ∈ {z | ↑z = w ∨ Ed z ≠ ∅ ∨ z ∈ Pl}, ∑ c, (ind (((∀ e ∈ Ed z, c (ein e) = true ∧ c (eout e) = false) ∧ ∀ (d : Fin 4), ∀ r ∈ Rn d, z ∈ ends r → c d = c₀ d z) ∧ (↑z = w → c = fun x => false)) * pw c) ^ 4 ≤ (0.5494 ^ #(Ed z) * if z ∈ Pl then 1.0122 else 1) ^ 4
  · intro z hz
    --> z : Fin M;  hz : z ∈ {z | ↑z = w ∨ Ed z ≠ ∅ ∨ z ∈ Pl}
    by_cases h1 : Ed z = ∅ ∧ z ∉ Pl
    --> h1 : Ed z = ∅ ∧ z ∉ Pl
    · have : z.1 = w := by simpa [h1] using hz
      rw [Fintype.sum_eq_single (fun _ => false) fun c hc => by simp [this, hc]]
      --> ⊢ (ind (((∀ e ∈ Ed z, (fun x => false) (ein e) = true ∧ (fun x => false) (eout e) = false) ∧ ∀ (d : Fin 4), ∀ r ∈ Rn d, z ∈ ends r → (fun x => false) d = c₀ d z) ∧ (↑z = w → (fun x => false) = fun x => false)) * pw fun x => false) ^ 4 ≤ …
      simpa [h1, pw] using pow_le_one₀ (ind_nonneg _) (ind_le_one _)
    --> h1 : ¬(Ed z = ∅ ∧ z ∉ Pl)
    by_cases h2 : Ed z = ∅
    --> h2 : Ed z = ∅
    · have h3 : z ∈ Pl := by tauto
      obtain ⟨d, -, h⟩ := mem_biUnion.1 h3
      --> d : Fin 4;  h : z ∈ (Rn d).biUnion ends
      obtain ⟨r, a, b⟩ := mem_biUnion.1 h
      --> r : Fin M × Fin M;  a : r ∈ Rn d;  b : z ∈ ends r
      refine plaq_sum (· d = c₀ d z) _ (fun c h => h.1.2 d r a b) (10122 / 10000) (by norm_num [h2, h3]) ?_
      --> ⊢ ∑ c with c d = c₀ d z, (3012 / 10000) ^ nun c ≤ (10122 / 10000) ^ 4
      generalize c₀ d z = s; clear * -; revert d s; /-> ⊢ ∀ (d : Fin 4) (s : Bool), ∑ c with c d = s, (3012 / 10000) ^ nun c ≤ (10122 / 10000) ^ 4 -/ decide +kernel
    --> h2 : ¬Ed z = ∅
    · refine plaq_sum (fun c => ∀ e ∈ Ed z, c (ein e) = true ∧ c (eout e) = false) _ (fun c h => h.1.1) ((5494 / 10000) ^ (Ed z).card)
        (by split_ifs <;> norm_num <;> positivity) ?_
      --> ⊢ ∑ c with ∀ e ∈ Ed z, …, (3012 / 10000) ^ nun c ≤ ((5494 / 10000) ^ #(Ed z)) ^ 4
      generalize Ed z = s at h2; clear * - h2; revert s; /-> ⊢ ∀ (s : Finset (Fin 4 × Bool)), ¬s = ∅ → ∑ c with ∀ e ∈ s, …, (3012 / 10000) ^ nun c ≤ ((5494 / 10000) ^ #s) ^ 4 -/ decide +kernel
  --> ⊢ ∀ (d : Fin 4), ∃ X, (rm M J w).ok X ∧ ∀ (c : Fin M → Bool), (∀ z ∈ {z | ↑z = w ∨ Ed z ≠ ∅ ∨ z ∈ Pl}, ∃ a, (((∀ e ∈ Ed z, a (ein e) = true ∧ a (eout e) = false) ∧ ∀ (d : Fin 4), ∀ r ∈ Rn d, z ∈ ends r → a d = c₀ d z) ∧ (↑z = w → a = fun x => false)) ∧ a d = c z) → (rm M J w).V c = ((rm M J w).V fun z => c z ^^ X z) + ↑(#(Rn d)) * (12 / 5)
  · intro d
    --> d : Fin 4
    obtain ⟨X, x1, x2⟩ := run_gain (J := J) (w := w) _ _ (h d)
    --> X : Fin M → Bool;  x1 : ∀ (z : Fin M), c₀ d z = false → X z = false
    --> x2 : ∀ (c : Fin M → Bool), (∀ r ∈ Rn d, ∀ (z : Fin M), z = r.1 ∨ z = r.2 → (c z ^^ c (nxt z)) = true) → (rm M J w).V c = ((rm M J w).V fun z => c z ^^ X z) + ↑(#(Rn d)) * (12 / 5)
    refine ⟨X, fun z hz => x1 z (h0 d z hz), fun c hc => x2 c fun r hr z hz => ?_⟩
    --> c : Fin M → Bool
    --> hc : ∀ z ∈ {z | ↑z = w ∨ Ed z ≠ ∅ ∨ z ∈ Pl}, ∃ a, (((∀ e ∈ Ed z, a (ein e) = true ∧ a (eout e) = false) ∧ ∀ (d : Fin 4), ∀ r ∈ Rn d, z ∈ ends r → a d = c₀ d z) ∧ (↑z = w → a = fun x => false)) ∧ a d = c z
    --> r : Fin M × Fin M;  hr : r ∈ Rn d;  z : Fin M;  hz : z = r.1 ∨ z = r.2  ⊢ (c z ^^ c (nxt z)) = true
    have e (z) (hz : z ∈ ends r) : c z = c₀ d z := by
      obtain ⟨a, h1, h2⟩ := hc z (by simp [show z ∈ Pl from mem_biUnion.2 ⟨d, mem_univ _, mem_biUnion.2 ⟨r, hr, hz⟩⟩])
      --> a : Fin 4 → Bool
      --> h1 : ((∀ e ∈ Ed z, a (ein e) = true ∧ a (eout e) = false) ∧ ∀ (d : Fin 4), ∀ r ∈ Rn d, z ∈ ends r → a d = c₀ d z) ∧ (↑z = w → a = fun x => false)
      --> h2 : a d = c z
      exact h2 ▸ h1.1.2 d r hr hz
    simp only [ends, forall_mem_insert, mem_singleton, forall_eq] at e
    --> e : c r.1 = c₀ d r.1 ∧ c (nxt r.1) = c₀ d (nxt r.1) ∧ c r.2 = c₀ d r.2 ∧ c (nxt r.2) = c₀ d (nxt r.2)
    obtain rfl | rfl := hz <;> simp [e, (h d r hr).ends]

abbrev Mark (M : ℕ) := Pt × (Fin M × Fin 4 ⊕ Fin M × Fin M)
def Holds (σ : Cf M) (μ : Mark M) : Prop := μ.2.elim (fun e => σ μ.1 e.1 = true ∧ σ (μ.1 + dv e.2) e.1 = false) (Run (σ μ.1))
def mwt (μ : Mark M) : ℝ := μ.2.elim (fun _ => 0.30185) fun _ => 0.1103
lemma mwt_pos (μ : Mark M) : 0 < mwt μ := by obtain ⟨_, _ | _⟩ := μ <;> norm_num [mwt]

theorem marks_le (K : Finset (Mark M)) (b : ℕ → ℝ) (hb : ∀ t : ℕ, (rm M J w).κ ^ (L + 1) ≤ b t ∨ (rm M J w).lam L ≤ b t ∧
    (∀ p r, (p, .inr r) ∉ K) ∧ ∀ i z e, (((t : ℤ), i) - cor (ein e), .inl (z, e.1)) ∉ K) :
    (rm M J w).Zf N L (fun σ => ind (∀ μ ∈ K, Holds σ μ)) ≤ (∏ μ ∈ K, mwt μ) * ∏ t ∈ range (N + 1), b t := by
  have b0 : 0 ≤ ∏ t ∈ range (N + 1), b t := prod_nonneg fun t _ =>
    (Model.lam_pos _ L).le.trans ((hb t).elim (Model.lam_le ..).trans (·.1))
  by_cases h : ∃ σ ∈ (rm M J w).Conf N L, ∀ μ ∈ K, Holds σ μ
  swap
  --> h : ¬∃ σ ∈ (rm M J w).Conf N L, ∀ μ ∈ K, Holds σ μ
  · rw [Model.Zf_congr _ fun σ a => ind_neg fun b => h ⟨σ, a, b⟩, Model.Zf_const, zero_mul]
    --> ⊢ 0 ≤ (∏ μ ∈ K, mwt μ) * ∏ t ∈ range (N + 1), b t
    exact mul_nonneg (prod_nonneg fun _ _ => (mwt_pos _).le) b0
  --> h : ∃ σ ∈ (rm M J w).Conf N L, ∀ μ ∈ K, Holds σ μ
  obtain ⟨σ0, c0, g0⟩ := h
  --> σ0 : Pt → Fin M → Bool;  c0 : σ0 ∈ (rm M J w).Conf N L;  g0 : ∀ μ ∈ K, Holds σ0 μ
  have B (q : Pt) := plaq_bnd (J := J) (w := w) (fun z => {e | (q - cor (ein e), .inl (z, e.1)) ∈ K}) (fun d => {r | (q - cor d, .inr r) ∈ K})
    (crn σ0 q) (fun d => ((Model.mem_Conf _).1 c0).2 _) fun d r hr => g0 (q - cor d, .inr r) (mem_filter.1 hr).2
  --> B : ∀ (q : Pt), (rm M J w).Bnd (fun c => ind (∀ (z : Fin M), (∀ e ∈ {e | (q - cor (ein e), Sum.inl (z, e.1)) ∈ K}, c (ein e) z = true ∧ c (eout e) z = false) ∧ ∀ (d : Fin 4), ∀ r ∈ {r | (q - cor d, Sum.inr r) ∈ K}, z ∈ ends r → c d z = crn σ0 q d z)) ((0.5494 ^ ∑ z, #{e | (q - cor (ein e), Sum.inl (z, e.1)) ∈ K}) * 0.5762 ^ ∑ d, #{r | (q - cor d, Sum.inr r) ∈ K})
  refine le_trans (Model.Zf_mono _ fun σ _ => ?_) ((Model.chess _ B (b := b) fun t => (hb t).imp id fun h => ⟨h.1, by simp [h.2.1, h.2.2]⟩).trans
    (mul_le_mul_of_nonneg_right ?_ b0)) <;> clear B hb
  --> σ : Pt → Fin M → Bool;  x✝ : σ ∈ (rm M J w).Conf N L
  --> ⊢ ind (∀ μ ∈ K, Holds σ μ) ≤ ∏ q ∈ rect (N + 1) (L + 1), ind (∀ (z : Fin M), (∀ e ∈ {e | (q - cor (ein e), Sum.inl (z, e.1)) ∈ K}, crn σ q (ein e) z = true ∧ crn σ q (eout e) z = false) ∧ ∀ (d : Fin 4), ∀ r ∈ {r | (q - cor d, Sum.inr r) ∈ K}, z ∈ ends r → crn σ q d z = crn σ0 q d z)
  · rw [prod_ind]
    --> ⊢ ind (∀ μ ∈ K, Holds σ μ) ≤ ind (∀ i ∈ rect (N + 1) (L + 1), ∀ (z : Fin M), (∀ e ∈ {e | (i - cor (ein e), Sum.inl (z, e.1)) ∈ K}, crn σ i (ein e) z = true ∧ crn σ i (eout e) z = false) ∧ ∀ (d : Fin 4), ∀ r ∈ {r | (i - cor d, Sum.inr r) ∈ K}, z ∈ ends r → crn σ i d z = crn σ0 i d z)
    refine ind_mono fun h q _ z => ⟨fun e he => ?_, fun d r hr => ?_⟩
    --> h : ∀ μ ∈ K, Holds σ μ;  q : Pt;  x✝ : q ∈ rect (N + 1) (L + 1);  z : Fin M;  e : Fin 4 × Bool
    --> he : e ∈ {e | (q - cor (ein e), Sum.inl (z, e.1)) ∈ K}
    --> ⊢ crn σ q (ein e) z = true ∧ crn σ q (eout e) z = false
    · have : ∀ e, cor (eout e) = cor (ein e) - dv e.1 := by decide
      simpa [Holds, crn, this, sub_add] using h _ (mem_filter.1 he).2
    --> h : ∀ μ ∈ K, Holds σ μ;  q : Pt;  x✝ : q ∈ rect (N + 1) (L + 1);  z : Fin M;  d : Fin 4
    --> r : Fin M × Fin M;  hr : r ∈ {r | (q - cor d, Sum.inr r) ∈ K}
    --> ⊢ z ∈ ends r → crn σ q d z = crn σ0 q d z
    · have h1 := Run.ends (h _ (mem_filter.1 hr).2); have h2 := Run.ends (g0 _ (mem_filter.1 hr).2)
      --> h1 : σ (q - cor d, Sum.inr r).1 r.1 = false ∧ σ (q - cor d, Sum.inr r).1 (nxt r.1) = true ∧ σ (q - cor d, Sum.inr r).1 r.2 = true ∧ σ (q - cor d, Sum.inr r).1 (nxt r.2) = false
      --> h2 : σ0 (q - cor d, Sum.inr r).1 r.1 = false ∧ σ0 (q - cor d, Sum.inr r).1 (nxt r.1) = true ∧ σ0 (q - cor d, Sum.inr r).1 r.2 = true ∧ σ0 (q - cor d, Sum.inr r).1 (nxt r.2) = false
      revert z; /-> ⊢ ∀ z ∈ ends r, crn σ q d z = crn σ0 q d z -/ simp [ends, crn, h1, h2]
  --> ⊢ ∏ q ∈ rect (N + 1) (L + 1), (0.5494 ^ ∑ z, #{e | (q - cor (ein e), Sum.inl (z, e.1)) ∈ K}) * 0.5762 ^ ∑ d, #{r | (q - cor d, Sum.inr r) ∈ K} ≤ ∏ μ ∈ K, mwt μ
  have sub : K ⊆ rect N L ×ˢ univ := by
    rintro ⟨p, e | r⟩ h
    --> p : Pt;  e : Fin M × Fin 4;  h : (p, Sum.inl e) ∈ K  ⊢ (p, Sum.inl e) ∈ rect N L ×ˢ univ
    · simpa using ((Lay.mem_Conf _).1 c0 _ _ (g0 _ h).1).1
    --> p : Pt;  r : Fin M × Fin M;  h : (p, Sum.inr r) ∈ K  ⊢ (p, Sum.inr r) ∈ rect N L ×ˢ univ
    · simpa using ((Lay.mem_Conf _).1 c0 _ _ (Run.ends (g0 _ h)).2.1).1
  have e (d t) : ∑ q ∈ rect (N + 1) (L + 1), (if (q - cor d, t) ∈ K then 1 else 0) = ∑ p ∈ rect N L, if (p, t) ∈ K then 1 else 0 := by
    exact_mod_cast sum_shift (fun p => ((if (p, t) ∈ K then 1 else 0 : ℕ) : ℝ)) (cor d) fun p hp =>
      have := (mem_product.1 (sub (by simpa using hp))).1
      ⟨this, add_cor_mem this d⟩
  simp only [prod_mul_distrib, prod_pow_eq_pow_sum, card_filter, sum_comm (s := rect (N + 1) _), e]
  --> ⊢ ((0.5494 ^ ∑ x, ∑ x_1, ∑ p ∈ rect N L, if (p, Sum.inl (x, x_1.1)) ∈ K then 1 else 0) * 0.5762 ^ ∑ x, ∑ x, ∑ p ∈ rect N L, if (p, Sum.inr x) ∈ K then 1 else 0) ≤ ∏ μ ∈ K, mwt μ
  rw [← inter_eq_right.2 sub, ← prod_ite_mem, inter_eq_right.2 sub, prod_product_right]
  --> ⊢ … ≤ ∏ y, ∏ x ∈ rect N L, if (x, y) ∈ K then mwt (x, y) else 1
  simp only [← prod_filter, ← card_filter, prod_const, Fintype.prod_sum_type, Fintype.prod_prod_type, ← prod_pow_eq_pow_sum, mwt, Sum.elim_inl, Sum.elim_inr]
  --> ⊢ (∏ x, ∏ x_1, (0.5494 ^ #({x_2 ∈ rect N L | (x_2, Sum.inl (x, x_1)) ∈ K})) ^ #univ) * (∏ x, ∏ y, 0.5762 ^ #({i ∈ rect N L | (i, Sum.inr (x, y)) ∈ K})) ^ #univ ≤ (∏ x, ∏ y, 0.30185 ^ #({a ∈ rect N L | (a, Sum.inl (x, y)) ∈ K})) * ∏ x, ∏ y, 0.1103 ^ #({a ∈ rect N L | (a, Sum.inr (x, y)) ∈ K})
  gcongr (∏ _, ∏ _, ?_) * ?_
  --> x✝¹ : Fin M;  a✝¹ : x✝¹ ∈ univ;  x✝ : Fin 4;  a✝ : x✝ ∈ univ
  --> ⊢ (0.5494 ^ #({x ∈ rect N L | (x, Sum.inl (x✝¹, x✝)) ∈ K})) ^ #univ ≤ 0.30185 ^ #({a ∈ rect N L | (a, Sum.inl (x✝¹, x✝)) ∈ K})
  · rw [pow_right_comm]; gcongr; /-> ⊢ 0.5494 ^ #univ ≤ 0.30185 -/ norm_num
  --> ⊢ (∏ x, ∏ y, 0.5762 ^ #({i ∈ rect N L | (i, Sum.inr (x, y)) ∈ K})) ^ #univ ≤ ∏ x, ∏ y, 0.1103 ^ #({a ∈ rect N L | (a, Sum.inr (x, y)) ∈ K})
  · simp only [← prod_pow]; gcongr 2; rw [pow_right_comm]; gcongr; /-> x✝ : Fin M;  a✝¹ : x✝ ∈ univ;  x : Fin M;  a✝ : x ∈ univ  ⊢ 0.5762 ^ #univ ≤ 0.1103 -/ norm_num

end Ising
end
end

section -- T.Cyc

noncomputable section
namespace Ising
open Finset

lemma sum_surj_le {α β} [Nonempty β] {s : Finset α} {t : Finset β} {f : α → ℝ} {g : β → ℝ} (j : β → α)
    (hg : ∀ b ∈ t, 0 ≤ g b) (h : ∀ a ∈ s, f a ≠ 0 → ∃ b, j b = a ∧ b ∈ t ∧ f a ≤ g b) : ∑ a ∈ s, f a ≤ ∑ b ∈ t, g b := by
  choose! i h1 h2 using h
  --> i : α → β;  h1 : ∀ a ∈ s, f a ≠ 0 → j (i a) = a;  h2 : ∀ a ∈ s, f a ≠ 0 → i a ∈ t ∧ f a ≤ g (i a)
  exact sum_inj_le i hg (fun a ha b hb x y h => by rw [← h1 a ha x, h, h1 b hb y]) h2
lemma of_ind {p : Prop} (h : ind p ≠ 0) : p := not_imp_comm.1 ind_neg h

def Edge.tl (e : Edge) : Pt := e.1 + cor e.2
def Edge.hd (e : Edge) : Pt := e.1 + cor (e.2 + 1)
def wd : Fin 4 → Pt := ![(0, 1), (1, 0), (0, -1), (-1, 0)]
lemma hd_eq (e : Edge) : e.hd = e.tl + wd e.2 := by
  simp [Edge.hd, Edge.tl, add_assoc, show ∀ d, cor (d + 1) = cor d + wd d by decide]
lemma wd_ne : ∀ d, wd d ≠ 0 := by decide
def dS (Γ : Finset Edge) (f : Pt → ℤ) : ℤ := ∑ e ∈ Γ, (f e.hd - f e.tl)
def Bal (Γ : Finset Edge) : Prop := ∀ f, dS Γ f = 0
def Cyc (C : Finset Edge) : Prop := Bal C ∧ ∀ D ⊆ C, Bal D → D.Nonempty → D = C
def Encl (C : Finset Edge) (u : Pt) : Prop := (∃ t ≤ u.1, ((t, u.2), 0) ∈ C) ∧ ∃ t ≥ u.1, ((t, u.2), 2) ∈ C

lemma Bal.out {C} (h : Bal C) (P : Pt → Prop) {e} (he : e ∈ C) (h1 : P e.hd) (h2 : ¬P e.tl) : ∃ e ∈ C, P e.tl ∧ ¬P e.hd := by
  classical
  by_contra! hn
  --> hn : ∀ e ∈ C, P e.tl → P e.hd  ⊢ False
  exact (sum_pos' (by grind) ⟨e, he, by grind⟩).ne' (h fun v => if P v then 1 else 0)
lemma Bal.next {C} (h : Bal C) {e} (he : e ∈ C) : ∃ f ∈ C, f.tl = e.hd :=
  (h.out (· = e.hd) he rfl (by simp [hd_eq, wd_ne])).imp (by tauto)

lemma Bal.rows {C} (h : Bal C) (hr : ∀ e ∈ C, e.rev ∉ C) : 2 * (C.image (·.tl.1)).card ≤ C.card := by
  refine mul_card_image_le_card _ _ (forall_mem_image.2 fun e he => ?_)
  --> e : Edge;  he : e ∈ C  ⊢ 2 ≤ #({a ∈ C | a.tl.1 = e.tl.1})
  obtain ⟨f, hf, h1, h2⟩ : ∃ f ∈ C, f.hd.1 = e.tl.1 ∧ f.hd ≠ e.tl := by
    have hr := hr e he
    --> hr : e.rev ∉ C
    obtain h0 | h0 | h0 := lt_trichotomy e.hd.1 e.tl.1
    on_goal 2 => exact ⟨e, he, h0, by simp [hd_eq, wd_ne]⟩
    --> h0 : e.hd.1 < e.tl.1
    on_goal 1 => have := h.out (·.1 < e.tl.1) he h0 (by simp)
    on_goal 2 => have := h.out (e.tl.1 < ·.1) he h0 (by simp)
    --> this : ∃ e_1 ∈ C, e_1.tl.1 < e.tl.1 ∧ ¬e_1.hd.1 < e.tl.1
    all_goals
      obtain ⟨f, hf, h1⟩ := this
      refine ⟨f, hf, ?_⟩
      have := ne_of_mem_of_not_mem hf hr
      obtain ⟨p, d⟩ := e; obtain ⟨q, k⟩ := f
      clear he hf hr; revert this h0 h1
      fin_cases d <;> fin_cases k <;> simp [Edge.hd, Edge.tl, Edge.rev, Edge.to, cor, dv, Prod.ext_iff] <;> omega
  obtain ⟨g, hg, h3⟩ := h.next hf
  --> g : Edge;  hg : g ∈ C;  h3 : g.tl = f.hd
  exact one_lt_card.2 ⟨e, by simp [he], g, by simp [*], by grind⟩

lemma cyc_unit (p : Pt) : Cyc ({p} ×ˢ univ) := by
  refine ⟨fun f => by simp [dS, Fin.sum_univ_four, Edge.hd, Edge.tl, -sum_sub_distrib], fun D h1 h2 ⟨e, he⟩ => h1.antisymm ?_⟩
  --> D : Finset Edge;  h1 : D ⊆ {p} ×ˢ univ;  h2 : Bal D;  x✝ : D.Nonempty;  e : Edge;  he : e ∈ D
  --> ⊢ {p} ×ˢ univ ⊆ D
  have h3 (e) (he : e ∈ ({p} ×ˢ univ : Finset Edge)) : ∃ d, e = (p, d) := ⟨e.2, by grind⟩
  have h4 (d) (h : (p, d) ∈ D) : (p, d + 1) ∈ D := by
    obtain ⟨f, hf, h⟩ := h2.next h
    --> f : Edge;  hf : f ∈ D;  h : f.tl = Edge.hd (p, d)
    obtain ⟨k, rfl⟩ := h3 f (h1 hf)
    --> k : Fin 4;  hf : (p, k) ∈ D;  h : Edge.tl (p, k) = Edge.hd (p, d)
    rwa [← (by decide : cor.Injective) (add_left_cancel h)]
  intro f hf
  --> f : Edge;  hf : f ∈ {p} ×ˢ univ  ⊢ f ∈ D
  obtain ⟨k, rfl⟩ := h3 f hf; obtain ⟨d, rfl⟩ := h3 e (h1 he)
  --> k : Fin 4;  hf : (p, k) ∈ {p} ×ˢ univ;  d : Fin 4;  he : (p, d) ∈ D  ⊢ (p, k) ∈ D
  obtain rfl | rfl | rfl | rfl : k = d ∨ k = d + 1 ∨ k = d + 1 + 1 ∨ k = d + 1 + 1 + 1 := by omega
  all_goals solve_by_elim

def ray (u : Pt) (e : Edge) : ℤ := if e.1.2 = u.2 ∧ u.1 < e.tl.1 then ![-1, 0, 1, 0] e.2 else 0
def wind (Γ : Finset Edge) (u : Pt) : ℤ := ∑ e ∈ Γ, ray u e
lemma Bal.jump {Γ} (h : Bal Γ) (e : Edge) : wind Γ e.1 = wind Γ e.to + (if e ∈ Γ then 1 else 0) - if e.rev ∈ Γ then 1 else 0 := by
  let f (v : Pt) : ℤ := if v.2 = e.tl.2 ∧ e.1.1 < v.1 then ![0, -1, 0, 1] e.2 else 0
  have key (g : Edge) : ray e.1 g = (f g.hd - f g.tl) + ray e.to g + (if g = e then 1 else 0) - if g = e.rev then 1 else 0 := by
    simp only [f]; clear f
    --> ⊢ ray e.1 g = (((if g.hd.2 = e.tl.2 ∧ e.1.1 < g.hd.1 then ![0, -1, 0, 1] e.2 else 0) - if g.tl.2 = e.tl.2 ∧ e.1.1 < g.tl.1 then ![0, -1, 0, 1] e.2 else 0) + ray e.to g + if g = e then 1 else 0) - if g = e.rev then 1 else 0
    obtain ⟨p, d⟩ := e; obtain ⟨q, k⟩ := g
    --> p : Pt;  d : Fin 4;  q : Pt;  k : Fin 4
    --> ⊢ ray (p, d).1 (q, k) = (((if (Edge.hd (q, k)).2 = (Edge.tl (p, d)).2 ∧ (p, d).1.1 < (Edge.hd (q, k)).1 then ![0, -1, 0, 1] (p, d).2 else 0) - if (Edge.tl (q, k)).2 = (Edge.tl (p, d)).2 ∧ (p, d).1.1 < (Edge.tl (q, k)).1 then ![0, -1, 0, 1] (p, d).2 else 0) + ray (Edge.to (p, d)) (q, k) + if (q, k) = (p, d) then 1 else 0) - if (q, k) = Edge.rev (p, d) then 1 else 0
    fin_cases d <;> fin_cases k <;> simp [ray, Edge.hd, Edge.tl, Edge.rev, Edge.to, cor, dv, Prod.ext_iff] <;> split_ifs <;> omega
  simpa [wind, key, sum_add_distrib, dS] using h f

lemma Bal.encl {Γ} (h : Bal Γ) {u} (hu : 0 < wind Γ u) : Encl Γ u := by
  constructor
  --> ⊢ ∃ t ≤ u.1, ((t, u.2), 0) ∈ Γ
  · rw [← add_zero (wind Γ u)] at hu
    --> hu : 0 < wind Γ u + 0
    nth_rw 2 [← h fun v => if u.2 < v.2 then 1 else 0] at hu
    --> hu : 0 < wind Γ u + dS Γ fun v => if u.2 < v.2 then 1 else 0
    rw [wind, dS, ← sum_add_distrib] at hu
    --> hu : 0 < ∑ x ∈ Γ, (ray u x + ((if u.2 < x.hd.2 then 1 else 0) - if u.2 < x.tl.2 then 1 else 0))
    obtain ⟨⟨⟨t, x⟩, d⟩, he, h⟩ := exists_lt_of_sum_lt (sum_const_zero.trans_lt hu)
    --> d : Fin 4;  t x : ℤ;  he : ((t, x), d) ∈ Γ
    --> h : 0 < ray u ((t, x), d) + ((if u.2 < (Edge.hd ((t, x), d)).2 then 1 else 0) - if u.2 < (Edge.tl ((t, x), d)).2 then 1 else 0)
    clear hu
    fin_cases d <;> simp [ray, Edge.hd, Edge.tl, cor] at h he <;> grind
  --> ⊢ ∃ t ≥ u.1, ((t, u.2), 2) ∈ Γ
  · obtain ⟨⟨⟨t, x⟩, d⟩, he, h⟩ := exists_lt_of_sum_lt (sum_const_zero.trans_lt hu)
    --> d : Fin 4;  t x : ℤ;  he : ((t, x), d) ∈ Γ;  h : 0 < ray u ((t, x), d)
    fin_cases d <;> simp [ray, Edge.tl, cor] at h he <;> grind

lemma Bal.decomp {Γ} (h : Bal Γ) : ∃ cl : Pt → Finset Edge, ∀ u, cl u ⊆ Γ ∧ (0 < wind Γ u → Cyc (cl u) ∧ Encl (cl u) u) ∧
    (∀ d, (u, d) ∉ Γ → Edge.rev (u, d) ∉ Γ → cl (u + dv d) = cl u) ∧ ∀ v, ∀ e ∈ cl u, e ∈ cl v → cl u = cl v := by
  induction Γ using Finset.strongInduction with | H Γ ih =>
  --> ih : ∀ t ⊂ Γ, Bal t → ∃ cl, ∀ (u : Pt), cl u ⊆ t ∧ (0 < wind t u → Cyc (cl u) ∧ Encl (cl u) u) ∧ (∀ (d : Fin 4), (u, d) ∉ t → Edge.rev (u, d) ∉ t → cl (u + dv d) = cl u) ∧ ∀ (v : Pt), ∀ e ∈ cl u, e ∈ cl v → cl u = cl v
  obtain rfl | hn := Γ.eq_empty_or_nonempty
  --> ih : ∀ t ⊂ ∅, Bal t → ∃ cl, ∀ (u : Pt), cl u ⊆ t ∧ (0 < wind t u → Cyc (cl u) ∧ Encl (cl u) u) ∧ (∀ (d : Fin 4), (u, d) ∉ t → Edge.rev (u, d) ∉ t → cl (u + dv d) = cl u) ∧ ∀ (v : Pt), ∀ e ∈ cl u, e ∈ cl v → cl u = cl v
  --> h : Bal ∅
  --> ⊢ ∃ cl, ∀ (u : Pt), cl u ⊆ ∅ ∧ (0 < wind ∅ u → Cyc (cl u) ∧ Encl (cl u) u) ∧ (∀ (d : Fin 4), (u, d) ∉ ∅ → Edge.rev (u, d) ∉ ∅ → cl (u + dv d) = cl u) ∧ …
  · exact ⟨fun _ => ∅, by simp [wind]⟩
  --> hn : Γ.Nonempty
  obtain ⟨C, h1, h2⟩ := exists_minimal_le_of_wellFoundedLT (fun C => Bal C ∧ C.Nonempty) Γ ⟨h, hn⟩
  --> C : Finset Edge;  h1 : C ⊆ Γ;  h2 : Minimal (fun C => Bal C ∧ C.Nonempty) C
  have h1 : C ⊆ Γ := h1
  obtain ⟨cl, hc⟩ := ih (Γ \ C) (sdiff_ssubset h1 h2.1.2) fun f => (sum_sdiff_eq_sub h1).trans (congrArg₂ (· - ·) (h f) (h2.1.1 f))
  --> cl : Pt → Finset Edge
  --> hc : ∀ (u : Pt), cl u ⊆ Γ \ C ∧ (0 < wind (Γ \ C) u → Cyc (cl u) ∧ Encl (cl u) u) ∧ (∀ (d : Fin 4), (u, d) ∉ Γ \ C → Edge.rev (u, d) ∉ Γ \ C → cl (u + dv d) = cl u) ∧ ∀ (v : Pt), ∀ e ∈ cl u, e ∈ cl v → cl u = cl v
  clear ih
  refine ⟨fun u => if 0 < wind C u then C else cl u, fun u => ?_⟩
  --> u : Pt  ⊢ (long)
  obtain ⟨c1, c2, c3, c4⟩ := hc u
  --> c1 : cl u ⊆ Γ \ C;  c2 : 0 < wind (Γ \ C) u → Cyc (cl u) ∧ Encl (cl u) u
  --> c3 : ∀ (d : Fin 4), (u, d) ∉ Γ \ C → Edge.rev (u, d) ∉ Γ \ C → cl (u + dv d) = cl u
  --> c4 : ∀ (v : Pt), ∀ e ∈ cl u, e ∈ cl v → cl u = cl v  ⊢ (long)
  replace hc (v) := (hc v).1
  --> hc : ∀ (v : Pt), cl v ⊆ Γ \ C  ⊢ (long)
  beta_reduce
  refine ⟨by grind, fun hu => ?_, fun d a b => ?_, fun v e => by have := @hc v e; have := @c1 e; have := c4 v e; /-> v : Pt;  e : Edge;  this✝¹ : e ∈ cl v → e ∈ Γ \ C;  this✝ : e ∈ cl u → e ∈ Γ \ C;  this : e ∈ cl u → e ∈ cl v → cl u = cl v  ⊢ (e ∈ if 0 < wind C u then C else cl u) → (e ∈ if 0 < wind C v then C else cl v) → (if 0 < wind C u then C else cl u) = if 0 < wind C v then C else cl v -/ grind⟩
  --> hu : 0 < wind Γ u
  --> ⊢ Cyc (if 0 < wind C u then C else cl u) ∧ Encl (if 0 < wind C u then C else cl u) u
  · split_ifs with h3
    --> h3 : 0 < wind C u  ⊢ Cyc C ∧ Encl C u
    · exact ⟨⟨h2.1.1, fun D a b c => h2.eq_of_le ⟨b, c⟩ a⟩, h2.1.1.encl h3⟩
    --> h3 : ¬0 < wind C u  ⊢ Cyc (cl u) ∧ Encl (cl u) u
    · apply c2; simp only [wind, sum_sdiff_eq_sub h1] at hu h3 ⊢; /-> hu : 0 < ∑ e ∈ Γ, ray u e;  h3 : ¬0 < ∑ e ∈ C, ray u e  ⊢ 0 < ∑ e ∈ Γ, ray u e - ∑ e ∈ C, ray u e -/ omega
  --> d : Fin 4;  a : (u, d) ∉ Γ;  b : Edge.rev (u, d) ∉ Γ
  --> ⊢ (if 0 < wind C (u + dv d) then C else cl (u + dv d)) = if 0 < wind C u then C else cl u
  · have := h2.1.1.jump (u, d)
    --> this : wind C (u, d).1 = (wind C (Edge.to (u, d)) + if (u, d) ∈ C then 1 else 0) - if Edge.rev (u, d) ∈ C then 1 else 0
    rw [if_neg (mt (@h1 _) a), if_neg (mt (@h1 _) b)] at this
    --> this : wind C (u, d).1 = wind C (Edge.to (u, d)) + 0 - 0
    simp [this, Edge.to, c3 d, a, b]

def Bdry (a : Pt → Bool) (C : Finset Edge) : Prop := ∀ e ∈ C, a e.1 = true ∧ a e.to = false
structure IsCt (a : Pt → Bool) (cl : Pt → Finset Edge) : Prop where
  bdry : ∀ u, Bdry a (cl u)
  cyc : ∀ u, a u = true → Cyc (cl u) ∧ Encl (cl u) u
  adj : ∀ u d, a u = true → a (u + dv d) = true → cl (u + dv d) = cl u
  dis : ∀ u v, ∀ e ∈ cl u, e ∈ cl v → cl u = cl v
def ct {ι : Type} (σ : Pt → ι → Bool) (z : ι) : Pt → Finset Edge := Classical.epsilon (IsCt (σ · z))
def Fini {ι : Type} (σ : Pt → ι → Bool) : Prop := ∃ Λ : Finset Pt, ∀ p z, σ p z = true → p ∈ Λ

lemma Fini.ct {ι} {σ : Pt → ι → Bool} (h : Fini σ) (z) : IsCt (σ · z) (ct σ z) := by
  obtain ⟨Λ, h⟩ := h
  --> Λ : Finset Pt;  h : ∀ (p : Pt) (z : ι), σ p z = true → p ∈ Λ
  replace h : ∀ p, (σ · z) p = true → p ∈ Λ := (h · z)
  apply Classical.epsilon_spec
  --> ⊢ ∃ y, IsCt (fun x => σ x z) y
  generalize (σ · z) = a at h
  --> a : Pt → Bool;  h : ∀ (p : Pt), a p = true → p ∈ Λ  ⊢ ∃ y, IsCt a y
  let S := Λ.filter (a ·)
  have hS (p) : p ∈ S ↔ a p = true := by simpa [S] using h p
  clear_value S
  let Γ : Finset Edge := (S ×ˢ univ).filter fun e => ¬a (Edge.to e)
  have hΓ (e) : e ∈ Γ ↔ a e.1 = true ∧ a e.to = false := by simp [Γ, hS]
  have hb : Bal Γ := fun f => by
    --> f : Pt → ℤ  ⊢ dS Γ f = 0
    have h1 : dS (S ×ˢ univ) f = 0 := by simp [dS, sum_product, Fin.sum_univ_four, Edge.hd, Edge.tl, -sum_sub_distrib]
    have r (e : Edge) : e.rev.tl = e.hd := by
      simp [Edge.tl, Edge.hd, Edge.rev, Edge.to, add_assoc, show ∀ d, dv d + cor (d + 2) = cor (d + 1) by decide]
    rwa [dS, ← sum_filter_add_sum_filter_not _ fun e => a (Edge.to e), sum_involution (fun e _ => Edge.rev e) (by simp [← r])
      (by simp [Edge.rev]) (fun e => by simp +contextual [hS]) (by simp), zero_add] at h1
  clear_value Γ
  have hw (u : Pt) (n : ℕ) : wind Γ u - (a u).toNat = wind Γ (u.1 + n, u.2) - (a (u.1 + n, u.2)).toNat := by
    induction n with
    --> ⊢ wind Γ u - ↑(a u).toNat = wind Γ (u.1 + ↑0, u.2) - ↑(a (u.1 + ↑0, u.2)).toNat
    | zero => simp
    | succ n ih =>
      --> ih : wind Γ u - ↑(a u).toNat = wind Γ (u.1 + ↑n, u.2) - ↑(a (u.1 + ↑n, u.2)).toNat
      --> ⊢ wind Γ u - ↑(a u).toNat = wind Γ (u.1 + ↑(n + 1), u.2) - ↑(a (u.1 + ↑(n + 1), u.2)).toNat
      rw [ih, hb.jump (_, 2)]; simp only [hΓ, rev_fst, rev_to]
      --> ⊢ ((wind Γ (Edge.to ((u.1 + ↑n, u.2), 2)) + if a (u.1 + ↑n, u.2) = true ∧ a (Edge.to ((u.1 + ↑n, u.2), 2)) = false then 1 else 0) - if a (Edge.to ((u.1 + ↑n, u.2), 2)) = true ∧ a (u.1 + ↑n, u.2) = false then 1 else 0) - ↑(a (u.1 + ↑n, u.2)).toNat = …
      simp [Edge.to, dv, add_assoc]
      --> ⊢ ((wind Γ (u.1 + (↑n + 1), u.2) + if a (u.1 + ↑n, u.2) = true ∧ a (u.1 + (↑n + 1), u.2) = false then 1 else 0) - if a (u.1 + (↑n + 1), u.2) = true ∧ a (u.1 + ↑n, u.2) = false then 1 else 0) - ↑(a (u.1 + ↑n, u.2)).toNat = wind Γ (u.1 + (↑n + 1), u.2) - ↑(a (u.1 + (↑n + 1), u.2)).toNat
      cases a (u.1 + n, u.2) <;> cases a (u.1 + (n + 1), u.2) <;> simp
  obtain ⟨cl, hc⟩ := hb.decomp
  --> cl : Pt → Finset Edge
  --> hc : ∀ (u : Pt), cl u ⊆ Γ ∧ (0 < wind Γ u → Cyc (cl u) ∧ Encl (cl u) u) ∧ (∀ (d : Fin 4), (u, d) ∉ Γ → Edge.rev (u, d) ∉ Γ → cl (u + dv d) = cl u) ∧ ∀ (v : Pt), ∀ e ∈ cl u, e ∈ cl v → cl u = cl v
  refine ⟨cl, fun u e he => (hΓ e).1 ((hc u).1 he), fun u hu => (hc u).2.1 ?_,
    fun u d x y => (hc u).2.2.1 d (by simp [hΓ, Edge.to, y]) (by simp [hΓ, x]), fun u => (hc u).2.2.2⟩
  --> u : Pt;  hu : a u = true  ⊢ 0 < wind Γ u
  obtain ⟨n, h1, h2⟩ : ∃ n : ℕ, (∀ e ∈ Γ, e.tl.1 < u.1 + n) ∧ ∀ p ∈ S, p.1 < u.1 + n := by
    have e (t : ℤ) : ∀ᶠ n : ℕ in Filter.atTop, t < u.1 + n := (Filter.eventually_gt_atTop (t - u.1).toNat).mono (by omega)
    exact ((Γ.eventually_all.2 fun _ _ => e _).and (S.eventually_all.2 fun _ _ => e _)).exists
  have h3 : wind Γ (u.1 + n, u.2) = 0 := sum_eq_zero fun e he => by simp [ray, (h1 e he).not_gt]
  have h4 : a (u.1 + n, u.2) = false := by simpa [hS] using h2 (u.1 + n, u.2)
  have := hw u n
  --> this : wind Γ u - ↑(a u).toNat = wind Γ (u.1 + ↑n, u.2) - ↑(a (u.1 + ↑n, u.2)).toNat
  simp [h3, h4, hu] at this; /-> this : wind Γ u - 1 = 0 -/ omega

def Arc (y : ℝ) (F : Pt → ℝ) (B : ℝ) : Prop := ∀ 𝒞 : Finset (Finset Edge), (∀ C ∈ 𝒞, Cyc C ∧ 0 ∈ C) →
  ∑ C ∈ 𝒞, y ^ C.card * ∑ e ∈ C, (if e.2 = 2 then F e.tl else 0) ≤ B

theorem arc_of {S : Type} {y : ℝ} (hy : 0 ≤ y) {F : Pt → ℝ} (hF : ∀ v, 0 ≤ F v) (ns : S → Fin 4 → S) (fb : S → Pt → Prop) (s0 : S) (V₁ V₂ : Pt → S → ℝ)
    (f0 : ∀ p, ¬fb s0 p) (f1 : ∀ m d p, fb (ns m d) p → wd d + p = 0 ∨ fb m (wd d + p))
    (v0 : ∀ v m, 0 ≤ V₁ v m ∧ 0 ≤ V₂ v m) (v1 : ∀ m, 1 ≤ V₂ 0 m)
    (v2 : ∀ v ≠ 0, ∀ m, ∑ d, ind (¬(fb m (wd d) ∨ v + wd d = (0, 1))) * (y * V₂ (v + wd d) (ns m d)) ≤ V₂ v m ∧
      ∑ d, ind (¬(fb m (wd d) ∨ v + wd d = (0, 1))) * (y * (V₁ (v + wd d) (ns m d) + (if d = 2 then F v else 0) * V₂ (v + wd d) (ns m d))) ≤ V₁ v m) :
    Arc y F (y * V₁ (0, 1) s0) := by
  let φ (e : Edge) := if e.2 = 2 then F e.tl else 0
  let W (α : ℝ) (C : Finset Edge) := y ^ C.card * (α + ∑ e ∈ C, φ e)
  have φ0 (e) : 0 ≤ φ e := ite_nonneg (hF _) le_rfl
  have hW (α C e) (h : e ∈ C) : W α C = y * W (α + φ e) (C.erase e) := by
    simp only [W]; rw [← card_erase_add_one h, ← add_sum_erase _ _ h]; /-> ⊢ y ^ (#(C.erase e) + 1) * (α + (φ e + ∑ x ∈ C.erase e, φ x)) = y * (y ^ #(C.erase e) * (α + φ e + ∑ e ∈ C.erase e, φ e)) -/ ring
  have key (n : ℕ) : ∀ (P v m α) (𝒞 : Finset (Finset Edge)), 0 ≤ α → 0 ∈ P → (∀ f, dS P f = f v - f 0) →
      (∀ p, fb m p ∨ v + p = (0, 1) → ∃ Q ⊆ P.erase 0, ∀ f, dS Q f = f v - f (v + p)) →
      (∀ C ∈ 𝒞, Cyc C ∧ P ⊆ C ∧ (C \ P).card < n) → ∑ C ∈ 𝒞, W α (C \ P) ≤ α * V₂ v m + V₁ v m := by
    induction n with intro P v m α 𝒞 a0 p0 p1 p2 hC
    --> P : Finset Edge;  v : Pt;  m : S;  α : ℝ;  𝒞 : Finset (Finset Edge);  a0 : 0 ≤ α;  p0 : 0 ∈ P
    --> p1 : ∀ (f : Pt → ℤ), dS P f = f v - f 0
    --> p2 : ∀ (p : Pt), fb m p ∨ v + p = (0, 1) → ∃ Q ⊆ P.erase 0, ∀ (f : Pt → ℤ), dS Q f = f v - f (v + p)
    --> hC : ∀ C ∈ 𝒞, Cyc C ∧ P ⊆ C ∧ #(C \ P) < 0
    | zero => rw [sum_eq_zero fun C h => by simpa using hC C h]; have ⟨_, _⟩ := v0 v m; /-> left✝ : 0 ≤ V₁ v m;  right✝ : 0 ≤ V₂ v m  ⊢ 0 ≤ α * V₂ v m + V₁ v m -/ positivity
    | succ n ih =>
    --> ih : ∀ (P : Finset Edge) (v : Pt) (m : S) (α : ℝ) (𝒞 : Finset (Finset Edge)), 0 ≤ α → 0 ∈ P → (∀ (f : Pt → ℤ), dS P f = f v - f 0) → (∀ (p : Pt), fb m p ∨ v + p = (0, 1) → ∃ Q ⊆ P.erase 0, ∀ (f : Pt → ℤ), dS Q f = f v - f (v + p)) → (∀ C ∈ 𝒞, Cyc C ∧ P ⊆ C ∧ #(C \ P) < n) → ∑ C ∈ 𝒞, W α (C \ P) ≤ α * V₂ v m + V₁ v m
    --> P : Finset Edge;  v : Pt;  m : S;  α : ℝ;  𝒞 : Finset (Finset Edge);  a0 : 0 ≤ α;  p0 : 0 ∈ P
    --> p1 : ∀ (f : Pt → ℤ), dS P f = f v - f 0
    --> p2 : ∀ (p : Pt), fb m p ∨ v + p = (0, 1) → ∃ Q ⊆ P.erase 0, ∀ (f : Pt → ℤ), dS Q f = f v - f (v + p)
    --> hC : ∀ C ∈ 𝒞, Cyc C ∧ P ⊆ C ∧ #(C \ P) < n + 1
    by_cases hv : v = 0
    --> hv : v = 0
    · subst hv
      --> p1 : ∀ (f : Pt → ℤ), dS P f = f 0 - f 0
      --> p2 : ∀ (p : Pt), fb m p ∨ 0 + p = (0, 1) → ∃ Q ⊆ P.erase 0, ∀ (f : Pt → ℤ), dS Q f = f 0 - f (0 + p)
      --> ⊢ ∑ C ∈ 𝒞, W α (C \ P) ≤ α * V₂ 0 m + V₁ 0 m
      have : 𝒞 ⊆ {P} := fun C h => mem_singleton.2 ((hC C h).1.2 P (hC C h).2.1 (by simp [Bal, p1]) ⟨0, p0⟩).symm
      obtain rfl | rfl := subset_singleton_iff.1 this <;> simp [W] <;> nlinarith [v1 m, (v0 0 m).1]
    --> hv : ¬v = 0
    grw [← (v2 v hv m).1, ← (v2 v hv m).2, mul_sum, ← sum_add_distrib]
    --> ⊢ ∑ C ∈ 𝒞, W α (C \ P) ≤ ∑ x, (α * ((ind ¬(fb m (wd x) ∨ v + wd x = (0, 1))) * (y * V₂ (v + wd x) (ns m x))) + (ind ¬(fb m (wd x) ∨ v + wd x = (0, 1))) * (y * (V₁ (v + wd x) (ns m x) + (if x = 2 then F v else 0) * V₂ (v + wd x) (ns m x))))
    trans ∑ d, ∑ C ∈ 𝒞 with (v - cor d, d) ∈ C \ P, W α (C \ P)
    --> ⊢ ∑ C ∈ 𝒞, W α (C \ P) ≤ ∑ d, ∑ C ∈ 𝒞 with (v - cor d, d) ∈ C \ P, W α (C \ P)
    · simp only [sum_filter]; rw [sum_comm]
      --> ⊢ ∑ C ∈ 𝒞, W α (C \ P) ≤ ∑ y ∈ 𝒞, ∑ x, if (v - cor x, x) ∈ y \ P then W α (y \ P) else 0
      refine sum_le_sum fun C h => ?_
      --> C : Finset Edge;  h : C ∈ 𝒞  ⊢ W α (C \ P) ≤ ∑ x, if (v - cor x, x) ∈ C \ P then W α (C \ P) else 0
      have : dS (C \ P) (fun p => if p = v then 1 else 0) < ∑ e ∈ C \ P, 0 :=
        ((sum_sdiff_eq_sub (hC C h).2.1).trans (congrArg₂ (· - ·) ((hC C h).1.1 fun p => if p = v then 1 else 0) (p1 fun p => if p = v then 1 else 0))).trans_lt (by simp [Ne.symm hv])
      obtain ⟨e, he, h⟩ := exists_lt_of_sum_lt this
      --> e : Edge;  he : e ∈ C \ P
      --> h : (fun p => if p = v then 1 else 0) e.hd - (fun p => if p = v then 1 else 0) e.tl < 0
      obtain rfl : e.tl = v := by clear * - h; grind
      --> ⊢ W α (C \ P) ≤ ∑ x, if (e.tl - cor x, x) ∈ C \ P then W α (C \ P) else 0
      refine le_trans ?_ (single_le_sum (fun _ _ => ite_nonneg (mul_nonneg (by positivity) (add_nonneg a0 (sum_nonneg fun _ _ => φ0 _))) le_rfl) (mem_univ e.2))
      --> ⊢ W α (C \ P) ≤ if (e.tl - cor e.2, e.2) ∈ C \ P then y ^ #(C \ P) * (α + ∑ i ∈ C \ P, φ i) else 0
      rw [if_pos (by simpa [Edge.tl] using he)]
    --> ⊢ ∑ d, ∑ C ∈ 𝒞 with (v - cor d, d) ∈ C \ P, W α (C \ P) ≤ …
    refine sum_le_sum fun d _ => ?_
    --> d : Fin 4;  x✝ : d ∈ univ
    --> ⊢ … ≤ α * ((ind ¬(fb m (wd d) ∨ v + wd d = (0, 1))) * (y * V₂ (v + wd d) (ns m d))) + (ind ¬(fb m (wd d) ∨ v + wd d = (0, 1))) * (y * (V₁ (v + wd d) (ns m d) + (if d = 2 then F v else 0) * V₂ (v + wd d) (ns m d)))
    have e0 : Edge.tl (v - cor d, d) = v ∧ (v - cor d, d).2 = d := by simp [Edge.tl]
    generalize (v - cor d, d) = e at e0
    --> e : Pt × Fin 4;  e0 : Edge.tl e = v ∧ e.2 = d  ⊢ ∑ C ∈ 𝒞 with e ∈ C \ P, W α (C \ P) ≤ …
    obtain h | ⟨C, h⟩ := (𝒞.filter (e ∈ · \ P)).eq_empty_or_nonempty
    --> h : {x ∈ 𝒞 | e ∈ x \ P} = ∅
    · have ⟨_, _⟩ := v0 (v + wd d) (ns m d); have := hF v
      --> left✝ : 0 ≤ V₁ (v + wd d) (ns m d);  right✝ : 0 ≤ V₂ (v + wd d) (ns m d);  this : 0 ≤ F v
      rw [h, sum_empty, ind]; /-> ⊢ 0 ≤ α * ((if ¬(fb m (wd d) ∨ v + wd d = (0, 1)) then 1 else 0) * (y * V₂ (v + wd d) (ns m d))) + (if ¬(fb m (wd d) ∨ v + wd d = (0, 1)) then 1 else 0) * … -/ positivity
    --> C : Finset Edge;  h : C ∈ {x ∈ 𝒞 | e ∈ x \ P}
    rw [mem_filter, mem_sdiff] at h
    --> h : C ∈ 𝒞 ∧ e ∈ C ∧ e ∉ P
    have ins (Q) (hQ : Q ⊆ P) (f) : dS (insert e Q) f = f (v + wd d) - f v + dS Q f := by
      rw [dS, sum_insert (mt (@hQ e) h.2.2), hd_eq, e0.1, e0.2]; /-> ⊢ f (v + wd d) - f v + ∑ x ∈ Q, (f x.hd - f x.tl) = f (v + wd d) - f v + dS Q f -/ rfl
    have sub (Q) (hQ : Q ⊆ P.erase 0) : Q ⊆ P ∧ insert e Q ⊆ (insert e P).erase 0 := by clear * - hQ h p0; grind
    rw [ind_pos, sum_congr rfl fun C h => hW _ _ e (mem_filter.1 h).2, ← mul_sum]
    --> ⊢ y * ∑ i ∈ 𝒞 with e ∈ i \ P, W (α + φ e) ((i \ P).erase e) ≤ α * (1 * (y * V₂ (v + wd d) (ns m d))) + 1 * …
    · simp only [← sdiff_insert]
      --> ⊢ y * ∑ x ∈ 𝒞 with e ∈ x \ P, W (α + φ e) (x \ insert e P) ≤ …
      grw [ih (insert e P) (v + wd d) (ns m d) _ _ (add_nonneg a0 (φ0 e)) (by simp [p0]) (by simp [ins, p1])]
      --> ⊢ y * ((α + φ e) * V₂ (v + wd d) (ns m d) + V₁ (v + wd d) (ns m d)) ≤ …
      · simp only [φ, e0]; apply le_of_eq; /-> ⊢ y * ((α + if d = 2 then F v else 0) * V₂ (v + wd d) (ns m d) + V₁ (v + wd d) (ns m d)) = … -/ ring
      --> ⊢ ∀ (p : Pt), fb (ns m d) p ∨ v + wd d + p = (0, 1) → ∃ Q ⊆ (insert e P).erase 0, ∀ (f : Pt → ℤ), dS Q f = f (v + wd d) - f (v + wd d + p)
      · intro p hp
        --> p : Pt;  hp : fb (ns m d) p ∨ v + wd d + p = (0, 1)
        obtain ⟨Q, q1, q2⟩ : ∃ Q ⊆ P.erase 0, ∀ f, dS Q f = f v - f (v + (wd d + p)) := by
          obtain (h | h) | h := hp.imp_left (f1 m d p)
          --> h : wd d + p = 0
          exacts [⟨∅, by simp [h, dS]⟩, p2 _ (.inl h), p2 _ (.inr (by rwa [← add_assoc]))]
        exact ⟨_, (sub Q q1).2, by simp [ins, sub Q q1, q2, add_assoc]⟩
      --> ⊢ ∀ C ∈ {C ∈ 𝒞 | e ∈ C \ P}, Cyc C ∧ insert e P ⊆ C ∧ #(C \ insert e P) < n
      · intro C h
        --> h✝ : C✝ ∈ 𝒞 ∧ e ∈ C✝ ∧ e ∉ P;  h : C ∈ {C ∈ 𝒞 | e ∈ C \ P}
        have ⟨a, b⟩ := mem_filter.1 h
        --> a : C ∈ 𝒞;  b : e ∈ C \ P
        have ⟨c1, c2, c3⟩ := hC C a
        --> c1 : Cyc C;  c2 : P ⊆ C;  c3 : #(C \ P) < n + 1
        exact ⟨c1, insert_subset (mem_sdiff.1 b).1 c2, by rw [sdiff_insert]; have := card_erase_add_one b; /-> this : #((C \ P).erase e) + 1 = #(C \ P)  ⊢ #((C \ P).erase e) < n -/ omega⟩
    --> ⊢ ¬(fb m (wd d) ∨ v + wd d = (0, 1))
    · intro hp
      --> hp : fb m (wd d) ∨ v + wd d = (0, 1)  ⊢ False
      obtain ⟨Q, q1, q2⟩ := p2 _ hp
      --> Q : Finset Edge;  q1 : Q ⊆ P.erase 0;  q2 : ∀ (f : Pt → ℤ), dS Q f = f v - f (v + wd d)
      have ⟨c1, c2, _⟩ := hC C h.1
      --> c1 : Cyc C;  c2 : P ⊆ C;  right✝ : #(C \ P) < n + 1
      obtain rfl := c1.2 (insert e Q) (insert_subset h.2.1 ((sub Q q1).1.trans c2)) (by simp [Bal, ins, sub Q q1, q2]) (by simp)
      --> h : insert e Q ∈ 𝒞 ∧ e ∈ insert e Q ∧ e ∉ P;  c1 : Cyc (insert e Q);  c2 : P ⊆ insert e Q
      --> right✝ : #(insert e Q \ P) < n + 1
      simpa using (sub Q q1).2 (c2 p0)
  intro 𝒞 hC
  --> 𝒞 : Finset (Finset Edge);  hC : ∀ C ∈ 𝒞, Cyc C ∧ 0 ∈ C
  --> ⊢ (∑ C ∈ 𝒞, y ^ #C * ∑ e ∈ C, if e.2 = 2 then F e.tl else 0) ≤ y * V₁ (0, 1) s0
  grw [← zero_add (V₁ _ _), ← zero_mul (V₂ (0, 1) s0), ← key (𝒞.sup card + 1) {0} (0, 1) s0 0 𝒞 le_rfl (by simp), mul_sum]
  --> ⊢ (∑ C ∈ 𝒞, y ^ #C * ∑ e ∈ C, if e.2 = 2 then F e.tl else 0 * V₂ (0, 1) s0) ≤ ∑ i ∈ 𝒞, y * W 0 (i \ {0})
  · refine sum_le_sum fun C h => le_of_eq ?_
    --> C : Finset Edge;  h : C ∈ 𝒞
    --> ⊢ (y ^ #C * ∑ e ∈ C, if e.2 = 2 then F e.tl else 0 * V₂ (0, 1) s0) = y * W 0 (C \ {0})
    simpa [sdiff_singleton_eq_erase, W, φ] using hW 0 C 0 (hC C h).2
  --> ⊢ ∀ (f : Pt → ℤ), dS {0} f = f (0, 1) - f 0
  · exact fun f => sum_singleton ..
  --> ⊢ ∀ (p : Pt), fb s0 p ∨ (0, 1) + p = (0, 1) → ∃ Q ⊆ {0}.erase 0, ∀ (f : Pt → ℤ), dS Q f = f (0, 1) - f ((0, 1) + p)
  · exact fun p hp => ⟨∅, by simp [hp.resolve_left (f0 p), dS]⟩
  --> ⊢ ∀ C ∈ 𝒞, Cyc C ∧ {0} ⊆ C ∧ #(C \ {0}) < 𝒞.sup card + 1
  · exact fun C h => ⟨(hC C h).1, by simp [hC C h], Nat.lt_succ_of_le ((card_le_card sdiff_subset).trans (le_sup h))⟩

open Classical in
def sel (𝒞 : Finset (Finset Edge)) (u v : Pt) := 𝒞.filter fun C => Cyc C ∧ Encl C u ∧ Encl C v
lemma mem_sel {𝒞 u v C} : C ∈ sel 𝒞 u v ↔ C ∈ 𝒞 ∧ Cyc C ∧ Encl C u ∧ Encl C v := by simp [sel]
def gg (y : ℝ) (𝒞 : Finset (Finset Edge)) (u v : Pt) : ℝ := ∑ C ∈ sel 𝒞 u v, y ^ C.card
def Pair (y : ℝ) (φ : Pt → ℝ) (B : ℝ) : Prop := ∀ u U 𝒞, ∑ v ∈ U, gg y 𝒞 u v * φ (v - u) ≤ B

theorem Arc.pair {y F B} (h : Arc y F B) (hy : 0 ≤ y) (φ : Pt → ℝ) (h0 : ∀ r, 0 ≤ φ r)
    (hF : ∀ v : Pt, ∑ i ∈ range v.1.toNat, ∑ j ∈ range v.1.toNat, φ (j - i, if i ≤ j then v.2 - 1 else 1 - v.2) ≤ F v) : Pair y φ B := by
  classical
  intro u U 𝒞
  --> u : Pt;  U : Finset Pt;  𝒞 : Finset (Finset Edge)  ⊢ ∑ v ∈ U, gg y 𝒞 u v * φ (v - u) ≤ B
  let sh (b : Pt) (C : Finset Edge) := C.map (addRightEmbedding (b, 0))
  have s1 (b C) : sh b (sh (-b) C) = C := by simp [sh, map_eq_image, image_image, Function.comp_def, add_assoc, -image_add_right, Prod.mk_zero_zero]
  have s2 (b C) (h : Bal C) : Bal (sh b C) := fun f => by simpa [dS, sh, Edge.hd, Edge.tl, add_right_comm] using h fun p => f (p + b)
  have s3 (b C) (h : Cyc C) : Cyc (sh (-b) C) := ⟨s2 _ _ h.1, fun D a c d => map_injective (addRightEmbedding (b, 0))
    ((h.2 _ (s1 b C ▸ map_subset_map.2 a) (s2 _ _ c) d.map).trans (s1 b C).symm)⟩
  refine le_trans ?_ (h ((𝒞.biUnion fun C => C.image fun e => sh (-e.1) C).filter fun C => Cyc C ∧ 0 ∈ C) fun C h => (mem_filter.1 h).2)
  --> ⊢ ∑ v ∈ U, gg y 𝒞 u v * φ (v - u) ≤ ∑ C ∈ 𝒞.biUnion fun C => image (fun e => sh (-e.1) C) C with Cyc C ∧ 0 ∈ C, y ^ #C * ∑ e ∈ C, if e.2 = 2 then F e.tl else 0
  simp only [← sum_filter]
  --> ⊢ ∑ v ∈ U, gg y 𝒞 u v * φ (v - u) ≤ ∑ x ∈ … with Cyc x ∧ 0 ∈ x, y ^ #x * ∑ a ∈ x with a.2 = 2, F a.tl
  refine le_trans ?_ (sum_le_sum fun _ _ => mul_le_mul_of_nonneg_left (sum_le_sum fun _ _ => hF _) (by positivity))
  --> ⊢ ∑ v ∈ U, gg y 𝒞 u v * φ (v - u) ≤ ∑ i ∈ … with Cyc i ∧ 0 ∈ i, y ^ #i * ∑ i ∈ i with i.2 = 2, ∑ i_1 ∈ range i.tl.1.toNat, ∑ j ∈ range i.tl.1.toNat, φ (↑j - ↑i_1, if i_1 ≤ j then i.tl.2 - 1 else 1 - i.tl.2)
  simp only [gg, sum_mul, mul_sum]
  --> ⊢ ∑ v ∈ U, ∑ i ∈ sel 𝒞 u v, y ^ #i * φ (v - u) ≤ ∑ x ∈ … with Cyc x ∧ 0 ∈ x, ∑ x_1 ∈ x with x_1.2 = 2, ∑ x_2 ∈ range x_1.tl.1.toNat, ∑ i ∈ range x_1.tl.1.toNat, y ^ #x * φ (↑i - ↑x_2, if x_2 ≤ i then x_1.tl.2 - 1 else 1 - x_1.tl.2)
  simp only [sum_sigma']
  --> ⊢ ∑ x ∈ U.sigma (sel 𝒞 u), y ^ #x.snd * φ (x.fst - u) ≤ ∑ x ∈ {C ∈ … | Cyc C ∧ 0 ∈ C}.sigma fun a => {a ∈ a | a.2 = 2}.sigma fun a => (range a.tl.1.toNat).sigma fun a_1 => range a.tl.1.toNat, y ^ #x.fst * φ (↑x.snd.snd.snd - ↑x.snd.snd.fst, if x.snd.snd.fst ≤ x.snd.snd.snd then x.snd.fst.tl.2 - 1 else 1 - x.snd.fst.tl.2)
  refine sum_surj_le (fun ⟨C, e, i, j⟩ => ⟨u + ((j : ℤ) - i, if i ≤ j then e.1.2 else -e.1.2), sh (u - ((i : ℤ), if i ≤ j then 0 else e.1.2)) C⟩)
    (fun _ _ => mul_nonneg (by positivity) (h0 _)) fun ⟨v, C⟩ hC _ => ?_
  --> x✝¹ : (_ : Pt) × Finset Edge;  v : Pt;  C : Finset Edge;  hC : ⟨v, C⟩ ∈ U.sigma (sel 𝒞 u)
  --> x✝ : y ^ #⟨v, C⟩.snd * φ (⟨v, C⟩.fst - u) ≠ 0
  --> ⊢ ∃ b, (match b with | ⟨C, ⟨e, ⟨i, j⟩⟩⟩ => ⟨u + (↑j - ↑i, if i ≤ j then e.1.2 else -e.1.2), sh (u - (↑i, if i ≤ j then 0 else e.1.2)) C⟩) = ⟨v, C⟩ ∧ (b ∈ …) ∧ y ^ #⟨v, C⟩.snd * φ (⟨v, C⟩.fst - u) ≤ y ^ #b.fst * φ (↑b.snd.snd.snd - ↑b.snd.snd.fst, if b.snd.snd.fst ≤ b.snd.snd.snd then b.snd.fst.tl.2 - 1 else 1 - b.snd.fst.tl.2)
  obtain ⟨c0, c1, c2, c3⟩ := mem_sel.1 (mem_sigma.1 hC).2
  --> c0 : ⟨v, C⟩.snd ∈ 𝒞;  c1 : Cyc ⟨v, C⟩.snd;  c2 : Encl ⟨v, C⟩.snd u;  c3 : Encl ⟨v, C⟩.snd ⟨v, C⟩.fst
  obtain ⟨b, t, hb, ht, k1, k2, k3, k4⟩ : ∃ b t : Pt, (b, 0) ∈ C ∧ (t, 2) ∈ C ∧ b.1 ≤ min u.1 v.1 ∧ max u.1 v.1 ≤ t.1 ∧
      (u.1 ≤ v.1 → b.2 = u.2 ∧ t.2 = v.2) ∧ (v.1 < u.1 → b.2 = v.2 ∧ t.2 = u.2) := by
    obtain ⟨⟨_, _, a⟩, _, _, b⟩ := c2; obtain ⟨⟨_, _, c⟩, _, _, d⟩ := c3
    --> w✝³ : ℤ;  left✝³ : w✝³ ≤ u.1;  a : ((w✝³, u.2), 0) ∈ ⟨v, C⟩.snd;  w✝² : ℤ;  left✝² : w✝² ≥ u.1
    --> b : ((w✝², u.2), 2) ∈ ⟨v, C⟩.snd;  w✝¹ : ℤ;  left✝¹ : w✝¹ ≤ ⟨v, C⟩.fst.1
    --> c : ((w✝¹, ⟨v, C⟩.fst.2), 0) ∈ ⟨v, C⟩.snd;  w✝ : ℤ;  left✝ : w✝ ≥ ⟨v, C⟩.fst.1
    --> d : ((w✝, ⟨v, C⟩.fst.2), 2) ∈ ⟨v, C⟩.snd
    by_cases u.1 ≤ v.1
    --> h✝ : u.1 ≤ v.1
    exacts [⟨_, _, a, d, by dsimp at *; omega⟩, ⟨_, _, c, b, by dsimp at *; /-> x✝ : ¬y ^ #C * φ (v - u) = 0;  c0 : C ∈ 𝒞;  c1 : Cyc C;  a : ((w✝³, u.2), 0) ∈ C;  b : ((w✝², u.2), 2) ∈ C;  left✝¹ : w✝¹ ≤ v.1;  c : ((w✝¹, v.2), 0) ∈ C;  left✝ : w✝ ≥ v.1;  d : ((w✝, v.2), 2) ∈ C;  h✝ : ¬u.1 ≤ v.1  ⊢ w✝¹ ≤ min u.1 v.1 ∧ max u.1 v.1 ≤ w✝² ∧ (u.1 ≤ v.1 → v.2 = u.2 ∧ u.2 = v.2) ∧ (v.1 < u.1 → v.2 = v.2 ∧ u.2 = u.2) -/ omega⟩]
  refine ⟨⟨sh (-b) C, (t - b, 2), (u.1 - b.1).toNat, (v.1 - b.1).toNat⟩, ?_, ?_, le_of_eq ?_⟩
  --> ⊢ (match ⟨sh (-b) C, ⟨(t - b, 2), ⟨(u.1 - b.1).toNat, (v.1 - b.1).toNat⟩⟩⟩ with | ⟨C, ⟨e, ⟨i, j⟩⟩⟩ => …) = ⟨v, C⟩
  · refine Sigma.ext ?_ (heq_of_eq (Eq.trans (congrArg (sh · _) ?_) (s1 b C))) <;> ext <;> dsimp <;> (try split_ifs) <;> omega
  --> ⊢ ⟨sh (-b) C, ⟨(t - b, 2), ⟨(u.1 - b.1).toNat, (v.1 - b.1).toNat⟩⟩⟩ ∈ …
  · simp only [mem_sigma, mem_filter]
    --> ⊢ ((sh (-b) C ∈ …) ∧ Cyc (sh (-b) C) ∧ 0 ∈ sh (-b) C) ∧ ((t - b, 2) ∈ sh (-b) C ∧ True) ∧ (u.1 - b.1).toNat ∈ range (Edge.tl (t - b, 2)).1.toNat ∧ (v.1 - b.1).toNat ∈ range (Edge.tl (t - b, 2)).1.toNat
    refine ⟨⟨mem_biUnion.2 ⟨C, c0, mem_image.2 ⟨_, hb, rfl⟩⟩, s3 _ _ c1, mem_map.2 ⟨_, hb, by simp⟩⟩, ⟨mem_map.2 ⟨_, ht, rfl⟩, trivial⟩, ?_⟩
    --> ⊢ (u.1 - b.1).toNat ∈ range (Edge.tl (t - b, 2)).1.toNat ∧ (v.1 - b.1).toNat ∈ range (Edge.tl (t - b, 2)).1.toNat
    simp [Edge.tl, cor]; /-> ⊢ (u.1 ≤ t.1 ∧ b.1 ≤ t.1) ∧ v.1 ≤ t.1 ∧ b.1 ≤ t.1 -/ omega
  · simp only [sh, card_map]; congr 2; /-> ⊢ v - u = (↑(v.1 - b.1).toNat - ↑(u.1 - b.1).toNat, if (u.1 - b.1).toNat ≤ (v.1 - b.1).toNat then (Edge.tl (t - b, 2)).2 - 1 else 1 - (Edge.tl (t - b, 2)).2) -/ ext <;> (try split_ifs) <;> (try simp only [Edge.tl, show cor 2 = (1, 1) from rfl, Prod.snd_add, Prod.snd_sub, Prod.fst_sub]) <;> omega

end Ising
end
end

section -- T.Dens


noncomputable section
namespace Ising
open Finset Filter Topology

variable {M N L w : ℕ} {J : Bool} {ι : Type} [Fintype ι] [DecidableEq ι] {Y : Lay ι} {E F : (Pt → ι → Bool) → Prop} {c d : ℝ}
def shf {α : Type} (v : Pt) (σ : Pt → α) (p : Pt) : α := σ (p + v)
lemma fini_conf {σ} (h : σ ∈ Y.md.Conf N L) : Fini σ := ⟨_, fun p z a => (Y.mem_Conf.1 h p z a).1⟩
lemma Fini.shf {σ : Pt → ι → Bool} (h : Fini σ) (v) : Fini (shf v σ) :=
  h.elim fun Λ h => ⟨Λ.image (· - v), fun p z a => mem_image.2 ⟨_, h _ z a, by simp⟩⟩
abbrev sqr (m : ℕ) := rect (2 * m + 1) (2 * m + 1)
lemma card_sqr (m) : ((sqr m).card : ℝ) ≤ vol m := by rw [card_rect, vol]; /-> ⊢ ↑((2 * m + 1) * (2 * m + 1)) ≤ ↑(2 * (m + 1) * (2 * (m + 1))) -/ exact Nat.cast_le.2 (Nat.mul_le_mul (by omega) (by omega))
def Den (Y : Lay ι) (E : (Pt → ι → Bool) → Prop) (c : ℝ) : Prop :=
  ∀ d > c, ∀ᶠ m in atTop, ∑ v ∈ sqr m, Y.md.Pr (2 * m + 1) (2 * m + 1) (fun σ => E (shf v σ)) ≤ d * vol m

lemma Den.mono (h : Den Y F c) (h1 : ∀ σ, Fini σ → E σ → F σ) (h2 : c ≤ d) : Den Y E d := fun e he =>
  (h e (h2.trans_lt he)).mono fun _ => (sum_le_sum fun v _ => Model.Pr_mono _ fun _ hσ => h1 _ ((fini_conf hσ).shf v)).trans
lemma den_of_Pr (h : ∀ n v, Y.md.Pr n n (fun σ => E (shf v σ)) ≤ c) : Den Y E c := fun d hd => .of_forall fun m => by
  --> ⊢ (∑ v ∈ sqr m, Y.md.Pr (2 * m + 1) (2 * m + 1) fun σ => E (shf v σ)) ≤ d * ↑(vol m)
  have := (Model.Pr_nonneg _ _).trans (h 0 0)
  --> this : 0 ≤ c
  grw [sum_le_sum fun v _ => h _ v, sum_const, nsmul_eq_mul, card_sqr, ← hd.le, mul_comm]
lemma den_none (h : ∀ σ, Fini σ → ¬E σ) (hc : 0 ≤ c) : Den Y E c := (den_of_Pr (E := fun _ => False) (by simp)).mono h hc
lemma Den.or (h : Den Y E c) (h' : Den Y F d) : Den Y (fun σ => E σ ∨ F σ) (c + d) := fun e he => by
  --> ⊢ ∀ᶠ (m : ℕ) in atTop, (∑ v ∈ sqr m, Y.md.Pr (2 * m + 1) (2 * m + 1) fun σ => (fun σ => E σ ∨ F σ) (shf v σ)) ≤ e * ↑(vol m)
  filter_upwards [h ((e + c - d) / 2) (by linarith), h' ((e + d - c) / 2) (by linarith)] with m a b
  --> m : ℕ
  --> a : (∑ v ∈ sqr m, Y.md.Pr (2 * m + 1) (2 * m + 1) fun σ => E (shf v σ)) ≤ (e + c - d) / 2 * ↑(vol m)
  --> b : (∑ v ∈ sqr m, Y.md.Pr (2 * m + 1) (2 * m + 1) fun σ => F (shf v σ)) ≤ (e + d - c) / 2 * ↑(vol m)
  --> ⊢ (∑ v ∈ sqr m, Y.md.Pr (2 * m + 1) (2 * m + 1) fun σ => E (shf v σ) ∨ F (shf v σ)) ≤ e * ↑(vol m)
  refine (sum_le_sum fun v _ => Model.Pr_or ..).trans ?_
  --> ⊢ ∑ i ∈ sqr m, ((Y.md.Pr (2 * m + 1) (2 * m + 1) fun σ => E (shf i σ)) + Y.md.Pr (2 * m + 1) (2 * m + 1) fun σ => F (shf i σ)) ≤ e * ↑(vol m)
  rw [sum_add_distrib]; /-> ⊢ ((∑ x ∈ sqr m, Y.md.Pr (2 * m + 1) (2 * m + 1) fun σ => E (shf x σ)) + ∑ x ∈ sqr m, Y.md.Pr (2 * m + 1) (2 * m + 1) fun σ => F (shf x σ)) ≤ e * ↑(vol m) -/ linarith
lemma den_ex {α} (s : Finset α) {E : α → (Pt → ι → Bool) → Prop} {c : α → ℝ} (h : ∀ i ∈ s, Den Y (E i) (c i)) :
    Den Y (fun σ => ∃ i ∈ s, E i σ) (∑ i ∈ s, c i) := by
  induction s using Finset.cons_induction with
  --> h : ∀ i ∈ ∅, Den Y (E i) (c i)  ⊢ Den Y (fun σ => ∃ i ∈ ∅, E i σ) (∑ i ∈ ∅, c i)
  | empty => exact den_none (by simp) le_rfl
  --> a : α;  h✝ : a ∉ s
  --> ih : (∀ i ∈ s, Den Y (E i) (c i)) → Den Y (fun σ => ∃ i ∈ s, E i σ) (∑ i ∈ s, c i)
  --> h : ∀ i ∈ cons a s h✝, Den Y (E i) (c i)
  --> ⊢ Den Y (fun σ => ∃ i ∈ cons a s h✝, E i σ) (∑ i ∈ cons a s h✝, c i)
  | cons a s _ ih => rw [forall_mem_cons] at h; /-> h : Den Y (E a) (c a) ∧ ∀ x ∈ s, Den Y (E x) (c x) -/ simpa using h.1.or (ih h.2)
lemma den_lim (h : ∀ ε > 0, Den Y E (c + ε)) : Den Y E c := fun d hd => h ((d - c) / 2) (by linarith) d (by linarith)

lemma expmom {α} (T : Finset α) (E : α → (Pt → ι → Bool) → Prop) {B z l : ℝ} (hz : 0 ≤ z) (hl : 0 < l)
    (h : ∀ S ⊆ T, Y.md.Pr N L (fun σ => ∀ v ∈ S, E v σ) ≤ Real.exp B * z ^ S.card) :
    ∑ v ∈ T, Y.md.Pr N L (E v) ≤ (1 + l) / l * B + T.card * ((1 + l) * z) := by
  have hZ := Y.md.Z_pos N L
  --> hZ : 0 < Y.md.Z N L
  have h1 := Y.md.jensen (N := N) (L := L) fun σ => ∑ v ∈ T, Real.log (1 + l) * ind (E v σ)
  --> h1 : Real.exp ((Y.md.Zf N L fun σ => ∑ v ∈ T, Real.log (1 + l) * ind (E v σ)) / Y.md.Z N L) * Y.md.Z N L ≤ Y.md.Zf N L fun σ => Real.exp (∑ v ∈ T, Real.log (1 + l) * ind (E v σ))
  have e (p) : Real.exp (Real.log (1 + l) * ind p) = 1 + l * ind p := by
    by_cases h : p <;> simp [h, Real.exp_log (add_pos one_pos hl)]
  simp only [Real.exp_sum, e, prod_one_add, prod_mul_distrib, prod_ind, Model.Zf_sum, Model.Zf_mul, Model.Zf_ind, ← mul_assoc] at h1
  --> h1 : Real.exp ((∑ x ∈ T, Real.log (1 + l) * Y.md.Pr N L (E x) * Y.md.Z N L) / Y.md.Z N L) * Y.md.Z N L ≤ ∑ x ∈ T.powerset, ((∏ x ∈ x, l) * Y.md.Pr N L fun σ => ∀ i ∈ x, E i σ) * Y.md.Z N L
  rw [← sum_mul, ← sum_mul, mul_le_mul_iff_left₀ hZ, mul_div_cancel_right₀ _ hZ.ne', ← mul_sum] at h1
  --> h1 : Real.exp (Real.log (1 + l) * ∑ i ∈ T, Y.md.Pr N L (E i)) ≤ ∑ i ∈ T.powerset, (∏ x ∈ i, l) * Y.md.Pr N L fun σ => ∀ i_1 ∈ i, E i_1 σ
  have h2 := h1.trans (sum_le_sum fun S hS => mul_le_mul_of_nonneg_left (h S (mem_powerset.1 hS)) (by positivity))
  --> h2 : Real.exp (Real.log (1 + l) * ∑ i ∈ T, Y.md.Pr N L (E i)) ≤ ∑ i ∈ T.powerset, (∏ x ∈ i, l) * (Real.exp B * z ^ #i)
  simp only [← prod_const, mul_left_comm _ (Real.exp B), ← mul_sum, ← prod_mul_distrib, ← prod_one_add] at h2
  --> h2 : Real.exp (Real.log (1 + l) * ∑ i ∈ T, Y.md.Pr N L (E i)) ≤ Real.exp B * ∏ i ∈ T, (1 + l * z)
  grw [add_comm 1 (l * z), Real.add_one_le_exp (l * z), ← Real.exp_sum, ← Real.exp_add, Real.exp_le_exp] at h2
  --> h2 : Real.log (1 + l) * ∑ i ∈ T, Y.md.Pr N L (E i) ≤ B + ∑ x ∈ T, l * z
  have h3 : 0 ≤ ∑ v ∈ T, Y.md.Pr N L (E v) := sum_nonneg fun _ _ => Model.Pr_nonneg ..
  grw [← Real.one_sub_inv_le_log_of_pos (add_pos one_pos hl), sum_const, nsmul_eq_mul] at h2
  --> h2 : (1 - (1 + l)⁻¹) * ∑ i ∈ T, Y.md.Pr N L (E i) ≤ B + ↑(#T) * (l * z)
  field_simp at h2 ⊢; /-> h2 : (1 + l - 1) * ∑ i ∈ T, Y.md.Pr N L (E i) ≤ (1 + l) * (B + l * ↑(#T) * z)  ⊢ l * ∑ i ∈ T, Y.md.Pr N L (E i) ≤ (1 + l) * (B + l * ↑(#T) * z) -/ linarith

theorem den_marks (K : Finset (Mark M)) : Den (ring M J w) (fun σ => ∀ μ ∈ K, Holds σ μ) (∏ μ ∈ K, mwt μ) := by
  intro d hd
  --> d : ℝ;  hd : d > ∏ μ ∈ K, mwt μ
  --> ⊢ ∀ᶠ (m : ℕ) in atTop, (∑ v ∈ sqr m, (ring M J w).md.Pr (2 * m + 1) (2 * m + 1) fun σ => (fun σ => ∀ μ ∈ K, Holds σ μ) (shf v σ)) ≤ d * ↑(vol m)
  have z0 : 0 < ∏ μ ∈ K, mwt μ := prod_pos fun _ _ => mwt_pos _
  obtain ⟨C, c1, hC⟩ := (rm M J w).le_Zs
  --> C : ℝ;  c1 : 1 ≤ C;  hC : ∀ (m : ℕ), (rm M J w).κ ^ vol m ≤ C ^ (2 * (m + 1)) * (rm M J w).Zs m
  obtain ⟨R, r0, hR⟩ := ((eventually_gt_atTop 0).and (K.eventually_all.2 fun μ _ => eventually_gt_atTop (2 * (μ.1.1.natAbs + μ.1.2.natAbs)))).exists
  --> R : ℕ;  r0 : 0 < R;  hR : ∀ i ∈ K, 2 * (i.1.1.natAbs + i.1.2.natAbs) < R
  generalize hz : ∏ μ ∈ K, mwt μ = z at *
  --> z : ℝ;  hz : ∏ μ ∈ K, mwt μ = z;  hd : d > z;  z0 : 0 < z
  obtain ⟨l, l0, hl⟩ := exists_pos_mul_lt (sub_pos.2 hd) z
  --> l : ℝ;  l0 : 0 < l;  hl : z * l < d - z
  filter_upwards [(Model.tend_small (R * R * ((1 + l) / l) * Real.log C)).eventually_le_const (sub_pos.2 hl)] with m hm
  --> m : ℕ;  hm : ↑R * ↑R * ((1 + l) / l) * Real.log C / (2 * (↑m + 1)) ≤ d - z - z * l
  --> ⊢ (∑ v ∈ sqr m, (ring M J w).md.Pr (2 * m + 1) (2 * m + 1) fun σ => ∀ μ ∈ K, Holds (shf v σ) μ) ≤ d * ↑(vol m)
  have mp (v) (_ : v ∈ sqr m) : (v.1 % R, v.2 % R) ∈ rect R R := by simp [mem_rect, Int.emod_nonneg, Int.emod_lt_of_pos, r0, r0.ne']
  rw [← sum_fiberwise_of_maps_to mp]
  --> ⊢ (∑ j ∈ rect R R, ∑ i ∈ sqr m with (i.1 % ↑R, i.2 % ↑R) = j, (ring M J w).md.Pr (2 * m + 1) (2 * m + 1) fun σ => ∀ μ ∈ K, Holds (shf i σ) μ) ≤ d * ↑(vol m)
  refine (sum_le_sum fun c _ => expmom (B := (2 * (m + 1) : ℕ) * Real.log C) _ _ z0.le l0 fun S hS => ?_).trans ?_
  --> c : ℤ × ℤ;  x✝ : c ∈ rect R R;  S : Finset Pt;  hS : S ⊆ {i ∈ sqr m | (i.1 % ↑R, i.2 % ↑R) = c}
  --> ⊢ ((ring M J w).md.Pr (2 * m + 1) (2 * m + 1) fun σ => ∀ v ∈ S, ∀ μ ∈ K, Holds (shf v σ) μ) ≤ Real.exp (↑(2 * (m + 1)) * Real.log C) * z ^ #S
  · refine (Model.Pr_mono _ (F := fun σ => ∀ μ ∈ (S ×ˢ K).image fun x => (x.2.1 + x.1, x.2.2), Holds σ μ) fun σ _ h =>
      forall_mem_image.2 fun x hx => ?_).trans ?_
    --> σ : Pt → Fin M → Bool;  x✝ : σ ∈ (ring M J w).md.Conf (2 * m + 1) (2 * m + 1)
    --> h : ∀ v ∈ S, ∀ μ ∈ K, Holds (shf v σ) μ;  x : Pt × Mark M;  hx : x ∈ S ×ˢ K
    --> ⊢ Holds σ (x.2.1 + x.1, x.2.2)
    · simpa [Holds, shf, add_right_comm] using h _ (mem_product.1 hx).1 _ (mem_product.1 hx).2
    --> ⊢ ((ring M J w).md.Pr (2 * m + 1) (2 * m + 1) fun σ => ∀ μ ∈ image (fun x => (x.2.1 + x.1, x.2.2)) (S ×ˢ K), Holds σ μ) ≤ …
    rw [Model.Pr, div_le_iff₀ (Model.Z_pos ..), Real.exp_nat_mul, Real.exp_log (by positivity)]
    --> ⊢ ((ring M J w).md.Zf (2 * m + 1) (2 * m + 1) fun σ => ind (∀ μ ∈ …, Holds σ μ)) ≤ C ^ (2 * (m + 1)) * z ^ #S * (ring M J w).md.Z (2 * m + 1) (2 * m + 1)
    refine (marks_le _ _ fun _ => .inl le_rfl).trans ?_
    --> ⊢ (∏ μ ∈ …, mwt μ) * ∏ t ∈ range (2 * m + 1 + 1), (rm M J w).κ ^ (2 * m + 1 + 1) ≤ …
    rw [prod_image, prod_product, prod_congr rfl fun _ _ => by exact hz, prod_const, prod_const, card_range, ← pow_mul, mul_right_comm, mul_comm]
    --> ⊢ (rm M J w).κ ^ ((2 * m + 1 + 1) * (2 * m + 1 + 1)) * z ^ #S ≤ C ^ (2 * (m + 1)) * … * z ^ #S
    · exact mul_le_mul_of_nonneg_right (hC m) (by positivity)
    --> ⊢ Set.InjOn (fun x => (x.2.1 + x.1, x.2.2)) ↑(S ×ˢ K)
    rintro ⟨u, p, a⟩ h1 ⟨v, q, b⟩ h2 h
    --> u p : Pt;  a : Fin M × Fin 4 ⊕ Fin M × Fin M;  h1 : (u, p, a) ∈ ↑(S ×ˢ K);  v q : Pt
    --> b : Fin M × Fin 4 ⊕ Fin M × Fin M;  h2 : (v, q, b) ∈ ↑(S ×ˢ K)
    --> h : (fun x => (x.2.1 + x.1, x.2.2)) (u, p, a) = (fun x => (x.2.1 + x.1, x.2.2)) (v, q, b)
    --> ⊢ (u, p, a) = (v, q, b)
    simp only [mem_coe, mem_product, Prod.mk.injEq] at h1 h2 h
    --> h1 : u ∈ S ∧ (p, a) ∈ K;  h2 : v ∈ S ∧ (q, b) ∈ K;  h : p + u = q + v ∧ a = b
    suffices u = v by simpa [this] using h
    have e := (mem_filter.1 (hS h1.1)).2.trans (mem_filter.1 (hS h2.1)).2.symm
    --> e : (u.1 % ↑R, u.2 % ↑R) = (v.1 % ↑R, v.2 % ↑R)
    have a := hR _ h1.2; have b := hR _ h2.2
    --> h1 : u ∈ S ∧ (p, a✝) ∈ K;  h2 : v ∈ S ∧ (q, b✝) ∈ K;  h : p + u = q + v ∧ a✝ = b✝
    --> a : 2 * ((p, a✝).1.1.natAbs + (p, a✝).1.2.natAbs) < R
    --> b : 2 * ((q, b✝).1.1.natAbs + (q, b✝).1.2.natAbs) < R
    simp only [Prod.ext_iff, Prod.fst_add, Prod.snd_add] at e h a b ⊢
    --> a : 2 * (p.1.natAbs + p.2.natAbs) < R;  b : 2 * (q.1.natAbs + q.2.natAbs) < R
    --> e : u.1 % ↑R = v.1 % ↑R ∧ u.2 % ↑R = v.2 % ↑R
    --> h : (p.1 + u.1 = q.1 + v.1 ∧ p.2 + u.2 = q.2 + v.2) ∧ a✝ = b✝  ⊢ u.1 = v.1 ∧ u.2 = v.2
    have := Int.eq_zero_of_dvd_of_natAbs_lt_natAbs (Int.ModEq.dvd e.1) (by clear e; /-> ⊢ (v.1 - u.1).natAbs < (↑R).natAbs -/ omega)
    --> this : v.1 - u.1 = 0
    have := Int.eq_zero_of_dvd_of_natAbs_lt_natAbs (Int.ModEq.dvd e.2) (by clear e; /-> ⊢ (v.2 - u.2).natAbs < (↑R).natAbs -/ omega)
    --> this : v.2 - u.2 = 0
    clear e; omega
  --> ⊢ ∑ i ∈ rect R R, ((1 + l) / l * (↑(2 * (m + 1)) * Real.log C) + ↑(#({i_1 ∈ sqr m | (i_1.1 % ↑R, i_1.2 % ↑R) = i})) * ((1 + l) * z)) ≤ d * ↑(vol m)
  · rw [sum_add_distrib, ← sum_mul (a := (1 + l) * z), ← Nat.cast_sum, ← card_eq_sum_card_fiberwise mp]
    --> ⊢ ∑ x ∈ rect R R, (1 + l) / l * (↑(2 * (m + 1)) * Real.log C) + ↑(#(sqr m)) * ((1 + l) * z) ≤ d * ↑(vol m)
    grw [card_sqr]
    --> ⊢ ∑ x ∈ rect R R, (1 + l) / l * (↑(2 * (m + 1)) * Real.log C) + ↑(vol m) * ((1 + l) * z) ≤ d * ↑(vol m)
    rw [div_le_iff₀ (by positivity)] at hm
    --> hm : ↑R * ↑R * ((1 + l) / l) * Real.log C ≤ (d - z - z * l) * (2 * (↑m + 1))
    have := mul_le_mul_of_nonneg_right hm (show (0 : ℝ) ≤ m + 1 by positivity)
    --> this : ↑R * ↑R * ((1 + l) / l) * Real.log C * (↑m + 1) ≤ (d - z - z * l) * (2 * (↑m + 1)) * (↑m + 1)
    simp [vol]; /-> ⊢ ↑R * ↑R * ((1 + l) / l * (2 * (↑m + 1) * Real.log C)) + 2 * (↑m + 1) * (2 * (↑m + 1)) * ((1 + l) * z) ≤ d * (2 * (↑m + 1) * (2 * (↑m + 1))) -/ linarith

lemma pair_one {y B r} (h : Pair y (fun p => ind (p = r)) B) (𝒞 u) : gg y 𝒞 u (u + r) ≤ B := by simpa using h u {u + r} 𝒞

def cts (Y : Lay ι) (N L : ℕ) (v : Pt) : Finset (Finset Edge) := (Y.md.Conf N L ×ˢ univ ×ˢ rect N L).image fun x => ct (shf v x.1) x.2.1 (x.2.2 - v)
lemma mem_cts {σ v u z} (h : σ ∈ Y.md.Conf N L) (hu : shf v σ u z = true) : ct (shf v σ) z u ∈ cts Y N L v :=
  mem_image.2 ⟨(σ, z, u + v), by simp [h, Y.mem_Conf.1 h _ _ hu], by simp⟩

theorem den_tame {g0} (hg : Pair 0.30185 (fun p => ind (p = 0)) g0) (hw : WOk M J w) {ε : ℝ} (hε : 0 < ε) :
    ∃ 𝒞 : Pt → Finset (Finset Edge), Den (ring M J w) (fun σ => ∃ u z, σ u z = true ∧ ct σ z u ∉ 𝒞 u) ε := by
  obtain ⟨η, η0, hη⟩ := exists_pos_mul_lt hε M
  --> η : ℝ;  η0 : 0 < η;  hη : ↑M * η < ε
  obtain ⟨e, e0, s, e1, e2⟩ := posSumOfEncodable η0 Pt
  --> e : Pt → ℝ;  e0 : ∀ (i : Pt), 0 < e i;  s : ℝ;  e1 : HasSum e s;  e2 : s ≤ η
  have this (u) : ∃ 𝒞, ∀ 𝒟, gg 0.30185 (𝒟 \ 𝒞) u u ≤ e u := by
    have : BddAbove (Set.range (gg 0.30185 · u u)) := ⟨g0, by rintro _ ⟨𝒞, rfl⟩; /-> 𝒞 : Finset (Finset Edge)  ⊢ (fun x => gg 0.30185 x u u) 𝒞 ≤ g0 -/ simpa using pair_one hg 𝒞 u⟩
    obtain ⟨𝒞, h⟩ := exists_lt_of_lt_ciSup (sub_lt_self (⨆ 𝒞, gg 0.30185 𝒞 u u) (e0 u))
    --> 𝒞 : Finset (Finset Edge);  h : (⨆ 𝒞, gg 0.30185 𝒞 u u) - e u < gg 0.30185 𝒞 u u
    refine ⟨𝒞, fun 𝒟 => ?_⟩
    --> 𝒟 : Finset (Finset Edge)
    have := le_ciSup this (𝒟 \ 𝒞 ∪ 𝒞)
    --> this : gg 0.30185 (𝒟 \ 𝒞 ∪ 𝒞) u u ≤ ⨆ x, gg 0.30185 x u u
    simp only [gg, sel, sum_filter, sum_union sdiff_disjoint] at *
    --> this✝ : BddAbove (Set.range fun x => ∑ a ∈ x, if Cyc a ∧ Encl a u ∧ Encl a u then 0.30185 ^ #a else 0)
    --> h : (⨆ 𝒞, ∑ a ∈ 𝒞, if Cyc a ∧ Encl a u ∧ Encl a u then 0.30185 ^ #a else 0) - e u < ∑ a ∈ 𝒞, if Cyc a ∧ Encl a u ∧ Encl a u then 0.30185 ^ #a else 0
    --> this : ((∑ a ∈ 𝒟 \ 𝒞, if Cyc a ∧ Encl a u ∧ Encl a u then 0.30185 ^ #a else 0) + ∑ a ∈ 𝒞, if Cyc a ∧ Encl a u ∧ Encl a u then 0.30185 ^ #a else 0) ≤ ⨆ x, ∑ a ∈ x, if Cyc a ∧ Encl a u ∧ Encl a u then 0.30185 ^ #a else 0
    --> ⊢ (∑ a ∈ 𝒟 \ 𝒞, if Cyc a ∧ Encl a u ∧ Encl a u then 0.30185 ^ #a else 0) ≤ e u
    linarith
  choose 𝒞 h using this
  --> 𝒞 : Pt → Finset (Finset Edge)
  --> h : ∀ (u : Pt) (𝒟 : Finset (Finset Edge)), gg 0.30185 (𝒟 \ 𝒞 u) u u ≤ e u
  refine ⟨𝒞, den_of_Pr fun n v => (Model.Pr_ex _ ((univ ×ˢ (rect n n).image (· - v)).sigma fun x : Fin M × Pt => sel (cts (ring M J w) n n v \ 𝒞 x.2) x.2 x.2)
    (fun x (σ : Cf M) => ∀ e ∈ x.2.map (addRightEmbedding (v, 0)), σ e.1 x.1.1 = true ∧ σ (Edge.to e) x.1.1 = false) ?_).trans ?_⟩
  --> n : ℕ;  v : Pt
  --> ⊢ ∀ σ ∈ (ring M J w).md.Conf n n, (∃ u z, shf v σ u z = true ∧ ct (shf v σ) z u ∉ 𝒞 u) → ∃ i ∈ (univ ×ˢ image (fun x => x - v) (rect n n)).sigma fun x => sel (cts (ring M J w) n n v \ 𝒞 x.2) x.2 x.2, ∀ e ∈ Finset.map (addRightEmbedding (v, 0)) i.snd, σ e.1 i.fst.1 = true ∧ σ (Edge.to e) i.fst.1 = false
  · intro σ hσ ⟨u, z, h1, h2⟩
    --> σ : Pt → Fin M → Bool;  hσ : σ ∈ (ring M J w).md.Conf n n;  u : Pt;  z : Fin M
    --> h1 : shf v σ u z = true;  h2 : ct (shf v σ) z u ∉ 𝒞 u
    have := ((fini_conf hσ).shf v).ct z
    --> this : IsCt (fun x => shf v σ x z) (ct (shf v σ) z)
    refine ⟨⟨(z, u), ct (shf v σ) z u⟩, mem_sigma.2 ⟨mem_product.2 ⟨mem_univ _, mem_image.2 ⟨_, ((Lay.mem_Conf _).1 hσ _ _ h1).1, by simp⟩⟩,
      mem_sel.2 ⟨mem_sdiff.2 ⟨mem_cts hσ h1, h2⟩, by simp [this.cyc u h1]⟩⟩, forall_mem_map.2 fun e he => ?_⟩
    --> e0 : ∀ (i : Pt), 0 < e✝ i;  e1 : HasSum e✝ s
    --> h : ∀ (u : Pt) (𝒟 : Finset (Finset Edge)), gg 0.30185 (𝒟 \ 𝒞 u) u u ≤ e✝ u;  e : Pt × Fin 4
    --> he : e ∈ ⟨(z, u), ct (shf v σ) z u⟩.snd
    --> ⊢ σ ((addRightEmbedding (v, 0)) e).1 ⟨(z, u), ct (shf v σ) z u⟩.fst.1 = true ∧ σ (Edge.to ((addRightEmbedding (v, 0)) e)) ⟨(z, u), ct (shf v σ) z u⟩.fst.1 = false
    simpa [shf, Edge.to, add_right_comm] using this.bdry u e he
  --> n : ℕ;  v : Pt
  --> ⊢ (∑ i ∈ (univ ×ˢ image (fun x => x - v) (rect n n)).sigma fun x => sel (cts (ring M J w) n n v \ 𝒞 x.2) x.2 x.2, (ring M J w).md.Pr n n fun σ => ∀ e ∈ Finset.map (addRightEmbedding (v, 0)) i.snd, σ e.1 i.fst.1 = true ∧ σ (Edge.to e) i.fst.1 = false) ≤ ε
  · refine (sum_le_sum fun _ _ => (vanB hw _ _).trans (pow_le_pow_left₀ (b := 0.30185) xx_pos.le (by linarith [xx_le]) _)).trans ?_
    --> ⊢ ∑ i ∈ …, 0.30185 ^ #(Finset.map (addRightEmbedding (v, 0)) i.snd) ≤ ε
    simp only [sum_sigma, card_map]
    --> ⊢ ∑ x ∈ univ ×ˢ image (fun x => x - v) (rect n n), ∑ x ∈ …, 0.30185 ^ #x ≤ ε
    refine (sum_le_sum fun x _ => h x.2 _).trans ?_
    --> ⊢ ∑ i ∈ univ ×ˢ image (fun x => x - v) (rect n n), e i.2 ≤ ε
    rw [sum_product]
    --> ⊢ ∑ x, ∑ y ∈ image (fun x => x - v) (rect n n), e (x, y).2 ≤ ε
    grw [sum_le_sum fun _ _ => sum_le_hasSum _ (fun u _ => (e0 u).le) e1, e2]
    --> ⊢ ∑ i, η ≤ ε
    simpa using hη.le

def Pres {ι} (σ : Pt → ι → Bool) (Γ : Finset (ι × Finset Edge)) : Prop := ∀ g ∈ Γ, ∃ u, σ u g.1 = true ∧ ct σ g.1 u = g.2
lemma Pres.inj {ι} {σ : Pt → ι → Bool} {Γ} (h : Pres σ Γ) (hσ : Fini σ) {z C D e} (h1 : (z, C) ∈ Γ) (h2 : (z, D) ∈ Γ) : e ∈ C → e ∈ D → C = D := by
  obtain ⟨u, -, rfl : ct σ z u = C⟩ := h _ h1
  --> u : Pt;  h1 : (z, ct σ z u) ∈ Γ  ⊢ e ∈ ct σ z u → e ∈ D → ct σ z u = D
  obtain ⟨v, -, rfl : ct σ z v = D⟩ := h _ h2
  --> v : Pt;  h2 : (z, ct σ z v) ∈ Γ  ⊢ e ∈ ct σ z u → e ∈ ct σ z v → ct σ z u = ct σ z v
  exact (hσ.ct z).dis u v e
lemma Pres.bdry {ι} {σ : Pt → ι → Bool} {Γ} (h : Pres σ Γ) (hσ : Fini σ) {z C} (h1 : (z, C) ∈ Γ) : Bal C ∧ Bdry (σ · z) C := by
  obtain ⟨u, a, rfl : ct σ z u = C⟩ := h _ h1
  --> u : Pt;  h1 : (z, ct σ z u) ∈ Γ;  a : σ u (z, ct σ z u).1 = true
  --> ⊢ Bal (ct σ z u) ∧ Bdry (fun x => σ x z) (ct σ z u)
  exact ⟨((hσ.ct z).cyc u a).1.1, (hσ.ct z).bdry u⟩
def inside (𝒞 : Finset (Finset Edge)) : Finset Pt := 𝒞.biUnion fun C => C.biUnion fun e => C.biUnion fun f => Icc e.1 f.1
lemma mem_inside {𝒞 C u} (h : C ∈ 𝒞) : Encl C u → u ∈ inside 𝒞 := fun ⟨⟨_, a, b⟩, _, c, d⟩ =>
  mem_biUnion.2 ⟨C, h, mem_biUnion.2 ⟨_, b, mem_biUnion.2 ⟨_, d, mem_Icc.2 ⟨⟨a, le_rfl⟩, c, le_rfl⟩⟩⟩⟩

end Ising
end
end

section -- T.Split

noncomputable section
namespace Ising
open Finset Matrix
open scoped Matrix.Norms.L2Operator

lemma kron_le {α β} [Fintype α] [DecidableEq α] [Fintype β] [DecidableEq β] (A : Matrix (α : Type) α ℝ) (B : Matrix (β : Type) β ℝ) (w : α × β → ℝ) :
    ∑ a, ∑ b, w a * w b * (A a.1 b.1 * B a.2 b.2) ≤ ‖A‖ * ‖B‖ * ∑ a, w a ^ 2 := by
  have h := sum_mul_sq_le_sq_mul_sq univ (fun x : α × β => (A *ᵥ fun i => w (i, x.2)) x.1) fun x => (Bᵀ *ᵥ fun j => w (x.1, j)) x.2
  --> h : (∑ i, (A *ᵥ fun i_1 => w (i_1, i.2)) i.1 * (Bᵀ *ᵥ fun j => w (i.1, j)) i.2) ^ 2 ≤ (∑ i, (A *ᵥ fun i_1 => w (i_1, i.2)) i.1 ^ 2) * ∑ i, (Bᵀ *ᵥ fun j => w (i.1, j)) i.2 ^ 2
  refine le_trans (le_of_eq ?_) (abs_le_of_sq_le_sq' (h.trans ?_) (by positivity)).2
  --> ⊢ … = ∑ i, (A *ᵥ fun i_1 => w (i_1, i.2)) i.1 * (Bᵀ *ᵥ fun j => w (i.1, j)) i.2
  · simp only [Fintype.sum_prod_type, mulVec, dotProduct, sum_mul_sum, transpose_apply]
    --> ⊢ ∑ x, ∑ x_1, ∑ x_2, ∑ x_3, w (x, x_1) * w (x_2, x_3) * (A x x_2 * B x_1 x_3) = ∑ x, ∑ x_1, ∑ x_2, ∑ x_3, A x x_2 * w (x_2, x_1) * (B x_3 x_1 * w (x, x_3))
    congr! 1; rw [sum_comm_cycle]; congr! 1; rw [sum_comm]; congr! 2; /-> x✝³ : α;  a✝³ : x✝³ ∈ univ;  x✝² : β;  a✝² : x✝² ∈ univ;  x✝¹ : α;  a✝¹ : x✝¹ ∈ univ;  x✝ : β;  a✝ : x✝ ∈ univ  ⊢ w (x✝³, x✝) * w (x✝¹, x✝²) * (A x✝³ x✝¹ * B x✝ x✝²) = A x✝³ x✝¹ * w (x✝¹, x✝²) * (B x✝ x✝² * w (x✝³, x✝)) -/ ring
  --> ⊢ (∑ i, (A *ᵥ fun i_1 => w (i_1, i.2)) i.1 ^ 2) * ∑ i, (Bᵀ *ᵥ fun j => w (i.1, j)) i.2 ^ 2 ≤ (‖A‖ * ‖B‖ * ∑ a, w a ^ 2) ^ 2
  · rw [Fintype.sum_prod_type_right, Fintype.sum_prod_type]; dsimp only
    --> ⊢ (∑ y, ∑ x, (A *ᵥ fun i => w (i, y)) x ^ 2) * ∑ x, ∑ y, (Bᵀ *ᵥ fun j => w (x, j)) y ^ 2 ≤ (‖A‖ * ‖B‖ * ∑ a, w a ^ 2) ^ 2
    grw [mulVec_sq_le, mulVec_sq_le]
    --> ⊢ (∑ y, ‖A‖ ^ 2 * ∑ i, w (i, y) ^ 2) * ∑ x, ‖Bᵀ‖ ^ 2 * ∑ i, w (x, i) ^ 2 ≤ (‖A‖ * ‖B‖ * ∑ a, w a ^ 2) ^ 2
    rw [← mul_sum, ← mul_sum, norm_tr, sum_comm, Fintype.sum_prod_type]; apply le_of_eq; /-> ⊢ (‖A‖ ^ 2 * ∑ y, ∑ x, w (y, x) ^ 2) * (‖B‖ ^ 2 * ∑ i, ∑ i_1, w (i, i_1) ^ 2) = (‖A‖ * ‖B‖ * ∑ x, ∑ y, w (x, y) ^ 2) ^ 2 -/ ring

namespace Model
variable {X : Type} [Fintype X] [DecidableEq X] (M : Model X) {N L : ℕ} {R : X → X → ℝ}
def Fac (R : X → X → ℝ) : Prop := ∀ c d, ∑ s, R c s * R d s = Real.exp (-M.U c d)
def hb (c d : X) : ℝ := ind (M.ok c) * ind (M.ok d) * Real.exp (-((M.V c + M.V d) / 4 + M.U c d / 2))
def hw (a : Fin L → X) : ℝ := ∏ i ∈ range (L + 1), M.hb (pad M.e M.e a (i - 1)) (pad M.e M.e a i)
def half (R : X → X → ℝ) (L : ℕ) : Matrix (Fin L → X) (Fin L → X) ℝ := .of fun a s => M.hw a * ∏ i, R (a i) (s i)
lemma sum_ends (f : ℤ → ℝ) (h1 : f (-1) = 0) (h2 : f L = 0) : ∑ i ∈ range (L + 1), (f (i - 1) + f i) / 2 = ∑ i : Fin L, f i := by
  rw [← sum_div, sum_add_distrib, sum_range_succ', sum_range_succ]; /-> ⊢ (∑ k ∈ range L, f (↑(k + 1) - 1) + f (↑0 - 1) + (∑ x ∈ range L, f ↑x + f ↑L)) / 2 = ∑ i, f ↑↑i -/ simp [h1, h2, sum_range]

lemma half_mul (h : M.Fac R) (L) : M.half R L * (M.half R L)ᵀ = M.T L := by
  ext a b
  --> a b : Fin L → X  ⊢ (M.half R L * (M.half R L)ᵀ) a b = M.T L a b
  simp only [mul_apply, half, of_apply, transpose_apply, mul_mul_mul_comm (M.hw a), ← mul_sum, ← prod_mul_distrib]
  --> ⊢ M.hw a * M.hw b * ∑ i, ∏ x, R (a x) (i x) * R (b x) (i x) = M.T L a b
  rw [← Fintype.prod_sum fun i s => R (a i) s * R (b i) s]
  --> ⊢ M.hw a * M.hw b * ∏ i, ∑ j, R (a i) j * R (b i) j = M.T L a b
  have := sum_ends (L := L) (fun i => -M.U (pad M.e M.e a i) (pad M.e M.e b i)) (by simp [pad]) (by simp [pad])
  --> this : ∑ i ∈ range (L + 1), (-M.U (pad M.e M.e a (↑i - 1)) (pad M.e M.e b (↑i - 1)) + -M.U (pad M.e M.e a ↑i) (pad M.e M.e b ↑i)) / 2 = ∑ i, -M.U (pad M.e M.e a ↑↑i) (pad M.e M.e b ↑↑i)
  simp only [pad_fin] at this
  --> this : … = ∑ x, -M.U (a x) (b x)
  simp only [h _ _]
  --> ⊢ M.hw a * M.hw b * ∏ x, Real.exp (-M.U (a x) (b x)) = M.T L a b
  rw [← Real.exp_sum, ← this, Real.exp_sum, hw, hw, ← prod_mul_distrib, ← prod_mul_distrib, T, rowM, of_apply]
  --> ⊢ ∏ x ∈ range (L + 1), M.hb (pad M.e M.e a (↑x - 1)) (pad M.e M.e a ↑x) * M.hb (pad M.e M.e b (↑x - 1)) (pad M.e M.e b ↑x) * Real.exp ((-M.U (pad M.e M.e a (↑x - 1)) (pad M.e M.e b (↑x - 1)) + -M.U (pad M.e M.e a ↑x) (pad M.e M.e b ↑x)) / 2) = ∏ i ∈ range (L + 1), M.base ![pad M.e M.e b ↑i, pad M.e M.e b (↑i - 1), pad M.e M.e a (↑i - 1), pad M.e M.e a ↑i]
  congr! 1
  --> a✝ : x✝ ∈ range (L + 1)
  --> ⊢ M.hb (pad M.e M.e a (↑x✝ - 1)) (pad M.e M.e a ↑x✝) * M.hb (pad M.e M.e b (↑x✝ - 1)) (pad M.e M.e b ↑x✝) * Real.exp ((-M.U (pad M.e M.e a (↑x✝ - 1)) (pad M.e M.e b (↑x✝ - 1)) + -M.U (pad M.e M.e a ↑x✝) (pad M.e M.e b ↑x✝)) / 2) = M.base ![pad M.e M.e b ↑x✝, pad M.e M.e b (↑x✝ - 1), pad M.e M.e a (↑x✝ - 1), pad M.e M.e a ↑x✝]
  simp only [base_vec, hb, neg_add, add_div, neg_div, Real.exp_add, M.U_comm]; ring

lemma split (h : M.Fac R) {B : ℝ} (b0 : 0 < B) (hB : ∀ N L, ∀ p ∈ rect N L, 1 ≤ B * M.Pr N L (· p = M.e)) (K L) :
    M.lam (K + 1 + L) ≤ B * (M.lam K * M.lam L) := by
  have : Nonempty X := ⟨M.e⟩
  have l0 := mul_pos (M.lam_pos K) (M.lam_pos L)
  --> l0 : 0 < M.lam K * M.lam L
  let f (a : (Fin K → X) × (Fin L → X)) (i : ℤ) := if i ≤ K then pad M.e M.e a.1 i else pad M.e M.e a.2 (i - (K + 1))
  let j (a) (i : Fin (K + 1 + L)) := f a i
  have j1 (a i) : pad M.e M.e (j a) i = f a i := by
    obtain h | h | ⟨i, rfl⟩ := pad_cases (K + 1 + L) i
    --> h : i < 0
    iterate 2 simp (disch := omega) only [f, pad_lo, pad_hi, if_pos, if_neg]
    --> i : Fin (K + 1 + L)  ⊢ pad M.e M.e (j a) ↑↑i = f a ↑↑i
    exact pad_fin _
  have j2 (a b) : M.T _ (j a) (j b) = M.T K a.1 b.1 * M.T L a.2 b.2 := by
    have e (a) (i : ℤ) (h : -1 ≤ i) : f a (K + 1 + i) = pad M.e M.e a.2 i := by
      simp only [f]; split_ifs; /-> h✝ : ↑K + 1 + i ≤ ↑K  ⊢ pad M.e M.e a.1 (↑K + 1 + i) = pad M.e M.e a.2 i -/ exacts [(pad_hi (by omega)).trans (pad_lo (by omega)).symm, by simp]
    simp only [T, rowM, of_apply, j1]
    --> ⊢ ∏ x ∈ range (K + 1 + L + 1), M.base ![f b ↑x, f b (↑x - 1), f a (↑x - 1), f a ↑x] = (∏ x ∈ range (K + 1), M.base ![pad M.e M.e b.1 ↑x, pad M.e M.e b.1 (↑x - 1), pad M.e M.e a.1 (↑x - 1), pad M.e M.e a.1 ↑x]) * ∏ x ∈ range (L + 1), M.base ![pad M.e M.e b.2 ↑x, pad M.e M.e b.2 (↑x - 1), pad M.e M.e a.2 (↑x - 1), pad M.e M.e a.2 ↑x]
    rw [add_assoc _ L, prod_range_add]
    --> ⊢ (∏ x ∈ range (K + 1), …) * ∏ x ∈ range (L + 1), M.base ![f b ↑(K + 1 + x), f b (↑(K + 1 + x) - 1), f a (↑(K + 1 + x) - 1), f a ↑(K + 1 + x)] = …
    congr! 2 with i hi i
    --> i : ℕ;  hi : i ∈ range (K + 1)
    --> ⊢ M.base ![f b ↑i, f b (↑i - 1), f a (↑i - 1), f a ↑i] = M.base ![pad M.e M.e b.1 ↑i, pad M.e M.e b.1 (↑i - 1), pad M.e M.e a.1 (↑i - 1), pad M.e M.e a.1 ↑i]
    · rw [mem_range] at hi; /-> hi : i < K + 1 -/ simp (disch := omega) only [f, if_pos]
    --> i : ℕ;  a✝ : i ∈ range (L + 1)
    --> ⊢ M.base ![f b ↑(K + 1 + i), f b (↑(K + 1 + i) - 1), f a (↑(K + 1 + i) - 1), f a ↑(K + 1 + i)] = M.base ![pad M.e M.e b.2 ↑i, pad M.e M.e b.2 (↑i - 1), pad M.e M.e a.2 (↑i - 1), pad M.e M.e a.2 ↑i]
    · push_cast; /-> ⊢ M.base ![f b (↑K + 1 + ↑i), f b (↑K + 1 + ↑i - 1), f a (↑K + 1 + ↑i - 1), f a (↑K + 1 + ↑i)] = … -/ simp (disch := omega) only [add_sub_assoc, e]
  --> j2 : ∀ (a b : (Fin K → X) × (Fin L → X)), M.T (K + 1 + L) (j a) (j b) = M.T K a.1 b.1 * M.T L a.2 b.2
  have j3 (a : Fin (K + 1 + L) → X) (h : a ⟨K, by omega⟩ = M.e) : ∃ b, j b = a := by
    refine ⟨(fun i => a ⟨i, by omega⟩, fun i => a (i.natAdd _)), funext fun i => ?_⟩
    --> i : Fin (K + 1 + L)  ⊢ j (fun i => a ⟨↑i, ⋯⟩, fun i => a (Fin.natAdd (K + 1) i)) i = a i
    simp only [j, f, pad]; /-> ⊢ (if ↑↑i ≤ ↑K then if h : ↑↑i < 0 then M.e else if h_1 : ↑↑i < ↑K then a ⟨(↑↑i).toNat, ⋯⟩ else M.e else if h : ↑↑i - (↑K + 1) < 0 then M.e else if h_1 : ↑↑i - (↑K + 1) < ↑L then a (Fin.natAdd (K + 1) ⟨(↑↑i - (↑K + 1)).toNat, ⋯⟩) else M.e) = a i -/ split_ifs <;> first | omega | ((try rw [← h]); refine congrArg a (Fin.ext ?_); simp <;> omega)
  clear_value j; clear j1 f
  have key (u) : ∑ a, (M.half R _ *ᵥ u) (j a) ^ 2 ≤ M.lam K * M.lam L * ∑ s, u s ^ 2 := by
    rw [← M.half_mul h] at j2
    --> j2 : ∀ (a b : (Fin K → X) × (Fin L → X)), (M.half R (K + 1 + L) * (M.half R (K + 1 + L))ᵀ) (j a) (j b) = M.T K a.1 b.1 * M.T L a.2 b.2
    generalize M.half R _ = A at j2 ⊢
    --> A : Matrix (Fin (K + 1 + L) → X) (Fin (K + 1 + L) → X) ℝ
    --> j2 : ∀ (a b : (Fin K → X) × (Fin L → X)), (A * Aᵀ) (j a) (j b) = M.T K a.1 b.1 * M.T L a.2 b.2
    --> ⊢ ∑ a, (A *ᵥ u) (j a) ^ 2 ≤ M.lam K * M.lam L * ∑ s, u s ^ 2
    have h1 := kron_le (M.T K) (M.T L) fun a => (A *ᵥ u) (j a)
    --> h1 : ∑ a, ∑ b, (A *ᵥ u) (j a) * (A *ᵥ u) (j b) * (M.T K a.1 b.1 * M.T L a.2 b.2) ≤ ‖M.T K‖ * ‖M.T L‖ * ∑ a, (A *ᵥ u) (j a) ^ 2
    have h2 := sum_mul_sq_le_sq_mul_sq univ (fun s => ∑ a, (A *ᵥ u) (j a) * A (j a) s) u
    --> h2 : (∑ i, (∑ a, (A *ᵥ u) (j a) * A (j a) i) * u i) ^ 2 ≤ (∑ i, (∑ a, (A *ᵥ u) (j a) * A (j a) i) ^ 2) * ∑ i, u i ^ 2
    simp only [← j2, mul_apply, transpose_apply] at h1
    --> h1 : ∑ x, ∑ x_1, (A *ᵥ u) (j x) * (A *ᵥ u) (j x_1) * ∑ j_1, A (j x) j_1 * A (j x_1) j_1 ≤ …
    have e1 (w : _ → ℝ) : ∑ s, (∑ a, w a * A (j a) s) * u s = ∑ a, w a * (A *ᵥ u) (j a) := by
      simp only [sum_mul, mulVec, dotProduct, mul_sum, mul_assoc]; /-> ⊢ ∑ x, ∑ x_1, w x_1 * (A (j x_1) x * u x) = ∑ x, ∑ i, w x * (A (j x) i * u i) -/ exact sum_comm
    have e2 (w : _ → ℝ) : ∑ s, (∑ a, w a * A (j a) s) ^ 2 = ∑ a, ∑ b, w a * w b * ∑ s, A (j a) s * A (j b) s := by
      simp only [sq, sum_mul_sum]; simp only [mul_sum, mul_mul_mul_comm (w _) (w _)]; /-> ⊢ ∑ x, ∑ i, ∑ j_1, w i * A (j i) x * (w j_1 * A (j j_1) x) = ∑ x, ∑ x_1, ∑ x_2, w x * A (j x) x_2 * (w x_1 * A (j x_1) x_2) -/ exact sum_comm_cycle.symm
    grw [e1, e2, h1] at h2
    --> h2 : (∑ a, (A *ᵥ u) (j a) * (A *ᵥ u) (j a)) ^ 2 ≤ (‖M.T K‖ * ‖M.T L‖ * ∑ a, (A *ᵥ u) (j a) ^ 2) * ∑ i, u i ^ 2
    simp only [← sq] at h2
    --> h2 : (∑ x, (A *ᵥ u) (j x) ^ 2) ^ 2 ≤ (‖M.T K‖ * ‖M.T L‖ * ∑ x, (A *ᵥ u) (j x) ^ 2) * ∑ i, u i ^ 2
    have : 0 ≤ M.lam K * M.lam L * ∑ s, u s ^ 2 := by positivity
    unfold lam at *; /-> l0 : 0 < ‖M.T K‖ * ‖M.T L‖;  this : 0 ≤ ‖M.T K‖ * ‖M.T L‖ * ∑ s, u s ^ 2  ⊢ ∑ a, (A *ᵥ u) (j a) ^ 2 ≤ ‖M.T K‖ * ‖M.T L‖ * ∑ s, u s ^ 2 -/ nlinarith
  --> key : ∀ (u : (Fin (K + 1 + L) → X) → ℝ), ∑ a, (M.half R (K + 1 + L) *ᵥ u) (j a) ^ 2 ≤ M.lam K * M.lam L * ∑ s, u s ^ 2
  let v (n : ℕ) (a) := (M.T (K + 1 + L) ^ n) a (M.er _)
  have v1 (n) : v (n + 1) = M.T _ *ᵥ v n := by simp only [v, pow_succ']; /-> ⊢ (fun a => (M.T (K + 1 + L) * M.T (K + 1 + L) ^ n) a (M.er (K + 1 + L))) = M.T (K + 1 + L) *ᵥ fun a => (M.T (K + 1 + L) ^ n) a (M.er (K + 1 + L)) -/ rfl
  --> v1 : ∀ (n : ℕ), v (n + 1) = M.T (K + 1 + L) *ᵥ v n
  have v2 (n m) : M.Z (n + m) (K + 1 + L) = v n ⬝ᵥ v (m + 1) := by
    rw [Z_eq, add_assoc n, pow_add]; nth_rw 1 [← T_symm, ← transpose_pow]; /-> ⊢ ((M.T (K + 1 + L) ^ n)ᵀ * M.T (K + 1 + L) ^ (m + 1)) (M.er (K + 1 + L)) (M.er (K + 1 + L)) = v n ⬝ᵥ v (m + 1) -/ rfl
  have v3 (n) : M.Z (n + 1 + n) (K + 1 + L) ≤ B * (M.lam K * M.lam L) * M.Z (n + n) (K + 1 + L) := by
    refine (le_mul_of_one_le_left (M.Z_pos ..).le (hB (n + 1 + n) (K + 1 + L) (n, K) (by simp [mem_rect]; omega))).trans ?_
    --> ⊢ (B * M.Pr (n + 1 + n) (K + 1 + L) fun x => x (↑n, ↑K) = M.e) * M.Z (n + 1 + n) (K + 1 + L) ≤ …
    rw [mul_assoc, mul_assoc, ← Zf_ind]; gcongr
    --> ⊢ (M.Zf (n + 1 + n) (K + 1 + L) fun σ => ind (σ (↑n, ↑K) = M.e)) ≤ M.lam K * M.lam L * M.Z (n + n) (K + 1 + L)
    refine (M.Zf_one (fun a => ind (a ⟨K, by omega⟩ = M.e)) n n).trans_le (le_trans ?_ ((key (v n ᵥ* M.half R _)).trans_eq ?_))
    --> ⊢ ∑ a, (M.T (K + 1 + L) ^ (n + 1)) (M.er (K + 1 + L)) a * ind (a ⟨K, ⋯⟩ = M.e) * (M.T (K + 1 + L) ^ (n + 1)) a (M.er (K + 1 + L)) ≤ ∑ a, (M.half R (K + 1 + L) *ᵥ v n ᵥ* M.half R (K + 1 + L)) (j a) ^ 2
    · rw [← mulVec_transpose, mulVec_mulVec, M.half_mul h, ← v1]
      --> ⊢ … ≤ ∑ a, v (n + 1) (j a) ^ 2
      refine sum_surj_le (β := _) (s := univ) (t := univ) j (fun _ _ => sq_nonneg _) fun a _ h => ?_
      --> a : Fin (K + 1 + L) → X;  x✝ : a ∈ univ
      --> h : (M.T (K + 1 + L) ^ (n + 1)) (M.er (K + 1 + L)) a * ind (a ⟨K, ⋯⟩ = M.e) * (M.T (K + 1 + L) ^ (n + 1)) a (M.er (K + 1 + L)) ≠ 0
      --> ⊢ ∃ b, j b = a ∧ b ∈ univ ∧ … ≤ v (n + 1) (j b) ^ 2
      have h := of_ind (right_ne_zero_of_mul (left_ne_zero_of_mul h))
      --> h : a ⟨K, ⋯⟩ = M.e
      refine (j3 a h).imp fun b e => ⟨e, mem_univ _, ?_⟩
      --> b : (Fin K → X) × (Fin L → X);  e : j b = a
      --> ⊢ (M.T (K + 1 + L) ^ (n + 1)) (M.er (K + 1 + L)) a * ind (a ⟨K, ⋯⟩ = M.e) * (M.T (K + 1 + L) ^ (n + 1)) a (M.er (K + 1 + L)) ≤ v (n + 1) (j b) ^ 2
      rw [ind_pos h, mul_one, e, sq]; nth_rw 1 [← T_symm, ← transpose_pow]; /-> ⊢ (M.T (K + 1 + L) ^ (n + 1))ᵀ (M.er (K + 1 + L)) a * … ≤ v (n + 1) a * v (n + 1) a -/ rfl
    --> ⊢ M.lam K * M.lam L * ∑ s, (v n ᵥ* M.half R (K + 1 + L)) s ^ 2 = M.lam K * M.lam L * M.Z (n + n) (K + 1 + L)
    · rw [v2, v1, ← M.half_mul h, ← mulVec_mulVec, dotProduct_mulVec, mulVec_transpose]; simp only [sq]; /-> ⊢ M.lam K * M.lam L * ∑ x, (v n ᵥ* M.half R (K + 1 + L)) x * (v n ᵥ* M.half R (K + 1 + L)) x = M.lam K * M.lam L * v n ᵥ* M.half R (K + 1 + L) ⬝ᵥ v n ᵥ* M.half R (K + 1 + L) -/ rfl
  clear_value v
  refine M.lam_le_of_Z (C := v 0 ⬝ᵥ v 0) (by positivity) fun m => ?_
  --> m : ℕ  ⊢ M.Z (2 * m + 1) (K + 1 + L) ≤ v 0 ⬝ᵥ v 0 * ((B * (M.lam K * M.lam L)) ^ 2) ^ (m + 1)
  rw [show 2 * m + 1 = m + 1 + m by omega, v2]
  --> ⊢ v (m + 1) ⬝ᵥ v (m + 1) ≤ v 0 ⬝ᵥ v 0 * ((B * (M.lam K * M.lam L)) ^ 2) ^ (m + 1)
  generalize B * (M.lam K * M.lam L) = b at v3
  --> b : ℝ;  v3 : ∀ (n : ℕ), M.Z (n + 1 + n) (K + 1 + L) ≤ b * M.Z (n + n) (K + 1 + L)
  --> ⊢ v (m + 1) ⬝ᵥ v (m + 1) ≤ v 0 ⬝ᵥ v 0 * (b ^ 2) ^ (m + 1)
  induction m + 1 with
  --> ⊢ v 0 ⬝ᵥ v 0 ≤ v 0 ⬝ᵥ v 0 * (b ^ 2) ^ 0
  | zero => simp
  | succ n ih =>
    --> n : ℕ;  ih : v n ⬝ᵥ v n ≤ v 0 ⬝ᵥ v 0 * (b ^ 2) ^ n
    --> ⊢ v (n + 1) ⬝ᵥ v (n + 1) ≤ v 0 ⬝ᵥ v 0 * (b ^ 2) ^ (n + 1)
    have h1 := sum_mul_sq_le_sq_mul_sq univ (v n) (v (n + 1))
    --> h1 : (∑ i, v n i * v (n + 1) i) ^ 2 ≤ (∑ i, v n i ^ 2) * ∑ i, v (n + 1) i ^ 2
    have h0 := M.Z_pos (n + 1 + n) (K + 1 + L)
    --> h0 : 0 < M.Z (n + 1 + n) (K + 1 + L)
    have h2 := pow_le_pow_left₀ h0.le (v3 n) 2
    --> h2 : M.Z (n + 1 + n) (K + 1 + L) ^ 2 ≤ (b * M.Z (n + n) (K + 1 + L)) ^ 2
    simp only [v2, dotProduct, ← sq] at h0 h2 ih ⊢
    --> h0 : 0 < ∑ x, v (n + 1) x ^ 2;  h2 : (∑ x, v (n + 1) x ^ 2) ^ 2 ≤ (b * ∑ i, v n i * v (n + 1) i) ^ 2
    --> ih : ∑ x, v n x ^ 2 ≤ (∑ x, v 0 x ^ 2) * (b ^ 2) ^ n
    --> ⊢ ∑ x, v (n + 1) x ^ 2 ≤ (∑ x, v 0 x ^ 2) * (b ^ 2) ^ (n + 1)
    grw [mul_pow, h1, ih] at h2
    --> h2 : (∑ x, v (n + 1) x ^ 2) ^ 2 ≤ b ^ 2 * ((∑ x, v 0 x ^ 2) * (b ^ 2) ^ n * ∑ i, v (n + 1) i ^ 2)
    refine le_of_mul_le_mul_right ?_ h0
    --> ⊢ (∑ x, v (n + 1) x ^ 2) * ∑ x, v (n + 1) x ^ 2 ≤ (∑ x, v 0 x ^ 2) * (b ^ 2) ^ (n + 1) * ∑ x, v (n + 1) x ^ 2
    rw [pow_succ (b ^ 2)]; /-> ⊢ … ≤ (∑ x, v 0 x ^ 2) * ((b ^ 2) ^ n * b ^ 2) * ∑ x, v (n + 1) x ^ 2 -/ linarith
end Model

variable {M N L w : ℕ} {J : Bool}
lemma clean {g0} (hg : Pair 0.30185 (fun p => ind (p = 0)) g0) (hw : WOk M J w) (h2 : 2 ≤ M) {p} (hp : p ∈ rect N L) :
    2 - 1.018 * 1.00076 ^ M - M * (g0 - 0.0083) ≤ (rm M J w).Pr N L (· p = (rm M J w).e) := by
  let A (c) (σ : Cf M) := σ p = c ∧ ∀ d z, c z = true → σ (p + dv d) z = false
  have h1 := ((rm M J w).Pr_ex (N := N) (L := L) (univ.erase (rm M J w).e) A fun _ _ => id).trans (sum_le_sum fun c _ => dlr _ hp c)
  --> h1 : ((rm M J w).Pr N L fun x => ∃ i ∈ univ.erase (rm M J w).e, A i x) ≤ ∑ i ∈ univ.erase (rm M J w).e, Real.exp (-((ring M J w).md.V i + 4 * ∑ z, bd (i z)))
  grw [sum_erase_eq_sub (mem_univ _), col_sum h2, Model.V_e] at h1
  --> h1 : … ≤ 1.018 * 1.00076 ^ M - Real.exp (-(0 + 4 * ∑ z, bd ((rm M J w).e z)))
  have h3 := pair_one hg (insert ({p} ×ˢ univ) (cts (ring M J w) N L 0)) p
  --> h3 : gg 0.30185 (insert ({p} ×ˢ univ) (cts (ring M J w) N L 0)) p (p + 0) ≤ g0
  rw [add_zero, gg, ← add_sum_erase _ _ (mem_sel.2 ⟨mem_insert_self .., cyc_unit p, and_self_iff.2 ⟨⟨p.1, by simp⟩, p.1, by simp⟩⟩)] at h3
  --> h3 : 0.30185 ^ #({p} ×ˢ univ) + ∑ x ∈ (sel … p p).erase ({p} ×ˢ univ), 0.30185 ^ #x ≤ g0
  generalize hS : Finset.erase (α := Finset Edge) _ _ = S at h3
  --> S : Finset (Finset Edge)
  --> hS : (sel (insert ({p} ×ˢ univ) (cts (ring M J w) N L 0)) p p).erase ({p} ×ˢ univ) = S
  --> h3 : 0.30185 ^ #({p} ×ˢ univ) + ∑ x ∈ S, 0.30185 ^ #x ≤ g0
  have h4 := ((rm M J w).Pr_ex (N := N) (L := L) (univ ×ˢ S) _ fun _ _ => id).trans (sum_le_sum fun c _ =>
    (vanB hw c.1 c.2).trans (pow_le_pow_left₀ (b := 0.30185) xx_pos.le (by linarith [xx_le]) c.2.card))
  --> h4 : ((rm M J w).Pr N L fun x => ∃ i ∈ univ ×ˢ S, ∀ e ∈ i.2, x e.1 i.1 = true ∧ x e.to i.1 = false) ≤ ∑ i ∈ univ ×ˢ S, 0.30185 ^ #i.2
  have h5 := (rm M J w).Pr_not (N := N) (L := L) (· p = (rm M J w).e)
  --> h5 : (((rm M J w).Pr N L fun x => x p = (rm M J w).e) + (rm M J w).Pr N L fun σ => ¬σ p = (rm M J w).e) = 1
  have := ((rm M J w).Pr_mono (E := (¬· p = (rm M J w).e)) fun σ hσ h => ?_).trans ((Model.Pr_or ..).trans (add_le_add h1 h4))
  --> this : ((rm M J w).Pr N L fun x => ¬x p = (rm M J w).e) ≤ 1.018 * 1.00076 ^ M - Real.exp (-(0 + 4 * ∑ z, bd ((rm M J w).e z))) + ∑ i ∈ univ ×ˢ S, 0.30185 ^ #i.2
  · clear h1 h4; simp [sum_product] at this h3 h5 ⊢; /-> this : ((rm M J w).Pr N L fun x => ¬x p = (rm M J w).e) ≤ 1.018 * 1.00076 ^ M - 1 + ↑M * ∑ x ∈ S, 0.30185 ^ #x;  h3 : 0.30185 ^ 4 + ∑ x ∈ S, 0.30185 ^ #x ≤ g0  ⊢ 2 ≤ ((rm M J w).Pr N L fun x => x p = (rm M J w).e) + ↑M * (g0 - 83e-4) + 1.018 * 1.00076 ^ M -/ nlinarith [M.cast_nonneg (α := ℝ)]
  --> σ : Pt → Fin M → Bool;  hσ : σ ∈ (rm M J w).Conf N L;  h : ¬σ p = (rm M J w).e
  --> ⊢ (∃ i ∈ univ.erase (rm M J w).e, A i σ) ∨ ∃ i ∈ univ ×ˢ S, ∀ e ∈ i.2, σ e.1 i.1 = true ∧ σ e.to i.1 = false
  refine (em (∀ d z, σ p z = true → σ (p + dv d) z = false)).imp (fun a => ⟨_, mem_erase.2 ⟨h, mem_univ _⟩, rfl, a⟩) fun a => ?_
  --> a : ¬∀ (d : Fin 4) (z : Fin M), σ p z = true → σ (p + dv d) z = false
  --> ⊢ ∃ i ∈ univ ×ˢ S, ∀ e ∈ i.2, σ e.1 i.1 = true ∧ σ e.to i.1 = false
  push Not at a
  --> a : ∃ d z, σ p z = true ∧ σ (p + dv d) z ≠ false
  obtain ⟨d, z, a, b⟩ := a
  --> d : Fin 4;  z : Fin M;  a : σ p z = true;  b : σ (p + dv d) z ≠ false
  have c := (fini_conf hσ).ct z
  --> c : IsCt (fun x => σ x z) (ct σ z)
  have := @mem_cts _ _ _ _ _ _ σ 0 p z hσ
  --> this : shf 0 σ p z = true → ct (shf 0 σ) z p ∈ cts (ring M J w) N L 0
  rw [show shf 0 σ = σ by ext; simp [shf]] at this
  --> this : σ p z = true → ct σ z p ∈ cts (ring M J w) N L 0
  exact ⟨(z, ct σ z p), mem_product.2 ⟨mem_univ _, hS ▸ mem_erase.2 ⟨fun e : ct σ z p = _ => b (c.bdry p (p, d) (by simp [e])).2,
    by simp [mem_sel, this a, c.cyc p a]⟩⟩, c.bdry p⟩

lemma clean_all {g0} (hg : Pair 0.30185 (fun p => ind (p = 0)) g0) (hw : WOk M J w) (h : M * g0 ≤ 0.25) (Q : Finset Pt) : 0.75 ^ Q.card ≤ (rm M J w).Pr N L (Cln Q) := by
  induction Q using Finset.induction with
  --> ⊢ 0.75 ^ #∅ ≤ (rm M J w).Pr N L (Cln ∅)
  | empty => simp [Pr_cln]
  | insert p Q n ih =>
  --> p : Pt;  n : p ∉ Q;  ih : 0.75 ^ #Q ≤ (rm M J w).Pr N L (Cln Q)
  --> ⊢ 0.75 ^ #(insert p Q) ≤ (rm M J w).Pr N L (Cln (insert p Q))
  have h3 := pair_one hg (cts (ring M J w) N L 0) p
  --> h3 : gg 0.30185 (cts (ring M J w) N L 0) p (p + 0) ≤ g0
  rw [add_zero, gg] at h3
  --> h3 : ∑ C ∈ sel (cts (ring M J w) N L 0) p p, 0.30185 ^ #C ≤ g0
  have p0 := (rm M J w).Pr_nonneg (N := N) (L := L) (Cln Q)
  --> p0 : 0 ≤ (rm M J w).Pr N L (Cln Q)
  have h4 := ((rm M J w).Pr_ex (N := N) (L := L) (univ ×ˢ sel (cts (ring M J w) N L 0) p p) _ fun _ _ => id).trans (sum_le_sum fun c _ =>
    (vanB' hw Q c.1 c.2).trans (mul_le_mul_of_nonneg_right (pow_le_pow_left₀ (b := 0.30185) xx_pos.le (by linarith [xx_le]) c.2.card) p0))
  --> h4 : ((rm M J w).Pr N L fun x => ∃ i ∈ univ ×ˢ sel (cts (ring M J w) N L 0) p p, (∀ e ∈ i.2, x e.1 i.1 = true ∧ x e.to i.1 = false) ∧ Cln Q x) ≤ ∑ i ∈ univ ×ˢ sel (cts (ring M J w) N L 0) p p, 0.30185 ^ #i.2 * (rm M J w).Pr N L (Cln Q)
  have := ((rm M J w).Pr_mono (E := Cln Q) fun σ hσ h => ?_).trans ((Model.Pr_or _ (Cln (insert p Q)) _).trans (add_le_add le_rfl h4))
  --> this : (rm M J w).Pr N L (Cln Q) ≤ (rm M J w).Pr N L (Cln (insert p Q)) + ∑ i ∈ univ ×ˢ sel (cts (ring M J w) N L 0) p p, 0.30185 ^ #i.2 * (rm M J w).Pr N L (Cln Q)
  · simp only [← sum_mul, sum_product, sum_const, card_fin, nsmul_eq_mul] at this
    --> this : (rm M J w).Pr N L (Cln Q) ≤ … + (↑M * ∑ x ∈ sel (cts (ring M J w) N L 0) p p, 0.30185 ^ #x) * (rm M J w).Pr N L (Cln Q)
    grw [h3, h] at this; rw [card_insert_of_notMem n, pow_succ]; /-> this : (rm M J w).Pr N L (Cln Q) ≤ (rm M J w).Pr N L (Cln (insert p Q)) + 0.25 * (rm M J w).Pr N L (Cln Q)  ⊢ 0.75 ^ #Q * 0.75 ≤ (rm M J w).Pr N L (Cln (insert p Q)) -/ linarith only [this, ih]
  --> σ : Pt → Fin M → Bool;  hσ : σ ∈ (rm M J w).Conf N L;  h : Cln Q σ
  --> ⊢ Cln (insert p Q) σ ∨ ∃ i ∈ univ ×ˢ sel (cts (ring M J w) N L 0) p p, (∀ e ∈ i.2, σ e.1 i.1 = true ∧ σ e.to i.1 = false) ∧ Cln Q σ
  refine (em _).imp (fun a => (forall_mem_insert ..).2 ⟨a, h⟩) fun a => ?_
  --> a : ¬∀ (z : Fin M), σ p z = false
  --> ⊢ ∃ i ∈ univ ×ˢ sel (cts (ring M J w) N L 0) p p, (∀ e ∈ i.2, σ e.1 i.1 = true ∧ σ e.to i.1 = false) ∧ Cln Q σ
  simp at a; obtain ⟨z, a⟩ := a
  --> z : Fin M;  a : σ p z = true
  have c := (fini_conf hσ).ct z
  --> c : IsCt (fun x => σ x z) (ct σ z)
  have := @mem_cts _ _ _ _ _ _ σ 0 p z hσ
  --> this : shf 0 σ p z = true → ct (shf 0 σ) z p ∈ cts (ring M J w) N L 0
  rw [show shf 0 σ = σ by ext; simp [shf]] at this
  --> this : σ p z = true → ct σ z p ∈ cts (ring M J w) N L 0
  exact ⟨(z, ct σ z p), by simp [mem_sel, this a, c.cyc p a], c.bdry p, h⟩
lemma Z_split {g0} (hg : Pair 0.30185 (fun p => ind (p = 0)) g0) (hw : WOk M J w) (h : M * g0 ≤ 0.25) (L n) : 0.75 ^ L * (rm M J w).Z (n + 1 + n) L ≤ (rm M J w).Z n L ^ 2 := by
  have a := clean_all (N := n + 1 + n) (L := L) hg hw h ({(n : ℤ)} ×ˢ Ico (0 : ℤ) L)
  --> a : 0.75 ^ #({↑n} ×ˢ Ico 0 ↑L) ≤ (rm M J w).Pr (n + 1 + n) L (Cln ({↑n} ×ˢ Ico 0 ↑L))
  rw [Model.Pr, le_div_iff₀ (Model.Z_pos ..)] at a
  --> a : 0.75 ^ #({↑n} ×ˢ Ico 0 ↑L) * (rm M J w).Z (n + 1 + n) L ≤ (rm M J w).Zf (n + 1 + n) L fun σ => ind (Cln ({↑n} ×ˢ Ico 0 ↑L) σ)
  refine le_trans (by simp) (a.trans (le_trans (Model.Zf_mono _ fun σ _ => ?_) ((Model.Zf_one _ (fun a => ind (a = (rm M J w).er L)) n n).trans_le ?_)))
  --> σ : Pt → Fin M → Bool;  x✝ : σ ∈ (rm M J w).Conf (n + 1 + n) L
  --> ⊢ ind (Cln ({↑n} ×ˢ Ico 0 ↑L) σ) ≤ ind (rowOf L σ ↑n = (rm M J w).er L)
  · exact ind_mono fun h => funext₂ fun i => h _ (by simp)
  --> ⊢ ∑ a, ((rm M J w).T L ^ (n + 1)) ((rm M J w).er L) a * ind (a = (rm M J w).er L) * ((rm M J w).T L ^ (n + 1)) a ((rm M J w).er L) ≤ (rm M J w).Z n L ^ 2
  simp [ind_eq, Model.Z_eq, sq]

end Ising
end
end

section -- T.Gap

noncomputable section
namespace Ising
open Finset Matrix
open scoped Matrix.Norms.L2Operator

variable {M N L w : ℕ} {J : Bool}
lemma pres_le {b : ℝ} (b1 : 1 ≤ b) (hb : (rm M J w).κ ^ (L + 1) ≤ b ^ 2 * (rm M J w).lam L) (N Γ) :
    (rm M J w).Zf N L (fun σ => ind (Pres σ Γ)) ≤ (∏ g ∈ Γ, (0.30185 * b) ^ g.2.card) * (rm M J w).lam L ^ (N + 1) := by
  have l0 := (rm M J w).lam_pos L
  --> l0 : 0 < (rm M J w).lam L
  by_cases! h : ∀ σ ∈ (rm M J w).Conf N L, ¬Pres σ Γ
  --> h : ∀ σ ∈ (rm M J w).Conf N L, ¬Pres σ Γ
  · rw [Model.Zf_congr _ fun σ a => ind_neg (h σ a), Model.Zf_const, zero_mul]; /-> ⊢ 0 ≤ (∏ g ∈ Γ, (0.30185 * b) ^ #g.2) * (rm M J w).lam L ^ (N + 1) -/ positivity
  --> h : ∃ σ ∈ (rm M J w).Conf N L, Pres σ Γ
  obtain ⟨σ0, c0, p0⟩ := h
  --> σ0 : Pt → Fin M → Bool;  c0 : σ0 ∈ (rm M J w).Conf N L;  p0 : Pres σ0 Γ
  have f0 := fini_conf c0
  --> f0 : Fini σ0
  have b2 (p) [Decidable p] : 1 ≤ if p then b ^ 2 else 1 := by split_ifs <;> nlinarith
  refine le_trans (Model.Zf_mono _ fun σ hσ => ind_mono fun h => forall_mem_image.2 fun x hx => ?_)
    ((marks_le ((Γ.sigma (·.2)).image fun x => (x.2.1, .inl (x.1.1, x.2.2)))
      (fun t => (∏ g ∈ Γ, if (t : ℤ) ∈ g.2.image (·.tl.1) then b ^ 2 else 1) * (rm M J w).lam L) fun t => ?_).trans ?_)
  --> σ : Pt → Fin M → Bool;  hσ : σ ∈ (rm M J w).Conf N L;  h : Pres σ Γ
  --> x : (_ : Fin M × Finset Edge) × Edge;  hx : x ∈ Γ.sigma fun x => x.2
  --> ⊢ Holds σ (x.snd.1, Sum.inl (x.fst.1, x.snd.2))
  · rw [mem_sigma] at hx; /-> hx : x.fst ∈ Γ ∧ x.snd ∈ x.fst.2 -/ exact (h.bdry (fini_conf hσ) hx.1).2 _ hx.2
  --> t : ℕ  ⊢ (long)
  · by_cases h : ∃ g ∈ Γ, (t : ℤ) ∈ g.2.image (·.tl.1)
    --> h : ∃ g ∈ Γ, ↑t ∈ image (fun x => x.tl.1) g.2  ⊢ (long)
    · obtain ⟨g, a, c⟩ := h
      --> g : Fin M × Finset Edge;  a : g ∈ Γ;  c : ↑t ∈ image (fun x => x.tl.1) g.2  ⊢ (long)
      left; /-> ⊢ (rm M J w).κ ^ (L + 1) ≤ (∏ g ∈ Γ, if ↑t ∈ image (fun x => x.tl.1) g.2 then b ^ 2 else 1) * (rm M J w).lam L -/ grw [← mul_prod_erase _ _ a, if_pos c, ← one_le_prod fun _ _ => b2 _, mul_one, hb]
    --> h : ¬∃ g ∈ Γ, ↑t ∈ image (fun x => x.tl.1) g.2  ⊢ (long)
    refine .inr ⟨le_mul_of_one_le_left l0.le (one_le_prod fun _ _ => b2 _), by simp, fun i z e a => h ?_⟩
    --> i : ℤ;  z : Fin M;  e : Fin 4 × Bool
    --> a : ((↑t, i) - cor (ein e), Sum.inl (z, e.1)) ∈ image (fun x => (x.snd.1, Sum.inl (x.fst.1, x.snd.2))) (Γ.sigma fun x => x.2)
    --> ⊢ ∃ g ∈ Γ, ↑t ∈ image (fun x => x.tl.1) g.2
    obtain ⟨⟨g, f⟩, a, c⟩ := mem_image.1 a
    --> g : Fin M × Finset Edge;  f : Edge;  a : ⟨g, f⟩ ∈ Γ.sigma fun x => x.2
    --> c : (⟨g, f⟩.snd.1, Sum.inl (⟨g, f⟩.fst.1, ⟨g, f⟩.snd.2)) = ((↑t, i) - cor (ein e), Sum.inl (z, e.1))
    rw [mem_sigma] at a; simp at c
    --> a : ⟨g, f⟩.fst ∈ Γ ∧ ⟨g, f⟩.snd ∈ ⟨g, f⟩.fst.2;  c : f.1 = (↑t, i) - cor (ein e) ∧ g.1 = z ∧ f.2 = e.1
    obtain ⟨k, d, r⟩ := (p0.bdry f0 a.1).1.next a.2
    --> k : Edge;  d : k ∈ g.2;  r : k.tl = ⟨g, f⟩.snd.hd
    refine ⟨g, a.1, mem_image.2 ?_⟩
    --> ⊢ ∃ a ∈ g.2, a.tl.1 = ↑t
    cases s : e.2
    --> s : e.2 = false
    exacts [⟨f, a.2, by simp [Edge.tl, c, ein, s]⟩, ⟨k, d, by simp [r, Edge.hd, c, ein, s]⟩]
  --> ⊢ (∏ μ ∈ image (fun x => (x.snd.1, Sum.inl (x.fst.1, x.snd.2))) (Γ.sigma fun x => x.2), mwt μ) * ∏ t ∈ range (N + 1), (∏ g ∈ Γ, if ↑t ∈ image (fun x => x.tl.1) g.2 then b ^ 2 else 1) * (rm M J w).lam L ≤ …
  rw [prod_image]
  --> ⊢ (∏ x ∈ Γ.sigma fun x => x.2, mwt …) * … ≤ …
  · simp only [prod_sigma, mwt, Sum.elim_inl]
    --> ⊢ (∏ a ∈ Γ, ∏ s ∈ a.2, 0.30185) * … ≤ …
    simp only [prod_mul_distrib, prod_const, card_range, mul_pow, ← mul_assoc]
    --> ⊢ ((∏ x ∈ Γ, 0.30185 ^ #x.2) * ∏ x ∈ range (N + 1), ∏ g ∈ Γ, if ↑x ∈ image (fun x => x.tl.1) g.2 then b ^ 2 else 1) * (rm M J w).lam L ^ (N + 1) ≤ ((∏ x ∈ Γ, 0.30185 ^ #x.2) * ∏ x ∈ Γ, b ^ #x.2) * (rm M J w).lam L ^ (N + 1)
    rw [prod_comm]; gcongr with g hg
    --> g : Fin M × Finset Edge;  hg : g ∈ Γ
    --> ⊢ (∏ x ∈ range (N + 1), if ↑x ∈ image (fun x => x.tl.1) g.2 then b ^ 2 else 1) ≤ b ^ #g.2
    have ⟨a, c⟩ := p0.bdry f0 hg
    --> a : Bal g.2;  c : Bdry (fun x => σ0 x g.1) g.2
    rw [← prod_filter, prod_const, ← pow_mul]
    --> ⊢ b ^ (2 * #({a ∈ range (N + 1) | ↑a ∈ image (fun x => x.tl.1) g.2})) ≤ b ^ #g.2
    refine pow_le_pow_right₀ b1 (le_trans ?_ (a.rows fun e x y => by simpa [c e x] using (c _ y).2))
    --> ⊢ 2 * #({a ∈ range (N + 1) | ↑a ∈ image (fun x => x.tl.1) g.2}) ≤ 2 * #(image (fun x => x.tl.1) g.2)
    exact Nat.mul_le_mul_left 2 (card_le_card_of_injOn Nat.cast (fun _ h => (mem_filter.1 h).2) Nat.cast_injective.injOn)
  --> ⊢ Set.InjOn (fun x => (x.snd.1, Sum.inl (x.fst.1, x.snd.2))) ↑(Γ.sigma fun x => x.2)
  · rintro ⟨⟨z, C⟩, p, d⟩ h ⟨⟨z', C'⟩, p', d'⟩ h'
    --> z : Fin M;  C : Finset Edge;  p : Pt;  d : Fin 4;  h : ⟨(z, C), (p, d)⟩ ∈ ↑(Γ.sigma fun x => x.2)
    --> z' : Fin M;  C' : Finset Edge;  p' : Pt;  d' : Fin 4
    --> h' : ⟨(z', C'), (p', d')⟩ ∈ ↑(Γ.sigma fun x => x.2)
    --> ⊢ … ⟨(z, C), (p, d)⟩ = (fun x => (x.snd.1, Sum.inl (x.fst.1, x.snd.2))) ⟨(z', C'), (p', d')⟩ → ⟨(z, C), (p, d)⟩ = ⟨(z', C'), (p', d')⟩
    simp at h h' ⊢
    --> h : (z, C) ∈ Γ ∧ (p, d) ∈ C;  h' : (z', C') ∈ Γ ∧ (p', d') ∈ C'
    --> ⊢ p = p' → z = z' → d = d' → (z = z' ∧ C = C') ∧ p = p' ∧ d = d'
    rintro rfl rfl rfl
    --> h' : (z, C') ∈ Γ ∧ (p, d) ∈ C'  ⊢ (z = z ∧ C = C') ∧ p = p ∧ d = d
    simpa using p0.inj f0 h.1 h'.1 h.2 h'.2

variable {ι : Type} [Fintype ι] [DecidableEq ι] (Y : Lay ι) {π : Equiv.Perm ι} {n : ℤ} {σ : Pt → ι → Bool} {y θ W : ℝ}
def Ds (π : Equiv.Perm ι) (n : ℤ) (σ : Pt → ι → Bool) : ℕ → Pt → ι → Prop
  | 0, _, _ => False
  | k + 1, u, z => σ u z = true ∧ ∃ v, σ v z = true ∧ ct σ z v = ct σ z u ∧ (v.1 = n ∨ Ds π n σ k v (π z) ∨ Ds π n σ k v (π.symm z))
lemma Ds.succ {k u z} (h : Ds π n σ k u z) : Ds π n σ (k + 1) u z := by
  induction k generalizing u z with
  --> h : Ds π n σ 0 u z  ⊢ Ds π n σ (0 + 1) u z
  | zero => exact h.elim
  --> ih : ∀ {u : Pt} {z : ι}, Ds π n σ k u z → Ds π n σ (k + 1) u z;  h : Ds π n σ (k + 1) u z
  --> ⊢ Ds π n σ (k + 1 + 1) u z
  | succ k ih => exact ⟨h.1, h.2.imp fun v h => ⟨h.1, h.2.1, h.2.2.imp id (.imp ih ih)⟩⟩
lemma Ds.val {k u z} (h : Ds π n σ k u z) : σ u z = true := h.succ.1

lemma cross_le (y0 : 0 ≤ y) (t0 : 0 < θ) (hS : Pair y (fun r => θ ^ (-r.1)) 0.499) (h : ∀ Γ, Y.md.Pr N L (Pres · Γ) ≤ (∏ g ∈ Γ, y ^ g.2.card) * W) (u z) :
    Y.md.Pr N L (∃ k, Ds π n · k u z) ≤ W * (500 * θ ^ (n - u.1)) := by
  have w0 : 0 ≤ W := by simpa using (Model.Pr_nonneg ..).trans (h ∅)
  let E (k : ℕ) (Γ u z σ) := Pres σ Γ ∧ ∃ j < k, Ds π n σ j u z ∧ ∀ v y, Ds π n σ j v y → (y, ct σ y v) ∉ Γ
  have key (k Γ u z) : Y.md.Pr N L (E k Γ u z) ≤ (∏ g ∈ Γ, y ^ g.2.card) * W * (500 * θ ^ (n - u.1)) := by
    induction k generalizing Γ u z with
    --> ⊢ Y.md.Pr N L (E 0 Γ u z) ≤ (∏ g ∈ Γ, y ^ #g.2) * W * (500 * θ ^ (n - u.1))
    | zero => simp [E]; /-> ⊢ 0 ≤ (∏ g ∈ Γ, y ^ #g.2) * W * (500 * θ ^ (n - u.1)) -/ positivity
    | succ k ih =>
    --> ih : ∀ (Γ : Finset (ι × Finset Edge)) (u : Pt) (z : ι), Y.md.Pr N L (E k Γ u z) ≤ (∏ g ∈ Γ, y ^ #g.2) * W * (500 * θ ^ (n - u.1))
    --> ⊢ Y.md.Pr N L (E (k + 1) Γ u z) ≤ (∏ g ∈ Γ, y ^ #g.2) * W * (500 * θ ^ (n - u.1))
    refine (Model.Pr_ex _ ((rect N L).sigma (sel (cts Y N L 0) u)) (fun x σ => let Δ := insert (z, x.2) Γ
      (z, x.2) ∉ Γ ∧ (x.1.1 = n ∧ Pres σ Δ ∨ E k Δ x.1 (π z) σ ∨ E k Δ x.1 (π.symm z) σ)) ?_).trans ?_
    --> ⊢ ∀ σ ∈ Y.md.Conf N L, E (k + 1) Γ u z σ → ∃ i ∈ (rect N L).sigma (sel (cts Y N L 0) u), let Δ := insert (z, i.snd) Γ; (z, i.snd) ∉ Γ ∧ (i.fst.1 = n ∧ Pres σ Δ ∨ E k Δ i.fst (π z) σ ∨ E k Δ i.fst ((Equiv.symm π) z) σ)
    · rintro σ hσ ⟨p, j, a, b, c⟩
      --> σ : Pt → ι → Bool;  hσ : σ ∈ Y.md.Conf N L;  p : Pres σ Γ;  j : ℕ;  a : j < k + 1;  b : Ds π n σ j u z
      --> c : ∀ (v : Pt) (y : ι), Ds π n σ j v y → (y, ct σ y v) ∉ Γ
      induction j with
      --> a : 0 < k + 1;  b : Ds π n σ 0 u z;  c : ∀ (v : Pt) (y : ι), Ds π n σ 0 v y → (y, ct σ y v) ∉ Γ
      | zero => exact b.elim
      | succ j ih =>
      --> ih : j < k + 1 → Ds π n σ j u z → (∀ (v : Pt) (y : ι), Ds π n σ j v y → (y, ct σ y v) ∉ Γ) → ∃ i ∈ (rect N L).sigma (sel (cts Y N L 0) u), let Δ := insert (z, i.snd) Γ; (z, i.snd) ∉ Γ ∧ (i.fst.1 = n ∧ Pres σ Δ ∨ E k Δ i.fst (π z) σ ∨ E k Δ i.fst ((Equiv.symm π) z) σ)
      --> a : j + 1 < k + 1;  b : Ds π n σ (j + 1) u z
      --> c : ∀ (v : Pt) (y : ι), Ds π n σ (j + 1) v y → (y, ct σ y v) ∉ Γ
      by_cases d : Ds π n σ j u z
      --> d : Ds π n σ j u z
      · exact ih (by omega) d fun v y h => c v y h.succ
      --> d : ¬Ds π n σ j u z
      have ⟨b1, v, b2, b3, b4⟩ := b
      --> b1 : σ u z = true;  v : Pt;  b2 : σ v z = true;  b3 : ct σ z v = ct σ z u
      --> b4 : v.1 = n ∨ Ds π n σ j v (π z) ∨ Ds π n σ j v ((Equiv.symm π) z)
      have f := ((fini_conf hσ).ct z).cyc
      --> f : ∀ (u : Pt), σ u z = true → Cyc (ct σ z u) ∧ Encl (ct σ z u) u
      have := @mem_cts _ _ _ _ _ _ σ 0 u z hσ
      --> this : shf 0 σ u z = true → ct (shf 0 σ) z u ∈ cts Y N L 0
      rw [show shf 0 σ = σ by ext; simp [shf]] at this
      --> this : σ u z = true → ct σ z u ∈ cts Y N L 0
      have p : Pres σ (insert (z, ct σ z u) Γ) := (forall_mem_insert ..).2 ⟨⟨u, b1, rfl⟩, p⟩
      have e (y) (h : Ds π n σ j v y) : E k _ v y σ := ⟨p, j, by omega, h, fun v y h => by
        --> y0 : 0 ≤ y✝¹;  hS : Pair y✝¹ (fun r => θ ^ (-r.1)) 0.499
        --> h✝¹ : ∀ (Γ : Finset (ι × Finset Edge)), (Y.md.Pr N L fun x => Pres x Γ) ≤ (∏ g ∈ Γ, y✝¹ ^ #g.2) * W
        --> ih✝ : ∀ (Γ : Finset (ι × Finset Edge)) (u : Pt) (z : ι), Y.md.Pr N L (E k Γ u z) ≤ (∏ g ∈ Γ, y✝¹ ^ #g.2) * W * (500 * θ ^ (n - u.1))
        --> b2 : σ v✝ z = true;  b3 : ct σ z v✝ = ct σ z u
        --> b4 : v✝.1 = n ∨ Ds π n σ j v✝ (π z) ∨ Ds π n σ j v✝ ((Equiv.symm π) z);  h✝ : Ds π n σ j v✝ y✝;  y : ι
        --> h : Ds π n σ j v y  ⊢ (y, ct σ y v) ∉ insert (z, ct σ z u) Γ
        simp [c v y h.succ]; rintro rfl e
        --> ih : j < k + 1 → Ds π n σ j u y → … → ∃ i ∈ …, let Δ := insert (y, i.snd) Γ; (y, i.snd) ∉ Γ ∧ (i.fst.1 = n ∧ Pres σ Δ ∨ E k Δ i.fst (π y) σ ∨ E k Δ i.fst ((Equiv.symm π) y) σ)
        --> b : Ds π n σ (j + 1) u y;  d : ¬Ds π n σ j u y;  b1 : σ u y = true;  b2 : σ v✝ y = true
        --> b3 : ct σ y v✝ = ct σ y u;  b4 : v✝.1 = n ∨ Ds π n σ j v✝ (π y) ∨ Ds π n σ j v✝ ((Equiv.symm π) y)
        --> f : ∀ (u : Pt), σ u y = true → Cyc (ct σ y u) ∧ Encl (ct σ y u) u
        --> this : σ u y = true → ct σ y u ∈ cts Y N L 0;  p : Pres σ (insert (y, ct σ y u) Γ)
        --> e : ct σ y v = ct σ y u  ⊢ False
        cases j; /-> a : 0 + 1 < k + 1;  c : ∀ (v : Pt) (y : ι), Ds π n σ (0 + 1) v y → (y, ct σ y v) ∉ Γ;  h✝ : Ds π n σ 0 v✝ y✝;  h : Ds π n σ 0 v y;  ih : 0 < k + 1 → Ds π n σ 0 u y → (∀ (v : Pt) (y : ι), Ds π n σ 0 v y → (y, ct σ y v) ∉ Γ) → …;  b : Ds π n σ (0 + 1) u y;  d : ¬Ds π n σ 0 u y;  b4 : v✝.1 = n ∨ Ds π n σ 0 v✝ (π y) ∨ Ds π n σ 0 v✝ ((Equiv.symm π) y) -/ exacts [h, d ⟨b1, e ▸ h.2⟩]⟩
      --> e : ∀ (y : ι), Ds π n σ j v y → E k (insert (z, ct σ z u) Γ) v y σ
      exact ⟨⟨v, ct σ z u⟩, mem_sigma.2 ⟨(Y.mem_Conf.1 hσ _ _ b2).1, mem_sel.2 ⟨this b1, (f u b1).1, (f u b1).2, b3 ▸ (f v b2).2⟩⟩,
        c u z b, b4.imp (⟨·, p⟩) (.imp (e _) (e _))⟩
    --> ⊢ (∑ i ∈ (rect N L).sigma (sel (cts Y N L 0) u), Y.md.Pr N L fun σ => let Δ := insert (z, i.snd) Γ; (z, i.snd) ∉ Γ ∧ (i.fst.1 = n ∧ Pres σ Δ ∨ E k Δ i.fst (π z) σ ∨ E k Δ i.fst ((Equiv.symm π) z) σ)) ≤ …
    trans (∏ g ∈ Γ, y ^ g.2.card) * W * (1001 * 0.499 * θ ^ (n - u.1))
    swap; gcongr; /-> ⊢ 1001 * 0.499 ≤ 500 -/ norm_num
    --> ⊢ … ≤ (∏ g ∈ Γ, y ^ #g.2) * W * (1001 * 0.499 * θ ^ (n - u.1))
    grw [← hS u (rect N L) (cts Y N L 0)]
    --> ⊢ … ≤ (∏ g ∈ Γ, y ^ #g.2) * W * ((1001 * ∑ v ∈ rect N L, gg y (cts Y N L 0) u v * (fun r => θ ^ (-r.1)) (v - u)) * θ ^ (n - u.1))
    simp only [gg, sum_mul, mul_sum, sum_sigma]
    --> ⊢ (∑ x ∈ rect N L, ∑ x_1 ∈ sel (cts Y N L 0) u x, Y.md.Pr N L fun σ => (z, x_1) ∉ Γ ∧ (x.1 = n ∧ Pres σ (insert (z, x_1) Γ) ∨ E k (insert (z, x_1) Γ) x (π z) σ ∨ E k (insert (z, x_1) Γ) x ((Equiv.symm π) z) σ)) ≤ ∑ x ∈ rect N L, ∑ i ∈ sel (cts Y N L 0) u x, (∏ g ∈ Γ, y ^ #g.2) * W * (1001 * (y ^ #i * θ ^ (-(x - u).1)) * θ ^ (n - u.1))
    gcongr 2 with v _ C
    --> v : Pt;  a✝¹ : v ∈ rect N L;  C : Finset Edge;  a✝ : C ∈ sel (cts Y N L 0) u v
    --> ⊢ (Y.md.Pr N L fun σ => (z, C) ∉ Γ ∧ (v.1 = n ∧ Pres σ (insert (z, C) Γ) ∨ E k (insert (z, C) Γ) v (π z) σ ∨ E k (insert (z, C) Γ) v ((Equiv.symm π) z) σ)) ≤ (∏ g ∈ Γ, y ^ #g.2) * W * (1001 * (y ^ #C * θ ^ (-(v - u).1)) * θ ^ (n - u.1))
    by_cases a : (z, C) ∈ Γ <;> simp only [a, not_true, not_false_iff, true_and, false_and, Model.Pr_false]
    --> a : (z, C) ∈ Γ  ⊢ 0 ≤ (∏ g ∈ Γ, y ^ #g.2) * W * (1001 * (y ^ #C * θ ^ (-(v - u).1)) * θ ^ (n - u.1))
    · positivity
    --> a : (z, C) ∉ Γ  ⊢ (Y.md.Pr N L fun σ => v.1 = n ∧ Pres σ (insert (z, C) Γ) ∨ …) ≤ …
    have e (Γ) : Y.md.Pr N L (v.1 = n ∧ Pres · Γ) ≤ (∏ g ∈ Γ, y ^ g.2.card) * W * θ ^ (n - v.1) := by
      by_cases a : v.1 = n <;> simp [a, h]; /-> a : ¬v.1 = n  ⊢ 0 ≤ (∏ g ∈ Γ, y ^ #g.2) * W * θ ^ (n - v.1) -/ positivity
    grw [Model.Pr_or, Model.Pr_or, ih, ih, e, prod_insert a]
    --> ⊢ (y ^ #(z, C).2 * ∏ x ∈ Γ, y ^ #x.2) * W * θ ^ (n - v.1) + ((y ^ #(z, C).2 * ∏ x ∈ Γ, y ^ #x.2) * W * (500 * θ ^ (n - v.1)) + (y ^ #(z, C).2 * ∏ x ∈ Γ, y ^ #x.2) * W * (500 * θ ^ (n - v.1))) ≤ …
    simp [zpow_sub₀ t0.ne']; apply le_of_eq; field_simp; /-> ⊢ (y ^ #C * ∏ x ∈ Γ, y ^ #x.2) * W * (1 + 500 * (1 + 1)) = (y ^ #C * ∏ x ∈ Γ, y ^ #x.2) * W * 1001 -/ ring
  obtain ⟨k, hk⟩ := ((Y.md.Conf N L).eventually_all (l := .atTop) (p := fun σ k => (∃ k, Ds π n σ k u z) → E k ∅ u z σ) |>.2 fun σ _ =>
    Filter.eventually_imp_distrib_left.2 fun ⟨j, h⟩ => (Filter.eventually_gt_atTop j).mono fun k a => ⟨by simp [Pres], j, a, h, by simp⟩).exists
  --> k : ℕ;  hk : ∀ i ∈ Y.md.Conf N L, (∃ k, Ds π n i k u z) → E k ∅ u z i
  simpa using (Model.Pr_mono _ hk).trans (key ..)

def Lay.two : Lay (Bool × ι) := ⟨fun x => (x.1, Y.nx x.2), fun x => Y.tw x.2, fun x => Y.wall x.2⟩
lemma Zf_rep (F : Bool → (Pt → ι → Bool) → Prop) : Y.two.md.Zf N L (fun σ => ind (∀ b, F b fun p z => σ p (b, z))) = ∏ b, Y.md.Zf N L fun σ => ind (F b σ) := by
  rw [Fintype.prod_bool, mul_comm]
  --> ⊢ … = (Y.md.Zf N L fun σ => ind (F false σ)) * Y.md.Zf N L fun σ => ind (F true σ)
  simp only [Bool.forall_bool, ind_and]
  --> ⊢ (Y.two.md.Zf N L fun σ => ind (F false fun p z => σ p (false, z)) * ind (F true fun p z => σ p (true, z))) = …
  refine Model.Zf_prod _ _ _ ((Equiv.curry ..).trans (Equiv.boolArrowEquivProd _)) rfl ?_ ?_ ?_ N L (fun σ => ind (F false σ)) fun σ => ind (F true σ) <;>
    simp [Lay.two, Lay.vb, Fintype.sum_prod_type, add_comm, -sum_sub_distrib]

def lift2 (h : Y.nx.Bijective) : Equiv.Perm (Bool × ι) := .ofBijective (fun x => (x.1 ^^ Y.tw x.2, Y.nx x.2)) <|
  Finite.injective_iff_bijective.1 fun a b => by simp +contextual [h.1.eq_iff, and_comm, Prod.ext_iff]

lemma swap_le (hY : Y.nx.Bijective) (a c : Bool → Fin L → ι → Bool) :
    Y.two.md.Zf N L (fun σ => ind ((∀ b, rowOf L (fun p z => σ p (b, z)) 0 = a b ∧ rowOf L (fun p z => σ p (b, z)) n = c b) ∧
      ∀ k i z, ¬Ds (lift2 Y hY) n σ k (0, i) z)) ≤
    Y.two.md.Zf N L (fun σ => ind (∀ b, rowOf L (fun p z => σ p (b, z)) 0 = a (!b) ∧ rowOf L (fun p z => σ p (b, z)) n = c b)) := by
  let R : Refl (Bool × ι) := ⟨fun x => (!x.1, x.2), fun _ => false, by simp, by simp⟩
  have ap (c b z) : R.app c (b, z) = c (!b, z) := by simp [Refl.app, R]
  refine (Y.two.flip Y.two R ∅ univ (fun p _ => p.1 = 0) _ _ (by simp) (by simp) (fun c => ?_) fun σ hσ ⟨h1, h2⟩ => ?_).trans_eq (one_mul _)
  --> c : Bool × ι → Bool
  --> ⊢ ∑ z, bd (R.app c z ^^ R.app c (Y.two.nx z) ^^ Y.two.tw z) = ∑ z, bd (c z ^^ c (Y.two.nx z) ^^ Y.two.tw z)
  · simp [Fintype.sum_prod_type, Lay.two, ap, add_comm]
  --> σ : Pt → Bool × ι → Bool;  hσ : σ ∈ Y.two.md.Conf N L
  --> x✝ : (∀ (b : Bool), rowOf L (fun p z => σ p (b, z)) 0 = a b ∧ rowOf L (fun p z => σ p (b, z)) n = c b) ∧ ∀ (k : ℕ) (i : ℤ) (z : Bool × ι), ¬Ds (lift2 Y hY) n σ k (0, i) z
  --> h1 : ∀ (b : Bool), rowOf L (fun p z => σ p (b, z)) 0 = a b ∧ rowOf L (fun p z => σ p (b, z)) n = c b
  --> h2 : ∀ (k : ℕ) (i : ℤ) (z : Bool × ι), ¬Ds (lift2 Y hY) n σ k (0, i) z  ⊢ (long)
  let Q (p z) := ∃ b k, σ p (!b, z) = false ∧ Ds (lift2 Y hY) n σ k p (b, z)
  have q (p d s z) (a : σ p (s, z) ≠ σ p (!s, z)) (c : σ p (s, z) = σ (p + dv d) (s, z)) : Q (p + dv d) z → Q p z := fun ⟨b, k, e, h⟩ => by
    --> x✝¹ : (∀ (b : Bool), rowOf L (fun p z => σ p (b, z)) 0 = a✝ b ∧ rowOf L (fun p z => σ p (b, z)) n = c✝ b) ∧ ∀ (k : ℕ) (i : ℤ) (z : Bool × ι), ¬Ds (lift2 Y hY) n σ k (0, i) z
    --> h1 : ∀ (b : Bool), rowOf L (fun p z => σ p (b, z)) 0 = a✝ b ∧ rowOf L (fun p z => σ p (b, z)) n = c✝ b
    --> p : Pt;  d : Fin 4;  s : Bool;  z : ι;  a : σ p (s, z) ≠ σ p (!s, z)
    --> c : σ p (s, z) = σ (p + dv d) (s, z);  x✝ : Q (p + dv d) z;  b : Bool;  k : ℕ
    --> e : σ (p + dv d) (!b, z) = false;  h : Ds (lift2 Y hY) n σ k (p + dv d) (b, z)  ⊢ Q p z
    have v := h.val
    --> v : σ (p + dv d) (b, z) = true
    have : σ p (b, z) = true ∧ σ p (!b, z) = false := by clear * - a c e v; cases b <;> cases s <;> simp_all
    exact ⟨b, k + 1, this.2, this.1, ((fini_conf hσ).ct _).adj p d this.1 v ▸ h.succ.2⟩
  refine ⟨fun p z => ¬Q p z.2, fun p z h ⟨b, k, _, d⟩ => h2 k p.2 (b, z.2) ((show p.1 = 0 from h) ▸ d), ⟨fun _ _ => id, fun e ⟨s, z⟩ _ a b c => not_congr ?_, fun p ⟨s, z⟩ _ a d c => not_congr ?_⟩, ?_⟩
  --> x✝² : (∀ (b : Bool), rowOf L (fun p z => σ p (b, z)) 0 = a✝ b ∧ rowOf L (fun p z => σ p (b, z)) n = c✝ b) ∧ ∀ (k : ℕ) (i : ℤ) (z : Bool × ι), ¬Ds (lift2 Y hY) n σ k (0, i) z
  --> h1 : ∀ (b : Bool), rowOf L (fun p z => σ p (b, z)) 0 = a✝ b ∧ rowOf L (fun p z => σ p (b, z)) n = c✝ b
  --> e : Edge;  x✝¹ : Bool × ι;  s : Bool;  z : ι;  x✝ : (e, s, z) ∈ HE N L ×ˢ univ \ ∅
  --> a : σ e.1 (s, z) ≠ R.app (σ e.1) (s, z);  b : σ e.to (s, z) ≠ R.app (σ e.to) (s, z)
  --> c : σ e.1 (s, z) = σ e.to (s, z)  ⊢ Q e.1 (s, z).2 ↔ Q e.to (s, z).2
  · rw [ap] at a b
    --> a : σ e.1 (s, z) ≠ σ e.1 (!s, z);  b : σ e.to (s, z) ≠ σ e.to (!s, z)
    have := q e.to e.rev.2 s z b
    --> this : σ e.to (s, z) = σ (e.to + dv e.rev.2) (s, z) → Q (e.to + dv e.rev.2) z → Q e.to z
    rw [show e.to + dv e.rev.2 = e.1 from rev_to e] at this
    --> this : σ e.to (s, z) = σ e.1 (s, z) → Q e.1 z → Q e.to z
    exact ⟨this c.symm, q _ _ s z a c⟩
  --> x✝² : (∀ (b : Bool), rowOf L (fun p z => σ p (b, z)) 0 = a✝ b ∧ rowOf L (fun p z => σ p (b, z)) n = c✝ b) ∧ ∀ (k : ℕ) (i : ℤ) (z : Bool × ι), ¬Ds (lift2 Y hY) n σ k (0, i) z
  --> h1 : ∀ (b : Bool), rowOf L (fun p z => σ p (b, z)) 0 = a✝ b ∧ rowOf L (fun p z => σ p (b, z)) n = c✝ b
  --> p : Pt;  x✝¹ : Bool × ι;  s : Bool;  z : ι;  x✝ : (s, z) ∈ univ;  a : σ p (s, z) ≠ R.app (σ p) (s, z)
  --> d : σ p (Y.two.nx (s, z)) ≠ R.app (σ p) (Y.two.nx (s, z))
  --> c : (σ p (s, z) ^^ σ p (Y.two.nx (s, z))) = Y.two.tw (s, z)  ⊢ Q p (s, z).2 ↔ Q p (Y.two.nx (s, z)).2
  · have e (b) : σ p (b ^^ Y.tw z, Y.nx z) = σ p (b, z) := by
      simp only [Lay.two, ap] at a d c; generalize Y.tw z = t at c; clear * - a d c
      --> a : σ p (s, z) ≠ σ p (!s, z);  d : σ p (s, Y.nx z) ≠ σ p (!s, Y.nx z);  t : Bool
      --> c : (σ p (s, z) ^^ σ p (s, Y.nx z)) = t  ⊢ σ p (b ^^ t, Y.nx z) = σ p (b, z)
      cases b <;> cases s <;> cases t <;> simp only [Bool.not_true, Bool.not_false, Bool.xor_false, Bool.xor_true] at * <;> bdec a d c
    refine ⟨fun ⟨b, k, x, h⟩ => ?_, fun ⟨b, k, x, h⟩ => ?_⟩
    --> x✝ : Q p (s, z).2;  b : Bool;  k : ℕ;  x : σ p (!b, (s, z).2) = false
    --> h : Ds (lift2 Y hY) n σ k p (b, (s, z).2)  ⊢ Q p (Y.two.nx (s, z)).2
    · have v := (e b).trans h.val
      --> v : σ p (b ^^ Y.tw z, Y.nx z) = true
      exact ⟨b ^^ Y.tw z, k + 1, by rw [← Bool.not_xor]; exact (e _).trans x, v, p, v, rfl, .inr (.inr ((lift2 Y hY).symm_apply_apply (b, z) ▸ h))⟩
    --> x✝ : Q p (Y.two.nx (s, z)).2;  b : Bool;  k : ℕ;  x : σ p (!b, (Y.two.nx (s, z)).2) = false
    --> h : Ds (lift2 Y hY) n σ k p (b, (Y.two.nx (s, z)).2)  ⊢ Q p (s, z).2
    · obtain ⟨b, rfl⟩ : ∃ c, (c ^^ Y.tw z) = b := ⟨b ^^ Y.tw z, by simp⟩
      have v := (e b).symm.trans h.val
      --> v : σ p (b, z) = true
      exact ⟨b, k + 1, by rwa [← e, Bool.not_xor], v, p, v, rfl, .inr (.inl h)⟩
  --> ⊢ ∀ (S : Pt → Bool × ι → Prop), (fun p x => p.1 = 0) ≤ S → (S ≤ fun p z => ¬Q p z.2) → ∀ (τ : Pt → Bool × ι → Bool), (τ = fun p => R.flp (S p) (σ p)) → τ ∈ Y.two.md.Conf N L ∧ (∀ (b : Bool), rowOf L (fun p z => τ p (b, z)) 0 = a !b ∧ rowOf L (fun p z => τ p (b, z)) n = c b) ∧ (∀ e ∈ ∅, σ e.1.1 e.2 ≠ σ e.1.to e.2 ∧ τ e.1.1 e.2 = τ e.1.to e.2) ∧ ∀ (p : Pt), ∑ z ∈ univᶜ, Y.two.vb (τ p) z = ∑ z ∈ univᶜ, Y.two.vb (σ p) z
  rintro S s1 s2 τ e
  --> S : Pt → Bool × ι → Prop;  s1 : (fun p x => p.1 = 0) ≤ S;  s2 : S ≤ fun p z => ¬Q p z.2
  --> τ : Pt → Bool × ι → Bool;  e : τ = fun p => R.flp (S p) (σ p)
  have e1 (i b z) : τ (0, i) (b, z) = σ (0, i) (!b, z) := by simp [e, Refl.flp, s1 (0, i) _ rfl, ap]
  have e2 (i b z) : τ (n, i) (b, z) = σ (n, i) (b, z) := by
    simp only [e, Refl.flp, ap, ite_eq_right_iff]
    --> ⊢ S (n, i) (b, z) → σ (n, i) (!b, z) = σ (n, i) (b, z)
    intro h
    --> h : S (n, i) (b, z)
    have this (b x v) := s2 _ _ h ⟨b, 1, x, v, _, v, rfl, .inl rfl⟩
    --> this : ∀ (b_1 : Bool), σ (n, i) (!b_1, (b, z).2) = false → σ (n, i) (b_1, (b, z).2) = true → False
    have x := this b; have y := this (!b)
    --> x : σ (n, i) (!b, (b, z).2) = false → σ (n, i) (b, (b, z).2) = true → False
    --> y : σ (n, i) (!!b, (b, z).2) = false → σ (n, i) (!b, (b, z).2) = true → False
    simp only [Bool.not_not] at x y; /-> x : σ (n, i) (!b, z) = false → σ (n, i) (b, z) = true → False;  y : σ (n, i) (b, z) = false → σ (n, i) (!b, z) = true → False -/ bdec x y
  refine ⟨(Lay.mem_Conf _).2 fun p ⟨b, z⟩ h => ?_, fun b => ?_, by simp⟩
  --> p : Pt;  x✝ : Bool × ι;  b : Bool;  z : ι;  h : τ p (b, z) = true
  --> ⊢ p ∈ rect N L ∧ ¬Y.two.wall (b, z)
  · simp only [e, Refl.flp, ap] at h; /-> h : (if S p (b, z) then σ p (!b, z) else σ p (b, z)) = true -/ split_ifs at h <;> exact ((Lay.mem_Conf _).1 hσ _ _ h :)
  --> b : Bool  ⊢ rowOf L (fun p z => τ p (b, z)) 0 = a !b ∧ rowOf L (fun p z => τ p (b, z)) n = c b
  · simp [← h1, funext_iff, rowOf, e1, e2]

lemma minor_le (hY : Y.nx.Bijective) (y0 : 0 ≤ y) (t0 : 0 < θ) (hS : Pair y (fun r => θ ^ (-r.1)) 0.499) (n : ℕ)
    (h : ∀ Γ, Y.md.Zf (1 + n + 1) L (fun σ => ind (Pres σ Γ)) ≤ (∏ g ∈ Γ, y ^ g.2.card) * W) (a c) :
    (Y.md.T L (Y.md.er L) a * Y.md.T L (Y.md.er L) c) ^ 2 * ((Y.md.T L ^ (n + 1)) a a * (Y.md.T L ^ (n + 1)) c c - (Y.md.T L ^ (n + 1)) a c * (Y.md.T L ^ (n + 1)) c a)
      ≤ 1000 * L * Fintype.card ι * W ^ 2 * θ ^ (1 + n) := by
  have z0 := Y.two.md.Z_pos (1 + n + 1) L
  --> z0 : 0 < Y.two.md.Z (1 + n + 1) L
  have h1 := (Y.two.md.Pr_ex (N := 1 + n + 1) (L := L) (E := fun σ => ∃ k i z, Ds (lift2 Y hY) (1 + n) σ k (0, i) z) (Ico (0 : ℤ) L ×ˢ univ)
    (fun x σ => ∃ k, Ds (lift2 Y hY) (1 + n) σ k (0, x.1) x.2) fun σ hσ ⟨k, i, z, h⟩ =>
      ⟨(i, z), by simpa using (mem_rect.1 ((Lay.mem_Conf _).1 hσ _ _ h.val).1).2, k, h⟩).trans
    (sum_le_sum fun x _ => cross_le (W := W ^ 2 / Y.two.md.Z (1 + n + 1) L) _ y0 t0 hS (fun Γ => ?_) _ _)
  --> h1 : (Y.two.md.Pr (1 + n + 1) L fun σ => ∃ k i z, Ds (lift2 Y hY) (1 + ↑n) σ k (0, i) z) ≤ ∑ i ∈ Ico 0 ↑L ×ˢ univ, W ^ 2 / Y.two.md.Z (1 + n + 1) L * (500 * θ ^ (1 + ↑n - (0, i.1).1))
  · let F (s b : Bool) (σ : Pt → ι → Bool) := rowOf L σ 0 = cond s a c ∧ rowOf L σ (1 + n) = cond b a c
    have h2 := (Y.two.md.Zf_mono (F := fun σ => ind (∀ b, F b b fun p z => σ p (b, z))) fun σ _ => (ind_mono fun h => ?_).trans (ind_or _ _)).trans
      ((Model.Zf_add ..).trans_le (add_le_add (swap_le (n := 1 + n) Y hY (cond · a c) (cond · a c)) ((div_le_iff₀ z0).1 h1)))
    --> h2 : (Y.two.md.Zf (1 + n + 1) L fun σ => ind (∀ (b : Bool), F b b fun p z => σ p (b, z))) ≤ (Y.two.md.Zf (1 + n + 1) L fun σ => ind (∀ (b : Bool), (rowOf L (fun p z => σ p (b, z)) 0 = bif !b then a else c) ∧ rowOf L (fun p z => σ p (b, z)) (1 + ↑n) = bif b then a else c)) + (∑ i ∈ Ico 0 ↑L ×ˢ univ, W ^ 2 / Y.two.md.Z (1 + n + 1) L * (500 * θ ^ (1 + ↑n - (0, i.1).1))) * Y.two.md.Z (1 + n + 1) L
    · rw [Zf_rep Y fun b => F b b, Zf_rep Y fun b => F (!b) b] at h2
      --> h2 : (∏ b, Y.md.Zf (1 + n + 1) L fun σ => ind (F b b σ)) ≤ (∏ b, Y.md.Zf (1 + n + 1) L fun σ => ind (F (!b) b σ)) + …
      simp only [F, Model.Zf_two] at h2
      simp [Y.md.T_comm a, Y.md.T_comm c, zpow_add₀ t0.ne'] at h2
      field_simp at h2; rw [pow_add θ]; /-> h2 : Y.md.T L (Y.md.er L) a ^ 2 * (Y.md.T L ^ (n + 1)) a a * Y.md.T L (Y.md.er L) c ^ 2 * (Y.md.T L ^ (n + 1)) c c ≤ Y.md.T L (Y.md.er L) a ^ 2 * Y.md.T L (Y.md.er L) c ^ 2 * (Y.md.T L ^ (n + 1)) c a * (Y.md.T L ^ (n + 1)) a c + ↑L * 2 * ↑(Fintype.card ι) * W ^ 2 * 500 * θ * θ ^ n  ⊢ … ≤ … * (θ ^ 1 * θ ^ n) -/ linarith
    --> σ : Pt → Bool × ι → Bool;  x✝ : σ ∈ Y.two.md.Conf (1 + n + 1) L
    --> h : ∀ (b : Bool), F b b fun p z => σ p (b, z)
    --> ⊢ ((∀ (b : Bool), (rowOf L (fun p z => σ p (b, z)) 0 = bif b then a else c) ∧ rowOf L (fun p z => σ p (b, z)) (1 + ↑n) = bif b then a else c) ∧ ∀ (k : ℕ) (i : ℤ) (z : Bool × ι), ¬Ds (lift2 Y hY) (1 + ↑n) σ k (0, i) z) ∨ ∃ k i z, Ds (lift2 Y hY) (1 + ↑n) σ k (0, i) z
    · simp only [← not_exists]; /-> ⊢ (… ∧ ¬∃ x x_1 x_2, Ds (lift2 Y hY) (1 + ↑n) σ x (0, x_1) x_2) ∨ ∃ x x_1 x_2, Ds (lift2 Y hY) (1 + ↑n) σ x (0, x_1) x_2 -/ tauto
  --> x : ℤ × Bool × ι;  x✝ : x ∈ Ico 0 ↑L ×ˢ univ;  Γ : Finset ((Bool × ι) × Finset Edge)
  --> ⊢ (Y.two.md.Pr (1 + n + 1) L fun x => Pres x Γ) ≤ (∏ g ∈ Γ, y ^ #g.2) * (W ^ 2 / Y.two.md.Z (1 + n + 1) L)
  rw [Model.Pr, ← mul_div_assoc]; gcongr
  --> ⊢ (Y.two.md.Zf (1 + n + 1) L fun σ => ind (Pres σ Γ)) ≤ (∏ g ∈ Γ, y ^ #g.2) * W ^ 2
  let Δ (b : Bool) := (Γ.filter (·.1.1 = b)).image fun g => (g.1.2, g.2)
  refine le_trans (Model.Zf_mono _ fun σ _ => ind_mono (q := ∀ b, Pres (fun p z => σ p (b, z)) (Δ b)) fun h b => forall_mem_image.2 fun g hg =>
    (mem_filter.1 hg).2 ▸ h g (mem_filter.1 hg).1)
    ((Zf_rep Y fun b σ => Pres σ (Δ b)).trans_le ((prod_le_prod (fun _ _ => Model.Zf_nonneg _ (by simp)) fun _ _ => h _).trans_eq ?_))
  --> ⊢ ∏ i, (∏ g ∈ Δ i, y ^ #g.2) * W = (∏ g ∈ Γ, y ^ #g.2) * W ^ 2
  rw [prod_mul_distrib, prod_const, ← prod_fiberwise Γ (·.1.1)]
  --> ⊢ (∏ x, ∏ g ∈ Δ x, y ^ #g.2) * W ^ #univ = (∏ j, ∏ i ∈ Γ with i.1.1 = j, y ^ #i.2) * W ^ 2
  congr! 2; /-> x✝ : Bool;  a✝ : x✝ ∈ univ  ⊢ ∏ g ∈ Δ x✝, y ^ #g.2 = ∏ i ∈ Γ with i.1.1 = x✝, y ^ #i.2 -/ exact prod_image fun _ => by clear * -; /-> x✝ : (Bool × ι) × Finset Edge  ⊢ x✝ ∈ ↑({x ∈ Γ | x.1.1 = x✝¹}) → ∀ ⦃x₂ : (Bool × ι) × Finset Edge⦄, x₂ ∈ ↑({x ∈ Γ | x.1.1 = x✝¹}) → (x✝.1.2, x✝.2) = (x₂.1.2, x₂.2) → x✝ = x₂ -/ grind

def Model.Gap {X} [Fintype X] [DecidableEq X] (M : Model X) (L : ℕ) (θ : ℝ) : Prop :=
  ∃ C, ∀ n, (M.T L ^ (n + 1)).trace ^ 2 - (M.T L ^ ((n + 1) * 2)).trace ≤ C * (θ * M.lam L ^ 2) ^ (n + 1)

theorem gap_ring {b : ℝ} (b1 : 1 ≤ b) (hb : (rm M J M).κ ^ (L + 1) ≤ b ^ 2 * (rm M J M).lam L) (t0 : 0 < θ)
    (hS : Pair (0.30185 * b) (fun r => θ ^ (-r.1)) 0.499) : (rm M J M).Gap L θ := by
  let t := (rm M J M).T L ((rm M J M).er L)
  have p (a) : 0 < t a := by
    simp only [t, Model.T, Model.rowM, of_apply, Model.base]
    exact prod_pos fun _ _ => by rw [ind_pos]; positivity; /-> x✝ : x✝¹ ∈ range (L + 1)  ⊢ ∀ (d : Fin 4), (rm M J M).ok (![pad (rm M J M).e (rm M J M).e a ↑x✝¹, pad (rm M J M).e (rm M J M).e a (↑x✝¹ - 1), pad (rm M J M).e (rm M J M).e ((rm M J M).er L) (↑x✝¹ - 1), pad (rm M J M).e (rm M J M).e ((rm M J M).er L) ↑x✝¹] d) -/ exact fun _ z h => (z.2.ne h).elim
  refine ⟨∑ a, ∑ c, 1000 * L * M * (rm M J M).lam L ^ 4 / (t a * t c) ^ 2, fun n => ?_⟩
  --> n : ℕ
  --> ⊢ ((rm M J M).T L ^ (n + 1)).trace ^ 2 - ((rm M J M).T L ^ ((n + 1) * 2)).trace ≤ (∑ a, ∑ c, 1000 * ↑L * ↑M * (rm M J M).lam L ^ 4 / (t a * t c) ^ 2) * (θ * (rm M J M).lam L ^ 2) ^ (n + 1)
  rw [pow_mul, sq, sq, trace, sum_mul_sum, trace]
  --> ⊢ ∑ i, ∑ j, ((rm M J M).T L ^ (n + 1)).diag i * ((rm M J M).T L ^ (n + 1)).diag j - ∑ i, ((rm M J M).T L ^ (n + 1) * (rm M J M).T L ^ (n + 1)).diag i ≤ …
  simp only [diag_apply, mul_apply, ← sum_sub_distrib, sum_mul]
  --> ⊢ ∑ x, ∑ x_1, (((rm M J M).T L ^ (n + 1)) x x * ((rm M J M).T L ^ (n + 1)) x_1 x_1 - ((rm M J M).T L ^ (n + 1)) x x_1 * ((rm M J M).T L ^ (n + 1)) x_1 x) ≤ ∑ x, ∑ i, … / (t x * t i) ^ 2 * …
  gcongr 2 with a _ c
  --> a : Fin L → Fin M → Bool;  a✝¹ : a ∈ univ;  c : Fin L → Fin M → Bool;  a✝ : c ∈ univ
  --> ⊢ ((rm M J M).T L ^ (n + 1)) a a * ((rm M J M).T L ^ (n + 1)) c c - ((rm M J M).T L ^ (n + 1)) a c * ((rm M J M).T L ^ (n + 1)) c a ≤ … / (t a * t c) ^ 2 * …
  have := p a; have := p c
  --> this✝ : 0 < t a;  this : 0 < t c
  rw [div_mul_eq_mul_div, le_div_iff₀' (by positivity)]
  --> ⊢ (t a * t c) ^ 2 * (… - …) ≤ … * …
  refine (minor_le (ring M J M) nxt_bij (by positivity) t0 hS n (pres_le b1 hb _) a c).trans_eq ?_
  --> ⊢ 1000 * ↑L * ↑(Fintype.card (Fin M)) * ((rm M J M).lam L ^ (1 + n + 1 + 1)) ^ 2 * θ ^ (1 + n) = …
  simp; /-> ⊢ 1000 * ↑L * ↑M * … * θ ^ (1 + n) = … -/ ring

end Ising
end
end

section -- T.Chain

noncomputable section
namespace Ising
open Finset

variable {M w H lo : ℕ} {J : Bool}
abbrev Wn := Pt → ℕ → Bool
def wv (H lo : ℕ) (σ : Cf M) : Wn := fun p z => if h : z < H ∧ lo + z < M then σ p ⟨lo + z, h.2⟩ else false
lemma Fini.wv {σ : Cf M} (h : Fini σ) : Fini (wv H lo σ) := h.imp fun _ h => by grind [Ising.wv]
def MaxRun (H : ℕ) (c : ℕ → Bool) (I : ℕ × ℕ) : Prop :=
  I.1 < I.2 ∧ I.2 ≤ H ∧ (I.1 = 0 ∨ c (I.1 - 1) = false) ∧ c I.2 = false ∧ ∀ z ∈ Ico I.1 I.2, c z = true
def Base (H : ℕ) (Γ : Finset (ℕ × Finset Edge)) (R : Finset (Pt × ℕ × ℕ)) (τ : Wn) : Prop := Pres τ Γ ∧ ∀ r ∈ R, MaxRun H (τ r.1) r.2
def rwt (H : ℕ) (I : ℕ × ℕ) : ℝ := if 0 < I.1 ∧ I.2 < H then 0.1103 else 1
def bwt (H : ℕ) (Γ : Finset (ℕ × Finset Edge)) (R : Finset (Pt × ℕ × ℕ)) : ℝ := (∏ g ∈ Γ, 0.30185 ^ g.2.card) * ∏ r ∈ R, rwt H r.2
lemma bwt_pos (H Γ R) : 0 < bwt H Γ R := by unfold bwt rwt; /-> ⊢ 0 < (∏ g ∈ Γ, 0.30185 ^ #g.2) * ∏ r ∈ R, if 0 < r.2.1 ∧ r.2.2 < H then 0.1103 else 1 -/ positivity

lemma den_base [NeZero M] (hM : lo + H ≤ M) (Γ R) : Den (ring M J w) (fun σ => Base H Γ R (wv H lo σ)) (bwt H Γ R) := by
  by_cases! h : ∀ σ : Cf M, Fini σ → ¬Base H Γ R (wv H lo σ)
  --> h : ∀ (σ : Cf M), Fini σ → ¬Base H Γ R (wv H lo σ)
  · exact den_none h (bwt_pos ..).le
  --> h : ∃ σ, Fini σ ∧ Base H Γ R (wv H lo σ)
  obtain ⟨σ0, f0, p0, r0⟩ := h
  --> σ0 : Cf M;  f0 : Fini σ0;  p0 : Pres (wv H lo σ0) Γ;  r0 : ∀ r ∈ R, MaxRun H (wv H lo σ0 r.1) r.2
  obtain ⟨em, e1⟩ : ∃ em : ℕ → Fin M, ∀ z < H, (em z).1 = lo + z := ⟨fun z => .ofNat M (lo + z), fun z h => Nat.mod_eq_of_lt (by omega)⟩
  have e2 (σ : Cf M) (p z) (h : z < H) : σ p (em z) = wv H lo σ p z := by rw [wv, dif_pos (by omega)]; /-> ⊢ σ p (em z) = σ p ⟨lo + z, ⋯⟩ -/ simp only [← e1 z h]
  have e3 {z C} (h : (z, C) ∈ Γ) : z < H := by obtain ⟨u, h, -⟩ := p0 _ h; by_contra a; /-> u : Pt;  h : wv H lo σ0 u (z, C).1 = true;  a : ¬z < H  ⊢ False -/ simp [wv, a] at h
  refine (den_marks (((Γ.sigma (·.2)).disjSum (R.filter fun r => 0 < r.2.1 ∧ r.2.2 < H)).image
    (Sum.elim (fun x => (x.2.1, .inl (em x.1.1, x.2.2))) fun r => (r.1, .inr (em (r.2.1 - 1), em (r.2.2 - 1)))))).mono
    (fun σ f ⟨p, r⟩ => forall_mem_image.2 ?_) ?_
  --> σ : Pt → Fin M → Bool;  f : Fini σ;  x✝ : Base H Γ R (wv H lo σ);  p : Pres (wv H lo σ) Γ
  --> r : ∀ r ∈ R, MaxRun H (wv H lo σ r.1) r.2
  --> ⊢ ∀ ⦃x : (_ : ℕ × Finset Edge) × Edge ⊕ Pt × ℕ × ℕ⦄, x ∈ (Γ.sigma fun x => x.2).disjSum ({r ∈ R | 0 < r.2.1 ∧ r.2.2 < H}) → Holds σ (Sum.elim (fun x => (x.snd.1, Sum.inl (em x.fst.1, x.snd.2))) (fun r => (r.1, Sum.inr (em (r.2.1 - 1), em (r.2.2 - 1)))) x)
  · rintro (⟨⟨z, C⟩, e⟩ | ⟨u, a, b⟩) h <;> simp at h
    --> e : Edge;  z : ℕ;  C : Finset Edge;  h : (z, C) ∈ Γ ∧ e ∈ C
    --> ⊢ Holds σ (Sum.elim … … (Sum.inl ⟨(z, C), e⟩))
    · simpa [Holds, e2 _ _ _ (e3 h.1), Edge.to] using (p.bdry f.wv h.1).2 e h.2
    --> u : Pt;  a b : ℕ;  h : (u, a, b) ∈ R ∧ 0 < a ∧ b < H  ⊢ Holds σ (Sum.elim … … (Sum.inr (u, a, b)))
    · obtain ⟨h1, h2, h3, h4, h5⟩ := r _ h.1
      --> h1 : (u, a, b).2.1 < (u, a, b).2.2;  h2 : (u, a, b).2.2 ≤ H
      --> h3 : (u, a, b).2.1 = 0 ∨ wv H lo σ (u, a, b).1 ((u, a, b).2.1 - 1) = false
      --> h4 : wv H lo σ (u, a, b).1 (u, a, b).2.2 = false
      --> h5 : ∀ z ∈ Ico (u, a, b).2.1 (u, a, b).2.2, wv H lo σ (u, a, b).1 z = true
      dsimp [Holds, Run] at *
      --> h1 : a < b;  h2 : b ≤ H;  h3 : a = 0 ∨ wv H lo σ u (a - 1) = false;  h4 : wv H lo σ u b = false
      --> h5 : ∀ z ∈ Ico a b, wv H lo σ u z = true
      --> ⊢ em (a - 1) < em (b - 1) ∧ ↑(em (b - 1)) + 1 < M ∧ σ u (em (a - 1)) = false ∧ σ u (nxt (em (b - 1))) = false ∧ ∀ (z : Fin M), em (a - 1) < z → z ≤ em (b - 1) → σ u z = true
      have := e1 (a - 1) (by omega); have := e1 (b - 1) (by omega); have := e1 b (by omega)
      --> this✝¹ : ↑(em (a - 1)) = lo + (a - 1);  this✝ : ↑(em (b - 1)) = lo + (b - 1);  this : ↑(em b) = lo + b
      have := nxt_val (z := em (b - 1)) (by omega)
      --> this : ↑(nxt (em (b - 1))) = ↑(em (b - 1)) + 1
      refine ⟨by omega, by omega, (e2 _ _ _ (by omega)).trans (h3.resolve_left (by omega)), ?_, fun z _ _ => ?_⟩
      --> ⊢ σ u (nxt (em (b - 1))) = false
      · rw [← h4, ← e2 _ _ _ h.2.2]; congr 1; /-> ⊢ nxt (em (b - 1)) = em b -/ omega
      --> z : Fin M;  x✝¹ : em (a - 1) < z;  x✝ : z ≤ em (b - 1)
      · have := e1 (z - lo) (by omega)
        --> this : ↑(em (↑z - lo)) = lo + (↑z - lo)
        rw [← h5 (z - lo) (by simp; omega), ← e2 _ _ _ (by omega)]; congr 1; /-> ⊢ z = em (↑z - lo) -/ omega
  --> ⊢ ∏ μ ∈ image (Sum.elim (fun x => (x.snd.1, Sum.inl (em x.fst.1, x.snd.2))) fun r => (r.1, Sum.inr (em (r.2.1 - 1), em (r.2.2 - 1)))) ((Γ.sigma fun x => x.2).disjSum ({r ∈ R | 0 < r.2.1 ∧ r.2.2 < H})), mwt μ ≤ bwt H Γ R
  rw [prod_image]
  --> ⊢ ∏ x ∈ (Γ.sigma fun x => x.2).disjSum ({r ∈ R | 0 < r.2.1 ∧ r.2.2 < H}), mwt (Sum.elim … (fun r => …) x) ≤ bwt H Γ R
  · simp only [prod_disjSum, prod_sigma, mwt, Sum.elim_inl, Sum.elim_inr, prod_filter]; simp only [prod_const]; /-> ⊢ ((∏ x ∈ Γ, 0.30185 ^ #x.2) * ∏ a ∈ R, if 0 < a.2.1 ∧ a.2.2 < H then 0.1103 else 1) ≤ bwt H Γ R -/ rfl
  --> ⊢ Set.InjOn … ↑…
  rintro (⟨⟨z, C⟩, p, d⟩ | ⟨u, a, b⟩) h (⟨⟨z', C'⟩, p', d'⟩ | ⟨u', a', b'⟩) h' <;> simp at h h' ⊢
  --> z : ℕ;  C : Finset Edge;  p : Pt;  d : Fin 4;  z' : ℕ;  C' : Finset Edge;  p' : Pt;  d' : Fin 4
  --> h : (z, C) ∈ Γ ∧ (p, d) ∈ C;  h' : (z', C') ∈ Γ ∧ (p', d') ∈ C'
  --> ⊢ p = p' → em z = em z' → d = d' → (z = z' ∧ C = C') ∧ p = p' ∧ d = d'
  · rintro rfl e rfl
    --> e : em z = em z';  h' : (z', C') ∈ Γ ∧ (p, d) ∈ C'  ⊢ (z = z' ∧ C = C') ∧ p = p ∧ d = d
    obtain rfl : z = z' := by have := e1 z (e3 h.1); have := e1 z' (e3 h'.1); /-> this✝ : ↑(em z) = lo + z;  this : ↑(em z') = lo + z' -/ omega
    --> ⊢ (z = z ∧ C = C') ∧ p = p ∧ d = d
    simpa using p0.inj f0.wv h.1 h'.1 h.2 h'.2
  --> u : Pt;  a b : ℕ;  u' : Pt;  a' b' : ℕ;  h : (u, a, b) ∈ R ∧ 0 < a ∧ b < H
  --> h' : (u', a', b') ∈ R ∧ 0 < a' ∧ b' < H
  --> ⊢ u = u' → em (a - 1) = em (a' - 1) → em (b - 1) = em (b' - 1) → u = u' ∧ a = a' ∧ b = b'
  · have : a < b := (r0 _ h.1).1; have : a' < b' := (r0 _ h'.1).1
    simp +contextual (disch := omega) [Fin.ext_iff, e1]; /-> ⊢ u = u' → a - 1 = a' - 1 → b - 1 = b' - 1 → a = a' ∧ b = b' -/ omega

lemma den_multi (u : Pt) (A : ℕ → Finset (Finset Edge)) {E : _ → Cf M → Prop} {c : ℝ} {R} (c0 : 0 ≤ c)
    (h : ∀ Γ, Den (ring M J w) (E Γ) (bwt H Γ R * c)) (T : Finset ℕ) (Γ) :
    Den (ring M J w) (fun σ => (∀ z ∈ T, ct (wv H lo σ) z u ∈ A z ∧ (z, ct (wv H lo σ) z u) ∉ Γ) ∧ E (Γ ∪ T.image fun z => (z, ct (wv H lo σ) z u)) σ)
      (bwt H Γ R * (c * ∏ z ∈ T, ∑ C ∈ A z, 0.30185 ^ C.card)) := by
  induction T using Finset.induction generalizing Γ with
  --> ⊢ Den (ring M J w) (fun σ => (∀ z ∈ ∅, …) ∧ E (Γ ∪ image (fun z => (z, ct (wv H lo σ) z u)) ∅) σ) (bwt H Γ R * (c * ∏ z ∈ ∅, ∑ C ∈ A z, 0.30185 ^ #C))
  | empty => simpa using h Γ
  | insert z T hz ih =>
    --> z : ℕ;  hz : z ∉ T
    --> ih : ∀ (Γ : Finset (ℕ × Finset Edge)), Den (ring M J w) (fun σ => (∀ z ∈ T, ct (wv H lo σ) z u ∈ A z ∧ (z, ct (wv H lo σ) z u) ∉ Γ) ∧ E (Γ ∪ image (fun z => (z, ct (wv H lo σ) z u)) T) σ) (bwt H Γ R * (c * ∏ z ∈ T, ∑ C ∈ A z, 0.30185 ^ #C))
    --> ⊢ Den (ring M J w) (fun σ => (∀ z_1 ∈ insert z T, ct (wv H lo σ) z_1 u ∈ A z_1 ∧ (z_1, ct (wv H lo σ) z_1 u) ∉ Γ) ∧ E (Γ ∪ image (fun z => (z, ct (wv H lo σ) z u)) (insert z T)) σ) (bwt H Γ R * (c * ∏ z ∈ insert z T, ∑ C ∈ A z, 0.30185 ^ #C))
    refine (den_ex ((A z).filter fun C => (z, C) ∉ Γ) fun C _ => ih (insert (z, C) Γ)).mono (fun σ _ ⟨a, b⟩ =>
      ⟨_, mem_filter.2 (a z (by simp)), by clear * - a hz; grind, by simpa using b⟩) ?_
    --> ⊢ ∑ i ∈ A z with (z, i) ∉ Γ, bwt H (insert (z, i) Γ) R * (c * ∏ z ∈ T, ∑ C ∈ A z, 0.30185 ^ #C) ≤ bwt H Γ R * …
    have := bwt_pos H Γ R
    --> this : 0 < bwt H Γ R
    rw [prod_insert hz, sum_mul, mul_sum, mul_sum, sum_filter]
    --> ⊢ (∑ a ∈ A z, if (z, a) ∉ Γ then bwt H (insert (z, a) Γ) R * … else 0) ≤ ∑ i ∈ A z, bwt H Γ R * (c * (0.30185 ^ #i * ∏ x ∈ T, ∑ C ∈ A x, 0.30185 ^ #C))
    refine sum_le_sum fun C _ => ?_
    --> C : Finset Edge;  x✝ : C ∈ A z
    --> ⊢ (if (z, C) ∉ Γ then bwt H (insert (z, C) Γ) R * … else 0) ≤ bwt H Γ R * (c * (0.30185 ^ #C * ∏ x ∈ T, ∑ C ∈ A x, 0.30185 ^ #C))
    split_ifs with h
    --> h : (z, C) ∈ Γ  ⊢ 0 ≤ bwt H Γ R * (c * (0.30185 ^ #C * ∏ z ∈ T, ∑ C ∈ A z, 0.30185 ^ #C))
    · positivity
    --> h : (z, C) ∉ Γ  ⊢ … ≤ bwt H Γ R * (c * (0.30185 ^ #C * ∏ z ∈ T, ∑ C ∈ A z, 0.30185 ^ #C))
    · simp only [bwt, prod_insert h]; apply le_of_eq; /-> ⊢ ((0.30185 ^ #C * ∏ g ∈ Γ, 0.30185 ^ #g.2) * ∏ r ∈ R, rwt H r.2) * … = ((∏ g ∈ Γ, 0.30185 ^ #g.2) * ∏ r ∈ R, rwt H r.2) * … -/ ring

def Dst (H : ℕ) (τ : Wn) : ℕ → Pt → ℕ × ℕ → Prop
  | 0, _, _ => False
  | k + 1, u, I => (MaxRun H (τ u) I ∧ 1 < I.2) ∧ (I.2 = H ∨ ∃ v K, Dst H τ k v K ∧ ∃ z ∈ Ico I.1 I.2, z ∈ Ico K.1 K.2 ∧ ct τ z v = ct τ z u)
lemma Dst.run {τ k u I} (h : Dst H τ k u I) : MaxRun H (τ u) I ∧ 1 < I.2 := by cases k; /-> h : Dst H τ 0 u I -/ exacts [h.elim, h.1]
lemma Dst.succ {τ k u I} (h : Dst H τ k u I) : Dst H τ (k + 1) u I := by
  induction k generalizing u I with
  --> h : Dst H τ 0 u I  ⊢ Dst H τ (0 + 1) u I
  | zero => exact h.elim
  --> ih : ∀ {u : Pt} {I : ℕ × ℕ}, Dst H τ k u I → Dst H τ (k + 1) u I;  h : Dst H τ (k + 1) u I
  --> ⊢ Dst H τ (k + 1 + 1) u I
  | succ k ih => exact ⟨h.1, h.2.imp id fun ⟨v, K, a, b⟩ => ⟨v, K, ih a, b⟩⟩

def ivs (H : ℕ) : Finset (ℕ × ℕ) := (range (H + 1) ×ˢ range (H + 1)).filter fun I => I.1 < I.2 ∧ 1 < I.2
lemma Dst.ivs {τ k u I} (h : Dst H τ k u I) : I ∈ ivs H := by have ⟨⟨_, _, _⟩, _⟩ := h.run; simp [Ising.ivs]; /-> left✝¹ : I.1 < I.2;  left✝ : I.2 ≤ H;  right✝¹ : (I.1 = 0 ∨ τ u (I.1 - 1) = false) ∧ τ u I.2 = false ∧ ∀ z ∈ Ico I.1 I.2, τ u z = true;  right✝ : 1 < I.2  ⊢ (I.1 ≤ H ∧ I.2 ≤ H) ∧ I.1 < I.2 ∧ 1 < I.2 -/ omega

structure ChainOk (H : ℕ) (g0 G1 g1 : ℝ) (V : ℕ × ℕ → ℝ) : Prop where
  p0 : Pair 0.30185 (fun p => ind (p = 0)) g0
  P1 : Pair 0.30185 (fun p => ind (p ≠ 0)) G1
  p1 : ∀ r ≠ 0, Pair 0.30185 (fun p => ind (p = r)) g1
  pos : 0 < g0 ∧ 0 < g1 ∧ ∀ I ∈ ivs H, 0 < V I
  top : ∀ I ∈ ivs H, I.2 = H → 1 ≤ V I
  sup : ∀ I ∈ ivs H, I.2 ≠ H →
    ∑ K ∈ ivs H, rwt H I * V K * g0 ^ (K.2 - K.1) * (G1 / g1) * ((g1 / g0 ^ 2 + 1) ^ (min I.2 K.2 - max I.1 K.1) - 1) ≤ 0.999 * V I

def Ev (H : ℕ) (𝒞 : Pt → Finset (Finset Edge)) (Γ : Finset (ℕ × Finset Edge)) (R : Finset (Pt × ℕ × ℕ)) (u : Pt) (I : ℕ × ℕ) (S : Finset ℕ) (τ : Wn) : Prop :=
  (∀ u z, τ u z = true → ct τ z u ∈ 𝒞 u) ∧ Base H Γ R τ ∧ (∀ z ∈ Ico I.1 I.2, (z, ct τ z u) ∈ Γ ↔ z ∈ S) ∧
  ∃ k, Dst H τ (k + 1) u I ∧ ¬Dst H τ k u I ∧ (∀ v K, Dst H τ k v K → ∀ z ∈ Ico K.1 K.2, (z, ct τ z v) ∉ Γ) ∧ ∀ r ∈ R, ¬Dst H τ (k + 1) r.1 r.2

lemma Ev.base {𝒞 Γ R u I S τ} (h : Ev H 𝒞 Γ R u I S τ) (f : Fini τ) :
    (∀ z ∈ Ico I.1 I.2 \ S, ct τ z u ∈ sel (𝒞 u) u u ∧ (z, ct τ z u) ∉ Γ) ∧ Base H (Γ ∪ (Ico I.1 I.2 \ S).image fun z => (z, ct τ z u)) R τ := by
  obtain ⟨h1, h2, h3, k, h4, -⟩ := h
  --> h1 : ∀ (u : Pt) (z : ℕ), τ u z = true → ct τ z u ∈ 𝒞 u;  h2 : Base H Γ R τ
  --> h3 : ∀ z ∈ Ico I.1 I.2, (z, ct τ z u) ∈ Γ ↔ z ∈ S;  k : ℕ;  h4 : Dst H τ (k + 1) u I
  have this (z) (h : z ∈ Ico I.1 I.2 \ S) := h4.1.1.2.2.2.2 z (mem_sdiff.1 h).1
  --> this : ∀ z ∈ Ico I.1 I.2 \ S, τ u z = true
  refine ⟨fun z h => ⟨by simp [mem_sel, (f.ct z).cyc u (this z h), h1 u z (this z h)], ?_⟩,
    forall_mem_union.2 ⟨h2.1, forall_mem_image.2 fun z h => ⟨u, this z h, rfl⟩⟩, h2.2⟩
  --> z : ℕ;  h : z ∈ Ico I.1 I.2 \ S  ⊢ (z, ct τ z u) ∉ Γ
  rw [mem_sdiff] at h; /-> h : z ∈ Ico I.1 I.2 ∧ z ∉ S -/ simpa [h3 z h.1] using h.2

lemma Ev.step {𝒞 Γ R u I S τ} (h : Ev H 𝒞 Γ R u I S τ) (f : Fini τ) (hI : I.2 ≠ H) :
    ∃ K ∈ ivs H, ∃ S' ∈ ((Ico I.1 I.2 \ S) ∩ Ico K.1 K.2).powerset.erase ∅, ∃ v ∈ (inside (𝒞 u)).erase u,
    (∀ z ∈ Ico I.1 I.2 \ S, ct τ z u ∈ sel (𝒞 u) u (if z ∈ S' then v else u) ∧ (z, ct τ z u) ∉ Γ) ∧
    Ev H 𝒞 (Γ ∪ (Ico I.1 I.2 \ S).image fun z => (z, ct τ z u)) (insert (u, I) R) v K S' τ := by
  obtain ⟨b1, b2⟩ := h.base f
  --> b1 : ∀ z ∈ Ico I.1 I.2 \ S, ct τ z u ∈ sel (𝒞 u) u u ∧ (z, ct τ z u) ∉ Γ
  --> b2 : Base H (Γ ∪ image (fun z => (z, ct τ z u)) (Ico I.1 I.2 \ S)) R τ
  obtain ⟨h1, -, h3, k, h4, h5, h6, h7⟩ := h
  --> h1 : ∀ (u : Pt) (z : ℕ), τ u z = true → ct τ z u ∈ 𝒞 u
  --> h3 : ∀ z ∈ Ico I.1 I.2, (z, ct τ z u) ∈ Γ ↔ z ∈ S;  k : ℕ;  h4 : Dst H τ (k + 1) u I
  --> h5 : ¬Dst H τ k u I
  --> h6 : ∀ (v : Pt) (K : ℕ × ℕ), Dst H τ k v K → ∀ z ∈ Ico K.1 K.2, (z, ct τ z v) ∉ Γ
  --> h7 : ∀ r ∈ R, ¬Dst H τ (k + 1) r.1 r.2
  obtain ⟨v, K, d, z, z1, z2, z3⟩ := h4.2.resolve_left hI
  --> v : Pt;  K : ℕ × ℕ;  d : Dst H τ k v K;  z : ℕ;  z1 : z ∈ Ico I.1 I.2;  z2 : z ∈ Ico K.1 K.2
  --> z3 : ct τ z v = ct τ z u
  have en (z hz) := ((f.ct z).cyc v (d.run.1.2.2.2.2 z hz)).2
  --> en : ∀ z ∈ Ico K.1 K.2, Encl (ct τ z v) v
  refine ⟨K, d.ivs, ((Ico I.1 I.2 \ S) ∩ Ico K.1 K.2).filter fun z => ct τ z v = ct τ z u,
    mem_erase.2 ⟨ne_empty_of_mem (a := z) ?_, mem_powerset.2 (filter_subset ..)⟩, v, mem_erase.2 ⟨?_, mem_inside (h1 u z (h4.1.1.2.2.2.2 z z1)) (z3 ▸ en z z2)⟩,
    fun z hz => ⟨?_, (b1 z hz).2⟩, h1, ⟨b2.1, (forall_mem_insert ..).2 ⟨h4.1.1, b2.2⟩⟩, fun z hz => ?_, ?_⟩
  --> ⊢ z ∈ {z ∈ Ico I.1 I.2 \ S ∩ Ico K.1 K.2 | ct τ z v = ct τ z u}
  · simp [-mem_Ico, z1, z2, ← z3, ← h3 z z1, h6 v K d z z2]
  --> ⊢ v ≠ u
  · rintro rfl
    --> b1 : ∀ z ∈ Ico I.1 I.2 \ S, ct τ z v ∈ sel (𝒞 v) v v ∧ (z, ct τ z v) ∉ Γ
    --> b2 : Base H (Γ ∪ image (fun z => (z, ct τ z v)) (Ico I.1 I.2 \ S)) R τ
    --> h3 : ∀ z ∈ Ico I.1 I.2, (z, ct τ z v) ∈ Γ ↔ z ∈ S;  h4 : Dst H τ (k + 1) v I;  h5 : ¬Dst H τ k v I
    --> z3 : ct τ z v = ct τ z v  ⊢ False
    obtain ⟨_, _, a1, a2, a3⟩ := h4.1.1; obtain ⟨_, _, c1, c2, c3⟩ := d.run.1
    --> left✝³ : I.1 < I.2;  left✝² : I.2 ≤ H;  a1 : I.1 = 0 ∨ τ v (I.1 - 1) = false;  a2 : τ v I.2 = false
    --> a3 : ∀ z ∈ Ico I.1 I.2, τ v z = true;  left✝¹ : K.1 < K.2;  left✝ : K.2 ≤ H
    --> c1 : K.1 = 0 ∨ τ v (K.1 - 1) = false;  c2 : τ v K.2 = false;  c3 : ∀ z ∈ Ico K.1 K.2, τ v z = true
    have := a3 (K.1 - 1); have := a3 K.2; have := c3 (I.1 - 1); have := c3 I.2
    --> this✝² : K.1 - 1 ∈ Ico I.1 I.2 → τ v (K.1 - 1) = true;  this✝¹ : K.2 ∈ Ico I.1 I.2 → τ v K.2 = true
    --> this✝ : I.1 - 1 ∈ Ico K.1 K.2 → τ v (I.1 - 1) = true;  this : I.2 ∈ Ico K.1 K.2 → τ v I.2 = true
    suffices K = I from h5 (this ▸ d)
    clear a3 c3 en h7 h6 h3 h1 b1; ext <;> grind
  --> z1 : z✝ ∈ Ico I.1 I.2;  z2 : z✝ ∈ Ico K.1 K.2;  z3 : ct τ z✝ v = ct τ z✝ u;  hz : z ∈ Ico I.1 I.2 \ S
  --> ⊢ ct τ z u ∈ sel (𝒞 u) u (if z ∈ {z ∈ Ico I.1 I.2 \ S ∩ Ico K.1 K.2 | ct τ z v = ct τ z u} then v else u)
  · split_ifs with h
    --> h : z ∈ {z ∈ Ico I.1 I.2 \ S ∩ Ico K.1 K.2 | ct τ z v = ct τ z u}  ⊢ ct τ z u ∈ sel (𝒞 u) u v
    · have := mem_sel.1 (b1 z hz).1
      --> this : ct τ z u ∈ 𝒞 u ∧ Cyc (ct τ z u) ∧ Encl (ct τ z u) u ∧ Encl (ct τ z u) u
      rw [mem_filter, mem_inter] at h
      --> h : (z ∈ Ico I.1 I.2 \ S ∧ z ∈ Ico K.1 K.2) ∧ ct τ z v = ct τ z u
      exact mem_sel.2 ⟨this.1, this.2.1, this.2.2.1, h.2 ▸ en z h.1.2⟩
    --> h : z ∉ {z ∈ Ico I.1 I.2 \ S ∩ Ico K.1 K.2 | ct τ z v = ct τ z u}  ⊢ ct τ z u ∈ sel (𝒞 u) u u
    · exact (b1 z hz).1
  --> z1 : z✝ ∈ Ico I.1 I.2;  z2 : z✝ ∈ Ico K.1 K.2;  z3 : ct τ z✝ v = ct τ z✝ u;  hz : z ∈ Ico K.1 K.2
  --> ⊢ (z, ct τ z v) ∈ Γ ∪ … ↔ z ∈ {z ∈ Ico I.1 I.2 \ S ∩ Ico K.1 K.2 | ct τ z v = ct τ z u}
  · simp [-mem_Ico, hz, h6 v K d z hz, eq_comm (a := ct τ z v)]
  --> ⊢ ∃ k, Dst H τ (k + 1) v K ∧ ¬Dst H τ k v K ∧ (∀ (v : Pt) (K : ℕ × ℕ), Dst H τ k v K → ∀ z ∈ Ico K.1 K.2, (z, ct τ z v) ∉ Γ ∪ …) ∧ ∀ r ∈ insert (u, I) R, ¬Dst H τ (k + 1) r.1 r.2
  obtain _ | k := k
  --> h4 : Dst H τ (0 + 1) u I;  h5 : ¬Dst H τ 0 u I
  --> h6 : ∀ (v : Pt) (K : ℕ × ℕ), Dst H τ 0 v K → ∀ z ∈ Ico K.1 K.2, (z, ct τ z v) ∉ Γ
  --> h7 : ∀ r ∈ R, ¬Dst H τ (0 + 1) r.1 r.2;  d : Dst H τ 0 v K
  · exact d.elim
  --> h4 : Dst H τ (k + 1 + 1) u I;  h5 : ¬Dst H τ (k + 1) u I
  --> h6 : ∀ (v : Pt) (K : ℕ × ℕ), Dst H τ (k + 1) v K → ∀ z ∈ Ico K.1 K.2, (z, ct τ z v) ∉ Γ
  --> h7 : ∀ r ∈ R, ¬Dst H τ (k + 1 + 1) r.1 r.2;  d : Dst H τ (k + 1) v K
  refine ⟨k, d, fun h => h5 ⟨h4.1, .inr ⟨v, K, h, z, z1, z2, z3⟩⟩, fun v K h z hz => ?_, (forall_mem_insert ..).2 ⟨h5, fun r a b => h7 r a b.succ⟩⟩
  --> z1 : z✝ ∈ Ico I.1 I.2;  z2 : z✝ ∈ Ico K✝.1 K✝.2;  z3 : ct τ z✝ v✝ = ct τ z✝ u
  --> en : ∀ z ∈ Ico K✝.1 K✝.2, Encl (ct τ z v✝) v✝;  d : Dst H τ (k + 1) v✝ K✝;  h : Dst H τ k v K
  --> hz : z ∈ Ico K.1 K.2  ⊢ (z, ct τ z v) ∉ Γ ∪ image (fun z => (z, ct τ z u)) (Ico I.1 I.2 \ S)
  simp [-mem_Ico, h6 v K h.succ z hz]
  --> ⊢ z ∈ Ico I.1 I.2 → z ∉ S → ¬ct τ z u = ct τ z v
  exact fun a _ b => h5 ⟨h4.1, .inr ⟨v, K, h, z, a, hz, b.symm⟩⟩

lemma den_ev [NeZero M] (hM : lo + H ≤ M) {g0 G1 g1 V} (ok : ChainOk H g0 G1 g1 V) (𝒞) {c : ℝ} (c0 : 0 ≤ c) (hc : ∀ I ∈ ivs H, 1 / V I ≤ c) (n : ℕ)
    (R u I S) (hI : I ∈ ivs H) (Γ) : Den (ring M J w) (fun σ => Ev H 𝒞 Γ R u I S (wv H lo σ))
      (bwt H Γ R * ((1 + c * 0.999 ^ n) * V I * g0 ^ (Ico I.1 I.2 \ S).card)) := by
  obtain ⟨p0, p1, p2⟩ := ok.pos
  --> p0 : 0 < g0;  p1 : 0 < g1;  p2 : ∀ I ∈ ivs H, 0 < V I
  have q0 (u v) : 0 ≤ gg 0.30185 (𝒞 u) u v := by unfold gg; /-> ⊢ 0 ≤ ∑ C ∈ sel (𝒞 u) u v, 0.30185 ^ #C -/ positivity
  have q1 (u) : gg 0.30185 (𝒞 u) u u ≤ g0 := by simpa using pair_one ok.p0 _ u
  have base (R u I S Γ) {c : ℝ} (h : 1 ≤ c) : Den (ring M J w) (fun σ => Ev H 𝒞 Γ R u I S (wv H lo σ)) (bwt H Γ R * (c * g0 ^ (Ico I.1 I.2 \ S).card)) := by
    refine (den_multi (H := H) (lo := lo) u (fun _ => sel (𝒞 u) u u) zero_le_one (fun Γ => (den_base hM Γ R).mono (fun _ _ h => h) (mul_one _).ge)
      (Ico I.1 I.2 \ S) Γ).mono (fun σ f h => h.base f.wv) ?_
    --> ⊢ bwt H Γ R * (1 * ∏ z ∈ Ico I.1 I.2 \ S, ∑ C ∈ sel (𝒞 u) u u, 0.30185 ^ #C) ≤ bwt H Γ R * (c * g0 ^ #(Ico I.1 I.2 \ S))
    have := bwt_pos H Γ R
    --> this : 0 < bwt H Γ R
    rw [prod_const]; gcongr; /-> ⊢ ∑ C ∈ sel (𝒞 u) u u, 0.30185 ^ #C ≤ g0 -/ exact q1 u
  induction n generalizing R u I S Γ with have v0 := p2 I hI
  --> v0 : 0 < V I
  --> ⊢ Den (ring M J w) … (bwt H Γ R * ((1 + c * 0.999 ^ 0) * V I * g0 ^ #(Ico I.1 I.2 \ S)))
  | zero => exact base _ _ _ _ _ (by linarith [(div_le_iff₀ v0).1 (hc I hI)])
  | succ n ih =>
  --> ih : ∀ (R : Finset (Pt × ℕ × ℕ)) (u : Pt) (I : ℕ × ℕ) (S : Finset ℕ), I ∈ ivs H → ∀ (Γ : Finset (ℕ × Finset Edge)), Den (ring M J w) (fun σ => Ev H 𝒞 Γ R u I S (wv H lo σ)) (bwt H Γ R * ((1 + c * 0.999 ^ n) * V I * g0 ^ #(Ico I.1 I.2 \ S)))
  --> v0 : 0 < V I
  --> ⊢ Den (ring M J w) … (bwt H Γ R * ((1 + c * 0.999 ^ (n + 1)) * V I * g0 ^ #(Ico I.1 I.2 \ S)))
  by_cases ht : I.2 = H
  --> ht : I.2 = H
  · exact base _ _ _ _ _ (one_le_mul_of_one_le_of_one_le (le_add_of_nonneg_right (by positivity)) (ok.top I hI ht))
  --> ht : ¬I.2 = H
  have b0 := bwt_pos H Γ R
  --> b0 : 0 < bwt H Γ R
  by_cases hR : (u, I) ∈ R
  --> hR : (u, I) ∈ R
  · exact den_none (fun σ _ ⟨_, _, _, k, a, _, _, b⟩ => b _ hR a) (by positivity)
  --> hR : (u, I) ∉ R
  refine (den_ex (ivs H) fun K hK => den_ex (((Ico I.1 I.2 \ S) ∩ Ico K.1 K.2).powerset.erase ∅) fun S' _ => den_ex ((inside (𝒞 u)).erase u) fun v _ =>
    den_multi (lo := lo) u (fun z => sel (𝒞 u) u (if z ∈ S' then v else u)) (by have := p2 K hK; positivity) (ih (insert (u, I) R) v K S' hK) (Ico I.1 I.2 \ S) Γ).mono
    (fun σ f h => h.step f.wv ht) ?_
  --> ⊢ ∑ i ∈ ivs H, ∑ i_1 ∈ (Ico I.1 I.2 \ S ∩ Ico i.1 i.2).powerset.erase ∅, ∑ i_2 ∈ (inside (𝒞 u)).erase u, bwt H Γ (insert (u, I) R) * ((1 + c * 0.999 ^ n) * V i * g0 ^ #(Ico i.1 i.2 \ i_1) * ∏ z ∈ Ico I.1 I.2 \ S, ∑ C ∈ sel (𝒞 u) u (if z ∈ i_1 then i_2 else u), 0.30185 ^ #C) ≤ bwt H Γ R * …
  clear ih base
  have r0 : 0 < rwt H I := by unfold rwt; /-> ⊢ 0 < if 0 < I.1 ∧ I.2 < H then 0.1103 else 1 -/ positivity
  have G0 : 0 ≤ G1 := by simpa using ok.P1 0 ∅ ∅
  have e1 : bwt H Γ (insert (u, I) R) = bwt H Γ R * rwt H I := by simp only [bwt, prod_insert hR]; /-> ⊢ (∏ g ∈ Γ, 0.30185 ^ #g.2) * (rwt H I * ∏ r ∈ R, rwt H r.2) = ((∏ g ∈ Γ, 0.30185 ^ #g.2) * ∏ r ∈ R, rwt H r.2) * rwt H I -/ ring
  have e2 : (1 + c * 0.999 ^ n) * (0.999 * V I) ≤ (1 + c * 0.999 ^ (n + 1)) * V I := by rw [pow_succ]; /-> ⊢ (1 + c * 0.999 ^ n) * (0.999 * V I) ≤ (1 + c * (0.999 ^ n * 0.999)) * V I -/ linarith
  grw [← e2, ← ok.sup I hI ht, mul_sum, sum_mul, mul_sum, e1]
  --> ⊢ ∑ i ∈ ivs H, ∑ i_1 ∈ …, ∑ i_2 ∈ (inside (𝒞 u)).erase u, bwt H Γ R * rwt H I * … ≤ ∑ i ∈ ivs H, bwt H Γ R * ((1 + c * 0.999 ^ n) * (rwt H I * V i * g0 ^ (i.2 - i.1) * (G1 / g1) * ((g1 / g0 ^ 2 + 1) ^ (min I.2 i.2 - max I.1 i.1) - 1)) * g0 ^ #(Ico I.1 I.2 \ S))
  refine sum_le_sum fun K hK => ?_
  --> K : ℕ × ℕ;  hK : K ∈ ivs H
  --> ⊢ ∑ i ∈ (Ico I.1 I.2 \ S ∩ Ico K.1 K.2).powerset.erase ∅, ∑ i_1 ∈ (inside (𝒞 u)).erase u, bwt H Γ R * rwt H I * ((1 + c * 0.999 ^ n) * V K * g0 ^ #(Ico K.1 K.2 \ i) * ∏ z ∈ Ico I.1 I.2 \ S, ∑ C ∈ sel (𝒞 u) u (if z ∈ i then i_1 else u), 0.30185 ^ #C) ≤ bwt H Γ R * ((1 + c * 0.999 ^ n) * (rwt H I * V K * g0 ^ (K.2 - K.1) * (G1 / g1) * ((g1 / g0 ^ 2 + 1) ^ (min I.2 K.2 - max I.1 K.1) - 1)) * g0 ^ #(Ico I.1 I.2 \ S))
  have k0 := p2 K hK
  --> k0 : 0 < V K
  have e3 : ((Ico I.1 I.2 \ S) ∩ Ico K.1 K.2).card ≤ min I.2 K.2 - max I.1 K.1 := by rw [← Nat.card_Ico, ← Ico_inter_Ico]; gcongr; /-> ⊢ Ico I.1 I.2 \ S ⊆ Ico I.1 I.2 -/ simp
  generalize Ico I.1 I.2 \ S = T at *
  --> T : Finset ℕ;  e3 : #(T ∩ Ico K.1 K.2) ≤ min I.2 K.2 - max I.1 K.1
  --> ⊢ ∑ i ∈ (T ∩ Ico K.1 K.2).powerset.erase ∅, ∑ i_1 ∈ (inside (𝒞 u)).erase u, bwt H Γ R * rwt H I * (… * ∏ z ∈ T, …) ≤ bwt H Γ R * (… * g0 ^ #T)
  have e4 : ∑ S' ∈ (T ∩ Ico K.1 K.2).powerset.erase ∅, (g1 / g0 ^ 2) ^ S'.card ≤ (g1 / g0 ^ 2 + 1) ^ (min I.2 K.2 - max I.1 K.1) - 1 := by
    grw [← pow_le_pow_right₀ (le_add_of_nonneg_left (by positivity)) e3, ← sum_pow_mul_eq_add_pow, sum_erase_eq_sub (empty_mem_powerset _)]; /-> ⊢ ∑ x ∈ (T ∩ Ico K.1 K.2).powerset, (g1 / g0 ^ 2) ^ #x - (g1 / g0 ^ 2) ^ #∅ ≤ ∑ t ∈ (T ∩ Ico K.1 K.2).powerset, (g1 / g0 ^ 2) ^ #t * 1 ^ (#(T ∩ Ico K.1 K.2) - #t) - 1 -/ simp
  grw [← e4, mul_sum, mul_sum, sum_mul, mul_sum]
  --> ⊢ … ≤ ∑ i ∈ (T ∩ Ico K.1 K.2).powerset.erase ∅, bwt H Γ R * ((1 + c * 0.999 ^ n) * (… * (g1 / g0 ^ 2) ^ #i) * g0 ^ #T)
  refine sum_le_sum fun S' h => ?_
  --> S' : Finset ℕ;  h : S' ∈ (T ∩ Ico K.1 K.2).powerset.erase ∅
  --> ⊢ ∑ i ∈ (inside (𝒞 u)).erase u, bwt H Γ R * rwt H I * ((1 + c * 0.999 ^ n) * V K * g0 ^ #(Ico K.1 K.2 \ S') * ∏ z ∈ T, ∑ C ∈ sel (𝒞 u) u (if z ∈ S' then i else u), 0.30185 ^ #C) ≤ bwt H Γ R * ((1 + c * 0.999 ^ n) * (… * (g1 / g0 ^ 2) ^ #S') * g0 ^ #T)
  simp only [mem_erase, mem_powerset, subset_inter_iff] at h
  --> h : S' ≠ ∅ ∧ S' ⊆ T ∧ S' ⊆ Ico K.1 K.2
  obtain ⟨s, hs⟩ := Nat.exists_eq_add_one_of_ne_zero (card_eq_zero.not.2 h.1)
  --> s : ℕ;  hs : #S' = s + 1
  have e5 : ∑ v ∈ (inside (𝒞 u)).erase u, ∏ z ∈ T, gg 0.30185 (𝒞 u) u (if z ∈ S' then v else u) ≤ g0 ^ (T \ S').card * (g1 ^ s * G1) := by
    grw [← ok.P1 u ((inside (𝒞 u)).erase u) (𝒞 u), mul_sum, mul_sum]
    --> ⊢ … ≤ ∑ i ∈ (inside (𝒞 u)).erase u, g0 ^ #(T \ S') * (g1 ^ s * (gg 0.30185 (𝒞 u) u i * (fun p => ind (p ≠ 0)) (i - u)))
    refine sum_le_sum fun v hv => ?_
    --> v : Pt;  hv : v ∈ (inside (𝒞 u)).erase u
    --> ⊢ … ≤ g0 ^ #(T \ S') * (g1 ^ s * (gg 0.30185 (𝒞 u) u v * (fun p => ind (p ≠ 0)) (v - u)))
    have hv := sub_ne_zero.2 (ne_of_mem_erase hv)
    --> hv : v - u ≠ 0
    rw [← prod_sdiff h.2.1, prod_congr (g := fun _ => gg 0.30185 (𝒞 u) u u) rfl (by simp +contextual)]
    --> ⊢ (∏ x ∈ T \ S', gg 0.30185 (𝒞 u) u u) * ∏ x ∈ S', gg 0.30185 (𝒞 u) u (if x ∈ S' then v else u) ≤ …
    simp +contextual only [if_true, prod_const, hs, pow_succ, ind_pos hv, mul_one]
    --> ⊢ gg 0.30185 (𝒞 u) u u ^ #(T \ S') * (gg 0.30185 (𝒞 u) u v ^ s * gg 0.30185 (𝒞 u) u v) ≤ g0 ^ #(T \ S') * (g1 ^ s * gg 0.30185 (𝒞 u) u v)
    have := q0 u u; have := q0 u v
    --> this✝ : 0 ≤ gg 0.30185 (𝒞 u) u u;  this : 0 ≤ gg 0.30185 (𝒞 u) u v
    gcongr; /-> ⊢ gg 0.30185 (𝒞 u) u u ≤ g0 -/ exacts [q1 u, by simpa using pair_one (ok.p1 _ hv) (𝒞 u) u]
  simp only [← mul_sum, gg] at e5 ⊢
  --> e5 : ∑ v ∈ (inside (𝒞 u)).erase u, ∏ z ∈ T, ∑ C ∈ sel (𝒞 u) u (if z ∈ S' then v else u), 0.30185 ^ #C ≤ g0 ^ #(T \ S') * (g1 ^ s * G1)
  --> ⊢ bwt H Γ R * rwt H I * (… * ∑ i ∈ (inside (𝒞 u)).erase u, …) ≤ …
  grw [e5, ← Nat.card_Ico K.1, ← card_sdiff_add_card_eq_card h.2.1, ← card_sdiff_add_card_eq_card h.2.2, hs, div_pow]
  --> ⊢ bwt H Γ R * rwt H I * (… * (g0 ^ #(T \ S') * (g1 ^ s * G1))) ≤ bwt H Γ R * ((1 + c * 0.999 ^ n) * (rwt H I * V K * g0 ^ (#(Ico K.1 K.2 \ S') + (s + 1)) * (G1 / g1) * (g1 ^ (s + 1) / (g0 ^ 2) ^ (s + 1))) * g0 ^ (#(T \ S') + (s + 1)))
  apply le_of_eq; field_simp; /-> ⊢ g0 ^ #(Ico K.1 K.2 \ S') * g0 ^ #(T \ S') * g1 ^ s * G1 * g1 * (g0 ^ 2) ^ (s + 1) = G1 * … * g1 ^ (s + 1) * g0 ^ (#(T \ S') + (s + 1)) -/ ring

inductive Reach (H : ℕ) (τ : Wn) : Pt → ℕ → Prop
  | top {u z} : τ u z = true → 0 < z → z + 1 = H → Reach H τ u z
  | step {u z v y} : τ u z = true → 0 < z → Reach H τ v y → (y = z ∧ ∃ d, v = u + dv d) ∨ v = u ∧ (y = z + 1 ∨ z = y + 1) → Reach H τ u z
lemma Reach.val {τ u z} (h : Reach H τ u z) : τ u z = true ∧ 0 < z := by cases h <;> simp [*]
lemma Reach.mono {τ τ' : Wn} {u z} (h : Reach H τ u z) (c : Pt) (h' : ∀ p z, τ p z = true → τ' (p - c) z = true) : Reach H τ' (u - c) z := by
  induction h with
  --> a : τ u✝ z✝ = true;  b : 0 < z✝;  d : z✝ + 1 = H  ⊢ Reach H τ' (u✝ - c) z✝
  | top a b d => exact .top (h' _ _ a) b d
  --> a : τ u✝ z✝ = true;  b : 0 < z✝;  a✝ : Reach H τ v✝ y✝
  --> d : (y✝ = z✝ ∧ ∃ d, v✝ = u✝ + dv d) ∨ v✝ = u✝ ∧ (y✝ = z✝ + 1 ∨ z✝ = y✝ + 1)
  --> ih : Reach H τ' (v✝ - c) y✝  ⊢ Reach H τ' (u✝ - c) z✝
  | step a b _ d ih => exact .step (h' _ _ a) b ih (by simpa [sub_add_eq_add_sub] using d)
def Dft (H : ℕ) (τ : Wn) (u : Pt) : Prop := τ u 0 = true ∧ Reach H τ u 1

lemma ex_run {c : ℕ → Bool} (h : ∀ z, c z = true → z < H) {z} (hz : c z = true) : ∃ I, MaxRun H c I ∧ z ∈ Ico I.1 I.2 := by
  obtain ⟨⟨a, b⟩, h1, h2⟩ := exists_max_image ((Iic z ×ˢ Ioc z H).filter fun I => ∀ z ∈ Ico I.1 I.2, c z = true) (fun I => I.2 - I.1)
    ⟨(z, z + 1), by simp [h z hz]; /-> ⊢ ∀ (z_1 : ℕ), z ≤ z_1 → z_1 ≤ z → c z_1 = true -/ grind⟩
  --> a b : ℕ;  h1 : (a, b) ∈ {I ∈ Iic z ×ˢ Ioc z H | ∀ z ∈ Ico I.1 I.2, c z = true}
  --> h2 : ∀ x' ∈ {I ∈ Iic z ×ˢ Ioc z H | ∀ z ∈ Ico I.1 I.2, c z = true}, x'.2 - x'.1 ≤ (a, b).2 - (a, b).1
  have h3 := h2 (a - 1, b); have h4 := h2 (a, b + 1); clear h2
  --> h3 : (a - 1, b) ∈ {I ∈ Iic z ×ˢ Ioc z H | ∀ z ∈ Ico I.1 I.2, c z = true} → (a - 1, b).2 - (a - 1, b).1 ≤ (a, b).2 - (a, b).1
  --> h4 : (a, b + 1) ∈ {I ∈ Iic z ×ˢ Ioc z H | ∀ z ∈ Ico I.1 I.2, c z = true} → (a, b + 1).2 - (a, b + 1).1 ≤ (a, b).2 - (a, b).1
  refine ⟨(a, b), ?_⟩
  --> ⊢ MaxRun H c (a, b) ∧ z ∈ Ico (a, b).1 (a, b).2
  simp [MaxRun] at *; /-> h1 : (a ≤ z ∧ z < b ∧ b ≤ H) ∧ ∀ (z : ℕ), a ≤ z → z < b → c z = true;  h3 : a ≤ z + 1 → z < b → b ≤ H → (∀ (z : ℕ), a ≤ z + 1 → z < b → c z = true) → b ≤ b - a + (a - 1);  h4 : a ≤ z → z ≤ b → b < H → (∀ (z : ℕ), a ≤ z → z ≤ b → c z = true) → b < b - a + a  ⊢ (a < b ∧ b ≤ H ∧ (a = 0 ∨ c (a - 1) = false) ∧ c b = false ∧ ∀ (z : ℕ), a ≤ z → z < b → c z = true) ∧ a ≤ z ∧ z < b -/ grind

lemma Reach.dst {τ u z} (h : Reach H τ u z) (f : Fini τ) (hH : ∀ u z, τ u z = true → z < H) : ∃ k I, Dst H τ k u I ∧ z ∈ Ico I.1 I.2 := by
  induction h with
  | top a b c =>
    --> a : τ u✝ z✝ = true;  b : 0 < z✝;  c : z✝ + 1 = H  ⊢ ∃ k I, Dst H τ k u✝ I ∧ z✝ ∈ Ico I.1 I.2
    obtain ⟨I, h1, h2⟩ := ex_run (hH _) a
    --> I : ℕ × ℕ;  h1 : MaxRun H (τ u✝) I;  h2 : z✝ ∈ Ico I.1 I.2
    have := h1.2.1; have := mem_Ico.1 h2
    --> this✝ : I.2 ≤ H;  this : I.1 ≤ z✝ ∧ z✝ < I.2
    exact ⟨1, I, ⟨⟨h1, by omega⟩, .inl (by omega)⟩, h2⟩
  | step a b c d ih =>
    --> a : τ u✝ z✝ = true;  b : 0 < z✝;  c : Reach H τ v✝ y✝
    --> d : (y✝ = z✝ ∧ ∃ d, v✝ = u✝ + dv d) ∨ v✝ = u✝ ∧ (y✝ = z✝ + 1 ∨ z✝ = y✝ + 1)
    --> ih : ∃ k I, Dst H τ k v✝ I ∧ y✝ ∈ Ico I.1 I.2  ⊢ ∃ k I, Dst H τ k u✝ I ∧ z✝ ∈ Ico I.1 I.2
    obtain ⟨k, K, h3, h4⟩ := ih
    --> k : ℕ;  K : ℕ × ℕ;  h3 : Dst H τ k v✝ K;  h4 : y✝ ∈ Ico K.1 K.2
    obtain ⟨rfl, d, rfl⟩ | ⟨rfl, d⟩ := d
    --> a : τ u✝ y✝ = true;  b : 0 < y✝;  d : Fin 4;  c : Reach H τ (u✝ + dv d) y✝
    --> h3 : Dst H τ k (u✝ + dv d) K  ⊢ ∃ k I, Dst H τ k u✝ I ∧ y✝ ∈ Ico I.1 I.2
    · obtain ⟨I, h1, h2⟩ := ex_run (hH _) a
      --> I : ℕ × ℕ;  h1 : MaxRun H (τ u✝) I;  h2 : y✝ ∈ Ico I.1 I.2
      have := mem_Ico.1 h2
      --> this : I.1 ≤ y✝ ∧ y✝ < I.2
      exact ⟨k + 1, I, ⟨⟨h1, by omega⟩, .inr ⟨_, K, h3, _, h2, h4, (f.ct _).adj _ d a c.val.1⟩⟩, h2⟩
    --> d : y✝ = z✝ + 1 ∨ z✝ = y✝ + 1;  a : τ v✝ z✝ = true  ⊢ ∃ k I, Dst H τ k v✝ I ∧ z✝ ∈ Ico I.1 I.2
    · obtain ⟨_, _, h1, h2, -⟩ := h3.run.1
      --> left✝¹ : K.1 < K.2;  left✝ : K.2 ≤ H;  h1 : K.1 = 0 ∨ τ v✝ (K.1 - 1) = false;  h2 : τ v✝ K.2 = false
      exact ⟨k, K, h3, by clear * - h1 h2 h4 a d; /-> ⊢ z✝ ∈ Ico K.1 K.2 -/ grind⟩

def Rare (H : ℕ) (δ : ℝ) : Prop := ∀ M J w lo, M ≠ 0 → lo + H ≤ M → WOk M J w → Den (ring M J w) (fun σ => Dft H (wv H lo σ) 0) δ

theorem ChainOk.rare {g0 G1 g1 V δ} (ok : ChainOk H g0 G1 g1 V) (hδ : ∑ I ∈ ivs H with I.1 = 0, 1.001 * V I * g0 ^ (I.2 - I.1) ≤ δ) : Rare H δ := by
  refine fun M J w lo m0 hM hw => den_lim fun ε hε => ?_
  --> M : ℕ;  J : Bool;  w lo : ℕ;  m0 : M ≠ 0;  hM : lo + H ≤ M;  hw : WOk M J w;  ε : ℝ;  hε : ε > 0
  --> ⊢ Den (ring M J w) (fun σ => Dft H (wv H lo σ) 0) (δ + ε)
  have : NeZero M := ⟨m0⟩
  obtain ⟨𝒞, h⟩ := den_tame ok.p0 hw hε
  --> 𝒞 : Pt → Finset (Finset Edge);  h : Den (ring M J w) (fun σ => ∃ u z, σ u z = true ∧ ct σ z u ∉ 𝒞 u) ε
  obtain ⟨c, c0, hc⟩ := ((Filter.eventually_gt_atTop 0).and ((ivs H).eventually_all.2 fun I _ => Filter.eventually_ge_atTop (1 / V I))).exists
  --> c : ℝ;  c0 : 0 < c;  hc : ∀ i ∈ ivs H, 1 / V i ≤ c
  obtain ⟨n, hn⟩ := exists_pow_lt_of_lt_one (x := 0.001 / c) (y := 0.999) (by positivity) (by norm_num)
  --> n : ℕ;  hn : 0.999 ^ n < 1e-3 / c
  refine ((den_ex ((ivs H).filter (·.1 = 0)) fun I hI => den_ev hM ok 𝒞 c0.le hc n ∅ 0 I ∅ (mem_filter.1 hI).1 ∅).or h).mono
    (fun σ f hd => or_iff_not_imp_right.2 fun ht => ?_) (add_le_add (le_trans (sum_le_sum fun I hI => ?_) hδ) le_rfl)
  --> σ : Pt → Fin M → Bool;  f : Fini σ;  hd : Dft H (wv H lo σ) 0
  --> ht : ¬∃ u z, σ u z = true ∧ ct σ z u ∉ 𝒞 u
  --> ⊢ ∃ i ∈ {x ∈ ivs H | x.1 = 0}, Ev H 𝒞 ∅ ∅ 0 i ∅ (wv H lo σ)
  · obtain ⟨k, I, h1, h2⟩ := hd.2.dst f.wv fun u z h => by by_contra a; /-> u : Pt;  z : ℕ;  h : wv H lo σ u z = true;  a : ¬z < H  ⊢ False -/ simp [wv, a] at h
    --> k : ℕ;  I : ℕ × ℕ;  h1 : Dst H (wv H lo σ) k 0 I;  h2 : 1 ∈ Ico I.1 I.2
    refine ⟨I, mem_filter.2 ⟨h1.ivs, h1.run.1.2.2.1.resolve_right ?_⟩, fun u z h => ?_, by simp [Base, Pres], by simp, ?_⟩
    --> ⊢ ¬wv H lo σ 0 (I.1 - 1) = false
    · simp [Nat.sub_eq_zero_of_le (mem_Ico.1 h2).1, hd.1]
    --> u : Pt;  z : ℕ;  h : wv H lo σ u z = true  ⊢ ct (wv H lo σ) z u ∈ 𝒞 u
    · by_cases a : z < H ∧ lo + z < M <;> simp only [ct, wv, a, and_self, dite_true, dite_false] at h ⊢
      --> a : z < H ∧ lo + z < M;  h : σ u ⟨lo + z, ⋯⟩ = true
      --> ⊢ Classical.epsilon (IsCt fun x => σ x ⟨lo + z, ⋯⟩) u ∈ 𝒞 u
      exacts [by_contra fun b => ht ⟨u, _, h, b⟩, nomatch h]
    --> ⊢ ∃ k, Dst H (wv H lo σ) (k + 1) 0 I ∧ ¬Dst H (wv H lo σ) k 0 I ∧ (∀ (v : Pt) (K : ℕ × ℕ), Dst H (wv H lo σ) k v K → ∀ z ∈ Ico K.1 K.2, (z, ct (wv H lo σ) z v) ∉ ∅) ∧ ∀ r ∈ ∅, ¬Dst H (wv H lo σ) (k + 1) r.1 r.2
    · induction k with
      --> h1 : Dst H (wv H lo σ) 0 0 I
      | zero => exact h1.elim
      --> ih : Dst H (wv H lo σ) k 0 I → ∃ k, Dst H (wv H lo σ) (k + 1) 0 I ∧ ¬Dst H (wv H lo σ) k 0 I ∧ (∀ (v : Pt) (K : ℕ × ℕ), Dst H (wv H lo σ) k v K → ∀ z ∈ Ico K.1 K.2, (z, ct (wv H lo σ) z v) ∉ ∅) ∧ ∀ r ∈ ∅, ¬Dst H (wv H lo σ) (k + 1) r.1 r.2
      --> h1 : Dst H (wv H lo σ) (k + 1) 0 I
      | succ k ih => exact (em _).elim ih fun h => ⟨k, h1, h, by simp, by simp⟩
  --> I : ℕ × ℕ;  hI : I ∈ {x ∈ ivs H | x.1 = 0}
  --> ⊢ bwt H ∅ ∅ * ((1 + c * 0.999 ^ n) * V I * g0 ^ #(Ico I.1 I.2 \ ∅)) ≤ 1.001 * V I * g0 ^ (I.2 - I.1)
  · have := ok.pos.1; have := ok.pos.2.2 I (mem_filter.1 hI).1
    --> this✝ : 0 < g0;  this : 0 < V I
    simp only [bwt, prod_empty, one_mul, sdiff_empty, Nat.card_Ico]; gcongr
    --> ⊢ 1 + c * 0.999 ^ n ≤ 1.001
    linarith [(lt_div_iff₀' c0).1 hn]

end Ising
end
end

section -- T.Splice

noncomputable section
namespace Ising
open Finset Filter Topology

section
variable {N L : ℕ} {ι : Type} [Fintype ι] [DecidableEq ι] (Y : Lay ι)
def tog (D : Finset (Pt × ι)) (σ : Pt → ι → Bool) (p : Pt) (z : ι) : Bool := σ p z ^^ decide ((p, z) ∈ D)
lemma En_tog (hY : Y.nx.Bijective) (D σ) : Y.md.En N L (tog D σ) ≤ Y.md.En N L σ + 7.2 * D.card := by
  let n (p) := ∑ z, bd (decide ((p, z) ∈ D))
  have h (c) : ∑ p ∈ rect (N + 1) (L + 1), n (p + c) ≤ D.card * (6 / 5) := by
    rw [← sum_product', ← nsmul_eq_mul, ← sum_const]
    --> ⊢ ∑ x ∈ rect (N + 1) (L + 1) ×ˢ univ, bd (decide ((x.1 + c, x.2) ∈ D)) ≤ ∑ _x ∈ D, 6 / 5
    exact sum_inj_le (fun x => (x.1 + c, x.2)) (by norm_num) (fun a _ b _ _ _ h => by simpa [Prod.ext_iff] using h) (by simp +contextual [bd])
  have k : ∀ a b c d s, bd ((a ^^ c) ^^ (b ^^ d) ^^ s) ≤ bd (a ^^ b ^^ s) + bd c + bd d := by norm_num
  have hU (p q) : Y.md.U (tog D σ p) (tog D σ q) ≤ Y.md.U (σ p) (σ q) + n p + n q := by
    simpa only [Bool.xor_false, sum_add_distrib, Lay.md_U, tog] using sum_le_sum (s := univ) fun z _ => k (σ p z) (σ q z) ((p, z) ∈ D) ((q, z) ∈ D) false
  have hV (p) : Y.md.V (tog D σ p) ≤ Y.md.V (σ p) + n p + n p := by
    have := sum_le_sum (s := univ) fun z _ => k (σ p z) (σ p (Y.nx z)) ((p, z) ∈ D) ((p, Y.nx z) ∈ D) (Y.tw z)
    --> this : ∑ i, bd (σ p i ^^ decide ((p, i) ∈ D) ^^ (σ p (Y.nx i) ^^ decide ((p, Y.nx i) ∈ D)) ^^ Y.tw i) ≤ ∑ i, (bd (σ p i ^^ σ p (Y.nx i) ^^ Y.tw i) + bd (decide ((p, i) ∈ D)) + bd (decide ((p, Y.nx i) ∈ D)))
    simp only [sum_add_distrib, sum_sub_distrib, Lay.md_V, Lay.vb, tog, hY.sum_comp fun z => bd ((p, z) ∈ D), n] at this ⊢
    --> this : … ≤ ∑ x, bd (σ p x ^^ σ p (Y.nx x) ^^ Y.tw x) + ∑ x, bd (decide ((p, x) ∈ D)) + ∑ x, bd (decide ((p, x) ∈ D))
    --> ⊢ ∑ x, bd (σ p x ^^ decide ((p, x) ∈ D) ^^ (σ p (Y.nx x) ^^ decide ((p, Y.nx x) ∈ D)) ^^ Y.tw x) - ∑ x, bd (Y.tw x) ≤ ∑ x, bd (σ p x ^^ σ p (Y.nx x) ^^ Y.tw x) - ∑ x, bd (Y.tw x) + ∑ z, bd (decide ((p, z) ∈ D)) + ∑ z, bd (decide ((p, z) ∈ D))
    linarith
  refine (sum_le_sum fun p _ => add_le_add_three (hV p) (hU _ _) (hU _ _)).trans ?_
  --> ⊢ ∑ i ∈ rect (N + 1) (L + 1), (Y.md.V (σ i) + n i + n i + (Y.md.U (σ i) (σ (i + dv 0)) + n i + n (i + dv 0)) + (Y.md.U (σ i) (σ (i + dv 3)) + n i + n (i + dv 3))) ≤ Y.md.En N L σ + 7.2 * ↑(#D)
  have := h 0
  --> this : ∑ p ∈ rect (N + 1) (L + 1), n (p + 0) ≤ ↑(#D) * (6 / 5)
  simp only [Model.En, sum_add_distrib, add_zero] at this ⊢
  --> this : ∑ x ∈ rect (N + 1) (L + 1), n x ≤ ↑(#D) * (6 / 5)  ⊢ (long)
  linarith [h (dv 0), h (dv 3)]

lemma repair (hY : Y.nx.Bijective) (T : Finset (Pt × ι)) (E : Pt × ι → (Pt → ι → Bool) → Prop) (G : (Pt → ι → Bool) → Prop)
    (h : ∀ σ ∈ Y.md.Conf N L, ∀ D, (∀ x, x ∈ D ↔ x ∈ T ∧ E x σ) → tog D σ ≤ σ ∧ G (tog D σ)) (l : ℝ) {Z : ℝ} (hZ : Y.md.Zf N L (fun σ => ind (G σ)) ≤ Z) :
    Real.log (Y.md.Z N L) ≤ Real.log Z + T.card * Real.exp (-l) + (l + 7.2) * ∑ x ∈ T, Y.md.Pr N L (E x) := by
  classical
  have z0 := Y.md.Z_pos N L
  --> z0 : 0 < Y.md.Z N L
  have z1 := (Model.Zf_nonneg _ (by simp)).trans hZ
  --> z1 : 0 ≤ Z
  have h1 := Y.md.jensen (N := N) (L := L) fun σ => -(l + 7.2) * ∑ x ∈ T, ind (E x σ)
  --> h1 : Real.exp ((Y.md.Zf N L fun σ => -(l + 7.2) * ∑ x ∈ T, ind (E x σ)) / Y.md.Z N L) * Y.md.Z N L ≤ Y.md.Zf N L fun σ => Real.exp (-(l + 7.2) * ∑ x ∈ T, ind (E x σ))
  have h2 : Y.md.Zf N L (fun σ => Real.exp (-(l + 7.2) * ∑ x ∈ T, ind (E x σ))) ≤ (Real.exp (-l) + 1) ^ T.card * Y.md.Zf N L (fun σ => ind (G σ)) := by
    rw [← sum_pow_mul_eq_add_pow, Model.Zf, Model.Zf, sum_mul_sum, ← sum_product']
    --> ⊢ ∑ σ ∈ Y.md.Conf N L, Real.exp (-Y.md.En N L σ) * … ≤ ∑ x ∈ T.powerset ×ˢ Y.md.Conf N L, Real.exp (-l) ^ #x.1 * 1 ^ (#T - #x.1) * (Real.exp (-Y.md.En N L x.2) * ind (G x.2))
    refine sum_surj_le (fun x => tog x.1 x.2) (fun _ _ => by unfold ind; positivity) fun σ hσ _ => ?_
    --> σ : Pt → ι → Bool;  hσ : σ ∈ Y.md.Conf N L
    --> x✝ : Real.exp (-Y.md.En N L σ) * Real.exp (-(l + 7.2) * ∑ x ∈ T, ind (E x σ)) ≠ 0
    --> ⊢ ∃ b, tog b.1 b.2 = σ ∧ b ∈ T.powerset ×ˢ Y.md.Conf N L ∧ … ≤ Real.exp (-l) ^ #b.1 * 1 ^ (#T - #b.1) * (Real.exp (-Y.md.En N L b.2) * ind (G b.2))
    have ⟨a, b⟩ := h σ hσ (T.filter (E · σ)) (by simp)
    --> a : tog ({x ∈ T | E x σ}) σ ≤ σ;  b : G (tog ({x ∈ T | E x σ}) σ)
    refine ⟨(T.filter (E · σ), tog (T.filter (E · σ)) σ), by ext; simp [tog], mem_product.2 ⟨by simp,
      Y.mem_Conf.2 fun p z h => Y.mem_Conf.1 hσ p z (a p z h)⟩, ?_⟩
    --> ⊢ … ≤ Real.exp (-l) ^ #({x ∈ T | E x σ}, tog ({x ∈ T | E x σ}) σ).1 * 1 ^ (#T - #({x ∈ T | E x σ}, tog ({x ∈ T | E x σ}) σ).1) * (Real.exp (-Y.md.En N L ({x ∈ T | E x σ}, tog ({x ∈ T | E x σ}) σ).2) * ind (G ({x ∈ T | E x σ}, tog ({x ∈ T | E x σ}) σ).2))
    rw [ind_pos b]
    --> ⊢ Real.exp (-Y.md.En N L σ) * Real.exp (-(l + 7.2) * ∑ x ∈ T, ind (E x σ)) ≤ Real.exp (-l) ^ #({x ∈ T | E x σ}, tog ({x ∈ T | E x σ}) σ).1 * 1 ^ (#T - #({x ∈ T | E x σ}, tog ({x ∈ T | E x σ}) σ).1) * (Real.exp (-Y.md.En N L ({x ∈ T | E x σ}, tog ({x ∈ T | E x σ}) σ).2) * 1)
    simp only [ind_eq, sum_boole, one_pow, mul_one, ← Real.exp_nat_mul, ← Real.exp_add, Real.exp_le_exp]
    --> ⊢ -Y.md.En N L σ + -(l + 7.2) * ↑(#({x ∈ T | E x σ})) ≤ ↑(#({x ∈ T | E x σ})) * -l + -Y.md.En N L (tog ({x ∈ T | E x σ}) σ)
    linarith [En_tog (N := N) (L := L) Y hY (T.filter (E · σ)) σ]
  grw [h2, hZ, Real.add_one_le_exp] at h1
  --> h1 : … ≤ Real.exp (Real.exp (-l)) ^ #T * Z
  simp only [Model.Zf_mul, Model.Zf_sum, Model.Zf_ind, ← sum_mul] at h1
  --> h1 : Real.exp (-(l + 7.2) * ((∑ i ∈ T, Y.md.Pr N L (E i)) * Y.md.Z N L) / Y.md.Z N L) * Y.md.Z N L ≤ Real.exp (Real.exp (-l)) ^ #T * Z
  have := Real.log_le_log (by positivity) h1
  --> this : Real.log (Real.exp (-(l + 7.2) * ((∑ i ∈ T, Y.md.Pr N L (E i)) * Y.md.Z N L) / Y.md.Z N L) * Y.md.Z N L) ≤ Real.log (Real.exp (Real.exp (-l)) ^ #T * Z)
  rw [Real.log_mul (by positivity) z0.ne', Real.log_mul (by positivity) (right_ne_zero_of_mul (lt_of_lt_of_le (by positivity) h1).ne')] at this
  --> this : Real.log (Real.exp …) + Real.log (Y.md.Z N L) ≤ Real.log (Real.exp (Real.exp (-l)) ^ #T) + Real.log Z
  simp [mul_div_assoc, z0.ne'] at this; /-> this : (-7.2 + -l) * ∑ i ∈ T, Y.md.Pr N L (E i) + Real.log (Y.md.Z N L) ≤ ↑(#T) * Real.exp (-l) + Real.log Z -/ linarith
end

variable {K H w N L : ℕ} {J : Bool}
def spl (K H : ℕ) (J : Bool) (w : ℕ) (b : Bool) : Lay (Fin (K + H)) :=
  { ring (K + H) J w with nx := fun z => if h : b ∧ 0 < H then ⟨if z.1 + 1 = K then 0 else if z.1 + 1 = K + H then K else z + 1, by grind⟩ else nxt z }

lemma spl_swap (h2 : 2 ≤ H) (hw : H ≤ w) (hK : w < K) (b) :
    (spl K H J w b).md.Zf N L (fun σ => ind (∀ p lo, lo = 0 ∨ lo = K → ¬Dft H (wv H lo σ) p)) ≤ (spl K H J w !b).md.Z N L := by
  obtain ⟨R, r1, r2⟩ : ∃ R : Refl (Fin (K + H)), (∀ c z, R.app c z = c (R.r z)) ∧
      ∀ z, z.1 < H ∧ (R.r z).1 = z + K ∨ K ≤ z ∧ (R.r z).1 + K = z ∨ H ≤ z ∧ z < K ∧ (R.r z).1 = z :=
    ⟨⟨fun z => ⟨if z.1 < H then z + K else if K ≤ z then z - K else z, by grind⟩, fun _ => false, by grind, by simp⟩, by simp [Refl.app], by grind⟩
  have n1 (b) (z : Fin (K + H)) (h : z.1 + 1 ≠ K) (h : z.1 + 1 ≠ K + H) : ((spl K H J w b).nx z).1 = z + 1 := by
    simp only [spl, nxt]; /-> ⊢ ↑(if h : b = true ∧ 0 < H then ⟨if ↑z + 1 = K then 0 else if ↑z + 1 = K + H then K else ↑z + 1, ⋯⟩ else ⟨if ↑z + 1 = K + H then 0 else ↑z + 1, ⋯⟩) = ↑z + 1 -/ split_ifs <;> first | rfl | omega
  have := (spl K H J w b).flip (N := N) (L := L) (spl K H J w !b) R ∅ {z | z.1 + 1 ≠ H ∧ z.1 + 1 ≠ K ∧ z.1 + 1 ≠ K + H}
    (fun _ z => z.1 = 0 ∨ z.1 = K) (fun σ => ∀ p lo, lo = 0 ∨ lo = K → ¬Dft H (wv H lo σ) p) (fun _ => True) (by simp) ?_ (fun c => ?_) fun σ hσ hE => ?_
  --> this : ((spl K H J w b).md.Zf N L fun σ => ind (∀ (p : Pt) (lo : ℕ), lo = 0 ∨ lo = K → ¬Dft H (wv H lo σ) p)) ≤ xx ^ #∅ * (spl K H J w !b).md.Zf N L fun σ => ind True
  · simpa only [card_empty, pow_zero, one_mul, ind_true, Model.Z] using this
  --> ⊢ ∀ z ∈ {z | ↑z + 1 ≠ H ∧ ↑z + 1 ≠ K ∧ ↑z + 1 ≠ K + H}, (spl K H J w !b).nx z = (spl K H J w b).nx z ∧ (spl K H J w !b).tw z = (spl K H J w b).tw z
  · intro z hz; rw [mem_filter] at hz
    --> z : Fin (K + H);  hz : z ∈ univ ∧ ↑z + 1 ≠ H ∧ ↑z + 1 ≠ K ∧ ↑z + 1 ≠ K + H
    exact ⟨Fin.ext (by rw [n1, n1] <;> omega), rfl⟩
  --> c : Fin (K + H) → Bool
  --> ⊢ ∑ z with ↑z + 1 ≠ H ∧ ↑z + 1 ≠ K ∧ ↑z + 1 ≠ K + H, bd (R.app c z ^^ R.app c ((spl K H J w b).nx z) ^^ (spl K H J w b).tw z) = ∑ z with ↑z + 1 ≠ H ∧ ↑z + 1 ≠ K ∧ ↑z + 1 ≠ K + H, bd (c z ^^ c ((spl K H J w b).nx z) ^^ (spl K H J w b).tw z)
  · simp only [sum_filter]; rw [← R.sum_r]
    --> ⊢ (∑ z, if ↑(R.r z) + 1 ≠ H ∧ ↑(R.r z) + 1 ≠ K ∧ ↑(R.r z) + 1 ≠ K + H then bd (R.app c (R.r z) ^^ R.app c ((spl K H J w b).nx (R.r z)) ^^ (spl K H J w b).tw (R.r z)) else 0) = ∑ a, if ↑a + 1 ≠ H ∧ ↑a + 1 ≠ K ∧ ↑a + 1 ≠ K + H then bd (c a ^^ c ((spl K H J w b).nx a) ^^ (spl K H J w b).tw a) else 0
    refine sum_congr rfl fun z _ => ?_
    --> z : Fin (K + H);  x✝ : z ∈ univ
    --> ⊢ (if … then … else 0) = if ↑z + 1 ≠ H ∧ ↑z + 1 ≠ K ∧ ↑z + 1 ≠ K + H then bd (c z ^^ c ((spl K H J w b).nx z) ^^ (spl K H J w b).tw z) else 0
    have := r2 z
    --> this : ↑z < H ∧ ↑(R.r z) = ↑z + K ∨ K ≤ ↑z ∧ ↑(R.r z) + K = ↑z ∨ H ≤ ↑z ∧ ↑z < K ∧ ↑(R.r z) = ↑z
    refine if_ctx_congr (by omega) (fun h => ?_) fun _ => rfl
    --> h : ↑z + 1 ≠ H ∧ ↑z + 1 ≠ K ∧ ↑z + 1 ≠ K + H
    --> ⊢ bd (R.app c (R.r z) ^^ R.app c ((spl K H J w b).nx (R.r z)) ^^ (spl K H J w b).tw (R.r z)) = bd (c z ^^ c ((spl K H J w b).nx z) ^^ (spl K H J w b).tw z)
    have e : R.r ((spl K H J w b).nx (R.r z)) = (spl K H J w b).nx z := by
      have := r2 ((spl K H J w b).nx (R.r z)); have := n1 b z; have := n1 b (R.r z); omega
    rw [r1, r1, e]; /-> ⊢ bd (c (R.r (R.r z)) ^^ c ((spl K H J w b).nx z) ^^ (spl K H J w b).tw (R.r z)) = … -/ simp [spl, h, show (R.r z).1 + 1 ≠ K + H by omega]
  --> σ : Pt → Fin (K + H) → Bool;  hσ : σ ∈ (spl K H J w b).md.Conf N L
  --> hE : ∀ (p : Pt) (lo : ℕ), lo = 0 ∨ lo = K → ¬Dft H (wv H lo σ) p  ⊢ (long)
  rw [Lay.mem_Conf] at hσ
  --> hσ : ∀ (p : Pt) (z : Fin (K + H)), σ p z = true → p ∈ rect N L ∧ ¬(spl K H J w b).wall z  ⊢ (long)
  let Q (p k) := (Reach H (wv H 0 σ) p k ∨ Reach H (wv H K σ) p k) ∧ wv H 0 σ p k ≠ wv H K σ p k
  obtain ⟨kk, k1⟩ : ∃ kk : Fin (K + H) → ℕ, ∀ z, z.1 < K ∧ kk z = z ∨ kk z + K = z := ⟨fun z => if z.1 < K then z else z - K, by clear * -; /-> ⊢ ∀ (z : Fin (K + H)), ↑z < K ∧ (fun z => if ↑z < K then ↑z else ↑z - K) z = ↑z ∨ (fun z => if ↑z < K then ↑z else ↑z - K) z + K = ↑z -/ grind⟩
  have k2 (p z) (h : σ p z ≠ R.app (σ p) z) : wv H 0 σ p (kk z) = (if z.1 < K then σ p z else !σ p z) ∧ wv H K σ p (kk z) = !wv H 0 σ p (kk z) := by
    rw [r1] at h
    --> h : σ p z ≠ σ p (R.r z)
    have := mt (congrArg (σ p)) h; have := r2 z; have := k1 z
    --> this✝¹ : ¬z = R.r z
    --> this✝ : ↑z < H ∧ ↑(R.r z) = ↑z + K ∨ K ≤ ↑z ∧ ↑(R.r z) + K = ↑z ∨ H ≤ ↑z ∧ ↑z < K ∧ ↑(R.r z) = ↑z
    --> this : ↑z < K ∧ kk z = ↑z ∨ kk z + K = ↑z
    have e (lo) (y : Fin _) (h : lo + kk z = y.1) : wv H lo σ p (kk z) = σ p y := by rw [wv, dif_pos (by omega)]; /-> ⊢ σ p ⟨lo + kk z, ⋯⟩ = σ p y -/ simp only [h]
    split_ifs
    --> h✝ : ↑z < K  ⊢ wv H 0 σ p (kk z) = σ p z ∧ wv H K σ p (kk z) = !wv H 0 σ p (kk z)
    · rw [e 0 z (by omega), e K (R.r z) (by omega)]; /-> ⊢ σ p z = σ p z ∧ σ p (R.r z) = !σ p z -/ bdec h
    --> h✝ : ¬↑z < K  ⊢ wv H 0 σ p (kk z) = !σ p z ∧ wv H K σ p (kk z) = !wv H 0 σ p (kk z)
    · rw [e K z (by omega), e 0 (R.r z) (by omega)]; /-> ⊢ σ p (R.r z) = !σ p z ∧ σ p z = !σ p (R.r z) -/ bdec h
  have k3 (p z q y) (h1 : σ p z ≠ R.app (σ p) z) (h2 : σ q y ≠ R.app (σ q) y) (h3 : σ p z = σ q y) (h4 : z.1 < K ↔ y.1 < K)
      (h : (kk y = kk z ∧ ∃ d, q = p + dv d) ∨ q = p ∧ (kk y = kk z + 1 ∨ kk z = kk y + 1)) (hq : Q q (kk y)) : Q p (kk z) := by
    have e (lo) (h : lo = 0 ∨ lo = K) : wv H lo σ p (kk z) = wv H lo σ q (kk y) := by
      obtain rfl | rfl := h <;> simp only [k2 p z h1, k2 q y h2, h3, h4]
    have this (lo) (hl : lo = 0 ∨ lo = K) (r : Reach H (wv H lo σ) q (kk y)) : Reach H (wv H lo σ) p (kk z) := by
      have e := (e lo hl).trans r.val.1
      --> e : wv H lo σ p (kk z) = true
      refine .step e (Nat.pos_of_ne_zero fun a => hE p lo hl ⟨a ▸ e, ?_⟩) r h
      --> a : kk z = 0  ⊢ Reach H (wv H lo σ) p 1
      have := r.val.2
      --> this : 0 < kk y
      obtain ⟨h, -⟩ | ⟨rfl, h⟩ := h
      --> h : kk y = kk z
      exacts [by omega, (by omega : kk y = 1) ▸ r]
    exact ⟨hq.1.imp (this _ (.inl rfl)) (this _ (.inr rfl)), by simpa [e] using hq.2⟩
  refine ⟨fun p z => ¬Q p (kk z), fun p z h q => ?_, ⟨fun p z h => ?_, fun e z _ a b c => not_congr ⟨?_, ?_⟩, fun p z hz a d c => ?_⟩, ?_⟩
  --> p : Pt;  z : Fin (K + H);  h : (fun x z => ↑z = 0 ∨ ↑z = K) p z;  q : Q p (kk z)  ⊢ False
  · have := q.1.elim (·.val.2) (·.val.2); have := k1 z; beta_reduce at h; /-> h : ↑z = 0 ∨ ↑z = K;  this✝ : 0 < kk z;  this : ↑z < K ∧ kk z = ↑z ∨ kk z + K = ↑z -/ omega
  --> p : Pt;  z : Fin (K + H);  h : (fun p z => ¬Q p (kk z)) p z  ⊢ (fun p z => ¬Q p (kk z)) p (R.r z)
  · have := k1 z; have := k1 (R.r z); have := r2 z
    --> this✝¹ : ↑z < K ∧ kk z = ↑z ∨ kk z + K = ↑z
    --> this✝ : ↑(R.r z) < K ∧ kk (R.r z) = ↑(R.r z) ∨ kk (R.r z) + K = ↑(R.r z)
    --> this : ↑z < H ∧ ↑(R.r z) = ↑z + K ∨ K ≤ ↑z ∧ ↑(R.r z) + K = ↑z ∨ H ≤ ↑z ∧ ↑z < K ∧ ↑(R.r z) = ↑z
    beta_reduce; /-> ⊢ ¬Q p (kk (R.r z)) -/ rwa [show kk (R.r z) = kk z by omega]
  --> hσ : ∀ (p : Pt) (z : Fin (K + H)), σ p z = true → p ∈ rect N L ∧ ¬(spl K H J w b✝).wall z;  e : Edge
  --> z : Fin (K + H);  x✝ : (e, z) ∈ HE N L ×ˢ univ \ ∅;  a : σ e.1 z ≠ R.app (σ e.1) z
  --> b : σ e.to z ≠ R.app (σ e.to) z;  c : σ e.1 z = σ e.to z  ⊢ Q e.1 (kk z) → Q e.to (kk z)
  · exact k3 _ _ _ _ b a c.symm .rfl (.inl ⟨rfl, e.rev.2, (rev_to e).symm⟩)
  --> hσ : ∀ (p : Pt) (z : Fin (K + H)), σ p z = true → p ∈ rect N L ∧ ¬(spl K H J w b✝).wall z;  e : Edge
  --> z : Fin (K + H);  x✝ : (e, z) ∈ HE N L ×ˢ univ \ ∅;  a : σ e.1 z ≠ R.app (σ e.1) z
  --> b : σ e.to z ≠ R.app (σ e.to) z;  c : σ e.1 z = σ e.to z  ⊢ Q e.to (kk z) → Q e.1 (kk z)
  · exact k3 _ _ _ _ a b c .rfl (.inl ⟨rfl, _, rfl⟩)
  --> p : Pt;  z : Fin (K + H);  hz : z ∈ {z | ↑z + 1 ≠ H ∧ ↑z + 1 ≠ K ∧ ↑z + 1 ≠ K + H}
  --> a : σ p z ≠ R.app (σ p) z;  d : σ p ((spl K H J w b).nx z) ≠ R.app (σ p) ((spl K H J w b).nx z)
  --> c : (σ p z ^^ σ p ((spl K H J w b).nx z)) = (spl K H J w b).tw z
  --> ⊢ (fun p z => ¬Q p (kk z)) p z ↔ (fun p z => ¬Q p (kk z)) p ((spl K H J w b).nx z)
  · have hz := (mem_filter.1 hz).2
    --> hz : ↑z + 1 ≠ H ∧ ↑z + 1 ≠ K ∧ ↑z + 1 ≠ K + H
    have := n1 b z hz.2.1 hz.2.2; have := k1 z; have := k1 ((spl K H J w b).nx z)
    --> this✝¹ : ↑((spl K H J w b).nx z) = ↑z + 1;  this✝ : ↑z < K ∧ kk z = ↑z ∨ kk z + K = ↑z
    --> this : ↑((spl K H J w b).nx z) < K ∧ kk ((spl K H J w b).nx z) = ↑((spl K H J w b).nx z) ∨ kk ((spl K H J w b).nx z) + K = ↑((spl K H J w b).nx z)
    rw [show (spl K H J w b).tw z = false by simp [spl, hz], bne_eq_false_iff_eq] at c
    --> c : σ p z = σ p ((spl K H J w b).nx z)
    exact not_congr ⟨k3 _ _ _ _ d a c.symm (by omega) (.inr ⟨rfl, by omega⟩), k3 _ _ _ _ a d c (by omega) (.inr ⟨rfl, by omega⟩)⟩
  rintro S s1 s2 _ rfl
  --> S : Pt → Fin (K + H) → Prop;  s1 : (fun x z => ↑z = 0 ∨ ↑z = K) ≤ S;  s2 : S ≤ fun p z => ¬Q p (kk z)
  --> ⊢ (fun p => R.flp (S p) (σ p)) ∈ (spl K H J w !b).md.Conf N L ∧ True ∧ (∀ e ∈ ∅, σ e.1.1 e.2 ≠ σ e.1.to e.2 ∧ (fun p => R.flp (S p) (σ p)) e.1.1 e.2 = (fun p => R.flp (S p) (σ p)) e.1.to e.2) ∧ ∀ (p : Pt), ∑ z ∈ {z | ↑z + 1 ≠ H ∧ ↑z + 1 ≠ K ∧ ↑z + 1 ≠ K + H}ᶜ, (spl K H J w !b).vb ((fun p => R.flp (S p) (σ p)) p) z = ∑ z ∈ {z | ↑z + 1 ≠ H ∧ ↑z + 1 ≠ K ∧ ↑z + 1 ≠ K + H}ᶜ, (spl K H J w b).vb (σ p) z
  refine ⟨(Lay.mem_Conf _).2 fun p z h => ?_, trivial, by simp, fun p => sum_congr rfl fun z hz => ?_⟩
  --> p : Pt;  z : Fin (K + H);  h : R.flp (S p) (σ p) z = true  ⊢ p ∈ rect N L ∧ ¬(spl K H J w !b).wall z
  · rw [Refl.flp, r1] at h; split_ifs at h
    --> h✝ : S p z;  h : σ p (R.r z) = true
    · exact ⟨(hσ _ _ h).1, fun a : z.1 = w => (hσ _ _ h).2 (show _ = w by have := r2 z; /-> this : ↑z < H ∧ ↑(R.r z) = ↑z + K ∨ K ≤ ↑z ∧ ↑(R.r z) + K = ↑z ∨ H ≤ ↑z ∧ ↑z < K ∧ ↑(R.r z) = ↑z -/ omega)⟩
    --> h✝ : ¬S p z;  h : σ p z = true
    · exact hσ _ _ h
  --> p : Pt;  z : Fin (K + H);  hz : z ∈ {z | ↑z + 1 ≠ H ∧ ↑z + 1 ≠ K ∧ ↑z + 1 ≠ K + H}ᶜ
  --> ⊢ (spl K H J w !b).vb ((fun p => R.flp (S p) (σ p)) p) z = (spl K H J w b).vb (σ p) z
  simp only [mem_compl, mem_filter, mem_univ, true_and] at hz
  --> hz : ¬(↑z + 1 ≠ H ∧ ↑z + 1 ≠ K ∧ ↑z + 1 ≠ K + H)
  have e (y : Fin _) (h : y = z ∨ y.1 = H) : R.flp (S p) (σ p) y = σ p y := (@ite_eq_right_iff _ _ (_) _ _).2 fun hs => by_contra fun a => s2 p y hs <| by
    --> y : Fin (K + H);  h : y = z ∨ ↑y = H;  hs : S p y;  a : ¬R.app (σ p) y = σ p y  ⊢ Q p (kk y)
    have e := (k2 p y (Ne.symm a)).2
    --> e : wv H K σ p (kk y) = !wv H 0 σ p (kk y)
    rw [r1] at a
    --> a : ¬σ p (R.r y) = σ p y
    have := mt (congrArg (σ p)) a; have := r2 y; have := k1 y
    --> this✝¹ : ¬R.r y = y
    --> this✝ : ↑y < H ∧ ↑(R.r y) = ↑y + K ∨ K ≤ ↑y ∧ ↑(R.r y) + K = ↑y ∨ H ≤ ↑y ∧ ↑y < K ∧ ↑(R.r y) = ↑y
    --> this : ↑y < K ∧ kk y = ↑y ∨ kk y + K = ↑y
    exact ⟨Or.imp (.top · (by omega) (by omega)) (.top · (by omega) (by omega)) (by bdec e), by bdec e⟩
  beta_reduce; rw [Lay.vb, e z (.inl rfl)]
  --> ⊢ bd (σ p z ^^ R.flp (S p) (σ p) ((spl K H J w !b).nx z) ^^ (spl K H J w !b).tw z) - bd ((spl K H J w !b).tw z) = (spl K H J w b).vb (σ p) z
  refine congrArg (fun x => bd (σ p z ^^ x ^^ _) - _) ?_
  --> ⊢ R.flp (S p) (σ p) ((spl K H J w !b).nx z) = σ p ((spl K H J w b).nx z)
  by_cases h : z.1 + 1 = H
  --> h : ↑z + 1 = H
  · have := n1 b z; have := n1 (!b) z
    --> this✝ : ↑z + 1 ≠ K → ↑z + 1 ≠ K + H → ↑((spl K H J w b).nx z) = ↑z + 1
    --> this : ↑z + 1 ≠ K → ↑z + 1 ≠ K + H → ↑((spl K H J w !b).nx z) = ↑z + 1
    rw [e _ (by omega)]; congr 1; /-> ⊢ (spl K H J w !b).nx z = (spl K H J w b).nx z -/ omega
  --> h : ¬↑z + 1 = H
  · have : let x := ((spl K H J w b).nx z).1; let y := ((spl K H J w !b).nx z).1; x = 0 ∧ y = K ∨ x = K ∧ y = 0 := by
      clear * - h hz h2; cases b <;> simp only [spl, nxt] <;> grind
    have := r2 ((spl K H J w !b).nx z)
    --> this : ↑((spl K H J w !b).nx z) < H ∧ ↑(R.r ((spl K H J w !b).nx z)) = ↑((spl K H J w !b).nx z) + K ∨ K ≤ ↑((spl K H J w !b).nx z) ∧ ↑(R.r ((spl K H J w !b).nx z)) + K = ↑((spl K H J w !b).nx z) ∨ H ≤ ↑((spl K H J w !b).nx z) ∧ ↑((spl K H J w !b).nx z) < K ∧ ↑(R.r ((spl K H J w !b).nx z)) = ↑((spl K H J w !b).nx z)
    dsimp only at *
    --> this✝ : ↑((spl K H J w b).nx z) = 0 ∧ ↑((spl K H J w !b).nx z) = K ∨ ↑((spl K H J w b).nx z) = K ∧ ↑((spl K H J w !b).nx z) = 0
    rw [Refl.flp, if_pos (s1 _ _ (by beta_reduce; omega)), r1]; congr 1; /-> ⊢ R.r ((spl K H J w !b).nx z) = (spl K H J w b).nx z -/ omega

lemma spl_prod (h2 : 0 < H) (hK : w < K) (N L F G) :
    (spl K H J w true).md.Zf N L (fun σ => F (fun p z => σ p (z.castAdd H)) * G fun p z => σ p (z.natAdd K)) = (rm K false w).Zf N L F * (rm H J H).Zf N L G := by
  refine Model.Zf_prod _ _ _ (Fin.appendEquiv K H).symm rfl (fun c => ?_) (fun c => ?_) (fun c d => Fin.sum_univ_add _) N L F G
  --> c : Fin (K + H) → Bool
  --> ⊢ (spl K H J w true).md.ok c ↔ (rm K false w).ok ((Fin.appendEquiv K H).symm c).1 ∧ (rm H J H).ok ((Fin.appendEquiv K H).symm c).2
  · simp [spl, Fin.forall_fin_add]; /-> ⊢ (∀ (i : Fin K), ↑i = w → c (Fin.castAdd H i) = false) → ((∀ (j : Fin H), K + ↑j = w → c (Fin.natAdd K j) = false) ↔ ∀ (z : Fin H), ↑z = H → c (Fin.natAdd K z) = false) -/ grind
  --> c : Fin (K + H) → Bool
  --> ⊢ (spl K H J w true).md.V c = (rm K false w).V ((Fin.appendEquiv K H).symm c).1 + (rm H J H).V ((Fin.appendEquiv K H).symm c).2
  · simp only [Lay.md_V, Fin.sum_univ_add]
    --> ⊢ ∑ i, (spl K H J w true).vb c (Fin.castAdd H i) + ∑ i, (spl K H J w true).vb c (Fin.natAdd K i) = ∑ z, (ring K false w).vb ((Fin.appendEquiv K H).symm c).1 z + ∑ z, (ring H J H).vb ((Fin.appendEquiv K H).symm c).2 z
    congr! 2 with z _ z
    --> z : Fin K;  a✝ : z ∈ univ
    --> ⊢ (spl K H J w true).vb c (Fin.castAdd H z) = (ring K false w).vb ((Fin.appendEquiv K H).symm c).1 z
    · simp [Lay.vb, spl, h2, nxt, show z.1 + 1 ≠ K + H by omega]
    --> z : Fin H;  a✝ : z ∈ univ
    --> ⊢ (spl K H J w true).vb c (Fin.natAdd K z) = (ring H J H).vb ((Fin.appendEquiv K H).symm c).2 z
    · simp [Lay.vb, spl, h2, nxt, add_assoc, add_ite]

theorem splice {δ l : ℝ} (hδ : Rare H δ) (hl : 0 ≤ l) (h2 : 2 ≤ H) (hw : H < w) (hK : 2 * w = K + H) (J) :
    |Real.log (rm (K + H) J w).κ - (Real.log (rm K false w).κ + Real.log (rm H J H).κ)| ≤ 2 * (Real.exp (-l) + (l + 7.2) * δ) := by
  have pr := spl_prod (K := K) (H := H) (w := w) (J := J) (by omega) (by omega)
  --> pr : ∀ (N L : ℕ) (F : (Pt → Fin K → Bool) → ℝ) (G : (Pt → Fin H → Bool) → ℝ), ((spl K H J w true).md.Zf N L fun σ => (F fun p z => σ p (Fin.castAdd H z)) * G fun p z => σ p (Fin.natAdd K z)) = (rm K false w).Zf N L F * (rm H J H).Zf N L G
  have hZ (N L) : (spl K H J w true).md.Z N L = (rm K false w).Z N L * (rm H J H).Z N L := by simpa [Model.Z] using pr N L (fun _ => 1) fun _ => 1
  have hd (b lo) (h : lo = 0 ∨ lo = K) : Den (spl K H J w b) (fun σ => Dft H (wv H lo σ) 0) δ := by
    cases b
    --> ⊢ Den (spl K H J w false) (fun σ => Dft H (wv H lo σ) 0) δ
    · exact hδ (K + H) J w lo (by omega) (by omega) (.inr (.inr hK))
    --> ⊢ Den (spl K H J w true) (fun σ => Dft H (wv H lo σ) 0) δ
    obtain rfl | h := h
    --> ⊢ Den (spl K H J w true) (fun σ => Dft H (wv H 0 σ) 0) δ
    · refine fun d hd => (hδ K false w 0 (by omega) (by omega) (.inl rfl) d hd).mono fun m => (sum_congr rfl fun v _ => ?_).trans_le
      --> d : ℝ;  hd : d > δ;  m : ℕ;  v : Pt;  x✝ : v ∈ sqr m
      --> ⊢ ((spl K H J w true).md.Pr (2 * m + 1) (2 * m + 1) fun σ => (fun σ => Dft H (wv H 0 σ) 0) (shf v σ)) = (ring K false w).md.Pr (2 * m + 1) (2 * m + 1) fun σ => (fun σ => Dft H (wv H 0 σ) 0) (shf v σ)
      rw [Model.Pr, Model.Pr, hZ, eq_comm, ← mul_div_mul_right _ _ ((rm H J H).Z_pos (2 * m + 1) (2 * m + 1)).ne', Model.Z, Model.Z]
      refine congrArg₂ HDiv.hDiv ((pr _ _ _ _).symm.trans (Model.Zf_congr _ fun σ _ => ?_)) rfl
      --> σ : Pt → Fin (K + H) → Bool;  x✝ : σ ∈ (spl K H J w true).md.Conf (2 * m + 1) (2 * m + 1)
      --> ⊢ ind ((fun σ => Dft H (wv H 0 σ) 0) (shf v fun p z => σ p (Fin.castAdd H z))) * 1 = ind ((fun σ => Dft H (wv H 0 σ) 0) (shf v σ))
      rw [mul_one]; refine congrArg (fun τ => ind (Dft H τ 0)) ?_; ext p z; simp only [wv]; /-> p : Pt;  z : ℕ  ⊢ (if h : z < H ∧ 0 + z < K then shf v (fun p z => σ p (Fin.castAdd H z)) p ⟨0 + z, ⋯⟩ else false) = if h : z < H ∧ 0 + z < K + H then shf v σ p ⟨0 + z, ⋯⟩ else false -/ split_ifs <;> first | rfl | omega
    --> h : lo = K
    · refine fun d hd => (hδ H J H 0 (by omega) (by omega) (.inr (.inl rfl)) d hd).mono fun m => (sum_congr rfl fun v _ => ?_).trans_le
      --> d : ℝ;  hd : d > δ;  m : ℕ;  v : Pt;  x✝ : v ∈ sqr m
      --> ⊢ ((spl K H J w true).md.Pr (2 * m + 1) (2 * m + 1) fun σ => (fun σ => Dft H (wv H lo σ) 0) (shf v σ)) = (ring H J H).md.Pr (2 * m + 1) (2 * m + 1) fun σ => (fun σ => Dft H (wv H 0 σ) 0) (shf v σ)
      rw [Model.Pr, Model.Pr, hZ, eq_comm, ← mul_div_mul_left _ _ ((rm K false w).Z_pos (2 * m + 1) (2 * m + 1)).ne', Model.Z, Model.Z]
      refine congrArg₂ HDiv.hDiv ((pr _ _ _ _).symm.trans (Model.Zf_congr _ fun σ _ => ?_)) rfl
      --> σ : Pt → Fin (K + H) → Bool;  x✝ : σ ∈ (spl K H J w true).md.Conf (2 * m + 1) (2 * m + 1)
      --> ⊢ 1 * ind ((fun σ => Dft H (wv H 0 σ) 0) (shf v fun p z => σ p (Fin.natAdd K z))) = ind ((fun σ => Dft H (wv H lo σ) 0) (shf v σ))
      rw [one_mul]; refine congrArg (fun τ => ind (Dft H τ 0)) ?_; ext p z; /-> p : Pt;  z : ℕ  ⊢ wv H 0 (shf v fun p z => σ p (Fin.natAdd K z)) p z = wv H lo (shf v σ) p z -/ simp [wv, h, shf]
  have e : Real.log (rm K false w).κ + Real.log (rm H J H).κ = Real.log (spl K H J w true).md.κ :=
    tendsto_nhds_unique ((Model.tend_Zs _).add (Model.tend_Zs _)) ((Model.tend_Zs _).congr fun m => by
      --> m : ℕ
      --> ⊢ Real.log ((spl K H J w true).md.Zs m) / ↑(vol m) = Real.log ((rm K false w).Zs m) / ↑(vol m) + Real.log ((rm H J H).Zs m) / ↑(vol m)
      simp only [Model.Zs, hZ, Real.log_mul (Model.Z_pos ..).ne' (Model.Z_pos ..).ne', add_div])
  suffices h : ∀ b, Real.log (spl K H J w b).md.κ - Real.log (spl K H J w !b).md.κ ≤ 2 * (Real.exp (-l) + (l + 7.2) * δ) by
    --> h : ∀ (b : Bool), Real.log (spl K H J w b).md.κ - Real.log (spl K H J w !b).md.κ ≤ 2 * (Real.exp (-l) + (l + 7.2) * δ)
    rw [e, show rm (K + H) J w = (spl K H J w false).md from congrArg Lay.md rfl]
    --> ⊢ |Real.log (spl K H J w false).md.κ - Real.log (spl K H J w true).md.κ| ≤ 2 * (Real.exp (-l) + (l + 7.2) * δ)
    exact abs_sub_le_iff.2 ⟨by simpa only [Bool.not_false] using h false, by simpa only [Bool.not_true] using h true⟩
  intro b
  --> b : Bool
  refine le_on_closure (s := Set.Ioi δ) (f := fun _ => _) (g := fun δ => 2 * (Real.exp (-l) + (l + 7.2) * δ)) (fun d h => ?_) continuousOn_const (by fun_prop) (by simp)
  --> d : ℝ;  h : d ∈ Set.Ioi δ
  --> ⊢ Real.log (spl K H J w b).md.κ - Real.log (spl K H J w !b).md.κ ≤ 2 * (Real.exp (-l) + (l + 7.2) * d)
  refine le_of_tendsto ((Model.tend_Zs _).sub (Model.tend_Zs _)) ?_
  --> ⊢ ∀ᶠ (c : ℕ) in atTop, Real.log ((spl K H J w b).md.Zs c) / ↑(vol c) - Real.log ((spl K H J w !b).md.Zs c) / ↑(vol c) ≤ 2 * (Real.exp (-l) + (l + 7.2) * d)
  obtain ⟨T, t1, t2⟩ : ∃ T : Finset (Fin (K + H)), T.card = 2 ∧ ∀ z, z ∈ T ↔ z.1 = 0 ∨ z.1 = K :=
    have a : 0 < K + H ∧ K < K + H ∧ 0 ≠ K := by omega
    ⟨{⟨0, a.1⟩, ⟨K, a.2.1⟩}, card_pair (Fin.ne_of_val_ne a.2.2), by simp [Fin.ext_iff]⟩
  filter_upwards [T.eventually_all.2 fun z hz => hd b z ((t2 z).1 hz) d h] with m hm
  --> m : ℕ
  --> hm : ∀ i ∈ T, (∑ v ∈ sqr m, (spl K H J w b).md.Pr (2 * m + 1) (2 * m + 1) fun σ => Dft H (wv H (↑i) (shf v σ)) 0) ≤ d * ↑(vol m)
  --> ⊢ Real.log ((spl K H J w b).md.Zs m) / ↑(vol m) - Real.log ((spl K H J w !b).md.Zs m) / ↑(vol m) ≤ 2 * (Real.exp (-l) + (l + 7.2) * d)
  have := repair (spl K H J w b) (Finite.injective_iff_bijective.1 fun a b => by clear * -; simp only [spl, nxt]; grind) (sqr m ×ˢ T)
    (fun x σ => Dft H (wv H x.2 σ) x.1) _ (fun σ hσ D hD => ?_) l (spl_swap (N := 2 * m + 1) (L := 2 * m + 1) h2 hw.le (by omega) b)
  --> this : Real.log ((spl K H J w b).md.Z (2 * m + 1) (2 * m + 1)) ≤ Real.log ((spl K H J w !b).md.Z (2 * m + 1) (2 * m + 1)) + ↑(#(sqr m ×ˢ T)) * Real.exp (-l) + (l + 7.2) * ∑ x ∈ sqr m ×ˢ T, (spl K H J w b).md.Pr (2 * m + 1) (2 * m + 1) fun σ => Dft H (wv H (↑x.2) σ) x.1
  · have h3 : ∑ x ∈ sqr m ×ˢ T, (spl K H J w b).md.Pr (2 * m + 1) (2 * m + 1) (fun σ => Dft H (wv H x.2 σ) x.1) ≤ ∑ z ∈ T, d * vol m := by
      rw [sum_product_right]
      --> ⊢ (∑ y ∈ T, ∑ x ∈ sqr m, (spl K H J w b).md.Pr (2 * m + 1) (2 * m + 1) fun σ => Dft H (wv H (↑(x, y).2) σ) (x, y).1) ≤ ∑ z ∈ T, d * ↑(vol m)
      refine sum_le_sum fun z hz => le_trans (sum_le_sum fun v _ => Model.Pr_mono _ fun σ _ h => ?_) (hm z hz)
      --> z : Fin (K + H);  hz : z ∈ T;  v : Pt;  x✝¹ : v ∈ sqr m;  σ : Pt → Fin (K + H) → Bool
      --> x✝ : σ ∈ (spl K H J w b).md.Conf (2 * m + 1) (2 * m + 1);  h : Dft H (wv H (↑(v, z).2) σ) (v, z).1
      --> ⊢ Dft H (wv H (↑z) (shf v σ)) 0
      exact ⟨by simpa [wv, shf] using h.1, sub_self v ▸ h.2.mono v (by simp [wv, shf])⟩
    grw [h3, card_product, Nat.cast_mul, card_sqr] at this
    --> this : … ≤ … + ↑(vol m) * ↑(#T) * Real.exp (-l) + (l + 7.2) * ∑ z ∈ T, d * ↑(vol m)
    rw [← sub_div, div_le_iff₀ (by simp [vol]; /-> ⊢ ¬↑m + 1 = 0 -/ positivity)]
    --> ⊢ Real.log ((spl K H J w b).md.Zs m) - Real.log ((spl K H J w !b).md.Zs m) ≤ 2 * (Real.exp (-l) + (l + 7.2) * d) * ↑(vol m)
    simp [t1, Model.Zs] at this ⊢; /-> this : … ≤ … + ↑(vol m) * 2 * Real.exp (-l) + (l + 7.2) * (2 * (d * ↑(vol m)))  ⊢ Real.log ((spl K H J w b).md.Z (2 * m + 1) (2 * m + 1)) ≤ … + Real.log ((spl K H J w !b).md.Z (2 * m + 1) (2 * m + 1)) -/ linarith
  --> σ : Pt → Fin (K + H) → Bool;  hσ : σ ∈ (spl K H J w b).md.Conf (2 * m + 1) (2 * m + 1)
  --> D : Finset (Pt × Fin (K + H))
  --> hD : ∀ (x : Pt × Fin (K + H)), x ∈ D ↔ x ∈ sqr m ×ˢ T ∧ Dft H (wv H (↑x.2) σ) x.1
  --> ⊢ tog D σ ≤ σ ∧ ∀ (p : Pt) (lo : ℕ), lo = 0 ∨ lo = K → ¬Dft H (wv H lo (tog D σ)) p
  have h1 : tog D σ ≤ σ := fun p z => by
    --> p : Pt;  z : Fin (K + H)  ⊢ tog D σ p z ≤ σ p z
    by_cases h : (p, z) ∈ D
    --> h : (p, z) ∈ D
    · have := ((hD _).1 h).2.1; simp [wv] at this; /-> this : 0 < H ∧ σ p z = true -/ simp [this]
    --> h : (p, z) ∉ D
    · simp [tog, h]
  have h3 (lo p z) : wv H lo (tog D σ) p z = true → wv H lo σ p z = true := by unfold wv; split_ifs; /-> h✝ : z < H ∧ lo + z < K + H  ⊢ tog D σ p ⟨lo + z, ⋯⟩ = true → σ p ⟨lo + z, ⋯⟩ = true -/ exacts [h1 _ _, id]
  refine ⟨h1, fun p lo hl h => ?_⟩
  --> p : Pt;  lo : ℕ;  hl : lo = 0 ∨ lo = K;  h : Dft H (wv H lo (tog D σ)) p  ⊢ False
  have h4 : Dft H (wv H lo σ) p := ⟨h3 _ _ _ h.1, sub_zero p ▸ h.2.mono 0 (by simpa using h3 lo)⟩
  have h5 := h4.1; have h6 := h.1
  --> h5 : wv H lo σ p 0 = true;  h6 : wv H lo (tog D σ) p 0 = true
  rw [wv, dif_pos (by omega)] at h5 h6
  --> h5 : σ p ⟨lo + 0, ⋯⟩ = true;  h6 : tog D σ p ⟨lo + 0, ⋯⟩ = true
  have := (hD (p, ⟨lo + 0, by omega⟩)).2 ⟨mem_product.2 ⟨((Lay.mem_Conf _).1 hσ _ _ h5).1, (t2 _).2 hl⟩, h4⟩
  --> this : (p, ⟨lo + 0, ⋯⟩) ∈ D
  rw [tog, h5, decide_eq_true this] at h6; /-> h6 : (true ^^ true) = true -/ cases h6

end Ising
end
end

section -- T.Cube


noncomputable section
namespace Ising
open Finset Filter Topology Problem

attribute [-simp] Matrix.cons_add Matrix.cons_sub
abbrev ev (i : Fin 3) : Site := Pi.single i 1
def eb (g : Site → Bool) (S : Finset Site) (i : Fin 3) (x : Site) : ℝ :=
  bd (decide (x ∈ S) ^^ decide (x + ev i ∈ S) ^^ (g x ^^ g (x + ev i))) - bd (g x ^^ g (x + ev i))
def W3 (g : Site → Bool) (Λ : Finset Site) : ℝ := ∑ S ∈ Λ.powerset, Real.exp (-∑ i, ∑' x, eb g S i x)
lemma W3_pos (g Λ) : 0 < W3 g Λ := sum_pos (fun _ _ => by positivity) (powerset_nonempty _)
lemma eb_supp {g S i x} (h : eb g S i x ≠ 0) : x ∈ S ∨ x + ev i ∈ S := by contrapose! h; /-> h : x ∉ S ∧ x + ev i ∉ S  ⊢ eb g S i x = 0 -/ simp [eb, h]
lemma eb_sum {S Λ} (h : S ⊆ Λ) (g i) : HasSum (eb g S i) (∑ x ∈ Λ ∪ Λ.image (· + -ev i), eb g S i x) :=
  hasSum_sum_of_ne_finset_zero fun x => not_imp_comm.1 fun a => by simpa using (eb_supp a).imp (@h _) (@h _)

lemma pin0 {g Λ Λ'} (h : Λ ⊆ Λ') (hg : ∀ x ∈ Λ', g x = true → x ∈ Λ) : W3 g Λ / W3 (fun _ => false) Λ ≤ W3 g Λ' / W3 (fun _ => false) Λ' := by
  classical
  let F (s : Site → Bool) := ∑ i, ∑ x ∈ Λ' ∪ Λ'.image (· + -ev i), bd (s x ^^ s (x + ev i))
  let Ω (g : Site → Bool) (Λ : Finset Site) := Λ.powerset.image fun S x => decide (x ∈ S) ^^ g x
  have mem (s g Λ) : s ∈ Ω g Λ ↔ ∀ x ∉ Λ, s x = g x := by
    refine mem_image.trans ⟨by rintro ⟨S, h, rfl⟩ x hx; simp [mt (@mem_powerset.1 h x) hx], fun h => ⟨Λ.filter fun x => s x ^^ g x, by simp, funext fun x => ?_⟩⟩
    --> h : ∀ x ∉ Λ, s x = g x;  x : Site  ⊢ (decide (x ∈ {x ∈ Λ | (s x ^^ g x) = true}) ^^ g x) = s x
    by_cases hx : x ∈ Λ <;> simp only [mem_filter, hx, true_and, Bool.decide_eq_true] <;> simp [h, hx]
  have e (g Λ) (h : Λ ⊆ Λ') : W3 g Λ = ∑ s ∈ Ω g Λ, Real.exp (-(F s - F g)) := by
    rw [sum_image fun a _ b _ h => by ext x; /-> a : Finset Site;  x✝¹ : a ∈ ↑Λ.powerset;  b : Finset Site;  x✝ : b ∈ ↑Λ.powerset;  h : (fun x => decide (x ∈ a) ^^ g x) = fun x => decide (x ∈ b) ^^ g x;  x : Site  ⊢ x ∈ a ↔ x ∈ b -/ simpa using congrFun h x]
    --> ⊢ W3 g Λ = ∑ x ∈ Λ.powerset, Real.exp (-((F fun x_1 => decide (x_1 ∈ x) ^^ g x_1) - F g))
    refine sum_congr rfl fun S hS => ?_
    --> S : Finset Site;  hS : S ∈ Λ.powerset
    --> ⊢ Real.exp (-∑ i, ∑' (x : Site), eb g S i x) = Real.exp (-((F fun x => decide (x ∈ S) ^^ g x) - F g))
    simp only [(eb_sum ((mem_powerset.1 hS).trans h) g _).tsum_eq]
    --> ⊢ Real.exp (-∑ x, ∑ x_1 ∈ Λ' ∪ image (fun x_1 => x_1 + -ev x) Λ', eb g S x x_1) = …
    simp only [F, ← sum_sub_distrib, eb]; congr! 6; /-> x✝¹ : Fin 3;  a✝¹ : x✝¹ ∈ univ;  x✝ : Site;  a✝ : x✝ ∈ Λ' ∪ image (fun x => x + -ev x✝¹) Λ'  ⊢ (decide (x✝ ∈ S) ^^ decide (x✝ + ev x✝¹ ∈ S) ^^ (g x✝ ^^ g (x✝ + ev x✝¹))) = (decide (x✝ ∈ S) ^^ g x✝ ^^ (decide (x✝ + ev x✝¹ ∈ S) ^^ g (x✝ + ev x✝¹))) -/ bdec
  rw [div_le_div_iff₀ (W3_pos ..) (W3_pos ..), mul_comm (W3 g Λ'), e _ _ h, e _ _ h, e _ _ subset_rfl, e _ _ subset_rfl]
  --> ⊢ (∑ s ∈ Ω g Λ, Real.exp (-(F s - F g))) * ∑ s ∈ Ω (fun x => false) Λ', Real.exp (-(F s - F fun x => false)) ≤ (∑ s ∈ Ω (fun x => false) Λ, Real.exp (-(F s - F fun x => false))) * ∑ s ∈ Ω g Λ', Real.exp (-(F s - F g))
  refine four_fun (fun a b => ?_) ?_
  --> a b : Site → Bool
  --> ⊢ (F (a ⊓ b) - F fun x => false) + (F (a ⊔ b) - F g) ≤ F a - F g + (F b - F fun x => false)
  · suffices F (a ⊓ b) + F (a ⊔ b) ≤ F a + F b by linarith
    have h3 : ∀ a b c d : Bool, bd ((a ⊓ c) ^^ (b ⊓ d)) + bd ((a ⊔ c) ^^ (b ⊔ d)) ≤ bd (a ^^ b) + bd (c ^^ d) := by norm_num
    simp only [F, ← sum_add_distrib]; gcongr 2; /-> x✝ : Fin 3;  a✝¹ : x✝ ∈ univ;  x : Site;  a✝ : x ∈ Λ' ∪ image (fun x => x + -ev x✝) Λ'  ⊢ bd ((a ⊓ b) x ^^ (a ⊓ b) (x + ev x✝)) + bd ((a ⊔ b) x ^^ (a ⊔ b) (x + ev x✝)) ≤ bd (a x ^^ a (x + ev x✝)) + bd (b x ^^ b (x + ev x✝)) -/ apply h3
  --> ⊢ ∀ a ∈ Ω g Λ, ∀ b ∈ Ω (fun x => false) Λ', a ⊓ b ∈ Ω (fun x => false) Λ ∧ a ⊔ b ∈ Ω g Λ'
  · simp only [mem, Pi.inf_apply, Pi.sup_apply, Bool.min_eq_and, Bool.max_eq_or]; clear * - h hg; /-> ⊢ ∀ (a : Site → Bool), (∀ x ∉ Λ, a x = g x) → ∀ (b : Site → Bool), (∀ x ∉ Λ', b x = false) → (∀ x ∉ Λ, (a x && b x) = false) ∧ ∀ x ∉ Λ', (a x || b x) = g x -/ grind

def gz (J : Bool) (x : Site) : Bool := J && x 2 < 0
def rat (Λ : Finset Site) : ℝ := Real.log (W3 (gz true) Λ / W3 (gz false) Λ)
lemma rat_mono {Λ Λ'} (h : Λ ⊆ Λ') : rat Λ ≤ rat Λ' := by
  have e : W3 (gz true) = W3 fun x => !gz true x := by ext; /-> ⊢ W3 (gz true) x✝ = W3 (fun x => !gz true x) x✝ -/ simp [W3, eb]
  refine Real.log_le_log (div_pos (W3_pos ..) (W3_pos ..)) ((pin0 (Λ' := Λ ∪ Λ'.filter (!gz true ·)) (by simp) (by grind)).trans ?_)
  --> ⊢ W3 (gz true) (Λ ∪ {x ∈ Λ' | (!gz true x) = true}) / W3 (fun x => false) (Λ ∪ {x ∈ Λ' | (!gz true x) = true}) ≤ W3 (gz true) Λ' / W3 (gz false) Λ'
  rw [e]; /-> ⊢ W3 (fun x => !gz true x) … / … ≤ W3 (fun x => !gz true x) Λ' / W3 (gz false) Λ' -/ exact pin0 (by grind) (by grind)

lemma W3_shift (J) (a b v : Site) (h : v 2 = 0) : W3 (gz J) (Icc (a + v) (b + v)) = W3 (gz J) (Icc a b) := by
  refine (sum_equiv (Equiv.addRight v).finsetCongr (fun S => ?_) fun S _ => ?_).symm
  --> S : Finset Site
  --> ⊢ S ∈ (Icc a b).powerset ↔ (Equiv.finsetCongr (Equiv.addRight v)) S ∈ (Icc (a + v) (b + v)).powerset
  · simp only [mem_powerset, ← map_add_right_Icc]; /-> ⊢ S ⊆ Icc a b ↔ (Equiv.finsetCongr (Equiv.addRight v)) S ⊆ Finset.map (addRightEmbedding v) (Icc a b) -/ exact map_subset_map.symm
  --> S : Finset Site;  x✝ : S ∈ (Icc a b).powerset
  --> ⊢ Real.exp (-∑ i, ∑' (x : Site), eb (gz J) S i x) = Real.exp (-∑ i, ∑' (x : Site), eb (gz J) ((Equiv.finsetCongr (Equiv.addRight v)) S) i x)
  · congr! 3
    --> x✝ : Fin 3;  a✝ : x✝ ∈ univ
    --> ⊢ ∑' (x : Site), eb (gz J) S x✝ x = ∑' (x : Site), eb (gz J) ((Equiv.finsetCongr (Equiv.addRight v)) S) x✝ x
    refine Eq.trans (tsum_congr fun x => ?_) (Equiv.tsum_eq (Equiv.addRight v) _)
    --> x : Site
    --> ⊢ eb (gz J) S x✝ x = eb (gz J) ((Equiv.finsetCongr (Equiv.addRight v)) S) x✝ ((Equiv.addRight v) x)
    simp [eb, gz, h, add_right_comm x v]

lemma rat_dbl (a b v : Site) (h : v 2 = 0) (h0 : 0 ≤ v) (k) (hk : b k + 2 ≤ a k + v k) : 2 * rat (Icc a b) ≤ rat (Icc a (b + v)) := by
  refine le_trans ?_ (rat_mono (union_subset (Icc_subset_Icc_right (le_add_of_nonneg_right h0)) (Icc_subset_Icc_left (le_add_of_nonneg_right h0))))
  --> ⊢ 2 * rat (Icc a b) ≤ rat (Icc a b ∪ Icc (a + v) (b + v))
  suffices h : ∀ J, W3 (gz J) (Icc a b) * W3 (gz J) (Icc (a + v) (b + v)) = W3 (gz J) (Icc a b ∪ Icc (a + v) (b + v)) by
    --> h : ∀ (J : Bool), W3 (gz J) (Icc a b) * W3 (gz J) (Icc (a + v) (b + v)) = W3 (gz J) (Icc a b ∪ Icc (a + v) (b + v))
    simp [rat, ← h, W3_shift, ‹v 2 = 0›, ← sq, ← div_pow]
  have sep (x y) (hx : x ∈ Icc a b) (hy : y ∈ Icc (a + v) (b + v)) : x ≠ y ∧ ∀ i, x + ev i ≠ y ∧ y + ev i ≠ x := by
    have := (mem_Icc.1 hx).2 k; have := (mem_Icc.1 hy).1 k
    --> this✝ : x k ≤ b k;  this : (a + v) k ≤ y k
    refine ⟨?_, fun i => ⟨?_, ?_⟩⟩ <;> rintro rfl <;> simp only [Pi.add_apply, Pi.single_apply] at * <;> omega
  generalize Icc a b = A, Icc (a + v) (b + v) = B at sep
  --> A B : Finset Site
  --> sep : ∀ (x y : Site), x ∈ A → y ∈ B → x ≠ y ∧ ∀ (i : Fin 3), x + ev i ≠ y ∧ y + ev i ≠ x
  --> ⊢ ∀ (J : Bool), W3 (gz J) A * W3 (gz J) B = W3 (gz J) (A ∪ B)
  intro J
  --> J : Bool
  rw [W3, W3, sum_mul_sum, ← sum_product']
  --> ⊢ ∑ x ∈ A.powerset ×ˢ B.powerset, Real.exp (-∑ i, ∑' (x_1 : Site), eb (gz J) x.1 i x_1) * Real.exp (-∑ i, ∑' (x_1 : Site), eb (gz J) x.2 i x_1) = W3 (gz J) (A ∪ B)
  refine sum_nbij' (fun S => S.1 ∪ S.2) (fun S => (S ∩ A, S ∩ B)) (by grind) (by grind) (fun S h => by ext <;> grind) (by grind) fun S hS => ?_
  --> S : Finset Site × Finset Site;  hS : S ∈ A.powerset ×ˢ B.powerset
  --> ⊢ Real.exp (-∑ i, ∑' (x : Site), eb (gz J) S.1 i x) * Real.exp (-∑ i, ∑' (x : Site), eb (gz J) S.2 i x) = Real.exp (-∑ i, ∑' (x : Site), eb (gz J) (S.1 ∪ S.2) i x)
  simp only [mem_product, mem_powerset] at hS
  --> hS : S.1 ⊆ A ∧ S.2 ⊆ B
  simp only [← Real.exp_add, ← neg_add, ← sum_add_distrib, ← (eb_sum hS.1 _ _).summable.tsum_add (eb_sum hS.2 _ _).summable]
  --> ⊢ Real.exp (-∑ x, ∑' (b : Site), (eb (gz J) S.1 x b + eb (gz J) S.2 x b)) = …
  congr! 5 with i _ x
  --> i : Fin 3;  a✝ : i ∈ univ;  x : Site
  --> ⊢ eb (gz J) S.1 i x + eb (gz J) S.2 i x = eb (gz J) (S.1 ∪ S.2) i x
  obtain h | h : x ∉ S.1 ∧ x + ev i ∉ S.1 ∨ x ∉ S.2 ∧ x + ev i ∉ S.2 := by grind
  all_goals simp [eb, h]

lemma mem_Icc3 {a b x : Site} : x ∈ Icc a b ↔ (a 0 ≤ x 0 ∧ a 1 ≤ x 1 ∧ a 2 ≤ x 2) ∧ x 0 ≤ b 0 ∧ x 1 ≤ b 1 ∧ x 2 ≤ b 2 := by
  simp [Pi.le_def, Fin.forall_fin_succ]
abbrev reg (N L n : ℕ) : Finset Site := Icc ![0, 0, -n] ![N - 1, L - 1, n]
abbrev line (n : ℕ) (J : Bool) := rm (2 * (n + 1)) J (n + 1)

lemma W3_reg (J N L n) : W3 (gz J) (reg N L n) = (line n J).Z N L := by
  obtain ⟨ht, h⟩ : ∃ ht : Fin (2 * (n + 1)) → ℤ, ∀ z, z.1 ≤ n ∧ ht z = z ∨ n < z ∧ ht z = z - 2 * (n + 1) :=
    ⟨fun z => if z.1 ≤ n then z else z - 2 * (n + 1), by grind⟩
  let em (x : Pt × _) : Site := ![x.1.1, x.1.2, ht x.2]
  have inj : em.Injective := fun x y e => by have := h x.2; have := h y.2; simp [em] at e; /-> x y : Pt × Fin (2 * (n + 1));  this✝ : ↑x.2 ≤ n ∧ ht x.2 = ↑↑x.2 ∨ n < ↑x.2 ∧ ht x.2 = ↑↑x.2 - 2 * (↑n + 1);  this : ↑y.2 ≤ n ∧ ht y.2 = ↑↑y.2 ∨ n < ↑y.2 ∧ ht y.2 = ↑↑y.2 - 2 * (↑n + 1);  e : x.1.1 = y.1.1 ∧ x.1.2 = y.1.2 ∧ ht x.2 = ht y.2  ⊢ x = y -/ ext <;> omega
  have sur (x : Site) (hx : -n - 1 ≤ x 2 ∧ x 2 ≤ n) : ∃ y, em y = x := by
    obtain ⟨z, hz⟩ : ∃ z : Fin (2 * (n + 1)), z.1 = (if x 2 < 0 then x 2 + 2 * (n + 1) else x 2).toNat := ⟨⟨Int.toNat (if x 2 < 0 then x 2 + 2 * (n + 1) else x 2), by split_ifs <;> omega⟩, rfl⟩
    have := h z
    --> this : ↑z ≤ n ∧ ht z = ↑↑z ∨ n < ↑z ∧ ht z = ↑↑z - 2 * (↑n + 1)
    exact ⟨((x 0, x 1), z), by ext i; fin_cases i <;> simp [em]; /-> ⊢ ht z = x 2 -/ split_ifs at hz <;> omega⟩
  have mem (p z) : em (p, z) ∈ reg N L n ↔ p ∈ rect N L ∧ ¬z.1 = n + 1 := by have := h z; rw [mem_Icc3]; simp [em, mem_rect]; /-> this : ↑z ≤ n ∧ ht z = ↑↑z ∨ n < ↑z ∧ ht z = ↑↑z - 2 * (↑n + 1)  ⊢ (0 ≤ p.1 ∧ 0 ≤ p.2 ∧ -↑n ≤ ht z) ∧ p.1 < ↑N ∧ p.2 < ↑L ∧ ht z ≤ ↑n ↔ ((0 ≤ p.1 ∧ p.1 < ↑N) ∧ 0 ≤ p.2 ∧ p.2 < ↑L) ∧ ¬↑z = n + 1 -/ omega
  have sur' (x) (hx : x ∈ reg N L n) := sur x (by rw [mem_Icc3] at hx; simp at hx; /-> x : Site;  hx : (0 ≤ x 0 ∧ 0 ≤ x 1 ∧ -↑n ≤ x 2) ∧ x 0 < ↑N ∧ x 1 < ↑L ∧ x 2 ≤ ↑n  ⊢ -↑n - 1 ≤ x 2 ∧ x 2 ≤ ↑n -/ omega)
  --> sur' : ∀ x ∈ reg N L n, ∃ y, em y = x
  classical
  refine sum_nbij' (fun S p z => em (p, z) ∈ S) (fun σ => (reg N L n).filter fun x => ∃ y, em y = x ∧ σ y.1 y.2)
    (fun S hS => (Lay.mem_Conf _).2 fun p z h => (mem p z).1 (mem_powerset.1 hS (by simpa using h))) (by simp) (fun S hS => ?_) (fun σ hσ => ?_) fun S hS => ?_
  --> S : Finset Site;  hS : S ∈ (reg N L n).powerset
  --> ⊢ {x ∈ reg N L n | ∃ y, em y = x ∧ (fun p z => decide (em (p, z) ∈ S)) y.1 y.2 = true} = S
  · ext x; simp only [mem_filter, decide_eq_true_eq]
    --> x : Site  ⊢ (x ∈ reg N L n ∧ ∃ y, em y = x ∧ em (y.1, y.2) ∈ S) ↔ x ∈ S
    exact ⟨fun ⟨_, y, a, b⟩ => a ▸ b, fun a => ⟨mem_powerset.1 hS a, (sur' x (mem_powerset.1 hS a)).imp fun y b => ⟨b, b ▸ a⟩⟩⟩
  --> σ : Pt → Fin (2 * (n + 1)) → Bool;  hσ : σ ∈ (line n J).Conf N L
  --> ⊢ (fun p z => decide (em (p, z) ∈ {x ∈ reg N L n | ∃ y, em y = x ∧ σ y.1 y.2 = true})) = σ
  · ext p z; rw [Bool.eq_iff_iff]; simp only [decide_eq_true_eq, mem_filter, inj.eq_iff, exists_eq_left, mem]
    --> p : Pt;  z : Fin (2 * (n + 1))  ⊢ (p ∈ rect N L ∧ ¬↑z = n + 1) ∧ σ p z = true ↔ σ p z = true
    exact and_iff_right_of_imp ((Lay.mem_Conf _).1 hσ p z)
  --> S : Finset Site;  hS : S ∈ (reg N L n).powerset
  --> ⊢ Real.exp (-∑ i, ∑' (x : Site), eb (gz J) S i x) = Real.exp (-(line n J).En N L fun p z => decide (em (p, z) ∈ S)) * (fun x => 1) fun p z => decide (em (p, z) ∈ S)
  replace hS (x) (h : x ∈ S) := mem_Icc3.1 (mem_powerset.1 hS h)
  --> hS : ∀ x ∈ S, (![0, 0, -↑n] 0 ≤ x 0 ∧ ![0, 0, -↑n] 1 ≤ x 1 ∧ ![0, 0, -↑n] 2 ≤ x 2) ∧ x 0 ≤ ![↑N - 1, ↑L - 1, ↑n] 0 ∧ x 1 ≤ ![↑N - 1, ↑L - 1, ↑n] 1 ∧ x 2 ≤ ![↑N - 1, ↑L - 1, ↑n] 2
  have e (i) : ∑' x, eb (gz J) S i x = ∑ y ∈ rect (N + 1) (L + 1) ×ˢ univ, eb (gz J) S i (em y - if i = 2 then 0 else ev i) := by
    rw [← sum_image fun _ _ _ _ h => inj (sub_left_injective h)]
    --> ⊢ ∑' (x : Site), eb (gz J) S i x = ∑ x ∈ image (fun x => (fun a => a - if i = 2 then 0 else ev i) (em x)) (rect (N + 1) (L + 1) ×ˢ univ), eb (gz J) S i x
    refine tsum_eq_sum fun x => not_imp_comm.1 fun a => ?_
    --> x : Site;  a : ¬eb (gz J) S i x = 0
    --> ⊢ x ∈ image (fun x => (fun a => a - if i = 2 then 0 else ev i) (em x)) (rect (N + 1) (L + 1) ×ˢ univ)
    have a := (eb_supp a).imp (hS _) (hS _)
    --> a : (![0, 0, -↑n] 0 ≤ x 0 ∧ ![0, 0, -↑n] 1 ≤ x 1 ∧ ![0, 0, -↑n] 2 ≤ x 2) ∧ x 0 ≤ ![↑N - 1, ↑L - 1, ↑n] 0 ∧ x 1 ≤ ![↑N - 1, ↑L - 1, ↑n] 1 ∧ x 2 ≤ ![↑N - 1, ↑L - 1, ↑n] 2 ∨ (![0, 0, -↑n] 0 ≤ (x + ev i) 0 ∧ ![0, 0, -↑n] 1 ≤ (x + ev i) 1 ∧ ![0, 0, -↑n] 2 ≤ (x + ev i) 2) ∧ (x + ev i) 0 ≤ ![↑N - 1, ↑L - 1, ↑n] 0 ∧ (x + ev i) 1 ≤ ![↑N - 1, ↑L - 1, ↑n] 1 ∧ (x + ev i) 2 ≤ ![↑N - 1, ↑L - 1, ↑n] 2
    obtain ⟨y, hy⟩ := sur (x + if i = 2 then 0 else ev i) (by fin_cases i <;> simp at a ⊢ <;> omega)
    --> y : Pt × Fin (2 * (n + 1));  hy : em y = x + if i = 2 then 0 else ev i
    obtain rfl := eq_sub_of_add_eq hy.symm
    --> a✝ : ¬eb (gz J) S i (em y - if i = 2 then 0 else ev i) = 0
    --> hy : em y = (em y - if i = 2 then 0 else ev i) + if i = 2 then 0 else ev i
    --> ⊢ (em y - if i = 2 then 0 else ev i) ∈ …
    exact mem_image.2 ⟨y, by fin_cases i <;> simp [mem_rect, em] at a ⊢ <;> omega, rfl⟩
  simp only [e, Fin.sum_univ_three, mul_one, Model.En, Lay.md_V, Lay.md_U, sum_product, ← sum_add_distrib]
  congr! 4 with p _ z
  --> p : Pt;  a✝¹ : p ∈ rect (N + 1) (L + 1);  z : Fin (2 * (n + 1));  a✝ : z ∈ univ
  --> ⊢ eb (gz J) S 0 (em (p, z) - if 0 = 2 then 0 else ev 0) + eb (gz J) S 1 (em (p, z) - if 1 = 2 then 0 else ev 1) + eb (gz J) S 2 (em (p, z) - if True then 0 else ev 2) = (ring (2 * (n + 1)) J (n + 1)).vb (fun z => decide (em (p, z) ∈ S)) z + bd (decide (em (p, z) ∈ S) ^^ decide (em (p + dv 0, z) ∈ S)) + bd (decide (em (p, z) ∈ S) ^^ decide (em (p + dv 3, z) ∈ S))
  have e0 : em (p + dv 0, z) = em (p, z) - ev 0 ∧ em (p + dv 3, z) = em (p, z) - ev 1 := by
    constructor <;> ext i <;> fin_cases i <;> simp [em, dv, sub_eq_add_neg, -Matrix.cons_add, -Matrix.cons_sub]
  have := h z; have := h (nxt z); have := z.2; have := (nxt z).2
  --> this✝² : ↑z ≤ n ∧ ht z = ↑↑z ∨ n < ↑z ∧ ht z = ↑↑z - 2 * (↑n + 1)
  --> this✝¹ : ↑(nxt z) ≤ n ∧ ht (nxt z) = ↑↑(nxt z) ∨ n < ↑(nxt z) ∧ ht (nxt z) = ↑↑(nxt z) - 2 * (↑n + 1)
  --> this✝ : ↑z < 2 * (n + 1);  this : ↑(nxt z) < 2 * (n + 1)
  have : (nxt z).1 = if z.1 + 1 = 2 * (n + 1) then 0 else z.1 + 1 := rfl
  have e1 : em (p, z) + ev 2 ∈ S ↔ em (p, nxt z) ∈ S := by
    by_cases hz : z.1 = n
    --> hz : ↑z = n
    · refine iff_of_false (mt (hS _) ?_) (mt (hS _) ?_) <;> simp [em, -Matrix.cons_add] <;> lia
    --> hz : ¬↑z = n
    · congr! 1; ext i; fin_cases i <;> simp [em, -Matrix.cons_add]; /-> ⊢ ht z + 1 = ht (nxt z) -/ lia
  have e2 : (gz J (em (p, z)) ^^ gz J (em (p, z) + ev 2)) = (ring _ J (n + 1)).tw z := by
    cases J <;> simp [gz, em, dxor', -Bool.decide_iff_dist, -decide_not]; /-> e : ∀ (i : Fin 3), ∑' (x : Site), eb (gz true) S i x = ∑ y ∈ rect (N + 1) (L + 1) ×ˢ univ, eb (gz true) S i (em y - if i = 2 then 0 else ev i)  ⊢ (decide (ht z < 0) ^^ decide (ht z + 1 < 0)) = decide (↑z + 1 = 2 * (n + 1)) -/ lia
  --> e2 : (gz J (em (p, z)) ^^ gz J (em (p, z) + ev 2)) = (ring (2 * (n + 1)) J (n + 1)).tw z
  simp only [if_true, sub_zero, eb, e1, e2, e0, Lay.vb, ring_nx, sub_add_cancel]
  simp [gz, bne_comm]; ring

lemma part_eq (J n) : partition (fun x => if gz J x then -1 else 1) n =
    Real.exp (3 / 5 * agreement n (fun _ => 1) - bd J * (2 * n + 1) ^ 2) * W3 (gz J) (Problem.box n) := by
  have mem (n x) : x ∈ Problem.box n ↔ _ := mem_Icc3 (a := fun _ => -n) (b := fun _ => n)
  --> mem : ∀ (n : ℕ) (x : Site), x ∈ Problem.box n ↔ (-↑n ≤ x 0 ∧ -↑n ≤ x 1 ∧ -↑n ≤ x 2) ∧ x 0 ≤ ↑n ∧ x 1 ≤ ↑n ∧ x 2 ≤ ↑n
  have e : bd J * (2 * n + 1) ^ 2 = ∑ x ∈ Problem.box (n + 1), ∑ i, if x ∈ Problem.box n ∨ x + ev i ∈ Problem.box n then bd (gz J x ^^ gz J (x + ev i)) else 0 := by
    trans ∑ x ∈ Problem.box (n + 1), if x ∈ Icc (α := Site) ![-n, -n, -1] ![n, n, -1] then bd J else 0
    --> ⊢ bd J * (2 * ↑n + 1) ^ 2 = ∑ x ∈ Problem.box (n + 1), if x ∈ Icc ![-↑n, -↑n, -1] ![↑n, ↑n, -1] then bd J else 0
    · rw [sum_ite_mem, inter_eq_right.2 fun x => by rw [mem, mem_Icc3]; simp; /-> x : Site  ⊢ -↑n ≤ x 0 → -↑n ≤ x 1 → -1 ≤ x 2 → x 0 ≤ ↑n → x 1 ≤ ↑n → x 2 ≤ -1 → (-1 ≤ x 0 + ↑n ∧ -1 ≤ x 1 + ↑n ∧ -1 ≤ x 2 + ↑n) ∧ x 0 ≤ ↑n + 1 ∧ x 1 ≤ ↑n + 1 ∧ x 2 ≤ ↑n + 1 -/ omega]
      --> ⊢ bd J * (2 * ↑n + 1) ^ 2 = ∑ i ∈ Icc ![-↑n, -↑n, -1] ![↑n, ↑n, -1], bd J
      simp [Pi.card_Icc, Fin.prod_univ_three, show (n + 1 + n : ℤ).toNat = 2 * n + 1 by omega]; /-> ⊢ bd J * (2 * ↑n + 1) ^ 2 = (2 * ↑n + 1) * (2 * ↑n + 1) * bd J -/ ring
    --> ⊢ (∑ x ∈ Problem.box (n + 1), if x ∈ Icc ![-↑n, -↑n, -1] ![↑n, ↑n, -1] then bd J else 0) = …
    · congr! 1 with x
      --> x : Site;  a✝ : x ∈ Problem.box (n + 1)  ⊢ (if … then bd J else 0) = …
      have e (p) [Decidable p] (a : ℝ) : ite p a 0 = ind p * a := by simp [ind_eq]
      simp only [bd, e, ← mul_assoc, ← ind_and]
      --> ⊢ ind (… ∧ J = true) * (6 / 5) = ∑ x_1, ind ((x ∈ Problem.box n ∨ x + ev x_1 ∈ Problem.box n) ∧ (gz J x ^^ gz J (x + ev x_1)) = true) * (6 / 5)
      simp only [mem, mem_Icc3]
      --> ⊢ ind (((![-↑n, -↑n, -1] 0 ≤ x 0 ∧ ![-↑n, -↑n, -1] 1 ≤ x 1 ∧ ![-↑n, -↑n, -1] 2 ≤ x 2) ∧ x 0 ≤ ![↑n, ↑n, -1] 0 ∧ x 1 ≤ ![↑n, ↑n, -1] 1 ∧ x 2 ≤ ![↑n, ↑n, -1] 2) ∧ J = true) * (6 / 5) = ∑ x_1, ind (((-↑n ≤ x 0 ∧ -↑n ≤ x 1 ∧ -↑n ≤ x 2) ∧ x 0 ≤ ↑n ∧ x 1 ≤ ↑n ∧ x 2 ≤ ↑n ∨ (-↑n ≤ (x + ev x_1) 0 ∧ -↑n ≤ (x + ev x_1) 1 ∧ -↑n ≤ (x + ev x_1) 2) ∧ (x + ev x_1) 0 ≤ ↑n ∧ (x + ev x_1) 1 ≤ ↑n ∧ (x + ev x_1) 2 ≤ ↑n) ∧ …) * (6 / 5)
      cases J <;> simp [gz, Fin.sum_univ_three]
      --> ⊢ ind ((-↑n ≤ x 0 ∧ -↑n ≤ x 1 ∧ -1 ≤ x 2) ∧ x 0 ≤ ↑n ∧ x 1 ≤ ↑n ∧ x 2 ≤ -1) = ind ((… ∨ (-↑n ≤ x 0 ∧ -↑n ≤ x 1 ∧ -↑n ≤ x 2 + 1) ∧ x 0 ≤ ↑n ∧ x 1 ≤ ↑n ∧ x 2 < ↑n) ∧ ¬(x 2 < 0 ↔ x 2 + 1 < 0))
      exact congrArg ind (propext (by omega))
  rw [W3, mul_sum, eq_comm]
  --> ⊢ ∑ i ∈ (Problem.box n).powerset, … * Real.exp (-∑ i_1, ∑' (x : Site), eb (gz J) i i_1 x) = partition (fun x => if gz J x = true then -1 else 1) n
  let f (S : Finset Site) := (Problem.box n).filter fun x => ¬(x ∈ S ↔ gz J x)
  have ff (S) (h : S ∈ (Problem.box n).powerset) : f (f S) = S := by clear * - h; grind
  refine sum_nbij' f f (by simp [f]) (by simp [f]) ff ff fun S hS => ?_
  --> S : Finset Site;  hS : S ∈ (Problem.box n).powerset
  --> ⊢ … * Real.exp (-∑ i, ∑' (x : Site), eb (gz J) S i x) = Real.exp (3 / 5 * agreement n (spin … n (f S)))
  have s (x) : x ∉ Problem.box n → x ∉ S := mt (@mem_powerset.1 hS x)
  have e1 (i) : ∑' x, eb (gz J) S i x = _ := tsum_eq_sum (s := Problem.box (n + 1)) fun x => not_imp_comm.1 fun a => by
    --> i : Fin 3;  x : Site;  a : ¬eb (gz J) S i x = 0  ⊢ x ∈ Problem.box (n + 1)
    have := (eb_supp a).imp (@mem_powerset.1 hS _) (@mem_powerset.1 hS _)
    --> this : x ∈ Problem.box n ∨ x + ev i ∈ Problem.box n
    fin_cases i <;> simp [mem] at this ⊢ <;> omega
  --> e1 : ∀ (i : Fin 3), ∑' (x : Site), eb (gz J) S i x = ∑ b ∈ Problem.box (n + 1), eb (gz J) S i b
  have e2 (x) : spin (fun x => if gz J x then -1 else 1) n (f S) x = if decide (x ∈ S) ^^ gz J x then -1 else 1 := by
    by_cases a : x ∈ Problem.box n <;> cases b : gz J x <;> simp [spin, f, a, b, s]
  simp only [← Real.exp_add, e, e1, agreement, e2]
  rw [sum_comm (s := univ)]
  simp only [mul_sum, ← sub_eq_add_neg, ← sum_sub_distrib]
  congr! 3 with x _ i
  --> x : Site;  a✝¹ : x ∈ Problem.box (n + 1);  i : Fin 3;  a✝ : i ∈ univ
  --> ⊢ ((3 / 5 * if x ∈ Problem.box n ∨ x + Pi.single i 1 ∈ Problem.box n then 1 * 1 else 0) - if x ∈ Problem.box n ∨ x + ev i ∈ Problem.box n then bd (gz J x ^^ gz J (x + ev i)) else 0) - eb (gz J) S i x = 3 / 5 * if x ∈ Problem.box n ∨ x + Pi.single i 1 ∈ Problem.box n then (if (decide (x ∈ S) ^^ gz J x) = true then -1 else 1) * if (decide (x + Pi.single i 1 ∈ S) ^^ gz J (x + Pi.single i 1)) = true then -1 else 1 else 0
  by_cases a : x ∈ Problem.box n ∨ x + ev i ∈ Problem.box n
  --> a : x ∈ Problem.box n ∨ x + ev i ∈ Problem.box n
  · simp only [if_pos a, eb]; bgen; /-> ⊢ ∀ (x x_1 x_2 x_3 x_4 x_5 : Bool), 3 / 5 * (1 * 1) - bd (x ^^ x_5) - (bd (x_2 ^^ x_4 ^^ (x ^^ x_5)) - bd (x ^^ x_5)) = 3 / 5 * ((if (x_2 ^^ x) = true then -1 else 1) * if (x_4 ^^ x_5) = true then -1 else 1) -/ norm_num
  --> a : ¬(x ∈ Problem.box n ∨ x + ev i ∈ Problem.box n)
  · rw [not_imp_comm.1 eb_supp fun h => h.elim (s _ (not_or.1 a).1) (s _ (not_or.1 a).2)]; /-> ⊢ ((3 / 5 * if x ∈ Problem.box n ∨ x + Pi.single i 1 ∈ Problem.box n then 1 * 1 else 0) - if x ∈ Problem.box n ∨ x + ev i ∈ Problem.box n then bd (gz J x ^^ gz J (x + ev i)) else 0) - 0 = 3 / 5 * if x ∈ Problem.box n ∨ x + Pi.single i 1 ∈ Problem.box n then (if (decide (x ∈ S) ^^ gz J x) = true then -1 else 1) * if (decide (x + Pi.single i 1 ∈ S) ^^ gz J (x + Pi.single i 1)) = true then -1 else 1 else 0 -/ simp [a]

def DD (n : ℕ) : ℝ := Real.log (line n true).κ - Real.log (line n false).κ

theorem cube {c ε : ℝ} (h : ∀ᶠ n in atTop, |DD n - c| ≤ ε) : |value - (6 / 5 - c)| ≤ ε := by
  let a (n m : ℕ) := rat (reg (2 * m + 1) (2 * m + 1) n) / vol m
  have v0 (m) : (0 : ℝ) < vol m := by simp [vol]; positivity
  have t (n) : Tendsto (a n) atTop (𝓝 (DD n)) := ((Model.tend_Zs _).sub (Model.tend_Zs _)).congr fun m => by
    --> n m : ℕ
    --> ⊢ Real.log ((line n true).Zs m) / ↑(vol m) - Real.log ((line n false).Zs m) / ↑(vol m) = a n m
    simp only [a, rat, W3_reg, Real.log_div (Model.Z_pos ..).ne' (Model.Z_pos ..).ne', sub_div, Model.Zs]
  have d (n m) : a n m ≤ a n (2 * m + 1) := by
    have h1 (L) : 2 * rat (reg (2 * m + 1) L n) ≤ rat (reg (2 * (2 * m + 1) + 1) L n) :=
      (rat_dbl _ _ ![2 * m + 2, 0, 0] rfl (by simp [Pi.le_def, Fin.forall_fin_succ]; omega) 0 (by simp)).trans (rat_mono fun x => by simp only [mem_Icc3]; simp; /-> L : ℕ;  x : Site  ⊢ 0 ≤ x 0 → 0 ≤ x 1 → -↑n ≤ x 2 → x 0 ≤ 2 * ↑m + (2 * ↑m + 2) → x 1 < ↑L → x 2 ≤ ↑n → (0 ≤ x 0 ∧ 0 ≤ x 1 ∧ -↑n ≤ x 2) ∧ x 0 ≤ 2 * (2 * ↑m + 1) ∧ x 1 < ↑L ∧ x 2 ≤ ↑n -/ omega)
    have h2 (N) : 2 * rat (reg N (2 * m + 1) n) ≤ rat (reg N (2 * (2 * m + 1) + 1) n) :=
      (rat_dbl _ _ ![0, 2 * m + 2, 0] rfl (by simp [Pi.le_def, Fin.forall_fin_succ]; omega) 1 (by simp)).trans (rat_mono fun x => by simp only [mem_Icc3]; simp; /-> N : ℕ;  x : Site  ⊢ 0 ≤ x 0 → 0 ≤ x 1 → -↑n ≤ x 2 → x 0 < ↑N → x 1 ≤ 2 * ↑m + (2 * ↑m + 2) → x 2 ≤ ↑n → (0 ≤ x 0 ∧ 0 ≤ x 1 ∧ -↑n ≤ x 2) ∧ x 0 < ↑N ∧ x 1 ≤ 2 * (2 * ↑m + 1) ∧ x 2 ≤ ↑n -/ omega)
    simp only [a]; grw [← h1, ← h2]; apply le_of_eq; simp only [vol]; push_cast; field_simp; /-> ⊢ rat (reg (2 * m + 1) (2 * m + 1) n) * (2 * ↑m + 1 + 1) ^ 2 = rat (reg (2 * m + 1) (2 * m + 1) n) * 2 ^ 2 * (↑m + 1) ^ 2 -/ ring
  have u (n m) : a n m ≤ DD n := ge_of_tendsto_of_frequently (t n) <| frequently_atTop.2 fun k => by
    --> n m k : ℕ  ⊢ ∃ b, k ≤ b ∧ a n m ≤ a n b
    induction k with
    --> ⊢ ∃ b, 0 ≤ b ∧ a n m ≤ a n b
    | zero => exact ⟨m, by simp⟩
    --> ih : ∃ b, k ≤ b ∧ a n m ≤ a n b  ⊢ ∃ b, k + 1 ≤ b ∧ a n m ≤ a n b
    | succ k ih => obtain ⟨j, x, y⟩ := ih; /-> j : ℕ;  x : k ≤ j;  y : a n m ≤ a n j -/ exact ⟨_, by omega, y.trans (d ..)⟩
  have e (n) : interfaceCost n / (2 * n + 1) ^ 2 = 6 / 5 - a n n / (1 - 1 / (2 * (n + 1))) ^ 2 := by
    have e1 := part_eq false n; have e2 := part_eq true n
    --> e1 : partition (fun x => if gz false x = true then -1 else 1) n = Real.exp ((3 / 5 * agreement n fun x => 1) - bd false * (2 * ↑n + 1) ^ 2) * W3 (gz false) (Problem.box n)
    --> e2 : partition (fun x => if gz true x = true then -1 else 1) n = Real.exp ((3 / 5 * agreement n fun x => 1) - bd true * (2 * ↑n + 1) ^ 2) * W3 (gz true) (Problem.box n)
    have e3 (J) : W3 (gz J) (Problem.box n) = W3 (gz J) (reg (2 * n + 1) (2 * n + 1) n) :=
      (W3_shift J (fun _ => -n) (fun _ => n) ![n, n, 0] rfl).symm.trans (congrArg _ (Finset.ext fun x => by simp only [mem_Icc3]; simp; /-> J : Bool;  x : Site  ⊢ 0 ≤ x 0 → 0 ≤ x 1 → -↑n ≤ x 2 → (x 0 ≤ ↑n + ↑n ∧ x 1 ≤ ↑n + ↑n ∧ x 2 ≤ ↑n ↔ x 0 ≤ 2 * ↑n ∧ x 1 ≤ 2 * ↑n ∧ x 2 ≤ ↑n) -/ omega))
    simp only [gz, Bool.false_and, Bool.true_and, decide_eq_true_eq, Bool.false_eq_true, if_false, ← not_le, ite_not] at e1 e2
    --> e1 : partition (fun x => 1) n = …;  e2 : partition (fun x => if 0 ≤ x 2 then 1 else -1) n = …
    simp only [interfaceCost, e1, e2, e3, a, rat]
    have : (1 : ℝ) - 1 / (2 * (n + 1)) = (2 * n + 1) / (2 * (n + 1)) := by field_simp; /-> ⊢ 2 * (↑n + 1) - 1 = 2 * ↑n + 1 -/ ring
    rw [this]; simp [Real.log_div, Real.log_mul, (W3_pos ..).ne', vol]; field_simp; /-> ⊢ (3 * agreement n fun x => 1) + 5 * Real.log (W3 (gz false) (reg (2 * n + 1) (2 * n + 1) n)) - ((3 * agreement n fun x => 1) - 6 * (2 * ↑n + 1) ^ 2 + 5 * Real.log (W3 (gz true) (reg (2 * n + 1) (2 * n + 1) n))) = 6 * (2 * ↑n + 1) ^ 2 - 5 * (Real.log (W3 (gz true) (reg (2 * n + 1) (2 * n + 1) n)) - Real.log (W3 (gz false) (reg (2 * n + 1) (2 * n + 1) n))) -/ ring
  have l {f : ℕ → ℝ} {x} (h : Tendsto f atTop (𝓝 x)) : Tendsto (fun n => 6 / 5 - f n / (1 - 1 / (2 * (n + 1))) ^ 2) atTop (𝓝 (6 / 5 - x)) := by
    simpa using (h.div (((Model.tend_small 1).const_sub 1).pow 2) (by simp)).const_sub (6 / 5)
  obtain ⟨k, hk⟩ := h.exists
  --> k : ℕ;  hk : |DD k - c| ≤ ε
  have l1 := l (tendsto_const_nhds (x := c + ε)); have l2 := l (t k)
  --> l1 : Tendsto (fun n => 6 / 5 - (c + ε) / (1 - 1 / (2 * (↑n + 1))) ^ 2) atTop (𝓝 (6 / 5 - (c + ε)))
  --> l2 : Tendsto (fun n => 6 / 5 - a k n / (1 - 1 / (2 * (↑n + 1))) ^ 2) atTop (𝓝 (6 / 5 - DD k))
  have b1 : ∀ᶠ n : ℕ in atTop, 6 / 5 - (c + ε) / (1 - 1 / (2 * (n + 1))) ^ 2 ≤ 6 / 5 - a n n / (1 - 1 / (2 * (n + 1))) ^ 2 :=
    h.mono fun n h => by gcongr; /-> n : ℕ;  h : |DD n - c| ≤ ε  ⊢ a n n ≤ c + ε -/ linarith [u n n, (abs_le.1 h).2]
  have b2 : ∀ᶠ n : ℕ in atTop, 6 / 5 - a n n / (1 - 1 / (2 * (n + 1))) ^ 2 ≤ 6 / 5 - a k n / (1 - 1 / (2 * (n + 1))) ^ 2 :=
    (eventually_ge_atTop k).mono fun n h => by
      --> n : ℕ;  h : k ≤ n
      --> ⊢ 6 / 5 - a n n / (1 - 1 / (2 * (↑n + 1))) ^ 2 ≤ 6 / 5 - a k n / (1 - 1 / (2 * (↑n + 1))) ^ 2
      simp only [a]; gcongr _ - ?_ / _ / _; /-> ⊢ rat (reg (2 * n + 1) (2 * n + 1) k) ≤ rat (reg (2 * n + 1) (2 * n + 1) n) -/ exact rat_mono fun x => by simp only [mem_Icc3]; simp; /-> x : Site  ⊢ 0 ≤ x 0 → 0 ≤ x 1 → -↑k ≤ x 2 → x 0 ≤ 2 * ↑n → x 1 ≤ 2 * ↑n → x 2 ≤ ↑k → (0 ≤ x 0 ∧ 0 ≤ x 1 ∧ -↑n ≤ x 2) ∧ x 0 ≤ 2 * ↑n ∧ x 1 ≤ 2 * ↑n ∧ x 2 ≤ ↑n -/ omega
  have c1 := limsup_le_limsup b1 l1.isCoboundedUnder_le (l2.isBoundedUnder_le.mono_le b2)
  --> c1 : limsup (fun x => 6 / 5 - (c + ε) / (1 - 1 / (2 * (↑x + 1))) ^ 2) atTop ≤ limsup (fun x => 6 / 5 - a x x / (1 - 1 / (2 * (↑x + 1))) ^ 2) atTop
  have c2 := limsup_le_limsup b2 (l1.isBoundedUnder_ge.mono_ge b1).isCoboundedUnder_le l2.isBoundedUnder_le
  --> c2 : limsup (fun x => 6 / 5 - a x x / (1 - 1 / (2 * (↑x + 1))) ^ 2) atTop ≤ limsup (fun x => 6 / 5 - a k x / (1 - 1 / (2 * (↑x + 1))) ^ 2) atTop
  rw [l1.limsup_eq] at c1; rw [l2.limsup_eq] at c2
  --> c1 : 6 / 5 - (c + ε) ≤ limsup (fun x => 6 / 5 - a x x / (1 - 1 / (2 * (↑x + 1))) ^ 2) atTop
  --> c2 : limsup (fun x => 6 / 5 - a x x / (1 - 1 / (2 * (↑x + 1))) ^ 2) atTop ≤ 6 / 5 - DD k
  simp only [value, e]
  --> ⊢ |limsup (fun n => 6 / 5 - a n n / (1 - 1 / (2 * (↑n + 1))) ^ 2) atTop - (6 / 5 - c)| ≤ ε
  exact abs_le.2 ⟨by linarith, by linarith [(abs_le.1 hk).1]⟩

end Ising
end
end

section -- T.Temple


noncomputable section
namespace Ising
open Finset Matrix
open scoped Matrix.Norms.L2Operator

namespace Model
variable {X : Type} [Fintype X] [DecidableEq X] (M : Model X) {L : ℕ} {R : X → X → ℝ} {θ : ℝ}
def mom (R : X → X → ℝ) (ψ : (Fin L → X) → ℝ) (k : ℕ) : ℝ := ψ ⬝ᵥ ((M.half R L)ᵀ * M.half R L) ^ k *ᵥ ψ

lemma sep {I : Type} [Fintype I] [DecidableEq I] [Nonempty I] {d : I → ℝ} (h : M.Gap L θ) (t0 : 0 < θ) (l1 : M.lam L = ‖d‖) (h4 : ∀ i, 0 ≤ d i)
    (e : ∀ n, (M.T L ^ (n + 1)).trace = ∑ i, d i ^ (n + 1)) : ∃ i, M.lam L = d i ∧ ∀ j ≠ i, d j ≤ θ * M.lam L := by
  obtain ⟨C, h⟩ := h
  --> C : ℝ
  --> h : ∀ (n : ℕ), (M.T L ^ (n + 1)).trace ^ 2 - (M.T L ^ ((n + 1) * 2)).trace ≤ C * (θ * M.lam L ^ 2) ^ (n + 1)
  have l0 := M.lam_pos L
  --> l0 : 0 < M.lam L
  obtain ⟨i, hi⟩ := exists_norm_eq d
  --> i : I;  hi : ‖d‖ = |d i|
  rw [← l1, abs_of_nonneg (h4 i)] at hi
  --> hi : M.lam L = d i
  refine ⟨i, hi, fun j hj => le_of_mul_le_mul_left ?_ l0⟩
  --> j : I;  hj : j ≠ i  ⊢ M.lam L * d j ≤ M.lam L * (θ * M.lam L)
  rw [mul_left_comm, ← sq]
  --> ⊢ M.lam L * d j ≤ θ * M.lam L ^ 2
  refine le_of_pow_le_mul (by positivity) 1 fun n => le_trans ?_ (h n)
  --> n : ℕ  ⊢ (M.lam L * d j) ^ (n + 1) ≤ (M.T L ^ (n + 1)).trace ^ 2 - (M.T L ^ ((n + 1) * 2)).trace
  rw [e, show (n + 1) * 2 = 2 * n + 1 + 1 by ring, e, show 2 * n + 1 + 1 = (n + 1) * 2 by ring, hi, mul_pow]
  --> ⊢ d i ^ (n + 1) * d j ^ (n + 1) ≤ (∑ i, d i ^ (n + 1)) ^ 2 - ∑ i, d i ^ ((n + 1) * 2)
  simp only [pow_mul, sq, sum_mul, ← sum_sub_distrib, ← mul_sub]
  --> ⊢ d i ^ (n + 1) * d j ^ (n + 1) ≤ ∑ x, d x ^ (n + 1) * (∑ i, d i ^ (n + 1) - d x ^ (n + 1))
  have p (i) := pow_nonneg (h4 i) (n + 1)
  --> p : ∀ (i : I), 0 ≤ d i ^ (n + 1)
  simp only [← fun i => sum_erase_eq_sub (f := fun i => d i ^ (n + 1)) (mem_univ i)]
  --> ⊢ d i ^ (n + 1) * d j ^ (n + 1) ≤ ∑ x, d x ^ (n + 1) * ∑ i ∈ univ.erase x, d i ^ (n + 1)
  refine le_trans ?_ (single_le_sum (fun _ _ => mul_nonneg (p _) (sum_nonneg fun _ _ => p _)) (mem_univ i))
  --> ⊢ d i ^ (n + 1) * d j ^ (n + 1) ≤ d i ^ (n + 1) * ∑ i ∈ univ.erase i, d i ^ (n + 1)
  exact mul_le_mul_of_nonneg_left (single_le_sum (fun i _ => p i) (by simpa)) (p _)

lemma asym (h : M.Gap L θ) (t0 : 0 < θ) (t1 : θ < 1) (hR : M.Fac R) {c} (c0 : 0 < c) (s : ∀ n, c * M.Z (n + 1 + n) L ≤ M.Z n L ^ 2) :
    ∃ u, ∀ n, |Real.log (M.Z n L) - (n + 1) * Real.log (M.lam L) - u| ≤ θ ^ (n + 1) / c := by
  have : Nonempty X := ⟨M.e⟩
  obtain ⟨U, d, -, -, -, h1, h2, h3, h4⟩ := spec (M.T L) M.T_symm
  --> U : Matrix (Fin L → X) (Fin L → X) ℝ;  d : (Fin L → X) → ℝ;  h1 : ‖M.T L‖ = ‖d‖
  --> h2 : ∀ (n : ℕ), (M.T L ^ n).trace = ∑ i, d i ^ n
  --> h3 : ∀ (n : ℕ) (v w : (Fin L → X) → ℝ), v ⬝ᵥ M.T L ^ n *ᵥ w = ∑ i, d i ^ n * ((Uᵀ *ᵥ v) i * (Uᵀ *ᵥ w) i)
  --> h4 : (M.T L).PosSemidef → ∀ (i : Fin L → X), 0 ≤ d i
  replace h4 := h4 (M.half_mul hR L ▸ psd_mul_tr _)
  --> h4 : ∀ (i : Fin L → X), 0 ≤ d i
  have ⟨i, a, b⟩ := M.sep h t0 h1 h4 fun _ => h2 _
  --> i : Fin L → X;  a : M.lam L = d i;  b : ∀ (j : Fin L → X), j ≠ i → d j ≤ θ * M.lam L
  have l0 := M.lam_pos L
  --> l0 : 0 < M.lam L
  replace h3 (n) := h3 n (Pi.single (M.er L) 1) (Pi.single (M.er L) 1)
  --> h3 : ∀ (n : ℕ), Pi.single (M.er L) 1 ⬝ᵥ M.T L ^ n *ᵥ Pi.single (M.er L) 1 = ∑ i, d i ^ n * ((Uᵀ *ᵥ Pi.single (M.er L) 1) i * (Uᵀ *ᵥ Pi.single (M.er L) 1) i)
  generalize Uᵀ *ᵥ _ = v at h3; simp [← sq] at h3
  --> v : (Fin L → X) → ℝ;  h3 : ∀ (n : ℕ), (M.T L ^ n) (M.er L) (M.er L) = ∑ x, d x ^ n * v x ^ 2
  have z (n) : M.lam L ^ (n + 1) * v i ^ 2 ≤ M.Z n L ∧ M.Z n L ≤ M.lam L ^ (n + 1) * (v i ^ 2 + θ ^ (n + 1)) := by
    rw [Z_eq, h3, Fintype.sum_eq_add_sum_compl i, ← a]
    --> ⊢ M.lam L ^ (n + 1) * v i ^ 2 ≤ M.lam L ^ (n + 1) * v i ^ 2 + ∑ i ∈ {i}ᶜ, d i ^ (n + 1) * v i ^ 2 ∧ M.lam L ^ (n + 1) * v i ^ 2 + ∑ i ∈ {i}ᶜ, d i ^ (n + 1) * v i ^ 2 ≤ …
    refine ⟨le_add_of_nonneg_right (sum_nonneg fun j _ => by have := h4 j; positivity), ?_⟩
    --> ⊢ M.lam L ^ (n + 1) * v i ^ 2 + ∑ i ∈ {i}ᶜ, d i ^ (n + 1) * v i ^ 2 ≤ M.lam L ^ (n + 1) * (v i ^ 2 + θ ^ (n + 1))
    grw [sum_le_sum fun j x => mul_le_mul_of_nonneg_right (pow_le_pow_left₀ (h4 j) (b j (by simpa using x)) _) (sq_nonneg _), ← mul_sum,
      sum_le_univ_sum_of_nonneg fun _ => sq_nonneg _, ← show 1 = ∑ j, v j ^ 2 by simpa using h3 0, mul_pow]; /-> ⊢ M.lam L ^ (n + 1) * v i ^ 2 + θ ^ (n + 1) * M.lam L ^ (n + 1) * 1 ≤ … -/ linarith only
  have w0 := sq_nonneg (v i); generalize v i ^ 2 = w at z w0
  --> w : ℝ
  --> z : ∀ (n : ℕ), M.lam L ^ (n + 1) * w ≤ M.Z n L ∧ M.Z n L ≤ M.lam L ^ (n + 1) * (w + θ ^ (n + 1))
  --> w0 : 0 ≤ w
  obtain rfl | w0 := w0.eq_or_lt
  --> z : ∀ (n : ℕ), M.lam L ^ (n + 1) * 0 ≤ M.Z n L ∧ M.Z n L ≤ M.lam L ^ (n + 1) * (0 + θ ^ (n + 1))
  --> w0 : 0 ≤ 0
  · have := M.lam_le_of_Z (L := L) (C := 1) (mul_pos t0 l0) fun m => (z _).2.trans_eq (by ring)
    --> this : M.lam L ≤ θ * M.lam L
    nlinarith only [this, l0, t1]
  --> w0 : 0 < w
  have k : c * w ≤ (w + 0 * θ) ^ 2 := ge_of_tendsto' ((((tendsto_pow_atTop_nhds_zero_of_lt_one t0.le t1).mul_const θ).const_add w).pow 2) fun n => by
    --> n : ℕ  ⊢ c * w ≤ (w + θ ^ n * θ) ^ 2
    have s := s n; have := M.Z_pos n L; grw [(z n).2, ← (z _).1] at s
    --> s : c * (M.lam L ^ (n + 1 + n + 1) * w) ≤ (M.lam L ^ (n + 1) * (w + θ ^ (n + 1))) ^ 2
    --> this : 0 < M.Z n L
    exact le_of_mul_le_mul_left (a := M.lam L ^ (n + 1 + n + 1)) (by linear_combination s) (by positivity)
  refine ⟨Real.log w, fun n => ?_⟩
  --> n : ℕ  ⊢ |Real.log (M.Z n L) - (↑n + 1) * Real.log (M.lam L) - Real.log w| ≤ θ ^ (n + 1) / c
  have x := Real.log_le_log (by positivity) (z n).1
  --> x : Real.log (M.lam L ^ (n + 1) * w) ≤ Real.log (M.Z n L)
  have y := Real.log_le_log (M.Z_pos ..) ((z n).2.trans (mul_le_mul_of_nonneg_left (show _ ≤ w * Real.exp (θ ^ (n + 1) / c) by
    grw [← Real.add_one_le_exp, show c ≤ w by nlinarith only [k, w0]]; field_simp; linarith only) (by positivity)))
  --> y : Real.log (M.Z n L) ≤ Real.log (M.lam L ^ (n + 1) * (w * Real.exp (θ ^ (n + 1) / c)))
  simp (disch := positivity) only [Real.log_mul, Real.log_pow, Real.log_exp] at x y
  --> x : ↑(n + 1) * Real.log (M.lam L) + Real.log w ≤ Real.log (M.Z n L)
  --> y : Real.log (M.Z n L) ≤ ↑(n + 1) * Real.log (M.lam L) + (Real.log w + θ ^ (n + 1) / c)
  push_cast at x y; rw [abs_le]; /-> x : (↑n + 1) * Real.log (M.lam L) + Real.log w ≤ Real.log (M.Z n L);  y : Real.log (M.Z n L) ≤ (↑n + 1) * Real.log (M.lam L) + (Real.log w + θ ^ (n + 1) / c)  ⊢ -(θ ^ (n + 1) / c) ≤ … ∧ Real.log (M.Z n L) - (↑n + 1) * Real.log (M.lam L) - Real.log w ≤ θ ^ (n + 1) / c -/ constructor <;> linarith only [x, y]

lemma Z_comm (N L) : M.Z N L = M.Z L N := by
  simp only [Z, Zf_rows, prod_rect]; refine Fintype.sum_equiv (.piComm _) _ _ fun ρ => ?_
  --> ρ : Fin N → Fin L → X
  --> ⊢ (∏ t ∈ range (N + 1), ∏ i ∈ range (L + 1), M.base (crn (M.ofRows ρ) (↑t, ↑i))) * 1 = (∏ t ∈ range (L + 1), ∏ i ∈ range (N + 1), M.base (crn (M.ofRows ((Equiv.piComm fun a b => X) ρ)) (↑t, ↑i))) * 1
  have this (t i) : M.ofRows (Equiv.piComm _ ρ) (i, t) = M.ofRows ρ (t, i) := by
    obtain h | h | ⟨t, rfl⟩ := pad_cases N t <;> obtain k | k | ⟨i, rfl⟩ := pad_cases L i <;> simp (disch := assumption) only [ofRows, pad_lo, pad_hi, pad_fin, pad_const]; /-> t : Fin N;  i : Fin L  ⊢ (Equiv.piComm fun a a_1 => X) ρ i t = ρ t i -/ rfl
  --> this : ∀ (t i : ℤ), M.ofRows ((Equiv.piComm fun a a_1 => X) ρ) (i, t) = M.ofRows ρ (t, i)
  rw [prod_comm]; congr! 3; simp only [crn_eq, this]; /-> a✝¹ : x✝¹ ∈ range (L + 1);  a✝ : x✝ ∈ range (N + 1)  ⊢ M.base ![M.ofRows ρ (↑x✝, ↑x✝¹), M.ofRows ρ (↑x✝, ↑x✝¹ - 1), M.ofRows ρ (↑x✝ - 1, ↑x✝¹ - 1), M.ofRows ρ (↑x✝ - 1, ↑x✝¹)] = M.base ![M.ofRows ρ (↑x✝, ↑x✝¹), M.ofRows ρ (↑x✝ - 1, ↑x✝¹), M.ofRows ρ (↑x✝ - 1, ↑x✝¹ - 1), M.ofRows ρ (↑x✝, ↑x✝¹ - 1)] -/ rw [base_rot, base_rev]

/-- The boundary free energy of a strip has converged by width 44: compare mixed differences of `log Z` in the two directions. -/
lemma settled {B} (h : ∀ L, M.Gap L θ) (t0 : 0 < θ) (t1 : θ ≤ 0.525) (hR : M.Fac R) (s : ∀ L n, 0.75 ^ L * M.Z (n + 1 + n) L ≤ M.Z n L ^ 2)
    (b : ∀ L : ℕ, B ≤ Real.log (M.lam L) - L * Real.log M.κ) (l : 44 ≤ L) : Real.log (M.lam 44) - 44 * Real.log M.κ - 2e-5 ≤ Real.log (M.lam L) - L * Real.log M.κ := by
  choose u e using fun L => M.asym (h L) t0 (by linarith) hR (by positivity) (s L)
  --> u : ℕ → ℝ
  --> e : ∀ (L n : ℕ), |Real.log (M.Z n L) - (↑n + 1) * Real.log (M.lam L) - u L| ≤ θ ^ (n + 1) / 0.75 ^ L
  replace e (n N L) (x : n ≤ N ∧ L ≤ n + 2) := abs_le.1 ((e L N).trans (show _ ≤ (0.7 : ℝ) ^ n by
    grw [t1, pow_succ, pow_le_pow_of_le_one (by norm_num) (by norm_num) x.1, ← pow_le_pow_of_le_one (by norm_num) (by norm_num) x.2, pow_add, mul_div_mul_comm, ← div_pow]; /-> ⊢ (0.525 / 0.75) ^ n * (0.525 / 0.75 ^ 2) ≤ 0.7 ^ n -/ norm_num))
  --> e : ∀ (n N L : ℕ), n ≤ N ∧ L ≤ n + 2 → -0.7 ^ n ≤ Real.log (M.Z N L) - (↑N + 1) * Real.log (M.lam L) - u L ∧ Real.log (M.Z N L) - (↑N + 1) * Real.log (M.lam L) - u L ≤ 0.7 ^ n
  let g (L : ℕ) := Real.log (M.lam L) - L * Real.log M.κ - 90 * 0.7 ^ L
  have c : Antitone fun n => g (n + 1) - g n := antitone_nat_of_succ_le fun n => by
    --> n : ℕ  ⊢ g (n + 1 + 1) - g (n + 1) ≤ g (n + 1) - g n
    have ⟨_, _⟩ := e n n (n + 1) (by omega); have ⟨_, _⟩ := e n (n + 1) n (by omega); have ⟨_, _⟩ := e n (n + 1) (n + 1) (by omega)
    --> left✝² : -0.7 ^ n ≤ Real.log (M.Z n (n + 1)) - (↑n + 1) * Real.log (M.lam (n + 1)) - u (n + 1)
    --> right✝² : Real.log (M.Z n (n + 1)) - (↑n + 1) * Real.log (M.lam (n + 1)) - u (n + 1) ≤ 0.7 ^ n
    --> left✝¹ : -0.7 ^ n ≤ Real.log (M.Z (n + 1) n) - (↑(n + 1) + 1) * Real.log (M.lam n) - u n
    --> right✝¹ : Real.log (M.Z (n + 1) n) - (↑(n + 1) + 1) * Real.log (M.lam n) - u n ≤ 0.7 ^ n
    --> left✝ : -0.7 ^ n ≤ Real.log (M.Z (n + 1) (n + 1)) - (↑(n + 1) + 1) * Real.log (M.lam (n + 1)) - u (n + 1)
    --> right✝ : Real.log (M.Z (n + 1) (n + 1)) - (↑(n + 1) + 1) * Real.log (M.lam (n + 1)) - u (n + 1) ≤ 0.7 ^ n
    have ⟨_, _⟩ := e n n (n + 1 + 1) (by omega); have ⟨_, _⟩ := e n (n + 1 + 1) n (by omega)
    --> left✝¹ : -0.7 ^ n ≤ Real.log (M.Z n (n + 1 + 1)) - (↑n + 1) * Real.log (M.lam (n + 1 + 1)) - u (n + 1 + 1)
    --> right✝¹ : Real.log (M.Z n (n + 1 + 1)) - (↑n + 1) * Real.log (M.lam (n + 1 + 1)) - u (n + 1 + 1) ≤ 0.7 ^ n
    --> left✝ : -0.7 ^ n ≤ Real.log (M.Z (n + 1 + 1) n) - (↑(n + 1 + 1) + 1) * Real.log (M.lam n) - u n
    --> right✝ : Real.log (M.Z (n + 1 + 1) n) - (↑(n + 1 + 1) + 1) * Real.log (M.lam n) - u n ≤ 0.7 ^ n
    have ⟨_, _⟩ := e n (n + 1) (n + 1 + 1) (by omega); have ⟨_, _⟩ := e n (n + 1 + 1) (n + 1) (by omega)
    --> left✝¹ : -0.7 ^ n ≤ Real.log (M.Z (n + 1) (n + 1 + 1)) - (↑(n + 1) + 1) * Real.log (M.lam (n + 1 + 1)) - u (n + 1 + 1)
    --> right✝¹ : Real.log (M.Z (n + 1) (n + 1 + 1)) - (↑(n + 1) + 1) * Real.log (M.lam (n + 1 + 1)) - u (n + 1 + 1) ≤ 0.7 ^ n
    --> left✝ : -0.7 ^ n ≤ Real.log (M.Z (n + 1 + 1) (n + 1)) - (↑(n + 1 + 1) + 1) * Real.log (M.lam (n + 1)) - u (n + 1)
    --> right✝ : Real.log (M.Z (n + 1 + 1) (n + 1)) - (↑(n + 1 + 1) + 1) * Real.log (M.lam (n + 1)) - u (n + 1) ≤ 0.7 ^ n
    simp only [g, M.Z_comm (n + 1 + 1), M.Z_comm (n + 1) n, pow_succ, Nat.cast_succ] at *; linarith
  have m : Monotone g := monotone_nat_of_le_succ fun n => not_lt.1 fun x => by
    --> n : ℕ;  x : g (n + 1) < g n  ⊢ False
    have k (m : ℕ) : m * (g n - g (n + 1)) ≤ g n - g (n + m) := by
      induction m with
      --> ⊢ ↑0 * (g n - g (n + 1)) ≤ g n - g (n + 0)
      | zero => simp
      --> ih : ↑m * (g n - g (n + 1)) ≤ g n - g (n + m)  ⊢ ↑(m + 1) * (g n - g (n + 1)) ≤ g n - g (n + (m + 1))
      | succ m ih => rw [← add_assoc]; push_cast; /-> ⊢ (↑m + 1) * (g n - g (n + 1)) ≤ g n - g (n + m + 1) -/ linarith only [ih, c (n.le_add_right m)]
    have ⟨m, y⟩ := exists_nat_gt ((g n - B + 90) / (g n - g (n + 1)))
    --> m : ℕ;  y : (g n - B + 90) / (g n - g (n + 1)) < ↑m
    have := ((div_lt_iff₀ (sub_pos.2 x)).1 y).trans_le (k m)
    --> this : g n - B + 90 < g n - g (n + m)
    unfold g at this; /-> this : Real.log (M.lam n) - ↑n * Real.log M.κ - 90 * 0.7 ^ n - B + 90 < Real.log (M.lam n) - ↑n * Real.log M.κ - 90 * 0.7 ^ n - (Real.log (M.lam (n + m)) - ↑(n + m) * Real.log M.κ - 90 * 0.7 ^ (n + m)) -/ linarith only [this, b (n + m), pow_le_one₀ (a := (0.7 : ℝ)) (n := n + m) (by norm_num) (by norm_num)]
  have := m l; unfold g at this; push_cast at this; /-> this : Real.log (M.lam 44) - 44 * Real.log M.κ - 90 * 0.7 ^ 44 ≤ Real.log (M.lam L) - ↑L * Real.log M.κ - 90 * 0.7 ^ L -/ linarith only [this, show 0 ≤ (0.7 : ℝ) ^ L by positivity, show (0.7 : ℝ) ^ 44 ≤ 2e-7 by norm_num]

lemma temple0 (h : M.Gap L θ) (t0 : 0 < θ) (hR : M.Fac R) (ψ : (Fin L → X) → ℝ) : M.mom R ψ 1 ≤ M.lam L * M.mom R ψ 0 ∧
    (1 + θ) * M.lam L * M.mom R ψ 1 ≤ M.mom R ψ 2 + θ * M.lam L ^ 2 * M.mom R ψ 0 := by
  have : Nonempty X := ⟨M.e⟩
  replace h (d : (Fin L → X) → ℝ) := M.sep (d := d) h t0
  --> h : ∀ (d : (Fin L → X) → ℝ), M.lam L = ‖d‖ → (∀ (i : Fin L → X), 0 ≤ d i) → (∀ (n : ℕ), (M.T L ^ (n + 1)).trace = ∑ i, d i ^ (n + 1)) → ∃ i, M.lam L = d i ∧ ∀ (j : Fin L → X), j ≠ i → d j ≤ θ * M.lam L
  have l1 : M.lam L = ‖M.T L‖ := rfl
  simp only [mom]
  --> ⊢ ψ ⬝ᵥ ((M.half R L)ᵀ * M.half R L) ^ 1 *ᵥ ψ ≤ M.lam L * ψ ⬝ᵥ ((M.half R L)ᵀ * M.half R L) ^ 0 *ᵥ ψ ∧ (1 + θ) * M.lam L * ψ ⬝ᵥ ((M.half R L)ᵀ * M.half R L) ^ 1 *ᵥ ψ ≤ ψ ⬝ᵥ ((M.half R L)ᵀ * M.half R L) ^ 2 *ᵥ ψ + θ * M.lam L ^ 2 * ψ ⬝ᵥ ((M.half R L)ᵀ * M.half R L) ^ 0 *ᵥ ψ
  rw [← M.half_mul hR] at h l1
  --> h : ∀ (d : (Fin L → X) → ℝ), M.lam L = ‖d‖ → (∀ (i : Fin L → X), 0 ≤ d i) → (∀ (n : ℕ), ((M.half R L * (M.half R L)ᵀ) ^ (n + 1)).trace = ∑ i, d i ^ (n + 1)) → …
  --> l1 : M.lam L = ‖M.half R L * (M.half R L)ᵀ‖
  generalize M.half R L = A, M.lam L = l at *
  --> A : Matrix (Fin L → X) (Fin L → X) ℝ;  l : ℝ
  --> h : ∀ (d : (Fin L → X) → ℝ), l = ‖d‖ → (∀ (i : Fin L → X), 0 ≤ d i) → (∀ (n : ℕ), ((A * Aᵀ) ^ (n + 1)).trace = ∑ i, d i ^ (n + 1)) → ∃ i, l = d i ∧ ∀ (j : Fin L → X), j ≠ i → d j ≤ θ * l
  --> l1 : l = ‖A * Aᵀ‖
  --> ⊢ ψ ⬝ᵥ (Aᵀ * A) ^ 1 *ᵥ ψ ≤ l * ψ ⬝ᵥ (Aᵀ * A) ^ 0 *ᵥ ψ ∧ (1 + θ) * l * ψ ⬝ᵥ (Aᵀ * A) ^ 1 *ᵥ ψ ≤ ψ ⬝ᵥ (Aᵀ * A) ^ 2 *ᵥ ψ + θ * l ^ 2 * ψ ⬝ᵥ (Aᵀ * A) ^ 0 *ᵥ ψ
  obtain ⟨U, d, -, -, -, h1, h2, h3, h4⟩ := spec (Aᵀ * A) (by simp)
  --> U : Matrix (Fin L → X) (Fin L → X) ℝ;  d : (Fin L → X) → ℝ;  h1 : ‖Aᵀ * A‖ = ‖d‖
  --> h2 : ∀ (n : ℕ), ((Aᵀ * A) ^ n).trace = ∑ i, d i ^ n
  --> h3 : ∀ (n : ℕ) (v w : (Fin L → X) → ℝ), v ⬝ᵥ (Aᵀ * A) ^ n *ᵥ w = ∑ i, d i ^ n * ((Uᵀ *ᵥ v) i * (Uᵀ *ᵥ w) i)
  --> h4 : (Aᵀ * A).PosSemidef → ∀ (i : Fin L → X), 0 ≤ d i
  replace h4 := h4 (psd_mul_tr Aᵀ)
  --> h4 : ∀ (i : Fin L → X), 0 ≤ d i
  rw [norm_mul_tr, ← norm_tr, ← norm_mul_tr, transpose_transpose, h1] at l1
  --> l1 : l = ‖d‖
  have e (n) : ((A * Aᵀ) ^ (n + 1)).trace = ∑ i, d i ^ (n + 1) := by
    rw [← h2, pow_succ, ← mul_assoc, mul_pow_mul, trace_mul_cycle, pow_succ']
  have ⟨i, hi, d2⟩ := h d l1 h4 e
  --> i : Fin L → X;  hi : l = d i;  d2 : ∀ (j : Fin L → X), j ≠ i → d j ≤ θ * l
  have d1 (j) : d j ≤ l := l1 ▸ (le_abs_self _).trans (norm_le_pi_norm d j)
  simp only [h3, mul_sum, ← sum_add_distrib, ← sq, ← mul_assoc, ← add_mul]
  --> ⊢ ∑ x, d x ^ 1 * (Uᵀ *ᵥ ψ) x ^ 2 ≤ ∑ x, l * d x ^ 0 * (Uᵀ *ᵥ ψ) x ^ 2 ∧ ∑ x, (1 + θ) * l * d x ^ 1 * (Uᵀ *ᵥ ψ) x ^ 2 ≤ ∑ x, (d x ^ 2 + θ * l ^ 2 * d x ^ 0) * (Uᵀ *ᵥ ψ) x ^ 2
  constructor <;> gcongr ∑ j, ?_ * _ with j
  --> j : Fin L → X;  a✝ : j ∈ univ  ⊢ d j ^ 1 ≤ l * d j ^ 0
  · simpa using d1 j
  --> j : Fin L → X;  a✝ : j ∈ univ  ⊢ (1 + θ) * l * d j ^ 1 ≤ d j ^ 2 + θ * l ^ 2 * d j ^ 0
  · obtain rfl | hj := eq_or_ne j i
    --> hi : l = d j;  d2 : ∀ (j_1 : Fin L → X), j_1 ≠ j → d j_1 ≤ θ * l
    · rw [hi]; /-> ⊢ (1 + θ) * d j * d j ^ 1 ≤ d j ^ 2 + θ * d j ^ 2 * d j ^ 0 -/ linarith
    --> hj : j ≠ i
    · have := d2 j hj
      --> this : d j ≤ θ * l
      nlinarith [mul_nonneg (sub_nonneg.2 this) (sub_nonneg.2 (d1 j))]

def Trial (α k ε : ℝ) : Prop := ∃ R μ, M.Fac R ∧ 0 < μ ∧ ∀ n, ∃ ψ : (Fin (2 * n) → X) → ℝ,
  M.mom R ψ 0 ≤ μ ^ (2 * n) ∧ α * (k * μ) ^ (2 * n) ≤ M.mom R ψ 1 ∧ M.mom R ψ 2 ≤ (Real.exp ε * k ^ 2 * μ) ^ (2 * n)

abbrev Zone (θ B α ε η r : ℝ) := 1 ≤ r ∧ ε < η ∧ Real.exp η + θ * r ^ 2 < (1 + θ) * α * r ∧ Real.exp η + θ * (B ^ 2 * r) ^ 2 < (1 + θ) * α * (B ^ 2 * r)
theorem temple {B β α k ε r η : ℝ} (h : M.Trial α k ε) (b1 : 1 ≤ B) (b2 : 1 ≤ β) (t0 : 0 < θ) (k1 : 1 ≤ k) (e0 : 0 < ε) (q : Zone θ B α ε η r)
    (s : ∀ K L, M.lam (K + 1 + L) ≤ B * (M.lam K * M.lam L)) (hg : ∀ n, M.Gap (2 * n) θ) (kl : ∀ n, M.κ ^ (2 * n + 1) ≤ β * k * M.lam (2 * n)) :
    (0 < α ∧ α ≤ 1 ∧ ∀ n, α ≤ M.lam (2 * n) / k ^ (2 * n)) ∧ Real.log k ≤ Real.log M.κ ∧ Real.log M.κ ≤ Real.log k + Real.log (β * r) * ε / (η - ε) := by
  obtain ⟨R, μ, hR, m0, h⟩ := h
  --> R : X → X → ℝ;  μ : ℝ;  hR : M.Fac R;  m0 : 0 < μ
  --> h : ∀ (n : ℕ), ∃ ψ, M.mom R ψ 0 ≤ μ ^ (2 * n) ∧ α * (k * μ) ^ (2 * n) ≤ M.mom R ψ 1 ∧ M.mom R ψ 2 ≤ (Real.exp ε * k ^ 2 * μ) ^ (2 * n)
  obtain ⟨r1, e1, q1, q2⟩ := q
  --> r1 : 1 ≤ r;  e1 : ε < η;  q1 : Real.exp η + θ * r ^ 2 < (1 + θ) * α * r
  --> q2 : Real.exp η + θ * (B ^ 2 * r) ^ 2 < (1 + θ) * α * (B ^ 2 * r)
  have l0 : M.lam 0 ≤ 1 := M.lam_le_of_Z (C := 1) one_pos fun m => by
    --> m : ℕ  ⊢ M.Z (2 * m + 1) 0 ≤ 1 * (1 ^ 2) ^ (m + 1)
    have : M.T 0 = 1 := by ext a b; /-> a b : Fin 0 → X  ⊢ M.T 0 a b = 1 a b -/ rw [Subsingleton.elim a (M.er 0), Subsingleton.elim b (M.er 0), T_er, one_apply_eq]
    simp [Z_eq, this]
  have a0 : 0 < α := pos_of_mul_pos_right (pos_of_mul_pos_left (lt_trans (by positivity) q1) (by positivity)) (by positivity)
  have k0 := M.κ_pos
  --> k0 : 0 < M.κ
  have key (n : ℕ) : let x := M.lam (2 * n) / k ^ (2 * n); α ≤ x ∧ (1 + θ) * α * x ≤ Real.exp ε ^ (2 * n) + θ * x ^ 2 := by
    obtain ⟨ψ, a, b, c⟩ := h n
    --> ψ : (Fin (2 * n) → X) → ℝ;  a : M.mom R ψ 0 ≤ μ ^ (2 * n);  b : α * (k * μ) ^ (2 * n) ≤ M.mom R ψ 1
    --> c : M.mom R ψ 2 ≤ (Real.exp ε * k ^ 2 * μ) ^ (2 * n)
    have ⟨x, y⟩ := M.temple0 (hg _) t0 hR ψ
    --> x : M.mom R ψ 1 ≤ M.lam (2 * n) * M.mom R ψ 0
    --> y : (1 + θ) * M.lam (2 * n) * M.mom R ψ 1 ≤ M.mom R ψ 2 + θ * M.lam (2 * n) ^ 2 * M.mom R ψ 0
    have := M.lam_pos (2 * n)
    --> this : 0 < M.lam (2 * n)
    grw [a, ← b] at x; grw [a, ← b, c] at y
    --> x : α * (k * μ) ^ (2 * n) ≤ M.lam (2 * n) * μ ^ (2 * n)
    --> y : (1 + θ) * M.lam (2 * n) * (α * (k * μ) ^ (2 * n)) ≤ (Real.exp ε * k ^ 2 * μ) ^ (2 * n) + θ * M.lam (2 * n) ^ 2 * μ ^ (2 * n)
    constructor <;> refine le_of_mul_le_mul_right ?_ (show 0 < (k ^ 2 * μ) ^ (2 * n) by positivity) <;>
      simp only [mul_pow, pow_right_comm k 2] at x y ⊢ <;> field_simp at x y ⊢ <;> linarith
  refine ⟨⟨a0, (key 0).1.trans (by simpa), (key · |>.1)⟩, ?_, ?_⟩
  --> ⊢ Real.log k ≤ Real.log M.κ
  · refine Real.log_le_log (by linarith) (le_of_pow_le_pow_left₀ two_ne_zero k0.le (le_of_pow_le_mul (C := M.κ / α) (by positivity) 0 fun n => ?_))
    --> n : ℕ  ⊢ (k ^ 2) ^ (n + 0) ≤ M.κ / α * (M.κ ^ 2) ^ (n + 0)
    have := (key n).1
    --> this : α ≤ M.lam (2 * n) / k ^ (2 * n)
    grw [M.lam_le, pow_succ] at this
    --> this : α ≤ M.κ ^ (2 * n) * M.κ / k ^ (2 * n)
    simp only [add_zero, ← pow_mul]; field_simp at this ⊢; /-> this : α * k ^ (2 * n) ≤ M.κ ^ (2 * n) * M.κ  ⊢ α * k ^ (2 * n) ≤ M.κ ^ (2 * n) * M.κ -/ linarith
  --> ⊢ Real.log M.κ ≤ Real.log k + Real.log (β * r) * ε / (η - ε)
  have ind (n : ℕ) (h : 2 * n * ε ≤ η) : M.lam (2 * n) ≤ r * k ^ (2 * n) := by
    induction n with
    --> h : 2 * ↑0 * ε ≤ η  ⊢ M.lam (2 * 0) ≤ r * k ^ (2 * 0)
    | zero => simpa using l0.trans r1
    | succ n ih =>
      --> ih : 2 * ↑n * ε ≤ η → M.lam (2 * n) ≤ r * k ^ (2 * n);  h : 2 * ↑(n + 1) * ε ≤ η
      --> ⊢ M.lam (2 * (n + 1)) ≤ r * k ^ (2 * (n + 1))
      have h1 : M.lam (2 * (n + 1)) ≤ B ^ 2 * r * k ^ (2 * (n + 1)) := by
        have s (L) : M.lam (L + 1) ≤ B * M.lam L := (s L 0).trans (by have := M.lam_pos L; /-> L : ℕ;  this : 0 < M.lam L  ⊢ B * (M.lam L * M.lam 0) ≤ B * M.lam L -/ grw [l0, mul_one])
        refine (s (2 * n + 1)).trans ?_
        --> ⊢ B * M.lam (2 * n + 1) ≤ B ^ 2 * r * k ^ (2 * (n + 1))
        grw [s, ih (by push_cast at h; linarith), pow_le_pow_right₀ k1 (show 2 * n ≤ 2 * (n + 1) by omega)]; /-> ⊢ B * (B * (r * k ^ (2 * (n + 1)))) ≤ B ^ 2 * r * k ^ (2 * (n + 1)) -/ linarith
      have h2 := (key (n + 1)).2
      --> h2 : (1 + θ) * α * (M.lam (2 * (n + 1)) / k ^ (2 * (n + 1))) ≤ Real.exp ε ^ (2 * (n + 1)) + θ * (M.lam (2 * (n + 1)) / k ^ (2 * (n + 1))) ^ 2
      rw [← div_le_iff₀ (by positivity)] at h1 ⊢
      --> h1 : M.lam (2 * (n + 1)) / k ^ (2 * (n + 1)) ≤ B ^ 2 * r
      --> ⊢ M.lam (2 * (n + 1)) / k ^ (2 * (n + 1)) ≤ r
      generalize M.lam _ / _ = x at h1 h2
      --> x : ℝ;  h1 : x ≤ B ^ 2 * r;  h2 : (1 + θ) * α * x ≤ Real.exp ε ^ (2 * (n + 1)) + θ * x ^ 2  ⊢ x ≤ r
      grw [← Real.exp_nat_mul, Nat.cast_mul, Nat.cast_two, h] at h2
      --> h2 : (1 + θ) * α * x ≤ Real.exp η + θ * x ^ 2
      by_contra! h3
      --> h3 : r < x  ⊢ False
      generalize B ^ 2 * r = t at *
      --> t : ℝ;  q2 : Real.exp η + θ * t ^ 2 < (1 + θ) * α * t;  h1 : x ≤ t
      clear * - h1 h2 h3 q1 q2 t0
      obtain h | h := le_total (θ * (x + r)) ((1 + θ) * α)
      --> h : θ * (x + r) ≤ (1 + θ) * α
      · nlinarith
      --> h : (1 + θ) * α ≤ θ * (x + r)
      · have : (1 + θ) * α ≤ θ * (x + t) := by nlinarith
        nlinarith
  obtain ⟨n, n1, n2⟩ : ∃ n : ℕ, n ≤ η / (2 * ε) ∧ η / (2 * ε) < n + 1 := ⟨_, Nat.floor_le (div_nonneg (by linarith) (by linarith)), Nat.lt_floor_add_one _⟩
  field_simp at n1 n2
  --> n1 : ↑n * 2 * ε ≤ η;  n2 : η < 2 * ε * (↑n + 1)
  have h1 := kl n
  --> h1 : M.κ ^ (2 * n + 1) ≤ β * k * M.lam (2 * n)
  grw [ind n (by linarith), mul_mul_mul_comm, ← pow_succ'] at h1
  --> h1 : M.κ ^ (2 * n + 1) ≤ β * r * k ^ (2 * n + 1)
  have h2 := Real.log_le_log (by positivity) h1
  --> h2 : Real.log (M.κ ^ (2 * n + 1)) ≤ Real.log (β * r * k ^ (2 * n + 1))
  rw [Real.log_mul (by positivity) (by positivity), Real.log_pow, Real.log_pow] at h2
  --> h2 : ↑(2 * n + 1) * Real.log M.κ ≤ Real.log (β * r) + ↑(2 * n + 1) * Real.log k
  have := Real.log_nonneg (one_le_mul_of_one_le_of_one_le b2 r1)
  --> this : 0 ≤ Real.log (β * r)
  rw [← sub_le_iff_le_add', le_div_iff₀ (by linarith)]
  --> ⊢ (Real.log M.κ - Real.log k) * (η - ε) ≤ Real.log (β * r) * ε
  push_cast at h2; clear * - h2 this n2 e0 e1
  --> h2 : (2 * ↑n + 1) * Real.log M.κ ≤ Real.log (β * r) + (2 * ↑n + 1) * Real.log k
  obtain h | h := le_total (Real.log M.κ) (Real.log k) <;> nlinarith

theorem temple2 {B α k ε r η r' η' θ' : ℝ} (h : M.Trial α k ε) (b1 : 1 ≤ B) (t0 : 0 < θ) (t1 : θ ≤ 0.525) (t2 : 0 < θ') (k1 : 1 ≤ k) (e0 : 0 < ε)
    (q : Zone θ B α ε η r) (q' : Zone θ' B α ε η' r') (e : Real.log (B * r) * ε / (η - ε) ≤ 1e-6)
    (hB : ∀ N L, ∀ p ∈ rect N L, 1 ≤ B * M.Pr N L (· p = M.e)) (hZ : ∀ L n, 0.75 ^ L * M.Z (n + 1 + n) L ≤ M.Z n L ^ 2) (hg : ∀ L, M.κ ^ (L + 1) ≤ B * M.lam L → M.Gap L θ) :
    Real.log k ≤ Real.log M.κ ∧ ((∀ L, M.κ ^ (L + 1) ≤ 1.0001 / α * k * M.lam L → M.Gap L θ') → Real.log M.κ ≤ Real.log k + Real.log (1.0001 / α * r') * ε / (η' - ε)) := by
  have ⟨R, _, hR, _⟩ := h
  --> R : X → X → ℝ;  hR : M.Fac R
  --> right✝ : 0 < w✝ ∧ ∀ (n : ℕ), ∃ ψ, M.mom R ψ 0 ≤ w✝ ^ (2 * n) ∧ α * (k * w✝) ^ (2 * n) ≤ M.mom R ψ 1 ∧ M.mom R ψ 2 ≤ (Real.exp ε * k ^ 2 * w✝) ^ (2 * n)
  have s := M.split hR (by linarith) hB
  --> s : ∀ (K L : ℕ), M.lam (K + 1 + L) ≤ B * (M.lam K * M.lam L)
  have kl := M.κ_le_lam (B := B) (by linarith) fun L => by rw [sq, two_mul, add_right_comm]; /-> L : ℕ  ⊢ M.lam (L + 1 + L) ≤ B * (M.lam L * M.lam L) -/ apply s
  --> kl : ∀ (L : ℕ), M.κ ^ (L + 1) ≤ B * M.lam L
  have k0 := M.κ_pos
  --> k0 : 0 < M.κ
  have ⟨⟨a0, a1, a⟩, u, v⟩ := M.temple h b1 b1 t0 k1 e0 q s (fun _ => hg _ (kl _)) fun n => by have := M.lam_pos (2 * n); /-> n : ℕ;  this : 0 < M.lam (2 * n)  ⊢ M.κ ^ (2 * n + 1) ≤ B * k * M.lam (2 * n) -/ grw [kl, ← k1, mul_one]
  --> a0 : 0 < α;  a1 : α ≤ 1;  a : ∀ (n : ℕ), α ≤ M.lam (2 * n) / k ^ (2 * n)
  --> u : Real.log k ≤ Real.log M.κ;  v : Real.log M.κ ≤ Real.log k + Real.log (B * r) * ε / (η - ε)
  suffices x : ∀ n, M.κ ^ (2 * n + 1) ≤ 1.0001 / α * k * M.lam (2 * n) from
    ⟨u, fun g => (M.temple h b1 ((one_le_div a0).2 (by linarith only [a1])) t2 k1 e0 q' s (fun _ => g _ (x _)) x).2.2⟩
  --> ⊢ ∀ (n : ℕ), M.κ ^ (2 * n + 1) ≤ 1.0001 / α * k * M.lam (2 * n)
  intro n; have := M.lam_pos (2 * n); have := M.lam_pos (2 * 22)
  --> n : ℕ;  this✝ : 0 < M.lam (2 * n);  this : 0 < M.lam (2 * 22)
  have x := Real.log_le_log a0 (a n); have y := Real.log_le_log a0 (a 22)
  --> x : Real.log α ≤ Real.log (M.lam (2 * n) / k ^ (2 * n))
  --> y : Real.log α ≤ Real.log (M.lam (2 * 22) / k ^ (2 * 22))
  have z : 9e-5 ≤ Real.log 1.0001 := le_trans (by norm_num) (Real.one_sub_inv_le_log_of_pos (by norm_num))
  grw [e] at v; rw [← Real.log_le_log_iff (by positivity) (by positivity)]
  --> v : Real.log M.κ ≤ Real.log k + 1e-6
  --> ⊢ Real.log (M.κ ^ (2 * n + 1)) ≤ Real.log (1.0001 / α * k * M.lam (2 * n))
  simp (disch := positivity) only [Real.log_mul, Real.log_pow, Real.log_div] at x y ⊢
  --> x : Real.log α ≤ Real.log (M.lam (2 * n)) - ↑(2 * n) * Real.log k
  --> y : Real.log α ≤ Real.log (M.lam (2 * 22)) - ↑(2 * 22) * Real.log k
  --> ⊢ ↑(2 * n + 1) * Real.log M.κ ≤ Real.log 1.0001 - Real.log α + Real.log k + Real.log (M.lam (2 * n))
  obtain l | l := le_total (2 * n) 44
  --> l : 2 * n ≤ 44
  · rify at l x ⊢; /-> l : 2 * ↑n ≤ 44;  x : Real.log α ≤ Real.log (M.lam (2 * n)) - 2 * ↑n * Real.log k  ⊢ (2 * ↑n + 1) * Real.log M.κ ≤ Real.log 1.0001 - Real.log α + Real.log k + Real.log (M.lam (2 * n)) -/ nlinarith only [x, z, u, v, l]
  --> l : 44 ≤ 2 * n
  have := M.settled (B := Real.log M.κ - Real.log B) (fun _ => hg _ (kl _)) t0 t1 hR hZ (fun L => by
    --> L : ℕ  ⊢ Real.log M.κ - Real.log B ≤ Real.log (M.lam L) - ↑L * Real.log M.κ
    have := Real.log_le_log (by positivity) (kl L)
    --> this : Real.log (M.κ ^ (L + 1)) ≤ Real.log (B * M.lam L)
    rw [Real.log_mul (by positivity) (M.lam_pos L).ne', Real.log_pow, Nat.cast_succ] at this; linarith only [this]) l
  --> this : Real.log (M.lam 44) - 44 * Real.log M.κ - 2e-5 ≤ Real.log (M.lam (2 * n)) - ↑(2 * n) * Real.log M.κ
  push_cast at this y ⊢; /-> y : Real.log α ≤ Real.log (M.lam 44) - 44 * Real.log k;  this : Real.log (M.lam 44) - 44 * Real.log M.κ - 2e-5 ≤ Real.log (M.lam (2 * n)) - 2 * ↑n * Real.log M.κ  ⊢ (2 * ↑n + 1) * Real.log M.κ ≤ Real.log 1.0001 - Real.log α + Real.log k + Real.log (M.lam (2 * n)) -/ linarith only [this, y, z, v]
end Model

theorem rings {H δ l a b e f} (hδ : Rare H δ) (hl : 0 ≤ l) (h2 : 2 ≤ H) (ha : a ≤ Real.log (rm H true H).κ ∧ Real.log (rm H true H).κ ≤ a + e)
    (hb : b ≤ Real.log (rm H false H).κ ∧ Real.log (rm H false H).κ ≤ b + f) :
    |value - (6 / 5 - (a - b + (e - f) / 2))| ≤ (e + f) / 2 + 4 * (Real.exp (-l) + (l + 7.2) * δ) := by
  refine cube ((Filter.eventually_ge_atTop H).mono fun n hn => ?_)
  --> n : ℕ;  hn : H ≤ n
  --> ⊢ |DD n - (a - b + (e - f) / 2)| ≤ (e + f) / 2 + 4 * (Real.exp (-l) + (l + 7.2) * δ)
  obtain ⟨K, hK⟩ : ∃ K, 2 * (n + 1) = K + H := Nat.exists_eq_add_of_le' (by omega)
  have h (J) := abs_le.1 (splice hδ hl h2 (Nat.lt_succ_of_le hn) hK J)
  --> h : ∀ (J : Bool), -(2 * (Real.exp (-l) + (l + 7.2) * δ)) ≤ Real.log (rm (K + H) J n.succ).κ - (Real.log (rm K false n.succ).κ + Real.log (rm H J H).κ) ∧ Real.log (rm (K + H) J n.succ).κ - (Real.log (rm K false n.succ).κ + Real.log (rm H J H).κ) ≤ 2 * (Real.exp (-l) + (l + 7.2) * δ)
  rw [← hK] at h
  --> h : ∀ (J : Bool), … ≤ Real.log (rm (2 * (n + 1)) J n.succ).κ - … ∧ Real.log (rm (2 * (n + 1)) J n.succ).κ - … ≤ 2 * (Real.exp (-l) + (l + 7.2) * δ)
  exact abs_le.2 (by unfold DD line; /-> ⊢ -((e + f) / 2 + 4 * (Real.exp (-l) + (l + 7.2) * δ)) ≤ Real.log (rm (2 * (n + 1)) true (n + 1)).κ - Real.log (rm (2 * (n + 1)) false (n + 1)).κ - (a - b + (e - f) / 2) ∧ Real.log (rm (2 * (n + 1)) true (n + 1)).κ - Real.log (rm (2 * (n + 1)) false (n + 1)).κ - (a - b + (e - f) / 2) ≤ … -/ constructor <;> linarith [h true, h false])

end Ising
end
end

section -- T.Mps


noncomputable section
namespace Ising
open Finset Matrix
open scoped Matrix.Norms.Frobenius

variable {X S K : Type} [Fintype X] [DecidableEq X] [Fintype S] [DecidableEq S] [Fintype K] [DecidableEq K]
variable (S) in
def cm (r : X → ℝ) : Matrix S (X × S) ℝ := of fun a p => if p.2 = a then r p.1 else 0
lemma cm_mul (r) (M : Matrix (X × S) K ℝ) (a k) : (cm (X := X) S r * M) a k = ∑ A, r A * M (A, a) k := by
  simp [cm, mul_apply, Fintype.sum_prod_type]
@[simp] lemma cm_cm (r t : X → ℝ) : cm S r * (cm S t)ᵀ = (r ⬝ᵥ t) • 1 := by
  ext; rw [cm_mul]; /-> i✝ j✝ : S  ⊢ ∑ A, r A * (cm S t)ᵀ (A, i✝) j✝ = ((r ⬝ᵥ t) • 1) i✝ j✝ -/ simp [cm, one_apply, dotProduct]
@[simp] lemma cm_cm' (r t : X → ℝ) (M : Matrix S K ℝ) : cm S r * ((cm S t)ᵀ * M) = (r ⬝ᵥ t) • M := by simp [← Matrix.mul_assoc]
lemma cm_sum (r : X → ℝ) : cm S r = ∑ A, r A • cm S (Pi.single A 1) := by
  ext; /-> i✝ : S;  j✝ : X × S  ⊢ cm S r i✝ j✝ = (∑ A, r A • cm S (Pi.single A 1)) i✝ j✝ -/ simp [cm, Matrix.sum_apply, Pi.single_apply]
lemma nsq_cm (M : Matrix (X × S) K ℝ) : ‖M‖ ^ 2 = ∑ A : X, ‖cm S (Pi.single A 1) * M‖ ^ 2 := by
  simp [nsq, cm_mul, Pi.single_apply, Fintype.sum_prod_type]
def lft (R : X → X → ℝ) (g : X → Matrix S S ℝ) (t : X) := (cm S (R t))ᵀ * g t * cm S (R t)
def lnk (R : X → X → ℝ) (t e : X) {L} (τ : Fin L → X) : ℝ := ∏ i, R (Fin.cons (α := fun _ => X) t τ i) ⬝ᵥ R (Fin.snoc (α := fun _ => X) τ e i)
lemma amp_lft (R g t e x y) {L} (τ : Fin L → X) : amp (lft R g) (x ᵥ* cm S (R t)) (y ᵥ* cm S (R e)) τ = lnk R t e τ * amp g x y τ := by
  rw [← mulVec_transpose _ y]
  --> ⊢ amp (lft R g) (x ᵥ* cm S (R t)) ((cm S (R e))ᵀ *ᵥ y) τ = lnk R t e τ * amp g x y τ
  induction τ using Fin.consInduction generalizing t x with
  --> ⊢ amp (lft R g) (x ᵥ* cm S (R t)) ((cm S (R e))ᵀ *ᵥ y) Fin.elim0 = lnk R t e Fin.elim0 * amp g x y Fin.elim0
  | elim0 => simp [amp, lnk, dotProduct_mulVec, vecMul_smul, Fin.snoc]
  | cons u τ ih =>
    --> u : X;  τ : Fin n✝ → X
    --> ih : ∀ (t : X) (x : S → ℝ), amp (lft R g) (x ᵥ* cm S (R t)) ((cm S (R e))ᵀ *ᵥ y) τ = lnk R t e τ * amp g x y τ
    --> ⊢ amp (lft R g) (x ᵥ* cm S (R t)) ((cm S (R e))ᵀ *ᵥ y) (Fin.cons u τ) = lnk R t e (Fin.cons u τ) * amp g x y (Fin.cons u τ)
    rw [lnk, Fin.prod_univ_succ, ← Fin.cons_snoc_eq_snoc_cons]
    --> ⊢ … = (R (Fin.cons t (Fin.cons u τ) 0) ⬝ᵥ R (Fin.cons u (Fin.snoc τ e) 0) * ∏ i, R (Fin.cons t (Fin.cons u τ) i.succ) ⬝ᵥ R (Fin.cons u (Fin.snoc τ e) i.succ)) * amp g x y (Fin.cons u τ)
    have := ih u (x ᵥ* g u)
    --> this : amp (lft R g) (x ᵥ* g u ᵥ* cm S (R u)) ((cm S (R e))ᵀ *ᵥ y) τ = lnk R u e τ * amp g (x ᵥ* g u) y τ
    simp [amp, lnk, dotProduct_mulVec, lft, Matrix.mul_assoc, vecMul_smul] at this ⊢
    --> this : x ᵥ* (g u * (cm S (R u) * ((List.ofFn fun i => (cm S (R (τ i)))ᵀ * (g (τ i) * cm S (R (τ i)))).prod * (cm S (R e))ᵀ))) ⬝ᵥ y = (∏ i, R (Fin.cons u τ i) ⬝ᵥ R (Fin.snoc τ e i)) * x ᵥ* (g u * (List.ofFn fun i => g (τ i)).prod) ⬝ᵥ y
    --> ⊢ R t ⬝ᵥ R u * x ᵥ* (g u * (cm S (R u) * ((List.ofFn fun i => (cm S (R (τ i)))ᵀ * (g (τ i) * cm S (R (τ i)))).prod * (cm S (R e))ᵀ))) ⬝ᵥ y = (R t ⬝ᵥ R u * ∏ x, R (Fin.cons u τ x) ⬝ᵥ R (Fin.snoc τ e x)) * x ᵥ* (g u * (List.ofFn fun i => g (τ i)).prod) ⬝ᵥ y
    rw [this, mul_assoc]
lemma amp_sum (R : X → X → ℝ) (G : X → Matrix S S ℝ) (x y) {L} (a : Fin L → X) :
    ∑ s : Fin L → X, (∏ i, R (a i) (s i)) * amp G x y s = amp (fun t => ∑ A, R t A • G A) x y a := by
  simp only [amp, ← MultilinearMap.mkPiAlgebraFin_apply (R := ℝ), MultilinearMap.map_sum, MultilinearMap.map_smul_univ, sum_mulVec, dotProduct_sum,
    smul_mulVec, dotProduct_smul, smul_eq_mul]

namespace Model
variable (M : Model X) {R : X → X → ℝ} {w : X → ℝ} {k : ℝ} {L : ℕ} (hR : M.Fac R) (ho : ∀ x, M.ok x) (hk : ∀ x, Real.exp (-M.V x) = k * w x)
include hR ho hk
lemma hw_lnk (a : Fin L → X) : M.hw a * M.hw a = k ^ L * (∏ i, w (a i)) * lnk R M.e M.e a := by
  have e := sum_ends (L := L) (fun i => M.V (pad M.e M.e a i)) (by simp [pad_lo]) (by simp [pad_hi])
  --> e : ∑ i ∈ range (L + 1), (M.V (pad M.e M.e a (↑i - 1)) + M.V (pad M.e M.e a ↑i)) / 2 = ∑ i, M.V (pad M.e M.e a ↑↑i)
  have c (i) : Fin.cons (α := fun _ => X) M.e a i = pad M.e M.e a (i - 1) := by cases i using Fin.cases <;> simp [pad_lo]
  have s (i) : Fin.snoc (α := fun _ => X) a M.e i = pad M.e M.e a i := by cases i using Fin.lastCases <;> simp [pad_hi]
  rw [← Fin.prod_const, ← prod_mul_distrib]
  --> ⊢ M.hw a * M.hw a = (∏ x, k * w (a x)) * lnk R M.e M.e a
  simp only [hw, hb, ho, ind_true, one_mul, ← hk, lnk, dotProduct, hR _ _, c, s, ← Real.exp_sum, ← Real.exp_add, sum_range, sum_neg_distrib,
    sum_add_distrib, ← sum_div, pad_fin] at e ⊢
  --> e : (∑ i, M.V (pad M.e M.e a (↑↑i - 1)) + ∑ i, M.V (pad M.e M.e a ↑↑i)) / 2 = ∑ x, M.V (a x)
  --> ⊢ Real.exp (-((∑ i, M.V (pad M.e M.e a (↑↑i - 1)) + ∑ i, M.V (pad M.e M.e a ↑↑i)) / 4 + (∑ i, M.U (pad M.e M.e a (↑↑i - 1)) (pad M.e M.e a ↑↑i)) / 2) + -((∑ i, M.V (pad M.e M.e a (↑↑i - 1)) + ∑ i, M.V (pad M.e M.e a ↑↑i)) / 4 + (∑ i, M.U (pad M.e M.e a (↑↑i - 1)) (pad M.e M.e a ↑↑i)) / 2)) = Real.exp (-∑ x, M.V (a x) + -∑ i, M.U (pad M.e M.e a (↑↑i - 1)) (pad M.e M.e a ↑↑i))
  congr 1; /-> ⊢ … + … = -∑ x, M.V (a x) + … -/ linarith

lemma mom_mps {G g : X → Matrix S S ℝ} (hg : ∀ t, ∑ A, R t A • G A = g t) (l L) : let m := M.mom (L := L) R (amp G l l); let z := l ᵥ* cm S (R M.e)
    (∀ n, 0 ≤ m n) ∧ m 0 = mo 1 G G l l L ∧ m 1 = k ^ L * mo w (lft R g) g z l L ∧
    m 2 = (k ^ L) ^ 2 * mo (fun p : X × X => w p.1 * w p.2 * R p.1 ⬝ᵥ R p.2) (lft R g ·.1) (lft R g ·.2) z z L := by
  have e : M.half R L *ᵥ amp G l l = fun a => M.hw a * amp g l l a := by ext; /-> x✝ : Fin L → X  ⊢ (M.half R L *ᵥ amp G l l) x✝ = M.hw x✝ * amp g l l x✝ -/ simp [half, mulVec, dotProduct, mul_assoc, ← mul_sum, amp_sum, hg]
  have h := M.hw_lnk (L := L) hR ho hk
  --> h : ∀ (a : Fin L → X), M.hw a * M.hw a = (k ^ L * ∏ i, w (a i)) * lnk R M.e M.e a
  refine ⟨fun n => ((psd_mul_tr (M.half R L)ᵀ).pow n).dotProduct_mulVec_nonneg _, by simp [mom, mo, dotProduct], ?_, ?_⟩ <;>
    simp only [mom, pow_one, sq, ← mulVec_mulVec] <;> rw [dotProduct_mulVec, vecMul_transpose, e, mo, mul_sum]
  --> ⊢ ((fun a => M.hw a * amp g l l a) ⬝ᵥ fun a => M.hw a * amp g l l a) = ∑ i, k ^ L * ((∏ i_1, w (i i_1)) * (amp (lft R g) (l ᵥ* cm S (R M.e)) (l ᵥ* cm S (R M.e)) i * amp g l l i))
  · refine sum_congr rfl fun a _ => ?_
    --> a : Fin L → X;  x✝ : a ∈ univ
    --> ⊢ (fun a => M.hw a * amp g l l a) a * (fun a => M.hw a * amp g l l a) a = k ^ L * ((∏ i, w (a i)) * (amp (lft R g) (l ᵥ* cm S (R M.e)) (l ᵥ* cm S (R M.e)) a * amp g l l a))
    rw [amp_lft]; /-> ⊢ … = k ^ L * ((∏ i, w (a i)) * (lnk R M.e M.e a * amp g l l a * amp g l l a)) -/ linear_combination amp g l l a ^ 2 * h a
  --> ⊢ ((fun a => M.hw a * amp g l l a) ⬝ᵥ M.half R L *ᵥ (M.half R L)ᵀ *ᵥ fun a => M.hw a * amp g l l a) = ∑ i, k ^ L * k ^ L * ((∏ i_1, w (i i_1).1 * w (i i_1).2 * R (i i_1).1 ⬝ᵥ R (i i_1).2) * (amp (fun x => lft R g x.1) (l ᵥ* cm S (R M.e)) (l ᵥ* cm S (R M.e)) i * amp (fun x => lft R g x.2) (l ᵥ* cm S (R M.e)) (l ᵥ* cm S (R M.e)) i))
  rw [mulVec_mulVec, ← (Equiv.arrowProdEquivProdArrow _ _ _).symm.sum_comp, Fintype.sum_prod_type]
  refine sum_congr rfl fun a _ => (mul_sum ..).trans (sum_congr rfl fun b _ => ?_)
  --> a : Fin L → X;  x✝¹ : a ∈ univ;  b : Fin L → X;  x✝ : b ∈ univ  ⊢ (long)
  change _ = _ * (_ * (amp (lft R g) _ _ a * amp (lft R g) _ _ b))
  simp [amp_lft, mul_apply, half, mul_mul_mul_comm (M.hw a), ← mul_sum, prod_mul_distrib, dotProduct, Fintype.prod_sum]
  --> ⊢ M.hw a * amp g l l a * ((M.hw a * M.hw b * ∑ i, (∏ i_1, R (a i_1) (i i_1)) * ∏ i_1, R (b i_1) (i i_1)) * (M.hw b * amp g l l b)) = k ^ L * k ^ L * ((((∏ x, w (a x)) * ∏ x, w (b x)) * ∑ x, (∏ x_1, R (a x_1) (x x_1)) * ∏ x_1, R (b x_1) (x x_1)) * (lnk R M.e M.e a * amp g l l a * (lnk R M.e M.e b * amp g l l b)))
  linear_combination amp g l l a * amp g l l b * (∑ s : Fin L → X, (∏ i, R (a i) (s i)) * ∏ i, R (b i) (s i)) * congr($(h a) * $(h b))
end Model

lemma ratio {Z0 Z1 Z2 Y1 Y2 N0 N2 r0 r1 e0 e2 : ℝ} (z0 : 1 ≤ Z0) (z1 : |Z1 - Z0| ≤ Z0 * 1e-7 ∧ (Z1 - Z0) ^ 2 ≤ Z0 * r0 ^ 2)
    (y1 : |Y1 - Z1| ≤ Z1 * 2e-7 ∧ (Y1 - Z1) ^ 2 ≤ Z1 * r1 ^ 2) (z2 : Z1 ^ 2 ≤ Z0 * Z2) (y2 : Y2 ≤ 2 * Y1 - Z1 + r1 ^ 2) (n0 : 0 < N0) (n2 : 0 < N2)
    (a : Z1 ≤ N0 * Z0) (b : N0 * Z0 ≤ Z1 + 1.001 * e0) (c : N2 * Z2 ≤ Y2 + 1.001 * e2) (p0 : 0 ≤ e0) (p2 : 0 ≤ e2) (s : e0 ≤ 1e-4) :
    ∃ k, 0 < k ∧ k * N0 * Z1 = Y1 ∧ N2 ≤ Real.exp (1.005 * (e0 + r1 ^ 2 + e2)) * k ^ 2 * N0 ∧ ∀ ζ, 0 ≤ ζ →
      (Y1 + Z0 - 2 * Z1 ≤ ζ → Real.log k ≤ 1.005 * ζ) ∧ (-(Y1 + Z0 - 2 * Z1) ≤ ζ → -Real.log k ≤ 1.005 * (ζ + e0 + r1 ^ 2 + r0 ^ 2)) := by
  rw [abs_le] at z1 y1
  --> z1 : (-(Z0 * 1e-7) ≤ Z1 - Z0 ∧ Z1 - Z0 ≤ Z0 * 1e-7) ∧ (Z1 - Z0) ^ 2 ≤ Z0 * r0 ^ 2
  --> y1 : (-(Z1 * 2e-7) ≤ Y1 - Z1 ∧ Y1 - Z1 ≤ Z1 * 2e-7) ∧ (Y1 - Z1) ^ 2 ≤ Z1 * r1 ^ 2
  have z : 0 < Z1 := by linarith
  have y : 0.999 * Z1 ≤ Y1 := by linarith
  have y0 : 0 < Y1 := by linarith
  refine ⟨Y1 / Z1 / N0, by positivity, by field_simp, ?_, fun ζ h => ⟨fun k => ?_, fun k => ?_⟩⟩
  --> ⊢ N2 ≤ Real.exp (1.005 * (e0 + r1 ^ 2 + e2)) * (Y1 / Z1 / N0) ^ 2 * N0
  · grw [← Real.add_one_le_exp]; field_simp
    --> ⊢ N2 * Z1 ^ 2 * N0 ≤ (1.005 * (e0 + r1 ^ 2 + e2) + 1) * Y1 ^ 2
    have u : 0.997 * Z1 ≤ Y1 ^ 2 := by grw [← y]; /-> ⊢ 0.997 * Z1 ≤ (0.999 * Z1) ^ 2 -/ linarith [mul_le_mul_of_nonneg_left (show 0.999 ≤ Z1 by linarith) z.le]
    grw [z2, show N2 * (Z0 * Z2) * N0 = N2 * Z2 * (N0 * Z0) by ring, c, y2, b]
    swap; /-> ⊢ 0 ≤ 2 * Y1 - Z1 + r1 ^ 2 + 1.001 * e2 -/ linarith [sq_nonneg r1]
    --> ⊢ (2 * Y1 - Z1 + r1 ^ 2 + 1.001 * e2) * (Z1 + 1.001 * e0) ≤ (1.005 * (e0 + r1 ^ 2 + e2) + 1) * Y1 ^ 2
    linarith [sq_nonneg (Y1 - Z1), mul_nonneg p0 (show 0 ≤ 1.005 * Y1 ^ 2 - 1.001 * (2 * Y1 - Z1) by linarith),
      mul_nonneg p2 (show 0 ≤ 1.005 * Y1 ^ 2 - 1.001 * (Z1 + 1.001 * e0) by linarith), mul_nonneg (sq_nonneg r1) (show 0 ≤ 1.005 * Y1 ^ 2 - (Z1 + 1.001 * e0) by linarith)]
  --> ζ : ℝ;  h : 0 ≤ ζ;  k : Y1 + Z0 - 2 * Z1 ≤ ζ  ⊢ Real.log (Y1 / Z1 / N0) ≤ 1.005 * ζ
  · rw [Real.log_div (by positivity) n0.ne']
    --> ⊢ Real.log (Y1 / Z1) - Real.log N0 ≤ 1.005 * ζ
    grw [Real.log_le_sub_one_of_pos (div_pos y0 z), ← Real.one_sub_inv_le_log_of_pos n0, show N0⁻¹ ≤ Z0 / Z1 by field_simp; /-> ⊢ Z1 ≤ N0 * Z0 -/ linarith]
    --> ⊢ Y1 / Z1 - 1 - (1 - Z0 / Z1) ≤ 1.005 * ζ
    field_simp; /-> ⊢ Y1 - Z1 - (Z1 - Z0) ≤ Z1 * 1.005 * ζ -/ linarith [mul_le_mul_of_nonneg_left (show 0.999 ≤ Z1 by linarith) h]
  --> ζ : ℝ;  h : 0 ≤ ζ;  k : -(Y1 + Z0 - 2 * Z1) ≤ ζ
  --> ⊢ -Real.log (Y1 / Z1 / N0) ≤ 1.005 * (ζ + e0 + r1 ^ 2 + r0 ^ 2)
  · rw [← Real.log_inv, inv_div, div_eq_mul_inv, inv_div, Real.log_mul n0.ne' (by positivity)]
    --> ⊢ Real.log N0 + Real.log (Z1 / Y1) ≤ 1.005 * (ζ + e0 + r1 ^ 2 + r0 ^ 2)
    grw [Real.log_le_sub_one_of_pos (div_pos z y0), Real.log_le_sub_one_of_pos n0]
    --> ⊢ N0 - 1 + (Z1 / Y1 - 1) ≤ 1.005 * (ζ + e0 + r1 ^ 2 + r0 ^ 2)
    have u : Z1 * (Z1 / Y1 - 1) ≤ Z1 - Y1 + 1.003 * r1 ^ 2 := by
      field_simp; /-> ⊢ Z1 * (Z1 - Y1) ≤ Y1 * (Z1 - Y1 + 1.003 * r1 ^ 2) -/ linarith [mul_le_mul_of_nonneg_left (show Z1 ≤ 1.003 * Y1 by linarith) (sq_nonneg r1)]
    have v : Z1 * (N0 - 1) ≤ Z1 - Z0 + r0 ^ 2 + 1.003 * e0 := le_of_mul_le_mul_left (a := Z0) (by
      --> ⊢ Z0 * (Z1 * (N0 - 1)) ≤ Z0 * (Z1 - Z0 + r0 ^ 2 + 1.003 * e0)
      linarith [mul_le_mul_of_nonneg_left b z.le, mul_le_mul_of_nonneg_left (show 1.001 * Z1 ≤ 1.003 * Z0 by linarith) p0]) (by linarith)
    refine le_of_mul_le_mul_left ?_ z
    --> ⊢ Z1 * (N0 - 1 + (Z1 / Y1 - 1)) ≤ Z1 * (1.005 * (ζ + e0 + r1 ^ 2 + r0 ^ 2))
    linarith [sq_nonneg r0, sq_nonneg r1, mul_le_mul_of_nonneg_left (show 0.999 ≤ Z1 by linarith) (show 0 ≤ ζ + e0 + r1 ^ 2 + r0 ^ 2 by positivity)]

lemma close {M N : Matrix S K ℝ} {r c : ℝ} (h : ‖N - M‖ ≤ r) (c0 : 0 ≤ c) (s : r ^ 2 ≤ fr M M * c ^ 2) :
    (|fr M N - fr M M| ≤ fr M M * c ∧ (fr M N - fr M M) ^ 2 ≤ fr M M * r ^ 2) ∧ fr M N ^ 2 ≤ fr M M * fr N N ∧ fr N N ≤ 2 * fr M N - fr M M + r ^ 2 := by
  rw [fr_self, ← mul_pow] at s
  --> s : r ^ 2 ≤ (‖M‖ * c) ^ 2
  refine ⟨⟨?_, ?_⟩, ?_, ?_⟩
  --> ⊢ |fr M N - fr M M| ≤ fr M M * c
  · grw [fr_le, h, le_of_sq_le_sq s (by positivity), fr_self]; /-> ⊢ ‖M‖ * (‖M‖ * c) ≤ ‖M‖ ^ 2 * c -/ linarith
  --> ⊢ (fr M N - fr M M) ^ 2 ≤ fr M M * r ^ 2
  · grw [← sq_abs, fr_le, h, fr_self, mul_pow]
  --> ⊢ fr M N ^ 2 ≤ fr M M * fr N N
  · simp only [fr_eq, ← sq, ← Fintype.sum_prod_type']; /-> ⊢ (∑ x, M x.1 x.2 * N x.1 x.2) ^ 2 ≤ (∑ x, M x.1 x.2 ^ 2) * ∑ x, N x.1 x.2 ^ 2 -/ exact sum_mul_sq_le_sq_mul_sq ..
  --> ⊢ fr N N ≤ 2 * fr M N - fr M M + r ^ 2
  · grw [← h]; simp only [nsq, fr_eq, mul_sum, ← sum_sub_distrib, ← sum_add_distrib, Matrix.sub_apply]; gcongr 2; /-> a : S;  a✝¹ : a ∈ univ;  b : K;  a✝ : b ∈ univ  ⊢ N a b * N a b ≤ 2 * (M a b * N a b) - M a b * M a b + (N a b - M a b) ^ 2 -/ linarith

def qd (n x : S → ℝ) : ℝ := ∑ a, n a * x a ^ 2
def wn (u v : S → ℝ) (M : Matrix S S ℝ) : ℝ := ∑ a, ∑ b, u a * v b * M a b ^ 2
def Bd (W : Matrix K S ℝ) (n : S → ℝ) := ∀ x, x ⬝ᵥ (Wᵀ * W) *ᵥ x ≤ qd n x
lemma Bd.mul {W : Matrix K S ℝ} {n} (h : Bd W n) (M : Matrix S X ℝ) (b) : ∑ a, (W * M) a b ^ 2 ≤ ∑ a, n a * M a b ^ 2 := by
  refine le_trans ?_ (h (M · b))
  --> ⊢ ∑ a, (W * M) a b ^ 2 ≤ (fun x => M x b) ⬝ᵥ (Wᵀ * W) *ᵥ fun x => M x b
  rw [← mulVec_mulVec, dotProduct_mulVec, vecMul_transpose]; simp only [sq]; /-> ⊢ ∑ x, (W * M) x b * (W * M) x b ≤ (W *ᵥ fun x => M x b) ⬝ᵥ W *ᵥ fun x => M x b -/ rfl
lemma Bd.wn {V : Matrix X S ℝ} {W : Matrix K S ℝ} {u v} (h : Bd V u) (k : Bd W v) (p : ∀ a, 0 ≤ u a) (M) : ‖V * (M * Wᵀ)‖ ^ 2 ≤ wn u v M := by
  grw [nsq, sum_comm, h.mul, sum_comm, Ising.wn]
  --> ⊢ ∑ y, ∑ x, u y * (M * Wᵀ) y x ^ 2 ≤ ∑ a, ∑ b, u a * v b * M a b ^ 2
  gcongr 1 with a
  --> a : S;  a✝ : a ∈ univ  ⊢ ∑ x, u a * (M * Wᵀ) a x ^ 2 ≤ ∑ b, u a * v b * M a b ^ 2
  simp only [mul_assoc, ← mul_sum]
  --> ⊢ u a * ∑ i, (M * Wᵀ) a i ^ 2 ≤ u a * ∑ i, v i * M a i ^ 2
  exact mul_le_mul_of_nonneg_left (by simpa [mul_apply, mul_comm] using k.mul Mᵀ a) (p a)
lemma qd_inv {D x y : S → ℝ} (p : ∀ a, 0 < D a) (h : qd D y ≤ y ⬝ᵥ x) : x ⬝ᵥ y ≤ qd (1 / D ·) x := by
  have : 2 * y ⬝ᵥ x ≤ qd D y + qd (1 / D ·) x := by
    simp only [qd, dotProduct, mul_sum, ← sum_add_distrib]; gcongr with a
    --> a : S;  a✝ : a ∈ univ  ⊢ 2 * (y a * x a) ≤ D a * y a ^ 2 + 1 / D a * x a ^ 2
    have := p a; field_simp; /-> this : 0 < D a  ⊢ 2 * y a * x a * D a ≤ y a ^ 2 * D a ^ 2 + x a ^ 2 -/ linarith [sq_nonneg (D a * y a - x a)]
  linarith [dotProduct_comm x y]
lemma quad_wn {E : S → ℝ} {M c} (p : ∀ a, 0 < E a) (c0 : 0 < c) (h : wn (1 / E ·) (1 / E ·) M ≤ c ^ 2) (y) : y ⬝ᵥ M *ᵥ y ≤ c * qd E y := by
  refine le_of_sq_le_sq ?_ (mul_nonneg c0.le (sum_nonneg fun a _ => by have := p a; /-> a : S;  x✝ : a ∈ univ;  this : 0 < E a  ⊢ 0 ≤ E a * y a ^ 2 -/ positivity))
  --> ⊢ (y ⬝ᵥ M *ᵥ y) ^ 2 ≤ (c * qd E y) ^ 2
  grw [mul_pow, ← h, sq (qd _ _), qd, sum_mul_sum]
  --> ⊢ (y ⬝ᵥ M *ᵥ y) ^ 2 ≤ wn (fun x => 1 / E x) (fun x => 1 / E x) M * ∑ i, ∑ j, E i * y i ^ 2 * (E j * y j ^ 2)
  simp only [dotProduct, mulVec, mul_sum _ _ (y _), wn, ← Fintype.sum_prod_type']
  --> ⊢ (∑ x, y x.1 * (M x.1 x.2 * y x.2)) ^ 2 ≤ (∑ x, 1 / E x.1 * (1 / E x.2) * M x.1 x.2 ^ 2) * ∑ x, E x.1 * y x.1 ^ 2 * (E x.2 * y x.2 ^ 2)
  apply sum_sq_le_sum_mul_sum_of_sq_le_mul <;> intro a _ <;> have := p a.1 <;> have := p a.2 <;> first | positivity | (field_simp; rfl)

end Ising
end
end

section -- T.Sch

noncomputable section
set_option maxHeartbeats 200000
namespace Ising
open Finset Matrix
open scoped Matrix.Norms.Frobenius
variable {X S K : Type} [Fintype X] [DecidableEq X] [Fintype S] [DecidableEq S] [Fintype K] [DecidableEq K]

/-- The square of the Schatten 4-norm. -/
@[irreducible] def s4 (M : Matrix S K ℝ) := ‖M * Mᵀ‖
lemma s4_pos (M : Matrix S K ℝ) : 0 ≤ s4 M := by simp [s4]
lemma fr_cs (M N : Matrix S K ℝ) : fr M N ≤ ‖M‖ * ‖N‖ := (le_abs_self _).trans (by simpa [fr, Matrix.mul_add] using fr_le M (N + M))
lemma s4_tr (M : Matrix S K ℝ) : s4 Mᵀ = s4 M := by
  rw [← sq_eq_sq₀ (s4_pos _) (s4_pos _)]; /-> ⊢ s4 Mᵀ ^ 2 = s4 M ^ 2 -/ simp [s4, ← fr_self, fr, Matrix.mul_assoc, trace_mul_comm M]
lemma s4_le (M : Matrix S K ℝ) : s4 M ≤ ‖M‖ ^ 2 := by grw [s4, frobenius_norm_mul, frobenius_norm_transpose, sq]
lemma s4_mul (A : Matrix S K ℝ) (B : Matrix K X ℝ) : ‖A * B‖ ^ 2 ≤ s4 A * s4 B := by
  grw [← s4_tr A, s4, s4, ← fr_cs, ← fr_self]; /-> ⊢ fr (A * B) (A * B) ≤ fr (Aᵀ * Aᵀᵀ) (B * Bᵀ) -/ simp [fr, Matrix.mul_assoc, trace_mul_comm Bᵀ]
lemma s4_op {A : Matrix S K ℝ} {a} (h : s4 A ≤ a ^ 2) (p : 0 ≤ a) (B : Matrix K X ℝ) : ‖A * B‖ ≤ a * ‖B‖ :=
  le_of_sq_le_sq (by have := s4_pos B; grw [s4_mul, h, s4_le, mul_pow]) (by positivity)
lemma s4_add {A B : Matrix S K ℝ} {a b} (h : s4 A ≤ a ^ 2) (p : 0 ≤ a) (k : ‖B‖ ≤ b) : s4 (A + B) ≤ (a + b) ^ 2 := by
  grw [← k, s4, show (A + B) * (A + B)ᵀ = A * Aᵀ + B * Bᵀ + A * Bᵀ + (A * Bᵀ)ᵀ by simp [Matrix.mul_add, Matrix.add_mul]; abel, norm_add₄_le, frobenius_norm_transpose,
    ← s4, ← s4, h, s4_le, s4_op h p, frobenius_norm_transpose]; /-> ⊢ a ^ 2 + ‖B‖ ^ 2 + a * ‖B‖ + a * ‖B‖ ≤ (a + ‖B‖) ^ 2 -/ linarith only
lemma Bd.sch {V : Matrix X S ℝ} {u : S → ℝ} (h : Bd V (u · ^ 2)) (M : Matrix S K ℝ) : s4 (V * M) ≤ s4 (diagonal u * M) := by
  refine le_of_sq_le_sq (le_trans ?_ ((h.wn h (fun _ => sq_nonneg _) (M * Mᵀ)).trans ?_)) (s4_pos _)
  --> ⊢ s4 (V * M) ^ 2 ≤ ‖V * (M * Mᵀ * Vᵀ)‖ ^ 2
  · simp [s4, Matrix.mul_assoc]
  --> ⊢ Ising.wn (fun x => u x ^ 2) (fun x => u x ^ 2) (M * Mᵀ) ≤ s4 (diagonal u * M) ^ 2
  rw [s4, transpose_mul, Matrix.mul_assoc, ← Matrix.mul_assoc M, nsq, Ising.wn]; gcongr 2; simp; /-> a : S;  a✝¹ : a ∈ univ;  b : S;  a✝ : b ∈ univ  ⊢ u a ^ 2 * u b ^ 2 * (M * Mᵀ) a b ^ 2 ≤ (u a * ((M * Mᵀ) a b * u b)) ^ 2 -/ linarith only
lemma Bd.rows {V : Matrix S S ℝ} {u} (h : Bd V u) (p : ∀ a, 0 ≤ u a) (N : X → Matrix S K ℝ) :
    s4 (of fun x : X × S => (V * N x.1) x.2) ≤ ∑ a, u a * s4 (of fun k A => N A a k) := by
  let W : Matrix (X × S) (X × S) ℝ := of fun x y => if x.1 = y.1 then V x.2 y.2 else 0
  refine Eq.trans_le (congrArg s4 ?_) ((Bd.sch (V := W) (u := fun x => √(u x.2)) (fun x => ?_) (of fun x => N x.1 x.2)).trans ?_)
  --> ⊢ (of fun x => (V * N x.1) x.2) = W * of fun x => N x.1 x.2
  · ext; /-> i✝ : X × S;  j✝ : K  ⊢ of (fun x => (V * N x.1) x.2) i✝ j✝ = (W * of fun x => N x.1 x.2) i✝ j✝ -/ simp [W, mul_apply, Fintype.sum_prod_type]
  --> x : X × S → ℝ  ⊢ x ⬝ᵥ (Wᵀ * W) *ᵥ x ≤ qd (fun x => √(u x.2) ^ 2) x
  · rw [← mulVec_mulVec, dotProduct_mulVec, vecMul_transpose]
    --> ⊢ W *ᵥ x ⬝ᵥ W *ᵥ x ≤ qd (fun x => √(u x.2) ^ 2) x
    simp only [qd, dotProduct, Fintype.sum_prod_type, Real.sq_sqrt (p _), ← sq]; refine sum_le_sum fun A _ => le_trans ?_ (h.mul (of fun a A => x (A, a)) A)
    --> A : X;  x✝ : A ∈ univ  ⊢ ∑ y, (W *ᵥ x) (A, y) ^ 2 ≤ ∑ a, (V * of fun a A => x (A, a)) a A ^ 2
    simp [W, dotProduct, mulVec, Fintype.sum_prod_type, mul_apply]
  --> ⊢ s4 ((diagonal fun x => √(u x.2)) * of fun x => N x.1 x.2) ≤ ∑ a, u a * s4 (of fun k A => N A a k)
  rw [← s4_tr, s4, transpose_transpose]; refine Eq.trans_le (congrArg _ ?_) ((norm_sum_le univ fun a => u a • (of (fun k A => N A a k) * (of fun k A => N A a k)ᵀ)).trans ?_)
  --> ⊢ …ᵀ * ((diagonal fun x => √(u x.2)) * of fun x => N x.1 x.2) = ∑ i, u i • ((of fun k A => N A i k) * (of fun k A => N A i k)ᵀ)
  · ext; rw [mul_apply]; simp only [transpose_apply, diagonal_mul, mul_mul_mul_comm (√_), Real.mul_self_sqrt (p _)]; /-> i✝ j✝ : K  ⊢ ∑ x, u x.2 * (of (fun x => N x.1 x.2) x i✝ * of (fun x => N x.1 x.2) x j✝) = (∑ i, …) i✝ j✝ -/ simp [mul_apply, Fintype.sum_prod_type_right, Matrix.sum_apply, mul_sum]
  --> ⊢ ∑ i, ‖u i • ((of fun k A => N A i k) * (of fun k A => N A i k)ᵀ)‖ ≤ ∑ a, u a * s4 (of fun k A => N A a k)
  simp [norm_smul, abs_of_nonneg, p, s4]
lemma Bd.blocks {V : Matrix S S ℝ} {u} (h : Bd V u) (p : ∀ a, 0 ≤ u a) {M} {N : X → X → Matrix S S ℝ}
    (e : ∀ A B, cm S (Pi.single A 1) * ((M : Matrix (X × S) (X × S) ℝ) * (cm S (Pi.single B 1))ᵀ) = V * (N A B * Vᵀ)) : s4 M ≤ ∑ a, ∑ b, u a * u b * s4 (of fun A B => N A B a b) := by
  refine Eq.trans_le (congrArg _ ?_) ((h.rows p fun A => of fun a (y : X × S) => (N A y.1 * Vᵀ) a y.2).trans (sum_le_sum fun a _ => ?_))
  --> ⊢ M = of fun x => (V * of fun a y => (N x.1 y.1 * Vᵀ) a y.2) x.2
  · ext x y; refine Eq.trans ?_ congr($(e x.1 y.1) x.2 y.2); /-> x y : X × S  ⊢ M x y = (cm S (Pi.single x.1 1) * (M * (cm S (Pi.single y.1 1))ᵀ)) x.2 y.2 -/ simp [mul_apply, cm, Pi.single_apply, Fintype.sum_prod_type]
  --> a : S;  x✝ : a ∈ univ  ⊢ u a * s4 (of fun k A => of (fun a y => (N A y.1 * Vᵀ) a y.2) a k) ≤ …
  simp only [mul_assoc, ← mul_sum]; refine mul_le_mul_of_nonneg_left (Eq.trans_le (congrArg _ ?_) (h.rows p fun B => of fun b A => N A B a b)) (p a)
  --> ⊢ (of fun k A => of (fun a y => (N A y.1 * Vᵀ) a y.2) a k) = of fun x => (V * of fun b A => N A x.1 a b) x.2
  ext; /-> i✝ : X × S;  j✝ : X  ⊢ of (fun k A => …) i✝ j✝ = of (fun x => (V * of fun b A => N A x.1 a b) x.2) i✝ j✝ -/ simp [mul_apply, mul_comm]
lemma s4_mono {u : S → ℝ} {c : ℝ} (h : ∀ a, c ≤ u a ^ 2) (p : 0 ≤ c) (M : Matrix S K ℝ) : c * s4 M ≤ s4 (of fun k a => u a * M a k) := by
  refine le_trans ?_ ((Bd.sch (V := √c • (1 : Matrix S S ℝ)) (u := u) (fun x => ?_) M).trans ((s4_tr _).symm.trans (congrArg _ (by ext; simp))).le)
  --> ⊢ c * s4 M ≤ s4 (√c • 1 * M)
  · simp [s4, smul_smul, p, norm_smul, abs_of_nonneg]
  --> x : S → ℝ  ⊢ x ⬝ᵥ ((√c • 1)ᵀ * √c • 1) *ᵥ x ≤ qd (fun x => u x ^ 2) x
  grw [qd, ← h]; /-> ⊢ x ⬝ᵥ ((√c • 1)ᵀ * √c • 1) *ᵥ x ≤ ∑ a, c * x a ^ 2 -/ simp [smul_smul, p, smul_mulVec, dotProduct, sq, mul_left_comm]

lemma orth {Δ : Matrix X X ℝ} {W Z : Matrix X S ℝ} {j : Matrix S S ℝ} {d} (s : s4 Δ ≤ d ^ 2) (p : 0 ≤ d) (a : Δᵀ = Δ) (b : jᵀ = j) (h : Δ * W = Z * j * j) (Y : Matrix X S ℝ) :
    ‖Δ * Δ + (Y * Wᵀ + (Y * Wᵀ)ᵀ)‖ ^ 2 ≤ d ^ 4 + 4 * (d * (‖Z * j‖ * ‖Y * j‖) + ‖Y * Wᵀ‖ ^ 2) := by
  have c : fr (Δ * Δ) (Y * Wᵀ) = fr (Z * j) (Δ * (Y * j)) := by
    trans fr (Δ * W) (Δ * Y); /-> ⊢ fr (Δ * Δ) (Y * Wᵀ) = fr (Δ * W) (Δ * Y) -/ simp [fr, Matrix.mul_assoc, trace_mul_comm Wᵀ, a]
    --> ⊢ fr (Δ * W) (Δ * Y) = fr (Z * j) (Δ * (Y * j))
    rw [h, fr, transpose_mul, b, Matrix.mul_assoc, trace_mul_comm]; /-> ⊢ ((Z * j)ᵀ * (Δ * Y) * j).trace = fr (Z * j) (Δ * (Y * j)) -/ simp only [fr, Matrix.mul_assoc]
  generalize Y * Wᵀ = M at c
  --> M : Matrix X X ℝ;  c : fr (Δ * Δ) M = fr (Z * j) (Δ * (Y * j))
  --> ⊢ ‖Δ * Δ + (M + Mᵀ)‖ ^ 2 ≤ d ^ 4 + 4 * (d * (‖Z * j‖ * ‖Y * j‖) + ‖M‖ ^ 2)
  trans s4 Δ ^ 2 + 4 * fr (Δ * Δ) M + ‖M + Mᵀ‖ ^ 2
  --> ⊢ ‖Δ * Δ + (M + Mᵀ)‖ ^ 2 ≤ s4 Δ ^ 2 + 4 * fr (Δ * Δ) M + ‖M + Mᵀ‖ ^ 2
  · have e : (Δ * Δ)ᵀ = Δ * Δ := by simp [a]
    rw [s4, a]; generalize Δ * Δ = N at e
    --> N : Matrix X X ℝ;  e : Nᵀ = N  ⊢ ‖N + (M + Mᵀ)‖ ^ 2 ≤ ‖N‖ ^ 2 + 4 * fr N M + ‖M + Mᵀ‖ ^ 2
    have := trace_transpose (M * N)
    --> this : (M * N)ᵀ.trace = (M * N).trace
    simp only [← fr_self, fr, transpose_add, transpose_mul, transpose_transpose, e, mul_add, add_mul, trace_add, trace_mul_comm _ N] at this ⊢; /-> this : (N * Mᵀ).trace = (N * M).trace  ⊢ (N * N).trace + ((N * Mᵀ).trace + (N * M).trace) + ((N * M).trace + ((Mᵀ * M).trace + (M * M).trace) + ((N * Mᵀ).trace + ((Mᵀ * Mᵀ).trace + (M * Mᵀ).trace))) ≤ (N * N).trace + 4 * (N * M).trace + ((Mᵀ * M).trace + (M * M).trace + ((Mᵀ * Mᵀ).trace + (M * Mᵀ).trace)) -/ linarith only [this]
  --> ⊢ s4 Δ ^ 2 + 4 * fr (Δ * Δ) M + ‖M + Mᵀ‖ ^ 2 ≤ d ^ 4 + 4 * (d * (‖Z * j‖ * ‖Y * j‖) + ‖M‖ ^ 2)
  have := s4_pos Δ; grw [s, c, fr_cs, s4_op s p, norm_add_le, frobenius_norm_transpose]; /-> this : 0 ≤ s4 Δ  ⊢ (d ^ 2) ^ 2 + 4 * (‖Z * j‖ * (d * ‖Y * j‖)) + (‖M‖ + ‖M‖) ^ 2 ≤ … -/ linarith only

lemma s4_abs {y : Matrix S K ℝ} {w : S → K → ℝ} (p : ∀ i j, 0 ≤ w i j) (h : ∀ i j, y i j ^ 4 ≤ w i j ^ 3 / 125) : s4 y ^ 2 ≤ (∑ i, ∑ j, w i j * ((∑ l, w i l) * ∑ k, w k j)) / 125 := by
  have m (i k j l) : y i j * y k j * (y i l * y k l) ≤ (w i j * (w i l * w k j) + w i l * (w i j * w k l) + (w k j * (w k l * w i j) + w k l * (w k j * w i l))) / 500 := by
    have := p i j; have := p k j; have := p i l; have := p k l
    --> this✝² : 0 ≤ w i j;  this✝¹ : 0 ≤ w k j;  this✝ : 0 ≤ w i l;  this : 0 ≤ w k l
    refine le_of_pow_le_pow_left₀ four_ne_zero (by positivity) ?_
    --> ⊢ (y i j * y k j * (y i l * y k l)) ^ 4 ≤ (… / 500) ^ 4
    simp only [mul_pow, div_pow]; grw [h, h, h, h, pow_mul _ 2 2, ← four_mul_le_sq_add, mul_pow, mul_pow, ← four_mul_le_sq_add, ← four_mul_le_sq_add]; /-> ⊢ w i j ^ 3 / 125 * (w k j ^ 3 / 125) * (w i l ^ 3 / 125 * (w k l ^ 3 / 125)) ≤ 4 ^ 2 * (4 * (w i j * (w i l * w k j)) * (w i l * (w i j * w k l))) * (4 * (w k j * (w k l * w i j)) * (w k l * (w k j * w i l))) / 500 ^ 4 -/ linarith only
  rw [s4, nsq]; simp only [mul_apply, sq, sum_mul_sum, transpose_apply]; grw [m]
  --> ⊢ ∑ x, ∑ x_1, ∑ i, ∑ j, (w x i * (w x j * w x_1 i) + w x j * (w x i * w x_1 j) + (w x_1 i * (w x_1 j * w x i) + w x_1 j * (w x_1 i * w x j))) / 500 ≤ (∑ x, ∑ x_1, w x x_1 * ∑ i, ∑ j, w x i * w j x_1) / 125
  have s {T : Type} [Fintype T] (f : T → T → ℝ) : ∑ i, ∑ j, (f i j + f j i) = 2 * ∑ i, ∑ j, f i j := by simp only [sum_add_distrib, two_mul]; /-> ⊢ ∑ x, ∑ x_1, f x x_1 + ∑ x, ∑ x_1, f x_1 x = ∑ x, ∑ x_1, f x x_1 + ∑ x, ∑ x_1, f x x_1 -/ nth_rw 2 [sum_comm]
  simp only [← sum_div, sum_add_distrib (s := (univ : Finset K)), fun i k => sum_comm (s := univ) (t := univ) (f := fun j l => w i l * (w i j * w k l))]; rw [s]
  --> ⊢ (2 * ∑ i, ∑ j, (∑ x, ∑ x_1, w i x * (w i x_1 * w j x) + ∑ y, ∑ x, w i y * (w i x * w j y))) / 500 ≤ …
  simp only [sum_add_distrib, ← mul_sum, ← sum_mul]
  --> ⊢ 2 * (∑ x, ∑ x_1, ∑ x_2, w x x_2 * ((∑ i, w x i) * w x_1 x_2) + ∑ x, ∑ x_1, ∑ x_2, w x x_2 * ((∑ i, w x i) * w x_1 x_2)) / 500 ≤ (∑ x, ∑ x_1, w x x_1 * ((∑ i, w x i) * ∑ i, w i x_1)) / 125
  simp only [fun i => sum_comm (s := univ) (t := univ) (f := fun k j => w i j * ((∑ l, w i l) * w k j)), ← mul_sum]; /-> ⊢ 2 * (∑ x, … + ∑ x, ∑ x_1, w x x_1 * ((∑ i, w x i) * ∑ i, w i x_1)) / 500 ≤ (∑ x, ∑ x_1, w x x_1 * ((∑ i, w x i) * ∑ i, w i x_1)) / 125 -/ linarith only

def sn (p : ℕ) (M : Matrix S K ℝ) := if p = 2 then s4 M else ∑ a, ∑ b, M a b ^ 2
lemma sn_pos (p) (M : Matrix S K ℝ) : 0 ≤ sn p M := by unfold sn s4; /-> ⊢ 0 ≤ if p = 2 then ‖M * Mᵀ‖ else ∑ a, ∑ b, M a b ^ 2 -/ positivity
lemma sn_mono (n) {u : S → ℝ} {c : ℝ} (h : ∀ a, c ≤ u a ^ 2) (p : 0 ≤ c) (M : Matrix S K ℝ) : c * sn n M ≤ sn n (of fun k a => u a * M a k) := by
  unfold sn; split_ifs; /-> h✝ : n = 2  ⊢ c * s4 M ≤ s4 (of fun k a => u a * M a k) -/ exact s4_mono h p M
  --> h✝ : ¬n = 2  ⊢ c * ∑ a, ∑ b, M a b ^ 2 ≤ ∑ a, ∑ b, of (fun k a => u a * M a k) a b ^ 2
  simp only [of_apply, mul_pow, mul_sum]; /-> ⊢ ∑ x, ∑ i, c * M x i ^ 2 ≤ ∑ x, ∑ b, u b ^ 2 * M b x ^ 2 -/ grw [← h, sum_comm]
lemma sn_three (n) {u v : X → ℝ} {c : ℝ} (h : ∀ a, c ≤ u a ^ 2) (k : ∀ a, c ≤ v a ^ 2) (p : 0 ≤ c) (t) (M : Matrix X X ℝ) :
    t ^ 2 * c * (c * sn n M) ≤ sn n (of fun a b => t * v b * (u a * M a b)) := by
  grw [sn_mono n h p]; /-> ⊢ t ^ 2 * c * sn n (of fun k a => u a * M a k) ≤ sn n (of fun a b => t * v b * (u a * M a b)) -/ exact sn_mono n (u := (t * v ·)) (fun a => by grw [mul_pow, ← k]) (by positivity) _
lemma sn_perm (p) (e : X ≃ X) (M : Matrix X X ℝ) : sn p (M.submatrix e e) = sn p M := by
  have this (M : Matrix X X ℝ) : ∑ a, ∑ b, M.submatrix e e a b ^ 2 = ∑ a, ∑ b, M a b ^ 2 := Fintype.sum_equiv e _ _ fun _ => Fintype.sum_equiv e _ _ fun _ => rfl
  rw [sn, sn, this, (sq_eq_sq₀ (s4_pos (M.submatrix e e)) (s4_pos M)).1]; /-> ⊢ s4 (M.submatrix ⇑e ⇑e) ^ 2 = s4 M ^ 2 -/ simp only [s4, transpose_submatrix, submatrix_mul_equiv, nsq, this]
lemma sn_dual (p) (x : S → Matrix X X ℝ) : ∃ z : S × X × X → ℝ, ∑ t, z t ^ 2 ≤ 1 ∧ ∑ t, z t * x t.1 t.2.1 t.2.2 = √(∑ a, sn p (x a)) ∧
    ∀ y : _ → ℝ, ∑ t, z t * y t ≤ √(∑ a, sn p (of fun A B => y (a, A, B))) := by
  have this (x : Matrix X X ℝ) : ∃ z, fr z x = sn p x ∧ ∀ y, fr z y ≤ √(sn p x) * √(sn p y) := by
    unfold sn; split_ifs; swap; /-> h✝ : ¬p = 2  ⊢ ∃ z, fr z x = ∑ a, ∑ b, x a b ^ 2 ∧ ∀ (y : Matrix X X ℝ), fr z y ≤ √(∑ a, ∑ b, x a b ^ 2) * √(∑ a, ∑ b, y a b ^ 2) -/ exact ⟨x, by simp [← nsq, fr_self, fr_cs]⟩
    --> h✝ : p = 2  ⊢ ∃ z, fr z x = s4 x ∧ ∀ (y : Matrix X X ℝ), fr z y ≤ √(s4 x) * √(s4 y)
    have e (y) : fr ((s4 x)⁻¹ • (x * xᵀ * x)) y = (s4 x)⁻¹ * fr (x * xᵀ) (y * xᵀ) := by simp [fr, mul_assoc, trace_mul_comm xᵀ]
    refine ⟨_, (e _).trans (by simp [fr_self, s4, sq, ← mul_assoc]), fun y => ?_⟩
    --> y : Matrix X X ℝ  ⊢ fr ((s4 x)⁻¹ • (x * xᵀ * x)) y ≤ √(s4 x) * √(s4 y)
    have := s4_pos x
    --> this : 0 ≤ s4 x
    grw [e, fr_cs, ← s4, ← mul_assoc, inv_mul_le_one, one_mul, ← Real.sqrt_mul this, mul_comm, ← s4_tr x, ← s4_mul]; /-> ⊢ ‖y * xᵀ‖ ≤ √(‖y * xᵀ‖ ^ 2) -/ simp
  choose z a b using this
  --> z : Matrix X X ℝ → Matrix X X ℝ;  a : ∀ (x : Matrix X X ℝ), fr (z x) x = sn p x
  --> b : ∀ (x y : Matrix X X ℝ), fr (z x) y ≤ √(sn p x) * √(sn p y)
  let u (t : S × X × X) := z (x t.1) t.2.1 t.2.2 / √(∑ a, sn p (x a))
  have e (y : _ → ℝ) : ∑ t, u t * y t = (∑ a, fr (z (x a)) (of fun A B => y (a, A, B))) / √(∑ a, sn p (x a)) := by
    simp only [u, fr_eq, Fintype.sum_prod_type, sum_div, div_mul_eq_mul_div, of_apply]
  have c (y : _ → ℝ) : ∑ t, u t * y t ≤ √(∑ a, sn p (of fun A B => y (a, A, B))) := by
    grw [e, b, Real.sum_sqrt_mul_sqrt_le _ (fun _ => sn_pos ..) fun _ => sn_pos .., mul_div_right_comm, div_self_le_one, one_mul]
  refine ⟨u, ?_, (e _).trans ((congrArg (· / _) (sum_congr rfl fun _ _ => a _)).trans Real.div_sqrt), c⟩
  --> ⊢ ∑ t, u t ^ 2 ≤ 1
  have := (c u).trans (Real.sqrt_le_sqrt (y := ∑ t, u t ^ 2) (by
    --> ⊢ ∑ a, sn p (of fun A B => u (a, A, B)) ≤ ∑ t, u t ^ 2
    simp only [Fintype.sum_prod_type, sn]; gcongr 1; split_ifs; /-> a : S;  a✝ : a ∈ univ;  h✝ : p = 2  ⊢ s4 (of fun A B => u (a, A, B)) ≤ ∑ x, ∑ y, u (a, x, y) ^ 2 -/ exacts [(s4_le _).trans (nsq _).le, le_rfl]))
  --> this : ∑ t, u t * u t ≤ √(∑ t, u t ^ 2)
  simp only [← sq] at this; rw [Real.le_sqrt (by positivity) (by positivity)] at this; /-> this : (∑ x, u x ^ 2) ^ 2 ≤ ∑ x, u x ^ 2 -/ nlinarith only [this]

end Ising
end
end

section -- A.Norm


noncomputable section
set_option maxHeartbeats 400000
namespace G
open Finset Numerics

lemma Tally.spec (S : Tally) (l : S.n < 2 ^ 24) : Cyc S.n S.key S.ch.ptr ∧
    ∀ i < S.n, i ≤ S.ch.ptr i → S.ac.t (S.ch.ptr i) = ∑ j ∈ range S.n, if S.key j = S.key i then (S.v j : ℝ) else 0 :=
  have c : Cyc S.n S.key S.ch.ptr := S.ch.spec (fun _ => 0) l S.ch_np (cyc_all (by simp [p0]))
  ⟨c, fun _ => c.acc (t := (S.ac.t ·)) fun i => by rw [Acc.t]; /-> ⊢ ↑(S.ac.f i (if S.ac.ptr i < i then S.ac.t (S.ac.ptr i) else S.ac.x0)) = (if S.ch.ptr i < i then ↑(S.ac.t (S.ch.ptr i)) else 0) + ↑(S.v i) -/ simp [f]⟩
lemma Total.spec (S : Total) (l : S.n < 2 ^ 24) {i} (a : i < S.n) : S.ac.t i = ∑ j ∈ range S.n, if S.key j = S.key i then (S.v j : ℝ) else 0 := by
  have ⟨c, s⟩ := S.ta.spec l; have ⟨j, a, b, k, e⟩ := c.first a
  --> c : Cyc S.ta.n S.ta.key S.ta.ch.ptr
  --> s : ∀ i < S.ta.n, i ≤ S.ta.ch.ptr i → ↑(S.ta.ac.t (S.ta.ch.ptr i)) = ∑ j ∈ range S.ta.n, if S.ta.key j = S.ta.key i then ↑(S.ta.v j) else 0
  --> j : ℕ;  a : j < S.ta.n;  b : j ≤ S.ta.ch.ptr j;  k : S.ta.key j = S.ta.key i
  --> e : ∀ (t f : ℕ → ℕ), (∀ (i : ℕ), t i = if S.ta.ch.ptr i < i then t (S.ta.ch.ptr i) else f i) → t i = f j
  rw [e S.ac.t (S.ta.ac.t <| S.ta.ch.ptr ·) fun i => by rw [Acc.t]; simp +contextual [f], s j a b, k]; /-> ⊢ (∑ j ∈ range S.ta.n, if S.ta.key j = S.ta.key i then ↑(S.ta.v j) else 0) = … -/ rfl
lemma p43_ok (v) : 125 * v ^ 4 ≤ p43 v ^ 3 := by
  induction v using Nat.strong_induction_on with | _ v ih
  --> ih : ∀ m < v, 125 * m ^ 4 ≤ p43 m ^ 3
  rw [p43]; split_ifs
  --> h✝ : v < 256  ⊢ 125 * v ^ 4 ≤ t43 v ^ 3
  · simp only [t43]; split_ifs with h; /-> h : 125 * v ^ 4 ≤ (∑ i ∈ range 9000, if i ^ 3 < 125 * v ^ 4 then 1 else 0) ^ 3  ⊢ 125 * v ^ 4 ≤ (∑ i ∈ range 9000, if i ^ 3 < 125 * v ^ 4 then 1 else 0) ^ 3 -/ exact h
    --> h : ¬125 * v ^ 4 ≤ (∑ i ∈ range 9000, if i ^ 3 < 125 * v ^ 4 then 1 else 0) ^ 3
    --> ⊢ 125 * v ^ 4 ≤ (5 * v ^ 2) ^ 3
    rw [mul_pow, ← pow_mul]; cases v; simp; /-> ih : ∀ m < n✝ + 1, 125 * m ^ 4 ≤ p43 m ^ 3;  h✝ : n✝ + 1 < 256;  h : ¬125 * (n✝ + 1) ^ 4 ≤ (∑ i ∈ range 9000, if i ^ 3 < 125 * (n✝ + 1) ^ 4 then 1 else 0) ^ 3  ⊢ 125 * (n✝ + 1) ^ 4 ≤ 5 ^ 3 * (n✝ + 1) ^ (2 * 3) -/ gcongr <;> simp
  --> h✝ : ¬v < 256  ⊢ 125 * v ^ 4 ≤ (16 * p43 (v / 8 + 1)) ^ 3
  grw [mul_pow, ← ih _ (by om), Nat.pow_le_pow_left (show v ≤ 8 * (v / 8 + 1) by om)]; /-> ⊢ 125 * (8 * (v / 8 + 1)) ^ 4 ≤ 16 ^ 3 * (125 * (v / 8 + 1) ^ 4) -/ exact le_of_eq (by ring)

variable {X : Type} [Fintype X] [DecidableEq X] {N : ℕ}
structure Keys (N : ℕ) (X : Type) where
  k : Fin N × X × X → ℕ
  i : k.Injective
  n : N ≤ FW
  e : ∀ a A B C, k (a, A, B) % FW = a ∧ k (a, A, B) % 17179869184 = k (a, A, C) % 17179869184 ∧ k (a, A, B) / 17179869184 = k (a, C, B) / 17179869184
lemma Sch.spec (S : Sch) (l : S.n < 2 ^ 24) (h : Set.InjOn (S.key · / 2) (range S.n)) (Z : Keys N X) :
    ∑ a, Ising.s4 (.of fun A B => lv S.n S.key S.x fun y => if Z.k (a, A, B) = y then 1 else 0) ≤ S.out := by
  let g (f : ℕ → ℝ) (t) := ∑ i ∈ range S.n, f i * if Z.k t = S.key i / 2 then 1 else 0
  have c (t) : (∀ f, g f t = 0) ∨ ∃ i < S.n, S.key i / 2 = Z.k t ∧ ∀ f, g f t = f i := by
    by_cases! e : ∃ i ∈ range S.n, Z.k t = S.key i / 2; swap; /-> e : ∀ i ∈ range S.n, Z.k t ≠ S.key i / 2 -/ exact .inl fun f => sum_eq_zero fun i l => by simp [e i l]
    --> e : ∃ i ∈ range S.n, Z.k t = S.key i / 2
    have ⟨i, a, b⟩ := e
    --> i : ℕ;  a : i ∈ range S.n;  b : Z.k t = S.key i / 2
    exact .inr ⟨i, mem_range.1 a, b.symm, fun f => (sum_eq_single_of_mem i a fun j c d => by simp [b, h.ne a c d.symm]).trans (by simp [b])⟩
  have s {T : Type} [Fintype T] (ι : T → _) (f κ : ℕ → ℕ) (y) (a : ι.Injective) (b : ∀ t i, S.key i / 2 = Z.k (ι t) → κ i = y) :
      ∑ t, g (f ·) (ι t) ≤ ∑ i ∈ range S.n, if κ i = y then (f i : ℝ) else 0 := by
    refine sum_comm.trans_le (rsum_le fun i _ => ?_)
    --> i : ℕ;  x✝ : i < S.n
    --> ⊢ (∑ x, (fun x => ↑(f x)) i * if Z.k (ι x) = S.key i / 2 then 1 else 0) ≤ if κ i = y then ↑(f i) else 0
    by_cases! e : ∃ t, Z.k (ι t) = S.key i / 2; swap; simp [e]; /-> e : ∀ (t : T), Z.k (ι t) ≠ S.key i / 2  ⊢ 0 ≤ if κ i = y then ↑(f i) else 0 -/ positivity
    --> e : ∃ t, Z.k (ι t) = S.key i / 2
    have ⟨t, e⟩ := e; /-> t : T;  e : Z.k (ι t) = S.key i / 2 -/ classical simp [← e, b t i e.symm, Z.i.eq_iff, a.eq_iff]
  have k (a A B) := (Z.e a A B B).1
  --> k : ∀ (a : Fin N) (A B : X), Z.k (a, A, B) % 131072 = ↑a
  have ⟨u, t⟩ := S.ta.spec l
  --> u : Cyc S.ta.n S.ta.key S.ta.ch.ptr
  --> t : ∀ i < S.ta.n, i ≤ S.ta.ch.ptr i → ↑(S.ta.ac.t (S.ta.ch.ptr i)) = ∑ j ∈ range S.ta.n, if S.ta.key j = S.ta.key i then ↑(S.ta.v j) else 0
  refine le_trans ?_ ((u.sum (K := FW) (fun a => 4 * √(∑ j ∈ range S.n, if S.ks j = a then (S.w j : ℝ) else 0)) (by simp [ks]; /-> ⊢ ∀ i < S.n, S.key i / 2 % 131072 < 131072 -/ om)
    fun a e => by rw [rsum_eq (n := S.n) fun i l => if_neg (c := S.ks i = a) (e i l)]; simp).ge.trans ?_)
  swap; rw [out]; /-> ⊢ (∑ i ∈ range S.ta.n, if i ≤ S.ta.ch.ptr i then 4 * √(∑ j ∈ range S.n, if S.ks j = S.ta.key i then ↑(S.w j) else 0) else 0) ≤ ∑ i ∈ range S.n, if i ≤ S.ta.ch.ptr i then 4 * √↑(S.ta.ac.t (S.ta.ch.ptr i)) else 0 -/ exact rsum_le fun i l => (ite_congr rfl (by rw [t i l ·]; rfl) fun _ => rfl).le
  --> ⊢ … ≤ ∑ k ∈ range 131072, 4 * √(∑ j ∈ range S.n, if S.ks j = k then ↑(S.w j) else 0)
  grw [← sum_le_sum_of_subset_of_nonneg (range_mono Z.n) (by simp), sum_range]; gcongr with a
  --> a : Fin N;  a✝ : a ∈ univ  ⊢ … ≤ 4 * √(∑ j ∈ range S.n, if S.ks j = ↑a then ↑(S.w j) else 0)
  refine le_of_sq_le_sq ((Ising.s4_abs (w := fun A B => g (S.v ·) (a, A, B)) (fun _ _ => by positivity) fun A B => ?_).trans ?_) (by positivity)
  --> A B : X  ⊢ Matrix.of (fun A B => …) A B ^ 4 ≤ g (fun x => ↑(S.v x)) (a, A, B) ^ 3 / 125
  · change g _ _ ^ 4 ≤ _; obtain e | ⟨i, _, _, e⟩ := c (a, A, B) <;> simp [e, v, mul_pow, pow_right_comm (-1 : ℝ) _ 4]
    --> i : ℕ;  left✝¹ : i < S.n;  left✝ : S.key i / 2 = Z.k (a, A, B)
    --> e : ∀ (f : ℕ → ℝ), g f (a, A, B) = f i
    --> ⊢ ((-1) ^ 4) ^ S.key i * ↑(S.x i / 2) ^ 4 ≤ ↑(p43 (S.x i / 2)) ^ 3 / 125
    have := p43_ok (S.x i / 2); generalize S.x i / 2 = x at this; rify at this; norm_num; /-> x : ℕ;  this : 125 * ↑x ^ 4 ≤ ↑(p43 x) ^ 3  ⊢ ↑x ^ 4 ≤ ↑(p43 x) ^ 3 / 125 -/ linarith only [this]
  --> ⊢ (∑ i, ∑ j, g (fun x => ↑(S.v x)) (a, i, j) * ((∑ l, g (fun x => ↑(S.v x)) (a, i, l)) * ∑ k, g (fun x => ↑(S.v x)) (a, k, j))) / 125 ≤ (4 * …) ^ 2
  grw [mul_pow, Real.sq_sqrt (by positivity), ← s (a, ·) _ _ _ (Prod.mk_right_injective a) (by simp +contextual [ks, k]), Fintype.sum_prod_type, div_le_iff₀' (by simp), ← mul_assoc]
  --> ⊢ ∑ i, … ≤ 125 * 4 ^ 2 * ∑ x, ∑ y, g (fun x => ↑(S.w x)) (a, x, y)
  simp only [mul_sum _ _ (125 * _ : ℝ)]; gcongr 2 with A _ B
  --> A : X;  a✝¹ : A ∈ univ;  B : X;  a✝ : B ∈ univ
  --> ⊢ g (fun x => ↑(S.v x)) (a, A, B) * ((∑ l, g (fun x => ↑(S.v x)) (a, A, l)) * ∑ k, g (fun x => ↑(S.v x)) (a, k, B)) ≤ 125 * 4 ^ 2 * g (fun x => ↑(S.w x)) (a, A, B)
  obtain e | ⟨i, m, b, e⟩ := c (a, A, B) <;> rw [e, e]; /-> e : ∀ (f : ℕ → ℝ), g f (a, A, B) = 0  ⊢ 0 * ((∑ l, g (fun x => ↑(S.v x)) (a, A, l)) * ∑ k, g (fun x => ↑(S.v x)) (a, k, B)) ≤ 125 * 4 ^ 2 * 0 -/ simp
  --> i : ℕ;  m : i < S.n;  b : S.key i / 2 = Z.k (a, A, B);  e : ∀ (f : ℕ → ℝ), g f (a, A, B) = f i
  --> ⊢ ↑(S.v i) * … ≤ 125 * 4 ^ 2 * ↑(S.w i)
  grw [(s (a, A, ·) S.v S.kr _ (fun _ => by simp) fun C _ e => by simp [kr, e, b, (Z.e a A C B).2.1]).trans (S.r.spec l m).ge,
    (s (a, ·, B) S.v S.kc _ (fun _ => by simp) fun C _ e => by simp [kc, ks, k, e, b, (Z.e a C B A).2.2]).trans (S.c.spec l m).ge, w]
  --> ⊢ ↑(S.v i) * (↑(S.r.ac.t i) * ↑(S.c.ac.t i)) ≤ 125 * 4 ^ 2 * ↑(S.v i * (S.r.ac.t i * S.c.ac.t i / 2000 + 1))
  norm_cast; rw [mul_left_comm (125 * _)]; /-> ⊢ S.v i * (S.r.ac.t i * S.c.ac.t i) ≤ S.v i * (125 * 4 ^ 2 * (S.r.ac.t i * S.c.ac.t i / 2000 + 1)) -/ exact Nat.mul_le_mul_left _ (Nat.lt_mul_div_succ _ (by simp)).le

end G
end
end

section -- T.Proj

open RealInnerProductSpace in
lemma Orthonormal.parts {E : Type} [NormedAddCommGroup E] [InnerProductSpace ℝ E] [CompleteSpace E] {e : ℕ → E} (h : Orthonormal ℝ e) (u : E) (γ : ℕ → ℕ) (s) :
    ∃ w : ℕ → E, (∀ y, ⟪u, e y⟫ = ⟪w (γ y), e y⟫) ∧ ∑ g ∈ s, ‖w g‖ ^ 2 ≤ ‖u‖ ^ 2 := by
  let K (g) := Submodule.span ℝ (e '' {y | γ y = g})
  choose w m v o d using fun g => (K g)ᗮᗮ.exists_add_mem_mem_orthogonal u
  --> w : ℕ → E;  m : ∀ (g : ℕ), w g ∈ (K g)ᗮᗮ;  v : ℕ → E;  o : ∀ (g : ℕ), v g ∈ (K g)ᗮᗮᗮ
  --> d : ∀ (g : ℕ), u = w g + v g
  have a (g x) (k : x ∈ (K g)ᗮᗮ) : ⟪u, x⟫ = ⟪w g, x⟫ := by rw [d g, inner_add_left, real_inner_comm x (v g), o g x k, add_zero]
  have b (f g) (n : f ≠ g) : ⟪w f, w g⟫ = 0 := m g _ <| by
    --> f g : ℕ;  n : f ≠ g  ⊢ w f ∈ (K g)ᗮ
    rw [← Submodule.triorthogonal_eq_orthogonal]
    --> ⊢ w f ∈ (K g)ᗮᗮᗮ
    refine Submodule.orthogonal_orthogonal_monotone (Submodule.isOrtho_span.2 ?_) (m f)
    --> ⊢ ∀ ⦃u : E⦄, u ∈ e '' {y | γ y = f} → ∀ ⦃v : E⦄, v ∈ e '' {y | γ y = g} → ⟪u, v⟫ = 0
    rintro _ ⟨x, rfl, rfl⟩ _ ⟨y, rfl, rfl⟩; /-> x y : ℕ;  n : γ x ≠ γ y  ⊢ ⟪e x, e y⟫ = 0 -/ exact h.2 (mt (congrArg γ) n)
  refine ⟨w, fun y => a _ _ (Submodule.le_orthogonal_orthogonal _ (Submodule.subset_span ⟨y, rfl, rfl⟩)), ?_⟩
  --> ⊢ ∑ g ∈ s, ‖w g‖ ^ 2 ≤ ‖u‖ ^ 2
  have := real_inner_self_nonneg (x := u - ∑ g ∈ s, w g)
  --> this : 0 ≤ ⟪u - ∑ g ∈ s, w g, u - ∑ g ∈ s, w g⟫
  simp only [real_inner_sub_sub_self, inner_sum, fun g => a g _ (m g)] at this
  --> this : 0 ≤ ⟪u, u⟫ - 2 * ∑ x ∈ s, ⟪w x, w x⟫ + ∑ i ∈ s, ⟪∑ g ∈ s, w g, w i⟫
  rw [Finset.sum_congr rfl fun g k => (sum_inner s w (w g)).trans (s.sum_eq_single_of_mem g k fun f _ => b f g)] at this
  --> this : 0 ≤ ⟪u, u⟫ - 2 * ∑ x ∈ s, ⟪w x, w x⟫ + ∑ g ∈ s, ⟪w g, w g⟫
  simp only [real_inner_self_eq_norm_sq] at this; /-> this : 0 ≤ ‖u‖ ^ 2 - 2 * ∑ x ∈ s, ‖w x‖ ^ 2 + ∑ x ∈ s, ‖w x‖ ^ 2 -/ linarith

end

section -- A.View

noncomputable section
set_option maxHeartbeats 400000
namespace G
open Finset Numerics RealInnerProductSpace

scoped notation "BR" => (2251799813685248 : ℕ)
def dK (d : ℕ) := dsc (d % 20) / 100 % 10
def dI (d : ℕ) := dsc (d % 20) / 10 % 10
def dO (d : ℕ) := dsc (d % 20) % 10
def dS (d : ℕ) := dsc (d % 20) / 1000
def dM (d : ℕ) := if dS d = 2 then 512 else FW
def mO (d : ℕ) := if dK d = 0 ∧ dI d = 0 then dO d else 0
def mI (d : ℕ) := if dK d = 1 then dI d else 0
lemma d_ok (d) : dO d < 3 ∧ dI d < 3 ∧ (dK d ≠ 0 → dO d = 0 ∧ dS d = 16 ∧ dI d ≠ 0) := by
  have := Nat.mod_lt d (y := 20) (by simp); unfold dO dI dK dS; generalize d % 20 = e at *; revert e; /-> ⊢ ∀ e < 20, dsc e % 10 < 3 ∧ dsc e / 10 % 10 < 3 ∧ (dsc e / 100 % 10 ≠ 0 → dsc e % 10 = 0 ∧ dsc e / 1000 = 16 ∧ dsc e / 10 % 10 ≠ 0) -/ decide
def dN (J d y : ℕ) := if dK d < 2 then 1 else if chi J ≤ fld y 0 then 0 else if dK d = 3 then nsb (fld y (dI d)) else 1
def dL (d y j : ℕ) := (if dK d = 0 then 0 else fld y 0) * FW + if dK d = 3 then pdep (fld y (dI d)) j else fld y (dI d)
lemma fld_lt (y i) : fld y i < FW := by rw [fld]; /-> ⊢ (if i = 0 then y else if i = 1 then y / 131072 else y / 17179869184) % 131072 < 131072 -/ om
lemma fld_setf {t o i} (h : t < FW) (a : o < 3) (b : i < 3) (y) : fld (setf y o t) i = if i = o then t else fld y i := by
  interval_cases o <;> interval_cases i <;> simp [fld, setf] <;> om
lemma setf_lt {y} (h : y < BR) (o e) : setf y o (tg e) < BR := by unfold setf tg; /-> ⊢ (if o = 0 then y / 131072 * 131072 + e / 4194304 % 131072 else if o = 1 then y / 17179869184 * 17179869184 + e / 4194304 % 131072 * 131072 + y % 131072 else e / 4194304 % 131072 * 17179869184 + y % 17179869184) < 2251799813685248 -/ om
def ex (w x : ℕ → ℕ) (m y : ℕ) : ℕ := ∑ i ∈ range 3, w (i * FW + fld y i) + if m = 0 then 0 else x (fld y 0 * FW + fld y m)

variable {E : Type} [NormedAddCommGroup E] [InnerProductSpace ℝ E] {Φ : ℕ → E}
def op (J d : ℕ) (Φ : ℕ → E) (y : ℕ) : E := ∑ j ∈ range (dN J d y), ∑ t ∈ range NX, mat (slc J (dS d) * FW + dL d y j) t • Φ (setf y (dO d) t)
def Keep (Φ : ℕ → E) (d : ℕ) := ∀ y z, ⟪Φ y, Φ z⟫ ≠ 0 → fld y (dO d) % dM d = fld z (dO d) % dM d
variable [Fact Facts]
lemma mat_hf {k s t} (h : mat (k * FW + s) t ≠ 0) (l : s < FW) (e : 2 ≤ k ∧ k < 7) : hf k s = hf k t := by
  have ⟨_, h⟩ := mat_has h; have ⟨_, _, h⟩ := h.ok l
  --> h✝ : Has (k * 131072 + s) t w✝¹
  --> left✝ : k < 16 ∨ 0 < Numerics.get ((8 + 4 * sj k) * 131072 + (k - fsl (sj k))) s
  --> h : oke k s (sj k) t w✝¹ w✝ = 1
  by_contra z; /-> z : ¬hf k s = hf k t  ⊢ False -/ simpa [shape, z, e.1.not_gt, e.2.not_ge] using (okE h).1
lemma Keep.op {d e} (h : Keep Φ e) (k : dO d = dO e → dM e = 512 ∧ dS d = 3 ∧ dI d = dO d) (J) : Keep (op J d Φ) e := fun y z n => by
  --> ⊢ fld y (dO e) % dM e = fld z (dO e) % dM e
  have a {y j t} (l : t ∈ range NX) (n : mat (slc J (dS d) * FW + dL d y j) t ≠ 0) : fld (setf y (dO d) t) (dO e) % dM e = fld y (dO e) % dM e := by
    rw [fld_setf (by grind) (d_ok d).1 (d_ok e).1]; split_ifs with c; swap; /-> c : ¬dO e = dO d  ⊢ fld y (dO e) % dM e = fld y (dO e) % dM e -/ rfl
    --> c : dO e = dO d  ⊢ t % dM e = fld y (dO e) % dM e
    have k := k c.symm
    --> k : dM e = 512 ∧ dS d = 3 ∧ dI d = dO d
    rw [show slc J _ = 3 by simp [slc, k], show dL d y j = fld y (dO e) by simp [dL, k, c, show dK d = 0 by have := d_ok d; om]] at n
    --> n : mat (3 * 131072 + fld y (dO e)) t ≠ 0
    simpa [hf, k] using (mat_hf n (fld_lt ..) (by simp)).symm
  simp only [G.op, inner_sum, real_inner_smul_right] at n
  --> n : ∑ x ∈ range (dN J d z), ∑ x_1 ∈ range 65536, mat (slc J (dS d) * 131072 + dL d z x) x_1 * ⟪∑ j ∈ range (dN J d y), ∑ t ∈ range 65536, mat (slc J (dS d) * 131072 + dL d y j) t • Φ (setf y (dO d) t), Φ (setf z (dO d) x_1)⟫ ≠ 0
  simp only [sum_inner, real_inner_smul_left] at n
  --> n : ∑ x ∈ range (dN J d z), ∑ x_1 ∈ range 65536, … * ∑ x ∈ range (dN J d y), ∑ x_2 ∈ range 65536, mat (slc J (dS d) * 131072 + dL d y x) x_2 * ⟪Φ (setf y (dO d) x_2), Φ (setf z (dO d) x_1)⟫ ≠ 0
  have ⟨_, _, n⟩ := exists_ne_zero_of_sum_ne_zero n; have ⟨_, l, n⟩ := exists_ne_zero_of_sum_ne_zero n
  --> left✝ : w✝¹ ∈ range (dN J d z)
  --> n✝ : ∑ x ∈ range 65536, mat (slc J (dS d) * 131072 + dL d z w✝¹) x * ∑ x_1 ∈ range (dN J d y), ∑ x_2 ∈ range 65536, mat (slc J (dS d) * 131072 + dL d y x_1) x_2 * ⟪Φ (setf y (dO d) x_2), Φ (setf z (dO d) x)⟫ ≠ 0
  --> l : w✝ ∈ range 65536
  --> n : mat (slc J (dS d) * 131072 + dL d z w✝¹) w✝ * ∑ x ∈ range (dN J d y), ∑ x_1 ∈ range 65536, mat (slc J (dS d) * 131072 + dL d y x) x_1 * ⟪Φ (setf y (dO d) x_1), Φ (setf z (dO d) w✝)⟫ ≠ 0
  rw [mul_ne_zero_iff] at n; rw [← a l n.1]
  --> n : mat (slc J (dS d) * 131072 + dL d z w✝¹) w✝ ≠ 0 ∧ ∑ x ∈ range (dN J d y), ∑ x_1 ∈ range 65536, mat (slc J (dS d) * 131072 + dL d y x) x_1 * ⟪Φ (setf y (dO d) x_1), Φ (setf z (dO d) w✝)⟫ ≠ 0
  --> ⊢ fld y (dO e) % dM e = fld (setf z (dO d) w✝) (dO e) % dM e
  have ⟨_, _, n⟩ := exists_ne_zero_of_sum_ne_zero n.2; have ⟨_, l, n⟩ := exists_ne_zero_of_sum_ne_zero n
  --> left✝¹ : w✝³ ∈ range (dN J d z)
  --> n✝² : ∑ x ∈ range 65536, mat (slc J (dS d) * 131072 + dL d z w✝³) x * ∑ x_1 ∈ range (dN J d y), ∑ x_2 ∈ range 65536, mat (slc J (dS d) * 131072 + dL d y x_1) x_2 * ⟪Φ (setf y (dO d) x_2), Φ (setf z (dO d) x)⟫ ≠ 0
  --> l✝ : w✝² ∈ range 65536
  --> n✝¹ : mat (slc J (dS d) * 131072 + dL d z w✝³) w✝² ≠ 0 ∧ ∑ x ∈ range (dN J d y), ∑ x_1 ∈ range 65536, mat (slc J (dS d) * 131072 + dL d y x) x_1 * ⟪Φ (setf y (dO d) x_1), Φ (setf z (dO d) w✝²)⟫ ≠ 0
  --> left✝ : w✝¹ ∈ range (dN J d y)
  --> n✝ : ∑ x ∈ range 65536, mat (slc J (dS d) * 131072 + dL d y w✝¹) x * ⟪Φ (setf y (dO d) x), Φ (setf z (dO d) w✝²)⟫ ≠ 0
  --> n : mat (slc J (dS d) * 131072 + dL d y w✝¹) w✝ * ⟪Φ (setf y (dO d) w✝), Φ (setf z (dO d) w✝²)⟫ ≠ 0
  --> ⊢ fld y (dO e) % dM e = fld (setf z (dO d) w✝²) (dO e) % dM e
  rw [mul_ne_zero_iff] at n; /-> n : mat (slc J (dS d) * 131072 + dL d y w✝¹) w✝ ≠ 0 ∧ ⟪Φ (setf y (dO d) w✝), Φ (setf z (dO d) w✝²)⟫ ≠ 0 -/ rw [← a l n.1, h _ _ n.2]

lemma ef_bd {l i} (h : i < rl l) (w) : fval (fmul (df ((et l i) % CI / 2)) w) ≤ 1.1 / 2 ^ 18 := by
  grw [(fmul_up ..).ge, fval_one w, (ent_ok h).2.1]; /-> ⊢ (1 + 1 / 2 ^ 54) ^ 1 * (1 / 2 ^ 18 * 1) ≤ 1.1 / 2 ^ 18 -/ norm_num
namespace View
variable (S : View)
lemma eqs : S.kd = dK S.d ∧ S.fi = dI S.d ∧ S.fo = dO S.d ∧ S.sl = slc S.J (dS S.d) := by simp only [kd, fi, fo, sl, dK, dI, dO, dS, and_self]
lemma lb_eq (y j) : S.lb y j = S.sl * FW + dL S.d y j := by simp only [lb, dL, eqs, fld.eq_1 y 0, if_true]; /-> ⊢ ((if dK S.d = 0 then slc S.J (dS S.d) else slc S.J (dS S.d) + y % 131072) * 131072 + if dK S.d = 3 then pdep (fld y (dI S.d)) j else fld y (dI S.d)) = slc S.J (dS S.d) * 131072 + ((if dK S.d = 0 then 0 else y % 131072) * 131072 + if dK S.d = 3 then pdep (fld y (dI S.d)) j else fld y (dI S.d)) -/ om
def ce (x t : ℕ) := S.wo (dO S.d * FW + t) + if mO S.d = 0 then 0 else S.xo (x % FW * FW + t)
def cr (e : ℕ) : ℝ := |cf (e % CI)| / 2 ^ 24 * tw2 (-S.ce (lab (e / 549755813888)) (tg e))
lemma c_up (e) : Up 3 (S.cr e) (fval (S.c e)) := by
  simpa only [c, cr, ce, eqs, show S.dr = 0 ↔ mO S.d = 0 by simp [dr, mO, eqs]] using ((cf_up _).2.mul (fexp_up _)).trans (fmul_up ..)
lemma cr_et {x i} (h : i < rl (S.sl * FW + x)) : S.cr (et (S.sl * FW + x) i) = |cf ((et (S.sl * FW + x) i) % CI)| / 2 ^ 24 * tw2 (-S.ce x (tg (et (S.sl * FW + x) i))) := by
  simp only [cr, ce, ent_ok h, row_lab h, Nat.mul_add_mod_self_right]
lemma ex_eq {t} (h : t < FW) (y x) (e : dK S.d = 0 → x = fld y (dI S.d)) : ex S.wo S.xo (mO S.d) (setf y (dO S.d) t) + S.wr y = ex S.wi S.xi (mI S.d) y + S.ce x t := by
  have ⟨a, b, c⟩ := d_ok S.d
  --> a : dO S.d < 3;  b : dI S.d < 3;  c : dK S.d ≠ 0 → dO S.d = 0 ∧ dS S.d = 16 ∧ dI S.d ≠ 0
  have k (i) : (i * FW + fld y i) / FW = i ∧ (i * FW + fld y i) % FW = fld y i ∧ fld y i % FW = fld y i := by have := fld_lt y i; /-> this : fld y i < 131072 -/ om
  have z : y % FW = fld y 0 := by simp [fld]
  simp only [ex, wi, k]
  --> ⊢ (∑ i ∈ range 3, S.wo (i * 131072 + fld (setf y (dO S.d) t) i) + if mO S.d = 0 then 0 else S.xo (fld (setf y (dO S.d) t) 0 * 131072 + fld (setf y (dO S.d) t) (mO S.d))) + S.wr y = (∑ x ∈ range 3, ((if x = S.fo then 0 else S.wo (x * 131072 + fld y x)) + if x = if S.kd = 0 then S.fi else 0 then S.u (fld y x) else 0) + if mI S.d = 0 then 0 else S.xi (fld y 0 * 131072 + fld y (mI S.d))) + S.ce x t
  simp +instances (disch := omega) only [sum_range_succ, sum_range_zero, fld_setf h a, wr, ce, mO, mI, eqs, z]
  have u (h : dK S.d = 1) (x) : S.u x = 0 := by simp [u, eqs, h]
  clear z; replace k := (k 0).2.2
  --> k : fld y 0 % 131072 = fld y 0  ⊢ (long)
  have v {x} (h : x < 3) : x = 0 ∨ x = 1 ∨ x = 2 := by om
  by_cases z : dK S.d = 0
  --> z : dK S.d = 0  ⊢ (long)
  · obtain a | a | a := v a <;> obtain b | b | b := v b <;> simp [a, b, z, e z, k, fld_setf h] <;> om
  --> z : ¬dK S.d = 0  ⊢ (long)
  by_cases w : dK S.d = 1 <;> simp [z, w, c z, u] <;> om
lemma xi_bd (x c) (v : ℕ → E) (h : ∀ t < NX, ‖v t‖ ≤ tw2 (c - S.ce x t))
    (o : 20 ≤ S.d → ∀ s t, mat (S.sl * FW + x) s ≠ 0 → mat (S.sl * FW + x) t ≠ 0 → ⟪v s, v t⟫ ≠ 0 → s = t) :
    ‖∑ t ∈ range NX, mat (S.sl * FW + x) t • v t‖ ≤ tw2 (c + 1600 - S.xi x) := by
  have e := @S.cr_et _ x
  --> e : ∀ {i : ℕ}, i < rl (S.sl * 131072 + x) → S.cr (et (S.sl * 131072 + x)i) = |cf (et (S.sl * 131072 + x)i % 4194304)| / 2 ^ 24 * tw2 (-↑(S.ce x (tg (et (S.sl * 131072 + x)i))))
  have r := S.rs.spec (l := S.sl * FW + x) (by simp) fun i h => by rw [rs_c, View.c]; /-> i : ℕ;  h : i < rl (S.sl * 131072 + x)  ⊢ fval (fmul (df (et (S.sl * 131072 + x)i % 4194304 / 2)) (fexp (S.wo (S.fo * 131072 + tg (et (S.sl * 131072 + x)i)) + if S.dr = 0 then 0 else S.xo (lab (et (S.sl * 131072 + x)i / 549755813888) % 131072 * 131072 + tg (et (S.sl * 131072 + x)i))))) ≤ 1.1 / 2 ^ 18 -/ apply ef_bd h
  have z := @sr_le _ (S.sl * FW + x) S.sl (by simp)
  --> z : 0 < rl (S.sl * 131072 + x) → sr S.sl ≤ row (S.sl * 131072 + x)
  rw [xi, Rows.r0]; generalize S.sl * FW + x = l at *
  --> l : ℕ;  o : 20 ≤ S.d → ∀ (s t : ℕ), mat l s ≠ 0 → mat l t ≠ 0 → ⟪v s, v t⟫ ≠ 0 → s = t
  --> e : ∀ {i : ℕ}, i < rl l → S.cr (et l i) = |cf (et l i % 4194304)| / 2 ^ 24 * tw2 (-↑(S.ce x (tg (et l i))))
  --> r : have p := S.rs.seg l / 131072; (S.rs.seg l % 131072 = rl l ∧ p < 2 ^ 28 ∧ (0 < rl l → p + rl l = st (row l + 1) - S.rs.p0)) ∧ TS S.rs.sc.t (fun p => S.rs.c (S.rs.en p)) p (rl l) ∧ (∀ i < rl l, ∃ j < rl l, S.rs.en (p + i) = et l j) ∧ ∀ (f : ℕ → ℝ), ∑ i ∈ range (rl l), f (S.rs.en (p + i)) = ∑ i ∈ range (rl l), f (et l i)
  --> z : 0 < rl l → sr S.sl ≤ row l
  --> ⊢ ‖∑ t ∈ range 65536, mat l t • v t‖ ≤ tw2 (c + 1600 - ↑(S.rm (row l - sr S.rs.sl)))
  have k (i) (a : i < rl l) : ‖cf ((et l i) % CI) • v (tg (et l i))‖ ≤ tw2 c * 2 ^ 24 * fval (S.c (et l i)) := by
    grw [norm_smul, h _ (ent_ok a).2.2, ← (S.c_up _).le, e a, sub_eq_add_neg, ← tw2_mul, Real.norm_eq_abs]; /-> ⊢ |cf (et l i % 4194304)| * (tw2 c * tw2 (-↑(S.ce x (tg (et l i))))) ≤ tw2 c * 2 ^ 24 * (|cf (et l i % 4194304)| / 2 ^ 24 * tw2 (-↑(S.ce x (tg (et l i))))) -/ linarith
  obtain n | n := Nat.eq_zero_or_pos (rl l); simp [mat, n]; /-> n : rl l = 0  ⊢ 0 ≤ tw2 (c + 1600 - ↑(S.rm (row l - sr S.sl))) -/ positivity
  --> n : rl l > 0
  simp only [rm, Rows.r0, rs_sl, Nat.add_sub_cancel' (z n)]
  --> ⊢ ‖∑ t ∈ range 65536, mat l t • v t‖ ≤ tw2 (c + 1600 - ↑(flog (if S.d < 20 then S.rs.sc.t (st (row l + 1) - S.rs.p0) else S.n2 (st (row l)) (rl l))))
  suffices _ ≤ tw2 c * 2 ^ 24 * fval (if S.d < 20 then S.rs.sc.t (st (row l + 1) - S.rs.p0) else S.n2 (st (row l)) (rl l)) from
    this.trans (by grw [flog_le, two_tw, tw2_mul, tw2_mul]; /-> this : ‖∑ t ∈ range 65536, mat l t • v t‖ ≤ tw2 c * 2 ^ 24 * fval (if S.d < 20 then S.rs.sc.t (st (row l + 1) - S.rs.p0) else S.n2 (st (row l)) (rl l))  ⊢ tw2 (c + ↑24 * 64 + (64 - …)) ≤ tw2 (c + 1600 - ↑(flog (if S.d < 20 then S.rs.sc.t (st (row l + 1) - S.rs.p0) else S.n2 (st (row l)) (rl l)))) -/ exact tw2_le (by push_cast; /-> ⊢ c + 24 * 64 + … ≤ c + 1600 - … -/ linarith))
  --> ⊢ ‖∑ t ∈ range 65536, mat l t • v t‖ ≤ tw2 c * 2 ^ 24 * fval …
  split_ifs with d
  --> d : S.d < 20
  --> ⊢ ‖∑ t ∈ range 65536, mat l t • v t‖ ≤ tw2 c * 2 ^ 24 * fval (S.rs.sc.t (st (row l + 1) - S.rs.p0))
  · have := r.2.1.le (Nat.sub_one_lt_of_lt n)
    --> this : ∑ j ∈ range (rl l - 1 + 1), fval (S.rs.c (S.rs.en (S.rs.seg l / 131072 + j))) ≤ fval (S.rs.sc.t (S.rs.seg l / 131072 + (rl l - 1 + 1)))
    rw [Nat.sub_add_cancel n, r.1.2.2 n, r.2.2.2 fun e => fval (S.rs.c e)] at this
    --> this : ∑ i ∈ range (rl l), fval (S.rs.c (et l i)) ≤ fval (S.rs.sc.t (st (row l + 1) - S.rs.p0))
    grw [norm_sum_le, ← (wid l).sum fun m t => ‖m • v t‖, ← this, mul_sum]; /-> ⊢ ∑ i ∈ range (rl l), ‖cf (et l i % 4194304) • v (tg (et l i))‖ ≤ ∑ i ∈ range (rl l), tw2 c * 2 ^ 24 * fval (S.rs.c (et l i)) -/ exact rsum_le k
  --> d : ¬S.d < 20
  --> ⊢ ‖∑ t ∈ range 65536, mat l t • v t‖ ≤ tw2 c * 2 ^ 24 * fval (S.n2 (st (row l)) (rl l))
  have c2 (i) : Up 1 (fval (S.c (et l i)) ^ 2) (fval (S.c2 (st (row l)) i)) := by
    rw [c2, fval_add]; generalize S.c _ = w
    --> w : ℕ
    --> ⊢ Up 1 (fval w ^ 2) (fval (fmul (w % 18014398509481984) (w % 18014398509481984)) / 2 ^ (w / 18014398509481984 * 2))
    refine ((fmul_up ..).mul (.rfl (by positivity))).as le_rfl ?_
    --> ⊢ fval (w % 18014398509481984) * fval (w % 18014398509481984) * (2 ^ (w / 18014398509481984 * 2))⁻¹ = fval w ^ 2
    conv_rhs => rw [← Nat.mod_add_div' w ONE, fval_add]
    --> ⊢ … = (fval (w % 18014398509481984) / 2 ^ (w / 18014398509481984)) ^ 2
    ring
  refine le_of_sq_le_sq ?_ (by positivity)
  --> ⊢ ‖∑ t ∈ range 65536, mat l t • v t‖ ^ 2 ≤ (tw2 c * 2 ^ 24 * fval (S.n2 (st (row l)) (rl l))) ^ 2
  grw [mul_pow, n2, ← fval_half, ← Fsum.le _ (rl_le l) fun i h => by grw [n2_i_c, n2_i_a, (c2 i).ge, View.c, ef_bd h]; norm_num, mul_sum]
  --> ⊢ … ≤ ∑ i ∈ range (S.n2_i (st (row l)) (rl l)).n, (tw2 c * 2 ^ 24) ^ 2 * fval ((S.n2_i (st (row l)) (rl l)).c (S.n2_i (st (row l)) (rl l)).a i)
  refine Eq.trans_le ?_ (((wid l).sum fun m t => ‖m • v t‖ ^ 2).ge.trans (rsum_le fun i h => by grw [k i h, mul_pow, (c2 i).le, n2_i_c, n2_i_a]))
  --> ⊢ ‖∑ t ∈ range 65536, mat l t • v t‖ ^ 2 = ∑ t ∈ range 65536, ‖mat l t • v t‖ ^ 2
  simp only [← real_inner_self_eq_norm_sq, sum_inner]
  --> ⊢ ∑ i ∈ range 65536, ⟪mat l i • v i, ∑ t ∈ range 65536, mat l t • v t⟫ = ∑ x ∈ range 65536, ⟪mat l x • v x, mat l x • v x⟫
  refine sum_congr rfl fun s h => (inner_sum ..).trans (sum_eq_single_of_mem s h fun t _ n => ?_)
  --> s : ℕ;  h : s ∈ range 65536;  t : ℕ;  x✝ : t ∈ range 65536;  n : t ≠ s
  --> ⊢ ⟪mat l s • v s, mat l t • v t⟫ = 0
  have := o (not_lt.1 d) s t; simp [real_inner_smul_left, real_inner_smul_right]; clear * - this n; /-> this : mat l s ≠ 0 → mat l t ≠ 0 → ⟪v s, v t⟫ ≠ 0 → s = t  ⊢ mat l t = 0 ∨ mat l s = 0 ∨ ⟪v s, v t⟫ = 0 -/ tauto

theorem bnd {c} (j : S.J < 2) (h : ∀ y, ‖Φ y‖ ≤ tw2 (c - ex S.wo S.xo (mO S.d) y)) (o : 20 ≤ S.d → Keep Φ S.d) (y) :
    ‖op S.J S.d Φ y‖ ≤ tw2 (c + S.off - ex S.wi S.xi (mI S.d) y) := by
  have ⟨d1, _, d⟩ := d_ok S.d
  --> d1 : dO S.d < 3;  left✝ : dI S.d < 3;  d : dK S.d ≠ 0 → dO S.d = 0 ∧ dS S.d = 16 ∧ dI S.d ≠ 0
  have k (x) (e : dK S.d = 0 → x = fld y (dI S.d)) := S.xi_bd x (c + S.wr y - ex S.wi S.xi (mI S.d) y) (fun t => Φ (setf y (dO S.d) t))
    (fun t l => (h _).trans (tw2_le (by have := S.ex_eq (t := t) (by om) y x e; rify at this; linarith))) fun l s t a b n => by
      --> x : ℕ;  e : dK S.d = 0 → x = fld y (dI S.d);  l : 20 ≤ S.d;  s t : ℕ
      --> a : mat (S.sl * 131072 + x) s ≠ 0;  b : mat (S.sl * 131072 + x) t ≠ 0
      --> n : ⟪Φ (setf y (dO S.d) s), Φ (setf y (dO S.d) t)⟫ ≠ 0  ⊢ s = t
      have := o l _ _ n; have u := wid _ _ a; have v := wid _ _ b
      --> this : fld (setf y (dO S.d) s) (dO S.d) % dM S.d = fld (setf y (dO S.d) t) (dO S.d) % dM S.d
      --> u : s < 65536;  v : t < 65536
      simp (disch := omega) only [fld_setf, if_true, dM] at this
      --> this : (s % if dS S.d = 2 then 512 else 131072) = t % if dS S.d = 2 then 512 else 131072
      split_ifs at this with z; swap; /-> z : ¬dS S.d = 2;  this : s % 131072 = t % 131072 -/ om
      --> z : dS S.d = 2;  this : s % 512 = t % 512
      rw [e (by om), show S.sl = 2 by simp [eqs, z, slc]] at a b
      --> a : mat (2 * 131072 + fld y (dI S.d)) s ≠ 0;  b : mat (2 * 131072 + fld y (dI S.d)) t ≠ 0
      have a := (mat_hf a (fld_lt ..) (by simp)).symm.trans (mat_hf b (fld_lt ..) (by simp))
      --> a : hf 2 s = hf 2 t
      simp [hf] at a; /-> a : s / 512 = t / 512 -/ om
  --> k : ∀ (x : ℕ), (dK S.d = 0 → x = fld y (dI S.d)) → ‖∑ t ∈ range 65536, mat (S.sl * 131072 + x) t • Φ (setf y (dO S.d) t)‖ ≤ tw2 (c + ↑(S.wr y) - ↑(ex S.wi S.xi (mI S.d) y) + 1600 - ↑(S.xi x))
  grw [op, norm_sum_le, ← S.eqs.2.2.2, dN]
  --> ⊢ ∑ i ∈ range (if dK S.d < 2 then 1 else if chi S.J ≤ fld y 0 then 0 else if dK S.d = 3 then nsb (fld y (dI S.d)) else 1), ‖∑ t ∈ range 65536, mat (S.sl * 131072 + dL S.d y i) t • Φ (setf y (dO S.d) t)‖ ≤ …
  by_cases a : dK S.d < 2
  --> a : dK S.d < 2
  · grw [if_pos a, sum_range_one, k _ (by simp +contextual [dL])]; refine tw2_le ?_
    --> ⊢ c + ↑(S.wr y) - ↑(ex S.wi S.xi (mI S.d) y) + 1600 - ↑(S.xi (dL S.d y 0)) ≤ c + ↑S.off - ↑(ex S.wi S.xi (mI S.d) y)
    obtain e | e : dK S.d = 0 ∨ dK S.d = 1 := by om
    all_goals simp [wr, u, off, dL, eqs, e, fld.eq_1 y 0]; linarith
  --> a : ¬dK S.d < 2
  rw [if_neg a]; obtain b | b := le_or_gt (chi S.J) (fld y 0); simp [b]; /-> b : chi S.J ≤ fld y 0  ⊢ 0 ≤ tw2 (c + ↑S.off - ↑(ex S.wi S.xi (mI S.d) y)) -/ positivity
  --> b : fld y 0 < chi S.J  ⊢ ∑ i ∈ range (if chi S.J ≤ fld y 0 then 0 else …), … ≤ …
  have ⟨n0, n1⟩ : dK S.d ≠ 0 ∧ dK S.d ≠ 1 := by om
  let f (s) := ‖∑ t ∈ range NX, mat (S.sl * FW + (fld y 0 * FW + s)) t • Φ (setf y (dO S.d) t)‖
  trans ∑ s ∈ range FW, f s
  --> ⊢ … ≤ ∑ s ∈ range 131072, f s
  · simp only [b.not_ge, dL, n0, if_false]; split_ifs
    --> h✝ : dK S.d = 3
    --> ⊢ ∑ x ∈ range (nsb (fld y (dI S.d))), ‖∑ x_1 ∈ range 65536, mat (S.sl * 131072 + (fld y 0 * 131072 + pdep (fld y (dI S.d)) x)) x_1 • Φ (setf y (dO S.d) x_1)‖ ≤ ∑ s ∈ range 131072, f s
    · refine ((pdep_ok (fld_lt ..)).2 _ (fld_lt ..) le_rfl f).trans_le (rsum_le fun s _ => mul_le_of_le_one_left (norm_nonneg _) ?_)
      --> s : ℕ;  x✝ : s < 131072  ⊢ ↑(sbs s (fld y (dI S.d))) ≤ 1
      rw [sbs_eq]; /-> ⊢ ↑(if ∀ z ∈ range 18, s.testBit z = true → (fld y (dI S.d)).testBit z = true then 1 else 0) ≤ 1 -/ split_ifs <;> simp
    --> h✝ : ¬dK S.d = 3
    --> ⊢ ∑ x ∈ range 1, ‖∑ x ∈ range 65536, mat (S.sl * 131072 + (fld y 0 * 131072 + fld y (dI S.d))) x • Φ (setf y (dO S.d) x)‖ ≤ ∑ s ∈ range 131072, f s
    · rw [sum_range_one]; /-> ⊢ … ≤ ∑ s ∈ range 131072, f s -/ exact single_le_sum (f := f) (fun _ _ => norm_nonneg _) (mem_range.2 (fld_lt ..))
  --> ⊢ ∑ s ∈ range 131072, f s ≤ tw2 (c + ↑S.off - ↑(ex S.wi S.xi (mI S.d) y))
  rw [← row_sum (lK 8 S.J (fld y 0)) _ f fun s n => ?_]; swap
  --> s : ℕ;  n : f s ≠ 0  ⊢ (s < 65536 → s < 131072) ∧ (s < 131072 → ∃ c, Has (lK 8 S.J (fld y 0)) s c)
  · have ⟨t, _, n⟩ := exists_ne_zero_of_sum_ne_zero (norm_ne_zero_iff.1 n)
    --> t : ℕ;  left✝ : t ∈ range 65536
    --> n : mat (S.sl * 131072 + (fld y 0 * 131072 + s)) t • Φ (setf y (dO S.d) t) ≠ 0
    have ⟨_, n⟩ := mat_has (left_ne_zero_of_smul n)
    --> n : Has (S.sl * 131072 + (fld y 0 * 131072 + s)) t w✝
    rw [← add_assoc, ← add_mul, show S.sl = fsl S.J by simp [eqs, d n0, slc]] at n
    --> n : Has ((fsl S.J + fld y 0) * 131072 + s) t w✝
    exact ⟨by om, fun l => ⟨_, (n.f j b l).1⟩⟩
  --> ⊢ ∑ i ∈ range (rl (lK 8 S.J (fld y 0))), f (tg (et (lK 8 S.J (fld y 0))i)) ≤ …
  have := (S.n1_i (st (row (lK 8 S.J (fld y 0))) * FW + fld y 0) (rl (lK 8 S.J (fld y 0)))).le (rl_le _) fun i _ => by
    --> i : ℕ
    --> x✝ : i < (S.n1_i (st (row (lK 8 S.J (fld y 0))) * 131072 + fld y 0) (rl (lK 8 S.J (fld y 0)))).n
    --> ⊢ fval ((S.n1_i (st (row (lK 8 S.J (fld y 0))) * 131072 + fld y 0) (rl (lK 8 S.J (fld y 0)))).c (S.n1_i (st (row (lK 8 S.J (fld y 0))) * 131072 + fld y 0) (rl (lK 8 S.J (fld y 0)))).a i) ≤ 1.1 / 2 ^ 18
    rw [n1_i_c, c1, fexp]; exact (fval_le 18 (by om)).trans (by norm_num)
  --> this : ∑ i ∈ range (S.n1_i (st (row (lK 8 S.J (fld y 0))) * 131072 + fld y 0) (rl (lK 8 S.J (fld y 0)))).n, fval ((S.n1_i (st (row (lK 8 S.J (fld y 0))) * 131072 + fld y 0) (rl (lK 8 S.J (fld y 0)))).c (S.n1_i (st (row (lK 8 S.J (fld y 0))) * 131072 + fld y 0) (rl (lK 8 S.J (fld y 0)))).a i) ≤ fval (S.n1_i (st (row (lK 8 S.J (fld y 0))) * 131072 + fld y 0) (rl (lK 8 S.J (fld y 0)))).out
  have e (p) : (p * FW + fld y 0) % FW = fld y 0 ∧ (p * FW + fld y 0) / FW = p := by have := fld_lt y 0; /-> this : fld y 0 < 131072 -/ om
  grw [flog_le (Fsum.out _), ← n1_def, show flog _ = S.wr y by simp only [wr, u, eqs, n0, n1, if_false]] at this
  --> this : … ≤ tw2 (64 - ↑(S.wr y))
  simp only [n1_i_c, n1_i_a, n1_i_n, c1, e] at this
  --> this : ∑ x ∈ range (rl (lK 8 S.J (fld y 0))), fval (fexp (S.xi (fld y 0 * 131072 + tg (et (lK 8 S.J (fld y 0))x)) + 1152)) ≤ tw2 (64 - ↑(S.wr y))
  grw [← (fexp_up _).le, ← mul_le_mul_iff_right₀ (tw2_pos (c + S.wr y - ex S.wi S.xi (mI S.d) y + 2752)), mul_sum] at this
  --> this : ∑ i ∈ range (rl (lK 8 S.J (fld y 0))), tw2 (c + ↑(S.wr y) - ↑(ex S.wi S.xi (mI S.d) y) + 2752) * tw2 (-↑(S.xi (fld y 0 * 131072 + tg (et (lK 8 S.J (fld y 0))i)) + 1152)) ≤ tw2 (c + ↑(S.wr y) - ↑(ex S.wi S.xi (mI S.d) y) + 2752) * tw2 (64 - ↑(S.wr y))
  simp only [tw2_mul] at this
  --> this : ∑ x ∈ range (rl (lK 8 S.J (fld y 0))), tw2 (… + 2752 + -↑(S.xi (fld y 0 * 131072 + tg (et (lK 8 S.J (fld y 0))x)) + 1152)) ≤ tw2 (… + 2752 + (64 - ↑(S.wr y)))
  exact (rsum_le fun i _ => (k _ (by om)).trans (tw2_le (by push_cast; linarith))).trans (this.trans (tw2_le (by simp only [off, eqs, a]; push_cast; /-> ⊢ c + ↑(S.wr y) - ↑(ex S.wi S.xi (mI S.d) y) + 2752 + (64 - ↑(S.wr y)) ≤ c + 2816 - ↑(ex S.wi S.xi (mI S.d) y) -/ linarith)))

/-- The part of `Step.Ok` that concerns one branch. -/
lemma ok (y j l la : ℕ) (h : la < 4096) (c) (Φ : ℕ → ℝ) : let s := S.rs.seg (S.lb y j)
    s / FW < 2 ^ 28 ∧ TS S.rs.sc.t (fun p => S.c (S.rs.en p)) (s / FW) (s % FW) ∧
    tw2 (l + ex S.wi S.xi (mI S.d) y - (c + S.off)) * ∑ t ∈ range NX, mat (slc S.J (dS S.d) * FW + dL S.d y j) t • Φ (setf y (dO S.d) t) =
    ∑ i ∈ range (s % FW), let e := S.rs.en (s / FW + i); let z := setf y S.fo (tg e)
      tw2 (S.wr y + l + (7168 - la - S.off) : ℕ) / 2 ^ 88 * S.cr e * ((-1) ^ e * (tw2 (la + ex S.wo S.xo (mO S.d) z - c) * Φ z)) := by
  have ⟨⟨a, b, _⟩, t, _, s⟩ := S.rs.spec (l := S.lb y j) (by simp [lb_eq]) fun i h => by rw [rs_c, View.c]; /-> i : ℕ;  h : i < rl (S.lb y j)  ⊢ fval (fmul (df (et (S.lb y j)i % 4194304 / 2)) (fexp (S.wo (S.fo * 131072 + tg (et (S.lb y j)i)) + if S.dr = 0 then 0 else S.xo (lab (et (S.lb y j)i / 549755813888) % 131072 * 131072 + tg (et (S.lb y j)i))))) ≤ 1.1 / 2 ^ 18 -/ apply ef_bd h
  --> a : S.rs.seg (S.lb y j) % 131072 = rl (S.lb y j);  b : S.rs.seg (S.lb y j) / 131072 < 2 ^ 28
  --> right✝ : 0 < rl (S.lb y j) → S.rs.seg (S.lb y j) / 131072 + rl (S.lb y j) = st (row (S.lb y j) + 1) - S.rs.p0
  --> t : TS S.rs.sc.t (fun p => S.rs.c (S.rs.en p)) (S.rs.seg (S.lb y j) / 131072) (rl (S.lb y j))
  --> left✝ : ∀ i < rl (S.lb y j), ∃ j_1 < rl (S.lb y j), S.rs.en (S.rs.seg (S.lb y j) / 131072 + i) = et (S.lb y j)j_1
  --> s : ∀ (f : ℕ → ℝ), ∑ i ∈ range (rl (S.lb y j)), f (S.rs.en (S.rs.seg (S.lb y j) / 131072 + i)) = ∑ i ∈ range (rl (S.lb y j)), f (et (S.lb y j)i)
  refine ⟨b, a ▸ t, ?_⟩
  --> ⊢ … = ∑ i ∈ range (S.rs.seg (S.lb y j) % 131072), let e := S.rs.en (S.rs.seg (S.lb y j) / 131072 + i); …
  rw [← S.eqs.2.2.2, ← (wid _).sum fun m t => m • Φ (setf y (dO S.d) t), mul_sum, a, s fun e => let z := setf y S.fo (tg e); _ * S.cr e * ((-1) ^ e * (tw2 (la + ex S.wo S.xo (mO S.d) z - c) * Φ z)), lb_eq]
  --> ⊢ ∑ i ∈ range (rl (S.sl * 131072 + dL S.d y j)), … * cf (et (S.sl * 131072 + dL S.d y j)i % 4194304) • Φ (setf y (dO S.d) (tg (et (S.sl * 131072 + dL S.d y j)i))) = ∑ i ∈ range (rl (S.sl * 131072 + dL S.d y j)), let z := setf y S.fo (tg (et (S.sl * 131072 + dL S.d y j)i)); … * S.cr (et (S.sl * 131072 + dL S.d y j)i) * ((-1) ^ et (S.sl * 131072 + dL S.d y j)i * …)
  refine rsum_eq fun i k => ?_
  --> i : ℕ;  k : i < rl (S.sl * 131072 + dL S.d y j)
  --> ⊢ tw2 (↑l + ↑(ex S.wi S.xi (mI S.d) y) - (c + ↑S.off)) * cf (et (S.sl * 131072 + dL S.d y j)i % 4194304) • Φ (setf y (dO S.d) (tg (et (S.sl * 131072 + dL S.d y j)i))) = let z := setf y S.fo (tg (et (S.sl * 131072 + dL S.d y j)i)); tw2 ↑(S.wr y + l + (7168 - la - S.off)) / 2 ^ 88 * S.cr (et (S.sl * 131072 + dL S.d y j)i) * ((-1) ^ et (S.sl * 131072 + dL S.d y j)i * (tw2 (↑la + ↑(ex S.wo S.xo (mO S.d) z) - c) * Φ z))
  have e := S.ex_eq ((ent_ok k).2.2.trans (by simp)) y (dL S.d y j) (by simp +contextual [dL])
  --> e : ex S.wo S.xo (mO S.d) (setf y (dO S.d) (tg (et (S.sl * 131072 + dL S.d y j)i))) + S.wr y = ex S.wi S.xi (mI S.d) y + S.ce (dL S.d y j) (tg (et (S.sl * 131072 + dL S.d y j)i))
  have o : 7168 - la - S.off + la + S.off = 7168 := by rw [off]; /-> ⊢ ((7168 - la - if S.kd < 2 then 1600 else 2816) + la + if S.kd < 2 then 1600 else 2816) = 7168 -/ om
  simp only [S.cr_et k, S.eqs.2.2.1, smul_eq_mul]; generalize ent _ = x, 7168 - la - S.off = n at e o ⊢
  --> x n : ℕ
  --> e : ex S.wo S.xo (mO S.d) (setf y (dO S.d) (tg x)) + S.wr y = ex S.wi S.xi (mI S.d) y + S.ce (dL S.d y j) (tg x)
  --> o : n + la + S.off = 7168
  --> ⊢ … * (cf (x % 4194304) * Φ (setf y (dO S.d) (tg x))) = tw2 ↑(S.wr y + l + n) / 2 ^ 88 * (|cf (x % 4194304)| / 2 ^ 24 * tw2 (-↑(S.ce (dL S.d y j) (tg x)))) * ((-1) ^ x * (tw2 (↑la + ↑(ex S.wo S.xo (mO S.d) (setf y (dO S.d) (tg x))) - c) * Φ (setf y (dO S.d) (tg x))))
  nth_rw 1 [(cf_up _).1, neg_one_pow_eq_pow_mod_two, Nat.mod_mod_of_dvd _ (by simp), ← neg_one_pow_eq_pow_mod_two]
  --> ⊢ … * ((-1) ^ x * |cf (x % 4194304)| * Φ (setf y (dO S.d) (tg x))) = …
  have : tw2 (l + ex S.wi S.xi (mI S.d) y - (c + S.off)) =
    tw2 (S.wr y + l + n : ℕ) * tw2 (-S.ce (dL S.d y j) (tg x)) * tw2 (la + ex S.wo S.xo (mO S.d) (setf y (dO S.d) (tg x)) - c) / 2 ^ 112 := by
      rw [two_tw, tw2_mul, tw2_mul, tw2_div]; rify at e o ⊢; congr 1; /-> e : ↑(ex S.wo S.xo (mO S.d) (setf y (dO S.d) (tg x))) + ↑(S.wr y) = ↑(ex S.wi S.xi (mI S.d) y) + ↑(S.ce (dL S.d y j) (tg x));  o : ↑n + ↑la + ↑S.off = 7168  ⊢ ↑l + ↑(ex S.wi S.xi (mI S.d) y) - (c + ↑S.off) = ↑(S.wr y) + ↑l + ↑n + -↑(S.ce (dL S.d y j) (tg x)) + … - 112 * 64 -/ linarith
  rw [this]; /-> ⊢ tw2 ↑(S.wr y + l + n) * tw2 (-↑(S.ce (dL S.d y j) (tg x))) * … / 2 ^ 112 * ((-1) ^ x * |cf (x % 4194304)| * Φ (setf y (dO S.d) (tg x))) = tw2 ↑(S.wr y + l + n) / 2 ^ 88 * (|cf (x % 4194304)| / 2 ^ 24 * tw2 (-↑(S.ce (dL S.d y j) (tg x)))) * ((-1) ^ x * (tw2 (↑la + ↑(ex S.wo S.xo (mO S.d) (setf y (dO S.d) (tg x))) - c) * Φ (setf y (dO S.d) (tg x)))) -/ ring

end View
end G
end
end

section -- A.Job



noncomputable section
set_option maxHeartbeats 400000
namespace G
open Finset Numerics RealInnerProductSpace

section
variable {E : Type} [NormedAddCommGroup E] [InnerProductSpace ℝ E]
def ops (J i : ℕ) (Φ : ℕ → E) : ℕ → ℕ → E | 0 => Φ | k + 1 => op J (prg i k) (ops J i Φ k)
lemma ops_map (f : E →ₗ[ℝ] ℝ) (J i Φ k y) : f (ops J i Φ k y) = ops J i (fun y => f (Φ y)) k y := by
  induction k generalizing y <;> simp only [ops, op, map_sum, map_smul, *]
end
lemma prg_ok : ∀ i < 8, mO (prg i 0) = 0 ∧ mO (prg i 9) = 0 ∧ ∀ k < 9, mO (prg i (k + 1)) = mI (prg i k) := by decide +kernel
lemma prg_keep (i : Fin 8) (k t : Fin 9) : t.1 < k ∧ 20 ≤ prg i k ∧ dO (prg i t) = dO (prg i k) → dM (prg i k) = 512 ∧ dS (prg i t) = 3 ∧ dI (prg i t) = dO (prg i t) := by
  decide +kernel +revert
def pI (j i : ℕ) := j / 8 % 4 * 2 + i
def vw (j i : ℕ) : ℕ → View
  | 0 => ⟨j / 32, prg (pI j i) 0, jl j 0 i / 4096, Job.wf ⟨j, id⟩, idn⟩
  | k + 1 => ⟨j / 32, prg (pI j i) (k + 1), jl j (k + 1) i / 4096, (vw j i k).wi, (vw j i k).xi⟩
lemma vw_eq (j i k) : (vw j i k).J = j / 32 ∧ (vw j i k).d = prg (pI j i) k := by cases k <;> simp only [vw, and_self]
def sg (j k : ℕ) : Stage := ⟨j, k, (vw j 0 k).wo, (vw j 0 k).xo, (vw j 1 k).wo, (vw j 1 k).xo⟩
lemma sg_ab (j k) : (sg j k).a = vw j 0 k ∧ (sg j k).b = vw j 1 k ∧ (sg j k).k = k := by
  cases k <;> simp only [sg, vw, pI, Stage.a, Stage.b, Stage.J, Stage.da, Stage.db, and_self]
def Stage.step (s : Stage) (T : Step) (r : ℕ → ℕ) : Step := ⟨T.ld.tot, T.ko, T.xo, (sg s.j (s.k + 1)).lam, s.g, s.ns, s.seg, s.T, s.en, s.c, s.nk, s.cl, s.op, r⟩
def sp (j : ℕ) (T : Step) (ω : ℕ → ℕ → ℕ) (k : ℕ) (r : ℕ → ℕ) : Step :=
  if k < 8 then (sg j k).step (sp j T ω (k + 1) (ω (k + 1))) r else let s := sg j k; ⟨T.n, T.key, T.x, T.lam, s.g, s.ns, s.seg, s.T, s.en, s.c, s.nk, s.cl, s.op, r⟩
def xp (j i k y : ℕ) : ℝ := ex (vw j i k).wo (vw j i k).xo (mO (vw j i k).d) y - ∑ t ∈ range k, ((vw j i t).off : ℝ)
lemma xp_succ (j) {i k} (a : i < 2) (b : k < 9) (y) : let S := vw j i k; xp j i (k + 1) y = ex S.wi S.xi (mI S.d) y - (∑ t ∈ range k, ((vw j i t).off : ℝ) + S.off) := by
  simp only [xp, vw_eq, (prg_ok (pI j i) (by rw [pI]; om)).2.2 k b, sum_range_succ, vw]
def tst (j : ℕ) (Φ : ℕ → ℝ) (k : ℕ) (l : ℕ → ℕ) (y : ℕ) : ℝ :=
  if y < BR ∨ k = 0 then tw2 (l y + xp j 0 k y) * ops (j / 32) (pI j 0) Φ k y else tw2 (l y + xp j 1 k (y % BR)) * ops (j / 32) (pI j 1) Φ k (y % BR)
lemma xp_zero (j) {i} (a : i < 2) (y) : xp j i 0 y = ex (Job.wf ⟨j, id⟩) idn 0 y := by simp [xp, vw, (prg_ok (pI j i) (by rw [pI]; om)).1]

lemma tst_hi (j Φ k) {z} (l : z < BR) : tst j Φ k (sg j k).lam (z + min k 1 * BR) = tw2 ((sg j k).lb + xp j 1 k z) * ops (j / 32) (pI j 1) Φ k z := by
  cases k <;> simp [tst, Stage.lam, l, xp_zero, ops.eq_1, show z % BR = z by om, Stage.la, Stage.lb, sg_ab]
lemma prg_fix : ∀ p < 4, ∀ i < 2, ∀ k < 2 + 3 * i, 2 ≠ dO (prg (p * 2 + i) k) := by decide +kernel
lemma fld_fix (j) {i k t} (a : i < 2) (b : k < 2 + 3 * i) (c : t < FW) (y) : fld (setf y (dO (prg (pI j i) k)) t) 2 = fld y 2 :=
  (fld_setf c (d_ok _).1 (by simp) y).trans (if_neg (prg_fix _ (by om) i a k b))
lemma ops_loc (j J) {i k} (a : i < 2) (b : k < 2 + 3 * i) {Φ Ψ : ℕ → ℝ} {y} (h : ∀ z, fld z 2 = fld y 2 → Φ z = Ψ z) : ops J (pI j i) Φ k y = ops J (pI j i) Ψ k y := by
  induction k generalizing y with
  --> b : 0 < 2 + 3 * i  ⊢ ops J (pI j i) Φ 0 y = ops J (pI j i) Ψ 0 y
  | zero => exact h _ rfl
  --> ih : k < 2 + 3 * i → ∀ {y : ℕ}, (∀ (z : ℕ), fld z 2 = fld y 2 → Φ z = Ψ z) → ops J (pI j i) Φ k y = ops J (pI j i) Ψ k y
  --> b : k + 1 < 2 + 3 * i  ⊢ ops J (pI j i) Φ (k + 1) y = ops J (pI j i) Ψ (k + 1) y
  | succ k ih => exact rsum_eq fun _ _ => rsum_eq fun t _ => congrArg _ (ih (by om) (by rwa [fld_fix j a (by om) (by om)]))

variable [F : Fact Facts]
lemma stage_ok (j Φ) {k} (h : k < 9) (n key x l r) : let s := sg j k
    Step.Ok ⟨n, key, x, l, s.g, s.ns, s.seg, s.T, s.en, s.c, s.nk, s.cl, s.op, r⟩ (tst j Φ k s.lam) (tst j Φ (k + 1) l) := by
  have ⟨ea, eb, ek⟩ := sg_ab j k
  --> ea : (sg j k).a = vw j 0 k;  eb : (sg j k).b = vw j 1 k;  ek : (sg j k).k = k
  have hi := @tst_hi j Φ k
  --> hi : ∀ {z : ℕ}, z < 2251799813685248 → tst j Φ k (sg j k).lam (z + min k 1 * 2251799813685248) = tw2 (↑(sg j k).lb + xp j 1 k z) * ops (j / 32) (pI j 1) Φ k z
  generalize sg j k = s at *
  --> s : Stage;  ea : s.a = vw j 0 k;  eb : s.b = vw j 1 k;  ek : s.k = k
  --> hi : ∀ {z : ℕ}, z < 2251799813685248 → tst j Φ k s.lam (z + min k 1 * 2251799813685248) = tw2 (↑s.lb + xp j 1 k z) * ops (j / 32) (pI j 1) Φ k z
  --> ⊢ let s := s; …
  have ⟨la, lb⟩ : s.la < 4096 ∧ s.lb < 4096 := by rw [Stage.la, Stage.lb]; /-> ⊢ jl s.j s.k (0 * min s.k 1) % 4096 < 4096 ∧ jl s.j s.k (1 * min s.k 1) % 4096 < 4096 -/ om
  have v (S : View) (y) : S.ns y = dN S.J S.d y := by simp only [View.ns, dN, View.eqs, fld.eq_1 y 0, if_true]
  have o (S : View) : S.off ≤ 2816 := by rw [View.off]; /-> ⊢ (if S.kd < 2 then 1600 else 2816) ≤ 2816 -/ om
  refine ⟨fun p => if p < 536870912 then s.a.cr (s.a.rs.en p) else s.b.cr (s.b.rs.en (p - 536870912)), fun p => ?_, fun y => ⟨?_, ?_⟩⟩ <;> dsimp only
  --> p : ℕ
  --> ⊢ Up 3 (if p < 536870912 then s.a.cr (s.a.rs.en p) else s.b.cr (s.b.rs.en (p - 536870912))) (fval (s.c p))
  · rw [Stage.c]; /-> ⊢ Up 3 … (fval (if p < 536870912 then s.a.c (s.a.rs.en p) else s.b.c (s.b.rs.en (p - 536870912)))) -/ split_ifs <;> apply View.c_up
  --> y : ℕ  ⊢ 0 < s.g y (l y)
  · have := o s.a; have := o s.b; rw [Stage.g]; /-> this✝ : s.a.off ≤ 2816;  this : s.b.off ≤ 2816  ⊢ 0 < if y < 2251799813685248 then s.a.wr y + l y + (7168 - s.la - s.a.off) else s.b.wr (y % 2251799813685248) + l y + (7168 - s.lb - s.b.off) -/ om
  --> y : ℕ  ⊢ (long)
  rw [tst]
  by_cases e : y < BR <;> simp only [Stage.seg, Stage.g, Stage.ns, Stage.nk, e, if_true, if_false, true_or, false_or, k.succ_ne_zero, ops, op, mul_sum (range (dN ..)), v, ea, eb, ek, vw_eq]
  --> e : y < 2251799813685248  ⊢ (long)
  · have a (i) := (vw j 0 k).ok y i (l y) _ la (∑ t ∈ range k, ((vw j 0 t).off : ℝ)) (ops (j / 32) (pI j 0) Φ k)
    refine ⟨fun i _ => ⟨(a i).1.trans (by simp), fun t l => ?_⟩, rsum_eq fun i _ => Eq.trans ?_ ((a i).2.2.trans (rsum_eq fun t l => ?_))⟩ <;> have := (a i).1
    --> i : ℕ;  x✝ : i < dN (j / 32) (prg (pI j 0) k) y;  t : ℕ
    --> l : t < (vw j 0 k).rs.seg ((vw j 0 k).lb y i) % 131072
    --> this : (vw j 0 k).rs.seg ((vw j 0 k).lb y i) / 131072 < 2 ^ 28
    --> ⊢ Up 1 ((if t = 0 then 0 else fval (s.T ((vw j 0 k).rs.seg ((vw j 0 k).lb y i) / 131072 + t))) + fval (s.c ((vw j 0 k).rs.seg ((vw j 0 k).lb y i) / 131072 + t))) (fval (s.T ((vw j 0 k).rs.seg ((vw j 0 k).lb y i) / 131072 + (t + 1))))
    · simpa (disch := omega) only [Stage.T, Stage.c, if_pos, ea] using (a i).2.1 t l
    --> i : ℕ;  x✝ : i < dN (j / 32) (prg (pI j 0) k) y
    --> this : (vw j 0 k).rs.seg ((vw j 0 k).lb y i) / 131072 < 2 ^ 28  ⊢ (long)
    · simp only [xp_succ j two_pos h y, vw_eq, add_sub_assoc]
    --> i : ℕ;  x✝ : i < dN (j / 32) (prg (pI j 0) k) y;  t : ℕ
    --> l : t < (vw j 0 k).rs.seg ((vw j 0 k).lb y i) % 131072
    --> this : (vw j 0 k).rs.seg ((vw j 0 k).lb y i) / 131072 < 2 ^ 28  ⊢ (long)
    · simp (disch := omega) only [Stage.en, if_pos, ea, tst, Stage.lam, setf_lt e, true_or, if_true, xp, add_sub_assoc]
  --> e : ¬y < 2251799813685248  ⊢ (long)
  have a (i) := (vw j 1 k).ok (y % BR) i (l y) _ lb (∑ t ∈ range k, ((vw j 1 t).off : ℝ)) (ops (j / 32) (pI j 1) Φ k)
  have b (s) : (s + 70368744177664) % FW = s % FW ∧ ∀ t, (s + 70368744177664) / FW + t = s / FW + t + 536870912 := ⟨by om, by om⟩
  have c (s) : ¬s + 536870912 < 536870912 := by om
  simp only [TS, b, Stage.T, Stage.c, Stage.en, c, if_false, Nat.add_sub_cancel, eb]
  refine ⟨fun i _ => ⟨by have := (a i).1; om, (a i).2.1⟩, rsum_eq fun i _ => Eq.trans ?_ ((a i).2.2.trans (rsum_eq fun t l => ?_))⟩
  --> i : ℕ;  x✝ : i < dN (j / 32) (prg (pI j 1) k) (y % 2251799813685248)  ⊢ (long)
  · simp only [xp_succ j one_lt_two h _, vw_eq, add_sub_assoc]
  --> i : ℕ;  x✝ : i < dN (j / 32) (prg (pI j 1) k) (y % 2251799813685248);  t : ℕ
  --> l : t < (vw j 1 k).rs.seg ((vw j 1 k).lb (y % 2251799813685248) i) % 131072  ⊢ (long)
  simp only [hi (setf_lt (by om : y % BR < _) ..), xp, add_sub_assoc]

variable {E : Type} [NormedAddCommGroup E] [InnerProductSpace ℝ E] {e : ℕ → E} (he : Orthonormal ℝ e) {j : ℕ} (hj : j < 64)
def fin (j : ℕ) (e : ℕ → E) (y : ℕ) := tw2 (-xp j 0 0 y) • e y
include he hj
lemma ops_bd {i k} (a : i < 2) (h : k < 9) (y) : ‖ops (j / 32) (pI j i) (fin j e) k y‖ ≤ tw2 (-xp j i k y) := by
  induction k generalizing y with
  --> h : 0 < 9  ⊢ ‖ops (j / 32) (pI j i) (fin j e) 0 y‖ ≤ tw2 (-xp j i 0 y)
  | zero => simp [ops, fin, norm_smul, he.1, xp_zero, a, abs_of_pos, tw2_pos]
  | succ k ih =>
    --> ih : k < 9 → ∀ (y : ℕ), ‖ops (j / 32) (pI j i) (fin j e) k y‖ ≤ tw2 (-xp j i k y);  h : k + 1 < 9
    --> ⊢ ‖ops (j / 32) (pI j i) (fin j e) (k + 1) y‖ ≤ tw2 (-xp j i (k + 1) y)
    have c (l : 20 ≤ prg (pI j i) k) (t) (b : t ≤ k) : Keep (ops (j / 32) (pI j i) (fin j e) t) (prg (pI j i) k) := by
      induction t with
      --> b : 0 ≤ k  ⊢ Keep (ops (j / 32) (pI j i) (fin j e) 0) (prg (pI j i) k)
      | zero => intro y z n; /-> z : ℕ;  n : ⟪ops (j / 32) (pI j i) (fin j e) 0 y, ops (j / 32) (pI j i) (fin j e) 0 z⟫ ≠ 0  ⊢ fld y (dO (prg (pI j i) k)) % dM (prg (pI j i) k) = fld z (dO (prg (pI j i) k)) % dM (prg (pI j i) k) -/ rw [show y = z from of_not_not fun c => n (by simp [ops, fin, inner_smul_left, inner_smul_right, he.2 c])]
      --> ih : t ≤ k → Keep (ops (j / 32) (pI j i) (fin j e) t) (prg (pI j i) k);  b : t + 1 ≤ k
      --> ⊢ Keep (ops (j / 32) (pI j i) (fin j e) (t + 1)) (prg (pI j i) k)
      | succ t ih => exact (ih (by om)).op (d := prg (pI j i) t) (fun c => prg_keep ⟨pI j i, by rw [pI]; om⟩ ⟨k, by om⟩ ⟨t, by om⟩ ⟨b, l, c⟩) _
    simpa only [xp_succ j a (by om : k < 9) y, vw_eq, neg_sub, ops] using (vw j i k).bnd (by simp only [vw_eq]; /-> ⊢ j / 32 < 2 -/ om)
      (by simpa only [xp, neg_sub] using ih (by om)) (by simpa only [vw_eq] using (c · k le_rfl)) y

def Step.Fit (T : Step) := T.va < 2 ^ 24 ∧ T.sb.tot ≤ 2 ^ 27
open Classical in
theorem column [CompleteSpace E] (T : Step) (hT : T.n < 2 ^ 24 ∧ ∀ i < T.n, 0 < T.x i / 2) (u : E) (u1 : ‖u‖ ≤ 1) (v : ℝ) (v0 : 0 ≤ v) (hv : lv T.n T.key T.x (tst j (⟪u, fin j e ·⟫) 9 T.lam) = v) {μ} (m0 : 0 < μ) :
    ∃ X : ℕ → (ℕ → ℕ → ℕ) → (ℕ → ℕ) → ℝ, (∀ k < 9, ∀ ω, Mg CELL 16777216 (X k ω)) ∧ (∀ k ω υ, (∀ t < 9, k < t → ω t = υ t) → X k ω = X k υ) ∧
    ∀ ω, let t (k) := sp j T ω k (ω k); let d := 1 - μ * (∑ k ∈ range 9, (sg j k).q ^ 2 * (t k).vg) / 65536; (∀ k < 9, (t k).Fit) → 0 < d →
      ∀ ν, (Set.InjOn ((t 0).ko · / 2) (range (t 0).ld.tot) → let y := lv (t 0).ld.tot (t 0).ko (t 0).xo (⟪u, e ·⟫); y ≤ √(∑ i ∈ range (t 0).ld.tot, ((t 0).xo i / 2) ^ 2 : ℕ) → y ≤ ν) →
      μ / 2 * (v ^ 2 - ((sg j 0).q * ν + (∑ k ∈ range 9, (sg j k).q * (t k).bi) / 4194304) ^ 2 / d) ≤ ∑ k ∈ range 9, X k ω (ω k) := by
  let φ (k) := tst j (⟪u, fin j e ·⟫) k (if k < 9 then (sg j k).lam else T.lam)
  have q (s : Stage) (y) : tw2 (s.lam y) ≤ s.q := by rw [Stage.q, ← tw2, Stage.lam]; gcongr; /-> ⊢ (if y < 2251799813685248 then s.la else s.lb) ≤ max s.la s.lb -/ om
  have a (u : E) {i k} (l y) (a : i < 2) (h : k < 9) : |tw2 (l + xp j i k y) * ops (j / 32) (pI j i) (fun y => innerₗ E u (fin j e y)) k y| ≤ tw2 l * ‖u‖ := by
    grw [← ops_map, abs_mul, innerₗ_apply_apply, abs_real_inner_le_norm, ops_bd he hj a h, mul_left_comm, mul_comm]; /-> ⊢ |tw2 (l + xp j i k y)| * tw2 (-xp j i k y) * ‖u‖ ≤ tw2 l * ‖u‖ -/ simp [abs_of_pos, tw2_pos, tw2_mul]
  have b (k) (h : k < 9) (y) : |φ k y| ≤ (sg j k).q := by
    simp only [φ, h, if_true, tst]; /-> ⊢ |if y < 2251799813685248 ∨ k = 0 then tw2 (↑((sg j k).lam y) + xp j 0 k y) * ops (j / 32) (pI j 0) (fun x => ⟪u, fin j e x⟫) k y else tw2 (↑((sg j k).lam y) + xp j 1 k (y % 2251799813685248)) * ops (j / 32) (pI j 1) (fun x => ⟪u, fin j e x⟫) k (y % 2251799813685248)| ≤ (sg j k).q -/ split_ifs <;> exact (a u _ _ (by simp) h).trans (by grw [u1, mul_one, q])
  have g (k) (h : k < 9) : let s := sg j k; s.op % 64 ≠ 0 → ∃ U, Wt U ∧ ∀ y, s.cl y % 64 ≤ s.op % 64 ∧ ∀ e, |φ k (s.nk y (tg e))| ≤ s.q / 128 * √(cq U (s.cl y)) := by
    intro s z
    --> s : Stage;  z : s.op % 64 ≠ 0
    have ⟨w, w0, w1⟩ := he.parts u (fld · 2 % (s.op % 64)) (range 64)
    --> w : ℕ → E;  w0 : ∀ (y : ℕ), ⟪u, e y⟫ = ⟪w (fld y 2 % (s.op % 64)), e y⟫
    --> w1 : ∑ g ∈ range 64, ‖w g‖ ^ 2 ≤ ‖u‖ ^ 2
    let U (g) := if g = 0 then 1 else ‖w (g - 1)‖ ^ 2
    have c (i l) (d : i < 2) (m : l ≤ max s.la s.lb) (y) : let x := pwt (l + 448 - max s.la s.lb) ^ 2 * 64 + if k < 2 + 3 * i then fld y 2 % (s.op % 64) + 1 else 0
        x % 64 ≤ s.op % 64 ∧ ∀ t, let z := setf y (vw j i k).fo (tg t); |tw2 (l + xp j i k z) * ops (j / 32) (pI j i) (⟪u, fin j e ·⟫) k z| ≤ s.q / 128 * √(cq U x) := by
      have p : tw2 l ≤ s.q / 2 ^ 7 * pwt (l + 448 - max s.la s.lb) := by
        grw [Stage.q, ← F.1.2.2.1.2.2.2.2.1 _ (by om), ← tw2, two_tw, tw2_div, tw2_mul]
        --> ⊢ tw2 ↑l ≤ tw2 (↑(max s.la s.lb) - ↑7 * 64 + ↑(l + 448 - max s.la s.lb))
        generalize max s.la s.lb = m; have : l + 448 ≤ l + 448 - m + m := le_tsub_add; rify at this; /-> m : ℕ;  this : ↑l + 448 ≤ ↑(l + 448 - m) + ↑m  ⊢ tw2 ↑l ≤ tw2 (↑m - ↑7 * 64 + ↑(l + 448 - m)) -/ exact tw2_le (by push_cast; /-> ⊢ ↑l ≤ ↑m - 7 * 64 + ↑(l + 448 - m) -/ linarith only [this])
      generalize pwt _ = n at p
      --> n : ℕ;  p : tw2 ↑l ≤ s.q / 2 ^ 7 * ↑n  ⊢ let x := n ^ 2 * 64 + …; …
      have x (g) (l : g < 64) : (n ^ 2 * 64 + g) / 64 = n ^ 2 ∧ (n ^ 2 * 64 + g) % 64 = g := by om
      have := Nat.mod_lt (fld y 2) (Nat.pos_of_ne_zero z)
      --> this : fld y 2 % (s.op % 64) < s.op % 64
      simp (disch := om) only [cq, x, View.eqs, vw_eq]; refine ⟨by om, fun t => ?_⟩
      --> t : ℕ
      --> ⊢ |tw2 (↑l + xp j i k (setf y (dO (prg (pI j i) k)) (tg t))) * ops (j / 32) (pI j i) (fun x => ⟪u, fin j e x⟫) k (setf y (dO (prg (pI j i) k)) (tg t))| ≤ s.q / 128 * √(↑(n ^ 2) * U (if k < 2 + 3 * i then fld y 2 % (s.op % 64) + 1 else 0))
      split_ifs with f; swap; /-> f : ¬k < 2 + 3 * i  ⊢ … ≤ s.q / 128 * √(↑(n ^ 2) * U 0) -/ exact (a u _ _ d h).trans (by grw [u1, p]; /-> ⊢ s.q / 2 ^ 7 * ↑n * 1 ≤ s.q / 128 * √(↑(n ^ 2) * U 0) -/ norm_num [U])
      --> f : k < 2 + 3 * i  ⊢ … ≤ s.q / 128 * √(↑(n ^ 2) * U (fld y 2 % (s.op % 64) + 1))
      refine le_trans (congrArg (|_ * ·|) (ops_loc j _ d f fun z c => ?_)).le ((a (w (fld y 2 % (s.op % 64))) _ _ d h).trans (by grw [p]; /-> ⊢ s.q / 2 ^ 7 * ↑n * ‖w (fld y 2 % (s.op % 64))‖ ≤ s.q / 128 * √(↑(n ^ 2) * U (fld y 2 % (s.op % 64) + 1)) -/ norm_num [U, mul_assoc]))
      --> z : ℕ;  c : fld z 2 = fld (setf y (dO (prg (pI j i) k)) (tg t)) 2
      --> ⊢ ⟪u, fin j e z⟫ = ((innerₗ E) (w (fld y 2 % (s.op % 64)))) (fin j e z)
      rw [fld_fix j d f (by unfold tg; om)] at c; /-> c : fld z 2 = fld y 2 -/ simp [fin, inner_smul_right, w0, c]
    refine ⟨U, ⟨fun _ => by positivity, rfl, by simpa [U] using w1.trans (pow_le_one₀ (by simp) u1)⟩, fun y => ?_⟩
    --> y : ℕ
    by_cases l : y < BR <;> simp only [φ, h, s, Stage.cl, Stage.nk, Stage.sa, Stage.sb, l, if_true, if_false, sg_ab]
    --> l : y < 2251799813685248
    --> ⊢ (pwt ((sg j k).la + 448 - max (sg j k).la (sg j k).lb) ^ 2 * 64 + if k < 2 then fld y 2 % ((sg j k).op % 64) + 1 else 0) % 64 ≤ (sg j k).op % 64 ∧ ∀ (e_1 : ℕ), |tst j (fun x => ⟪u, fin j e x⟫) k (sg j k).lam (setf y (vw j 0 k).fo (tg e_1))| ≤ (sg j k).q / 128 * √(cq U (pwt ((sg j k).la + 448 - max (sg j k).la (sg j k).lb) ^ 2 * 64 + if k < 2 then fld y 2 % ((sg j k).op % 64) + 1 else 0))
    · simpa only [tst, Stage.lam, setf_lt l, true_or, if_true] using c 0 _ two_pos (le_max_left ..) y
    --> l : ¬y < 2251799813685248  ⊢ (long)
    simpa only [tst_hi _ _ _ (setf_lt (by om : y % BR < _) ..), show fld (y % BR) 2 = fld y 2 by simp [fld]; om] using c 1 _ one_lt_two (le_max_right ..) (y % BR)
  have w (ω k r s) : sp j T ω k r = {sp j T ω k s with rnd := r} := by rw [sp, sp.eq_1 _ _ _ _ s]; split_ifs <;> rfl
  have f (ω k r s) : (sp j T ω k r).Fit ↔ (sp j T ω k s).Fit := by simp only [Step.Fit, Step.same _ _ _ (w ω k r s)]
  let P (S : Step) := S.Fit ∧ S.n < 2 ^ 24 ∧ ∀ i < S.n, 0 < S.x i / 2
  let Y (k) (S : Step) := μ * v * (lv S.n S.key S.x (φ (k + 1)) - lv S.ld.tot S.ko S.xo (φ k) - (sg j k).q * S.bi / 2 ^ 22) - (μ * v) ^ 2 * (sg j k).q ^ 2 * S.vg / 131072
  refine ⟨fun k ω r => if P (sp j T ω k id) then Y k (sp j T ω k r) else 0, fun k h ω => ?_, fun k ω υ h => ?_, fun ω => ?_⟩ <;> beta_reduce
  --> k : ℕ;  h : k < 9;  ω : ℕ → ℕ → ℕ
  --> ⊢ Mg 1099511627776 16777216 fun r => if P (sp j T ω k id) then Y k (sp j T ω k r) else 0
  · split_ifs with p; swap; /-> p : ¬P (sp j T ω k id)  ⊢ Mg 1099511627776 16777216 fun r => 0 -/ exact ⟨0, by simp⟩
    --> p : P (sp j T ω k id)  ⊢ Mg 1099511627776 16777216 fun r => Y k (sp j T ω k r)
    have o : (sp j T ω k id).Ok (φ k) (φ (k + 1)) := by
      rw [sp]; simp only [φ, h, if_true, show k + 1 < 9 ↔ k < 8 by om]; split_ifs <;> apply stage_ok _ _ h
    rw [funext (w ω k · id)]
    --> ⊢ Mg 1099511627776 16777216 fun r => Y k ((fun x => let __src := sp j T ω k id; { n := __src.n, key := __src.key, x := __src.x, lam := __src.lam, g := __src.g, ns := __src.ns, seg := __src.seg, T := __src.T, en := __src.en, c := __src.c, nk := __src.nk, cl := __src.cl, op := __src.op, rnd := x }) r)
    exact o.mg (fun _ _ => by simpa [Step.ct] using b k h _) p.2.1 p.2.2 p.1.2 p.1.1 (by rw [sp]; split_ifs <;> exact g k h) (by positivity)
  --> k : ℕ;  ω υ : ℕ → ℕ → ℕ;  h : ∀ t < 9, k < t → ω t = υ t
  --> ⊢ (fun r => if P (sp j T ω k id) then Y k (sp j T ω k r) else 0) = fun r => if P (sp j T υ k id) then Y k (sp j T υ k r) else 0
  · suffices ∀ r, sp j T ω k r = sp j T υ k r by simp only [this]
    intro r; fun_induction sp j T ω k r with rw [sp.eq_1 _ _ υ]
    --> r : ℕ → ℕ;  l : k < 8
    --> ih : (∀ t < 9, k + 1 < t → ω t = υ t) → sp j T ω (k + 1) (ω (k + 1)) = sp j T υ (k + 1) (ω (k + 1))
    --> ⊢ (sg j k).step (sp j T ω (k + 1) (ω (k + 1))) r = if k < 8 then (sg j k).step (sp j T υ (k + 1) (υ (k + 1))) r else have s := sg j k; { n := T.n, key := T.key, x := T.x, lam := T.lam, g := s.g, ns := s.ns, seg := s.seg, T := s.T, en := s.en, c := s.c, nk := s.nk, cl := s.cl, op := s.op, rnd := r }
    | case1 k r l ih => rw [if_pos l, ih fun t a _ => h t a (by om), h _ (by om) (by om)]
    --> r : ℕ → ℕ;  l : ¬k < 8;  s✝ : Stage  ⊢ (long)
    | case2 k r l => rw [if_neg l]
  --> ω : ℕ → ℕ → ℕ
  --> ⊢ let t := fun k => sp j T ω k (ω k); let d := …; (∀ k < 9, (t k).Fit) → 0 < d → ∀ (ν : ℝ), … → … ≤ ∑ k ∈ range 9, if P (sp j T ω k id) then Y k (sp j T ω k (ω k)) else 0
  intro t d h d0 ν hν
  --> t : ℕ → Step;  d : ℝ;  h : ∀ k < 9, (t k).Fit;  d0 : 0 < d;  ν : ℝ
  --> hν : Set.InjOn (fun x => (t 0).ko x / 2) ↑(range (t 0).ld.tot) → let y := lv (t 0).ld.tot (t 0).ko (t 0).xo fun x => ⟪u, e x⟫; y ≤ √↑(∑ i ∈ range (t 0).ld.tot, ((t 0).xo i / 2) ^ 2) → y ≤ ν
  have s (k) (l : k < 8) : t k = (sg j k).step (t (k + 1)) (ω k) := (sp.eq_1 ..).trans (if_pos l)
  have s8 : t 8 = _ := (sp.eq_1 ..).trans (if_neg (by simp))
  --> s8 : t 8 = have s := sg j 8; { n := T.n, key := T.key, x := T.x, lam := T.lam, g := s.g, ns := s.ns, seg := s.seg, T := s.T, en := s.en, c := s.c, nk := s.nk, cl := s.cl, op := s.op, rnd := ω 8 }
  have p (k) (l : k < 9) : P (t k) := ⟨h k l, by
    --> k : ℕ;  l : k < 9  ⊢ (t k).n < 2 ^ 24 ∧ ∀ i < (t k).n, 0 < (t k).x i / 2
    obtain rfl | c : k = 8 ∨ k < 8 := by om
    --> ⊢ (t 8).n < 2 ^ 24 ∧ ∀ i < (t 8).n, 0 < (t 8).x i / 2
    exacts [by rwa [s8], by rw [s k c]; /-> l : k < 9;  c : k < 8  ⊢ ((sg j k).step (t (k + 1)) (ω k)).n < 2 ^ 24 ∧ ∀ i < ((sg j k).step (t (k + 1)) (ω k)).n, 0 < ((sg j k).step (t (k + 1)) (ω k)).x i / 2 -/ exact (Step.sizes _ (h _ (by om)).1).2.2]⟩
  rw [rsum_eq (g := fun k => Y k (t k)) fun k l => if_pos ⟨(f ..).1 (p k l).1, by rw [w ω k id (ω k)]; /-> k : ℕ;  l : k < 9  ⊢ (long) -/ exact (p k l).2⟩]
  --> ⊢ … ≤ ∑ i ∈ range 9, Y i (t i)
  have z : ∑ k ∈ range 9, (lv (t k).n (t k).key (t k).x (φ (k + 1)) - lv (t k).ld.tot (t k).ko (t k).xo (φ k)) = v - lv (t 0).ld.tot (t 0).ko (t 0).xo (φ 0) := by
    rw [sum_sub_distrib, sum_range_succ, sum_range_succ' _ 8, rsum_eq fun k l => congrArg (fun S : Step => lv S.n S.key S.x (φ (k + 1))) (s k l), s8]
    simp [Stage.step, φ, hv]
  have c : lv (t 0).ld.tot (t 0).ko (t 0).xo (φ 0) ≤ (sg j 0).q * ν := by
    have n := Step.inj _ (h 0 (by simp)).1 (by simp only [s 0 (by simp), Stage.step, Stage.op, sg_ab]; /-> ⊢ ¬max (jl (sg j 0).j 0 2) (1 - 0) * 64 + jl (sg j 0).j 0 3 % 64 < 64 -/ om)
    --> n : Set.InjOn (fun x => (t 0).ko x / 2) ↑(range (t 0).ld.tot)
    refine le_trans ?_ (mul_le_mul_of_nonneg_left (hν n ?_) ((tw2_pos _).le.trans (q _ 0)))
    --> ⊢ lv (t 0).ld.tot (t 0).ko (t 0).xo (φ 0) ≤ (sg j 0).q * lv (t 0).ld.tot (t 0).ko (t 0).xo fun x => ⟪u, e x⟫
    · simp only [lv, mul_sum]; refine rsum_le fun i _ => ?_
      --> i : ℕ;  x✝ : i < (t 0).ld.tot
      --> ⊢ (-1) ^ (t 0).ko i * ↑((t 0).xo i / 2) * φ 0 ((t 0).ko i / 2) ≤ (sg j 0).q * ((-1) ^ (t 0).ko i * ↑((t 0).xo i / 2) * ⟪u, e ((t 0).ko i / 2)⟫)
      rw [Stage.q, ← tw2]; simp [φ, tst, ops, fin, inner_smul_right, ← mul_assoc (tw2 _), tw2_mul, Stage.lam, Stage.la, Stage.lb, sg_ab]; /-> ⊢ … * (tw2 ↑(jl (sg j 0).j 0 0 % 4096) * ⟪u, e ((t 0).ko i / 2)⟫) ≤ tw2 ↑(jl (sg j 0).j 0 0 % 4096) * (-1) ^ (t 0).ko i * ↑((t 0).xo i / 2) * ⟪u, e ((t 0).ko i / 2)⟫ -/ linarith only
    --> ⊢ (lv (t 0).ld.tot (t 0).ko (t 0).xo fun x => ⟪u, e x⟫) ≤ √↑(∑ i ∈ range (t 0).ld.tot, ((t 0).xo i / 2) ^ 2)
    have := he.sum_inner_products_le u (s := (range (t 0).ld.tot).image ((t 0).ko · / 2))
    --> this : ∑ i ∈ image (fun x => (t 0).ko x / 2) (range (t 0).ld.tot), ‖⟪e i, u⟫‖ ^ 2 ≤ ‖u‖ ^ 2
    grw [u1, one_pow, sum_image n] at this
    --> this : ∑ x ∈ range (t 0).ld.tot, ‖⟪e ((t 0).ko x / 2), u⟫‖ ^ 2 ≤ 1
    refine Real.le_sqrt_of_sq_le (le_trans ?_ (mul_le_of_le_one_right (Nat.cast_nonneg _) this))
    --> ⊢ … ^ 2 ≤ … * ∑ x ∈ range (t 0).ld.tot, ‖⟪e ((t 0).ko x / 2), u⟫‖ ^ 2
    rw [Nat.cast_sum]
    --> ⊢ … ≤ (∑ x ∈ range (t 0).ld.tot, ↑(((t 0).xo x / 2) ^ 2)) * …
    refine sum_sq_le_sum_mul_sum_of_sq_le_mul _ (fun _ _ => by positivity) (fun _ _ => by positivity) fun i _ => ?_
    --> i : ℕ;  x✝ : i ∈ range (t 0).ld.tot
    --> ⊢ ((-1) ^ (t 0).ko i * ↑((t 0).xo i / 2) * (fun x => ⟪u, e x⟫) ((t 0).ko i / 2)) ^ 2 ≤ ↑(((t 0).xo i / 2) ^ 2) * ‖⟪e ((t 0).ko i / 2), u⟫‖ ^ 2
    simp [mul_pow, pow_right_comm (-1 : ℝ) _ 2, real_inner_comm u]
  simp only [Y]; rw [sum_sub_distrib, ← mul_sum, sum_sub_distrib, z]
  --> ⊢ … ≤ μ * v * (v - lv (t 0).ld.tot (t 0).ko (t 0).xo (φ 0) - ∑ x ∈ range 9, (sg j x).q * ↑(t x).bi / 2 ^ 22) - ∑ x ∈ range 9, (μ * v) ^ 2 * (sg j x).q ^ 2 * ↑(t x).vg / 131072
  have k (y : ℝ) : 2 * y * v - d * v ^ 2 ≤ y ^ 2 / d := by rw [le_div_iff₀ d0]; /-> ⊢ (2 * y * v - d * v ^ 2) * d ≤ y ^ 2 -/ linarith only [sq_nonneg (y - d * v)]
  grw [c, ← k]; simp only [d, ← sum_div, mul_assoc, ← mul_sum]; /-> ⊢ μ / 2 * (v ^ 2 - (2 * (… * v) - (1 - (μ * ∑ k ∈ range 9, (sg j k).q ^ 2 * ↑(t k).vg) / 65536) * v ^ 2)) ≤ μ * (v * (v - (sg j 0).q * ν - (∑ k ∈ range 9, (sg j k).q * ↑(t k).bi) / 2 ^ 22)) - ((μ * v) ^ 2 * ∑ i ∈ range 9, (sg j i).q ^ 2 * ↑(t i).vg) / 131072 -/ linarith only
omit he hj

def l9 (j i b : ℕ) := colw j b + (11264 + (if i = 0 then if j / 8 % 4 = 0 then 0 else 4096 else if j / 8 % 4 = 2 then 4096 else 0) + ∑ t ∈ range 9, (vw j i t).off) -
  ((vw j i 8).wi b + (vw j i 8).wi FW + (vw j i 8).wi 262144)
def pipe (i : ℕ) (e : ℕ → E) (b : ℕ) : E := (if i % 4 = 0 then 1 else 2 ^ 64 : ℝ) • ops (i / 4) (i % 4 * 2) e 9 b - (if i % 4 = 2 then 2 ^ 64 else 1 : ℝ) • ops (i / 4) (i % 4 * 2 + 1) e 9 b
variable {Y : Type} [Fintype Y] [DecidableEq Y] {N : ℕ}
def cent (j b z : ℕ) : ℝ := tw2 (colw j b + 11264) * (tw2 (-xp j 0 0 z) * pipe (j / 8) (fun y => if z = y then 1 else 0) b)
def cval (Z : Keys N Y) (j b : ℕ) : ℝ := if mir (j / 32) b < b then 0 else ∑ a, Ising.sn (j / 8 % 4) (.of fun A B => cent j b (Z.k (a, A, B)))
include hj in
theorem col_ok (Z : Keys N Y) {b} (hb : b < FW) (m0 : 0 < jq (j / 8) 0) :
    ∃ X : ℕ → (ℕ → ℕ → ℕ) → (ℕ → ℕ) → ℝ, (∀ k < 9, ∀ ω, Mg CELL 16777216 (X k ω)) ∧ (∀ k ω υ, (∀ t < 9, k < t → ω t = υ t) → X k ω = X k υ) ∧
    ∀ S : Job, S.j = j → let ω (k i : ℕ) := S.rnd (((j * FW + b) * 16 + k) * 16777216 + i % 16777216)
      S.col b = jq (j / 8) 1 ∨ 0 ≤ S.col b ∧ jq (j / 8) 0 / 2 * (cval Z j b - S.col b) ≤ ∑ k ∈ range 9, X k ω (ω k) := by
  by_cases m : mir (j / 32) b < b
  --> m : mir (j / 32) b < b
  · exact ⟨0, fun _ _ _ => ⟨0, by simp⟩, by simp, fun S h => .inr (by simp [Job.col, Job.J, h, m, cval])⟩
  --> m : ¬mir (j / 32) b < b
  obtain ⟨e, he⟩ : ∃ e : ℕ → lp (fun _ : ℕ => ℝ) 2, Orthonormal ℝ e := ⟨_, (default : HilbertBasis ℕ ℝ _).orthonormal⟩
  --> e : ℕ → ↥(lp (fun x => ℝ) 2);  he : Orthonormal ℝ e
  by_cases l : 0 < l9 j 0 b ∧ 0 < l9 j 1 b
  --> l : 0 < l9 j 0 b ∧ 0 < l9 j 1 b
  all_goals
    have s (S : Job) (h : S.j = j) : (S.s0 = sg j 0 ∧ S.s1 = sg j 1 ∧ S.s2 = sg j 2 ∧ S.s3 = sg j 3 ∧ S.s4 = sg j 4 ∧ S.s5 = sg j 5 ∧ S.s6 = sg j 6 ∧ S.s7 = sg j 7 ∧ S.s8 = sg j 8) ∧
        S.col b = (S.run_i b (l9 j 0 b) (l9 j 1 b)).out := by
      have a : S.s0 = sg j 0 := by rw [Job.s0, h, show S.wf = Job.wf ⟨j, id⟩ by ext; simp only [Job.wf, Job.J, Job.lo, Job.hi, h]]; rfl
      have b (k) : ⟨j, k + 1, (sg j k).a.wi, (sg j k).a.xi, (sg j k).b.wi, (sg j k).b.xi⟩ = sg j (k + 1) := by simp only [sg_ab]; rfl
      refine (and_iff_left_of_imp fun s => ?_).2 (by simp only [Job.s1, Job.s2, Job.s3, Job.s4, Job.s5, Job.s6, Job.s7, Job.s8, a, b, h, and_self])
      simp only [Job.col, Job.J, h, m, if_false, if_true, one_ne_zero, Job.run, Job.ca, Job.cb, s, sg_ab, l9, sum_range_succ, sum_range_zero, add_assoc, zero_add]
  swap; /-> l : ¬(0 < l9 j 0 b ∧ 0 < l9 j 1 b);  s : ∀ (S : Job), S.j = j → (S.s0 = sg j 0 ∧ S.s1 = sg j 1 ∧ S.s2 = sg j 2 ∧ S.s3 = sg j 3 ∧ S.s4 = sg j 4 ∧ S.s5 = sg j 5 ∧ S.s6 = sg j 6 ∧ S.s7 = sg j 7 ∧ S.s8 = sg j 8) ∧ S.col b = (S.run_i b (l9 j 0 b) (l9 j 1 b)).out -/ exact ⟨0, fun _ _ _ => ⟨0, by simp⟩, by simp, fun S h => .inl (by rw [(s S h).2, Col.out, if_neg fun k => l ⟨k.2.1, k.2.2.1⟩]; /-> S : Job;  h : S.j = j  ⊢ jq ((S.run_i b (l9 j 0 b) (l9 j 1 b)).j / 8) 1 = jq (j / 8) 1 -/ simp [h])⟩
  --> s : ∀ (S : Job), S.j = j → (S.s0 = sg j 0 ∧ S.s1 = sg j 1 ∧ S.s2 = sg j 2 ∧ S.s3 = sg j 3 ∧ S.s4 = sg j 4 ∧ S.s5 = sg j 5 ∧ S.s6 = sg j 6 ∧ S.s7 = sg j 7 ∧ S.s8 = sg j 8) ∧ S.col b = (S.run_i b (l9 j 0 b) (l9 j 1 b)).out
  let T : Step := ⟨2, fun i => (b + i * BR) * 2 + i, (2 + ·), fun y => if y < BR then l9 j 0 b else l9 j 1 b, 0, 0, 0, 0, 0, 0, 0, 0, 0, 0⟩
  have p (u) (f : _ →ₗ[ℝ] ℝ) : f (pipe (j / 8) (fin j e) u) = pipe (j / 8) (fun y => f (fin j e y)) u := by simp only [pipe, map_sub, map_smul, ops_map]
  have ⟨z, z1, z2, z3⟩ := Ising.sn_dual (j / 8 % 4) fun a => .of fun A B => cent j b (Z.k (a, A, B))
  --> z : Fin N × Y × Y → ℝ;  z1 : ∑ t, z t ^ 2 ≤ 1
  --> z2 : ∑ t, z t * Matrix.of (fun A B => cent j b (Z.k (t.1, A, B))) t.2.1 t.2.2 = √(∑ a, Ising.sn (j / 8 % 4) (Matrix.of fun A B => cent j b (Z.k (a, A, B))))
  --> z3 : ∀ (y : Fin N × Y × Y → ℝ), ∑ t, z t * y t ≤ √(∑ a, Ising.sn (j / 8 % 4) (Matrix.of fun A B => y (a, A, B)))
  have ⟨X, x0, x1, x2⟩ := column he hj T (by simp [T]) (∑ t, z t • e (Z.k t)) (le_of_sq_le_sq (by
    --> ⊢ ‖∑ t, z t • e (Z.k t)‖ ^ 2 ≤ 1 ^ 2
    rw [← real_inner_self_eq_norm_sq]; exact ((he.comp _ Z.i).inner_sum ..).trans_le (by simpa [sq] using z1)) zero_le_one) √(cval Z j b) (by simp) ?_ m0
  --> X : ℕ → (ℕ → ℕ → ℕ) → (ℕ → ℕ) → ℝ;  x0 : ∀ k < 9, ∀ (ω : ℕ → ℕ → ℕ), Mg 1099511627776 16777216 (X k ω)
  --> x1 : ∀ (k : ℕ) (ω υ : ℕ → ℕ → ℕ), (∀ t < 9, k < t → ω t = υ t) → X k ω = X k υ
  · refine ⟨X, x0, x1, fun S h => ?_⟩
    --> S : Job;  h : S.j = j
    intro ω; replace x2 := x2 ω; replace s := s S h
    --> ω : ℕ → ℕ → ℕ
    --> s : (S.s0 = sg j 0 ∧ S.s1 = sg j 1 ∧ S.s2 = sg j 2 ∧ S.s3 = sg j 3 ∧ S.s4 = sg j 4 ∧ S.s5 = sg j 5 ∧ S.s6 = sg j 6 ∧ S.s7 = sg j 7 ∧ S.s8 = sg j 8) ∧ S.col b = (S.run_i b (l9 j 0 b) (l9 j 1 b)).out
    --> ⊢ S.col b = jq (j / 8) 1 ∨ 0 ≤ S.col b ∧ jq (j / 8) 0 / 2 * (cval Z j b - S.col b) ≤ ∑ k ∈ range 9, X k ω (ω k)
    rw [s.2]; generalize hc : S.run_i .. = C
    --> C : Col;  hc : S.run_i b (l9 j 0 b) (l9 j 1 b) = C
    --> ⊢ C.out = jq (j / 8) 1 ∨ 0 ≤ C.out ∧ jq (j / 8) 0 / 2 * (cval Z j b - C.out) ≤ ∑ k ∈ range 9, X k ω (ω k)
    have t : C.t0 = sp j T ω 0 (ω 0) ∧ C.t1 = sp j T ω 1 (ω 1) ∧ C.t2 = sp j T ω 2 (ω 2) ∧ C.t3 = sp j T ω 3 (ω 3) ∧ C.t4 = sp j T ω 4 (ω 4) ∧
        C.t5 = sp j T ω 5 (ω 5) ∧ C.t6 = sp j T ω 6 (ω 6) ∧ C.t7 = sp j T ω 7 (ω 7) ∧ C.t8 = sp j T ω 8 (ω 8) := by
      iterate 8 refine (and_iff_right_of_imp fun t => ?_).2 ?_; swap
      --> ⊢ C.t8 = sp j T ω 8 (ω 8)
      all_goals
        rw [sp]; first | rw [Col.t0] | rw [Col.t1] | rw [Col.t2] | rw [Col.t3] | rw [Col.t4] | rw [Col.t5] | rw [Col.t6] | rw [Col.t7] | rw [Col.t8]
        try simp only [t]
        simp [Stage.step, ← hc, s.1, sg_ab, show ∀ k, (sg j k).j = j from fun _ => rfl]
        simp only [funext_iff, Col.r0, Col.r1, Col.r2, Col.r3, Col.r4, Col.r5, Col.r6, Col.r7, Col.r8, Col.ki, Col.xi, Col.l9, T, ω, h,
          Job.run_i_j, Job.run_i_b, Job.run_i_rnd, Job.run_i_la, Job.run_i_lb, implies_true, and_self]
    clear_value ω T; extract_lets τ d at x2
    --> τ : ℕ → Step;  d y✝ : ℝ
    --> x2 : (∀ k < 9, (τ k).Fit) → 0 < d → ∀ (ν : ℝ), (Set.InjOn (fun x => (τ 0).ko x / 2) ↑(range (τ 0).ld.tot) → y✝ ≤ √↑(∑ i ∈ range (τ 0).ld.tot, ((τ 0).xo i / 2) ^ 2) → y✝ ≤ ν) → jq (j / 8) 0 / 2 * (√(cval Z j b) ^ 2 - ((sg j 0).q * ν + (∑ k ∈ range 9, (sg j k).q * ↑(τ k).bi) / 4194304) ^ 2 / d) ≤ ∑ k ∈ range 9, X k ω (ω k)
    have r (f : ℕ → ℝ) : ∑ k ∈ range 9, f k = f 8 + f 7 + f 6 + f 5 + f 4 + f 3 + f 2 + f 1 + f 0 := by simp [sum_range_succ]; /-> ⊢ f 0 + f 1 + f 2 + f 3 + f 4 + f 5 + f 6 + f 7 + f 8 = f 8 + f 7 + f 6 + f 5 + f 4 + f 3 + f 2 + f 1 + f 0 -/ ring
    have hd : C.dn = d := by simp only [Col.dn, Col.va, t]; /-> ⊢ 1 - jq (C.j / 8) 0 * (C.q8 ^ 2 * ↑(sp j T ω 8 (ω 8)).vg + C.q7 ^ 2 * ↑(sp j T ω 7 (ω 7)).vg + C.q6 ^ 2 * ↑(sp j T ω 6 (ω 6)).vg + C.q5 ^ 2 * ↑(sp j T ω 5 (ω 5)).vg + C.q4 ^ 2 * ↑(sp j T ω 4 (ω 4)).vg + C.q3 ^ 2 * ↑(sp j T ω 3 (ω 3)).vg + C.q2 ^ 2 * ↑(sp j T ω 2 (ω 2)).vg + C.q1 ^ 2 * ↑(sp j T ω 1 (ω 1)).vg + C.q0 ^ 2 * ↑(sp j T ω 0 (ω 0)).vg) / 65536 = d -/ simp [← hc, s.1, h, d, r, τ]
    rw [Col.out, hd]; by_cases g : C.sz = 0 ∧ 0 < C.la ∧ 0 < C.lb ∧ 0 < d; swap; rw [if_neg g]; /-> g : ¬(C.sz = 0 ∧ 0 < C.la ∧ 0 < C.lb ∧ 0 < d)  ⊢ jq (C.j / 8) 1 = jq (j / 8) 1 ∨ 0 ≤ jq (C.j / 8) 1 ∧ jq (j / 8) 0 / 2 * (cval Z j b - jq (C.j / 8) 1) ≤ ∑ k ∈ range 9, X k ω (ω k) -/ simp [← hc, h]
    --> g : C.sz = 0 ∧ 0 < C.la ∧ 0 < C.lb ∧ 0 < d  ⊢ (long)
    rw [if_pos g]; have fit : ∀ k < 9, (τ k).Fit := by have g := g.1; simp [Col.sz, t] at g; intro k _; /-> k : ℕ;  a✝ : k < 9 -/ interval_cases k <;> simp [Step.Fit, τ, g, le_of_lt]
    --> ⊢ (C.q0 * √(if C.j / 8 % 4 = 2 then C.y4 C.t0.ld.tot else ↑C.y2) + C.bi / 4194304) ^ 2 / d = jq (j / 8) 1 ∨ 0 ≤ (C.q0 * √(if C.j / 8 % 4 = 2 then C.y4 C.t0.ld.tot else ↑C.y2) + C.bi / 4194304) ^ 2 / d ∧ jq (j / 8) 0 / 2 * (cval Z j b - (C.q0 * √(if C.j / 8 % 4 = 2 then C.y4 C.t0.ld.tot else ↑C.y2) + C.bi / 4194304) ^ 2 / d) ≤ ∑ k ∈ range 9, X k ω (ω k)
    refine .inr ⟨div_nonneg (sq_nonneg _) g.2.2.2.le, le_trans (mul_le_mul_of_nonneg_left (sub_le_sub ?_ (Eq.le ?_)) (by positivity)) (x2 fit g.2.2.2 √(if j / 8 % 4 = 2 then C.y4 C.t0.ld.tot else C.y2) fun n y => ?_)⟩
    --> ⊢ cval Z j b ≤ √(cval Z j b) ^ 2
    · rw [Real.sq_sqrt']; /-> ⊢ cval Z j b ≤ max (cval Z j b) 0 -/ exact le_max_left ..
    --> ⊢ ((sg j 0).q * √(if j / 8 % 4 = 2 then C.y4 C.t0.ld.tot else ↑C.y2) + (∑ k ∈ range 9, (sg j k).q * ↑(τ k).bi) / 4194304) ^ 2 / d = …
    · simp only [Col.bi, t]; simp [← hc, s.1, r, τ, h]
    --> n : Set.InjOn (fun x => (τ 0).ko x / 2) ↑(range (τ 0).ld.tot)
    --> y : y✝ ≤ √↑(∑ i ∈ range (τ 0).ld.tot, ((τ 0).xo i / 2) ^ 2)
    --> ⊢ y✝ ≤ √(if j / 8 % 4 = 2 then C.y4 C.t0.ld.tot else ↑C.y2)
    split_ifs with c; swap; /-> c : ¬j / 8 % 4 = 2  ⊢ y✝ ≤ √↑C.y2 -/ simpa only [Col.y2, t] using y
    --> c : j / 8 % 4 = 2  ⊢ y✝ ≤ √(C.y4 C.t0.ld.tot)
    simp only [Col.y4, Col.y4_i, t]; grw [← Sch.spec _ (Step.sizes _ (fit 0 (by simp)).1).2.2.1 n Z]
    --> ⊢ y✝ ≤ √(∑ a, Ising.s4 (Matrix.of fun A B => lv { n := (sp j T ω 0 (ω 0)).ld.tot, key := (sp j T ω 0 (ω 0)).ko, x := (sp j T ω 0 (ω 0)).xo }.n { n := (sp j T ω 0 (ω 0)).ld.tot, key := (sp j T ω 0 (ω 0)).ko, x := (sp j T ω 0 (ω 0)).xo }.key { n := (sp j T ω 0 (ω 0)).ld.tot, key := (sp j T ω 0 (ω 0)).ko, x := (sp j T ω 0 (ω 0)).xo }.x fun y => if Z.k (a, A, B) = y then 1 else 0))
    simp only [Ising.sn, c, if_true] at z3; refine le_trans ?_ (z3 fun t => lv _ _ _ fun y => if Z.k t = y then 1 else 0)
    --> z3 : ∀ (y : Fin N × Y × Y → ℝ), ∑ t, z t * y t ≤ √(∑ a, Ising.s4 (Matrix.of fun A B => y (a, A, B)))
    --> ⊢ y✝ ≤ ∑ t, z t * lv … … … fun y => if Z.k t = y then 1 else 0
    simp +zetaDelta only [lv, sum_inner, real_inner_smul_left, orthonormal_iff_ite.1 he, mul_sum, mul_left_comm (z _)]; /-> ⊢ ∑ x ∈ range (sp j T ω 0 (ω 0)).ld.tot, ∑ i, (-1) ^ (sp j T ω 0 (ω 0)).ko x * ↑((sp j T ω 0 (ω 0)).xo x / 2) * (z i * if Z.k i = (sp j T ω 0 (ω 0)).ko x / 2 then 1 else 0) ≤ ∑ x, ∑ x_1 ∈ range (sp j T ω 0 (ω 0)).ld.tot, (-1) ^ (sp j T ω 0 (ω 0)).ko x_1 * ↑((sp j T ω 0 (ω 0)).xo x_1 / 2) * (z x * if Z.k x = (sp j T ω 0 (ω 0)).ko x_1 / 2 then 1 else 0) -/ exact sum_comm.le
  --> ⊢ lv T.n T.key T.x (tst j (fun x => ⟪∑ t, z t • e (Z.k t), fin j e x⟫) 9 T.lam) = √(cval Z j b)
  trans ⟪∑ t, z t • e (Z.k t), tw2 (colw j b + 11264) • pipe (j / 8) (fin j e) b⟫; swap
  --> ⊢ ⟪∑ t, z t • e (Z.k t), tw2 (↑(colw j b) + 11264) • pipe (j / 8) (fin j e) b⟫ = √(cval Z j b)
  · rw [cval, if_neg m, ← z2, sum_inner]; congr! 1 with t; rw [Matrix.of_apply, real_inner_smul_left]; congr 1; generalize Z.k t = z
    --> z1 : ∑ t, z✝ t ^ 2 ≤ 1;  z2 : ∑ t, z✝ t * … = …
    --> z3 : ∀ (y : Fin N × Y × Y → ℝ), ∑ t, z✝ t * y t ≤ √(∑ a, Ising.sn (j / 8 % 4) (Matrix.of fun A B => y (a, A, B)))
    --> t : Fin N × Y × Y;  a✝ : t ∈ univ;  z : ℕ
    --> ⊢ ⟪e z, tw2 (↑(colw j b) + 11264) • pipe (j / 8) (fin j e) b⟫ = cent j b z
    rw [inner_smul_right, ← innerₗ_apply_apply, p]
    --> ⊢ tw2 (↑(colw j b) + 11264) * pipe (j / 8) (fun y => ((innerₗ ↥(lp (fun x => ℝ) 2)) (e z)) (fin j e y)) b = cent j b z
    have this (y) : innerₗ _ (e z) (fin j e y) = LinearMap.mulLeft ℝ (tw2 (-xp j 0 0 z)) (if z = y then 1 else 0) := by
      simp +contextual [fin, orthonormal_iff_ite.1 he]
    --> this : ∀ (y : ℕ), ((innerₗ ↥(lp (fun x => ℝ) 2)) (e z)) (fin j e y) = (LinearMap.mulLeft ℝ (tw2 (-xp j 0 0 z))) (if z = y then 1 else 0)
    simp only [this, cent, pipe, ← ops_map]; simp only [LinearMap.mulLeft_apply, smul_eq_mul]; linarith only
  --> ⊢ … = ⟪∑ t, z t • e (Z.k t), tw2 (↑(colw j b) + 11264) • pipe (j / 8) (fin j e) b⟫
  generalize ∑ t, z t • e _ = u
  --> u : ↥(lp (fun x => ℝ) 2)  ⊢ lv T.n T.key T.x (tst j (fun x => ⟪u, fin j e x⟫) 9 T.lam) = ⟪u, …⟫
  have k (i) (a : i < 2) (l : 0 < l9 j i b) : tw2 (l9 j i b + xp j i 9 b) = tw2 (colw j b + 11264) *
      if i = 0 then if j / 8 % 4 = 0 then 1 else 2 ^ 64 else if j / 8 % 4 = 2 then 2 ^ 64 else 1 := by
    rw [l9, tsub_pos_iff_lt] at l
    --> l : (vw j i 8).wi b + (vw j i 8).wi 131072 + (vw j i 8).wi 262144 < colw j b + ((11264 + if i = 0 then if j / 8 % 4 = 0 then 0 else 4096 else if j / 8 % 4 = 2 then 4096 else 0) + ∑ t ∈ range 9, (vw j i t).off)
    rw [l9, Nat.cast_sub l.le, xp, (vw_eq ..).2, (prg_ok _ (by rw [pI]; om)).2.1, ex, sum_range (n := 3), vw.eq_2 j i 8, two_tw]
    split_ifs <;> simp_all only [not_true] <;> simp [Fin.sum_univ_three, fld, Nat.div_eq_of_lt hb, Nat.mod_eq_of_lt hb, show b / 17179869184 = 0 by om, tw2_mul] <;> ring_nf
  have o := ops_map (innerₗ _ u)
  --> o : ∀ (J i : ℕ) (Φ : ℕ → ↥(lp (fun x => ℝ) 2)) (k y : ℕ), ((innerₗ ↥(lp (fun x => ℝ) 2)) u) (ops J i Φ k y) = ops J i (fun y => ((innerₗ ↥(lp (fun x => ℝ) 2)) u) (Φ y)) k y
  simp only [innerₗ_apply_apply] at o
  --> o : ∀ (J i : ℕ) (Φ : ℕ → ↥(lp (fun x => ℝ) 2)) (k y : ℕ), ⟪u, ops J i Φ k y⟫ = ops J i (fun y => ⟪u, Φ y⟫) k y
  simp only [lv, T, sum_range_succ, sum_range_zero, show ((b + 0 * BR) * 2 + 0) / 2 = b by om, show ((b + 1 * BR) * 2 + 1) / 2 = BR + b by om, pow_add, pow_mul', pipe, inner_sub_right, inner_smul_right]
  simp [tst, show b < BR by om, show b % BR = b by om, k, l, o, pI, Nat.div_div_eq_div_mul, -mul_ite, -ite_mul]; ring

theorem jobs_ok {i} (h : i < 8) (p : 1 / 10 ^ 9 < Chance.law.real {d | ∑ k ∈ range 8, rjob d (8 * i + k) + 42 / jq i 0 ≤ jq i 1}) (Z : Keys N Y) :
    ∑ k ∈ range 8, ∑ b ∈ Ico (jp i k) (jp i (k + 1)), cval Z (8 * i + k) b ≤ jq i 1 := by
  have ⟨m0, m1, _, j8, jm⟩ := (Fact.out : Facts).2.2.2.2.2.2.2.1.2.2 i h
  --> m0 : 0 < jq i 0;  m1 : 0 < jq i 1;  left✝ : jp i 0 = 0;  j8 : jp i 8 = chi (i / 4)
  --> jm : ∀ k < 8, jp i k ≤ jp i (k + 1)
  have c (k b) := col_ok (j := 8 * i + k % 8) (by om) Z (b := b % FW) (by om) (by rwa [show (8 * i + k % 8) / 8 = i by om])
  choose X x0 x1 x2 using c
  --> X : ℕ → ℕ → ℕ → (ℕ → ℕ → ℕ) → (ℕ → ℕ) → ℝ
  --> x0 : ∀ (k b k_1 : ℕ), k_1 < 9 → ∀ (ω : ℕ → ℕ → ℕ), Mg 1099511627776 16777216 (X k b k_1 ω)
  --> x1 : ∀ (k b k_1 : ℕ) (ω υ : ℕ → ℕ → ℕ), (∀ t < 9, k_1 < t → ω t = υ t) → X k b k_1 ω = X k b k_1 υ
  --> x2 : ∀ (k b : ℕ) (S : Job), S.j = 8 * i + k % 8 → have ω := fun k_1 i_1 => S.rnd ((((8 * i + k % 8) * 131072 + b % 131072) * 16 + k_1) * 16777216 + i_1 % 16777216); S.col (b % 131072) = jq ((8 * i + k % 8) / 8) 1 ∨ 0 ≤ S.col (b % 131072) ∧ jq ((8 * i + k % 8) / 8) 0 / 2 * (cval Z (8 * i + k % 8) (b % 131072) - S.col (b % 131072)) ≤ ∑ k_1 ∈ range 9, X k b k_1 ω (ω k_1)
  let s := (range 8).sigma fun k => Ico (jp i k) (jp i (k + 1))
  have l (x) (e : x ∈ s) : x.1 < 8 ∧ x.2 < FW := by simp [s] at e; have := mono_on jm (x.1 + 1) 8; have := @chi_bd _ (i / 4); /-> e : x.fst < 8 ∧ jp i x.fst ≤ x.snd ∧ x.snd < jp i (x.fst + 1);  this✝ : x.fst + 1 ≤ 8 → 8 ≤ 8 → jp i (x.fst + 1) ≤ jp i 8;  this : i / 4 < 2 → 0 < chi (i / 4) ∧ chi (i / 4) ≤ 65536 -/ om
  have ⟨d, p, a⟩ := azuma (K := CELL) (N := 16777216) 268435456 ((s ×ˢ range 9).image fun x => ((8 * i + x.1.1) * FW + x.1.2) * 16 + x.2)
    (forall_mem_image.2 fun x e => by simp at e; have := l _ e.1; om) (fun c ω => X (c / 16 / FW % 8) (c / 16 % FW) (c % 16) fun k => ω (c / 16 * 16 + k))
    (forall_mem_image.2 fun x e _ => x0 _ _ _ (by simp at e; om) _) (fun c ω υ e _ => x1 _ _ _ _ _ fun _ _ _ => e _ (by om)) p
  --> d : Chance.Draw;  p : ∑ k ∈ range 8, rjob d (8 * i + k) + 42 / jq i 0 ≤ jq i 1
  --> a : have ω := fun j i => Chance.randint d ((j * 16777216 + i % 16777216) % (268435456 * 16777216)) 1099511627776; ∑ i ∈ image (fun x => ((8 * i + x.1.fst) * 131072 + x.1.snd) * 16 + x.2) (s ×ˢ range 9), X (i / 16 / 131072 % 8) (i / 16 % 131072) (i % 16) (fun k => ω (i / 16 * 16 + k)) (ω i) ≤ 21
  let c (x : (_ : ℕ) × ℕ) := (job_i d (8 * i + x.1)).jb.col x.2
  replace p : ∑ x ∈ s, c x + 42 / jq i 0 ≤ jq i 1 := by
    grw [← p, sum_sigma]; gcongr 2 with k e; rw [mem_range] at e
    --> k : ℕ;  e : k < 8  ⊢ ∑ s ∈ Ico (jp i k) (jp i (k + 1)), c ⟨k, s⟩ ≤ rjob d (8 * i + k)
    simp only [c, rjob, job_eq, Job.out, Job.lo, Job.hi, Rnd.jb_j, job_i_j, sum_Ico_eq_sum_range, show (8 * i + k) / 8 = i ∧ (8 * i + k) % 8 = k ∧ ¬64 ≤ 8 * i + k by om, if_false]
    --> ⊢ ∑ k_1 ∈ range (jp i (k + 1) - jp i k), (job_i d (8 * i + k)).jb.col (jp i k + k_1) ≤ if jp i k < jp i (k + 1) then ∑ k_1 ∈ range (jp i (k + 1) - jp i k), (job_i d (8 * i + k)).jb.col (jp i k + k_1) else 0
    split_ifs with e; rfl; /-> e : ¬jp i k < jp i (k + 1)  ⊢ ∑ k_1 ∈ range (jp i (k + 1) - jp i k), (job_i d (8 * i + k)).jb.col (jp i k + k_1) ≤ 0 -/ simp [not_lt.1 e]
  replace x2 (x : (_ : ℕ) × ℕ) (e : x ∈ s) := x2 x.1 x.2 (job_i d (8 * i + x.1)).jb (by simp [Nat.mod_eq_of_lt (l x e).1])
  simp +contextual only [show ∀ k, (8 * i + k % 8) / 8 = i by om, fun x e => Nat.mod_eq_of_lt (l x e).2, fun x e => Nat.mod_eq_of_lt (l x e).1,
    fun x (e : x ∈ s) => show (8 * i + x.1) / 8 = i by have := l x e; om] at x2
  replace x2 (x e) := ((x2 x e).resolve_left <| ne_of_lt <| (single_le_sum (f := c) (fun x e => (x2 x e).elim (m1.le.trans ·.ge) (·.1)) e).trans_lt <|
    (lt_add_of_pos_right _ (by positivity)).trans_le p).2
  --> x2 : ∀ x ∈ s, jq i 0 / 2 * (cval Z (8 * i + x.fst) x.snd - (job_i d (8 * i + x.fst)).jb.col x.snd) ≤ ∑ x_1 ∈ range 9, X x.fst x.snd x_1 (fun k i_1 => (job_i d (8 * i + x.fst)).jb.rnd ((((8 * i + x.fst) * 131072 + x.snd) * 16 + k) * 16777216 + i_1 % 16777216)) fun i_1 => (job_i d (8 * i + x.fst)).jb.rnd ((((8 * i + x.fst) * 131072 + x.snd) * 16 + x_1) * 16777216 + i_1 % 16777216)
  dsimp only at a
  --> a : (∑ i ∈ …, X (i / 16 / 131072 % 8) (i / 16 % 131072) (i % 16) (fun k i_1 => Chance.randint d (((i / 16 * 16 + k) * 16777216 + i_1 % 16777216) % (268435456 * 16777216)) 1099511627776) fun i_1 => Chance.randint d ((i * 16777216 + i_1 % 16777216) % (268435456 * 16777216)) 1099511627776) ≤ 21
  rw [sum_image fun x a y b e => by simp at a b; have := l _ a.1; have := l _ b.1; exact Prod.ext (Sigma.ext (by om) (heq_of_eq (by om))) (by om), sum_product] at a
  replace a := ((sum_le_sum x2).trans_eq (sum_congr rfl fun x e => rsum_eq fun k _ => ?_)).trans a
  --> a : ∑ i_1 ∈ s, jq i 0 / 2 * (cval Z (8 * i + i_1.fst) i_1.snd - (job_i d (8 * i + i_1.fst)).jb.col i_1.snd) ≤ 21
  · rw [← mul_sum, sum_sub_distrib, ← le_div_iff₀' (by positivity), div_div_eq_mul_div, sum_sigma] at a; norm_num only at a; /-> a : ∑ x ∈ range 8, ∑ x_1 ∈ Ico (jp i x) (jp i (x + 1)), cval Z (8 * i + x) x_1 - ∑ x ∈ s, (job_i d (8 * i + x.fst)).jb.col x.snd ≤ 42 / jq i 0 -/ linarith only [a, p]
  --> x : (_ : ℕ) × ℕ;  e : x ∈ s;  k : ℕ;  x✝ : k < 9  ⊢ (long)
  have ⟨a, b⟩ := l x e
  --> a : x.fst < 8;  b : x.snd < 131072  ⊢ (long)
  simp [Rnd.rnd, Nat.mod_eq_of_lt a, Nat.mod_eq_of_lt b, show ∀ c, (c * 16 + k) / 16 = c by om, show ∀ c, (c * FW + x.2) / FW = c by om, show k % 16 = k by om]

end G
end
end

section -- A.Walk


noncomputable section
namespace Ising
open Finset Numerics

lemma Pair.mono {y φ A B} (h : Pair y φ A) (e : A ≤ B) : Pair y φ B := fun _ _ _ => (h ..).trans e
lemma wd_eq : ∀ d : Fin 4, wd d = ((dt d : ℤ) - 1, (dx d : ℤ) - 1) := by decide
def wci (v : Pt) : ℕ := min (v.1 + 13).toNat 34
def wcj (v : Pt) : ℕ := min (v.2 + 13).toNat 26

lemma arc_num (h : Facts) {k} (hk : k < 8) (φ : Pt → ℝ) (p0 : ∀ r, 0 ≤ φ r) (hφ : ∀ (t : ℕ) x, (wq k ^ 2) ^ t *
    ∑ i ∈ range t, ∑ j ∈ range t, φ (j - i, if i ≤ j then x - 1 else 1 - x) ≤ src k (min (t + 13) 34) (wcj (t, x))) : Pair (wy k) φ (wres k) := by
  obtain ⟨⟨q0, b1, b2, f0, f1, f2, -⟩, -⟩ := h
  --> q0 : ∀ k < 8, 0 < wq k ∧ wq k ^ 2 ≤ 0.525;  b1 : 1 ≤ wb 6;  b2 : 1 ≤ wb 7;  f0 : fbn 0 = 0
  --> f1 : ∀ m < NS, ∀ d < 4, ∀ k < fbn (nxs m d % NS), fbp (nxs m d % NS) k 0 + dt d = 9 ∧ fbp (nxs m d % NS) k 1 + dx d = 9 ∨ has m (fbp (nxs m d % NS) k 0 + dt d) (fbp (nxs m d % NS) k 1 + dx d) ≠ 0
  --> f2 : ∀ i < 35, ∀ j < 27, ∀ m < NS, ∀ k < 8, if i = 13 ∧ j = 13 then 1 ≤ Wv (8 + (k - 5)) 14 14 m else wy k * ∑ d ∈ range 4, wq k ^ dt d / wq k * ws (8 + (k - 5)) i j m d ≤ Wv (8 + (k - 5)) (i + 1) (j + 1) m ∧ wy k * ∑ d ∈ range 4, (wq k / wq k ^ dt d * ws k i j m d + if d = 2 then src k i j * ws (8 + (k - 5)) i j m d else 0) ≤ Wv k (i + 1) (j + 1) m
  replace q0 := (q0 k hk).1
  --> q0 : 0 < wq k
  let fb (m : Fin (cfg 1 + 1)) (p : Pt) := ∃ k < fbn m, fbp m k 0 = p.1 + 8 ∧ fbp m k 1 = p.2 + 8
  have e (m : Fin _) (a b) : has m a b ≠ 0 ↔ fb m (a - 9, b - 9) := by simp [has, fb]; /-> ⊢ (∃ x < fbn ↑m, fbp (↑m) x 0 + 1 = a ∧ fbp (↑m) x 1 + 1 = b) ↔ ∃ k < fbn ↑m, ↑(fbp (↑m) k 0) = ↑a - 9 + 8 ∧ ↑(fbp (↑m) k 1) = ↑b - 9 + 8 -/ exact exists_congr fun _ => by omega
  have y0 : 0 < wy k := by unfold wy; split_ifs; positivity; /-> h✝ : ¬k < 6  ⊢ 0 < 0.30185 * wb k -/ interval_cases k <;> positivity
  have w0 (f i j m) : 0 ≤ Wv f i j m := (Real.exp_pos _).le
  have s0 (i j t) : 0 ≤ src k i j / t ^ 2 := by unfold src; /-> ⊢ 0 ≤ (if i = 34 then 4 else if 6 ≤ k then wq k ^ 2 * (((wq k ^ 2) ^ (i - 13) - 1) / (wq k ^ 2 - 1)) ^ 2 else (wq k ^ 2) ^ (i - 13) * ↑(wcnt k (i - 13) j)) / t ^ 2 -/ positivity
  have f2 (v) (m : Fin (cfg 1 + 1)) := f2 (wci v) (by simp [wci]) (wcj v) (by simp [wcj]) m m.2 k hk
  have c0 : wci 0 = 13 ∧ wcj 0 = 13 ∧ wci (0, 1) = 13 ∧ wcj (0, 1) = 14 := by decide
  refine ((arc_of y0.le (fun v => s0 (wci v) (wcj v) (wq k ^ v.1)) (fun m d => Fin.ofNat _ (nxs m d)) fb 0
    (fun v m => Wv k (wci v + 1) (wcj v + 1) m / wq k ^ v.1) (fun v m => Wv (8 + (k - 5)) (wci v + 1) (wcj v + 1) m * wq k ^ v.1)
    (by simp [fb, f0]) (fun m d p ⟨k, a, b⟩ => (f1 m m.2 d d.2 k a).imp ?_ ?_) (fun v m => by unfold Wv; /-> v : Pt;  m : Fin (cfg 1 + 1)  ⊢ 0 ≤ Real.exp (8 - ↑(wdat k (min (wci v + 1 - 2) 32) (min (wcj v + 1 - 2) 24) ↑m) / 2048) / wq k ^ v.1 ∧ 0 ≤ Real.exp (8 - ↑(wdat (8 + (k - 5)) (min (wci v + 1 - 2) 32) (min (wcj v + 1 - 2) 24) ↑m) / 2048) * wq k ^ v.1 -/ constructor <;> positivity)
    (fun m => by simpa [c0] using f2 0 m) fun v hv m => ?_).pair y0.le φ p0 fun ⟨t, x⟩ => ?_).mono (by simp [c0, wres])
  --> hk : k✝ < 8;  hφ : ∀ (t : ℕ) (x : ℤ), (wq k✝ ^ 2) ^ t * … ≤ src k✝ (min (t + 13) 34) (wcj (↑t, x))
  --> q0 : 0 < wq k✝;  y0 : 0 < wy k✝;  s0 : ∀ (i j : ℕ) (t : ℝ), 0 ≤ src k✝ i j / t ^ 2
  --> m : Fin (cfg 1 + 1);  d : Fin 4;  p : Pt;  x✝ : fb (Fin.ofNat (cfg 1 + 1) (nxs ↑m ↑d)) p
  --> a : k < fbn ↑(Fin.ofNat (cfg 1 + 1) (nxs ↑m ↑d))
  --> b : ↑(fbp (↑(Fin.ofNat (cfg 1 + 1) (nxs ↑m ↑d))) k 0) = p.1 + 8 ∧ ↑(fbp (↑(Fin.ofNat (cfg 1 + 1) (nxs ↑m ↑d))) k 1) = p.2 + 8
  --> ⊢ fbp (nxs ↑m ↑d % NS) k 0 + dt ↑d = 9 ∧ fbp (nxs ↑m ↑d % NS) k 1 + dx ↑d = 9 → wd d + p = 0
  · simp [wd_eq, Prod.ext_iff, NS] at b ⊢; /-> b : ↑(fbp (nxs ↑m ↑d % (cfg 1 + 1)) k 0) = p.1 + 8 ∧ ↑(fbp (nxs ↑m ↑d % (cfg 1 + 1)) k 1) = p.2 + 8  ⊢ fbp (nxs ↑m ↑d % (cfg 1 + 1)) k 0 + dt ↑d = 9 → fbp (nxs ↑m ↑d % (cfg 1 + 1)) k 1 + dx ↑d = 9 → ↑(dt ↑d) - 1 + p.1 = 0 ∧ ↑(dx ↑d) - 1 + p.2 = 0 -/ omega
  --> hk : k✝ < 8;  hφ : ∀ (t : ℕ) (x : ℤ), (wq k✝ ^ 2) ^ t * … ≤ src k✝ (min (t + 13) 34) (wcj (↑t, x))
  --> q0 : 0 < wq k✝;  y0 : 0 < wy k✝;  s0 : ∀ (i j : ℕ) (t : ℝ), 0 ≤ src k✝ i j / t ^ 2
  --> m : Fin (cfg 1 + 1);  d : Fin 4;  p : Pt;  x✝ : fb (Fin.ofNat (cfg 1 + 1) (nxs ↑m ↑d)) p
  --> a : k < fbn ↑(Fin.ofNat (cfg 1 + 1) (nxs ↑m ↑d))
  --> b : ↑(fbp (↑(Fin.ofNat (cfg 1 + 1) (nxs ↑m ↑d))) k 0) = p.1 + 8 ∧ ↑(fbp (↑(Fin.ofNat (cfg 1 + 1) (nxs ↑m ↑d))) k 1) = p.2 + 8
  --> ⊢ has (↑m) (fbp (nxs ↑m ↑d % NS) k 0 + dt ↑d) (fbp (nxs ↑m ↑d % NS) k 1 + dx ↑d) ≠ 0 → fb m (wd d + p)
  · rw [e]; refine Eq.subst ?_; simp [wd_eq, Prod.ext_iff, NS] at b ⊢; /-> b : ↑(fbp (nxs ↑m ↑d % (cfg 1 + 1)) k 0) = p.1 + 8 ∧ ↑(fbp (nxs ↑m ↑d % (cfg 1 + 1)) k 1) = p.2 + 8  ⊢ ↑(fbp (nxs ↑m ↑d % (cfg 1 + 1)) k 0) + ↑(dt ↑d) - 9 = ↑(dt ↑d) - 1 + p.1 ∧ ↑(fbp (nxs ↑m ↑d % (cfg 1 + 1)) k 1) + ↑(dx ↑d) - 9 = ↑(dx ↑d) - 1 + p.2 -/ omega
  --> v : Pt;  hv : v ≠ 0;  m : Fin (cfg 1 + 1)  ⊢ (long)
  · have f2 := f2 v m
    --> f2 : if wci v = 13 ∧ wcj v = 13 then 1 ≤ Wv (8 + (k - 5)) 14 14 ↑m else wy k * ∑ d ∈ range 4, wq k ^ dt d / wq k * ws (8 + (k - 5)) (wci v) (wcj v) (↑m) d ≤ Wv (8 + (k - 5)) (wci v + 1) (wcj v + 1) ↑m ∧ wy k * ∑ d ∈ range 4, (wq k / wq k ^ dt d * ws k (wci v) (wcj v) (↑m) d + if d = 2 then src k (wci v) (wcj v) * ws (8 + (k - 5)) (wci v) (wcj v) (↑m) d else 0) ≤ Wv k (wci v + 1) (wcj v + 1) ↑m
    --> ⊢ (long)
    rw [if_neg (by simp [Prod.ext_iff, wci, wcj] at hv ⊢; omega), mul_sum, mul_sum] at f2
    --> f2 : ∑ i ∈ range 4, wy k * (wq k ^ dt i / wq k * ws (8 + (k - 5)) (wci v) (wcj v) (↑m) i) ≤ … ∧ ∑ i ∈ range 4, wy k * (wq k / wq k ^ dt i * ws k (wci v) (wcj v) (↑m) i + if i = 2 then src k (wci v) (wcj v) * ws (8 + (k - 5)) (wci v) (wcj v) (↑m) i else 0) ≤ Wv k (wci v + 1) (wcj v + 1) ↑m
    --> ⊢ (long)
    have e (f) (d : Fin 4) : ws f (wci v) (wcj v) m d = ind (¬(fb m (wd d) ∨ v + wd d = (0, 1))) *
        Wv f (wci (v + wd d) + 1) (wcj (v + wd d) + 1) (Fin.ofNat (cfg 1 + 1) (nxs m d)) := by
      classical
      have : dt d < 3 ∧ dx d < 3 := by revert d; /-> ⊢ ∀ (d : Fin 4), dt ↑d < 3 ∧ dx ↑d < 3 -/ decide
      rw [ws, ind_eq, ite_not, ite_mul, zero_mul, one_mul, Wv, Wv]
      --> ⊢ (if has (↑m) (dt ↑d + 8) (dx ↑d + 8) ≠ 0 ∨ wci v + dt ↑d = 14 ∧ wcj v + dx ↑d = 15 then 0 else Real.exp (8 - ↑(wdat f (min (wci v + dt ↑d - 2) 32) (min (wcj v + dx ↑d - 2) 24) (nxs ↑m ↑d % NS)) / 2048)) = if fb m (wd d) ∨ v + wd d = (0, 1) then 0 else Real.exp (8 - ↑(wdat f (min (wci (v + wd d) + 1 - 2) 32) (min (wcj (v + wd d) + 1 - 2) 24) …) / 2048)
      refine if_congr (or_congr ((e ..).trans ?_) ?_) rfl ?_
      --> ⊢ fb m (↑(dt ↑d + 8) - 9, ↑(dx ↑d + 8) - 9) ↔ fb m (wd d)
      · rw [wd_eq]; /-> ⊢ fb m (↑(dt ↑d + 8) - 9, ↑(dx ↑d + 8) - 9) ↔ fb m (↑(dt ↑d) - 1, ↑(dx ↑d) - 1) -/ congr! 2 <;> omega
      --> ⊢ wci v + dt ↑d = 14 ∧ wcj v + dx ↑d = 15 ↔ v + wd d = (0, 1)
      · simp [wd_eq, Prod.ext_iff, wci, wcj]; /-> ⊢ min (v.1 + 13).toNat 34 + dt ↑d = 14 ∧ min (v.2 + 13).toNat 26 + dx ↑d = 15 ↔ v.1 + (↑(dt ↑d) - 1) = 0 ∧ v.2 + (↑(dx ↑d) - 1) = 1 -/ omega
      --> ⊢ Real.exp (8 - ↑(wdat f (min (wci v + dt ↑d - 2) 32) (min (wcj v + dx ↑d - 2) 24) (nxs ↑m ↑d % NS)) / 2048) = Real.exp (8 - ↑(wdat f (min (wci (v + wd d) + 1 - 2) 32) (min (wcj (v + wd d) + 1 - 2) 24) ↑(Fin.ofNat (cfg 1 + 1) (nxs ↑m ↑d))) / 2048)
      · congr 5 <;> simp only [wd_eq, wci, wcj, Prod.fst_add, Prod.snd_add] <;> omega
    grw [← f2.1, ← f2.2, sum_mul, sum_div, sum_range, sum_range]
    constructor <;> refine (sum_congr rfl fun d _ => ?_).le <;> simp only [e] <;> generalize ind _ = a, wci (v + _) = b, wcj (v + _) = c
    --> d : Fin 4;  x✝ : d ∈ univ;  a : ℝ;  b c : ℕ
    --> ⊢ a * (wy k * (Wv (8 + (k - 5)) (b + 1) (c + 1) ↑(Fin.ofNat (cfg 1 + 1) (nxs ↑m ↑d)) * wq k ^ (v + wd d).1)) = wy k * (wq k ^ dt ↑d / wq k * (a * Wv (8 + (k - 5)) (b + 1) (c + 1) ↑(Fin.ofNat (cfg 1 + 1) (nxs ↑m ↑d)))) * wq k ^ v.1
    · simp [wd_eq, zpow_add₀ q0.ne', zpow_sub₀ q0.ne']; /-> ⊢ a * (wy k * (Wv (8 + (k - 5)) (b + 1) (c + 1) (nxs ↑m ↑d % (cfg 1 + 1)) * (wq k ^ v.1 * (wq k ^ dt ↑d / wq k)))) = wy k * (wq k ^ dt ↑d / wq k * (a * Wv (8 + (k - 5)) (b + 1) (c + 1) (nxs ↑m ↑d % (cfg 1 + 1)))) * wq k ^ v.1 -/ ring
    --> d : Fin 4;  x✝ : d ∈ univ;  a : ℝ;  b c : ℕ  ⊢ (long)
    · fin_cases d <;> simp [wd_eq, dt, zpow_add₀ q0.ne'] <;> field_simp
  --> x✝ : Pt;  t x : ℤ
  --> ⊢ ∑ i ∈ range (t, x).1.toNat, ∑ j ∈ range (t, x).1.toNat, φ (↑j - ↑i, if i ≤ j then (t, x).2 - 1 else 1 - (t, x).2) ≤ src k (wci (t, x)) (wcj (t, x)) / (wq k ^ (t, x).1) ^ 2
  · obtain h | h := le_total t 0
    --> h : t ≤ 0
    · simpa [Int.toNat_eq_zero.2 h] using s0 ..
    --> h : 0 ≤ t
    lift t to ℕ using h
    --> t : ℕ
    --> ⊢ ∑ i ∈ range (↑t, x).1.toNat, ∑ j ∈ range (↑t, x).1.toNat, φ (↑j - ↑i, if i ≤ j then (↑t, x).2 - 1 else 1 - (↑t, x).2) ≤ src k (wci (↑t, x)) (wcj (↑t, x)) / (wq k ^ (↑t, x).1) ^ 2
    rw [le_div_iff₀' (by positivity), zpow_natCast, pow_right_comm]; /-> ⊢ (wq k ^ 2) ^ t * … ≤ src k (wci (↑t, x)) (wcj (↑t, x)) -/ exact hφ t x

lemma arc_cnt (h : Facts) {k} (hk : k < 6) (P : Pt → Prop) (hP : ∀ (t : ℕ) x,
    ∑ i ∈ range t, ∑ j ∈ range t, ind (P (j - i, if i ≤ j then x - 1 else 1 - x)) ≤ wcnt k t (wcj (t, x))) : Pair 0.30185 (fun p => ind (P p)) (wres k) := by
  rw [← show wy k = 0.30185 from if_pos hk]
  --> ⊢ Pair (wy k) (fun p => ind (P p)) (wres k)
  refine arc_num h (by omega) _ (by simp) fun t x => ?_
  --> t : ℕ;  x : ℤ
  --> ⊢ (wq k ^ 2) ^ t * ∑ i ∈ range t, ∑ j ∈ range t, ind (P (↑j - ↑i, if i ≤ j then x - 1 else 1 - x)) ≤ src k (min (t + 13) 34) (wcj (↑t, x))
  grw [hP, src, if_neg hk.not_ge]; split_ifs with a
  --> a : min (t + 13) 34 = 34  ⊢ (wq k ^ 2) ^ t * ↑(wcnt k t (wcj (↑t, x))) ≤ 4
  · have : wcnt k t (wcj (t, x)) ≤ t * t := by have := t.le_mul_self; unfold wcnt; /-> this : t ≤ t * t  ⊢ (if wcj (↑t, x) = 14 then if k = 0 then t else if k = 1 then t * t - t else if k = 2 then t - 1 else 0 else if k = 1 then t * t else if k = if wcj (↑t, x) = 13 then 3 else if wcj (↑t, x) = 15 then 4 else 5 then t else 0) ≤ t * t -/ split_ifs <;> omega
    grw [this, (h.1.1 k (by omega)).2]
    --> ⊢ 0.525 ^ t * ↑(t * t) ≤ 4
    have a : 21 ≤ t := by omega
    clear * - a
    induction t, a using Nat.le_induction with
    --> ⊢ 0.525 ^ 21 * ↑(21 * 21) ≤ 4
    | base => norm_num
    | succ t a ih =>
      --> ih : 0.525 ^ t * ↑(t * t) ≤ 4  ⊢ 0.525 ^ (t + 1) * ↑((t + 1) * (t + 1)) ≤ 4
      grw [← ih, pow_succ, mul_assoc]; gcongr _ * ?_
      --> ⊢ 0.525 * ↑((t + 1) * (t + 1)) ≤ ↑(t * t)
      rify at a ⊢; /-> a : 21 ≤ ↑t  ⊢ 0.525 * ((↑t + 1) * (↑t + 1)) ≤ ↑t * ↑t -/ nlinarith
  --> a : ¬min (t + 13) 34 = 34
  --> ⊢ (wq k ^ 2) ^ t * ↑(wcnt k t (wcj (↑t, x))) ≤ (wq k ^ 2) ^ (min (t + 13) 34 - 13) * ↑(wcnt k (min (t + 13) 34 - 13) (wcj (↑t, x)))
  · rw [show min (t + 13) 34 - 13 = t by omega]

lemma walk_g0 (h : Facts) : Pair 0.30185 (fun p => ind (p = 0)) g0 ∧ Pair 0.30185 (fun p => ind (p ≠ 0)) (wres 1) := by
  have e (t i j : ℕ) (x) : ((j - i, if i ≤ j then x - 1 else 1 - x) : Pt) = 0 ↔ wcj (t, x) = 14 ∧ i = j := by simp [wcj]; /-> ⊢ ↑j - ↑i = 0 ∧ (if i ≤ j then x - 1 else 1 - x) = 0 ↔ min (x + 13).toNat 26 = 14 ∧ i = j -/ omega
  constructor <;> refine arc_cnt h (by simp) _ fun t x => ?_ <;> simp only [ind_not, e t] <;>
    by_cases a : wcj (t, x) = 14 <;> simp [a, wcnt, ind_eq, -mem_range, t.le_mul_self]
  --> t : ℕ;  x : ℤ;  a : ¬wcj (↑t, x) = 14
  --> ⊢ 0 ≤ if 0 = if wcj (↑t, x) = 13 then 3 else if wcj (↑t, x) = 15 then 4 else 5 then ↑t else 0
  positivity

theorem walk_rare (h : Facts) : Rare H delta := by
  have w0 {k} (h : k < 6) : 0 < wres k := by rw [wres, wy, if_pos h, Wv]; /-> ⊢ 0 < 0.30185 * Real.exp (8 - ↑(wdat k (min (14 - 2) 32) (min (15 - 2) 24) 0) / 2048) -/ positivity
  have f (I) (a : I ∈ ivs H) := have a : I.2 < H + 1 ∧ I.1 < I.2 ∧ ¬I.2 < 2 := by simp [ivs] at a; /-> a : (I.1 ≤ H ∧ I.2 ≤ H) ∧ I.1 < I.2 ∧ 1 < I.2 -/ omega
    (h.1.2.2.2.2.2.2.1 _ a.1 _ a.2.1).resolve_left a.2.2
  --> f : ∀ I ∈ ivs H, 0 < cv I.1 I.2 ∧ if I.2 = H then 1 ≤ cv I.1 I.2 else (∑ c ∈ range (H + 1), ∑ d ∈ range (H + 1), if c < d ∧ 1 < d then (if 0 < I.1 ∧ I.2 < H then 0.1103 else 1) * cv c d * g0 ^ (d - c) * (wres 1 / g1) * ((g1 / g0 ^ 2 + 1) ^ (min I.2 d - max I.1 c) - 1) else 0) ≤ 0.999 * cv I.1 I.2
  refine ChainOk.rare (g1 := g1) (V := fun I => cv I.1 I.2) ⟨(walk_g0 h).1, (walk_g0 h).2, fun r hr => ?_, ⟨w0 (by simp), by simp [g1, w0], fun I a => (f I a).1⟩,
    fun I a b => by simpa only [if_pos b] using (f I a).2, fun I a b => by simpa only [if_neg b, ivs, sum_filter, sum_product, rwt] using (f I a).2⟩
    (by simp only [ivs, sum_filter, sum_product, delta, le_rfl])
  --> r : Pt;  hr : r ≠ 0  ⊢ Pair 0.30185 (fun p => ind (p = r)) g1
  have e (k) (a : 2 ≤ k ∧ k < 6) : wres k ≤ g1 := by have ⟨_, _⟩ := a; /-> left✝ : 2 ≤ k;  right✝ : k < 6 -/ interval_cases k <;> simp [g1]
  obtain ⟨s, hs⟩ : ∃ s, s = if 0 ≤ r.1 then r.2 else -r.2 := ⟨_, rfl⟩
  obtain ⟨k, hk⟩ : ∃ k : ℕ, k = if s = 0 then 2 else if s = -1 then 3 else if s = 1 then 4 else 5 := ⟨_, rfl⟩
  have k1 : 2 ≤ k ∧ k < 6 := by split_ifs at hk <;> omega
  refine (arc_cnt h k1.2 _ fun t x => ?_).mono (e k k1)
  --> t : ℕ;  x : ℤ
  --> ⊢ ∑ i ∈ range t, ∑ j ∈ range t, ind ((↑j - ↑i, if i ≤ j then x - 1 else 1 - x) = r) ≤ ↑(wcnt k t (wcj (↑t, x)))
  rw [← sum_product']; simp only [ind_eq, sum_boole, Nat.cast_le]
  --> ⊢ #({x_1 ∈ range t ×ˢ range t | (↑x_1.2 - ↑x_1.1, if x_1.1 ≤ x_1.2 then x - 1 else 1 - x) = r}) ≤ wcnt k t (wcj (↑t, x))
  refine (card_le_card_of_injOn (fun p => min p.1 p.2) (fun p => ?_) fun p => ?_).trans (card_range _).le <;> clear * - hs hk hr k1
  --> p : ℕ × ℕ  ⊢ p ∈ ↑… → (fun p => min p.1 p.2) p ∈ ↑(range (wcnt k t (wcj (↑t, x))))
  · simp [Prod.ext_iff, wcnt, wcj] at hr ⊢; /-> hr : r.1 = 0 → ¬r.2 = 0  ⊢ (long) -/ grind (splits := 40)
  --> p : ℕ × ℕ
  --> ⊢ p ∈ ↑… → ∀ ⦃x₂ : ℕ × ℕ⦄, x₂ ∈ ↑({x_1 ∈ range t ×ˢ range t | (↑x_1.2 - ↑x_1.1, if x_1.1 ≤ x_1.2 then x - 1 else 1 - x) = r}) → (fun p => min p.1 p.2) p = (fun p => min p.1 p.2) x₂ → p = x₂
  · simp [Prod.ext_iff]; /-> ⊢ p.1 < t → p.2 < t → ↑p.2 - ↑p.1 = r.1 → (if p.1 ≤ p.2 then x - 1 else 1 - x) = r.2 → ∀ (a b : ℕ), a < t → b < t → ↑b - ↑a = r.1 → (if a ≤ b then x - 1 else 1 - x) = r.2 → min p.1 p.2 = min a b → p.1 = a ∧ p.2 = b -/ omega

theorem walk_gap (h : Facts) (k) (a : 6 ≤ k) (b : k < 8) : Pair (0.30185 * wb k) (fun r => (wq k ^ 2) ^ (-r.1)) 0.499 := by
  have ⟨⟨q, _, _, _, _, _, _, f, _⟩, _⟩ := h
  --> q : ∀ k < 8, 0 < wq k ∧ wq k ^ 2 ≤ 0.525;  left✝⁵ : 1 ≤ wb 6;  left✝⁴ : 1 ≤ wb 7;  left✝³ : fbn 0 = 0
  --> left✝² : ∀ m < NS, ∀ d < 4, ∀ k < fbn (nxs m d % NS), fbp (nxs m d % NS) k 0 + dt d = 9 ∧ fbp (nxs m d % NS) k 1 + dx d = 9 ∨ has m (fbp (nxs m d % NS) k 0 + dt d) (fbp (nxs m d % NS) k 1 + dx d) ≠ 0
  --> left✝¹ : ∀ i < 35, ∀ j < 27, ∀ m < NS, ∀ k < 8, if i = 13 ∧ j = 13 then 1 ≤ Wv (8 + (k - 5)) 14 14 m else wy k * ∑ d ∈ range 4, wq k ^ dt d / wq k * ws (8 + (k - 5)) i j m d ≤ Wv (8 + (k - 5)) (i + 1) (j + 1) m ∧ wy k * ∑ d ∈ range 4, (wq k / wq k ^ dt d * ws k i j m d + if d = 2 then src k i j * ws (8 + (k - 5)) i j m d else 0) ≤ Wv k (i + 1) (j + 1) m
  --> left✝ : ∀ b < H + 1, ∀ a < b, b < 2 ∨ 0 < cv a b ∧ if b = H then 1 ≤ cv a b else (∑ c ∈ range (H + 1), ∑ d ∈ range (H + 1), if c < d ∧ 1 < d then (if 0 < a ∧ b < H then 0.1103 else 1) * cv c d * g0 ^ (d - c) * (wres 1 / g1) * ((g1 / g0 ^ 2 + 1) ^ (min b d - max a c) - 1) else 0) ≤ 0.999 * cv a b
  --> f : max (wres 6) (wres 7) ≤ 0.499
  --> right✝¹ : ↑H * g0 ≤ 0.25 ∧ 2 ≤ H ∧ 1 ≤ wb 6 ^ 2 * (2 - 1.018 * 1.00076 ^ H - ↑H * (g0 - 83e-4))
  have q0 := (q k b).1; have q1 : wq k ^ 2 ≤ 0.6 := by linarith only [(q k b).2]
  --> q0 : 0 < wq k
  rw [← show wy k = 0.30185 * wb k from if_neg a.not_gt]
  --> ⊢ Pair (wy k) (fun r => (wq k ^ 2) ^ (-r.1)) 0.499
  refine (arc_num h b _ (fun _ => by positivity) fun t x => ?_).mono (le_trans (by interval_cases k <;> simp) f)
  --> t : ℕ;  x : ℤ
  --> ⊢ (wq k ^ 2) ^ t * ∑ i ∈ range t, ∑ j ∈ range t, (wq k ^ 2) ^ (-(↑j - ↑i, if i ≤ j then x - 1 else 1 - x).1) ≤ src k (min (t + 13) 34) (wcj (↑t, x))
  have q0 := pow_pos q0 2
  --> q0 : 0 < wq k ^ 2
  rw [src]; generalize wq k ^ 2 = θ at q0 q1; clear * - q0 q1 a
  --> θ : ℝ;  q0 : 0 < θ;  q1 : θ ≤ 0.6
  --> ⊢ θ ^ t * ∑ i ∈ range t, ∑ j ∈ range t, θ ^ … ≤ if min (t + 13) 34 = 34 then 4 else if 6 ≤ k then θ * ((θ ^ (min (t + 13) 34 - 13) - 1) / (θ - 1)) ^ 2 else θ ^ (min (t + 13) 34 - 13) * ↑(wcnt k (min (t + 13) 34 - 13) (wcj (↑t, x)))
  trans θ * (∑ i ∈ range t, θ ^ i) ^ 2
  --> ⊢ … ≤ θ * (∑ i ∈ range t, θ ^ i) ^ 2
  · rw [sq, sum_mul_sum]; simp only [mul_sum]
    --> ⊢ ∑ x ∈ range t, ∑ i ∈ range t, θ ^ t * θ ^ (-(↑i - ↑x)) ≤ ∑ x ∈ range t, ∑ i ∈ range t, θ * (θ ^ x * θ ^ i)
    gcongr 1; rw [← sum_range_reflect]
    --> x : ℕ;  a✝ : x ∈ range t
    --> ⊢ ∑ j ∈ range t, θ ^ t * θ ^ (-(↑(t - 1 - j) - ↑x)) ≤ ∑ i ∈ range t, θ * (θ ^ x * θ ^ i)
    refine (sum_congr rfl fun j hj => ?_).le
    --> j : ℕ;  hj : j ∈ range t  ⊢ θ ^ t * θ ^ (-(↑(t - 1 - j) - ↑x)) = θ * (θ ^ x * θ ^ j)
    obtain ⟨k, rfl⟩ := Nat.exists_eq_add_of_lt (mem_range.1 hj)
    --> a : 6 ≤ k✝;  a✝ : x ∈ range (j + k + 1);  hj : j ∈ range (j + k + 1)
    --> ⊢ θ ^ (j + k + 1) * θ ^ (-(↑(j + k + 1 - 1 - j) - ↑x)) = θ * (θ ^ x * θ ^ j)
    simp [zpow_sub₀ q0.ne']; field_simp; /-> ⊢ θ ^ (j + k + 1) = θ ^ k * θ * θ ^ j -/ ring
  --> ⊢ θ * (∑ i ∈ range t, θ ^ i) ^ 2 ≤ …
  simp only [if_pos a]; split_ifs
  --> h✝ : min (t + 13) 34 = 34  ⊢ θ * (∑ i ∈ range t, θ ^ i) ^ 2 ≤ 4
  · have := geom_sum_Ico_le_of_lt_one (m := 0) (n := t) (x := (0.6 : ℝ)) (by norm_num) (by norm_num)
    --> this : ∑ i ∈ Ico 0 t, 0.6 ^ i ≤ 0.6 ^ 0 / (1 - 0.6)
    grw [sum_le_sum fun i _ => pow_le_pow_left₀ q0.le q1 i, q1, range_eq_Ico, this]; /-> ⊢ 0.6 * (0.6 ^ 0 / (1 - 0.6)) ^ 2 ≤ 4 -/ norm_num
  --> h✝ : ¬min (t + 13) 34 = 34
  --> ⊢ θ * (∑ i ∈ range t, θ ^ i) ^ 2 ≤ θ * ((θ ^ (min (t + 13) 34 - 13) - 1) / (θ - 1)) ^ 2
  · rw [show min (t + 13) 34 - 13 = t by omega, geom_sum_eq (by linarith)]

theorem ring_bound (h : Facts) {J α k ε r η} (t : (rm H J H).Trial α k ε) (k1 : 1 ≤ k) (e0 : 0 < ε) (a : Model.Zone (wq 6 ^ 2) (wb 6 ^ 2) α ε 0.05 1.24)
    (b : Model.Zone (wq 7 ^ 2) (wb 6 ^ 2) α ε η r) (e : Real.log (wb 6 ^ 2 * 1.24) * ε / (0.05 - ε) ≤ 0.000001) :
    Real.log k ≤ Real.log (rm H J H).κ ∧ (1.0001 / α * k ≤ wb 7 ^ 2 → Real.log (rm H J H).κ ≤ Real.log k + Real.log (1.0001 / α * r) * ε / (η - ε)) := by
  have ⟨⟨q, b1, b2, _, _, _, _, _, g, h2, f⟩, _⟩ := h
  --> q : ∀ k < 8, 0 < wq k ∧ wq k ^ 2 ≤ 0.525;  b1 : 1 ≤ wb 6;  b2 : 1 ≤ wb 7;  left✝⁴ : fbn 0 = 0
  --> left✝³ : ∀ m < NS, ∀ d < 4, ∀ k < fbn (nxs m d % NS), fbp (nxs m d % NS) k 0 + dt d = 9 ∧ fbp (nxs m d % NS) k 1 + dx d = 9 ∨ has m (fbp (nxs m d % NS) k 0 + dt d) (fbp (nxs m d % NS) k 1 + dx d) ≠ 0
  --> left✝² : ∀ i < 35, ∀ j < 27, ∀ m < NS, ∀ k < 8, if i = 13 ∧ j = 13 then 1 ≤ Wv (8 + (k - 5)) 14 14 m else wy k * ∑ d ∈ range 4, wq k ^ dt d / wq k * ws (8 + (k - 5)) i j m d ≤ Wv (8 + (k - 5)) (i + 1) (j + 1) m ∧ wy k * ∑ d ∈ range 4, (wq k / wq k ^ dt d * ws k i j m d + if d = 2 then src k i j * ws (8 + (k - 5)) i j m d else 0) ≤ Wv k (i + 1) (j + 1) m
  --> left✝¹ : ∀ b < H + 1, ∀ a < b, b < 2 ∨ 0 < cv a b ∧ if b = H then 1 ≤ cv a b else (∑ c ∈ range (H + 1), ∑ d ∈ range (H + 1), if c < d ∧ 1 < d then (if 0 < a ∧ b < H then 0.1103 else 1) * cv c d * g0 ^ (d - c) * (wres 1 / g1) * ((g1 / g0 ^ 2 + 1) ^ (min b d - max a c) - 1) else 0) ≤ 0.999 * cv a b
  --> left✝ : max (wres 6) (wres 7) ≤ 0.499;  g : ↑H * g0 ≤ 0.25;  h2 : 2 ≤ H
  --> f : 1 ≤ wb 6 ^ 2 * (2 - 1.018 * 1.00076 ^ H - ↑H * (g0 - 83e-4))
  have w : WOk H J H := .inr (.inl rfl)
  have p (k l) := pow_pos (q k l).1 2
  --> p : ∀ k < 8, 0 < wq k ^ 2
  refine (Model.temple2 _ t (one_le_pow₀ b1) (p 6 (by simp)) (q 6 (by simp)).2 (p 7 (by simp)) k1 e0 a b e
    (fun N L p hp => f.trans (mul_le_mul_of_nonneg_left (clean (walk_g0 h).1 w h2 hp) (sq_nonneg _))) (Z_split (walk_g0 h).1 w g)
    fun L a => gap_ring b1 a (p 6 (by simp)) (walk_gap h 6 (by simp) (by simp))).imp id fun x y => x fun L a => ?_
  --> x : (∀ (L : ℕ), (rm H J H).κ ^ (L + 1) ≤ 1.0001 / α * k * (rm H J H).lam L → (rm H J H).Gap L (wq 7 ^ 2)) → Real.log (rm H J H).κ ≤ Real.log k + Real.log (1.0001 / α * r) * ε / (η - ε)
  --> y : 1.0001 / α * k ≤ wb 7 ^ 2;  L : ℕ;  a : (rm H J H).κ ^ (L + 1) ≤ 1.0001 / α * k * (rm H J H).lam L
  --> ⊢ (rm H J H).Gap L (wq 7 ^ 2)
  exact gap_ring b2 (a.trans (mul_le_mul_of_nonneg_right y (Model.lam_pos ..).le)) (p 7 (by simp)) (walk_gap h 7 (by simp) (by simp))

end Ising
end
end

section -- T.Corner

noncomputable section
namespace Ising
open Finset Matrix
open scoped Matrix.Norms.Frobenius

structure Cor (X S : Type) where (R : X → X → ℝ) (w : X → ℝ) (G : X → Matrix S S ℝ) (C B : Matrix S S ℝ) (D E : S → ℝ) (d : X → S → ℝ) (e : X) (c : ℝ) (r γ : ℕ → ℝ)
namespace Cor
variable {X S K : Type} [Fintype X] [DecidableEq X] [Fintype S] [DecidableEq S] (c : Cor X S) {o : S}
def g (t : X) := ∑ A, c.R t A • c.G A
def ds (t : X) (a : S) := ∑ A, c.R t A * c.d A a
def t0 := ∑ A, c.G A * (c.C * c.G A) - c.C * (c.C * c.C)
def t1 (A : X) := ∑ t, (c.w t * c.R t A) • (c.g t * (c.g t * c.g t)) - c.C * (c.G A * c.C)
def t2 (A B : X) := ∑ t, (c.w t * (c.R t A * c.R t B)) • (c.g t * c.g t) - c.C * (c.G A * (c.B * (c.G B * c.C)))
def t3 := c.C * (c.C * (c.B * (c.C * c.C))) - c.C * c.C
def n (a : S) := 1 / c.D a + c.c / c.E a
def rr := √((c.r 2 + c.r 3) ^ 4 + max 1 ((c.r 2 + c.r 3) / (c.c - c.r 0 / c.c)) * ((2 * c.r 1 + c.r 0) * (2 * c.r 1 + 2 * c.r 0)))
structure Ok (o : S) : Prop where
  sG : ∀ A, (c.G A)ᵀ = c.G A
  sC : c.Cᵀ = c.C
  pR : ∀ t A, 0 ≤ c.R t A
  pw : ∀ t, 0 ≤ c.w t
  pD : ∀ a, 0 < c.D a
  pE : ∀ a, 0 < c.E a
  pc : 0 < c.c
  pr : ∀ i, 0 ≤ c.r i
  hD : ∀ y, qd c.D y ≤ y ⬝ᵥ c.C *ᵥ y
  hE : ∀ y, qd c.E y ≤ y ⬝ᵥ (c.C * c.C) *ᵥ y
  hc : c.r 0 / c.c < c.c
  h0 : wn c.n c.n c.t0 ≤ c.r 0 ^ 2
  h1 : ∑ A, wn (1 / c.D ·) c.n (c.t1 A) ≤ c.r 1 ^ 2
  h2 : ∑ a, ∑ b, 1 / c.D a * (1 / c.D b) * s4 (of fun B A => c.t2 A B a b) ≤ c.r 2 ^ 2
  h3 : wn c.n c.n c.t3 ≤ c.r 3 ^ 2
  hd : ∀ A, Dom (c.G A) (diagonal fun a => c.d A a * c.D a)
  g0 : ∀ a b, ¬(a = o ∧ b = o) → ∑ A, c.d A a * c.d A b ≤ c.γ 0
  g1 : ∀ a b (x : X → ℝ), (a = o → b = o → ∑ A, c.R c.e A * x A = 0) → ∑ t, c.w t * (c.ds t a * c.ds t b * (∑ A, c.R t A * x A) ^ 2) ≤ c.γ 1 * ∑ A, x A ^ 2
  g2 : ∀ a b (x : X × X → ℝ), (a = o → b = o → ∑ A, c.R c.e A.1 * c.R c.e A.2 * x A = 0) →
    ∑ t : X × X, c.w t.1 * c.w t.2 * c.R t.1 ⬝ᵥ c.R t.2 * (c.ds t.1 a * c.ds t.2 b * (∑ A, c.R t.1 A.1 * c.R t.2 A.2 * x A) ^ 2) ≤ c.γ 2 * ∑ A, x A ^ 2
  sγ : ∀ i < 3, c.γ i ≤ 0.99
  sr : c.rr ≤ 1e-7
  c1 : 1 ≤ c.C o o
  p0 : 0 < c.r 0
structure Root (o : S) extends c.Ok o where (s i : Matrix S S ℝ) (ss : c.C = s * s) (si : s * i = 1) (st : sᵀ = s) (it : iᵀ = i)

variable {c} (h : c.Root o)
open MatrixOrder in
lemma Ok.root (h : c.Ok o) : Nonempty (c.Root o) := by
  have p : c.C.PosDef := .of_dotProduct_mulVec_pos h.sC fun x hx => ((PosDef.diagonal h.pD).dotProduct_mulVec_pos hx).trans_le <| le_trans
    (by simp [qd, dotProduct, mulVec_diagonal, sq, mul_left_comm]) (h.hD x)
  have e := CFC.sqrt_mul_sqrt_self c.C p.posSemidef.nonneg
  --> e : CFC.sqrt c.C * CFC.sqrt c.C = c.C
  have t : (CFC.sqrt c.C)ᵀ = _ := (CFC.sqrt_nonneg c.C).posSemidef.1
  --> t : (CFC.sqrt c.C)ᵀ = CFC.sqrt c.C
  exact ⟨h, _, _, e.symm, mul_nonsing_inv _ ((isUnit_iff_isUnit_det _).1 (isUnit_of_mul_isUnit_left (e.symm ▸ p.isUnit))), t, by rw [transpose_nonsing_inv, t]⟩

lemma gap_of {T U : Type} [Fintype T] [Fintype U] {W f : T → ℝ} {d e : T → S → ℝ} {ρ : T → U → ℝ} {γ z t0} (Y : U → Matrix S S ℝ) (p : ∀ t, 0 ≤ W t) (g : 0 ≤ γ)
    (h : ∀ a b (x : U → ℝ), (a = o → b = o → ∑ u, ρ t0 u * x u = 0) → ∑ t, W t * (d t a * e t b * (∑ u, ρ t u * x u) ^ 2) ≤ γ * ∑ u, x u ^ 2)
    {Z : T → Matrix S S ℝ} (k : ∀ t, f t ≤ ∑ a, ∑ b, d t a * e t b * Z t a b ^ 2) (y : ∀ t, Z t = ∑ u, ρ t u • Y u) (z0 : Z t0 o o = 0)
    (l : ∑ u, ‖Y u‖ ^ 2 ≤ z) : ∑ t, W t * f t ≤ γ * z := by
  grw [← l, sum_le_sum fun t _ => mul_le_mul_of_nonneg_left (k t) (p t)]
  --> ⊢ ∑ i, W i * ∑ a, ∑ b, d i a * e i b * Z i a b ^ 2 ≤ γ * ∑ u, ‖Y u‖ ^ 2
  simp only [nsq, mul_sum _ _ (W _), y, Matrix.sum_apply] at z0 ⊢
  --> z0 : ∑ c, (ρ t0 c • Y c) o o = 0
  --> ⊢ ∑ x, ∑ x_1, ∑ i, W x * (d x x_1 * e x i * (∑ c, (ρ x c • Y c) x_1 i) ^ 2) ≤ γ * ∑ x, ∑ a, ∑ b, Y x a b ^ 2
  rw [← sum_comm_cycle, ← sum_comm_cycle (u := (univ : Finset U)), mul_sum]; gcongr with a
  --> a : S;  a✝ : a ∈ univ
  --> ⊢ ∑ y, ∑ z, W z * (d z a * e z y * (∑ c, (ρ z c • Y c) a y) ^ 2) ≤ γ * ∑ y, ∑ z, Y z a y ^ 2
  rw [mul_sum]; gcongr with b
  --> b : S;  a✝ : b ∈ univ
  --> ⊢ ∑ z, W z * (d z a * e z b * (∑ c, (ρ z c • Y c) a b) ^ 2) ≤ γ * ∑ z, Y z a b ^ 2
  exact h a b (Y · a b) (by rintro rfl rfl; /-> h : ∀ (a b_1 : S) (x : U → ℝ), (a = b → b_1 = b → ∑ u, ρ t0 u * x u = 0) → ∑ t, W t * (d t a * e t b_1 * (∑ u, ρ t u * x u) ^ 2) ≤ γ * ∑ u, x u ^ 2;  z0 : ∑ c, (ρ t0 c • Y c) b b = 0  ⊢ ∑ u, ρ t0 u * Y u b b = 0 -/ exact z0)

namespace Root
def P : Matrix (X × S) S ℝ := of fun p => (h.s * (c.G p.1 * h.i)) p.2
def f (t : X) := h.i * (c.g t * h.i)
def F (t : X) := h.i * (c.G t * h.i)
def Q := ∑ t, c.w t • lft c.R (fun t => h.f t * c.C * h.f t) t
def W := h.P * h.i * h.i * h.i
def T := diagonal (fun a => √(c.D a)) * h.i
lemma is : h.i * h.s = 1 := mul_eq_one_comm.1 h.si
lemma is' (M : Matrix S K ℝ) : h.i * (h.s * M) = M ∧ h.s * (h.i * M) = M := by simp [← Matrix.mul_assoc, is, si]
lemma cmP (r : X → ℝ) : cm S r * h.P = h.s * ((∑ A, r A • c.G A) * h.i) := by ext; rw [cm_mul]; /-> ⊢ ∑ A, r A * h.P (A, i✝) j✝ = (h.s * ((∑ A, r A • c.G A) * h.i)) i✝ j✝ -/ simp [P, sum_mul, mul_sum, Matrix.sum_apply]
lemma Pcm (r : X → ℝ) : h.Pᵀ * (cm S r)ᵀ = h.i * ((∑ A, r A • c.G A) * h.s) := by
  rw [← transpose_mul, cmP]; /-> ⊢ (h.s * ((∑ A, r A • c.G A) * h.i))ᵀ = h.i * ((∑ A, r A • c.G A) * h.s) -/ simp [st, it, transpose_sum, h.sG, mul_assoc]
lemma cmP' (r : X → ℝ) (M : Matrix S K ℝ) : cm S r * (h.P * M) = h.s * ((∑ A, r A • c.G A) * (h.i * M)) ∧
    h.Pᵀ * ((cm S r)ᵀ * M) = h.i * ((∑ A, r A • c.G A) * (h.s * M)) := by simp [← Matrix.mul_assoc, cmP, Pcm]
lemma sum_G (t) : ∑ A, c.R t A • c.G A = c.g t ∧ ∑ A, (Pi.single t 1 : X → ℝ) A • c.G A = c.G t := by simp [g, Pi.single_apply]
attribute [local simp] is is' si st it cmP Pcm cmP' sum_G Matrix.mul_assoc Matrix.mul_sum Matrix.sum_mul Matrix.mul_sub Matrix.sub_mul transpose_sum smul_smul
lemma a0 : act 1 h.F h.F (c.C * c.C) = h.Pᵀ * h.P := by
  trans ∑ A, (h.s * (c.G A * h.i))ᵀ * (h.s * (c.G A * h.i)); /-> ⊢ act 1 h.F h.F (c.C * c.C) = ∑ A, (h.s * (c.G A * h.i))ᵀ * (h.s * (c.G A * h.i)) -/ simp [act, F, h.ss, h.sG]
  --> ⊢ ∑ A, (h.s * (c.G A * h.i))ᵀ * (h.s * (c.G A * h.i)) = h.Pᵀ * h.P
  ext; rw [mul_apply, Fintype.sum_prod_type, Matrix.sum_apply]; /-> ⊢ ∑ c_1, ((h.s * (c.G c_1 * h.i))ᵀ * (h.s * (c.G c_1 * h.i))) i✝ j✝ = ∑ x, ∑ y, h.Pᵀ i✝ (x, y) * h.P (x, y) j✝ -/ rfl
lemma a1 : act c.w (lft c.R h.f) h.f (h.P * c.C) = h.Q * h.P := by simp [act, Q, lft, f, h.ss]
lemma a2 : act (fun p : X × X => c.w p.1 * c.w p.2 * c.R p.1 ⬝ᵥ c.R p.2) (lft c.R h.f ·.1) (lft c.R h.f ·.2) (h.P * h.Pᵀ) = h.Q * h.Q := by
  rw [Q, sum_mul_sum]; simp [act, lft, f, h.ss, Fintype.sum_prod_type]; congr! 3; /-> x✝¹ : X;  a✝¹ : x✝¹ ∈ univ;  x✝ : X;  a✝ : x✝ ∈ univ  ⊢ c.w x✝¹ * c.w x✝ * c.R x✝¹ ⬝ᵥ c.R x✝ = c.w x✝ * (c.w x✝¹ * c.R x✝¹ ⬝ᵥ c.R x✝) -/ ring
lemma Qt : h.Qᵀ = h.Q := by simp [Q, lft, f, h.ss, show ∀ t, (c.g t)ᵀ = c.g t by simp only [g, transpose_sum, transpose_smul, h.sG, implies_true]]
lemma e0 : c.t0 = h.s * (h.Pᵀ * h.P - c.C * c.C) * h.s := by simp [← a0, t0, act, F, h.ss]

lemma bi : Bd h.i (1 / c.D ·) := fun x => qd_inv h.pD (by simpa [h.ss] using h.hD ((h.i * h.i) *ᵥ x))
def V := fromRows h.W (√(c.c - c.r 0 / c.c) • (h.i * h.i))
lemma VV : h.Vᵀ * h.V = h.Wᵀ * h.W + (c.c - c.r 0 / c.c) • ((h.i * h.i) * (h.i * h.i)ᵀ) := by
  simp [V, transpose_fromRows, fromCols_mul_fromRows, h.hc.le]
lemma bV : Bd h.V c.n := fun x => by
  --> ⊢ x ⬝ᵥ (h.Vᵀ * h.V) *ᵥ x ≤ qd c.n x
  let j := h.i * h.i * h.i * h.i
  have a := qd_inv (x := x) (y := j *ᵥ x) h.pE (by simpa [j, h.ss] using h.hE (j *ᵥ x))
  --> a : x ⬝ᵥ j *ᵥ x ≤ qd (fun x => 1 / c.E x) x
  have := h.pc; have := h.p0
  --> this✝ : 0 < c.c;  this : 0 < c.r 0
  have b := quad_wn (M := c.t0) h.pE (div_pos h.p0 h.pc) (by
    --> ⊢ wn (fun x => 1 / c.E x) (fun x => 1 / c.E x) c.t0 ≤ (c.r 0 / c.c) ^ 2
    grw [div_pow, ← h.h0]; simp only [wn, sum_div, n]; gcongr 2 with a _ b
    --> a : S;  a✝¹ : a ∈ univ;  b : S;  a✝ : b ∈ univ
    --> ⊢ 1 / c.E a * (1 / c.E b) * c.t0 a b ^ 2 ≤ (1 / c.D a + c.c / c.E a) * (1 / c.D b + c.c / c.E b) * c.t0 a b ^ 2 / c.c ^ 2
    have := h.pD a; have := h.pD b; have := h.pE a; have := h.pE b
    --> this✝² : 0 < c.D a;  this✝¹ : 0 < c.D b;  this✝ : 0 < c.E a;  this : 0 < c.E b
    grw [← one_div_pos.2 (h.pD a), ← one_div_pos.2 (h.pD b), zero_add, zero_add]; field_simp; rfl) (j *ᵥ x)
  --> b : j *ᵥ x ⬝ᵥ c.t0 *ᵥ j *ᵥ x ≤ c.r 0 / c.c * qd c.E (j *ᵥ x)
  grw [h.hE, mulVec_mulVec, mulVec_mulVec, show c.C * c.C * j = 1 by simp [j, h.ss], one_mulVec, dotProduct_comm _ x, a, ← vecMul_transpose,
    ← dotProduct_mulVec, mulVec_mulVec] at b
  --> b : x ⬝ᵥ (jᵀ * (c.t0 * j)) *ᵥ x ≤ c.r 0 / c.c * qd (fun x => 1 / c.E x) x
  refine (Eq.trans_le ?_ (add_le_add (add_le_add (h.bi x) b) (mul_le_mul_of_nonneg_left a (sub_pos.2 h.hc).le))).trans_eq ?_
  --> ⊢ x ⬝ᵥ (h.Vᵀ * h.V) *ᵥ x = x ⬝ᵥ (h.iᵀ * h.i) *ᵥ x + x ⬝ᵥ (jᵀ * (c.t0 * j)) *ᵥ x + (c.c - c.r 0 / c.c) * x ⬝ᵥ j *ᵥ x
  · simp [VV, j, h.e0, W, h.ss, sub_mulVec, add_mulVec, smul_mulVec]
  --> ⊢ qd (fun x => 1 / c.D x) x + c.r 0 / c.c * qd (fun x => 1 / c.E x) x + (c.c - c.r 0 / c.c) * qd (fun x => 1 / c.E x) x = qd c.n x
  · simp only [qd, n, ← sum_add_distrib, mul_sum]; congr! 1; /-> a✝ : x✝ ∈ univ  ⊢ 1 / c.D x✝ * x x✝ ^ 2 + c.r 0 / c.c * (1 / c.E x✝ * x x✝ ^ 2) + (c.c - c.r 0 / c.c) * (1 / c.E x✝ * x x✝ ^ 2) = (1 / c.D x✝ + c.c / c.E x✝) * x x✝ ^ 2 -/ ring
lemma bW : Bd h.W c.n := fun x => by
  --> ⊢ x ⬝ᵥ (h.Wᵀ * h.W) *ᵥ x ≤ qd c.n x
  grw [← h.bV x, VV, add_mulVec, dotProduct_add]
  --> ⊢ x ⬝ᵥ (h.Wᵀ * h.W) *ᵥ x ≤ x ⬝ᵥ (h.Wᵀ * h.W) *ᵥ x + x ⬝ᵥ ((c.c - c.r 0 / c.c) • (h.i * h.i * (h.i * h.i)ᵀ)) *ᵥ x
  exact le_add_of_nonneg_right (((psd_mul_tr _).smul (sub_pos.2 h.hc).le).dotProduct_mulVec_nonneg x)
include h in
lemma le_n (a) : 1 / c.D a ≤ c.n a ∧ 0 ≤ 1 / c.D a ∧ 0 ≤ c.n a := by
  have := div_pos h.pc (h.pE a); have := one_div_pos.2 (h.pD a); unfold n; /-> this✝ : 0 < c.c / c.E a;  this : 0 < 1 / c.D a  ⊢ 1 / c.D a ≤ 1 / c.D a + c.c / c.E a ∧ 0 ≤ 1 / c.D a ∧ 0 ≤ 1 / c.D a + c.c / c.E a -/ grind
lemma r0 : ‖h.Pᵀ * h.P - c.C * c.C‖ ≤ c.r 0 := by
  have b : Bd h.i c.n := fun x => (h.bi x).trans (sum_le_sum fun a _ => by grw [← (h.le_n a).1])
  simpa [h.e0, h.ss] using le_of_sq_le_sq ((b.wn b (h.le_n · |>.2.2) _).trans h.h0) (h.pr _)
lemma r1' [Fintype K] [DecidableEq K] {V : Matrix K S ℝ} (b : Bd V c.n) : ‖(h.Q * h.P - h.P * c.C) * h.s * Vᵀ‖ ≤ c.r 1 := by
  refine le_of_sq_le_sq ?_ (h.pr _)
  --> ⊢ ‖(h.Q * h.P - h.P * c.C) * h.s * Vᵀ‖ ^ 2 ≤ c.r 1 ^ 2
  grw [nsq_cm, ← h.h1, ← h.bi.wn b (h.le_n · |>.2.1)]
  --> ⊢ ∑ A, ‖cm S (Pi.single A 1) * ((h.Q * h.P - h.P * c.C) * h.s * Vᵀ)‖ ^ 2 ≤ ∑ A, ‖h.i * (c.t1 A * Vᵀ)‖ ^ 2
  simp [Q, lft, f, h.ss, t1]
lemma r1 : ‖h.Q * h.P - h.P * c.C‖ ≤ c.r 1 := by
  simpa using h.r1' fun x => (h.bi x).trans (sum_le_sum fun a _ => by grw [← (h.le_n a).1])
lemma r2 : ‖h.Q * h.Q - h.P * h.Pᵀ‖ ≤ c.rr := by
  have w {M i} (k) := le_of_sq_le_sq ((h.bW.wn h.bW (h.le_n · |>.2.2) M).trans k) (h.pr i)
  --> w : ∀ {M : Matrix S S ℝ} {i : ℕ}, wn c.n c.n M ≤ c.r i ^ 2 → ‖h.W * (M * h.Wᵀ)‖ ≤ c.r i
  have d : s4 (h.Q - h.P * h.s * c.B * h.s * h.Pᵀ) ≤ c.r 2 ^ 2 := (h.bi.blocks (N := c.t2) (h.le_n · |>.2.1) (by simp [Q, lft, f, h.ss, t2, mul_assoc, mul_comm])).trans <|
    h.h2.trans' (sum_le_sum fun _ _ => sum_le_sum fun _ _ => (congrArg _ (s4_tr _)).ge)
  replace d := s4_add d (h.pr _) (w h.h3)
  --> d : s4 (h.Q - h.P * h.s * c.B * h.s * h.Pᵀ + h.W * (c.t3 * h.Wᵀ)) ≤ (c.r 2 + c.r 3) ^ 2
  rw [show _ + h.W * (c.t3 * h.Wᵀ) = h.Q - h.P * h.i * h.i * h.Pᵀ by simp [W, t3, h.ss]] at d
  --> d : s4 (h.Q - h.P * h.i * h.i * h.Pᵀ) ≤ (c.r 2 + c.r 3) ^ 2
  let Y (t : ℝ) := (h.Q * h.P - h.P * c.C) * h.s - t • (h.W * c.t0)
  have z {M : Matrix (X × S) S ℝ} {r} (p : ‖M * h.Vᵀ‖ ≤ r) : ‖M * h.Wᵀ‖ ^ 2 + (c.c - c.r 0 / c.c) * ‖M * (h.i * h.i)‖ ^ 2 ≤ r ^ 2 := by
    grw [← p]; simp only [← fr_self, fr, transpose_mul M, transpose_transpose]
    --> ⊢ (h.W * Mᵀ * (M * h.Wᵀ)).trace + (c.c - c.r 0 / c.c) * ((h.i * h.i)ᵀ * Mᵀ * (M * (h.i * h.i))).trace ≤ (h.V * Mᵀ * (M * h.Vᵀ)).trace
    rw [trace_mul_comm, trace_mul_comm (_ᵀ * _), trace_mul_comm (h.V * _), Matrix.mul_assoc M h.Vᵀ, ← Matrix.mul_assoc h.Vᵀ, VV]; /-> ⊢ (M * h.Wᵀ * (h.W * Mᵀ)).trace + (c.c - c.r 0 / c.c) * (M * (h.i * h.i) * ((h.i * h.i)ᵀ * Mᵀ)).trace ≤ (M * ((h.Wᵀ * h.W + (c.c - c.r 0 / c.c) • (h.i * h.i * (h.i * h.i)ᵀ)) * Mᵀ)).trace -/ simp [Matrix.add_mul, Matrix.mul_add]
  have t : ‖h.W * c.t0 * h.Vᵀ‖ ≤ c.r 0 := by grw [Matrix.mul_assoc, le_of_sq_le_sq ((h.bW.wn h.bV (h.le_n · |>.2.2) _).trans h.h0) (h.pr 0)]
  have p := add_nonneg (h.pr 2) (h.pr 3)
  --> p : 0 ≤ c.r 2 + c.r 3
  refine Real.le_sqrt_of_sq_le (Eq.trans_le (congrArg (‖·‖ ^ 2) ?_) ((orth (W := h.W) (Z := Y 1) (j := h.i * h.i) d p (by simp [Qt]) (by simp) ?_ (Y (1 / 2))).trans ?_))
  --> ⊢ h.Q * h.Q - h.P * h.Pᵀ = (h.Q - h.P * h.i * h.i * h.Pᵀ) * (h.Q - h.P * h.i * h.i * h.Pᵀ) + (Y (1 / 2) * h.Wᵀ + (Y (1 / 2) * h.Wᵀ)ᵀ)
  iterate 2 (simp [Y, W, h.e0, h.ss, Qt] <;> module)
  --> ⊢ (c.r 2 + c.r 3) ^ 4 + 4 * ((c.r 2 + c.r 3) * (‖Y 1 * (h.i * h.i)‖ * ‖Y (1 / 2) * (h.i * h.i)‖) + ‖Y (1 / 2) * h.Wᵀ‖ ^ 2) ≤ (c.r 2 + c.r 3) ^ 4 + max 1 ((c.r 2 + c.r 3) / (c.c - c.r 0 / c.c)) * ((2 * c.r 1 + c.r 0) * (2 * c.r 1 + 2 * c.r 0))
  have a := @z (Y (1 / 2)) (c.r 1 + 1 / 2 * c.r 0) (by grw [Matrix.sub_mul, norm_sub_le, h.r1' h.bV, smul_mul, norm_smul_of_nonneg (by simp), t])
  --> a : ‖Y (1 / 2) * h.Wᵀ‖ ^ 2 + (c.c - c.r 0 / c.c) * ‖Y (1 / 2) * (h.i * h.i)‖ ^ 2 ≤ (c.r 1 + 1 / 2 * c.r 0) ^ 2
  have b := (le_add_of_nonneg_left (sq_nonneg _)).trans (z t); have e := sub_pos.2 h.hc; have r0 := h.pr 0; have r1 := h.pr 1
  --> b : (c.c - c.r 0 / c.c) * ‖h.W * c.t0 * (h.i * h.i)‖ ^ 2 ≤ c.r 0 ^ 2;  e : 0 < c.c - c.r 0 / c.c
  --> r0 : 0 ≤ c.r 0;  r1 : 0 ≤ c.r 1
  grw [show ‖Y 1 * (h.i * h.i)‖ ≤ ‖Y (1 / 2) * (h.i * h.i)‖ + 1 / 2 * ‖h.W * c.t0 * (h.i * h.i)‖ by
    grw [show Y 1 = Y (1 / 2) - (1 / 2 : ℝ) • (h.W * c.t0) by unfold Y; module, Matrix.sub_mul (Y _), norm_sub_le, smul_mul, norm_smul_of_nonneg (by simp)]]
  --> ⊢ (c.r 2 + c.r 3) ^ 4 + 4 * ((c.r 2 + c.r 3) * ((‖Y (1 / 2) * (h.i * h.i)‖ + 1 / 2 * ‖h.W * c.t0 * (h.i * h.i)‖) * ‖Y (1 / 2) * (h.i * h.i)‖) + ‖Y (1 / 2) * h.Wᵀ‖ ^ 2) ≤ …
  generalize c.c - c.r 0 / c.c = g, c.r 2 + c.r 3 = d, ‖Y (1 / 2) * h.Wᵀ‖ = y at a b e ⊢
  --> g d y : ℝ;  a : y ^ 2 + g * ‖Y (1 / 2) * (h.i * h.i)‖ ^ 2 ≤ (c.r 1 + 1 / 2 * c.r 0) ^ 2
  --> b : g * ‖h.W * c.t0 * (h.i * h.i)‖ ^ 2 ≤ c.r 0 ^ 2;  e : 0 < g
  --> ⊢ d ^ 4 + 4 * (d * … + y ^ 2) ≤ d ^ 4 + max 1 (d / g) * …
  grw [mul_le_mul_of_nonneg_right ((div_le_iff₀ e).1 (le_max_right 1 (d / g))) (by positivity), le_mul_of_one_le_left (sq_nonneg y) (le_max_left 1 (d / g))]
  --> ⊢ d ^ 4 + 4 * (max 1 (d / g) * g * … + max 1 (d / g) * y ^ 2) ≤ …
  generalize ‖h.W * c.t0 * (h.i * h.i)‖ = v, ‖Y (1 / 2) * (h.i * h.i)‖ = u at a b ⊢
  --> v u : ℝ;  a : y ^ 2 + g * u ^ 2 ≤ (c.r 1 + 1 / 2 * c.r 0) ^ 2;  b : g * v ^ 2 ≤ c.r 0 ^ 2
  --> ⊢ d ^ 4 + 4 * (max 1 (d / g) * g * ((u + 1 / 2 * v) * u) + max 1 (d / g) * y ^ 2) ≤ …
  have : g * v * u / 2 ≤ c.r 0 * (c.r 1 + 1 / 2 * c.r 0) / 2 := le_of_sq_le_sq (by simp only [div_pow, mul_pow]; grw [← b, ← a, ← sq_nonneg y]; linarith only) (by positivity)
  linarith only [mul_le_mul_of_nonneg_left (add_le_add a this) (show 0 ≤ max 1 (d / g) by positivity)]

lemma TT (d : S → ℝ) : h.Tᵀ * diagonal d * h.T = h.iᵀ * diagonal (fun a => d a * c.D a) * h.i := by
  simp [T, ← mul_assoc (diagonal _), -Matrix.mul_assoc, mul_assoc h.i, mul_comm _ (d _), mul_assoc (d _), (h.pD _).le]
lemma bT : Bd h.T 1 := fun x => by
  --> ⊢ x ⬝ᵥ (h.Tᵀ * h.T) *ᵥ x ≤ qd 1 x
  have := h.hD (h.i *ᵥ x)
  --> this : qd c.D (h.i *ᵥ x) ≤ h.i *ᵥ x ⬝ᵥ c.C *ᵥ h.i *ᵥ x
  have e := h.TT fun _ => 1
  --> e : (h.Tᵀ * diagonal fun x => 1) * h.T = (h.iᵀ * diagonal fun a => 1 * c.D a) * h.i
  rw [diagonal_one, mul_one] at e
  --> e : h.Tᵀ * h.T = (h.iᵀ * diagonal fun a => 1 * c.D a) * h.i
  rw [e, ← mulVec_mulVec, ← mulVec_mulVec, dotProduct_mulVec, vecMul_transpose]
  --> ⊢ h.i *ᵥ x ⬝ᵥ (diagonal fun a => 1 * c.D a) *ᵥ h.i *ᵥ x ≤ qd 1 x
  convert this using 1; /-> ⊢ h.i *ᵥ x ⬝ᵥ (diagonal fun a => 1 * c.D a) *ᵥ h.i *ᵥ x = qd c.D (h.i *ᵥ x) -/ simp [qd, dotProduct, -mulVec_mulVec, mulVec_diagonal, sq, mul_left_comm]
  --> ⊢ qd 1 x = h.i *ᵥ x ⬝ᵥ c.C *ᵥ h.i *ᵥ x
  nth_rw 1 [← vecMul_transpose, ← dotProduct_mulVec]; /-> ⊢ qd 1 x = x ⬝ᵥ h.iᵀ *ᵥ c.C *ᵥ h.i *ᵥ x -/ simp [h.ss, qd, dotProduct, sq]
lemma nT (M : Matrix S S ℝ) : ‖h.T * (M * h.Tᵀ)‖ ^ 2 ≤ ‖M‖ ^ 2 := (h.bT.wn h.bT (by simp) M).trans (by simp [wn, nsq])
lemma nl : h.T o ⬝ᵥ h.T o ≤ 1 := by
  have := (single_le_sum (fun _ _ => sq_nonneg _) (mem_univ o)).trans (h.bT.mul h.Tᵀ o)
  --> this : (h.T * h.Tᵀ) o o ^ 2 ≤ ∑ a, 1 a * h.Tᵀ a o ^ 2
  simp [mul_apply, sq, dotProduct] at this ⊢; /-> this : (∑ j, h.T o j * h.T o j) * ∑ j, h.T o j * h.T o j ≤ ∑ x, h.T o x * h.T o x  ⊢ ∑ i, h.T o i * h.T o i ≤ 1 -/ nlinarith
lemma dF (A) : Dom (h.F A) (h.Tᵀ * diagonal (c.d A) * h.T) := by rw [TT]; /-> ⊢ Dom (h.F A) ((h.iᵀ * diagonal fun a => c.d A a * c.D a) * h.i) -/ simpa [F] using (h.hd A).conj h.i
lemma df (t) : Dom (h.f t) (h.Tᵀ * diagonal (c.ds t) * h.T) := by
  rw [show diagonal (c.ds t) = ∑ A, c.R t A • diagonal (c.d A) by ext; /-> ⊢ diagonal (c.ds t) i✝ j✝ = (∑ A, c.R t A • diagonal (c.d A)) i✝ j✝ -/ simp [diagonal_apply, Matrix.sum_apply, ds]]
  --> ⊢ Dom (h.f t) ((h.Tᵀ * ∑ A, c.R t A • diagonal (c.d A)) * h.T)
  simpa [f, F, g, -sum_G] using Dom.sum h.dF (h.pR t)
lemma dl (t) : Dom (lft c.R h.f t) ((h.T * cm S (c.R t))ᵀ * diagonal (c.ds t) * (h.T * cm S (c.R t))) := by
  simpa [lft] using (h.df t).conj (cm S (c.R t))
end Root

theorem Ok.trial (h : c.Ok o) (M : Model X) {k α} (hR : M.Fac c.R) (ho : ∀ x, M.ok x) (he : M.e = c.e) (hk : ∀ x, Real.exp (-M.V x) = k * c.w x) (k0 : 0 < k)
    (g0 : ∀ i < 3, 0 ≤ c.γ i) (a0 : 0 < α) (hα : (α + 0.0001) ^ 2 * ∑ a, ∑ b, (c.C * c.C) a b ^ 2 ≤ (c.D o * c.g c.e o o) ^ 2) :
    let Z := ∑ t, c.w t * (c.g t ^ 4).trace + (c.C ^ 4).trace - 2 * ∑ A, ((c.C * c.G A) ^ 2).trace; let e := c.r 0 ^ 2 / (1 - c.γ 0) + c.r 1 ^ 2
    ∃ x, 0.999 ≤ x ∧ M.Trial (α ^ 2) (k * x) (1.005 * (e + c.rr ^ 2 / (1 - c.γ 2))) ∧
      ∀ ζ, 0 ≤ ζ → (Z ≤ ζ → Real.log x ≤ 1.005 * ζ) ∧ (-Z ≤ ζ → -Real.log x ≤ 1.005 * (ζ + e + c.r 0 ^ 2)) := by
  obtain ⟨h⟩ := h.root
  --> h : c.Root o
  have m := M.mom_mps hR ho hk (G := h.F) (g := h.f) (by simp [Root.F, Root.f, g, sum_mul, mul_sum]) (h.T o)
  --> m : ∀ (L : ℕ), have m := M.mom c.R (amp h.F (h.T o) (h.T o)); have z := h.T o ᵥ* cm S (c.R M.e); (∀ (n : ℕ), 0 ≤ m n) ∧ m 0 = mo 1 h.F h.F (h.T o) (h.T o) L ∧ m 1 = k ^ L * mo c.w (lft c.R h.f) h.f z (h.T o) L ∧ m 2 = (k ^ L) ^ 2 * mo (fun p => c.w p.1 * c.w p.2 * c.R p.1 ⬝ᵥ c.R p.2) (fun x => lft c.R h.f x.1) (fun x => lft c.R h.f x.2) z z L
  simp only [he, forall_and] at m
  obtain ⟨mp, m0, m1, m2⟩ := m
  --> mp : ∀ (x n : ℕ), 0 ≤ M.mom c.R (amp h.F (h.T o) (h.T o)) n
  --> m0 : ∀ (x : ℕ), M.mom c.R (amp h.F (h.T o) (h.T o)) 0 = mo 1 h.F h.F (h.T o) (h.T o) x
  --> m1 : ∀ (x : ℕ), M.mom c.R (amp h.F (h.T o) (h.T o)) 1 = k ^ x * mo c.w (lft c.R h.f) h.f (h.T o ᵥ* cm S (c.R c.e)) (h.T o) x
  --> m2 : ∀ (x : ℕ), M.mom c.R (amp h.F (h.T o) (h.T o)) 2 = (k ^ x) ^ 2 * mo (fun p => c.w p.1 * c.w p.2 * c.R p.1 ⬝ᵥ c.R p.2) (fun x => lft c.R h.f x.1) (fun x => lft c.R h.f x.2) (h.T o ᵥ* cm S (c.R c.e)) (h.T o ᵥ* cm S (c.R c.e)) x
  have sg (t) : (c.g t)ᵀ = c.g t := by simp [g, transpose_sum, h.sG]
  have sF (t) : (h.F t)ᵀ = h.F t := by simp [Root.F, h.sG, h.it, mul_assoc]
  have sf (t) : (h.f t)ᵀ = h.f t := by simp [Root.f, sg, h.it, mul_assoc]
  have sl (t) : (lft c.R h.f t)ᵀ = lft c.R h.f t := by simp [lft, sf, Matrix.mul_assoc]
  have s0 : c.r 0 ≤ 1e-7 ∧ c.r 1 ≤ 1e-7 := by
    have a := h.pr 0; have b := h.pr 1
    --> a : 0 ≤ c.r 0;  b : 0 ≤ c.r 1
    have : 2 * c.r 1 + c.r 0 ≤ c.rr := Real.le_sqrt_of_sq_le (le_add_of_nonneg_of_le (by positivity) (by grw [← le_max_left]; /-> ⊢ (2 * c.r 1 + c.r 0) ^ 2 ≤ 1 * ((2 * c.r 1 + c.r 0) * (2 * c.r 1 + 2 * c.r 0)) -/ nlinarith only [a, b]))
    constructor <;> linarith only [h.sr, a, b, this]
  have q := s0.imp (pow_le_pow_left₀ (h.pr _) · 2) (pow_le_pow_left₀ (h.pr _) · 2)
  --> q : c.r 0 ^ 2 ≤ 1e-7 ^ 2 ∧ c.r 1 ^ 2 ≤ 1e-7 ^ 2
  have z0 : 1 ≤ fr (c.C * c.C) (c.C * c.C) := by
    have a (M : Matrix S S ℝ) (h : 1 ≤ M o o) : 1 ≤ (Mᵀ * M) o o :=
      (one_le_mul_of_one_le_of_one_le h h).trans (single_le_sum (fun a _ => mul_self_nonneg (M a o)) (mem_univ o))
    exact (a _ (h.sC ▸ a _ h.c1 :)).trans (single_le_sum (fun a _ => (psd_mul_tr (c.C * c.C)ᵀ).diag_nonneg (i := a)) (mem_univ o))
  have e1 : fr (c.C * c.C) (h.Pᵀ * h.P) = fr (h.P * c.C) (h.P * c.C) := by simp [fr, h.sC, Matrix.mul_assoc]; rw [trace_mul_comm]; /-> ⊢ (c.C * (h.Pᵀ * h.P) * c.C).trace = (c.C * (h.Pᵀ * (h.P * c.C))).trace -/ simp [Matrix.mul_assoc]
  have e2 : fr (h.P * h.Pᵀ) (h.P * h.Pᵀ) = fr (h.Pᵀ * h.P) (h.Pᵀ * h.P) ∧ fr (h.P * h.Pᵀ) (h.Q * h.Q) = fr (h.Q * h.P) (h.Q * h.P) := by
    simp [fr, Matrix.mul_assoc, trace_mul_comm h.P, h.Qt]
  have ⟨z1, z2, _⟩ := close (c := 1e-7) h.r0 (by norm_num) (by linarith)
  --> z1 : |fr (c.C * c.C) (h.Pᵀ * h.P) - fr (c.C * c.C) (c.C * c.C)| ≤ fr (c.C * c.C) (c.C * c.C) * 1e-7 ∧ (fr (c.C * c.C) (h.Pᵀ * h.P) - fr (c.C * c.C) (c.C * c.C)) ^ 2 ≤ fr (c.C * c.C) (c.C * c.C) * c.r 0 ^ 2
  --> z2 : fr (c.C * c.C) (h.Pᵀ * h.P) ^ 2 ≤ fr (c.C * c.C) (c.C * c.C) * fr (h.Pᵀ * h.P) (h.Pᵀ * h.P)
  --> right✝ : fr (h.Pᵀ * h.P) (h.Pᵀ * h.P) ≤ 2 * fr (c.C * c.C) (h.Pᵀ * h.P) - fr (c.C * c.C) (c.C * c.C) + c.r 0 ^ 2
  rw [e1] at z1 z2
  --> z1 : |fr (h.P * c.C) (h.P * c.C) - fr (c.C * c.C) (c.C * c.C)| ≤ fr (c.C * c.C) (c.C * c.C) * 1e-7 ∧ (fr (h.P * c.C) (h.P * c.C) - fr (c.C * c.C) (c.C * c.C)) ^ 2 ≤ …
  --> z2 : fr (h.P * c.C) (h.P * c.C) ^ 2 ≤ fr (c.C * c.C) (c.C * c.C) * fr (h.Pᵀ * h.P) (h.Pᵀ * h.P)
  have z := abs_le.1 z1.1
  --> z : -(fr (c.C * c.C) (c.C * c.C) * 1e-7) ≤ fr (h.P * c.C) (h.P * c.C) - fr (c.C * c.C) (c.C * c.C) ∧ fr (h.P * c.C) (h.P * c.C) - fr (c.C * c.C) (c.C * c.C) ≤ fr (c.C * c.C) (c.C * c.C) * 1e-7
  have ⟨y1, _, y2⟩ := close (c := 2e-7) h.r1 (by norm_num) (by linarith)
  --> y1 : |fr (h.P * c.C) (h.Q * h.P) - fr (h.P * c.C) (h.P * c.C)| ≤ fr (h.P * c.C) (h.P * c.C) * 2e-7 ∧ (fr (h.P * c.C) (h.Q * h.P) - fr (h.P * c.C) (h.P * c.C)) ^ 2 ≤ fr (h.P * c.C) (h.P * c.C) * c.r 1 ^ 2
  --> left✝ : fr (h.P * c.C) (h.Q * h.P) ^ 2 ≤ fr (h.P * c.C) (h.P * c.C) * fr (h.Q * h.P) (h.Q * h.P)
  --> y2 : fr (h.Q * h.P) (h.Q * h.P) ≤ 2 * fr (h.P * c.C) (h.Q * h.P) - fr (h.P * c.C) (h.P * c.C) + c.r 1 ^ 2
  have nz : h.T o ᵥ* cm S (c.R c.e) ⬝ᵥ h.T o ᵥ* cm S (c.R c.e) ≤ 1 := by
    rw [← dotProduct_mulVec, ← mulVec_transpose, mulVec_mulVec, cm_cm, show c.R _ ⬝ᵥ c.R _ = _ from hR ..]; /-> ⊢ h.T o ⬝ᵥ (Real.exp (-M.U c.e c.e) • 1) *ᵥ h.T o ≤ 1 -/ simp [← he, h.nl]
  have ⟨N0, p0, u0, l0, t0, _⟩ := lead (W := 1) (c.C * c.C) sF sF s0.1 (h.sγ 0 (by simp)) (by linarith) h.nl h.nl (fun M z => ?_) (fun n => m0 n ▸ mp n 0) (h.a0 ▸ h.r0)
  --> N0 : ℝ;  p0 : 0 < N0;  u0 : ∀ (n : ℕ), mo 1 h.F h.F (h.T o) (h.T o) (2 * n) ≤ N0 ^ (2 * n)
  --> l0 : fr (c.C * c.C) (act 1 h.F h.F (c.C * c.C)) ≤ N0 * fr (c.C * c.C) (c.C * c.C)
  --> t0 : N0 * fr (c.C * c.C) (c.C * c.C) ≤ fr (c.C * c.C) (act 1 h.F h.F (c.C * c.C)) + 1.001 * (c.r 0 ^ 2 / (1 - c.γ 0))
  --> right✝ : ∀ (α : ℝ), 0 < α → (α + 1e-4) ^ 2 * fr (c.C * c.C) (c.C * c.C) ≤ (1.000001 * |h.T o ⬝ᵥ (c.C * c.C) *ᵥ h.T o|) ^ 2 → ∀ (n : ℕ), α ^ 2 * N0 ^ (2 * n) ≤ mo 1 h.F h.F (h.T o) (h.T o) (2 * n)
  have ⟨N1, p1, _, l1, _, u1⟩ := lead (W := c.w) (h.P * c.C) sl sf s0.2 (h.sγ 1 (by simp)) (by linarith) nz h.nl (fun M z => ?_)
    (fun n => nonneg_of_mul_nonneg_right (m1 n ▸ mp n 1) (by positivity)) (h.a1 ▸ h.r1)
  --> N1 : ℝ;  p1 : 0 < N1
  --> left✝¹ : ∀ (n : ℕ), mo c.w (lft c.R h.f) h.f (h.T o ᵥ* cm S (c.R c.e)) (h.T o) (2 * n) ≤ N1 ^ (2 * n)
  --> l1 : fr (h.P * c.C) (act c.w (lft c.R h.f) h.f (h.P * c.C)) ≤ N1 * fr (h.P * c.C) (h.P * c.C)
  --> left✝ : N1 * fr (h.P * c.C) (h.P * c.C) ≤ fr (h.P * c.C) (act c.w (lft c.R h.f) h.f (h.P * c.C)) + 1.001 * (c.r 1 ^ 2 / (1 - c.γ 1))
  --> u1 : ∀ (α : ℝ), 0 < α → (α + 1e-4) ^ 2 * fr (h.P * c.C) (h.P * c.C) ≤ (1.000001 * |h.T o ᵥ* cm S (c.R c.e) ⬝ᵥ (h.P * c.C) *ᵥ h.T o|) ^ 2 → ∀ (n : ℕ), α ^ 2 * N1 ^ (2 * n) ≤ mo c.w (lft c.R h.f) h.f (h.T o ᵥ* cm S (c.R c.e)) (h.T o) (2 * n)
  have ⟨N2, p2, u2, _, t2, _⟩ := lead (h.P * h.Pᵀ) (fun t : X × X => sl t.1) (sl ·.2) h.sr (h.sγ 2 (by simp)) (le_of_mul_le_mul_left (a := fr (c.C * c.C) (c.C * c.C)) (by
    --> ⊢ fr (c.C * c.C) (c.C * c.C) * 0.999 ≤ fr (c.C * c.C) (c.C * c.C) * fr (h.P * h.Pᵀ) (h.P * h.Pᵀ)
    rw [e2.1]; generalize fr (c.C * c.C) _ = a, fr (h.P * c.C) _ = b at z z0 z2; clear * - z z0 z2; nlinarith) (by linarith)) nz nz (fun M z => ?_)
    (fun n => nonneg_of_mul_nonneg_right (m2 n ▸ mp n 2) (by positivity)) (by rw [h.a2]; /-> ⊢ ‖h.Q * h.Q - h.P * h.Pᵀ‖ ≤ c.rr -/ exact h.r2)
  --> N2 : ℝ;  p2 : 0 < N2
  --> u2 : ∀ (n : ℕ), mo (fun p => c.w p.1 * c.w p.2 * c.R p.1 ⬝ᵥ c.R p.2) (fun t => lft c.R h.f t.1) (fun x => lft c.R h.f x.2) (h.T o ᵥ* cm S (c.R c.e)) (h.T o ᵥ* cm S (c.R c.e)) (2 * n) ≤ N2 ^ (2 * n)
  --> left✝ : fr (h.P * h.Pᵀ) (act (fun p => c.w p.1 * c.w p.2 * c.R p.1 ⬝ᵥ c.R p.2) (fun t => lft c.R h.f t.1) (fun x => lft c.R h.f x.2) (h.P * h.Pᵀ)) ≤ N2 * fr (h.P * h.Pᵀ) (h.P * h.Pᵀ)
  --> t2 : N2 * fr (h.P * h.Pᵀ) (h.P * h.Pᵀ) ≤ fr (h.P * h.Pᵀ) (act (fun p => c.w p.1 * c.w p.2 * c.R p.1 ⬝ᵥ c.R p.2) (fun t => lft c.R h.f t.1) (fun x => lft c.R h.f x.2) (h.P * h.Pᵀ)) + 1.001 * (c.rr ^ 2 / (1 - c.γ 2))
  --> right✝ : ∀ (α : ℝ), 0 < α → (α + 1e-4) ^ 2 * fr (h.P * h.Pᵀ) (h.P * h.Pᵀ) ≤ (1.000001 * |h.T o ᵥ* cm S (c.R c.e) ⬝ᵥ (h.P * h.Pᵀ) *ᵥ h.T o ᵥ* cm S (c.R c.e)|) ^ 2 → ∀ (n : ℕ), α ^ 2 * N2 ^ (2 * n) ≤ mo (fun p => c.w p.1 * c.w p.2 * c.R p.1 ⬝ᵥ c.R p.2) (fun t => lft c.R h.f t.1) (fun x => lft c.R h.f x.2) (h.T o ᵥ* cm S (c.R c.e)) (h.T o ᵥ* cm S (c.R c.e)) (2 * n)
  · simp only [h.a0, h.a1, h.a2, e1, e2] at l0 t0 l1 t2
    --> l0 : fr (h.P * c.C) (h.P * c.C) ≤ N0 * fr (c.C * c.C) (c.C * c.C)
    --> t0 : N0 * fr (c.C * c.C) (c.C * c.C) ≤ fr (h.P * c.C) (h.P * c.C) + 1.001 * (c.r 0 ^ 2 / (1 - c.γ 0))
    --> l1 : fr (h.P * c.C) (h.Q * h.P) ≤ N1 * fr (h.P * c.C) (h.P * c.C)
    --> t2 : N2 * fr (h.Pᵀ * h.P) (h.Pᵀ * h.P) ≤ fr (h.Q * h.P) (h.Q * h.P) + 1.001 * (c.rr ^ 2 / (1 - c.γ 2))
    have d (i hi) (x : ℝ) : 0 ≤ x ^ 2 / (1 - c.γ i) := div_nonneg (sq_nonneg _) (by linarith [h.sγ i hi])
    have s : c.r 0 ^ 2 / (1 - c.γ 0) ≤ 1e-4 := by rw [div_le_iff₀] <;> linarith [h.sγ 0 (by simp)]
    have ⟨x, x0, x1, x2, x3⟩ := ratio z0 z1 y1 z2 y2 p0 p2 l0 t0 t2 (d 0 (by simp) _) (d 2 (by simp) _) s
    --> x : ℝ;  x0 : 0 < x;  x1 : x * N0 * fr (h.P * c.C) (h.P * c.C) = fr (h.P * c.C) (h.Q * h.P)
    --> x2 : N2 ≤ Real.exp (1.005 * (c.r 0 ^ 2 / (1 - c.γ 0) + c.r 1 ^ 2 + c.rr ^ 2 / (1 - c.γ 2))) * x ^ 2 * N0
    --> x3 : ∀ (ζ : ℝ), 0 ≤ ζ → (fr (h.P * c.C) (h.Q * h.P) + fr (c.C * c.C) (c.C * c.C) - 2 * fr (h.P * c.C) (h.P * c.C) ≤ ζ → Real.log x ≤ 1.005 * ζ) ∧ (-(fr (h.P * c.C) (h.Q * h.P) + fr (c.C * c.C) (c.C * c.C) - 2 * fr (h.P * c.C) (h.P * c.C)) ≤ ζ → -Real.log x ≤ 1.005 * (ζ + c.r 0 ^ 2 / (1 - c.γ 0) + c.r 1 ^ 2 + c.r 0 ^ 2))
    have zp : 0 < fr (h.P * c.C) (h.P * c.C) := by linarith
    refine ⟨x, ?_, ⟨_, N0, hR, p0, fun n => ⟨_, (m0 _).trans_le (u0 n), ?_, ?_⟩⟩, ?_⟩
    --> ⊢ 0.999 ≤ x
    · have x1 := x1.ge
      --> x1 : fr (h.P * c.C) (h.Q * h.P) ≤ x * N0 * fr (h.P * c.C) (h.P * c.C)
      grw [show N0 ≤ 1.0002 from le_of_mul_le_mul_right (t0.trans (by linarith)) (by linarith)] at x1
      --> x1 : fr (h.P * c.C) (h.Q * h.P) ≤ x * 1.0002 * fr (h.P * c.C) (h.P * c.C)
      exact le_of_mul_le_mul_right (by linarith [abs_le.1 y1.1]) zp
    --> n : ℕ  ⊢ α ^ 2 * (k * x * N0) ^ (2 * n) ≤ M.mom c.R (amp h.F (h.T o) (h.T o)) 1
    · grw [m1, ← u1 α a0, mul_assoc, le_of_mul_le_mul_right (x1.trans_le l1) zp, mul_pow, mul_left_comm]
      --> ⊢ (α + 1e-4) ^ 2 * fr (h.P * c.C) (h.P * c.C) ≤ (1.000001 * |h.T o ᵥ* cm S (c.R c.e) ⬝ᵥ (h.P * c.C) *ᵥ h.T o|) ^ 2
      rw [mul_pow, sq_abs, ← (?_ : c.D o * c.g c.e o o = _ ⬝ᵥ _)]
      --> ⊢ (α + 1e-4) ^ 2 * fr (h.P * c.C) (h.P * c.C) ≤ 1.000001 ^ 2 * (c.D o * c.g c.e o o) ^ 2
      · grw [← hα, ← nsq, ← fr_self, mul_left_comm]; gcongr; /-> ⊢ fr (h.P * c.C) (h.P * c.C) ≤ 1.000001 ^ 2 * fr (c.C * c.C) (c.C * c.C) -/ linarith
      --> ⊢ c.D o * c.g c.e o o = h.T o ᵥ* cm S (c.R c.e) ⬝ᵥ (h.P * c.C) *ᵥ h.T o
      trans (h.T * (cm S (c.R c.e) * (h.P * (c.C * h.Tᵀ)))) o o
      --> ⊢ c.D o * c.g c.e o o = (h.T * (cm S (c.R c.e) * (h.P * (c.C * h.Tᵀ)))) o o
      · simp [Root.T, h.cmP', Root.sum_G, h.ss, mul_assoc, h.is', h.it, mul_left_comm _ (c.g _ _ _), (h.pD o).le, mul_comm (c.D o)]
      --> ⊢ (h.T * (cm S (c.R c.e) * (h.P * (c.C * h.Tᵀ)))) o o = h.T o ᵥ* cm S (c.R c.e) ⬝ᵥ (h.P * c.C) *ᵥ h.T o
      simp only [← dotProduct_mulVec, ← mulVec_mulVec]; /-> ⊢ (h.T * (cm S (c.R c.e) * (h.P * (c.C * h.Tᵀ)))) o o = h.T o ⬝ᵥ cm S (c.R c.e) *ᵥ h.P *ᵥ c.C *ᵥ h.T o -/ rfl
    --> n : ℕ
    --> ⊢ M.mom c.R (amp h.F (h.T o) (h.T o)) 2 ≤ (Real.exp (1.005 * (c.r 0 ^ 2 / (1 - c.γ 0) + c.r 1 ^ 2 + c.rr ^ 2 / (1 - c.γ 2))) * (k * x) ^ 2 * N0) ^ (2 * n)
    · grw [m2, u2, x2, pow_right_comm, ← mul_pow]; gcongr 1; /-> ⊢ k ^ 2 * (… * x ^ 2 * N0) ≤ Real.exp (1.005 * (c.r 0 ^ 2 / (1 - c.γ 0) + c.r 1 ^ 2 + c.rr ^ 2 / (1 - c.γ 2))) * (k * x) ^ 2 * N0 -/ linarith
    --> ⊢ ∀ (ζ : ℝ), 0 ≤ ζ → (… ≤ ζ → Real.log x ≤ 1.005 * ζ) ∧ (-(∑ t, c.w t * (c.g t ^ 4).trace + (c.C ^ 4).trace - 2 * ∑ A, ((c.C * c.G A) ^ 2).trace) ≤ ζ → -Real.log x ≤ 1.005 * (ζ + (c.r 0 ^ 2 / (1 - c.γ 0) + c.r 1 ^ 2) + c.r 0 ^ 2))
    have a : fr (c.C * c.C) (c.C * c.C) = (c.C ^ 4).trace ∧ fr (h.P * c.C) (h.P * c.C) = ∑ A, ((c.C * c.G A) ^ 2).trace ∧
        fr (h.P * c.C) (h.Q * h.P) = ∑ t, c.w t * (c.g t ^ 4).trace := by
      rw [← e1, ← h.a0]
      --> ⊢ … ∧ fr (c.C * c.C) (act 1 h.F h.F (c.C * c.C)) = ∑ A, ((c.C * c.G A) ^ 2).trace ∧ …
      have a (t M) := trace_mul_comm h.s (h.s * (h.s * (c.G t * M)))
      --> a : ∀ (t : X) (M : Matrix S S ℝ), (h.s * (h.s * (h.s * (c.G t * M)))).trace = (h.s * (h.s * (c.G t * M)) * h.s).trace
      simp [fr, act, Root.F, Root.f, Root.Q, lft, h.ss, h.st, h.is, h.is', h.cmP, h.cmP', Root.sum_G, pow_succ, Matrix.mul_assoc, Matrix.mul_sum, Matrix.sum_mul, a, trace_mul_comm h.s (c.g _ * _)]
    simpa only [a, add_assoc] using x3
  --> hR : M✝.Fac c.R;  ho : ∀ (x : X), M✝.ok x;  he : M✝.e = c.e
  --> hk : ∀ (x : X), Real.exp (-M✝.V x) = k * c.w x
  --> mp : ∀ (x n : ℕ), 0 ≤ M✝.mom c.R (amp h.F (h.T o) (h.T o)) n
  --> m0 : ∀ (x : ℕ), M✝.mom c.R (amp h.F (h.T o) (h.T o)) 0 = mo 1 h.F h.F (h.T o) (h.T o) x
  --> m1 : ∀ (x : ℕ), M✝.mom c.R (amp h.F (h.T o) (h.T o)) 1 = …
  --> m2 : ∀ (x : ℕ), M✝.mom c.R (amp h.F (h.T o) (h.T o)) 2 = …;  M : Matrix (X × S) (X × S) ℝ
  --> z : h.T o ᵥ* cm S (c.R c.e) ⬝ᵥ M *ᵥ h.T o ᵥ* cm S (c.R c.e) = 0
  --> ⊢ fr M (act (fun p => c.w p.1 * c.w p.2 * c.R p.1 ⬝ᵥ c.R p.2) (fun t => lft c.R h.f t.1) (fun x => lft c.R h.f x.2) M) ≤ c.γ 2 * fr M M
  all_goals simp only [act, fr, Matrix.mul_sum, Matrix.mul_smul, trace_sum, trace_smul, smul_eq_mul]; rw [← fr, fr_self]
  --> ⊢ ∑ x, c.w x.1 * c.w x.2 * c.R x.1 ⬝ᵥ c.R x.2 * (Mᵀ * (lft c.R h.f x.1 * M * lft c.R h.f x.2)).trace ≤ c.γ 2 * ‖M‖ ^ 2
  · refine gap_of (t0 := (c.e, c.e)) (ρ := fun t (A : X × X) => c.R t.1 A.1 * c.R t.2 A.2) (fun A => h.T * (cm S (Pi.single A.1 1) * M * (cm S (Pi.single A.2 1))ᵀ * h.Tᵀ))
      (fun t => mul_nonneg (mul_nonneg (h.pw _) (h.pw _)) ((Real.exp_nonneg _).trans (hR ..).ge)) (g0 2 (by simp)) h.g2
      (fun t => by have := (h.dl t.1).fr (h.dl t.2) M; rwa [sl] at this) (fun t => ?_) (Eq.trans ?_ z) ?_
    --> t : X × X
    --> ⊢ h.T * cm S (c.R t.1) * M * (h.T * cm S (c.R t.2))ᵀ = ∑ u, (c.R t.1 u.1 * c.R t.2 u.2) • (h.T * (cm S (Pi.single u.1 1) * M * (cm S (Pi.single u.2 1))ᵀ * h.Tᵀ))
    · simp [cm_sum (c.R _), Matrix.mul_assoc, Matrix.mul_sum, Matrix.sum_mul, transpose_sum, Fintype.sum_prod_type_right, smul_sum, smul_smul, mul_comm]
    --> ⊢ (h.T * cm S (c.R (c.e, c.e).1) * M * (h.T * cm S (c.R (c.e, c.e).2))ᵀ) o o = h.T o ᵥ* cm S (c.R c.e) ⬝ᵥ M *ᵥ h.T o ᵥ* cm S (c.R c.e)
    · rw [Matrix.mul_assoc]; /-> ⊢ (h.T * cm S (c.R (c.e, c.e).1) * (M * (h.T * cm S (c.R (c.e, c.e).2))ᵀ)) o o = … -/ rfl
    --> ⊢ ∑ u, ‖h.T * (cm S (Pi.single u.1 1) * M * (cm S (Pi.single u.2 1))ᵀ * h.Tᵀ)‖ ^ 2 ≤ ‖M‖ ^ 2
    · grw [h.nT]; simp [nsq, mul_apply, cm, Pi.single_apply, Fintype.sum_prod_type]; gcongr 1; /-> x : X;  a✝ : x ∈ univ  ⊢ ∑ x_1, ∑ x_2, ∑ x_3, M (x, x_2) (x_1, x_3) ^ 2 ≤ ∑ y, ∑ x_1, ∑ y_1, M (x, y) (x_1, y_1) ^ 2 -/ rw [sum_comm]
  --> M : Matrix (X × S) S ℝ;  z : h.T o ᵥ* cm S (c.R c.e) ⬝ᵥ M *ᵥ h.T o = 0
  --> ⊢ ∑ x, c.w x * (Mᵀ * (lft c.R h.f x * M * h.f x)).trace ≤ c.γ 1 * ‖M‖ ^ 2
  · refine gap_of (fun A => h.T * (cm S (Pi.single A 1) * M * h.Tᵀ)) h.pw (g0 1 (by simp)) h.g1
      (fun t => by have := (h.dl t).fr (h.df t) M; rwa [sf] at this) (fun t => ?_) (Eq.trans ?_ z) (by grw [h.nT, nsq_cm M])
    --> t : X  ⊢ h.T * cm S (c.R t) * M * h.Tᵀ = ∑ u, c.R t u • (h.T * (cm S (Pi.single u 1) * M * h.Tᵀ))
    · simp [cm_sum (c.R _), Matrix.mul_assoc, Matrix.mul_sum, Matrix.sum_mul]
    --> ⊢ (h.T * cm S (c.R c.e) * M * h.Tᵀ) o o = h.T o ᵥ* cm S (c.R c.e) ⬝ᵥ M *ᵥ h.T o
    · rw [Matrix.mul_assoc]; /-> ⊢ (h.T * cm S (c.R c.e) * (M * h.Tᵀ)) o o = h.T o ᵥ* cm S (c.R c.e) ⬝ᵥ M *ᵥ h.T o -/ rfl
  --> M : Matrix S S ℝ;  z : h.T o ⬝ᵥ M *ᵥ h.T o = 0
  --> ⊢ ∑ x, 1 x * (Mᵀ * (h.F x * M * h.F x)).trace ≤ c.γ 0 * ‖M‖ ^ 2
  · refine gap_of (o := o) (t0 := c.e) (ρ := 1) (d := c.d) (e := c.d) (Z := fun _ => h.T * M * h.Tᵀ) (fun _ : Unit => h.T * (M * h.Tᵀ)) (by simp) (g0 0 (by simp)) (fun a b x z => ?_)
      (fun t => by have := (h.dF t).fr (h.dF t) M; rwa [sF] at this) (by simp [mul_assoc]) (by rwa [mul_assoc]) (by simpa using h.nT M)
    --> a b : S;  x : Unit → ℝ;  z : a = o → b = o → ∑ u, 1 c.e u * x u = 0
    --> ⊢ ∑ t, 1 t * (c.d t a * c.d t b * (∑ u, 1 t u * x u) ^ 2) ≤ c.γ 0 * ∑ u, x u ^ 2
    by_cases e : a = o ∧ b = o <;> simp [e, ← sum_mul] at z ⊢; /-> e : a = o ∧ b = o;  z : x PUnit.unit = 0  ⊢ (∑ i, c.d i o * c.d i o) * x PUnit.unit ^ 2 ≤ c.γ 0 * x PUnit.unit ^ 2 -/ simp [z]
    --> e : ¬(a = o ∧ b = o);  z : a = o → b = o → x PUnit.unit = 0
    --> ⊢ (∑ i, c.d i a * c.d i b) * x PUnit.unit ^ 2 ≤ c.γ 0 * x PUnit.unit ^ 2
    grw [h.g0 a b e]

end Cor
end Ising
end
end

section -- A.Bits



noncomputable section
set_option maxHeartbeats 400000
namespace G
open Finset Numerics Matrix
open Ising (Cor rm bd nxt xx)

lemma H_eq : H = 16 := by rw [H]
set_option allowUnsafeReducibility true in attribute [irreducible] H
abbrev X := Fin H → Bool
irreducible_def num (A : X) : ℕ := Nat.ofBits A
def ee : X := fun _ => false
lemma num_lt (A) : num A < NX := by rw [num]; /-> ⊢ Nat.ofBits A < 65536 -/ exact (Nat.ofBits_lt_two_pow A).trans_eq (by simp [H_eq])
@[simp] lemma num_bit (A) (z : Fin H) : (num A).testBit z = A z := by simp [num]
@[simp] lemma num_inj {A B} : num A = num B ↔ A = B := ⟨fun h => by ext; rw [← num_bit A, h, num_bit], congrArg _⟩
@[simp] lemma num_ee : num ee = 0 := Nat.zero_of_testBit_eq_false (by simp [num, ee, Nat.testBit_ofBits])
lemma num_zero (A) : num A = 0 ↔ A = ee := num_ee ▸ num_inj
lemma sum_num {M} [AddCommMonoid M] (f : ℕ → M) : ∑ s ∈ range NX, f s = ∑ A, f (num A) :=
  (sum_of_injOn num (by simp [Set.InjOn]) (by simp [Set.MapsTo, num_lt]) (fun s h n => absurd ⟨(s.testBit ·), by simp, by
    --> ⊢ (num fun x => s.testBit ↑x) = s
    rw [num, Nat.ofBits_testBit]; simpa [H_eq] using h⟩ n) (by simp)).symm
lemma num_eq (A) : num A = ∑ z, (A z).toNat * 2 ^ z.1 := by
  rw [num]; unfold X at A; generalize H = n at A
  --> n : ℕ;  A : Fin n → Bool  ⊢ Nat.ofBits A = ∑ z, (A z).toNat * 2 ^ ↑z
  induction n <;> simp [Nat.ofBits_succ, Fin.sum_univ_succ, *, add_comm, pow_succ', mul_sum, mul_left_comm]
lemma pc_num (A) : pc (num A) = ∑ z, (A z).toNat := by simp [pc, ← H_eq, sum_range, bit_eq]
def rx : X ≃ X := Function.Involutive.toPerm (fun A z => A z.rev) fun _ => by simp
@[simp] lemma rx_at (A z) : rx A z = A z.rev := rfl
@[simp] lemma rx_rx (A) : rx (rx A) = A := rx.3 A
lemma num_rx (A) : num (rx A) = rev (num A) := by
  rw [num_eq, rev, sum_range, ← Equiv.sum_comp Fin.revPerm]; /-> ⊢ ∑ i, (rx A (Fin.revPerm i)).toNat * 2 ^ ↑(Fin.revPerm i) = ∑ i, num A / p2 ↑i % 2 * p2 (H - 1 - ↑i) -/ simp [bit_eq, Nat.sub_sub, add_comm]
lemma eng_eq (J s) : eng J s = let b (z) := s / 2 ^ z % 2; 4 * pc s + ∑ z ∈ range 15, (b z + b (z + 1)) % 2 + (1 - J) * ((b 0 + b 15) % 2) - J * ((b 0 + b 15) % 2) := by
  simp [eng, H_eq]
def sb (A B : X) : ℝ := sbs (num A) (num B)
lemma sb_eq (A B) : sb A B = if ∀ z, A z → B z then 1 else 0 := by
  rw [sb, sbs_eq]; push_cast; refine if_congr ?_ rfl rfl
  --> ⊢ (∀ z ∈ range 18, (num A).testBit z = true → (num B).testBit z = true) ↔ ∀ (z : Fin H), A z = true → B z = true
  have := H_eq; simp [num, Nat.testBit_ofBits, Fin.forall_iff]; /-> this : H = 16  ⊢ (∀ z < 18, ∀ (x : z < H), A ⟨z, x⟩ = true → ∃ (h : z < H), B ⟨z, h⟩ = true) ↔ ∀ (i : ℕ) (h : i < H), A ⟨i, h⟩ = true → B ⟨i, h⟩ = true -/ grind
lemma rx_eq (A) : pc (num (rx A)) = pc (num A) ∧ (∀ B, sb (rx A) (rx B) = sb A B) ∧ ∀ J, eng J (num (rx A)) = eng J (num A) := by
  have b (z) (h : z < 16) : num (rx A) / 2 ^ z % 2 = num A / 2 ^ (15 - z) % 2 := by
    lift z to Fin H using H_eq ▸ h
    --> z : Fin H;  h : ↑z < 16  ⊢ num (rx A) / 2 ^ ↑z % 2 = num A / 2 ^ (15 - ↑z) % 2
    rw [show 15 - z.1 = z.rev by simp [H_eq]]; simp only [bit_eq, num_bit]; /-> ⊢ (rx A z).toNat = (A z.rev).toNat -/ rfl
  refine ⟨?_, fun B => by simp only [sb_eq]; exact if_congr (Fin.revPerm.forall_congr_right (q := fun z => A z → B z)) rfl rfl, fun J => ?_⟩ <;>
    simp (disch := omega) only [eng_eq, pc, sum_range_succ, sum_range_zero, p2_eq, b, Nat.reduceAdd, Nat.reduceSub] <;> ac_rfl

lemma xe_eq : xe = xx := by norm_num [xe, xx]
lemma xe_bd : 0 < xe ∧ xe ^ 2 ≤ 0.3012 ^ 2 := by have := Ising.xx_pos; grw [xe_eq, ← Ising.xx_le]; /-> this : 0 < xx  ⊢ 0 < xx ∧ xx ^ 2 ≤ xx ^ 2 -/ simpa
def ξ := √xi2
lemma xi_bd : 0 < ξ ∧ xi2 = ξ ^ 2 := by
  have : 0 < xi2 := div_pos (pow_pos xe_bd.1 2) (by linarith [xe_bd.2])
  simp [ξ, this, this.le]
lemma xi_le : xi2 ≤ tw2 (-212.8) := by
  have : xe ^ 2 / tw2 (-212.8) ≤ 1 / Real.exp 0.09528 := by
    rw [xe, tw2, ← Real.exp_nat_mul, ← Real.exp_sub, one_div, ← Real.exp_neg]; gcongr; push_cast; /-> ⊢ 2 * -1.2 - Real.log 2 * -212.8 / 64 ≤ -9528e-5 -/ linarith [Real.log_two_lt_d9]
  grw [← Real.quadratic_le_exp_of_nonneg (by norm_num)] at this
  --> this : xe ^ 2 / tw2 (-212.8) ≤ 1 / (1 + 9528e-5 + 9528e-5 ^ 2 / 2)
  rw [xi2, div_le_comm₀ _ (tw2_pos _)] <;> linarith [xe_bd.2]
def RR (t A : X) : ℝ := xe ^ pc (num t) * sb A t / ξ ^ pc (num A)
lemma RR_dot (s t) : RR s ⬝ᵥ RR t = ∏ z, if s z = t z then 1 else xe := by
  have this (t A) : RR t A = ∏ z, xe ^ (t z).toNat * (if A z → t z then 1 else 0) / ξ ^ (A z).toNat := by
    simp only [RR, pc_num, sb_eq, prod_div_distrib, prod_mul_distrib, prod_pow_eq_pow_sum, Fintype.prod_boole]; /-> ⊢ ((xe ^ ∑ z, (t z).toNat) * if ∀ (z : Fin H), A z = true → t z = true then 1 else 0) / ξ ^ ∑ z, (A z).toNat = ((xe ^ ∑ z, (t z).toNat) * if ∀ (i : Fin H), A i = true → t i = true then 1 else 0) / ξ ^ ∑ z, (A z).toNat -/ congr
  simp only [dotProduct, this, ← prod_mul_distrib]
  --> ⊢ ∑ x, ∏ x_1, (xe ^ (s x_1).toNat * if x x_1 = true → s x_1 = true then 1 else 0) / ξ ^ (x x_1).toNat * ((xe ^ (t x_1).toNat * if x x_1 = true → t x_1 = true then 1 else 0) / ξ ^ (x x_1).toNat) = ∏ z, if s z = t z then 1 else xe
  let r (t a : Bool) := xe ^ t.toNat * (if a → t then 1 else 0) / ξ ^ a.toNat
  rw [← Fintype.prod_sum fun z a => r (s z) a * r (t z) a]; congr! with z
  --> z : Fin H;  a✝ : z ∈ univ  ⊢ ∑ j, r (s z) j * r (t z) j = if s z = t z then 1 else xe
  have := xe_bd.1
  --> this : 0 < xe
  cases s z <;> cases t z <;> simp [r, ← sq, div_pow, ← xi_bd.2, xi2]; field_simp; /-> ⊢ 1 - xe ^ 2 + xe ^ 2 = 1 -/ ring
lemma RR_fac (J) : (rm H J H).Fac RR := fun s t => (RR_dot s t).trans <| by
  --> ⊢ (∏ z, if s z = t z then 1 else xe) = Real.exp (-(rm H J H).U s t)
  rw [Ising.Lay.md_U, ← sum_neg_distrib, Real.exp_sum]; congr! 1 with z; /-> z : Fin H;  a✝ : z ∈ univ  ⊢ (if s z = t z then 1 else xe) = Real.exp (-bd (s z ^^ t z)) -/ cases s z <;> cases t z <;> norm_num [bd, xe]
lemma V_eq (J : Bool) (A) : (rm H J H).V A + 4.8 * pc (num A) = 1.2 * eng J.toNat (num A) := by
  simp only [Ising.Lay.md_V, Ising.Lay.vb, Ising.ring_nx, Ising.ring_tw, ← num_bit A, nxt, eng_eq, pc, p2_eq, bit_eq]
  generalize (num A).testBit = b
  --> b : ℕ → Bool
  --> ⊢ ∑ z, (bd (b ↑z ^^ b (if ↑z + 1 = H then 0 else ↑z + 1) ^^ J && decide (↑z + 1 = H)) - bd (J && decide (↑z + 1 = H))) + 4.8 * ↑(∑ x ∈ range 16, (b x).toNat) = 1.2 * ↑(4 * ∑ x ∈ range 16, (b x).toNat + ∑ x ∈ range 15, ((b x).toNat + (b (x + 1)).toNat) % 2 + (1 - J.toNat) * (((b 0).toNat + (b 15).toNat) % 2) - J.toNat * (((b 0).toNat + (b 15).toNat) % 2))
  rw [← sum_range fun z => bd (b z ^^ b (if z + 1 = H then 0 else z + 1) ^^ (J && z + 1 = H)) - bd (J && z + 1 = H), H_eq, sum_range_succ,
    rsum_eq (g := fun z => (1.2 : ℝ) * (((b z).toNat + (b (z + 1)).toNat) % 2 : ℕ)) fun z h => by
      --> z : ℕ;  h : z < 15
      --> ⊢ bd (b z ^^ b (if z + 1 = 16 then 0 else z + 1) ^^ J && decide (z + 1 = 16)) - bd (J && decide (z + 1 = 16)) = 1.2 * ↑(((b z).toNat + (b (z + 1)).toNat) % 2)
      simp [h.ne]; cases b z <;> cases b (z + 1) <;> norm_num [bd], ← mul_sum, ← Nat.cast_sum, sum_range_succ _ 15, sum_range_succ' (b · |>.toNat)]
  --> ⊢ 1.2 * ↑(∑ x ∈ range 15, …) + (bd (b 15 ^^ b (if 15 + 1 = 16 then 0 else 15 + 1) ^^ J && decide (15 + 1 = 16)) - bd (J && decide (15 + 1 = 16))) + 4.8 * ↑(∑ k ∈ range 14, (b (k + 1)).toNat + (b 0).toNat + (b 15).toNat) = 1.2 * ↑(4 * (∑ k ∈ range 14, (b (k + 1)).toNat + (b 0).toNat + (b 15).toNat) + ∑ x ∈ range 15, ((b x).toNat + (b (x + 1)).toNat) % 2 + … - …)
  generalize ∑ z ∈ range 15, (_ : ℕ) = u, ∑ z ∈ range 14, (_ : ℕ) = v
  --> u v : ℕ
  --> ⊢ 1.2 * ↑u + … + 4.8 * ↑(v + (b 0).toNat + (b 15).toNat) = 1.2 * ↑(4 * (v + (b 0).toNat + (b 15).toNat) + u + … - …)
  simp only [if_true]
  --> ⊢ 1.2 * ↑u + (bd (b 15 ^^ b 0 ^^ J && decide True) - bd (J && decide True)) + … = …
  cases J <;> cases b 0 <;> cases b 15 <;> rw [Nat.cast_sub (by simp <;> om)] <;> norm_num [bd] <;> ring

variable (J : ℕ)
abbrev Mx := Matrix (Fin (chi J)) (Fin (chi J)) ℝ
def pi (s : ℕ) := xe ^ eng J s / kap J
def mF (A : X) := mx J (lF J (num A))
def mf (t : X) := ∑ A, sb A t • mF J A
def cor : Cor X (Fin (chi J)) := ⟨RR, fun t => pi J (num t) / (xe ^ pc (num t)) ^ 4, fun A => ξ ^ pc (num A) • mF J A, mx J (lK 9 J), (2 ^ 64 : ℝ) • mx J (lK 10 J),
  (D1 J ·), (D2 J ·), fun A a => ξ ^ pc (num A) * dg J a (num A), ee, par (6 + J), fun i => nb (4 * J + i), gam J⟩
lemma cor_g (t) : (cor J).g t = xe ^ pc (num t) • mf J t := by simp [Cor.g, cor, mf, smul_sum, smul_smul, RR, xi_bd.1.ne']
def tt (p : ℕ) (A B : X) : Mx J := if p = 2 then (cor J).t2 B A else if B = ee then if p = 1 then (cor J).t1 A else
  if A = ee then if p = 0 then (cor J).t0 else (cor J).t3 else 0 else 0
def SS (p : ℕ) (a b : Fin (chi J)) := Ising.sn p (of fun A B => tt J p A B a b)

variable [Fact Facts] {J} (hJ : J < 2)
include hJ
lemma cor_tr : (cor J).Cᵀ = (cor J).C ∧ (cor J).Bᵀ = (cor J).B ∧ ∀ A, ((cor J).G A)ᵀ = (cor J).G A ∧ ((cor J).g A)ᵀ = (cor J).g A := by
  have s (c : ℝ) {M : Mx J} (h : Mᵀ = M) : (c • M)ᵀ = c • M := by rw [transpose_smul, h]
  have g (A) : ((cor J).G A)ᵀ = (cor J).G A := s _ (syF hJ (num_lt _)).tr
  exact ⟨(syK hJ 9).tr, s _ (syK hJ 10).tr, fun A => ⟨g A, by rw [Cor.g, transpose_sum]; /-> A : X  ⊢ ∑ i, ((cor J).R A i • (cor J).G i)ᵀ = ∑ A_1, (cor J).R A A_1 • (cor J).G A_1 -/ exact sum_congr rfl fun _ _ => s _ (g _)⟩⟩
lemma SS_comm (p a b) : SS J p a b = SS J p b a := by
  have this (A B) : (tt J p A B)ᵀ = if p = 2 then tt J p B A else tt J p A B := by
    unfold tt; split_ifs <;> simp [Cor.t0, Cor.t1, Cor.t2, Cor.t3, transpose_sum, cor_tr hJ, mul_assoc, mul_comm]
  simp only [SS, ← transpose_apply (tt J p _ _) b a, this, Ising.sn]; split_ifs; /-> h✝ : p = 2  ⊢ Ising.s4 (of fun A B => tt J p B A b a) = Ising.s4 (of fun A B => tt J p A B b a) -/ exacts [(Ising.s4_tr _).symm, rfl]
def mr : Fin (chi J) ≃ Fin (chi J) := Function.Involutive.toPerm (fun a => ⟨_, (mir_ok hJ a.2).1⟩) fun a => Fin.ext (mir_ok hJ a.2).2
lemma mr_alg : ∃ m : Mx J ≃ₐ[ℝ] Mx J, (∀ M a b, m M a b = M (mr hJ a) (mr hJ b)) ∧ (m (cor J).C = (cor J).C ∧ m (cor J).B = (cor J).B ∧ ∀ A, m ((cor J).G A) = (cor J).G (rx A)) ∧
    (∀ t, (cor J).w (rx t) = (cor J).w t ∧ ∀ A, (cor J).R (rx t) (rx A) = (cor J).R t A) ∧ ∀ t, m ((cor J).g t) = (cor J).g (rx t) := by
  obtain ⟨m, e⟩ : ∃ m : Mx J ≃ₐ[ℝ] Mx J, ∀ M a b, m M a b = M (mr hJ a) (mr hJ b) := ⟨reindexAlgEquiv _ _ (mr hJ).symm, fun _ _ _ => rfl⟩
  have s {L M} (h : Sy J L M) (k : Sy J M L) : m (mx J L) = mx J M := by
    ext a b; have u := mir_ok hJ a.2; have := h.h _ u.1 (mir J b); have v := k.h a a.2 b
    --> a b : Fin (chi J);  u : mir J ↑a < chi J ∧ mir J (mir J ↑a) = ↑a
    --> this : mat (L (mir J ↑a)) (mir J ↑b) ≠ 0 → mir J ↑b < chi J ∧ mat (L (mir J ↑b)) (mir J ↑a) = mat (L (mir J ↑a)) (mir J ↑b) ∧ mat (M (mir J (mir J ↑a))) (mir J (mir J ↑b)) = mat (L (mir J ↑a)) (mir J ↑b)
    --> v : mat (M ↑a) ↑b ≠ 0 → ↑b < chi J ∧ mat (M ↑b) ↑a = mat (M ↑a) ↑b ∧ mat (L (mir J ↑a)) (mir J ↑b) = mat (M ↑a) ↑b
    --> ⊢ m (mx J L) a b = mx J M a b
    rw [e]; change mat (L (mir J a)) (mir J b) = mat (M a) b
    simp [u, mir_ok hJ b.2] at this; clear * - this v; /-> this : ¬mat (L (mir J ↑a)) (mir J ↑b) = 0 → … ∧ mat (M ↑a) ↑b = mat (L (mir J ↑a)) (mir J ↑b) -/ grind
  have g : m (cor J).C = (cor J).C ∧ m (cor J).B = (cor J).B ∧ ∀ A, m ((cor J).G A) = (cor J).G (rx A) := by
    have f (A) := num_rx A ▸ syF hJ (num_lt A)
    --> f : ∀ (A : X), Sy J (lF J (num A)) (lF J (num (rx A)))
    simp [cor, mF, rx_eq, s (syK hJ 9) (syK hJ 9), s (syK hJ 10) (syK hJ 10), fun A => s (f A) (by simpa using f (rx A))]
  have r (t) : (cor J).w (rx t) = (cor J).w t ∧ ∀ A, (cor J).R (rx t) (rx A) = (cor J).R t A := by simp [cor, RR, pi, rx_eq]
  have f (t) : m ((cor J).g t) = (cor J).g (rx t) := by symm; rw [Cor.g, ← rx.sum_comp]; /-> ⊢ ∑ i, (cor J).R (rx t) (rx i) • (cor J).G (rx i) = m ((cor J).g t) -/ simp [Cor.g, g, r]
  exact ⟨m, e, g, r, f⟩
lemma SS_mr (p a b) : SS J p (mr hJ a) (mr hJ b) = SS J p a b := by
  have ⟨m, e, g, r, f⟩ := mr_alg hJ
  --> m : Mx J ≃ₐ[ℝ] Mx J;  e : ∀ (M : Mx J) (a b : Fin (chi J)), m M a b = M ((mr hJ) a) ((mr hJ) b)
  --> g : m (cor J).C = (cor J).C ∧ m (cor J).B = (cor J).B ∧ ∀ (A : X), m ((cor J).G A) = (cor J).G (rx A)
  --> r : ∀ (t : X), (cor J).w (rx t) = (cor J).w t ∧ ∀ (A : X), (cor J).R (rx t) (rx A) = (cor J).R t A
  --> f : ∀ (t : X), m ((cor J).g t) = (cor J).g (rx t)
  have t (A B) : tt J p (rx A) (rx B) = m (tt J p A B) := by
    simp only [tt, fun A => rx.injective.eq_iff' (a := A) (b := ee) (c := ee) rfl]
    --> ⊢ (if p = 2 then (cor J).t2 (rx B) (rx A) else if B = ee then if p = 1 then (cor J).t1 (rx A) else if A = ee then if p = 0 then (cor J).t0 else (cor J).t3 else 0 else 0) = m (if p = 2 then (cor J).t2 B A else if B = ee then if p = 1 then (cor J).t1 A else if A = ee then if p = 0 then (cor J).t0 else (cor J).t3 else 0 else 0)
    split_ifs <;> simp only [Cor.t0, Cor.t1, Cor.t2, Cor.t3, map_zero] <;> (try nth_rw 1 [← rx.sum_comp]) <;> simp [g, r, f]
  rw [SS, SS, ← Ising.sn_perm p rx (of fun A B => tt J p A B a b)]; refine congrArg (Ising.sn p) (Matrix.ext fun A B => ?_)
  --> A B : X
  --> ⊢ of (fun A B => tt J p A B ((mr hJ) a) ((mr hJ) b)) A B = (of fun A B => tt J p A B a b).submatrix (⇑rx) (⇑rx) A B
  rw [submatrix_apply, of_apply, of_apply, t, e]

end G
end
end

section -- A.Pipe


noncomputable section
set_option maxHeartbeats 400000
namespace G
open Finset Numerics Matrix
open Ising (Cor)

variable {J : ℕ}
irreducible_def ky (a : Fin (chi J)) (A B : X) : ℕ := (num B * FW + num A) * FW + a
def ms (k : ℕ) (A B : X) := mat (k * FW + num A) (num B)
def dr (J : ℕ) (A : X) : Mx J := diagonal fun a => mat (lK 8 J a) (num A)
def stp (M : X → X → Mx J) (A B : X) : ℕ → Mx J
  | 0 => M A B | 1 => mx J (lK 9 J) * M A B | 2 => mx J (lK 10 J) * M A B | 3 => ∑ t, dr J t * M t B | 5 => ∑ t, dr J t * M A t | 6 => mF J B * M A B
  | 7 => ∑ t, ms 4 A t • M t B | 8 => ∑ t, ms (5 + J) A t • M t B | 9 => mf J A * M A B | 11 => ∑ t, ms 1 A t • M t B | 12 => ∑ t, ms 2 A t • M t B
  | 13 => ∑ t, ms 3 A t • M t B | 14 => ∑ t, ms 2 A t • M A t | 15 => ∑ t, ms 3 B t • M A t | _ => mF J A * M A B
lemma prg_lt : ∀ i < 8, ∀ k < 9, prg i k % 20 < 16 := by decide +kernel
variable [F : Fact Facts]
lemma ms_one {k s t} (h : k < 2) (a : s < NX) (b : t < NX) : mat (k * FW + s) t = if t = s * (1 - k) then 1 else 0 := by
  by_cases e : t = s * (1 - k) <;> rw [mat_shape (by om) a b] <;> simp [shape, h, e, cf]
lemma ms_two {k l} (a : k = 2 ∨ k = 4) (b : l = 3 ∨ 5 ≤ l ∧ l < 7) (A) (M : X → Mx J) (f : X → ℝ)
    (h : ∀ t, ∀ u < NX, u / 512 = num A / 512 ∧ u % 512 = num t % 512 → mat (k * FW + num A) u * mat (l * FW + u) (num t) = f t) :
    ∑ u, ms k A u • ∑ t, ms l u t • M t = ∑ t, f t • M t := by
  simp only [smul_sum, smul_smul]; rw [sum_comm]; congr! with t
  --> t : X;  a✝ : t ∈ univ  ⊢ ∑ x, (ms k A x * ms l x t) • M t = f t • M t
  have := num_lt A
  --> this : num A < 65536
  rw [← sum_smul, ← h t (num A / 512 * 512 + num t % 512) (by om) (by om)]
  --> ⊢ (∑ i, ms k A i * ms l i t) • M t = (mat (k * 131072 + num A) (num A / 512 * 512 + num t % 512) * mat (l * 131072 + (num A / 512 * 512 + num t % 512)) (num t)) • M t
  refine congrArg (· • _) ((sum_num fun u => mat _ u * mat (_ + u) _).symm.trans (sum_eq_single_of_mem _ (by simp; om) fun u m n => of_not_not fun z => n ?_))
  --> u : ℕ;  m : u ∈ range 65536;  n : u ≠ num A / 512 * 512 + num t % 512
  --> z : ¬mat (k * 131072 + num A) u * mat (l * 131072 + u) (num t) = 0
  --> ⊢ u = num A / 512 * 512 + num t % 512
  have x := mat_hf (left_ne_zero_of_mul z); have y := mat_hf (right_ne_zero_of_mul z)
  --> x : num A < 131072 → 2 ≤ k ∧ k < 7 → hf k (num A) = hf k u
  --> y : u < 131072 → 2 ≤ l ∧ l < 7 → hf l u = hf l (num t)
  simp only [hf, a, show ¬(l = 2 ∨ l = 4) by om, if_true, if_false, mem_range] at x y m; /-> x : num A < 131072 → 2 ≤ k ∧ k < 7 → num A / 512 = u / 512;  y : u < 131072 → 2 ≤ l ∧ l < 7 → u % 512 = num t % 512;  m : u < 65536 -/ om
variable (hJ : J < 2)
include hJ
lemma ky_eq (a : Fin (chi J)) (A B) : (fld (ky a A B) 0 = a ∧ fld (ky a A B) 1 = num A ∧ fld (ky a A B) 2 = num B) ∧
    (∀ b : Fin (chi J), setf (ky a A B) 0 b = ky b A B) ∧ ∀ t, setf (ky a A B) 1 (num t) = ky a t B ∧ setf (ky a A B) 2 (num t) = ky a A t := by
  have := chi_bd hJ; have := num_lt A; have := num_lt B; have := ky_def a A B
  --> this✝² : 0 < chi J ∧ chi J ≤ 65536;  this✝¹ : num A < 65536;  this✝ : num B < 65536
  --> this : ky a A B = (num B * 131072 + num A) * 131072 + ↑a
  generalize ky a A B = y at *; simp [fld, setf, ky]; /-> y : ℕ;  this : y = (num B * 131072 + num A) * 131072 + ↑a  ⊢ (y % 131072 = ↑a ∧ y / 131072 % 131072 = num A ∧ y / 17179869184 % 131072 = num B) ∧ (∀ (b : Fin (chi J)), y / 131072 = num B * 131072 + num A) ∧ ∀ (t : X), y / 17179869184 * 17179869184 + num t * 131072 + y % 131072 = (num B * 131072 + num t) * 131072 + ↑a ∧ num t * 17179869184 + y % 17179869184 = (num t * 131072 + num A) * 131072 + ↑a -/ and_intros <;> intros <;> om
lemma ms_sum (M : X → Mx J) (A) : ∑ t, ms 1 A t • M t = M ee ∧ ∑ u, ms 2 A u • ∑ t, ms 3 u t • M t = ∑ t, sb t A • M t ∧
    ∑ u, ms 4 A u • ∑ t, ms (5 + J) u t • M t = ∑ t, (1 / xi2 ^ pc (num A) / 2 ^ 64 * pi J (num t) * sb A t) • M t := by
  refine ⟨by simp only [ms, ms_one one_lt_two (num_lt _) (num_lt _), show num A * (1 - 1) = num ee by simp, num_inj]; /-> ⊢ ∑ x, (if x = ee then 1 else 0) • M x = M ee -/ simp,
    ms_two (by simp) (by simp) _ _ _ fun t u l e => ?_, ms_two (by simp) (by om) _ _ _ fun t u l e => ?_⟩
  --> t : X;  u : ℕ;  l : u < 65536;  e : u / 512 = num A / 512 ∧ u % 512 = num t % 512
  --> ⊢ mat (2 * 131072 + num A) u * mat (3 * 131072 + u) (num t) = sb t A
  all_goals
    have b (s t) : sb9 s t = if sb9 s t = 0 then 0 else 1 := by rw [sb9, prod_boole]; split_ifs <;> simp_all only [Nat.cast_id, not_true]
    rw [mat_shape (by om) (num_lt _) l, mat_shape (by om) l (num_lt _)]
    simp (disch := omega) only [shape, hf, if_pos, if_neg, e, sb, sbs, sb9_self, or_true, true_or, if_true]
    rw [b (_ % _), b (_ / _)]
  --> b : ∀ (s t : ℕ), sb9 s t = if sb9 s t = 0 then 0 else 1  ⊢ (long)
  · have := (cf_xi (k := 0) (by simp)).1
    --> this : cf (2 * (256 + 0)) = xi2 ^ 0  ⊢ (long)
    by_cases x : sb9 (num t % 512) (num A % 512) = 0 <;> simp +contextual [x, this]
  --> b : ∀ (s t : ℕ), sb9 s t = if sb9 s t = 0 then 0 else 1  ⊢ (long)
  · by_cases x : sb9 (num A % 512) (num t % 512) = 0 <;> simp +contextual [x, cf_pi hJ, cf_xi (pc_le _), pi]
lemma dr_mul (A) (M : Mx J) : dr J A * (mF J A * M) = xi2 ^ pc (num A) • (mF J A * M) := by
  rw [← mul_assoc, ← smul_mul]; congr 1; ext a b; simp [dr, mF, mx]
  --> a b : Fin (chi J)  ⊢ mat (lK 8 J ↑a) (num A) = xi2 ^ pc (num A) ∨ mat (lF J (num A) ↑a) ↑b = 0
  refine or_iff_not_imp_right.2 fun n => (mat_has n).elim fun _ h => ?_
  --> n : ¬mat (lF J (num A) ↑a) ↑b = 0;  h : Has (lF J (num A) ↑a) (↑b) x✝
  --> ⊢ mat (lK 8 J ↑a) (num A) = xi2 ^ pc (num A)
  rw [(h.f hJ a.2 ((num_lt _).trans (by simp))).1.mat, (cf_xi (pc_le _)).1]
def pm (J i : ℕ) (U V : X) (k : ℕ) (A B : X) : Mx J := of fun a c => ops J i (fun y => if ky c U V = y then 1 else 0) k (ky a A B)
lemma ky_inj {a b : Fin (chi J)} {A B U V} : ky a U V = ky b A B ↔ V = B ∧ U = A ∧ b = a :=
  ⟨fun h => by simpa [ky_eq hJ, Fin.val_inj] using And.intro congr(fld $h 2) (And.intro congr(fld $h 1) congr(fld $h.symm 0)), by simp +contextual⟩
lemma pm_zero (i U V A B) : pm J i U V 0 A B = if V = B then if U = A then 1 else 0 else 0 := by ext; /-> i✝ j✝ : Fin (chi J)  ⊢ pm J i U V 0 A B i✝ j✝ = (if V = B then if U = A then 1 else 0 else 0) i✝ j✝ -/ split_ifs <;> simp [pm, ops, ky_inj hJ, one_apply, *]
lemma pm_succ {i k} (a : i < 8) (b : k < 9) (U V A B) : pm J i U V (k + 1) A B = stp (pm J i U V k) A B (prg i k % 20) := by
  have l := prg_lt i a k b
  --> l : prg i k % 20 < 16
  ext a c
  --> a c : Fin (chi J)  ⊢ pm J i U V (k + 1) A B a c = stp (pm J i U V k) A B (prg i k % 20) a c
  have s {l} (h : Wid l (chi J)) (f : ℕ → ℝ) : ∑ t ∈ range NX, mat l t * f t = ∑ t : Fin (chi J), mat l t * f t := by
    rw [eventually_constant_sum (fun t e => by simp [not_imp_comm.1 (h t) e.not_gt]) (chi_bd hJ).2, sum_range]
  have f (A) := s ((syF hJ (num_lt A)).wid a.2)
  --> f : ∀ (A : X) (f : ℕ → ℝ), ∑ t ∈ range 65536, mat (lF J (num A) ↑a) t * f t = ∑ t, mat (lF J (num A) ↑a) ↑t * f ↑t
  have n := num_lt A
  --> n : num A < 65536
  simp only [pm, of_apply, ops, op, dN, dL, smul_eq_mul]; delta dK dI dO dS
  generalize prg i k % 20 = d at *
  --> d : ℕ;  l : d < 16  ⊢ (long)
  interval_cases d <;> simp [stp, dsc, slc, ky_eq hJ, a.2.not_ge, ← add_assoc, ← add_mul, s ((syK hJ 9).wid a.2), s ((syK hJ 10).wid a.2), f]
  --> l : 0 < 16
  --> ⊢ ∑ x ∈ range 65536, mat (↑a) x * ops J i (fun y => if ky c U V = y then 1 else 0) k (setf (ky a A B) 0 x) = pm J i U V k A B a c
  case «0» =>
    have := chi_bd hJ
    --> this : 0 < chi J ∧ chi J ≤ 65536
    rw [rsum_eq fun t h => by rw [show mat a t = if t = a then 1 else 0 by simpa using ms_one (s := a) two_pos (by om) h]]; /-> ⊢ ∑ i_1 ∈ range 65536, (if i_1 = ↑a then 1 else 0) * ops J i … k (setf (ky a A B) 0 i_1) = pm J i U V k A B a c -/ simp [show a < NX by om, ky_eq hJ, pm]
  case «9» =>
    --> l : 9 < 16
    --> ⊢ ∑ x ∈ range (nsb (num A)), ∑ x_1 ∈ range 65536, mat ((fsl J + ↑a) * 131072 + pdep (num A) x) x_1 * ops J i (fun y => if ky c U V = y then 1 else 0) k (setf (ky a A B) 0 x_1) = (mf J A * pm J i U V k A B) a c
    rw [(pdep_ok (by om)).2 _ n (by simp) fun s => ∑ t ∈ range NX, mat (lF J s a) t * ops J i (fun y => if ky c U V = y then 1 else 0) k (setf (ky a A B) 0 t), sum_num, mf, sum_mul]
    --> ⊢ ∑ A_1, ↑(sbs (num A_1) (num A)) * ∑ t ∈ range 65536, mat (lF J (num A_1) ↑a) t * ops J i … k (setf (ky a A B) 0 t) = (∑ i_1, sb i_1 A • mF J i_1 * pm J i U V k A B) a c
    simp [f, Matrix.sum_apply, sb, mul_apply, mF, mx, pm, -smul_of, ky_eq hJ]
  --> l : 1 < 16
  --> ⊢ ∑ x, mat (lK 9 J ↑a) ↑x * ops J i (fun y => if ky c U V = y then 1 else 0) k (ky x A B) = (mx J (lK 9 J) * pm J i U V k A B) a c
  all_goals simp [sum_num, Matrix.sum_apply, ky_eq hJ, pm, ms, dr, mul_apply, diagonal_apply, mF, mx]
lemma pipe_eq {p} (h : p < 4) (a b : Fin (chi J)) (U V) :
    pipe (4 * J + p) (fun y => if ky a U V = y then 1 else 0) b = ξ ^ pc (num U) * ξ ^ pc (num V) * tt J p U V b a := by
  suffices (if p = 0 then 1 else 2 ^ 64 : ℝ) • pm J (p * 2) U V 9 ee ee - (if p = 2 then 2 ^ 64 else 1 : ℝ) • pm J (p * 2 + 1) U V 9 ee ee =
      (ξ ^ pc (num U) * ξ ^ pc (num V)) • tt J p U V by
    --> this : (if p = 0 then 1 else 2 ^ 64) • pm J (p * 2) U V 9 ee ee - (if p = 2 then 2 ^ 64 else 1) • pm J (p * 2 + 1) U V 9 ee ee = (ξ ^ pc (num U) * ξ ^ pc (num V)) • tt J p U V
    simpa [pipe, pm, ky_def b, Nat.mul_add_div, Nat.mod_eq_of_lt h, Nat.div_eq_of_lt h, -ite_smul] using congr($this b a)
  have x := xi_bd.1; have := xe_bd.1
  --> x : 0 < ξ;  this : 0 < xe
  have u (M : X → Mx J) : ∑ A, xi2 ^ pc (num A) • (mF J A * ∑ t, (1 / xi2 ^ pc (num A) / 2 ^ 64 * pi J (num t) * sb A t) • M t) = ∑ t, (pi J (num t) / 2 ^ 64) • (mf J t * M t) := by
    simp only [mf, mul_sum, sum_mul, smul_sum, smul_mul, Matrix.mul_smul, smul_smul, xi_bd.2]; rw [sum_comm]; congr! 3; /-> a✝¹ : x✝¹ ∈ univ;  a✝ : x✝ ∈ univ  ⊢ (ξ ^ 2) ^ pc (num x✝) * (1 / (ξ ^ 2) ^ pc (num x✝) / 2 ^ 64 * pi J (num x✝¹) * sb x✝ x✝¹) = pi J (num x✝¹) / 2 ^ 64 * sb x✝ x✝¹ -/ field_simp
  interval_cases p <;> simp (disch := omega) only [Nat.reduceMul, Nat.reduceAdd, pm_succ hJ, prg, Nat.reduceEqDiff, if_true, if_false, Nat.reducePow, Nat.reduceDiv, Nat.reduceMod,
    stp, ms_sum hJ, dr_mul hJ, u] <;> simp only [tt, Cor.t0, Cor.t1, Cor.t2, Cor.t3, cor_g] <;>
    simp +contextual [pm_zero hJ, cor, smul_sub, smul_sum, smul_smul, RR, xi_bd.2, ite_sub_ite, show pc 0 = 0 by simp [pc]] <;> (try split_ifs) <;>
    (repeat' first | rfl | apply congrArg₂ (· - ·) | refine sum_congr rfl fun _ _ => ?_) <;> congr 1 <;> field_simp <;> ring

def lt1 (a b : ℕ) : ℝ := if a < b then 1 else 0
theorem SS_le {p} (h : p < 4) (e : 1 / 10 ^ 9 < Chance.law.real {d | Passes d}) : ∑ a : Fin (chi J), ∑ b : Fin _, wgt J (2 * p) a * wgt J (2 * p + 1) b * SS J p a b ≤ nb (4 * J + p) ^ 2 := by
  have ⟨_, m1, j0, j8, jm⟩ := F.1.2.2.2.2.2.2.2.1.2.2 (4 * J + p) (by om)
  --> left✝ : 0 < jq (4 * J + p) 0;  m1 : 0 < jq (4 * J + p) 1;  j0 : jp (4 * J + p) 0 = 0
  --> j8 : jp (4 * J + p) 8 = chi ((4 * J + p) / 4)
  --> jm : ∀ k < 8, jp (4 * J + p) k ≤ jp (4 * J + p) (k + 1)
  have x0 : 0 < xi2 := xi_bd.2 ▸ pow_pos xi_bd.1 2
  rw [show (4 * J + p) / 4 = J by om] at j8
  --> j8 : jp (4 * J + p) 8 = chi J
  rw [nb, two_dot, Real.sq_sqrt (by positivity), le_div_iff₀' (by positivity)]
  --> ⊢ 2 ^ 288 * xi2 ^ 34 * ∑ a, ∑ b, wgt J (2 * p) ↑a * wgt J (2 * p + 1) ↑b * SS J p a b ≤ jq (4 * J + p) 1
  refine le_trans ?_ (jobs_ok (by om) (e.trans_le (MeasureTheory.measureReal_mono fun d e => le_trans ?_ ((okE e.1).1 _ (by om))))
    ⟨fun x : Fin (chi J) × X × X => ky x.1 x.2.1 x.2.2, fun _ => by simp +contextual [ky_inj hJ, Prod.ext_iff], (chi_bd hJ).2.trans (by simp), fun a A B C => by
      --> a : Fin (chi J);  A B C : X
      --> ⊢ ky (a, A, B).1 (a, A, B).2.1 (a, A, B).2.2 % 131072 = ↑a ∧ ky (a, A, B).1 (a, A, B).2.1 (a, A, B).2.2 % 17179869184 = ky (a, A, C).1 (a, A, C).2.1 (a, A, C).2.2 % 17179869184 ∧ ky (a, A, B).1 (a, A, B).2.1 (a, A, B).2.2 / 17179869184 = ky (a, C, B).1 (a, C, B).2.1 (a, C, B).2.2 / 17179869184
      have := chi_bd hJ; have := num_lt A; have := num_lt C; simp only [ky]; om⟩); swap
  --> d : Chance.Draw;  e : d ∈ {d | Passes d}
  --> ⊢ ∑ k ∈ range 8, rjob d (8 * (4 * J + p) + k) + 42 / jq (4 * J + p) 0 ≤ ∑ k ∈ range 8, (fun i => rjob d (jo 0 i)) (jo 1 (8 * (4 * J + p) + k)) + 42 / jq (4 * J + p) 0
  · exact add_le_add_left (rsum_le fun k _ => by dsimp only; rw [F.1.2.2.2.2.2.2.2.1.1 _ (by om)]) _
  --> ⊢ … ≤ ∑ k ∈ range 8, ∑ b ∈ Ico (jp (4 * J + p) k) (jp (4 * J + p) (k + 1)), cval { k := fun x => ky x.1 x.2.1 x.2.2, i := ⋯, n := ⋯, e := ⋯ } (8 * (4 * J + p) + k) b
  have w (a : Fin _) := okE ((okE (st_ok hJ a.2)).2.2.2.2.2.2.2 p h)
  let j := jp (4 * J + p)
  let x (i) (a : Fin (chi J)) := wv (4 * p + (4 + 2 * i)) (fsl J + a) ^ 2
  have xv (i a) : x i a = tw2 (sd (2 + 2 * p + i) (fsl J + a)) ^ 2 := by
    simp only [x, show 4 * p + (4 + 2 * i) = 2 * (2 + 2 * p + i) by om]; /-> ⊢ wv (2 * (2 + 2 * p + i)) (fsl J + ↑a) ^ 2 = tw2 ↑(sd (2 + 2 * p + i) (fsl J + ↑a)) ^ 2 -/ simp [wv]
  let θ (k) (b a : Fin (chi J)) := (lt1 b (j (k + 1)) - lt1 b (j k)) * (lt1 a (j (k + 1)) + lt1 a (j k))
  let g (k b) := ∑ a, θ k b a * (x 1 b * x 0 a) * SS J p b a
  have s {T} [Fintype T] (m : T ≃ T) (c f : T → ℝ) (h : ∀ t, c t + c (m t) = 2) (i : ∀ t, m (m t) = t) : ∑ t, f t = ∑ t, c t * ((f t + f (m t)) / 2) := by
    simp only [add_div, mul_add, sum_add_distrib]; nth_rw 3 [← m.sum_comp]
    --> ⊢ ∑ t, f t = ∑ x, c x * (f x / 2) + ∑ i, c (m i) * (f (m (m i)) / 2)
    simp [← sum_add_distrib, i, ← add_mul, h, mul_div_cancel₀]
  trans 2 ^ 288 * xi2 ^ 34 * ∑ k ∈ range 8, ∑ b, g k b
  --> ⊢ … ≤ 2 ^ 288 * xi2 ^ 34 * ∑ k ∈ range 8, ∑ b, g k b
  · rw [← Fintype.sum_prod_type', s (.prodComm ..) (fun t => ∑ k ∈ range 8, θ k t.1 t.2) _ (fun t => ?_) (by simp), Fintype.sum_prod_type]; swap
    --> s : ∀ {T : Type} [inst : Fintype T] (m : T ≃ T) (c f : T → ℝ), …;  t : Fin (chi J) × Fin (chi J)
    --> ⊢ ∑ k ∈ range 8, θ k t.1 t.2 + ∑ k ∈ range 8, θ k ((Equiv.prodComm (Fin (chi J)) (Fin (chi J))) t).1 ((Equiv.prodComm (Fin (chi J)) (Fin (chi J))) t).2 = 2
    · rw [← sum_add_distrib]
      --> ⊢ ∑ x ∈ range 8, (θ x t.1 t.2 + θ x … …) = 2
      exact (rsum_eq fun _ _ => by simp [θ]; ring).trans ((sum_range_sub (fun k => 2 * lt1 t.1 (j k) * lt1 t.2 (j k)) 8).trans (by simp [j, j0, j8, lt1]))
    --> s : ∀ {T : Type} [inst : Fintype T] (m : T ≃ T) (c f : T → ℝ), …  ⊢ (long)
    simp only [sum_mul, g]; rw [sum_comm_cycle]; gcongr _ * ∑ k ∈ _, ∑ b, ∑ a, ?_ with k l b _ a
    --> k : ℕ;  l : k ∈ range 8;  b : Fin (chi J);  a✝¹ : b ∈ univ;  a : Fin (chi J);  a✝ : a ∈ univ
    --> ⊢ θ k b a * ((wgt J (2 * p) ↑b * wgt J (2 * p + 1) ↑a * SS J p b a + wgt J (2 * p) ↑((Equiv.prodComm (Fin (chi J)) (Fin (chi J))) (b, a)).1 * wgt J (2 * p + 1) ↑((Equiv.prodComm (Fin (chi J)) (Fin (chi J))) (b, a)).2 * SS J p ((Equiv.prodComm (Fin (chi J)) (Fin (chi J))) (b, a)).1 ((Equiv.prodComm (Fin (chi J)) (Fin (chi J))) (b, a)).2) / 2) ≤ θ k b a * (x 1 b * x 0 a) * SS J p b a
    simp only [Equiv.prodComm_apply, Prod.swap, SS_comm hJ p a, ← add_mul, mul_div_right_comm, ← mul_assoc (θ ..)]
    --> ⊢ θ k b a * ((… + wgt J (2 * p) ↑a * wgt J (2 * p + 1) ↑b) / 2) * SS J p b a ≤ θ k b a * x 1 b * x 0 a * SS J p b a
    refine mul_le_mul_of_nonneg_right ?_ (Ising.sn_pos ..)
    --> ⊢ … ≤ θ k b a * x 1 b * x 0 a
    rw [mem_range] at l
    --> l : k < 8
    obtain z | ⟨z, c, d, f⟩ : θ k b a = 0 ∨ 0 ≤ θ k b a ∧ a < j (k + 1) ∧ b < j (k + 1) ∧ j k ≤ b := by
      have : j k ≤ j _ := jm k l; simp only [θ, lt1]; clear * - this; /-> this : j k ≤ j (k + 1)  ⊢ ((if ↑b < j (k + 1) then 1 else 0) - if ↑b < j k then 1 else 0) * ((if ↑a < j (k + 1) then 1 else 0) + if ↑a < j k then 1 else 0) = 0 ∨ 0 ≤ ((if ↑b < j (k + 1) then 1 else 0) - if ↑b < j k then 1 else 0) * ((if ↑a < j (k + 1) then 1 else 0) + if ↑a < j k then 1 else 0) ∧ … -/ split_ifs <;> norm_num <;> om
    · simp [z]
    have ⟨_, _, u, _⟩ := ((w a).2.2.2 k l).resolve_left c.not_ge
    --> left✝¹ : mir J ↑a < jp (4 * J + p) (k + 1);  left✝ : 0 < jq (4 * J + p) (k + 2)
    --> u : wgt J (2 * p + 1) ↑a ≤ jq (4 * J + p) (k + 2) * wv (4 * p + 4) (fsl J + ↑a) ^ 2
    --> right✝ : ↑a < jp (4 * J + p) k ∨ wgt J (2 * p + 1) ↑a + jq (4 * J + p) (k + 2) * wgt J (2 * p) ↑a ≤ 2 * wv (4 * p + 6) (fsl J + ↑a) ^ 2
    have v := (((w b).2.2.2 k l).resolve_left d.not_ge).2.2.2.resolve_left f.not_gt
    --> v : wgt J (2 * p + 1) ↑b + jq (4 * J + p) (k + 2) * wgt J (2 * p) ↑b ≤ 2 * wv (4 * p + 6) (fsl J + ↑b) ^ 2
    have this (f) : 0 ≤ wgt J f b := by
      have ⟨_, _, _, _, _, _, _⟩ := okE (st_ok hJ b.2); have := (F.1.2.2.2.2.1 J hJ).2.2.1.1
      --> left✝⁵ : ↑b < chi J;  left✝⁴ : mir J ↑b < chi J;  left✝³ : mir J (mir J ↑b) = ↑b
      --> left✝² : 0 < Numerics.get ((9 + 4 * J) * 131072 + ↑b) ↑b;  left✝¹ : 0 < D1 J ↑b;  left✝ : 0 < D2 J ↑b
      --> right✝ : (↑b = 0 ∨ sq0 J ↑b * max (sq0 J ↑b) (sq0 J 0) ≤ gam J 0 ^ 2 ∧ dg J (↑b) 0 + ∑ i ∈ range (ln (drw J ↑b)), max (dg J (↑b) (dtg J (↑b) i) - dc J 1 (dtg J (↑b) i)) 0 ≤ dc J 1 0) ∧ ∀ p < 4, okw J p (↑b) (wgt J (2 * p) ↑b) (wgt J (2 * p + 1) ↑b) (wv (4 * p + 4) (fsl J + ↑b) ^ 2) (wv (4 * p + 6) (fsl J + ↑b) ^ 2) = 1
      --> this : 0 < par (6 + J)
      unfold wgt nn; /-> ⊢ 0 ≤ if f < 2 then max (1 / D1 J ↑b + par (6 + J) / D2 J ↑b) (nb (4 * J) / par (6 + J) / D2 J ↑b) else if f = 3 ∨ 5 < f then 1 / D1 J ↑b + par (6 + J) / D2 J ↑b else 1 / D1 J ↑b -/ positivity
    rw [mul_assoc _ (x 1 b)]; refine mul_le_mul_of_nonneg_left ?_ z
    --> ⊢ (wgt J (2 * p) ↑b * wgt J (2 * p + 1) ↑a + wgt J (2 * p) ↑a * wgt J (2 * p + 1) ↑b) / 2 ≤ x 1 b * x 0 a
    linarith only [mul_le_mul_of_nonneg_left u (this (2 * p)), mul_le_mul_of_nonneg_left (w a).1 (this (2 * p + 1)), mul_le_mul_of_nonneg_left v (sq_nonneg (wv (4 * p + 4) (fsl J + a)))]
  --> s : ∀ {T : Type} [inst : Fintype T] (m : T ≃ T) (c f : T → ℝ), …
  --> ⊢ 2 ^ 288 * xi2 ^ 34 * ∑ k ∈ range 8, ∑ b, g k b ≤ …
  rw [mul_sum]; refine rsum_le fun k l => ?_
  --> k : ℕ;  l : k < 8  ⊢ 2 ^ 288 * xi2 ^ 34 * ∑ b, g k b ≤ …
  have m (a) : (mr hJ a).1 = mir J a ∧ mir J (mir J a) = a := ⟨rfl, (mir_ok hJ a.2).2⟩
  have gm (b) : g k (mr hJ b) = g k b := by
    have this (k) (l : k ≤ 8) (a : Fin (chi J)) : lt1 (mir J a) (j k) = lt1 a (j k) := by
      obtain _ | k := k; /-> l : 0 ≤ 8  ⊢ lt1 (mir J ↑a) (j 0) = lt1 (↑a) (j 0) -/ simp [lt1, j, j0]
      --> l : k + 1 ≤ 8  ⊢ lt1 (mir J ↑a) (j (k + 1)) = lt1 (↑a) (j (k + 1))
      have u := (w a).2.2.2 k l; have v := (w (mr hJ a)).2.2.2 k l
      --> u : jp (4 * J + p) (k + 1) ≤ ↑a ∨ mir J ↑a < jp (4 * J + p) (k + 1) ∧ 0 < jq (4 * J + p) (k + 2) ∧ wgt J (2 * p + 1) ↑a ≤ jq (4 * J + p) (k + 2) * wv (4 * p + 4) (fsl J + ↑a) ^ 2 ∧ (↑a < jp (4 * J + p) k ∨ wgt J (2 * p + 1) ↑a + jq (4 * J + p) (k + 2) * wgt J (2 * p) ↑a ≤ 2 * wv (4 * p + 6) (fsl J + ↑a) ^ 2)
      --> v : jp (4 * J + p) (k + 1) ≤ ↑((mr hJ) a) ∨ mir J ↑((mr hJ) a) < jp (4 * J + p) (k + 1) ∧ 0 < jq (4 * J + p) (k + 2) ∧ wgt J (2 * p + 1) ↑((mr hJ) a) ≤ jq (4 * J + p) (k + 2) * wv (4 * p + 4) (fsl J + ↑((mr hJ) a)) ^ 2 ∧ (↑((mr hJ) a) < jp (4 * J + p) k ∨ wgt J (2 * p + 1) ↑((mr hJ) a) + jq (4 * J + p) (k + 2) * wgt J (2 * p) ↑((mr hJ) a) ≤ 2 * wv (4 * p + 6) (fsl J + ↑((mr hJ) a)) ^ 2)
      simp only [m] at v; /-> v : jp (4 * J + p) (k + 1) ≤ mir J ↑a ∨ ↑a < jp (4 * J + p) (k + 1) ∧ 0 < jq (4 * J + p) (k + 2) ∧ wgt J (2 * p + 1) (mir J ↑a) ≤ jq (4 * J + p) (k + 2) * wv (4 * p + 4) (fsl J + mir J ↑a) ^ 2 ∧ (mir J ↑a < jp (4 * J + p) k ∨ wgt J (2 * p + 1) (mir J ↑a) + jq (4 * J + p) (k + 2) * wgt J (2 * p) (mir J ↑a) ≤ 2 * wv (4 * p + 6) (fsl J + mir J ↑a) ^ 2) -/ exact if_congr (by unfold j; clear * - u v; om) rfl rfl
    refine (Fintype.sum_equiv (mr hJ) _ _ fun a => ?_).symm
    --> a : Fin (chi J)
    --> ⊢ θ k b a * (x 1 b * x 0 a) * SS J p b a = θ k ((mr hJ) b) ((mr hJ) a) * (x 1 ((mr hJ) b) * x 0 ((mr hJ) a)) * SS J p ((mr hJ) b) ((mr hJ) a)
    simp only [θ, m, this _ l, this _ l.le, SS_mr, xv, (w _).2.2.1 _ two_pos, (w _).2.2.1 _ one_lt_two]
  rw [s (mr hJ) (fun b => 1 + lt1 b (mir J b) - lt1 (mir J b) b) _ (by intro; simp only [m]; ring) (mr hJ).3,
    ← inter_eq_right.2 (show Ico _ _ ⊆ range (chi J) from fun b => by have := mono_on jm _ _ l; simp; om), ← sum_ite_mem, sum_range, mul_sum]
  --> ⊢ ∑ i, 2 ^ 288 * xi2 ^ 34 * ((1 + lt1 (↑i) (mir J ↑i) - lt1 (mir J ↑i) ↑i) * ((g k i + g k ((mr hJ) i)) / 2)) ≤ ∑ i, if ↑i ∈ … then cval … (8 * (4 * J + p) + k) ↑i else 0
  gcongr with b
  --> b : Fin (chi J);  a✝ : b ∈ univ
  --> ⊢ 2 ^ 288 * xi2 ^ 34 * ((1 + lt1 (↑b) (mir J ↑b) - lt1 (mir J ↑b) ↑b) * ((g k b + g k ((mr hJ) b)) / 2)) ≤ if ↑b ∈ … then cval … (8 * (4 * J + p) + k) ↑b else 0
  have d : (8 * (4 * J + p) + k) / 32 = J ∧ (8 * (4 * J + p) + k) / 8 = 4 * J + p ∧ (8 * (4 * J + p) + k) % 8 = k ∧ (4 * J + p) % 4 = p := by om
  replace jm : j k ≤ j _ := jm k l
  --> jm : j k ≤ j (k + 1)
  rw [gm, add_self_div_two]
  --> ⊢ 2 ^ 288 * xi2 ^ 34 * (… * g k b) ≤ …
  simp only [g, θ, show lt1 b (j (k + 1)) - lt1 b (j k) = if b.1 ∈ Ico (j k) (j (k + 1)) then 1 else 0 by clear * - jm; grind [lt1], cval, d]
  --> ⊢ 2 ^ 288 * xi2 ^ 34 * (… * ∑ x_1, (if ↑b ∈ Ico (j k) (j (k + 1)) then 1 else 0) * (lt1 (↑x_1) (j (k + 1)) + lt1 (↑x_1) (j k)) * (x 1 b * x 0 x_1) * SS J p b x_1) ≤ if … then if mir J ↑b < ↑b then 0 else ∑ x, Ising.sn p (of fun A B => cent (8 * (4 * J + p) + k) (↑b) (ky x A B)) else 0
  split_ifs with _ n; simp [lt1, n, n.not_gt]; swap; /-> _ : ↑b ∉ Ico (j k) (j (k + 1))  ⊢ 2 ^ 288 * xi2 ^ 34 * (… * ∑ x_1, 0 * … * (x 1 b * x 0 x_1) * SS J p b x_1) ≤ 0 -/ simp
  --> _ : ↑b ∈ Ico (j k) (j (k + 1));  n : ¬mir J ↑b < ↑b
  --> ⊢ 2 ^ 288 * xi2 ^ 34 * (… * ∑ x_1, 1 * … * (x 1 b * x 0 x_1) * SS J p b x_1) ≤ …
  simp only [cent, mul_sum, pipe_eq hJ h]; gcongr ∑ a, ?_ with a
  --> a : Fin (chi J);  a✝ : a ∈ univ
  --> ⊢ 2 ^ 288 * xi2 ^ 34 * (… * (1 * (lt1 (↑a) (j (k + 1)) + lt1 (↑a) (j k)) * (x 1 b * x 0 a) * SS J p b a)) ≤ Ising.sn p (of fun A B => tw2 (↑(colw (8 * (4 * J + p) + k) ↑b) + 11264) * (tw2 (-xp (8 * (4 * J + p) + k) 0 0 (ky a A B)) * pipe ((8 * (4 * J + p) + k) / 8) (fun y => if ky a A B = y then 1 else 0) ↑b))
  have c : tw2 (colw (8 * (4 * J + p) + k) b + 11264) ^ 2 = (1 + lt1 b (mir J b) - lt1 (mir J b) b) * x 1 b * (2 ^ 288 * 2 ^ 64) := by
    rw [show 1 + lt1 _ _ - _ = 2 ^ if b < mir J b then 1 else 0 by simp only [lt1, n, if_false]; /-> ⊢ (1 + if ↑b < mir J ↑b then 1 else 0) - 0 = 2 ^ if ↑b < mir J ↑b then 1 else 0 -/ split_ifs <;> norm_num]
    --> ⊢ … = (2 ^ if ↑b < mir J ↑b then 1 else 0) * x 1 b * (2 ^ 288 * 2 ^ 64)
    simp only [colw, d, xv, two_tw, tw2_pow, tw2_mul]; /-> ⊢ tw2 (↑2 * (↑(sd (3 + p * 2) (fsl J + ↑b) + if ↑b < mir J ↑b then 32 else 0) + 11264)) = tw2 (↑(if ↑b < mir J ↑b then 1 else 0) * 64 + ↑2 * ↑(sd (2 + 2 * p + 1) (fsl J + ↑b)) + (↑288 * 64 + ↑64 * 64)) -/ split_ifs <;> push_cast <;> ring_nf
  generalize 8 * (4 * J + p) + k = i at *
  --> i : ℕ;  d : i / 32 = J ∧ i / 8 = 4 * J + p ∧ i % 8 = k ∧ (4 * J + p) % 4 = p
  --> c : tw2 (↑(colw i ↑b) + 11264) ^ 2 = (1 + lt1 (↑b) (mir J ↑b) - lt1 (mir J ↑b) ↑b) * x 1 b * (2 ^ 288 * 2 ^ 64)
  --> ⊢ … ≤ Ising.sn p (of fun A B => tw2 (↑(colw i ↑b) + 11264) * (tw2 (-xp i 0 0 (ky a A B)) * pipe (i / 8) … ↑b))
  have u (n A) (h : FW ≤ n) : xi2 ^ 17 ≤ (tw2 (-Job.wf ⟨i, id⟩ (n / FW * FW + num A)) * ξ ^ pc (num A)) ^ 2 := by
    have := num_lt A
    --> this : num A < 65536
    rw [Job.wf, if_pos (by om), Nat.mul_add_mod_of_lt (by om), mul_pow, pow_right_comm, ← xi_bd.2, ← pow_sub_mul_pow _ ((pc_le (num A)).trans (by simp))]
    --> ⊢ xi2 ^ (17 - pc (num A)) * xi2 ^ pc (num A) ≤ tw2 (-↑((17 - pc (num A)) * 532 / 5)) ^ 2 * xi2 ^ pc (num A)
    gcongr ?_ * _; grw [xi_le, tw2_pow, tw2_pow, Nat.cast_div_le]; /-> ⊢ tw2 (↑(17 - pc (num A)) * -212.8) ≤ tw2 (↑2 * -(↑((17 - pc (num A)) * 532) / ↑5)) -/ exact tw2_le (by push_cast; /-> ⊢ ↑(17 - pc (num A)) * -212.8 ≤ 2 * -(↑(17 - pc (num A)) * 532 / 5) -/ linarith only)
  have v : (lt1 a (j (k + 1)) + lt1 a (j k)) * x 0 a ≤ 2 ^ 64 * tw2 (-Job.wf ⟨i, id⟩ a) ^ 2 := by
    rw [Job.wf, if_neg (by have := chi_bd hJ; /-> this : 0 < chi J ∧ chi J ≤ 65536  ⊢ ¬131072 ≤ ↑a -/ om)]
    --> ⊢ … ≤ 2 ^ 64 * tw2 (-↑(if { j := i, rnd := id }.hi ≤ ↑a then 8192 else (if { j := i, rnd := id }.lo ≤ ↑a then 2048 else 2016) - sd (2 + { j := i, rnd := id }.j / 8 % 4 * 2) (fsl { j := i, rnd := id }.J + ↑a))) ^ 2
    have := (w a).2.1
    --> this : sd (2 + 2 * p) (fsl J + ↑a) ≤ 2016
    simp only [Job.hi, Job.lo, Job.J, d, lt1, ← not_le, j, ite_not, mul_comm p] at jm ⊢; split_ifs; simp; positivity; /-> jm : jp (4 * J + p) k ≤ jp (4 * J + p) (k + 1);  h✝¹ : jp (4 * J + p) (k + 1) ≤ ↑a;  h✝ : ¬jp (4 * J + p) k ≤ ↑a  ⊢ (0 + 1) * x 0 a ≤ 2 ^ 64 * tw2 (-↑8192) ^ 2 -/ om
    --> jm : jp (4 * J + p) k ≤ jp (4 * J + p) (k + 1);  h✝¹ : ¬jp (4 * J + p) (k + 1) ≤ ↑a
    --> h✝ : jp (4 * J + p) k ≤ ↑a
    --> ⊢ (1 + 0) * x 0 a ≤ 2 ^ 64 * tw2 (-↑(2048 - sd (2 + 2 * p) (fsl J + ↑a))) ^ 2
    all_goals
      first | rw [show (1 + 1 : ℝ) = 2 ^ 1 by norm_num] | rw [add_zero, ← pow_zero 2]
      rw [Nat.cast_sub (by om)]; simp only [xv, add_zero, two_tw, tw2_pow, tw2_mul]; exact tw2_le (by push_cast; linarith only)
  refine le_trans ?_ ((Ising.sn_three p (u _ · le_rfl) (u 262144 · (by simp)) (by positivity) (tw2 (colw i b + 11264) * tw2 (-Job.wf ⟨i, id⟩ a)) (of fun A B => tt J p A B b a)).trans_eq (congrArg _ ?_)); swap
  --> ⊢ (of fun a_1 b_1 => tw2 (↑(colw i ↑b) + 11264) * tw2 (-↑({ j := i, rnd := id }.wf ↑a)) * (tw2 (-↑({ j := i, rnd := id }.wf (262144 / 131072 * 131072 + num b_1))) * ξ ^ pc (num b_1)) * (tw2 (-↑({ j := i, rnd := id }.wf (131072 / 131072 * 131072 + num a_1))) * ξ ^ pc (num a_1) * of (fun A B => tt J p A B b a) a_1 b_1)) = of …
  · ext; simp only [of_apply, d, pipe_eq hJ h, xp_zero _ two_pos, ex, sum_range_succ, sum_range_zero, ky_eq hJ, if_true, Nat.reduceMul, Nat.reduceDiv, zero_add, add_zero, Nat.cast_add, neg_add, ← tw2_mul (-_), ← tw2_mul (-_ + _)]; ring
  --> ⊢ … ≤ (tw2 (↑(colw i ↑b) + 11264) * tw2 (-↑({ j := i, rnd := id }.wf ↑a))) ^ 2 * xi2 ^ 17 * (xi2 ^ 17 * Ising.sn p (of fun A B => tt J p A B b a))
  have := mul_le_mul_of_nonneg_left v (mul_nonneg (sq_nonneg (tw2 (colw i b + 11264) * xi2 ^ 17)) (show 0 ≤ SS J p b a from Ising.sn_pos ..))
  --> this : (tw2 (↑(colw i ↑b) + 11264) * xi2 ^ 17) ^ 2 * SS J p b a * ((lt1 (↑a) (j (k + 1)) + lt1 (↑a) (j k)) * x 0 a) ≤ (tw2 (↑(colw i ↑b) + 11264) * xi2 ^ 17) ^ 2 * SS J p b a * (2 ^ 64 * tw2 (-↑({ j := i, rnd := id }.wf ↑a)) ^ 2)
  rw [← SS]; simp only [mul_pow, c] at this ⊢
  --> this : (1 + lt1 (↑b) (mir J ↑b) - lt1 (mir J ↑b) ↑b) * x 1 b * (2 ^ 288 * 2 ^ 64) * (xi2 ^ 17) ^ 2 * SS J p b a * … ≤ (1 + lt1 (↑b) (mir J ↑b) - lt1 (mir J ↑b) ↑b) * x 1 b * (2 ^ 288 * 2 ^ 64) * (xi2 ^ 17) ^ 2 * SS J p b a * …
  --> ⊢ … ≤ (1 + lt1 (↑b) (mir J ↑b) - lt1 (mir J ↑b) ↑b) * x 1 b * (2 ^ 288 * 2 ^ 64) * … ^ 2 * xi2 ^ 17 * (xi2 ^ 17 * SS J p b a)
  generalize (2 : ℝ) ^ 288 = z at this ⊢; /-> z : ℝ;  this : … * (z * 2 ^ 64) * (xi2 ^ 17) ^ 2 * SS J p b a * … ≤ … * (z * 2 ^ 64) * (xi2 ^ 17) ^ 2 * SS J p b a * …  ⊢ z * xi2 ^ 34 * … ≤ … * (z * 2 ^ 64) * … * xi2 ^ 17 * (xi2 ^ 17 * SS J p b a) -/ linarith only [this]

end G
end
end

section -- A.Prod

noncomputable section
set_option maxHeartbeats 400000
namespace G
open Finset Numerics

def SegB (T : ℕ → ℕ) (w : ℕ → ℝ) (s : ℕ) := s / FW < 2 ^ 28 ∧ ∀ i < s % FW, ∑ j ∈ range (i + 1), w (s / FW + j) ≤ 2 ^ 48 * fval (T (s / FW + (i + 1)))
namespace Cut
variable (S : Cut) {w : ℕ → ℝ} (n : S.n ≤ 2 ^ 27) (h : ∀ q < S.n, SegB S.T w (S.sg q))
lemma hs_eq (q) : ∃ k, S.sg q % FW = k + S.hn q ∧ S.hs q / FW % FW - S.hs q % FW = k ∧ (0 < k + S.hn q → S.hs q / 17179869184 = S.sg q / FW) := by
  obtain ⟨h, b, a⟩ : ∃ h, S.hs q = (if S.sg q % FW = 0 then 0 else S.sg q * FW + h) ∧ h ≤ S.sg q % FW := ⟨_, hs_def .., S.hd.le ..⟩
  split_ifs at b with z; /-> z : S.sg q % 131072 = 0;  b : S.hs q = 0 -/ simp [hn, b, z]
  --> z : ¬S.sg q % 131072 = 0;  b : S.hs q = S.sg q * 131072 + h
  rw [hn, ← Nat.div_div_eq_div_mul _ FW FW, show S.hs q / FW = S.sg q by om, show S.hs q % FW = h by om]; /-> ⊢ ∃ k, S.sg q % 131072 = k + h ∧ S.sg q % 131072 - h = k ∧ (0 < k + h → S.sg q / 131072 = S.sg q / 131072) -/ simp [a]
include n h
lemma sl_eq {t} (l : t < S.he.tot) : let q := S.he.own t; let i := S.sg q % FW - S.hn q + (t - S.he.cum.t q)
    S.sl t / IX = q ∧ S.sl t % IX = S.sg q / FW + i ∧ q < S.n ∧ i < S.sg q % FW := by
  have ⟨a, b⟩ := S.he.pos n l
  --> a : S.he.own t < S.he.n;  b : t - S.he.cum.t (S.he.own t) < S.he.c (S.he.own t)
  have ⟨k, c, d, e⟩ := S.hs_eq (S.he.own t)
  --> k : ℕ;  c : S.sg (S.he.own t) % 131072 = k + S.hn (S.he.own t)
  --> d : S.hs (S.he.own t) / 131072 % 131072 - S.hs (S.he.own t) % 131072 = k
  --> e : 0 < k + S.hn (S.he.own t) → S.hs (S.he.own t) / 17179869184 = S.sg (S.he.own t) / 131072
  have := (h _ a).1
  --> this : S.sg (S.he.own t) / 131072 < 2 ^ 28
  rw [he_c] at b; simp only [sl, d, e (by om), c, Nat.add_sub_cancel, add_assoc, ← and_assoc]
  --> b : t - S.he.cum.t (S.he.own t) < S.hn (S.he.own t)
  --> ⊢ (((S.he.own t * 1073741824 + (S.sg (S.he.own t) / 131072 + (k + (t - S.he.cum.t (S.he.own t))))) / 1073741824 = S.he.own t ∧ (S.he.own t * 1073741824 + (S.sg (S.he.own t) / 131072 + (k + (t - S.he.cum.t (S.he.own t))))) % 1073741824 = S.sg (S.he.own t) / 131072 + (k + (t - S.he.cum.t (S.he.own t)))) ∧ S.he.own t < S.n) ∧ k + (t - S.he.cum.t (S.he.own t)) < k + S.hn (S.he.own t)
  exact ⟨⟨Step.slot (by om) _, a⟩, by om⟩
lemma spec (f : ℕ → ℕ → ℝ) {c} (c0 : 0 ≤ c) (b : ∀ q < S.n, ∀ i < S.sg q % FW, f q (S.sg q / FW + i) ≤ c * 2 ^ S.e * fval (S.mu q) / 2 ^ 48 * w (S.sg q / FW + i)) :
    ∑ q ∈ range S.n, ∑ i ∈ range (S.sg q % FW), f q (S.sg q / FW + i) ≤ ∑ t ∈ range S.he.tot, f (S.sl t / IX) (S.sl t % IX) + c * S.err := by
  rw [(rsum_eq fun t l => by rw [(S.sl_eq n h l).1, (S.sl_eq n h l).2.1] : ∑ t ∈ _, f (S.sl t / IX) (S.sl t % IX) = _).trans
    (S.he.sum n fun q i => f q (S.sg q / FW + (S.sg q % FW - S.hn q + i))), err, Nat.cast_sum, mul_sum, he_n, ← sum_add_distrib]
  --> ⊢ … ≤ ∑ x ∈ range S.n, (∑ j ∈ range (S.he.c x), f x (S.sg x / 131072 + (S.sg x % 131072 - S.hn x + j)) + c * ↑(S.er x))
  refine rsum_le fun q l => ?_
  --> q : ℕ;  l : q < S.n
  --> ⊢ … ≤ ∑ j ∈ range (S.he.c q), f q (S.sg q / 131072 + (S.sg q % 131072 - S.hn q + j)) + c * ↑(S.er q)
  have ⟨k, a, d, e⟩ := S.hs_eq q
  --> k : ℕ;  a : S.sg q % 131072 = k + S.hn q;  d : S.hs q / 131072 % 131072 - S.hs q % 131072 = k
  --> e : 0 < k + S.hn q → S.hs q / 17179869184 = S.sg q / 131072
  rw [a, sum_range_add, add_comm, Nat.add_sub_cancel, he_c]; gcongr _ + ?_; simp only [er, d]
  --> ⊢ ∑ x ∈ range k, f q (S.sg q / 131072 + x) ≤ c * ↑(if k = 0 then 0 else fix (fmul (S.mu q) (S.T (S.hs q / 17179869184 + k))) S.e)
  obtain _ | k := k; /-> a : S.sg q % 131072 = 0 + S.hn q;  d : S.hs q / 131072 % 131072 - S.hs q % 131072 = 0;  e : 0 < 0 + S.hn q → S.hs q / 17179869184 = S.sg q / 131072  ⊢ ∑ x ∈ range 0, f q (S.sg q / 131072 + x) ≤ c * ↑(if 0 = 0 then 0 else fix (fmul (S.mu q) (S.T (S.hs q / 17179869184 + 0))) S.e) -/ simp
  --> a : S.sg q % 131072 = k + 1 + S.hn q;  d : S.hs q / 131072 % 131072 - S.hs q % 131072 = k + 1
  --> e : 0 < k + 1 + S.hn q → S.hs q / 17179869184 = S.sg q / 131072
  --> ⊢ ∑ x ∈ range (k + 1), f q (S.sg q / 131072 + x) ≤ c * ↑(if k + 1 = 0 then 0 else fix (fmul (S.mu q) (S.T (S.hs q / 17179869184 + (k + 1)))) S.e)
  grw [if_neg k.succ_ne_zero, ← fix_le, ← (fmul_up ..).le, e (by om), rsum_le fun i _ => b q l i (by om), ← mul_sum, (h q l).2 k (by om)]; /-> ⊢ c * 2 ^ S.e * fval (S.mu q) / 2 ^ 48 * (2 ^ 48 * fval (S.T (S.sg q / 131072 + (k + 1)))) ≤ c * (fval (S.mu q) * fval (S.T (S.sg q / 131072 + (k + 1))) * 2 ^ S.e) -/ linarith only
end Cut

variable {N : ℕ}
def mm (N : ℕ) (X Y : ℕ → ℕ → ℝ) (i j : ℕ) := ∑ k ∈ range N, X i k * Y k j
def tr2 (N : ℕ) (X : ℕ → ℕ → ℝ) := ∑ i ∈ range N, mm N X X i i
def sm (n : ℕ) (a b : ℕ → ℕ) (v : ℕ → ℝ) (i j : ℕ) := ∑ t ∈ range n, if a t = i ∧ b t = j then v t else 0
lemma sm_sum {n a b} (h : ∀ t < n, a t < N ∧ b t < N) (v) (g : ℕ → ℕ → ℝ) :
    ∑ i ∈ range N, ∑ j ∈ range N, sm n a b v i j * g i j = ∑ t ∈ range n, v t * g (a t) (b t) := by
  simp only [sm, sum_mul]; rw [sum_comm_cycle]; /-> ⊢ ∑ z ∈ range n, ∑ x ∈ range N, ∑ y ∈ range N, (if a z = x ∧ b z = y then v z else 0) * g x y = ∑ t ∈ range n, v t * g (a t) (b t) -/ exact rsum_eq fun t l => by simp [ite_and, h t l]
def tri (i j : ℕ) : ℝ := if j ≤ i then if i = j then 1 else 2 else 0
lemma tr2_eq (X) : tr2 N X = ∑ i ∈ range N, ∑ j ∈ range N, X i j * X j i * tri i j := by
  have e (i j) : X i j * X j i = (X i j * X j i * tri i j + X j i * X i j * tri j i) / 2 := by unfold tri; /-> ⊢ X i j * X j i = ((X i j * X j i * if j ≤ i then if i = j then 1 else 2 else 0) + X j i * X i j * if i ≤ j then if j = i then 1 else 2 else 0) / 2 -/ grind
  refine (rsum_eq fun i _ => rsum_eq fun j _ => e i j).trans ?_
  --> ⊢ ∑ i ∈ range N, ∑ i_1 ∈ range N, (X i i_1 * X i_1 i * tri i i_1 + X i_1 i * X i i_1 * tri i_1 i) / 2 = …
  simp only [← sum_div, sum_add_distrib]; nth_rw 2 [sum_comm]; /-> ⊢ (∑ x ∈ range N, ∑ x_1 ∈ range N, X x x_1 * X x_1 x * tri x x_1 + ∑ y ∈ range N, ∑ x ∈ range N, X y x * X x y * tri y x) / 2 = … -/ simp

namespace Prod
variable (S : Prod)
def A (t : ℕ) := S.sa (S.sl t / IX)
def B (t : ℕ) := S.tb (S.sl t % IX)
def V (t : ℕ) := S.vr (S.ai (S.sl t / IX)) * S.vr (S.bi (S.sl t % IX))
lemma spec (h : S.n ≤ 2 ^ 27 ∧ S.fl.tot < 2 ^ 24 ∧ S.sym ≤ 1 ∧ N ≤ NX) (b : ∀ t < S.n, S.A t < N ∧ S.B t < N) (m : ∀ s t, s < t → t < S.n → S.A s ≤ S.A t) :
    let Y := sm S.n S.A S.B S.V; S.out = ∑ i ∈ range N, ∑ j ∈ range N, Y i j * (if S.sym = 0 then Y j i else Y i j) * tri i j := by
  obtain ⟨n, l, s, hN⟩ := h; intro Y
  --> n : S.n ≤ 2 ^ 27;  l : S.fl.tot < 2 ^ 24;  s : S.sym ≤ 1;  hN : N ≤ 65536;  Y : ℕ → ℕ → ℝ
  --> ⊢ S.out = ∑ i ∈ range N, ∑ j ∈ range N, (Y i j * if S.sym = 0 then Y j i else Y i j) * tri i j
  have kp (t) : S.fl.c t = if S.sym = 0 ∨ S.B t ≤ S.A t then 1 else 0 := by simp only [fl_c, kp, ← A.eq_1, ← B.eq_1]; generalize S.A t = a, S.B t = b; /-> a b : ℕ  ⊢ (if S.sym = 0 then 1 else 1 - (b - a)) = if S.sym = 0 ∨ b ≤ a then 1 else 0 -/ om
  have k (t) (l : t < S.fl.tot) : let a := S.A (S.fl.own t); let b := S.B (S.fl.own t); S.tk t / FW = max a b ∧ S.tk t % FW = min a b ∧ S.tk t < FW * N ∧
      (S.ts t % 2 = 1 ↔ b ≤ a) ∧ (2 ≤ S.ts t % 4 ↔ a ≤ b) ∧ (S.ts t % 4 = 3 ↔ max a b = min a b) ∧ (S.sym = 0 ∨ max a b = a) := by
    have ⟨x, y⟩ := S.fl.pos n l; have b := b _ x; have e := ts_def S t
    --> x : S.fl.own t < S.fl.n;  y : t - S.fl.cum.t (S.fl.own t) < S.fl.c (S.fl.own t)
    --> b : S.A (S.fl.own t) < N ∧ S.B (S.fl.own t) < N
    --> e : S.ts t = have s := S.sl (S.fl.own t); have a := S.sa (s / 1073741824); have b := S.tb (s % 1073741824); (max a b * 131072 + min a b) * 4 + (1 - (b - a)) + 2 * (1 - (a - b))
    simp only [← A.eq_1, ← B.eq_1, kp, tk] at e y ⊢; generalize S.A _ = u, S.B _ = v at *; clear * - e y b hN; /-> u v : ℕ;  b : u < N ∧ v < N;  e : S.ts t = (max u v * 131072 + min u v) * 4 + (1 - (v - u)) + 2 * (1 - (u - v));  y : t - S.fl.cum.t (S.fl.own t) < if S.sym = 0 ∨ v ≤ u then 1 else 0  ⊢ S.ts t / 4 / 131072 = max u v ∧ S.ts t / 4 % 131072 = min u v ∧ S.ts t / 4 < 131072 * N ∧ (S.ts t % 2 = 1 ↔ v ≤ u) ∧ (2 ≤ S.ts t % 4 ↔ u ≤ v) ∧ (S.ts t % 4 = 3 ↔ max u v = min u v) ∧ (S.sym = 0 ∨ max u v = u) -/ and_intros <;> om
  have c : Cyc S.fl.tot S.tk S.ch.ptr := S.ch.spec (S.sym * ·.div FW) l (by rw [ch_np, ps]) fun i (li : i < S.fl.tot) => by
    --> i : ℕ;  li : i < S.fl.tot
    --> ⊢ Pr S.ch.n (fun x => (fun i => S.sym * (S.ch.key i).div 131072) x = (fun i => S.sym * (S.ch.key i).div 131072) i) i (S.ch.p0 i)
    obtain ⟨κ, e⟩ : ∃ κ : ℕ → ℕ, ∀ t, S.sym * (S.tk t / FW) = κ t := ⟨_, fun _ => rfl⟩
    have o (i j) (a : i ≤ j) (l : j < S.fl.tot) : κ i ≤ κ j := by
      obtain rfl | a := a.eq_or_lt; /-> a : i ≤ i;  l : i < S.fl.tot  ⊢ κ i ≤ κ i -/ rfl
      --> a : i < j
      by_cases z : S.sym = 0; /-> z : S.sym = 0 -/ simp [← e, z]
      --> z : ¬S.sym = 0
      have k (t l) := (k t l).1.trans ((k t l).2.2.2.2.2.2.resolve_left z)
      --> k : ∀ t < S.fl.tot, S.tk t / 131072 = S.A (S.fl.own t)
      grw [← e, ← e, k _ l, k _ (a.trans l), m _ _ ((S.fl.mono n a l).2 (by rw [kp]; split_ifs <;> simp)) (S.fl.pos n l).1]
    change Pr S.fl.tot (fun j => S.sym * (S.tk j / FW) = S.sym * (S.tk i / FW)) i (S.p0 i)
    have := S.fi.spec (κ i) 0 i (n := S.fl.tot - i) (by om)
    --> this : have r := S.fi.out (κ i) 0 i (S.fl.tot - i); i ≤ r ∧ r ≤ i + (S.fl.tot - i - 1) ∧ (r = i ∨ S.fi.f (κ i) 0 r = 0) ∧ (i + (S.fl.tot - i) ≤ r + 1 ∨ S.fi.f (κ i) 0 (r + 1) ≠ 0)
    simp only [p0, fi_f, gt, e] at this ⊢; generalize S.fi.out _ _ _ _ = r at *; clear * - this o li
    --> r : ℕ
    --> this : i ≤ r ∧ r ≤ i + (S.fl.tot - i - 1) ∧ (r = i ∨ κ r - κ i = 0) ∧ (i + (S.fl.tot - i) ≤ r + 1 ∨ κ (r + 1) - κ i ≠ 0)
    --> ⊢ Pr S.fl.tot (fun j => κ j = κ i) i (if 0 < i ∧ κ (i - 1) = κ i then i - 1 else r)
    have := o i r
    --> this : i ≤ r → r < S.fl.tot → κ i ≤ κ r
    split_ifs <;> exact ⟨by om, by om, fun j _ _ => by have := o j (i - 1); have := o (i - 1) i; have := o (r + 1) j; om⟩
  have a1 := @c.acc _ _ _ S.a1.t S.f1 fun i => by rw [RAcc.t]; simp only [a1_ptr, a1_f]; /-> i : ℕ  ⊢ (if S.ch.ptr i < i then S.f1 i + S.a1.t (S.ch.ptr i) else S.f1 i) = (if S.ch.ptr i < i then S.a1.t (S.ch.ptr i) else 0) + S.f1 i -/ split_ifs <;> ring
  --> a1 : ∀ {i : ℕ}, i < S.fl.tot → i ≤ S.ch.ptr i → S.a1.t (S.ch.ptr i) = ∑ j ∈ range S.fl.tot, if S.tk j = S.tk i then S.f1 j else 0
  have a2 := @c.acc _ _ _ S.a2.t S.f2 fun i => by rw [RAcc.t]; simp only [a2_ptr, a2_f]; /-> i : ℕ  ⊢ (if S.ch.ptr i < i then S.f2 i + S.a2.t (S.ch.ptr i) else S.f2 i) = (if S.ch.ptr i < i then S.a2.t (S.ch.ptr i) else 0) + S.f2 i -/ split_ifs <;> ring
  --> a2 : ∀ {i : ℕ}, i < S.fl.tot → i ≤ S.ch.ptr i → S.a2.t (S.ch.ptr i) = ∑ j ∈ range S.fl.tot, if S.tk j = S.tk i then S.f2 j else 0
  have y (x) (e : x % FW ≤ x / FW) : Y (x / FW) (x % FW) = ∑ t ∈ range S.fl.tot, (if S.tk t = x then S.f1 t else 0) ∧
      (S.sym = 0 → Y (x % FW) (x / FW) = ∑ t ∈ range S.fl.tot, if S.tk t = x then S.f2 t else 0) := by
    have this (i j) (e : S.sym = 0 ∨ j ≤ i) : Y i j = _ := .symm <| (S.fl.sum' n fun t => if S.A t = i ∧ S.B t = j then S.V t else 0).trans <|
      rsum_eq fun t _ => by simp +contextual [kp, e, -fl_c]
    --> this : ∀ (i j : ℕ), S.sym = 0 ∨ j ≤ i → Y i j = ∑ k ∈ range S.fl.tot, if S.A (S.fl.own k) = i ∧ S.B (S.fl.own k) = j then S.V (S.fl.own k) else 0
    refine ⟨(this _ _ (.inr e)).trans ?_, fun z => (this _ _ (.inl z)).trans ?_⟩ <;> refine rsum_eq fun t l => ?_ <;> have k := k t l <;> dsimp only at k <;>
      simp only [f1, f2, tv, V, ← ite_and, Nat.ext_div_mod_iff FW _ x, k] <;> generalize S.A _ = a, S.B _ = b <;> exact if_congr (by clear * - e; om) rfl rfl
  rw [rsum_eq fun i _ => (eventually_constant_sum (n := FW) (fun j l => by
    --> i : ℕ;  x✝ : i < N;  j : ℕ;  l : j ≥ N  ⊢ (Y i j * if S.sym = 0 then Y j i else Y i j) * tri i j = 0
    rw [show Y i j = 0 from sum_eq_zero fun t m => if_neg (by have := b t (mem_range.1 m); om)]; simp) (by om)).symm, ← sum_grid, ← c.sum _ (k · · |>.2.2.1) fun x z => ?_,
    out, S.ld.sum' (by rw [ld_n]; om) fun t => S.sq (S.ch.ptr t)]
  --> ⊢ ∑ i ∈ range S.ld.n, ↑(S.ld.c i) * S.sq (S.ch.ptr i) = ∑ i ∈ range S.fl.tot, if i ≤ S.ch.ptr i then (Y (S.tk i / 131072) (S.tk i % 131072) * if S.sym = 0 then Y (S.tk i % 131072) (S.tk i / 131072) else Y (S.tk i / 131072) (S.tk i % 131072)) * tri (S.tk i / 131072) (S.tk i % 131072) else 0
  · refine rsum_eq fun t l => ?_
    --> t : ℕ;  l : t < S.ld.n
    --> ⊢ ↑(S.ld.c t) * S.sq (S.ch.ptr t) = if t ≤ S.ch.ptr t then (Y (S.tk t / 131072) (S.tk t % 131072) * if S.sym = 0 then Y (S.tk t % 131072) (S.tk t / 131072) else Y (S.tk t / 131072) (S.tk t % 131072)) * tri (S.tk t / 131072) (S.tk t % 131072) else 0
    rw [ld_c, il]; by_cases e : t ≤ S.ch.ptr t; swap; /-> e : ¬t ≤ S.ch.ptr t  ⊢ ↑(1 - (t - S.ch.ptr t)) * S.sq (S.ch.ptr t) = … -/ simp [e, show 1 - (t - S.ch.ptr t) = 0 by om]
    --> e : t ≤ S.ch.ptr t  ⊢ ↑(1 - (t - S.ch.ptr t)) * S.sq (S.ch.ptr t) = …
    have ⟨p0, p1, _⟩ := c t l
    --> p0 : S.ch.ptr t < S.fl.tot;  p1 : (fun x => S.tk x = S.tk t) (S.ch.ptr t)
    --> right✝ : ∀ j < S.fl.tot, (fun x => S.tk x = S.tk t) j → j ≤ S.ch.ptr t ∧ (j < t → S.ch.ptr t < t) ∨ S.ch.ptr t < t ∧ t ≤ j
    have ⟨p2, p3, _, _, _, p, _⟩ := k _ p0
    --> p2 : S.tk (S.ch.ptr t) / 131072 = max (S.A (S.fl.own (S.ch.ptr t))) (S.B (S.fl.own (S.ch.ptr t)))
    --> p3 : S.tk (S.ch.ptr t) % 131072 = min (S.A (S.fl.own (S.ch.ptr t))) (S.B (S.fl.own (S.ch.ptr t)))
    --> left✝² : S.tk (S.ch.ptr t) < 131072 * N
    --> left✝¹ : S.ts (S.ch.ptr t) % 2 = 1 ↔ S.B (S.fl.own (S.ch.ptr t)) ≤ S.A (S.fl.own (S.ch.ptr t))
    --> left✝ : 2 ≤ S.ts (S.ch.ptr t) % 4 ↔ S.A (S.fl.own (S.ch.ptr t)) ≤ S.B (S.fl.own (S.ch.ptr t))
    --> p : S.ts (S.ch.ptr t) % 4 = 3 ↔ max (S.A (S.fl.own (S.ch.ptr t))) (S.B (S.fl.own (S.ch.ptr t))) = min (S.A (S.fl.own (S.ch.ptr t))) (S.B (S.fl.own (S.ch.ptr t)))
    --> right✝ : S.sym = 0 ∨ max (S.A (S.fl.own (S.ch.ptr t))) (S.B (S.fl.own (S.ch.ptr t))) = S.A (S.fl.own (S.ch.ptr t))
    rw [← p2, ← p3, p1] at p
    --> p : S.ts (S.ch.ptr t) % 4 = 3 ↔ S.tk t / 131072 = S.tk t % 131072
    have k := k t l; dsimp only at k
    have y := y (S.tk t) (by simp [k])
    --> y : (Y (S.tk t / 131072) (S.tk t % 131072) = ∑ t_1 ∈ range S.fl.tot, if S.tk t_1 = S.tk t then S.f1 t_1 else 0) ∧ (S.sym = 0 → Y (S.tk t % 131072) (S.tk t / 131072) = ∑ t_1 ∈ range S.fl.tot, if S.tk t_1 = S.tk t then S.f2 t_1 else 0)
    rw [sq, a1 l e, a2 l e, ← y.1, ite_congr rfl (y.2 · |>.symm) fun _ => rfl]; /-> ⊢ ↑(1 - (t - S.ch.ptr t)) * (… * ↑(if S.ts (S.ch.ptr t) % 4 = 3 then 1 else 2)) = if t ≤ S.ch.ptr t then (Y (S.tk t / 131072) (S.tk t % 131072) * if S.sym = 0 then Y (S.tk t % 131072) (S.tk t / 131072) else Y (S.tk t / 131072) (S.tk t % 131072)) * … else 0 -/ simp [e, tri, k, p]
  --> x : ℕ;  z : ∀ i < S.fl.tot, S.tk i ≠ x
  --> ⊢ (Y (x / 131072) (x % 131072) * if S.sym = 0 then Y (x % 131072) (x / 131072) else Y (x / 131072) (x % 131072)) * tri (x / 131072) (x % 131072) = 0
  by_cases e : x % FW ≤ x / FW; swap; /-> e : ¬x % 131072 ≤ x / 131072 -/ simp [tri, e]
  --> e : x % 131072 ≤ x / 131072
  rw [(y x e).1, rsum_eq fun t l => if_neg (z t l)]; /-> ⊢ ((∑ i ∈ range S.fl.tot, 0) * if S.sym = 0 then Y (x % 131072) (x / 131072) else ∑ i ∈ range S.fl.tot, 0) * tri (x / 131072) (x % 131072) = 0 -/ simp

def Lists (N : ℕ) (v : ℕ → ℝ) (b : ℕ → ℕ) (Z : ℕ → ℝ) (s : ℕ) := (∀ i < s % FW, b (s / FW + i) < N) ∧
  ∀ F : ℝ → ℕ → ℝ, (∀ t, F 0 t = 0) → ∑ i ∈ range (s % FW), F (v (s / FW + i)) (b (s / FW + i)) = ∑ t ∈ range N, F (Z t) t
def Nrm (N : ℕ) (C : ℕ → ℕ → ℝ) (α : ℕ → ℝ) := (∀ a, 0 ≤ α a) ∧ ∀ a < N, ∑ k ∈ range N, C a k ^ 2 ≤ α a ^ 2 ∧ ∀ b < N, C b a = C a b
theorem cut (U : Cut) {C Z α β κ c e} (k : ℕ → ℕ) (u : S.n = U.he.tot ∧ S.sl = U.sl) (n : U.n ≤ 2 ^ 27) (h : S.n ≤ 2 ^ 27 ∧ S.fl.tot < 2 ^ 24 ∧ S.sym ≤ 1 ∧ N ≤ NX)
    (hC : Nrm N C α) (hZ : Nrm N Z β) (sy : S.sym = 0 ∨ Z = C ∧ β = α) (m : ∀ s t, s ≤ t → t < U.n → S.sa s ≤ S.sa t) (c0 : 0 ≤ c)
    (r : ∀ q < U.n, SegB U.T (fun p => |S.vr (S.bi p)| * α (S.tb p)) (U.sg q) ∧ Lists N (S.vr <| S.bi ·) S.tb (Z (k q)) (U.sg q) ∧ S.sa q < N ∧
      |κ| * (2 + 2 * S.sym) * |S.vr (S.ai q)| * β (S.sa q) ≤ c * 2 ^ U.e * fval (U.mu q) / 2 ^ 48)
    (l1 : ∀ f : ℕ → ℕ → ℝ, (∀ a b, 0 ≤ f a b) → ∑ q ∈ range U.n, |S.vr (S.ai q)| * f (S.sa q) (k q) ≤ ∑ a ∈ range N, ∑ b ∈ range N, |C a b| * f a b)
    (l2 : ∀ f : ℕ → ℕ → ℝ, (∀ a < N, ∀ k < N, |f a k| ≤ |κ| * (2 + 2 * S.sym) * β a * ∑ b ∈ range N, |Z k b| * α b) →
      ∑ a ∈ range N, ∑ b ∈ range N, C a b * f a b ≤ ∑ q ∈ range U.n, S.vr (S.ai q) * f (S.sa q) (k q) + e) :
    κ * tr2 N (mm N C Z) ≤ κ * S.out + c * U.err + e := by
  have sl := @U.sl_eq _ n (r · · |>.1)
  --> sl : ∀ {t : ℕ}, t < U.he.tot → have q := U.he.own t; have i := U.sg q % 131072 - U.hn q + (t - U.he.cum.t q); U.sl t / 1073741824 = q ∧ U.sl t % 1073741824 = U.sg q / 131072 + i ∧ q < U.n ∧ i < U.sg q % 131072
  have cu := U.spec n (r · · |>.1)
  --> cu : ∀ (f : ℕ → ℕ → ℝ) {c : ℝ}, 0 ≤ c → (∀ q < U.n, ∀ i < U.sg q % 131072, f q (U.sg q / 131072 + i) ≤ c * 2 ^ U.e * fval (U.mu q) / 2 ^ 48 * (|S.vr (S.bi (U.sg q / 131072 + i))| * α (S.tb (U.sg q / 131072 + i)))) → ∑ q ∈ range U.n, ∑ i ∈ range (U.sg q % 131072), f q (U.sg q / 131072 + i) ≤ ∑ t ∈ range U.he.tot, f (U.sl t / 1073741824) (U.sl t % 1073741824) + c * ↑U.err
  simp only [← u.1, ← u.2] at sl cu
  --> sl : ∀ {t : ℕ}, t < S.n → S.sl t / 1073741824 = U.he.own t ∧ S.sl t % 1073741824 = U.sg (U.he.own t) / 131072 + (U.sg (U.he.own t) % 131072 - U.hn (U.he.own t) + (t - U.he.cum.t (U.he.own t))) ∧ U.he.own t < U.n ∧ U.sg (U.he.own t) % 131072 - U.hn (U.he.own t) + (t - U.he.cum.t (U.he.own t)) < U.sg (U.he.own t) % 131072
  --> cu : ∀ (f : ℕ → ℕ → ℝ) {c : ℝ}, 0 ≤ c → … → … ≤ ∑ x ∈ range S.n, f (S.sl x / 1073741824) (S.sl x % 1073741824) + c * ↑U.err
  have b (t) (l : t < S.n) : S.A t < N ∧ S.B t < N := by
    have ⟨a, b, c, d⟩ := sl l
    --> c0 : 0 ≤ c✝;  r : ∀ q < U.n, … ∧ … ∧ S.sa q < N ∧ … ≤ c✝ * 2 ^ U.e * fval (U.mu q) / 2 ^ 48
    --> a : S.sl t / 1073741824 = U.he.own t
    --> b : S.sl t % 1073741824 = U.sg (U.he.own t) / 131072 + (U.sg (U.he.own t) % 131072 - U.hn (U.he.own t) + (t - U.he.cum.t (U.he.own t)))
    --> c : U.he.own t < U.n
    --> d : U.sg (U.he.own t) % 131072 - U.hn (U.he.own t) + (t - U.he.cum.t (U.he.own t)) < U.sg (U.he.own t) % 131072
    rw [A, B, a, b]; /-> ⊢ S.sa (U.he.own t) < N ∧ S.tb (U.sg (U.he.own t) / 131072 + (U.sg (U.he.own t) % 131072 - U.hn (U.he.own t) + (t - U.he.cum.t (U.he.own t)))) < N -/ exact ⟨(r _ c).2.2.1, (r _ c).2.1.1 _ d⟩
  have o := S.spec h b fun s t a l => by rw [A, A, (sl l).1, (sl (a.trans l)).1]; /-> s t : ℕ;  a : s < t;  l : t < S.n  ⊢ S.sa (U.he.own s) ≤ S.sa (U.he.own t) -/ exact m _ _ (U.he.mono n a (u.1 ▸ l)).1 (sl l).2.2.1
  --> o : have Y := sm S.n S.A S.B S.V; S.out = ∑ i ∈ range N, ∑ j ∈ range N, (Y i j * if S.sym = 0 then Y j i else Y i j) * tri i j
  extract_lets Y at o; set X := mm N C Z
  --> Y : ℕ → ℕ → ℝ
  --> o : S.out = ∑ i ∈ range N, ∑ j ∈ range N, (Y i j * if S.sym = 0 then Y j i else Y i j) * tri i j
  --> ⊢ κ * tr2 N X ≤ κ * S.out + c * ↑U.err + e
  have bd (i j) (a : i < N) (b : j < N) : |X i j + Y i j| ≤ 2 * (α i * β j) := by
    have cs : ∑ k ∈ range N, |C i k| * |Z k j| ≤ α i * β j := le_of_sq_le_sq (by
      --> ⊢ (∑ k ∈ range N, |C i k| * |Z k j|) ^ 2 ≤ (α i * β j) ^ 2
      grw [mul_pow, ← (hC.2 i a).1, ← (hZ.2 j b).1, sum_mul_sq_le_sq_mul_sq]; simp only [sq_abs]
      --> ⊢ (∑ x ∈ range N, C i x ^ 2) * ∑ x ∈ range N, Z x j ^ 2 ≤ (∑ k ∈ range N, C i k ^ 2) * ∑ k ∈ range N, Z j k ^ 2
      gcongr _ * ?_; exact rsum_le fun k l => by rw [(hZ.2 j b).2 k l]) (mul_nonneg (hC.1 _) (hZ.1 _))
    grw [← cs, abs_add_le, two_mul]; refine add_le_add ((abs_sum_le_sum_abs ..).trans (by simp)) ((abs_sum_le_sum_abs ..).trans ?_)
    --> ⊢ ∑ i_1 ∈ range S.n, |if S.A i_1 = i ∧ S.B i_1 = j then S.V i_1 else 0| ≤ ∑ k ∈ range N, |C i k| * |Z k j|
    have := cu (fun q p => -|if S.sa q = i ∧ S.tb p = j then S.vr (S.ai q) * S.vr (S.bi p) else 0|) le_rfl (by simp)
    --> this : ∑ q ∈ range U.n, ∑ i_1 ∈ range (U.sg q % 131072), -|if S.sa q = i ∧ S.tb (U.sg q / 131072 + i_1) = j then S.vr (S.ai q) * S.vr (S.bi (U.sg q / 131072 + i_1)) else 0| ≤ ∑ x ∈ range S.n, -|if S.sa (S.sl x / 1073741824) = i ∧ S.tb (S.sl x % 1073741824) = j then S.vr (S.ai (S.sl x / 1073741824)) * S.vr (S.bi (S.sl x % 1073741824)) else 0| + 0 * ↑U.err
    simp only [sum_neg_distrib, zero_mul, add_zero, neg_le_neg_iff] at this
    --> this : ∑ x ∈ range S.n, … ≤ ∑ x ∈ range U.n, ∑ x_1 ∈ range (U.sg x % 131072), |if S.sa x = i ∧ S.tb (U.sg x / 131072 + x_1) = j then S.vr (S.ai x) * S.vr (S.bi (U.sg x / 131072 + x_1)) else 0|
    refine this.trans ((rsum_le fun q l => ?_).trans ((l1 (fun a k => if a = i then |Z k j| else 0) fun _ _ => by positivity).trans (by simp [a])))
    --> q : ℕ;  l : q < U.n
    --> ⊢ ∑ x ∈ range (U.sg q % 131072), |if S.sa q = i ∧ S.tb (U.sg q / 131072 + x) = j then S.vr (S.ai q) * S.vr (S.bi (U.sg q / 131072 + x)) else 0| ≤ |S.vr (S.ai q)| * if S.sa q = i then |Z (k q) j| else 0
    rw [(r q l).2.1.2 (fun v t => |if S.sa q = i ∧ t = j then _ * v else 0|) (by simp)]; /-> ⊢ ∑ t ∈ range N, |if S.sa q = i ∧ t = j then S.vr (S.ai q) * Z (k q) t else 0| ≤ … -/ simp [apply_ite abs, ite_and, b]
  obtain ⟨g, g1, g2⟩ : ∃ g : ℕ → ℕ → ℝ, (∀ i < N, ∀ j < N, |g i j| ≤ (2 + 2 * S.sym) * β i * α j) ∧ tr2 N X - S.out = ∑ i ∈ range N, ∑ j ∈ range N, (X i j - Y i j) * g i j := by
    obtain z | z : S.sym = 0 ∨ S.sym = 1 := by om
    all_goals simp only [z, if_true, one_ne_zero, if_false, false_or, ← tr2_eq] at o sy ⊢; push_cast
    --> o : S.out = tr2 N Y;  sy : True ∨ Z = C ∧ β = α
    --> ⊢ ∃ g, (∀ i < N, ∀ j < N, |g i j| ≤ (2 + 2 * 0) * β i * α j) ∧ …
    · refine ⟨fun i j => X j i + Y j i, fun i a j b => by linarith only [bd j i b a], ?_⟩
      --> ⊢ tr2 N X - S.out = ∑ i ∈ range N, ∑ j ∈ range N, (X i j - Y i j) * (fun i j => X j i + Y j i) i j
      simp only [o, tr2, mm.eq_1 N X, mm.eq_1 N Y, sub_mul, mul_add, sum_add_distrib, sum_sub_distrib, mul_comm (Y ..) (X ..)]
      --> ⊢ ∑ x ∈ range N, ∑ k ∈ range N, X x k * X k x - ∑ x ∈ range N, ∑ k ∈ range N, Y x k * Y k x = ∑ x ∈ range N, ∑ x_1 ∈ range N, X x x_1 * X x_1 x - ∑ x ∈ range N, ∑ x_1 ∈ range N, X x_1 x * Y x x_1 + (∑ x ∈ range N, ∑ x_1 ∈ range N, X x x_1 * Y x_1 x - ∑ x ∈ range N, ∑ x_1 ∈ range N, Y x x_1 * Y x_1 x)
      rw [sum_comm (f := fun i j => X i j * Y j i)]; /-> ⊢ … = … + (∑ y ∈ range N, ∑ x ∈ range N, X x y * Y y x - …) -/ ring
    --> z : S.sym = 1;  o : S.out = ∑ x ∈ range N, ∑ x_1 ∈ range N, Y x x_1 * Y x x_1 * tri x x_1
    --> sy : Z = C ∧ β = α  ⊢ ∃ g, (∀ i < N, ∀ j < N, |g i j| ≤ (2 + 2 * 1) * β i * α j) ∧ …
    obtain ⟨rfl, rfl⟩ := sy
    --> l1 : ∀ (f : ℕ → ℕ → ℝ), (∀ (a b : ℕ), 0 ≤ f a b) → … ≤ ∑ a ∈ range N, ∑ b ∈ range N, |Z a b| * f a b
    --> r : ∀ q < U.n, SegB U.T (fun p => |S.vr (S.bi p)| * β (S.tb p)) (U.sg q) ∧ …
    --> cu : ∀ (f : ℕ → ℕ → ℝ) {c : ℝ}, 0 ≤ c → (∀ q < U.n, ∀ i < U.sg q % 131072, f q (U.sg q / 131072 + i) ≤ … * (|S.vr (S.bi (U.sg q / 131072 + i))| * β (S.tb (U.sg q / 131072 + i)))) → …
    --> hC : Nrm N Z β
    --> l2 : ∀ (f : ℕ → ℕ → ℝ), (∀ a < N, ∀ k < N, |f a k| ≤ |κ| * (2 + 2 * ↑S.sym) * β a * ∑ b ∈ range N, |Z k b| * β b) → ∑ a ∈ range N, ∑ b ∈ range N, Z a b * f a b ≤ …
    --> bd : ∀ (i j : ℕ), i < N → j < N → |X i j + Y i j| ≤ 2 * (β i * β j)
    --> ⊢ ∃ g, (∀ i < N, ∀ j < N, |g i j| ≤ (2 + 2 * 1) * β i * β j) ∧ …
    refine ⟨fun i j => (X i j + Y i j) * tri i j, fun i a j b => ?_, ?_⟩
    --> i : ℕ;  a : i < N;  j : ℕ;  b : j < N
    --> ⊢ |(fun i j => (X i j + Y i j) * tri i j) i j| ≤ (2 + 2 * 1) * β i * β j
    · grw [abs_mul, show |tri i j| ≤ 2 by unfold tri; split_ifs <;> simp, bd i j a b]; /-> ⊢ 2 * (β i * β j) * 2 ≤ (2 + 2 * 1) * β i * β j -/ linarith only
    --> ⊢ tr2 N X - S.out = ∑ i ∈ range N, ∑ j ∈ range N, (X i j - Y i j) * (fun i j => (X i j + Y i j) * tri i j) i j
    simp only [o, tr2_eq, ← sum_sub_distrib]; refine rsum_eq fun i a => rsum_eq fun j b => ?_
    --> i : ℕ;  a : i < N;  j : ℕ;  b : j < N
    --> ⊢ X i j * X j i * tri i j - Y i j * Y i j * tri i j = (X i j - Y i j) * ((X i j + Y i j) * tri i j)
    rw [show X j i = X i j from rsum_eq fun k l => by rw [(hC.2 i a).2 k l, (hC.2 j b).2 k l, mul_comm]]; /-> ⊢ X i j * X i j * tri i j - Y i j * Y i j * tri i j = (X i j - Y i j) * ((X i j + Y i j) * tri i j) -/ ring
  simp only [sub_mul, sum_sub_distrib, Y, sm_sum b, V, A, B] at g2
  --> g2 : tr2 N X - S.out = ∑ x ∈ range N, ∑ x_1 ∈ range N, X x x_1 * g x x_1 - ∑ t ∈ range S.n, S.vr (S.ai (S.sl t / 1073741824)) * S.vr (S.bi (S.sl t % 1073741824)) * g (S.sa (S.sl t / 1073741824)) (S.tb (S.sl t % 1073741824))
  replace l2 := l2 (fun a k => κ * ∑ b ∈ range N, Z k b * g a b) fun a l k _ => by
    --> r : ∀ q < U.n, … ∧ Lists N (fun x => S.vr (S.bi x)) S.tb (Z (k✝ q)) (U.sg q) ∧ …
    --> l1 : ∀ (f : ℕ → ℕ → ℝ), (∀ (a b : ℕ), 0 ≤ f a b) → ∑ q ∈ range U.n, |S.vr (S.ai q)| * f (S.sa q) (k✝ q) ≤ …
    --> l2 : ∀ (f : ℕ → ℕ → ℝ), … → … ≤ ∑ q ∈ range U.n, S.vr (S.ai q) * f (S.sa q) (k✝ q) + e;  a : ℕ
    --> l : a < N;  k : ℕ;  x✝ : k < N
    --> ⊢ |κ * ∑ b ∈ range N, Z k b * g a b| ≤ |κ| * (2 + 2 * ↑S.sym) * β a * ∑ b ∈ range N, |Z k b| * α b
    grw [mul_sum, mul_sum, abs_sum_le_sum_abs]; refine rsum_le fun b m => ?_
    --> b : ℕ;  m : b < N  ⊢ |κ * (Z k b * g a b)| ≤ |κ| * (2 + 2 * ↑S.sym) * β a * (|Z k b| * α b)
    grw [abs_mul, abs_mul, g1 a l b m]; /-> ⊢ |κ| * (|Z k b| * ((2 + 2 * ↑S.sym) * β a * α b)) ≤ |κ| * (2 + 2 * ↑S.sym) * β a * (|Z k b| * α b) -/ linarith only
  --> l2 : ∑ a ∈ range N, ∑ b ∈ range N, C a b * (κ * ∑ b_1 ∈ range N, Z b b_1 * g a b_1) ≤ ∑ q ∈ range U.n, S.vr (S.ai q) * (κ * ∑ b ∈ range N, Z (k q) b * g (S.sa q) b) + e
  replace cu := cu (fun q p => κ * (S.vr (S.ai q) * S.vr (S.bi p) * g (S.sa q) (S.tb p))) c0 fun q l i m => by
    --> q : ℕ;  l : q < U.n;  i : ℕ;  m : i < U.sg q % 131072
    --> ⊢ κ * (S.vr (S.ai q) * S.vr (S.bi (U.sg q / 131072 + i)) * g (S.sa q) (S.tb (U.sg q / 131072 + i))) ≤ c * 2 ^ U.e * fval (U.mu q) / 2 ^ 48 * (|S.vr (S.bi (U.sg q / 131072 + i))| * α (S.tb (U.sg q / 131072 + i)))
    have ⟨_, a, b, c⟩ := r q l; have := hC.1 (S.tb (U.sg q / FW + i))
    --> c0 : 0 ≤ c✝;  r : ∀ q < U.n, … ∧ … ∧ S.sa q < N ∧ … ≤ c✝ * 2 ^ U.e * fval (U.mu q) / 2 ^ 48
    --> left✝ : SegB U.T (fun p => |S.vr (S.bi p)| * α (S.tb p)) (U.sg q)
    --> a : Lists N (fun x => S.vr (S.bi x)) S.tb (Z (k q)) (U.sg q);  b : S.sa q < N
    --> c : |κ| * (2 + 2 * ↑S.sym) * |S.vr (S.ai q)| * β (S.sa q) ≤ c✝ * 2 ^ U.e * fval (U.mu q) / 2 ^ 48
    --> this : 0 ≤ α (S.tb (U.sg q / 131072 + i))  ⊢ … ≤ c✝ * 2 ^ U.e * fval (U.mu q) / 2 ^ 48 * …
    grw [← c, le_abs_self (κ * _), abs_mul, abs_mul, abs_mul, g1 _ b _ (a.1 i m)]; /-> ⊢ |κ| * (|S.vr (S.ai q)| * |S.vr (S.bi (U.sg q / 131072 + i))| * ((2 + 2 * ↑S.sym) * β (S.sa q) * α (S.tb (U.sg q / 131072 + i)))) ≤ |κ| * (2 + 2 * ↑S.sym) * |S.vr (S.ai q)| * β (S.sa q) * … -/ linarith only
  --> cu : ∑ q ∈ range U.n, ∑ i ∈ range (U.sg q % 131072), κ * (S.vr (S.ai q) * S.vr (S.bi (U.sg q / 131072 + i)) * g (S.sa q) (S.tb (U.sg q / 131072 + i))) ≤ ∑ x ∈ range S.n, κ * (S.vr (S.ai (S.sl x / 1073741824)) * S.vr (S.bi (S.sl x % 1073741824)) * g (S.sa (S.sl x / 1073741824)) (S.tb (S.sl x % 1073741824))) + c * ↑U.err
  replace l2 : κ * ∑ i ∈ range N, ∑ j ∈ range N, X i j * g i j ≤ _ := le_trans ?_ (l2.trans (add_le_add_left ((rsum_le fun q l => ?_).trans cu) _))
  --> l2 : κ * ∑ i ∈ range N, ∑ j ∈ range N, X i j * g i j ≤ ∑ x ∈ range S.n, κ * (S.vr (S.ai (S.sl x / 1073741824)) * S.vr (S.bi (S.sl x % 1073741824)) * g (S.sa (S.sl x / 1073741824)) (S.tb (S.sl x % 1073741824))) + c * ↑U.err + e
  · rw [← mul_sum] at l2; /-> l2 : … ≤ κ * ∑ i ∈ range S.n, S.vr (S.ai (S.sl i / 1073741824)) * S.vr (S.bi (S.sl i % 1073741824)) * g (S.sa (S.sl i / 1073741824)) (S.tb (S.sl i % 1073741824)) + c * ↑U.err + e -/ linarith only [l2, congr(κ * $g2)]
  --> ⊢ κ * ∑ i ∈ range N, ∑ j ∈ range N, X i j * g i j ≤ ∑ a ∈ range N, ∑ b ∈ range N, C a b * (κ * ∑ b_1 ∈ range N, Z b b_1 * g a b_1)
  · simp only [X, mm, mul_sum, sum_mul]; gcongr 1; rw [sum_comm]; gcongr 2; /-> a✝² : x✝ ∈ range N;  y : ℕ;  a✝¹ : y ∈ range N;  x : ℕ;  a✝ : x ∈ range N  ⊢ κ * (C x✝ y * Z y x * g x✝ x) ≤ C x✝ y * (κ * (Z y x * g x✝ x)) -/ linarith only
  --> q : ℕ;  l : q < U.n
  --> ⊢ S.vr (S.ai q) * (κ * ∑ b ∈ range N, Z (k q) b * g (S.sa q) b) ≤ ∑ i ∈ range (U.sg q % 131072), κ * (S.vr (S.ai q) * S.vr (S.bi (U.sg q / 131072 + i)) * g (S.sa q) (S.tb (U.sg q / 131072 + i)))
  · rw [← (r q l).2.1.2 (· * g _ ·) (by simp), mul_sum, mul_sum]; gcongr 1; /-> i : ℕ;  a✝ : i ∈ range (U.sg q % 131072)  ⊢ S.vr (S.ai q) * (κ * ((fun x => S.vr (S.bi x)) (U.sg q / 131072 + i) * …)) ≤ κ * (S.vr (S.ai q) * S.vr (S.bi (U.sg q / 131072 + i)) * g (S.sa q) (S.tb (U.sg q / 131072 + i))) -/ linarith only

end Prod
end G
end
end

section -- A.Zten


noncomputable section
set_option maxHeartbeats 400000
namespace G
open Finset Numerics

def rn (l : ℕ) : ℝ := if row l = 0 then 0 else 2 ^ 24 * fval (beta (row l))
lemma rn_bd (l) : 0 ≤ rn l ∧ rn l ≤ 2 ^ 24 * fval (beta (row l)) := by unfold rn; /-> ⊢ (0 ≤ if row l = 0 then 0 else 2 ^ 24 * fval (beta (row l))) ∧ (if row l = 0 then 0 else 2 ^ 24 * fval (beta (row l))) ≤ 2 ^ 24 * fval (beta (row l)) -/ split_ifs <;> simp [(fval_pos _).le]
variable [F : Fact Facts] {J : ℕ}
lemma rl_zero {l} (h : row l = 0) : rl l = 0 := Nat.eq_zero_of_not_pos fun k => (row_lab k).1 h
lemma Sy.nrm {L M} (h : Sy J L M) (b : ∀ a, 9 * FW ≤ L a) : Prod.Nrm (chi J) (mat <| L ·) (rn <| L ·) := by
  refine ⟨fun _ => (rn_bd _).1, fun a l => ⟨?_, fun _ k => h.symm k l⟩⟩
  --> a : ℕ;  l : a < chi J
  --> ⊢ ∑ k ∈ range (chi J), (fun x => mat (L x)) a k ^ 2 ≤ (fun x => rn (L x)) a ^ 2
  rw [← (h.wid l).sum fun x _ => x ^ 2]
  --> ⊢ ∑ i ∈ range (rl (L a)), cf (et (L a)i % 4194304) ^ 2 ≤ (fun x => rn (L x)) a ^ 2
  obtain z | z := Nat.eq_zero_or_pos (rl (L a)); /-> z : rl (L a) = 0 -/ simp [z, sq_nonneg]
  --> z : rl (L a) > 0
  simp only [rn, beta, row_lab z, (b a).not_gt, if_false, nrm_eq]
  --> ⊢ … ≤ (2 ^ 24 * fval ((nrm_i (st (row (L a))) (rl (L a))).out / 2)) ^ 2
  grw [mul_pow, ← fval_half, ← Fsum.le _ (rl_le _) fun i h => by rw [nrm_i_c, sqe]; apply ef_bd h, mul_sum]
  --> ⊢ … ≤ ∑ i ∈ range (nrm_i (st (row (L a))) (rl (L a))).n, (2 ^ 24) ^ 2 * fval ((nrm_i (st (row (L a))) (rl (L a))).c (nrm_i (st (row (L a))) (rl (L a))).a i)
  exact rsum_le fun i _ => by grw [nrm_i_c, nrm_i_a, sqe, ← (fmul_up ..).le, ← sq, ← (cf_up _).2.le, div_pow, sq_abs]; /-> i : ℕ;  x✝ : i < rl (L a)  ⊢ cf (et (L a)i % 4194304) ^ 2 ≤ (2 ^ 24) ^ 2 * (cf (et (L a)i % 4194304) ^ 2 / (2 ^ 24) ^ 2) -/ linarith only
lemma al_eq (h : J < 2) (a) : alpha (2 * a + J) = beta (row (lK 9 J a)) := by rw [alpha, show (2 * a + J) % 2 = J by om, show (2 * a + J) / 2 = a by om, mul_comm J]
lemma Zten.seg (S : Zten) (hJ : S.J < 2) {l N} (h : 9 * FW ≤ l) (w : Wid l N) : SegB S.rs.sc.t (fun p => |cf (S.rs.en p % CI)| * rn (lK 9 S.J (tg (S.rs.en p)))) (S.rs.seg l) ∧
    Prod.Lists N (fun p => cf (S.rs.en p % CI)) (tg <| S.rs.en ·) (mat l) (S.rs.seg l) := by
  have ⟨⟨a, b, _⟩, t, m, s⟩ := S.rs.spec (l := l) h fun i h => by rw [rs_c, c, ef]; /-> i : ℕ;  h : i < rl l  ⊢ fval (fmul (df (et l i % 4194304 / 2)) (alpha (2 * tg (et l i) + S.J))) ≤ 1.1 / 2 ^ 18 -/ apply ef_bd h
  --> a : S.rs.seg l % 131072 = rl l;  b : S.rs.seg l / 131072 < 2 ^ 28
  --> right✝ : 0 < rl l → S.rs.seg l / 131072 + rl l = st (row l + 1) - S.rs.p0
  --> t : TS S.rs.sc.t (fun p => S.rs.c (S.rs.en p)) (S.rs.seg l / 131072) (rl l)
  --> m : ∀ i < rl l, ∃ j < rl l, S.rs.en (S.rs.seg l / 131072 + i) = et l j
  --> s : ∀ (f : ℕ → ℝ), ∑ i ∈ range (rl l), f (S.rs.en (S.rs.seg l / 131072 + i)) = ∑ i ∈ range (rl l), f (et l i)
  simp only [SegB, Prod.Lists, a]
  refine ⟨⟨b, fun i l => ?_⟩, fun i l => ?_, fun f z => (s fun e => f (cf (e % CI)) (tg e)).trans (w.sum f z)⟩
  --> h : 9 * 131072 ≤ l✝;  w : Wid l✝ N;  a : S.rs.seg l✝ % 131072 = rl l✝
  --> b : S.rs.seg l✝ / 131072 < 2 ^ 28
  --> right✝ : 0 < rl l✝ → S.rs.seg l✝ / 131072 + rl l✝ = st (row l✝ + 1) - S.rs.p0
  --> t : TS S.rs.sc.t (fun p => S.rs.c (S.rs.en p)) (S.rs.seg l✝ / 131072) (rl l✝)
  --> m : ∀ i < rl l✝, ∃ j < rl l✝, S.rs.en (S.rs.seg l✝ / 131072 + i) = et l✝ j
  --> s : ∀ (f : ℕ → ℝ), ∑ i ∈ range (rl l✝), f (S.rs.en (S.rs.seg l✝ / 131072 + i)) = ∑ i ∈ range (rl l✝), f (et l✝ i)
  --> i : ℕ;  l : i < rl l✝
  --> ⊢ ∑ x ∈ range (i + 1), |cf (S.rs.en (S.rs.seg l✝ / 131072 + x) % 4194304)| * rn (lK 9 S.J (tg (S.rs.en (S.rs.seg l✝ / 131072 + x)))) ≤ 2 ^ 48 * fval (S.rs.sc.t (S.rs.seg l✝ / 131072 + (i + 1)))
  · grw [← t.le l, mul_sum]; gcongr 1
    --> x : ℕ;  a✝ : x ∈ range (i + 1)  ⊢ … ≤ 2 ^ 48 * fval (S.rs.c (S.rs.en (S.rs.seg l✝ / 131072 + x)))
    grw [(rn_bd _).2, rs_c, c, ← (fmul_up ..).le, ef, ← (cf_up _).2.le, al_eq hJ]; /-> ⊢ … * (2 ^ 24 * fval (beta (row …))) ≤ 2 ^ 48 * (|cf (S.rs.en (S.rs.seg l✝ / 131072 + x) % 4194304)| / 2 ^ 24 * fval (beta (row (lK 9 S.J (tg …))))) -/ linarith only
  --> h : 9 * 131072 ≤ l✝;  w : Wid l✝ N;  a : S.rs.seg l✝ % 131072 = rl l✝
  --> b : S.rs.seg l✝ / 131072 < 2 ^ 28
  --> right✝ : 0 < rl l✝ → S.rs.seg l✝ / 131072 + rl l✝ = st (row l✝ + 1) - S.rs.p0
  --> t : TS S.rs.sc.t (fun p => S.rs.c (S.rs.en p)) (S.rs.seg l✝ / 131072) (rl l✝)
  --> m : ∀ i < rl l✝, ∃ j < rl l✝, S.rs.en (S.rs.seg l✝ / 131072 + i) = et l✝ j
  --> s : ∀ (f : ℕ → ℝ), ∑ i ∈ range (rl l✝), f (S.rs.en (S.rs.seg l✝ / 131072 + i)) = ∑ i ∈ range (rl l✝), f (et l✝ i)
  --> i : ℕ;  l : i < rl l✝  ⊢ tg (S.rs.en (S.rs.seg l✝ / 131072 + i)) < N
  have ⟨j, l, e⟩ := m i l
  --> h : 9 * 131072 ≤ l✝¹;  w : Wid l✝¹ N;  a : S.rs.seg l✝¹ % 131072 = rl l✝¹
  --> b : S.rs.seg l✝¹ / 131072 < 2 ^ 28
  --> right✝ : 0 < rl l✝¹ → S.rs.seg l✝¹ / 131072 + rl l✝¹ = st (row l✝¹ + 1) - S.rs.p0
  --> t : TS S.rs.sc.t (fun p => S.rs.c (S.rs.en p)) (S.rs.seg l✝¹ / 131072) (rl l✝¹)
  --> m : ∀ i < rl l✝¹, ∃ j < rl l✝¹, S.rs.en (S.rs.seg l✝¹ / 131072 + i) = et l✝¹ j
  --> s : ∀ (f : ℕ → ℝ), ∑ i ∈ range (rl l✝¹), f (S.rs.en (S.rs.seg l✝¹ / 131072 + i)) = ∑ i ∈ range (rl l✝¹), f (et l✝¹ i)
  --> l✝ : i < rl l✝¹;  j : ℕ;  l : j < rl l✝¹;  e : S.rs.en (S.rs.seg l✝¹ / 131072 + i) = et l✝¹ j
  --> ⊢ tg (S.rs.en (S.rs.seg l✝¹ / 131072 + i)) < N
  exact w _ (by rw [e, Has.mat ⟨j, l, rfl, rfl⟩]; /-> ⊢ cf (et l✝¹ j % 4194304) ≠ 0 -/ simpa using (cf_up _).2.p)

theorem Sector.spec (S : Sector) (Z : Zten) (e : Z.J = J ∧ S.J = J ∧ S.km = chi J ∧ Z.rs.seg = S.seg ∧ Z.rs.en = S.en ∧ Z.rs.sc.t = S.T) (hJ : J < 2) {L M κ}
    (s : Sy J L M) (hL : ∀ a, S.l0 + a * S.dl = L a ∧ 9 * FW ≤ L a) (sy : S.sym = 0 ∨ S.sym = 1 ∧ L = lK 9 J) (w : |κ| * (2 + 2 * S.sym) ≤ 2 ^ 26 * fval S.wt)
    (g : S.pr.fl.tot < 2 ^ 24 ∧ S.c1.he.tot < 2 ^ 27 ∧ S.c2.he.tot < 2 ^ 27) :
    κ * tr2 (chi J) (mm (chi J) (mat <| lK 9 J ·) (mat <| L ·)) ≤ κ * S.pr.out + (S.c1.err + S.c2.err : ℕ) / 2 ^ cfg (7 + S.sym) := by
  have N := (chi_bd hJ).2
  --> N : chi J ≤ 65536
  have k9 (a) : 9 * FW ≤ lK 9 J a := by unfold lK; /-> ⊢ 9 * 131072 ≤ (9 + 4 * J) * 131072 + a -/ om
  have sC (a l) := Z.seg (by om) (k9 a) ((syK hJ 9).wid l)
  --> sC : ∀ a < chi J, SegB Z.rs.sc.t (fun p => |cf (Z.rs.en p % 4194304)| * rn (lK 9 Z.J (tg (Z.rs.en p)))) (Z.rs.seg (lK 9 J a)) ∧ Prod.Lists (chi J) (fun p => cf (Z.rs.en p % 4194304)) (fun x => tg (Z.rs.en x)) (mat (lK 9 J a)) (Z.rs.seg (lK 9 J a))
  have sZ (a l) := Z.seg (by om) (hL a).2 (s.wid l)
  --> sZ : ∀ a < chi J, SegB Z.rs.sc.t (fun p => |cf (Z.rs.en p % 4194304)| * rn (lK 9 Z.J (tg (Z.rs.en p)))) (Z.rs.seg (L a)) ∧ Prod.Lists (chi J) (fun p => cf (Z.rs.en p % 4194304)) (fun x => tg (Z.rs.en x)) (mat (L a)) (Z.rs.seg (L a))
  simp only [e] at sC sZ
  --> sC : ∀ a < chi J, SegB S.T (fun p => |cf (S.en p % 4194304)| * rn (lK 9 J (tg (S.en p)))) (S.seg (lK 9 J a)) ∧ Prod.Lists (chi J) (fun p => cf (S.en p % 4194304)) (fun x => tg (S.en x)) (mat (lK 9 J a)) (S.seg (lK 9 J a))
  --> sZ : ∀ a < chi J, SegB S.T (fun p => |cf (S.en p % 4194304)| * rn (lK 9 J (tg (S.en p)))) (S.seg (L a)) ∧ Prod.Lists (chi J) (fun p => cf (S.en p % 4194304)) (fun x => tg (S.en x)) (mat (L a)) (S.seg (L a))
  have n0 : S.ex.n ≤ 2 ^ 27 := by rw [ex_n]; /-> ⊢ S.km ≤ 2 ^ 27 -/ om
  have n1 : S.c1.n ≤ 2 ^ 27 := (S.ex.tot_le (by simp [cn])).trans n0
  have o {i} (l : i < S.c1.n) : S.ex.own i < chi J := e.2.2.1 ▸ (S.ex.pos n0 l).1
  have q (i) : S.c1.sg i = S.seg (lK 9 J (S.ex.own i)) := by simp only [c1_sg, s1, e]
  have sl := @S.c1.sl_eq _ n1 fun i l => q i ▸ (sC _ (o l)).1
  --> sl : ∀ {t : ℕ}, t < S.c1.he.tot → have q := S.c1.he.own t; have i := S.c1.sg q % 131072 - S.c1.hn q + (t - S.c1.he.cum.t q); S.c1.sl t / 1073741824 = q ∧ S.c1.sl t % 1073741824 = S.c1.sg q / 131072 + i ∧ q < S.c1.n ∧ i < S.c1.sg q % 131072
  have m (i) : |κ| * (2 + 2 * S.sym) * rn (L (S.ex.own i)) ≤ 2 ^ 50 * fval (S.m1 i) := by grw [(rn_bd _).2, w, m1, ← (fmul_up ..).le, (hL _).1]; /-> ⊢ 2 ^ 26 * fval S.wt * (2 ^ 24 * fval (beta (row (L (S.ex.own i))))) ≤ 2 ^ 50 * (fval S.wt * fval (beta (row (L (S.ex.own i))))) -/ linarith only
  have cu (f : ℕ → ℝ → ℕ → ℝ) {c} (c0 : 0 ≤ c) (z : ∀ a k, f a 0 k = 0)
      (b : ∀ a < chi J, ∀ k < chi J, ∀ x, f a x k ≤ c * 2 ^ S.e1 / 2 ^ 98 * (|κ| * (2 + 2 * S.sym) * rn (L a)) * (|x| * rn (lK 9 J k))) :
      ∑ a ∈ range (chi J), ∑ k ∈ range (chi J), f a (mat (lK 9 J a) k) k ≤ ∑ q ∈ range S.c1.he.tot, f (S.sa q) (cf (S.ai q)) (tg (S.en (S.c1.sl q % IX))) + c * S.c1.err := by
    simp only [sa, ai]
    --> ⊢ … ≤ ∑ x ∈ range S.c1.he.tot, f (S.ex.own (S.c1.sl x / 1073741824)) (cf (S.en (S.c1.sl x % 1073741824) % 4194304)) (tg (S.en (S.c1.sl x % 1073741824))) + c * ↑S.c1.err
    refine le_trans ?_ (S.c1.spec n1 (fun i l => q i ▸ (sC _ (o l)).1) (fun i p => f (S.ex.own i) (cf (S.en p % CI)) (tg (S.en p))) c0 fun i l j k => ?_)
    --> ⊢ … ≤ ∑ q ∈ range S.c1.n, ∑ i ∈ range (S.c1.sg q % 131072), f (S.ex.own q) (cf (S.en (S.c1.sg q / 131072 + i) % 4194304)) (tg (S.en (S.c1.sg q / 131072 + i)))
    · refine le_trans ?_ ((S.ex.sum' n0 fun a => ∑ k ∈ range (chi J), f a (mat (lK 9 J a) k) k).ge.trans (rsum_le fun i l => q i ▸ ((sC _ (o l)).2.2 _ (z _)).ge))
      --> ⊢ … ≤ ∑ i ∈ range S.ex.n, ↑(S.ex.c i) * ∑ k ∈ range (chi J), f i (mat (lK 9 J i) k) k
      simp only [ex_n, ex_c, cn, e, hL]; refine rsum_le fun a l => ?_
      --> a : ℕ;  l : a < chi J  ⊢ … ≤ ↑(min (row (L a)) 1) * ∑ k ∈ range (chi J), f a (mat (lK 9 J a) k) k
      cases r : row (L a) <;> simp
      --> r : row (L a) = 0  ⊢ ∑ k ∈ range (chi J), f a (mat (lK 9 J a) k) k ≤ 0
      exact (rsum_le fun k m => b a l k m _).trans (by simp [rn.eq_1 (L a), r])
    --> i : ℕ;  l : i < S.c1.n;  j : ℕ;  k : j < S.c1.sg i % 131072
    --> ⊢ f (S.ex.own i) (cf (S.en (S.c1.sg i / 131072 + j) % 4194304)) (tg (S.en (S.c1.sg i / 131072 + j))) ≤ c * 2 ^ S.c1.e * fval (S.c1.mu i) / 2 ^ 48 * (|cf (S.en (S.c1.sg i / 131072 + j) % 4194304)| * rn (lK 9 J (tg (S.en (S.c1.sg i / 131072 + j)))))
    rw [q] at k ⊢; refine (b _ (o l) _ ((sC _ (o l)).2.1 j k) _).trans (mul_le_mul_of_nonneg_right ?_ (mul_nonneg (abs_nonneg _) (rn_bd _).1))
    --> k : j < S.seg (lK 9 J (S.ex.own i)) % 131072
    --> ⊢ c * 2 ^ S.e1 / 2 ^ 98 * (|κ| * (2 + 2 * ↑S.sym) * rn (L (S.ex.own i))) ≤ …
    grw [m, c1_mu, c1_e]; /-> ⊢ c * 2 ^ S.e1 / 2 ^ 98 * (2 ^ 50 * fval (S.m1 i)) ≤ c * 2 ^ S.e1 * fval (S.m1 i) / 2 ^ 48 -/ linarith only
  refine (S.pr.cut S.c2 (c := 1 / 2 ^ cfg (7 + S.sym)) (fun q => tg (S.en (S.c1.sl q % IX))) (by simp) g.2.1.le ⟨g.2.2.le, g.1, by rw [pr_sym]; om, N⟩
    ((syK hJ 9).nrm k9) (s.nrm (hL · |>.2)) (sy.imp_right (by simp +contextual)) (fun i j a l => ?_) (by positivity) (fun i l => ?_) (fun f p => ?_)
    fun f b => cu (fun a x k => x * f a k) (c := 1 / 2 ^ cfg (7 + S.sym)) (by positivity) (by simp) fun a l k m x => ?_).trans_eq (by push_cast; /-> ⊢ κ * S.pr.out + 1 / 2 ^ cfg (7 + S.sym) * ↑S.c2.err + 1 / 2 ^ cfg (7 + S.sym) * ↑S.c1.err = κ * S.pr.out + (↑S.c1.err + ↑S.c2.err) / 2 ^ cfg (7 + S.sym) -/ ring)
  --> i j : ℕ;  a : i ≤ j;  l : j < S.c2.n  ⊢ S.pr.sa i ≤ S.pr.sa j
  · have le (E : Expand) (n : E.n ≤ 2 ^ 27) {i j} (a : i ≤ j) (l : j < E.tot) : E.own i ≤ E.own j := by obtain rfl | a := a.eq_or_lt; /-> a✝ : i✝ ≤ j;  a : i ≤ i;  l : i < E.tot  ⊢ E.own i ≤ E.own i -/ exacts [le_rfl, (E.mono n a l).1]
    rw [pr_sa, sa, sa, (sl l).1, (sl (a.trans_lt l)).1]; /-> ⊢ S.ex.own (S.c1.he.own i) ≤ S.ex.own (S.c1.he.own j) -/ exact le _ n0 (le _ n1 a l) (sl l).2.2.1
  --> i : ℕ;  l : i < S.c2.n
  --> ⊢ SegB S.c2.T (fun p => |S.pr.vr (S.pr.bi p)| * rn (lK 9 J (S.pr.tb p))) (S.c2.sg i) ∧ Prod.Lists (chi J) (fun x => S.pr.vr (S.pr.bi x)) S.pr.tb (mat (L (tg (S.en (S.c1.sl i % 1073741824))))) (S.c2.sg i) ∧ S.pr.sa i < chi J ∧ |κ| * (2 + 2 * ↑S.pr.sym) * |S.pr.vr (S.pr.ai i)| * rn (L (S.pr.sa i)) ≤ 1 / 2 ^ cfg (7 + S.sym) * 2 ^ S.c2.e * fval (S.c2.mu i) / 2 ^ 48
  · have ⟨a, b, c, d⟩ := sl l
    --> a : S.c1.sl i / 1073741824 = S.c1.he.own i
    --> b : S.c1.sl i % 1073741824 = S.c1.sg (S.c1.he.own i) / 131072 + (S.c1.sg (S.c1.he.own i) % 131072 - S.c1.hn (S.c1.he.own i) + (i - S.c1.he.cum.t (S.c1.he.own i)))
    --> c : S.c1.he.own i < S.c1.n
    --> d : S.c1.sg (S.c1.he.own i) % 131072 - S.c1.hn (S.c1.he.own i) + (i - S.c1.he.cum.t (S.c1.he.own i)) < S.c1.sg (S.c1.he.own i) % 131072
    rw [q] at b d
    --> b : S.c1.sl i % 1073741824 = S.seg (lK 9 J (S.ex.own (S.c1.he.own i))) / 131072 + (S.seg (lK 9 J (S.ex.own (S.c1.he.own i))) % 131072 - S.c1.hn (S.c1.he.own i) + (i - S.c1.he.cum.t (S.c1.he.own i)))
    --> d : S.seg (lK 9 J (S.ex.own (S.c1.he.own i))) % 131072 - S.c1.hn (S.c1.he.own i) + (i - S.c1.he.cum.t (S.c1.he.own i)) < S.seg (lK 9 J (S.ex.own (S.c1.he.own i))) % 131072
    have t := sZ _ ((sC _ (o c)).2.1 _ d)
    simp only [← b] at t
    --> t : SegB S.T (fun p => |cf (S.en p % 4194304)| * rn (lK 9 J (tg (S.en p)))) (S.seg (L (tg (S.en (S.c1.sl i % 1073741824))))) ∧ Prod.Lists (chi J) (fun p => cf (S.en p % 4194304)) (fun x => tg (S.en x)) (mat (L (tg (S.en (S.c1.sl i % 1073741824))))) (S.seg (L (tg (S.en (S.c1.sl i % 1073741824)))))
    simp only [c2_T, c2_sg, c2_e, c2_mu, pr_vr, pr_bi, pr_tb, pr_sa, pr_ai, pr_sym, bi, funext (tb_def S), sg, hL, t, sa, a, o c, true_and]
    --> ⊢ |κ| * (2 + 2 * ↑S.sym) * |cf (S.ai i)| * rn (L (S.ex.own (S.c1.he.own i))) ≤ 1 / 2 ^ cfg (7 + S.sym) * 2 ^ S.e * fval (S.mu i) / 2 ^ 48
    grw [mul_right_comm, m, mu, ← (fmul_up ..).le, a, ef, ← (cf_up _).2.le, ai, e_def, pow_add _ (cfg _)]; field_simp; /-> ⊢ |cf (S.en (S.c1.sl i % 1073741824) % 4194304)| ≤ |cf (S.en (S.c1.sl i % 1073741824) % 4194304)| -/ rfl
  --> f : ℕ → ℕ → ℝ;  p : ∀ (a b : ℕ), 0 ≤ f a b
  --> ⊢ ∑ q ∈ range S.c2.n, |S.pr.vr (S.pr.ai q)| * f (S.pr.sa q) (tg (S.en (S.c1.sl q % 1073741824))) ≤ ∑ a ∈ range (chi J), ∑ b ∈ range (chi J), |mat (lK 9 J a) b| * f a b
  · simpa using cu (fun a x k => -(|x| * f a k)) le_rfl (by simp) (by simp [mul_nonneg, p])
  --> f : ℕ → ℕ → ℝ
  --> b : ∀ a < chi J, ∀ k < chi J, |f a k| ≤ |κ| * (2 + 2 * ↑S.pr.sym) * rn (L a) * ∑ b ∈ range (chi J), |mat (L k) b| * rn (lK 9 J b)
  --> a : ℕ;  l : a < chi J;  k : ℕ;  m : k < chi J;  x : ℝ
  --> ⊢ x * f a k ≤ 1 / 2 ^ cfg (7 + S.sym) * 2 ^ S.e1 / 2 ^ 98 * (|κ| * (2 + 2 * ↑S.sym) * rn (L a)) * (|x| * rn (lK 9 J k))
  have := (rn_bd (L a)).1
  --> this : 0 ≤ rn (L a)
  suffices h : ∑ b ∈ range (chi J), |mat (L k) b| * rn (lK 9 J b) ≤ 1 / 2 ^ cfg (7 + S.sym) * 2 ^ S.e1 / 2 ^ 98 * rn (lK 9 J k) by
    --> h : ∑ b ∈ range (chi J), |mat (L k) b| * rn (lK 9 J b) ≤ 1 / 2 ^ cfg (7 + S.sym) * 2 ^ S.e1 / 2 ^ 98 * rn (lK 9 J k)
    grw [le_abs_self (x * _), abs_mul, b a l k m, h, pr_sym]; /-> ⊢ |x| * (|κ| * (2 + 2 * ↑S.sym) * rn (L a) * (… * rn (lK 9 J k))) ≤ 1 / 2 ^ cfg (7 + S.sym) * 2 ^ S.e1 / 2 ^ 98 * (|κ| * (2 + 2 * ↑S.sym) * rn (L a)) * (|x| * rn (lK 9 J k)) -/ linarith only
  have ⟨t, _, u⟩ := sZ k m
  --> t : SegB S.T (fun p => |cf (S.en p % 4194304)| * rn (lK 9 J (tg (S.en p)))) (S.seg (L k))
  --> left✝ : ∀ i < S.seg (L k) % 131072, (fun x => tg (S.en x)) (S.seg (L k) / 131072 + i) < chi J
  --> u : ∀ (F : ℝ → ℕ → ℝ), (∀ (t : ℕ), F 0 t = 0) → ∑ i ∈ range (S.seg (L k) % 131072), F ((fun p => cf (S.en p % 4194304)) (S.seg (L k) / 131072 + i)) ((fun x => tg (S.en x)) (S.seg (L k) / 131072 + i)) = ∑ t ∈ range (chi J), F (mat (L k) t) t
  have ⟨_, r, _⟩ := get_has (okE (st_ok hJ m)).2.2.2.1
  --> r : w✝ < rl ((9 + 4 * J) * 131072 + k)
  --> right✝ : tg (et ((9 + 4 * J) * 131072 + k)w✝) = k ∧ et ((9 + 4 * J) * 131072 + k)w✝ % 4194304 = Numerics.get ((9 + 4 * J) * 131072 + k) k - 1
  rw [rn.eq_1 (lK 9 J k), if_neg (row_lab r).1, ← al_eq hJ]
  --> ⊢ … ≤ … * (2 ^ 24 * fval (alpha (2 * k + J)))
  by_cases r : row (L k) = 0; simp [mat, rl_zero r]; /-> r : row (L k) = 0  ⊢ 0 ≤ (2 ^ cfg (7 + S.sym))⁻¹ * 2 ^ S.e1 / 2 ^ 98 * (2 ^ 24 * fval (alpha (2 * k + J))) -/ positivity
  --> r : ¬row (L k) = 0
  rw [← u (fun x b => |x| * rn (lK 9 J b)) (by simp)]
  --> ⊢ ∑ i ∈ range (S.seg (L k) % 131072), |(fun p => cf (S.en p % 4194304)) (S.seg (L k) / 131072 + i)| * rn (lK 9 J ((fun x => tg (S.en x)) (S.seg (L k) / 131072 + i))) ≤ …
  rcases z : S.seg (L k) % FW with _ | i; rw [sum_range_zero]; /-> z : S.seg (L k) % 131072 = 0  ⊢ 0 ≤ 1 / 2 ^ cfg (7 + S.sym) * 2 ^ S.e1 / 2 ^ 98 * (2 ^ 24 * fval (alpha (2 * k + J))) -/ positivity
  --> i : ℕ;  z : S.seg (L k) % 131072 = i + 1  ⊢ ∑ i ∈ range (i + 1), … ≤ …
  have a : (S.ms k : ℝ) ≤ (∑ i ∈ range S.ex.tot, S.ms (S.ex.own i) : ℕ) := by
    grw [Nat.cast_sum, S.ex.sum' n0 (S.ms ·), ← single_le_sum (a := k) (fun _ _ => by positivity) (by simpa [e])]; /-> ⊢ ↑(S.ms k) ≤ ↑(S.ex.c k) * ↑(S.ms k) -/ simp [cn, hL, Nat.one_le_iff_ne_zero.2 r]
  have v := e1_def S; rw [e_def] at v
  --> v : S.e1 = cfg (7 + S.sym) + 122 + lg (∑ i ∈ range S.ex.tot, S.ms (S.ex.own i)) - 59
  generalize ∑ i ∈ _, S.ms _ = y at a v
  --> y : ℕ;  a : ↑(S.ms k) ≤ ↑y;  v : S.e1 = cfg (7 + S.sym) + 122 + lg y - 59
  grw [(lg_bd y).1, ms, ← fix_le, (hL _).1, z, e.2.1, pow_add _ (_ / _)] at a
  --> a : fval (S.T (S.seg (L k) / 131072 + (i + 1))) * (2 ^ (alpha (2 * k + J) / 18014398509481984) * 2 ^ 61) < ↑(2 * 2 ^ lg y)
  grw [t.2 i (by om), ← (fval_bd (alpha _)).1, show S.e1 = cfg (7 + S.sym) + lg y + 63 by om, pow_add _ (_ + lg y), pow_add _ (cfg _)]
  --> ⊢ 2 ^ 48 * fval (S.T (S.seg (L k) / 131072 + (i + 1))) ≤ 1 / 2 ^ cfg (7 + S.sym) * (2 ^ cfg (7 + S.sym) * 2 ^ lg y * 2 ^ 63) / 2 ^ 98 * (2 ^ 24 * (1 / 2 / 2 ^ (alpha (2 * k + J) / 18014398509481984)))
  push_cast at a; field_simp; /-> a : … < 2 * 2 ^ lg y  ⊢ 2 ^ 60 * fval (S.T (S.seg (L k) / 131072 + (i + 1))) * 2 ^ (alpha (2 * k + J) / 18014398509481984) ≤ 2 ^ lg y -/ linarith only [a]

def z10 (J s : ℕ) := xi2 ^ pc s * tr2 (chi J) (mm (chi J) (mat <| lK 9 J ·) (mat <| lF J s ·))
theorem zten_ok (hJ : J < 2) (p : |par (2 + J)| = 1) : par (2 + J) * (tr2 (chi J) (mm (chi J) (mat <| lK 9 J ·) (mat <| lK 9 J ·)) - 2 * ∑ s ∈ range NX, mult s * z10 J s) ≤ zten J := by
  have a {L M} (s : Sy J L M) (l d k y) (hL : ∀ a, l + a * d = L a ∧ 9 * FW ≤ L a) (sy : y = 0 ∨ y = 1 ∧ L = lK 9 J) :
      cf (512 + 2 * k) * (if y = 0 then -(mult (l % FW) : ℝ) else 1) * par (2 + J) * tr2 (chi J) (mm (chi J) (mat <| lK 9 J ·) (mat <| L ·)) ≤ (zten_i J).sec l d k y := by
    rw [Zten.sec, zten_i_J, two_dot]; generalize e : ite (y = 0) _ (1 : ℝ) = m; split_ifs with g; swap; /-> m : ℝ;  e : (if y = 0 then -↑(mult (l % 131072)) else 1) = m;  g : ¬(((zten_i J).sec_i l d k y).pr.fl.tot < 16777216 ∧ ((zten_i J).sec_i l d k y).c1.he.tot < 134217728 ∧ ((zten_i J).sec_i l d k y).c2.he.tot < 134217728)  ⊢ cf (512 + 2 * k) * m * par (2 + J) * … ≤ cf (512 + 2 * k) * m * par (2 + J) * naive (chi J) ((9 + 4 * J) * 131072) l d -/ simp only [naive, hL, tr2, mm, le_rfl]
    --> m : ℝ;  e : (if y = 0 then -↑(mult (l % 131072)) else 1) = m
    --> g : ((zten_i J).sec_i l d k y).pr.fl.tot < 16777216 ∧ ((zten_i J).sec_i l d k y).c1.he.tot < 134217728 ∧ ((zten_i J).sec_i l d k y).c2.he.tot < 134217728
    --> ⊢ cf (512 + 2 * k) * m * par (2 + J) * … ≤ cf (512 + 2 * k) * m * par (2 + J) * ((zten_i J).sec_i l d k y).pr.out + ↑(((zten_i J).sec_i l d k y).c1.err + ((zten_i J).sec_i l d k y).c2.err) / 2 ^ cfg (7 + y)
    refine Sector.spec _ (zten_i J) (by simp) hJ s hL sy ?_ g
    --> ⊢ |cf (512 + 2 * k) * m * par (2 + J)| * (2 + 2 * ↑((zten_i J).sec_i l d k y).sym) ≤ 2 ^ 26 * fval ((zten_i J).sec_i l d k y).wt
    have := (cf_up (512 + 2 * k)).2.le
    --> this : |cf (512 + 2 * k)| / 2 ^ 24 ≤ fval (df ((512 + 2 * k) / 2))
    rw [show (512 + 2 * k) / 2 = 256 + k by om] at this
    --> this : |cf (512 + 2 * k)| / 2 ^ 24 ≤ fval (df (256 + k))
    grw [Zten.sec_i_wt, ← this, ← e, mult, Zten.sec_i_sym, abs_mul, abs_mul, p]
    --> ⊢ |cf (512 + 2 * k)| * |if y = 0 then -↑(if l % 131072 < rev (l % 131072) then 2 else if l % 131072 = rev (l % 131072) then 1 else 0) else 1| * 1 * (2 + 2 * ↑y) ≤ 2 ^ 26 * (|cf (512 + 2 * k)| / 2 ^ 24)
    obtain rfl | ⟨rfl, _⟩ := sy <;> norm_num <;> (try split_ifs) <;> (try norm_num) <;> linarith only [abs_nonneg (cf (512 + 2 * k))]
  simp only [zten_eq]; rw [Zten.out, mul_sub, sub_eq_add_neg, mul_left_comm, ← mul_neg, ← neg_mul, mul_sum]
  --> ⊢ par (2 + J) * … + 2 * ∑ i ∈ range 65536, -par (2 + J) * (↑(mult i) * z10 J i) ≤ (zten_i J).z 0 + 2 * ∑ s ∈ range 65536, (zten_i J).z (s + 1)
  gcongr ?_ + 2 * ∑ s ∈ _, ?_ with s l <;> rw [Zten.z]
  --> ⊢ … ≤ if 0 = 0 then (zten_i J).sec ((9 + 4 * (zten_i J).J) * 131072) 1 0 1 else if mult (0 - 1) = 0 then 0 else (zten_i J).sec (fsl (zten_i J).J * 131072 + (0 - 1)) 131072 (pc (0 - 1)) 0
  · simpa [cf] using a (syK hJ 9) ((9 + 4 * J) * FW) 1 0 1 (by unfold lK; om) (by simp)
  --> s : ℕ;  l : s ∈ range 65536
  --> ⊢ -par (2 + J) * (↑(mult s) * z10 J s) ≤ if s + 1 = 0 then (zten_i J).sec ((9 + 4 * (zten_i J).J) * 131072) 1 0 1 else if mult (s + 1 - 1) = 0 then 0 else (zten_i J).sec (fsl (zten_i J).J * 131072 + (s + 1 - 1)) 131072 (pc (s + 1 - 1)) 0
  rw [mem_range] at l; rw [if_neg s.succ_ne_zero, Nat.add_sub_cancel]; split_ifs with z; /-> l : s < 65536;  z : mult s = 0  ⊢ -par (2 + J) * (↑(mult s) * z10 J s) ≤ 0 -/ simp [z]
  --> l : s < 65536;  z : ¬mult s = 0
  --> ⊢ -par (2 + J) * (↑(mult s) * z10 J s) ≤ (zten_i J).sec (fsl (zten_i J).J * 131072 + s) 131072 (pc s) 0
  refine le_trans ?_ (a (syF hJ l) (fsl J * FW + s) FW _ _ (by unfold lF fsl; om) (.inl rfl))
  --> ⊢ … ≤ (cf (512 + 2 * pc s) * if 0 = 0 then -↑(mult ((fsl J * 131072 + s) % 131072)) else 1) * par (2 + J) * tr2 (chi J) (mm (chi J) (fun x => mat (lK 9 J x)) fun x => mat (lF J s x))
  rw [if_pos rfl, Nat.mul_add_mod_of_lt (by om), z10, ← (cf_xi (pc_le s)).1, mul_add]; /-> ⊢ -par (2 + J) * (↑(mult s) * (cf (2 * 256 + 2 * pc s) * …)) ≤ cf (512 + 2 * pc s) * -↑(mult s) * par (2 + J) * tr2 (chi J) (mm (chi J) (fun x => mat (lK 9 J x)) fun x => mat (lF J s x)) -/ linarith only

end G
end
end

section -- A.Leaf

noncomputable section
set_option maxHeartbeats 400000
namespace G
open Finset Numerics

def hw (o a : ℕ) : ℝ := 1 / 2 ^ (uh (o + a) / 64)
def scl (o k : ℕ) := hw o (ka k) * hw o (kb k) / 2 ^ 58
lemma hw_pos (o a) : 0 < hw o a := by unfold hw; /-> ⊢ 0 < 1 / 2 ^ (uh (o + a) / 64) -/ positivity
lemma scl_pos (o a) : 0 < scl o a := by unfold scl hw; /-> ⊢ 0 < 1 / 2 ^ (uh (o + ka a) / 64) * (1 / 2 ^ (uh (o + kb a) / 64)) / 2 ^ 58 -/ positivity
open Mathlib.Meta.Positivity in
@[positivity hw _ _, scl _ _] def evalHw : PositivityExt where eval _ p e :=
  match p with | none => pure .none | some _ => pure (.positive (Lean.mkAppN (.const (e.getAppFn.constName!.appendAfter "_pos") []) e.getAppArgs))
lemma scl_eq (o k) : scl o k = 1 / 2 ^ (58 + hh o (ka k) (kb k)) := by unfold scl hw hh; simp only [pow_add]; /-> ⊢ 1 / 2 ^ (uh (o + ka k) / 64) * (1 / 2 ^ (uh (o + kb k) / 64)) / 2 ^ 58 = 1 / (2 ^ 58 * (2 ^ (uh (o + ka k) / 64) * 2 ^ (uh (o + kb k) / 64))) -/ field_simp
abbrev At (k i j : ℕ) := max i j = kb k ∧ min i j = ka k
def tm (o n : ℕ) (key : ℕ → ℕ) (v : ℕ → ℝ) (i j : ℕ) := ∑ t ∈ range n, if At (key t) i j then v t * scl o (key t) else 0
def tr4 (N : ℕ) (X : ℕ → ℕ → ℝ) := tr2 N (mm N X X)
def Ab (N : ℕ) (X P : ℕ → ℕ → ℝ) := ∀ i < N, ∀ j < N, |X i j| ≤ P i j
variable {N o n : ℕ} {key : ℕ → ℕ} {u v w : ℕ → ℝ} {X Y P Q : ℕ → ℕ → ℝ}
lemma Ab.mul (a : Ab N X P) (b : Ab N Y Q) : Ab N (mm N X Y) (mm N P Q) := fun i x j y => (abs_sum_le_sum_abs ..).trans <| rsum_le fun k z => by
  --> ⊢ |X i k * Y k j| ≤ P i k * Q k j
  have := (abs_nonneg _).trans (b k z j y); /-> this : 0 ≤ Q k j -/ grw [abs_mul, b k z j y, a i x k z]
lemma Ab.tr4 (a : Ab N X P) (b : Ab N Y P) (c : Ab N (X - Y) Q) : |tr4 N X - tr4 N Y| ≤ 4 * ∑ i ∈ range N, mm N Q (mm N P (mm N P P)) i i := by
  obtain ⟨f, m, s, t⟩ : ∃ f : (ℕ → ℕ → ℝ) → Matrix (Fin N) (Fin N) ℝ, (∀ X Y, f (mm N X Y) = f X * f Y) ∧ f (X - Y) = f X - f Y ∧ ∀ X, ∑ i ∈ range N, X i i = (f X).trace :=
    ⟨fun X => .of (X · ·), fun _ _ => Matrix.ext fun _ _ => sum_range _, rfl, fun _ => sum_range _⟩
  have k {U V W} (u : Ab N U P) (v : Ab N V P) (w : Ab N W P) := abs_le.1 ((abs_sum_le_sum_abs ..).trans (rsum_le fun i l => c.mul (u.mul (v.mul w)) i l i l))
  --> k : ∀ {U V W : ℕ → ℕ → ℝ}, Ab N U P → Ab N V P → Ab N W P → -∑ i ∈ range N, mm N Q (mm N P (mm N P P)) i i ≤ ∑ i ∈ range N, mm N (X - Y) (mm N U (mm N V W)) i i ∧ ∑ i ∈ range N, mm N (X - Y) (mm N U (mm N V W)) i i ≤ ∑ i ∈ range N, mm N Q (mm N P (mm N P P)) i i
  have := And.intro (And.intro (k a a a) (k a a b)) (And.intro (k a b b) (k b b b))
  simp only [G.tr4, tr2, t (mm N _ _), m, s, sub_mul, Matrix.trace_sub, mul_assoc, Matrix.trace_mul_comm (f Y) (f X * _), abs_le] at this ⊢
  --> ⊢ -(4 * (f Q * (f P * (f P * f P))).trace) ≤ (f X * (f X * (f X * f X))).trace - (f Y * (f Y * (f Y * f Y))).trace ∧ (f X * (f X * (f X * f X))).trace - (f Y * (f Y * (f Y * f Y))).trace ≤ 4 * (f Q * (f P * (f P * f P))).trace
  constructor <;> linarith only [this]
lemma tm_comm (i j) : tm o n key v i j = tm o n key v j i := by simp only [tm, At, max_comm, min_comm]
lemma tm_ab (h : ∀ t, |u t| ≤ v t) : Ab N (tm o n key u) (tm o n key v) := fun i _ j _ => (abs_sum_le_sum_abs ..).trans <| rsum_le fun t _ => by
  --> ⊢ |if At (key t) i j then u t * scl o (key t) else 0| ≤ if At (key t) i j then v t * scl o (key t) else 0
  split_ifs; grw [abs_mul, h, abs_of_pos (scl_pos ..)]; /-> h✝ : ¬At (key t) i j  ⊢ |0| ≤ 0 -/ simp
lemma drop (b : ∀ t < n, ka (key t) ≤ kb (key t) ∧ kb (key t) < N) (h : ∀ t, |u t| ≤ w t) (p : Ab N (tm o n key w) P) (z : ℕ → ℕ) :
    |tr4 N (tm o n key u) - tr4 N (tm o n key fun t => if z t = 0 then u t else 0)| ≤
    ∑ t ∈ range n, (if z t = 0 then 0 else |u t|) * (8 * scl o (key t) * mm N P (mm N P P) (ka (key t)) (kb (key t))) := by
  refine ((tm_ab h).tr4 (tm_ab fun t => le_trans (by split_ifs <;> simp) (h t)) (Q := tm o n key fun t => if z t = 0 then 0 else |u t|) ?_).trans ?_
  --> ⊢ Ab N (tm o n key u - tm o n key fun t => if z t = 0 then u t else 0) (tm o n key fun t => if z t = 0 then 0 else |u t|)
  · convert tm_ab (u := fun t => if z t = 0 then 0 else u t) fun _ => ?_ using 1
    --> ⊢ … = tm o n key fun t => if z t = 0 then 0 else u t
    · ext; simp only [Pi.sub_apply, tm, ← sum_sub_distrib]; congr! 1; /-> a✝ : x✝ ∈ range n  ⊢ ((if At (key x✝) x✝² x✝¹ then u x✝ * scl o (key x✝) else 0) - if At (key x✝) x✝² x✝¹ then (if z x✝ = 0 then u x✝ else 0) * scl o (key x✝) else 0) = if At (key x✝) x✝² x✝¹ then (if z x✝ = 0 then 0 else u x✝) * scl o (key x✝) else 0 -/ split_ifs <;> simp
    --> ⊢ |if z x✝ = 0 then 0 else u x✝| ≤ if z x✝ = 0 then 0 else |u x✝|
    split_ifs <;> simp
  --> ⊢ 4 * ∑ i ∈ range N, mm N (tm o n key fun t => if z t = 0 then 0 else |u t|) (mm N (tm o n key w) (mm N (tm o n key w) (tm o n key w))) i i ≤ …
  simp only [mm.eq_1 N _ (mm N _ _), tm.eq_1 o n key fun _ => ite .., sum_mul]; rw [sum_comm_cycle, mul_sum]; refine rsum_le fun t l => ?_
  --> t : ℕ;  l : t < n
  --> ⊢ 4 * ∑ x ∈ range N, ∑ y ∈ range N, (if At (key t) x y then (if z t = 0 then 0 else |u t|) * scl o (key t) else 0) * ∑ k ∈ range N, tm o n key w y k * mm N (tm o n key w) (tm o n key w) k x ≤ (if z t = 0 then 0 else |u t|) * (8 * scl o (key t) * ∑ k ∈ range N, P (ka (key t)) k * mm N P P k (kb (key t)))
  have ⟨x, y⟩ := b t l
  --> x : ka (key t) ≤ kb (key t);  y : kb (key t) < N
  simp only [← mm.eq_1]; grw [← (le_abs_self _).trans (p.mul (p.mul p) _ (x.trans_lt y) _ y)]
  --> ⊢ 4 * ∑ x ∈ range N, ∑ x_1 ∈ range N, (if At (key t) x x_1 then … else 0) * mm N (tm o n key w) (mm N (tm o n key w) (tm o n key w)) x_1 x ≤ (if z t = 0 then 0 else |u t|) * (8 * scl o (key t) * mm N (tm o n key w) (mm N (tm o n key w) (tm o n key w)) (ka (key t)) (kb (key t)))
  have s := @tm_comm o n key w; have a := tm_ab (N := N) (o := o) (n := n) (key := key) h
  --> s : ∀ (i j : ℕ), tm o n key w i j = tm o n key w j i;  a : Ab N (tm o n key u) (tm o n key w)
  generalize tm o n key w = Q at s a
  --> Q : ℕ → ℕ → ℝ;  s : ∀ (i j : ℕ), Q i j = Q j i;  a : Ab N (tm o n key u) Q
  --> ⊢ 4 * ∑ x ∈ range N, ∑ x_1 ∈ range N, … * mm N Q (mm N Q Q) x_1 x ≤ (if z t = 0 then 0 else |u t|) * (8 * scl o (key t) * mm N Q (mm N Q Q) (ka (key t)) (kb (key t)))
  replace a := (abs_nonneg _).trans (a.mul (a.mul a) _ (x.trans_lt y) _ y)
  --> a : 0 ≤ mm N Q (mm N Q Q) (ka (key t)) (kb (key t))
  replace s (i j) : mm N Q (mm N Q Q) i j = mm N Q (mm N Q Q) j i := by simp only [mm, mul_sum]; rw [sum_comm]; congr! 2; simp only [s]; /-> a✝¹ : x✝¹ ∈ range N;  a✝ : x✝ ∈ range N  ⊢ Q i x✝ * (Q x✝¹ x✝ * Q j x✝¹) = Q j x✝¹ * (Q x✝¹ x✝ * Q i x✝) -/ ring
  generalize mm N Q (mm N Q Q) = Q at s a
  --> s : ∀ (i j : ℕ), Q i j = Q j i;  a : 0 ≤ Q (ka (key t)) (kb (key t))
  --> ⊢ 4 * ∑ x ∈ range N, ∑ x_1 ∈ range N, … * Q x_1 x ≤ (if z t = 0 then 0 else |u t|) * (8 * scl o (key t) * Q (ka (key t)) (kb (key t)))
  set d := if z t = 0 then 0 else |u t|
  --> ⊢ 4 * ∑ x ∈ range N, ∑ x_1 ∈ range N, (if At (key t) x x_1 then d * scl o (key t) else 0) * Q x_1 x ≤ d * …
  trans 4 * ∑ i ∈ range N, ∑ j ∈ range N, let c := d * scl o (key t) * Q (ka (key t)) (kb (key t))
    (if j = ka (key t) ∧ i = kb (key t) then c else 0) + if j = kb (key t) ∧ i = ka (key t) then c else 0
  --> ⊢ … ≤ 4 * ∑ i ∈ range N, ∑ j ∈ range N, let c := d * scl o (key t) * Q (ka (key t)) (kb (key t)); (if j = ka (key t) ∧ i = kb (key t) then c else 0) + if j = kb (key t) ∧ i = ka (key t) then c else 0
  · gcongr 3 with i _ j; have : 0 ≤ d * scl o (key t) * Q (ka (key t)) (kb (key t)) := by positivity
    --> i : ℕ;  a✝¹ : i ∈ range N;  j : ℕ;  a✝ : j ∈ range N
    --> ⊢ (if At (key t) i j then d * scl o (key t) else 0) * Q j i ≤ …
    rw [ite_mul, zero_mul, if_ctx_congr .rfl (fun e => by rw [show Q j i = Q (ka (key t)) (kb (key t)) by have := s i j; clear * - this e; grind]) fun _ => rfl]
    --> ⊢ (if At (key t) i j then … else 0) ≤ let c := d * scl o (key t) * Q (ka (key t)) (kb (key t)); …
    generalize d * _ * _ = c at this; clear * - this x; /-> c : ℝ;  this : 0 ≤ c  ⊢ (if At (key t) i j then c else 0) ≤ let c := c; … -/ grind
  --> ⊢ (4 * ∑ i ∈ range N, ∑ j ∈ range N, let c := d * scl o (key t) * Q (ka (key t)) (kb (key t)); (if j = ka (key t) ∧ i = kb (key t) then c else 0) + if j = kb (key t) ∧ i = ka (key t) then c else 0) ≤ …
  simp [sum_add_distrib, ite_and, y, x.trans_lt y]; /-> ⊢ 4 * (… + d * scl o (key t) * Q (ka (key t)) (kb (key t))) ≤ … -/ linarith only
lemma uniq_sum {P : ℕ → Prop} [DecidablePred P] (h : ∀ i < n, ∀ j < n, P i → P j → i = j) :
    (∀ v : ℕ → ℝ, ∑ i ∈ range n, (if P i then v i else 0) = 0) ∨ ∃ j < n, P j ∧ ∀ v : ℕ → ℝ, ∑ i ∈ range n, (if P i then v i else 0) = v j := by
  obtain ⟨j, a, b⟩ | e := em (∃ j < n, P j)
  --> j : ℕ;  a : j < n;  b : P j
  exacts [.inr ⟨j, a, b, fun _ => by rw [sum_eq_single j] <;> grind⟩, .inl fun _ => sum_eq_zero (by grind)]
lemma tw_eq (x) : tw x = x / 2 * 2 + (1 - x % 2) := by rw [tw]; /-> ⊢ x + 1 - x % 2 * 2 = x / 2 * 2 + (1 - x % 2) -/ om
structure Tri (N n : ℕ) (key : ℕ → ℕ) : Prop where
  b : ∀ t < n, ka (key t) ≤ kb (key t) ∧ kb (key t) < N
  s (i j) : i ≤ j → j < n → kb (key i) ≤ kb (key j)
  u (a b) : ∀ i < n, ∀ j < n, At (key i) a b → At (key j) a b → i = j

def UpB (N o : ℕ) (P : ℕ → ℕ → ℝ) := ∀ a < N, ∑ b ∈ range N, (if a < b then P a b * hw o b else 0) ≤ sd 17 (o + a) / 2 ^ (58 + uh (o + a) / 64)
lemma Starts.spec (S : Starts) (h : S.n < 2 ^ 27) (m : ∀ i j, i ≤ j → j < S.n → S.key i ≤ S.key j) (b : ∀ i < S.n, S.key i < NX) (a) :
    S.out a ≤ S.n ∧ Ico (S.out a) (S.out (a + 1)) = {p ∈ range S.n | S.key p = a} := by
  have lo (u) : S.out u ≤ S.n ∧ ∀ i < S.n, i < S.out u ↔ S.key i < u := by
    have := S.ow.spec h (fun i j _ => by have := m (i - 1) (j - 1); have := b (i - 1); simp only [ow_cum, c]; om) monotone_id (by simp [c]) (k := min u NX) (by simp [c, idn])
    --> this : have i := S.ow.sc.t (min u 65536 + 1); i < S.ow.n ∧ S.ow.cum i ≤ S.ow.pt (min u 65536) ∧ S.ow.pt (min u 65536) < S.ow.cum (i + 1)
    simp only [← out_def, ow_n, ow_cum, ow_pt, c, idn, Nat.add_sub_cancel] at this; generalize S.out u = r at this
    --> r : ℕ
    --> this : r < S.n + 1 ∧ (if r = 0 then 0 else if r ≤ S.n then S.key (r - 1) + 1 else 131072) ≤ min u 65536 ∧ min u 65536 < if r + 1 = 0 then 0 else if r + 1 ≤ S.n then S.key r + 1 else 131072
    --> ⊢ r ≤ S.n ∧ ∀ i < S.n, i < r ↔ S.key i < u
    exact ⟨by om, fun i l => by have := m i (r - 1); have := m r i; have := b i l; /-> i : ℕ;  l : i < S.n;  this✝¹ : i ≤ r - 1 → r - 1 < S.n → S.key i ≤ S.key (r - 1);  this✝ : r ≤ i → i < S.n → S.key r ≤ S.key i;  this : S.key i < 65536 -/ om⟩
  refine ⟨(lo a).1, ?_⟩; ext p; have := (lo a).2 p; have := (lo (a + 1)).2 p; have := (lo (a + 1)).1; simp; /-> p : ℕ;  this✝¹ : p < S.n → (p < S.out a ↔ S.key p < a);  this✝ : p < S.n → (p < S.out (a + 1) ↔ S.key p < a + 1);  this : S.out (a + 1) ≤ S.n  ⊢ S.out a ≤ p ∧ p < S.out (a + 1) ↔ p < S.n ∧ S.key p = a -/ om
namespace Trim
variable (S : Trim)
lemma ia_eq (x) : S.ia x = if x % 2 = 0 then kb (S.key (x / 2)) else ka (S.key (x / 2)) := by rw [ia, ka, kb]; /-> ⊢ (if x % 2 = 0 then S.key (x / 2) / 1073741824 else S.key (x / 2) / 16384) % 65536 = if x % 2 = 0 then S.key (x / 2) / 1073741824 % 65536 else S.key (x / 2) / 16384 % 65536 -/ split_ifs <;> rfl
lemma ia_two (i) : S.ia (2 * i) = kb (S.key i) ∧ S.ia (2 * i + 1) = ka (S.key i) ∧ tw (2 * i) = 2 * i + 1 ∧ tw (2 * i + 1) = 2 * i ∧ (2 * i + 1) / 2 = i ∧
    S.ok (2 * i) = 1 ∧ S.ok (2 * i + 1) = if ka (S.key i) < kb (S.key i) then 1 else 0 := by
  simp [ia_eq, ok, tw, Nat.mul_add_div]; generalize ka _ = a, kb _ = b; /-> a b : ℕ  ⊢ min (b - a) 1 = if a < b then 1 else 0 -/ om
lemma at_eq (h : Tri N S.n S.key) {x} (l : x < 2 * S.n) : At (S.key (x / 2)) (S.ia x) (S.ia (tw x)) ∧ (S.ia x < N ∧ S.ia (tw x) < N) ∧ (0 < S.ok x → (x % 2 = 0 ↔ S.ia (tw x) ≤ S.ia x)) := by
  obtain ⟨i, rfl | rfl⟩ := x.even_or_odd' <;> have := h.b i (by om) <;> simp [At, S.ia_two, this, Nat.pos_iff_ne_zero] <;> om
lemma tm_eq (h : Tri N S.n S.key) (o v) : tm o S.n S.key v = sm (2 * S.n) S.ia (S.ia <| tw ·) fun x => S.ok x * (v (x / 2) * scl o (S.key (x / 2))) := by
  ext a b; refine .trans ?_ ((sum_grid 2 S.n fun i j => let x := 2 * i + j; if S.ia x = a ∧ S.ia (tw x) = b then S.ok x * (v (x / 2) * scl o (S.key (x / 2))) else 0).symm.trans
    (by simp only [Nat.div_add_mod, sm]))
  --> a b : ℕ
  --> ⊢ tm o S.n S.key v a b = ∑ i ∈ range S.n, ∑ j ∈ range 2, let x := 2 * i + j; if S.ia x = a ∧ S.ia (tw x) = b then … else 0
  refine rsum_eq fun i l => ?_
  --> i : ℕ;  l : i < S.n  ⊢ (if At (S.key i) a b then v i * scl o (S.key i) else 0) = …
  have := (h.b i l).1; simp [sum_range_succ, S.ia_two]; clear * - this; /-> this : ka (S.key i) ≤ kb (S.key i)  ⊢ … = (if kb (S.key i) = a ∧ ka (S.key i) = b then v i * scl o (S.key i) else 0) + if ka (S.key i) = a ∧ kb (S.key i) = b then if ka (S.key i) < kb (S.key i) then v i * scl o (S.key i) else 0 else 0 -/ grind
end Trim
lemma At.hh {k a b} (h : At k a b) (o) : hh o (ka k) (kb k) = hh o a b := by
  rw [← h.1, ← h.2]; /-> ⊢ Numerics.hh o (min a b) (max a b) = Numerics.hh o a b -/ obtain h | h := le_total a b <;> simp [h, Numerics.hh, add_comm]

variable [F : Fact Facts]
lemma lgu_le (v : ℕ) : v ≤ tw2 (lgu v) := by
  fun_induction lgu v with
  --> h : v < 4096  ⊢ ↑v ≤ tw2 ↑(lgt v)
  | case1 v h => exact F.1.2.2.1.2.2.2.1 v h
  --> h✝ : ¬v < 4096;  ih : ↑(v / 64 + 1) ≤ tw2 ↑(lgu (v / 64 + 1))  ⊢ ↑v ≤ tw2 ↑(lgu (v / 64 + 1) + 384)
  | case2 v _ ih => grw [Nat.cast_add, ← tw2_mul, ← ih, show (384 : ℕ) = ((6 : ℕ) * 64 : ℝ) by norm_num, ← two_tw]; norm_cast; /-> ⊢ v ≤ (v / 64 + 1) * 2 ^ 6 -/ om
lemma Trim.spec (S : Trim) (h : Tri N S.n S.key) (up : UpB N S.o (tm S.o S.n S.key fun t => (S.val t / 2 : ℕ))) (l : S.n < 2 ^ 23) (e0 : 0 < S.e) : 2 ^ 25 * fval S.wt *
    |tr4 N (tm S.o S.n S.key (zv <| S.val ·)) - tr4 N (tm S.o S.n S.key fun t => if S.sz t = 0 then zv (S.val t) else 0)| ≤ S.err / 2 ^ cfg 5 := by
  let P := tm S.o S.n S.key fun t => (S.val t / 2 : ℕ)
  have p0 (a b) : 0 ≤ P a b := by unfold P tm; /-> ⊢ 0 ≤ ∑ t ∈ range S.n, if At (S.key t) a b then (fun t => ↑(S.val t / 2)) t * scl S.o (S.key t) else 0 -/ positivity
  have mx (n i) (l : i < n) : S.val i / 2 ≤ S.mx.t n := by induction n, l using Nat.le_induction <;> rw [Scan.succ, mx_f, mf] <;> om
  have p1 (a b) : P a b ≤ tw2 (lgu (S.mx.t S.n)) / 2 ^ 58 * (hw S.o a * hw S.o b) := by
    obtain e | ⟨i, l, k, e⟩ := uniq_sum (h.u a b) <;> simp only [P, tm, e]; /-> e : ∀ (v : ℕ → ℝ), (∑ i ∈ range S.n, if At (S.key i) a b then v i else 0) = 0  ⊢ 0 ≤ tw2 ↑(lgu (S.mx.t S.n)) / 2 ^ 58 * (hw S.o a * hw S.o b) -/ positivity
    --> i : ℕ;  l : i < S.n;  k : At (S.key i) a b
    --> e : ∀ (v : ℕ → ℝ), (∑ i ∈ range S.n, if At (S.key i) a b then v i else 0) = v i
    --> ⊢ ↑(S.val i / 2) * scl S.o (S.key i) ≤ tw2 ↑(lgu (S.mx.t S.n)) / 2 ^ 58 * (hw S.o a * hw S.o b)
    grw [mx _ i l, ← lgu_le, scl_eq, k.hh]; simp only [hh, hw, pow_add]; field_simp; /-> ⊢ ↑(S.mx.t S.n) ≤ ↑(S.mx.t S.n) -/ rfl
  have q (a) (k : a < N) : ∑ b ∈ range N, P a b * hw S.o b ≤ tw2 (S.q a) / 2 ^ 122 * 2 ^ (uh (S.o + a) / 64) := by
    simp only [q]; generalize e : _ + sd 17 _ = x
    --> x : ℕ
    --> e : ∑ i ∈ range (S.lo.out (a + 1) - S.lo.out a), (S.val (S.lo.out a + i) / 2 / S.dv (ka (S.key (S.lo.out a + i))) + 1) + sd 17 (S.o + a) = x
    --> ⊢ ∑ b ∈ range N, P a b * hw S.o b ≤ tw2 ↑(lgu x + 4096 - uh (S.o + a) / 64 * 128) / 2 ^ 122 * 2 ^ (uh (S.o + a) / 64)
    trans x / 2 ^ (58 + uh (S.o + a) / 64); swap
    --> ⊢ ↑x / 2 ^ (58 + uh (S.o + a) / 64) ≤ …
    · grw [lgu_le x]; simp only [two_tw, tw2_div, tw2_mul]
      --> ⊢ tw2 (↑(lgu x) - ↑(58 + uh (S.o + a) / 64) * 64) ≤ tw2 (… - ↑122 * 64 + ↑(uh (S.o + a) / 64) * 64)
      have := @le_tsub_add ℕ _ _ _ _ (uh (S.o + a) / 64 * 128) (lgu x + 4096)
      --> this : lgu x + 4096 ≤ lgu x + 4096 - uh (S.o + a) / 64 * 128 + uh (S.o + a) / 64 * 128
      generalize uh _ / 64 = z at *; rify at this; /-> z : ℕ;  this : ↑(lgu x) + 4096 ≤ ↑(lgu x + 4096 - z * 128) + ↑z * 128  ⊢ tw2 (↑(lgu x) - ↑(58 + z) * 64) ≤ tw2 (↑(lgu x + 4096 - z * 128) - ↑122 * 64 + ↑z * 64) -/ exact tw2_le (by push_cast; /-> ⊢ ↑(lgu x) - (58 + ↑z) * 64 ≤ ↑(lgu x + 4096 - z * 128) - 122 * 64 + ↑z * 64 -/ linarith only [this])
    --> ⊢ ∑ b ∈ range N, P a b * hw S.o b ≤ ↑x / 2 ^ (58 + uh (S.o + a) / 64)
    rw [← sum_Ico_eq_sum_range fun i => S.val i / 2 / S.dv (ka (S.key i)) + 1,
      (S.lo.spec (l.trans (by simp)) (by simpa [ib] using h.s) (by simp only [lo_key, ib, kb]; om) a).2, sum_filter] at e
    --> e : (∑ a_1 ∈ range S.lo.n, if S.lo.key a_1 = a then S.val a_1 / 2 / S.dv (ka (S.key a_1)) + 1 else 0) + sd 17 (S.o + a) = x
    grw [← e, Nat.cast_add, add_div, ← up a k, ← sub_le_iff_le_add, ← sum_sub_distrib, Nat.cast_sum, sum_div]
    --> ⊢ ∑ x ∈ range N, (P a x * hw S.o x - if a < x then tm S.o S.n S.key (fun t => ↑(S.val t / 2)) a x * hw S.o x else 0) ≤ ∑ i ∈ range S.lo.n, ↑(if S.lo.key i = a then S.val i / 2 / S.dv (ka (S.key i)) + 1 else 0) / 2 ^ (58 + uh (S.o + a) / 64)
    trans ∑ b ∈ range N, P a b * if b ≤ a then hw S.o b else 0; gcongr 1 with b; /-> b : ℕ;  a✝ : b ∈ range N  ⊢ (P a b * hw S.o b - if a < b then tm S.o S.n S.key (fun t => ↑(S.val t / 2)) a b * hw S.o b else 0) ≤ P a b * if b ≤ a then hw S.o b else 0 -/ by_cases c : a < b <;> simp [← not_lt, c, P]
    --> ⊢ (∑ b ∈ range N, P a b * if b ≤ a then hw S.o b else 0) ≤ …
    simp only [P, tm, sum_mul, lo_key, ib, ite_zero_mul_ite_zero, show ∀ k b, At k a b ∧ b ≤ a ↔ b = ka k ∧ kb k = a ∧ ka k ≤ kb k by unfold At; /-> ⊢ ∀ (k b : ℕ), (max a b = kb k ∧ min a b = ka k) ∧ b ≤ a ↔ b = ka k ∧ kb k = a ∧ ka k ≤ kb k -/ om]
    --> ⊢ (∑ x ∈ range N, ∑ x_1 ∈ range S.n, if x = ka (S.key x_1) ∧ kb (S.key x_1) = a ∧ ka (S.key x_1) ≤ kb (S.key x_1) then ↑(S.val x_1 / 2) * scl S.o (S.key x_1) * hw S.o x else 0) ≤ ∑ x ∈ range S.lo.n, ↑(if kb (S.key x) = a then S.val x / 2 / S.dv (ka (S.key x)) + 1 else 0) / 2 ^ (58 + uh (S.o + a) / 64)
    rw [sum_comm]; refine rsum_le fun x l => ?_
    --> e : (∑ a_1 ∈ range S.lo.n, if S.lo.key a_1 = a then S.val a_1 / 2 / S.dv (ka (S.key a_1)) + 1 else 0) + sd 17 (S.o + a) = x✝
    --> l : x < S.n
    --> ⊢ (∑ x_1 ∈ range N, if x_1 = ka (S.key x) ∧ kb (S.key x) = a ∧ ka (S.key x) ≤ kb (S.key x) then ↑(S.val x / 2) * scl S.o (S.key x) * hw S.o x_1 else 0) ≤ …
    have b := h.b x l; simp only [ite_and, sum_ite_eq', mem_range, b, b.1.trans_lt b.2, if_true]
    --> b : ka (S.key x) ≤ kb (S.key x) ∧ kb (S.key x) < N
    --> ⊢ (if kb (S.key x) = a then ↑(S.val x / 2) * scl S.o (S.key x) * hw S.o (ka (S.key x)) else 0) ≤ …
    split_ifs with e; swap; /-> e : ¬kb (S.key x) = a  ⊢ 0 ≤ ↑0 / 2 ^ (58 + uh (S.o + a) / 64) -/ simp
    --> e : kb (S.key x) = a  ⊢ … ≤ ↑(S.val x / 2 / S.dv (ka (S.key x)) + 1) / 2 ^ (58 + uh (S.o + a) / 64)
    grw [Nat.cast_succ, ← (fdiv _ (S.dv _)).2, scl_eq, e, hh, hw, dv, p2]; push_cast; simp only [pow_add, pow_mul]; field_simp; /-> ⊢ ↑(S.val x / 2) ≤ ↑(S.val x / 2) -/ rfl
  grw [drop h.b (fun t => (zv_abs _).le) (P := P) (tm_ab (by simp)), err, Nat.cast_sum, sum_div, mul_sum]; refine rsum_le fun i l => ?_
  --> i : ℕ;  l : i < S.n
  --> ⊢ 2 ^ 25 * fval S.wt * ((if S.sz i = 0 then 0 else |zv (S.val i)|) * (8 * scl S.o (S.key i) * mm N P (mm N P P) (ka (S.key i)) (kb (S.key i)))) ≤ ↑(S.sz i) / 2 ^ cfg 5
  split_ifs with z; /-> z : S.sz i = 0  ⊢ 2 ^ 25 * fval S.wt * (0 * …) ≤ ↑(S.sz i) / 2 ^ cfg 5 -/ simp [z]
  --> z : ¬S.sz i = 0  ⊢ 2 ^ 25 * fval S.wt * (|zv (S.val i)| * …) ≤ ↑(S.sz i) / 2 ^ cfg 5
  have a := q _ ((h.b i l).1.trans_lt (h.b i l).2); have b := q _ (h.b i l).2
  --> a : ∑ b ∈ range N, P (ka (S.key i)) b * hw S.o b ≤ tw2 ↑(S.q (ka (S.key i))) / 2 ^ 122 * 2 ^ (uh (S.o + ka (S.key i)) / 64)
  --> b : ∑ b ∈ range N, P (kb (S.key i)) b * hw S.o b ≤ tw2 ↑(S.q (kb (S.key i))) / 2 ^ 122 * 2 ^ (uh (S.o + kb (S.key i)) / 64)
  have : mm N P (mm N P P) (ka (S.key i)) (kb (S.key i)) ≤ tw2 (lgu (S.mx.t S.n)) / 2 ^ 58 * _ := le_trans ?_ (mul_le_mul_of_nonneg_left
    (mul_le_mul a b (sum_nonneg fun _ _ => by grw [← p0, zero_mul]) (by positivity)) (by positivity)); swap
  --> ⊢ … ≤ tw2 ↑(lgu (S.mx.t S.n)) / 2 ^ 58 * ((∑ b ∈ range N, P (ka (S.key i)) b * hw S.o b) * ∑ b ∈ range N, P (kb (S.key i)) b * hw S.o b)
  · rw [sum_mul_sum]; simp only [mm, mul_sum]; gcongr 2 with c _ d
    --> c : ℕ;  a✝¹ : c ∈ range N;  d : ℕ;  a✝ : d ∈ range N
    --> ⊢ P (ka (S.key i)) c * (P c d * P d (kb (S.key i))) ≤ tw2 ↑(lgu (S.mx.t S.n)) / 2 ^ 58 * (P (ka (S.key i)) c * hw S.o c * (P (kb (S.key i)) d * hw S.o d))
    have := p0 (ka (S.key i)) c; have := p0 d (kb (S.key i))
    --> this✝ : 0 ≤ P (ka (S.key i)) c;  this : 0 ≤ P d (kb (S.key i))
    grw [p1 c d, show P d _ = P _ d from tm_comm ..]; /-> ⊢ P (ka (S.key i)) c * (tw2 ↑(lgu (S.mx.t S.n)) / 2 ^ 58 * (hw S.o c * hw S.o d) * P (kb (S.key i)) d) ≤ … -/ linarith only
  --> this : mm N P (mm N P P) (ka (S.key i)) (kb (S.key i)) ≤ tw2 ↑(lgu (S.mx.t S.n)) / 2 ^ 58 * (tw2 ↑(S.q (ka (S.key i))) / 2 ^ 122 * 2 ^ (uh (S.o + ka (S.key i)) / 64) * (tw2 ↑(S.q (kb (S.key i))) / 2 ^ 122 * 2 ^ (uh (S.o + kb (S.key i)) / 64)))
  rw [e_def, tsub_pos_iff_lt] at e0
  --> e0 : lgu (S.mx.t S.n) + 64 * cfg 5 < flog S.wt + 21184
  simp only [sz] at z ⊢; generalize hy : _ - S.e = y at z
  --> y : ℕ;  hy : lgu (S.val i / 2) + S.q (kb (S.key i)) + S.q (ka (S.key i)) - S.e = y
  --> z : ¬(if 512 ≤ y then 0 else pwt y) = 0  ⊢ … ≤ ↑(if 512 ≤ y then 0 else pwt y) / 2 ^ cfg 5
  split_ifs at z ⊢ with k; /-> k : 512 ≤ y;  z : ¬0 = 0  ⊢ … ≤ ↑0 / 2 ^ cfg 5 -/ simp at z
  --> k : ¬512 ≤ y;  z : ¬pwt y = 0  ⊢ … ≤ ↑(pwt y) / 2 ^ cfg 5
  replace hy := tsub_le_iff_left.1 hy.le; rw [e_def] at hy; rify [e0] at hy
  --> hy : ↑(lgu (S.val i / 2)) + ↑(S.q (kb (S.key i))) + ↑(S.q (ka (S.key i))) ≤ ↑(flog S.wt) + 21184 - (↑(lgu (S.mx.t S.n)) + 64 * ↑(cfg 5)) + ↑y
  grw [this, ← F.1.2.2.1.2.2.2.2.1 y (by om), zv_abs, lgu_le (_ / 2), flog_le, scl_eq, hh, mul_one_div, show (8 : ℝ) = 2 ^ 3 by norm_num]
  --> ⊢ 2 ^ 25 * tw2 (64 - ↑(flog S.wt)) * (tw2 ↑(lgu (S.val i / 2)) * (2 ^ 3 / 2 ^ (58 + (uh (S.o + ka (S.key i)) / 64 + uh (S.o + kb (S.key i)) / 64)) * (tw2 ↑(lgu (S.mx.t S.n)) / 2 ^ 58 * (tw2 ↑(S.q (ka (S.key i))) / 2 ^ 122 * 2 ^ (uh (S.o + ka (S.key i)) / 64) * (tw2 ↑(S.q (kb (S.key i))) / 2 ^ 122 * 2 ^ (uh (S.o + kb (S.key i)) / 64)))))) ≤ tw2 ↑y / 2 ^ cfg 5
  simp only [two_tw, tw2_div, tw2_mul]; /-> ⊢ tw2 (↑25 * 64 + (64 - ↑(flog S.wt)) + (↑(lgu (S.val i / 2)) + (↑3 * 64 - ↑… * 64 + (↑(lgu (S.mx.t S.n)) - ↑58 * 64 + (↑(S.q (ka (S.key i))) - ↑122 * 64 + ↑(uh (S.o + ka (S.key i)) / 64) * 64 + (↑(S.q (kb (S.key i))) - ↑122 * 64 + ↑(uh (S.o + kb (S.key i)) / 64) * 64)))))) ≤ tw2 (↑y - ↑(cfg 5) * 64) -/ exact tw2_le (by push_cast; /-> ⊢ 25 * 64 + (64 - ↑(flog S.wt)) + (↑(lgu (S.val i / 2)) + (3 * 64 - (58 + (↑(uh (S.o + ka (S.key i)) / 64) + ↑(uh (S.o + kb (S.key i)) / 64))) * 64 + (↑(lgu (S.mx.t S.n)) - 58 * 64 + (↑(S.q (ka (S.key i))) - 122 * 64 + … + (↑(S.q (kb (S.key i))) - 122 * 64 + …))))) ≤ ↑y - ↑(cfg 5) * 64 -/ linarith only [hy])

namespace Leaf
variable (S : Leaf)
theorem spec (h : Tri N S.t.n S.t.key) (up : UpB N S.t.o (tm S.t.o S.t.n S.t.key fun t => (S.t.val t / 2 : ℕ))) (hN : N ≤ NX) {κ} (hκ : |κ| ≤ 2 ^ 25 * fval S.wt) (g : S.t.n < 2 ^ 23 ∧ S.cu.he.tot < 2 ^ 27 ∧ S.pr.fl.tot < 2 ^ 24 ∧ 0 < S.t.e ∧
    ∀ p < S.m, 0 < S.fv p ∧ 0 < S.ga.t (p + 1) ∧ 0 < S.T.t (p + 1) ∧ S.t.so.out p % CI < S.m ∧ S.t.so.out p = S.t.so.w (S.t.so.out p % CI) / CI ∧
      (p = 0 ∨ S.t.so.out (p - 1) < S.t.so.out p ∧ S.sa (p - 1) ≤ S.sa p)) :
    κ * tr4 N (tm S.t.o S.t.n S.t.key (zv <| S.t.val ·)) ≤ κ * S.pr.out + S.cu.err / 2 ^ cfg 6 + S.t.err / 2 ^ cfg 5 := by
  obtain ⟨n, g1, g2, g3, g⟩ := g
  --> n : S.t.n < 2 ^ 23;  g1 : S.cu.he.tot < 2 ^ 27;  g2 : S.pr.fl.tot < 2 ^ 24;  g3 : 0 < S.t.e
  --> g : ∀ p < S.m, 0 < S.fv p ∧ 0 < S.ga.t (p + 1) ∧ 0 < S.T.t (p + 1) ∧ S.t.so.out p % 4194304 < S.m ∧ S.t.so.out p = S.t.so.w (S.t.so.out p % 4194304) / 4194304 ∧ (p = 0 ∨ S.t.so.out (p - 1) < S.t.so.out p ∧ S.sa (p - 1) ≤ S.sa p)
  have t := S.t.spec h up n g3
  --> t : 2 ^ 25 * fval S.t.wt * |tr4 N (tm S.t.o S.t.n S.t.key fun x => zv (S.t.val x)) - tr4 N (tm S.t.o S.t.n S.t.key fun t => if S.t.sz t = 0 then zv (S.t.val t) else 0)| ≤ ↑S.t.err / 2 ^ cfg 5
  generalize hM : tm _ _ _ (fun t => if S.t.sz t = 0 then _ else _) = M at t
  --> M : ℕ → ℕ → ℝ;  hM : (tm S.t.o S.t.n S.t.key fun t => if S.t.sz t = 0 then zv (S.t.val t) else 0) = M
  --> t : 2 ^ 25 * fval S.t.wt * |… - tr4 N M| ≤ ↑S.t.err / 2 ^ cfg 5
  grw [t_wt, ← hκ, ← abs_mul, ← le_abs_self] at t
  --> t : κ * (tr4 N (tm S.t.o S.t.n S.t.key fun x => zv (S.t.val x)) - tr4 N M) ≤ ↑S.t.err / 2 ^ cfg 5
  suffices κ * tr4 N M ≤ κ * S.pr.out + 1 / 2 ^ cfg 6 * S.cu.err + 0 by rw [one_div_mul_eq_div] at this; /-> this : κ * tr4 N M ≤ κ * S.pr.out + ↑S.cu.err / 2 ^ cfg 6 + 0 -/ linarith only [this, t]
  have n2 : S.t.ex.n ≤ 2 ^ 27 := by rw [Trim.ex_n]; /-> ⊢ 2 * S.t.n ≤ 2 ^ 27 -/ om
  have m : S.m < 2 ^ 27 := by grw [m_def, S.t.ex.tot_le fun _ => by rw [Trim.ex_c, Trim.kp, Trim.ok]; om, Trim.ex_n]; /-> ⊢ 2 * S.t.n < 2 ^ 27 -/ om
  have so (p) (l : p + 1 < S.m) := (g _ l).2.2.2.2.2.resolve_left (by simp)
  --> so : ∀ (p : ℕ), p + 1 < S.m → S.t.so.out (p + 1 - 1) < S.t.so.out (p + 1) ∧ S.sa (p + 1 - 1) ≤ S.sa (p + 1)
  have inc (p) (l : p + 1 < S.m) : ((S.t.so.w (S.t.so.out p % CI) / CI : ℕ) : ℤ) < (S.t.so.w (S.t.so.out (p + 1) % CI) / CI : ℕ) := by
    rw [← (g _ l).2.2.2.2.1, ← (g _ (by om)).2.2.2.2.1]; /-> ⊢ ↑(S.t.so.out p) < ↑(S.t.so.out (p + 1)) -/ exact Nat.cast_lt.2 (so p l).1
  have it (p) (l : p < S.m) : S.t.it p / 2 < S.t.n ∧ At (S.t.key (S.t.it p / 2)) (S.sa p) (S.tb p) ∧ (S.sa p < N ∧ S.tb p < N) ∧ (S.t.it p % 2 = 0 ↔ S.tb p ≤ S.sa p) := by
    have a := S.t.ex.pos n2 (m_def S ▸ (g p l).2.2.2.1)
    --> a : S.t.ex.own (S.t.so.out p % 4194304) < S.t.ex.n ∧ S.t.so.out p % 4194304 - S.t.ex.cum.t (S.t.ex.own (S.t.so.out p % 4194304)) < S.t.ex.c (S.t.ex.own (S.t.so.out p % 4194304))
    rw [← Trim.it, Trim.ex_c, Trim.kp, Trim.ex_n] at a; rw [sa, tb]; have ⟨b, c, d⟩ := S.t.at_eq h a.1; exact ⟨by om, b, c, d (by om)⟩
  have vr (p) (l : p < S.m) : S.vr p = zv (S.t.val (S.t.it p / 2)) * scl S.t.o (S.t.key (S.t.it p / 2)) := by
    rw [scl_eq, (it p l).2.1.hh]; simp [vr, un, zv, sg_eq, Nat.mul_add_div]; /-> ⊢ ↑(S.val (S.t.it p / 2) / 2) * ((1 - 2 * ↑(S.val (S.t.it p / 2) % 2)) / 2 ^ (58 + hh S.o (S.sa p) (S.tb p))) = (1 - 2 * ↑(S.val (S.t.it p / 2) % 2)) * ↑(S.val (S.t.it p / 2) / 2) * (2 ^ (58 + hh S.o (S.sa p) (S.tb p)))⁻¹ -/ ring
  have eM : M = sm S.m S.sa S.tb S.vr := by
    ext a b; let f (x) := if S.t.ia x = a ∧ S.t.ia (tw x) = b then zv (S.t.val (x / 2)) * scl S.t.o (S.t.key (x / 2)) else 0
    --> a b : ℕ  ⊢ M a b = sm S.m S.sa S.tb S.vr a b
    rw [← hM, S.t.tm_eq h]
    --> ⊢ sm (2 * S.t.n) S.t.ia (fun x => S.t.ia (tw x)) (fun x => ↑(S.t.ok x) * ((if S.t.sz (x / 2) = 0 then zv (S.t.val (x / 2)) else 0) * scl S.t.o (S.t.key (x / 2)))) a b = sm S.m S.sa S.tb S.vr a b
    refine .trans (rsum_eq fun x _ => ?_) (((sum_perm (g · · |>.2.2.2.1) (fun x => (S.t.so.w x / CI : ℕ)) inc _).trans (m_def S ▸ S.t.ex.sum' n2 f)).symm.trans (rsum_eq fun p l => ?_))
    --> x : ℕ;  x✝ : x < 2 * S.t.n
    --> ⊢ (if S.t.ia x = a ∧ (fun x => S.t.ia (tw x)) x = b then … x else 0) = ↑(S.t.ex.c x) * f x
    · by_cases z : S.t.sz (x / 2) = 0 <;> simp [Trim.kp, f, Nat.pos_iff_ne_zero, z]
    --> p : ℕ;  l : p < S.m
    --> ⊢ f (S.t.ex.own (S.t.so.out p % 4194304)) = if S.sa p = a ∧ S.tb p = b then S.vr p else 0
    simp only [f, vr p l, sa, tb, Trim.it]
  have un (a b p) (l : p < S.m) (q) (k : q < S.m) (x : S.sa p = a ∧ S.tb p = b) (y : S.sa q = a ∧ S.tb q = b) : p = q := by
      have u := it p l; have v := it q k; rw [x.1, x.2] at u; rw [y.1, y.2] at v
      --> u : S.t.it p / 2 < S.t.n ∧ At (S.t.key (S.t.it p / 2)) a b ∧ (a < N ∧ b < N) ∧ (S.t.it p % 2 = 0 ↔ b ≤ a)
      --> v : S.t.it q / 2 < S.t.n ∧ At (S.t.key (S.t.it q / 2)) a b ∧ (a < N ∧ b < N) ∧ (S.t.it q % 2 = 0 ↔ b ≤ a)
      have e : S.t.it p = S.t.it q := by have := h.u a b _ u.1 _ v.1 u.2.1 v.2.1; have u := u.2.2.2.trans v.2.2.2.symm; clear * - this u; /-> this : S.t.it p / 2 = S.t.it q / 2;  u : S.t.it p % 2 = 0 ↔ S.t.it q % 2 = 0 -/ om
      have o (p q) (l : q < S.m) (e : S.t.it p = S.t.it q) : S.t.so.out q % CI ≤ S.t.so.out p % CI := not_lt.1 fun a =>
        ((S.t.ex.mono n2 a (m_def S ▸ (g q l).2.2.2.1)).2 (by rw [Trim.ex_c, Trim.kp, Trim.ok]; split_ifs <;> simp)).ne (by simpa only [Trim.it] using e)
      exact inc_inj (f := fun p => (S.t.so.w (S.t.so.out p % CI) / CI : ℕ)) inc l k (by simp only [(o p q k e).antisymm (o q p l e.symm)])
  have FM (F : ℝ → ℝ) (z : F 0 = 0) (a b) : F (M a b) = sm S.m S.sa S.tb (F <| S.vr ·) a b := by
    obtain e | ⟨_, _, _, e⟩ := uniq_sum (un a b) <;> simp only [eM, sm, e, z]
  have mo (i j a) (l : j < S.m) := mono_on (f := S.sa) (n := j) (fun p _ => (so p (by om)).2) i j a le_rfl
  --> mo : ∀ (i j : ℕ), i ≤ j → j < S.m → S.sa i ≤ S.sa j
  have lo := S.lo.spec m mo fun p l => (it p l).2.2.1.1.trans_le hN
  --> lo : ∀ (a : ℕ), S.lo.out a ≤ S.lo.n ∧ Ico (S.lo.out a) (S.lo.out (a + 1)) = {p ∈ range S.lo.n | S.lo.key p = a}
  simp only [lo_n, lo_key] at lo
  --> lo : ∀ (a : ℕ), S.lo.out a ≤ S.m ∧ Ico (S.lo.out a) (S.lo.out (a + 1)) = {x ∈ range S.m | S.sa x = a}
  obtain ⟨s, hs⟩ : ∃ s : ℕ → ℕ, ∀ a, S.lo.out a * FW + (S.lo.out (a + 1) - S.lo.out a) = s a := ⟨_, fun _ => rfl⟩
  have ls (a) := (ls_def S a).trans (hs a); have ico (a) := (lo a).2
  --> ls : ∀ (a : ℕ), S.ls a = s a
  --> ico : ∀ (a : ℕ), Ico (S.lo.out a) (S.lo.out (a + 1)) = {x ∈ range S.m | S.sa x = a}
  have row (a) (F : ℝ → ℕ → ℝ) (z : ∀ t, F 0 t = 0) : ∑ p ∈ Ico (S.lo.out a) (S.lo.out (a + 1)), F (S.vr p) (S.tb p) = ∑ b ∈ range N, F (M a b) b := by
    simp only [fun b => FM (F · b) (z b), sm]; rw [ico, sum_filter, sum_comm]; /-> ⊢ (∑ a_1 ∈ range S.m, if S.sa a_1 = a then F (S.vr a_1) (S.tb a_1) else 0) = ∑ y ∈ range S.m, ∑ x ∈ range N, if S.sa y = a ∧ S.tb y = x then F (S.vr y) x else 0 -/ exact rsum_eq fun p l => by simp [ite_and, it p l]
  replace hs (a) : s a / FW = S.lo.out a ∧ s a % FW = S.lo.out (a + 1) - S.lo.out a := by
    have := card_le_card_of_injOn (s := Ico (S.lo.out a) (S.lo.out (a + 1))) (t := range N) S.tb (fun p => by simp +contextual [ico, it]) fun p x q y e => by
      --> p : ℕ;  x : p ∈ ↑(Ico (S.lo.out a) (S.lo.out (a + 1)));  q : ℕ
      --> y : q ∈ ↑(Ico (S.lo.out a) (S.lo.out (a + 1)));  e : S.tb p = S.tb q  ⊢ p = q
      simp [ico] at x y; /-> x : p < S.m ∧ S.sa p = a;  y : q < S.m ∧ S.sa q = a -/ exact un _ _ p x.1 q y.1 ⟨x.2, e⟩ ⟨y.2, rfl⟩
    --> this : #(Ico (S.lo.out a) (S.lo.out (a + 1))) ≤ #(range N)
    have e := hs a; simp at this; clear * - this e hN; /-> e : S.lo.out a * 131072 + (S.lo.out (a + 1) - S.lo.out a) = s a;  this : S.lo.out (a + 1) ≤ N + S.lo.out a -/ om
  have mem (a i) (l : i < s a % FW) : S.lo.out a + i < S.m ∧ S.sa (S.lo.out a + i) = a := by simpa using (ico a).le (mem_Ico.2 ⟨Nat.le_add_right _ i, by rw [(hs a).2] at l; /-> l : i < S.lo.out (a + 1) - S.lo.out a  ⊢ S.lo.out a + i < S.lo.out (a + 1) -/ om⟩)
  have L (a) : Prod.Lists N S.vr S.tb (M a) (s a) := ⟨fun i l => (hs a).1 ▸ (it _ (mem a i l).1).2.2.1.2, by simpa only [hs, sum_Ico_eq_sum_range] using row a⟩
  have B {T c : ℕ → ℕ} {w} (e : ∀ p, T (p + 1) = if 0 < p ∧ S.sa (p - 1) = S.sa p then fadd (T p) (c p) else c p) (b : ∀ p < S.m, 0 < T (p + 1) ∧ w p ≤ 2 ^ 48 * fval (c p)) (a) :
      SegB T w (s a) := by
    rw [SegB, (hs a).1]; refine ⟨by have := (lo a).1; om, fun i l => ?_⟩
    --> i : ℕ;  l : i < s a % 131072
    --> ⊢ ∑ j ∈ range (i + 1), w (S.lo.out a + j) ≤ 2 ^ 48 * fval (T (S.lo.out a + (i + 1)))
    induction i with (have ⟨x, y⟩ := mem a _ l; have ⟨b, w⟩ := b _ x; rw [← add_assoc (S.lo.out a) _ 1]; grw [sum_range_succ, w]; rw [e] at b ⊢)
    --> b✝ : ∀ p < S.m, 0 < T (p + 1) ∧ w✝ p ≤ 2 ^ 48 * fval (c p);  l : 0 < s a % 131072
    --> x : S.lo.out a + 0 < S.m;  y : S.sa (S.lo.out a + 0) = a
    --> b : 0 < if 0 < S.lo.out a ∧ S.sa (S.lo.out a - 1) = S.sa (S.lo.out a) then fadd (T (S.lo.out a)) (c (S.lo.out a)) else c (S.lo.out a)
    --> w : w✝ (S.lo.out a + 0) ≤ 2 ^ 48 * fval (c (S.lo.out a + 0))
    --> ⊢ ∑ x ∈ range 0, w✝ (S.lo.out a + x) + 2 ^ 48 * fval (c (S.lo.out a + 0)) ≤ 2 ^ 48 * fval (if 0 < S.lo.out a ∧ S.sa (S.lo.out a - 1) = S.sa (S.lo.out a) then fadd (T (S.lo.out a)) (c (S.lo.out a)) else c (S.lo.out a))
    | zero => rw [sum_range_zero, add_zero]; split_ifs at b ⊢; linarith only [fadd_le b, fval_pos (T (S.lo.out a))]; /-> h✝ : ¬(0 < S.lo.out a ∧ S.sa (S.lo.out a - 1) = S.sa (S.lo.out a));  b : 0 < c (S.lo.out a)  ⊢ 0 + 2 ^ 48 * fval (c (S.lo.out a)) ≤ 2 ^ 48 * fval (c (S.lo.out a)) -/ simp
    --> b✝ : ∀ p < S.m, 0 < T (p + 1) ∧ w✝ p ≤ 2 ^ 48 * fval (c p)
    --> ih : i < s a % 131072 → ∑ j ∈ range (i + 1), w✝ (S.lo.out a + j) ≤ 2 ^ 48 * fval (T (S.lo.out a + (i + 1)))
    --> l : i + 1 < s a % 131072;  x : S.lo.out a + (i + 1) < S.m;  y : S.sa (S.lo.out a + (i + 1)) = a
    --> b : 0 < if 0 < S.lo.out a + (i + 1) ∧ S.sa (S.lo.out a + (i + 1) - 1) = S.sa (S.lo.out a + (i + 1)) then fadd (T (S.lo.out a + (i + 1))) (c (S.lo.out a + (i + 1))) else c (S.lo.out a + (i + 1))
    --> w : w✝ (S.lo.out a + (i + 1)) ≤ 2 ^ 48 * fval (c (S.lo.out a + (i + 1)))
    --> ⊢ ∑ x ∈ range (i + 1), w✝ (S.lo.out a + x) + 2 ^ 48 * fval (c (S.lo.out a + (i + 1))) ≤ 2 ^ 48 * fval (if 0 < S.lo.out a + (i + 1) ∧ S.sa (S.lo.out a + (i + 1) - 1) = S.sa (S.lo.out a + (i + 1)) then fadd (T (S.lo.out a + (i + 1))) (c (S.lo.out a + (i + 1))) else c (S.lo.out a + (i + 1)))
    | succ i ih => rw [if_pos ⟨by om, (mem a i (by om)).2.trans y.symm⟩] at b ⊢; /-> b : 0 < fadd (T (S.lo.out a + (i + 1))) (c (S.lo.out a + (i + 1)))  ⊢ … ≤ 2 ^ 48 * fval (fadd (T (S.lo.out a + (i + 1))) (c (S.lo.out a + (i + 1)))) -/ grw [ih (by om), ← fadd_le b, mul_add]
  have fv (p) (l : p < S.m) : |S.vr p| ≤ 2 ^ 24 * tw2 (-S.fv p) := by
    have := (g p l).1; rw [fv, tsub_pos_iff_lt] at this
    --> this : lgu (S.val (S.t.it p / 2) / 2) < 64 * hh S.o (S.sa p) (S.tb p) + 5248
    grw [vr p l, abs_mul, abs_of_pos (scl_pos ..), zv_abs, lgu_le (_ / 2), scl_eq, (it p l).2.1.hh, fv, Nat.cast_sub this.le]
    --> ⊢ tw2 ↑(lgu (S.t.val (S.t.it p / 2) / 2)) * (1 / 2 ^ (58 + hh S.t.o (S.sa p) (S.tb p))) ≤ 2 ^ 24 * tw2 (-(↑(64 * hh S.o (S.sa p) (S.tb p) + 5248) - ↑(lgu (S.val (S.t.it p / 2) / 2))))
    simp only [mul_one_div, two_tw, tw2_div, tw2_mul, t_o, t_val]; /-> ⊢ tw2 (↑(lgu (S.val (S.t.it p / 2) / 2)) - ↑(58 + hh S.o (S.sa p) (S.tb p)) * 64) ≤ tw2 (↑24 * 64 + -…) -/ exact tw2_le (by push_cast; /-> ⊢ ↑(lgu (S.val (S.t.it p / 2) / 2)) - (58 + ↑(hh S.o (S.sa p) (S.tb p))) * 64 ≤ 24 * 64 + -(64 * ↑(hh S.o (S.sa p) (S.tb p)) + 5248 - ↑(lgu (S.val (S.t.it p / 2) / 2))) -/ linarith only)
  obtain ⟨β, hβ⟩ : ∃ β : ℕ → ℝ, ∀ a, β a = √(∑ b ∈ range N, M a b ^ 2) := ⟨_, fun _ => rfl⟩
  have nr : Prod.Nrm N M β := ⟨by simp [hβ], fun a _ => ⟨by rw [hβ, Real.sq_sqrt (by positivity)], fun _ _ => hM ▸ tm_comm ..⟩⟩
  have c (p a) (l : p < S.m) : |S.vr p| * β a ≤ 2 ^ 48 * fval (S.c p (s a)) := by
    have := (B (T := S.ga.t) (w := (S.vr · ^ 2)) (fun p => by rw [Scan.succ, ga_f, gf]) (fun p l => ⟨(g p l).2.1, by
      --> l✝ : p✝ < S.m  ⊢ S.vr p ^ 2 ≤ 2 ^ 48 * fval (fexp (2 * S.fv p))
      grw [← sq_abs, fv p l, ← (fexp_up _).le, mul_pow, tw2_pow]; norm_num⟩) a).2
    --> this : ∀ i < s a % 131072, ∑ j ∈ range (i + 1), (fun x => S.vr x ^ 2) (s a / 131072 + j) ≤ 2 ^ 48 * fval (S.ga.t (s a / 131072 + (i + 1)))
    rw [hβ, ← (L a).2 (fun x _ => x ^ 2) (by simp), c]; generalize s a % FW = k at this
    --> k : ℕ
    --> this : ∀ i < k, ∑ j ∈ range (i + 1), (fun x => S.vr x ^ 2) (s a / 131072 + j) ≤ 2 ^ 48 * fval (S.ga.t (s a / 131072 + (i + 1)))
    --> ⊢ |S.vr p| * √(∑ i ∈ range k, S.vr (s a / 131072 + i) ^ 2) ≤ 2 ^ 48 * fval (if k = 0 then 12610078956637388800 else fmul (fexp (S.fv p)) (S.ga.t (s a / 131072 + k) / 2))
    obtain _ | k := k; /-> this : ∀ i < 0, ∑ j ∈ range (i + 1), (fun x => S.vr x ^ 2) (s a / 131072 + j) ≤ 2 ^ 48 * fval (S.ga.t (s a / 131072 + (i + 1)))  ⊢ |S.vr p| * √(∑ i ∈ range 0, S.vr (s a / 131072 + i) ^ 2) ≤ 2 ^ 48 * fval (if 0 = 0 then 12610078956637388800 else fmul (fexp (S.fv p)) (S.ga.t (s a / 131072 + 0) / 2)) -/ simp [(fval_pos _).le]
    --> this : ∀ i < k + 1, …
    --> ⊢ |S.vr p| * √(∑ i ∈ range (k + 1), S.vr (s a / 131072 + i) ^ 2) ≤ 2 ^ 48 * fval (if k + 1 = 0 then 12610078956637388800 else fmul (fexp (S.fv p)) (S.ga.t (s a / 131072 + (k + 1)) / 2))
    grw [this k (by simp), fv p l, if_neg k.succ_ne_zero, ← (fmul_up ..).le, ← (fexp_up _).le, fval_half (S.ga.t _), pow_mul _ 24 2, ← mul_pow, Real.sqrt_sq (by positivity)]; /-> ⊢ 2 ^ 24 * tw2 (-↑(S.fv p)) * (2 ^ 24 * fval …) ≤ (2 ^ 24) ^ 2 * (tw2 (-↑(S.fv p)) * fval (S.ga.t (s a / 131072 + (k + 1)) / 2)) -/ linarith only
  have sg (p) (l : p < S.m) : S.sg p = s (S.tb p) ∧ S.ls (S.sa p) = s (S.sa p) := by simp [sg, ls]
  have b (p l) := (it p l).2.2.1
  --> b : ∀ p < S.m, S.sa p < N ∧ S.tb p < N
  refine S.pr.cut S.cu S.tb (by simp) m.le ⟨g1.le, g2, by simp, hN⟩ nr nr (by simp) mo (by positivity) (fun p (l : p < S.m) => ?_)
    (fun f _ => by simp [FM _ abs_zero, sm_sum b, idn]) fun f _ => by simp [eM, sm_sum b, idn]
  --> p : ℕ;  l : p < S.m
  --> ⊢ SegB S.cu.T (fun p => |S.pr.vr (S.pr.bi p)| * β (S.pr.tb p)) (S.cu.sg p) ∧ Prod.Lists N (fun x => S.pr.vr (S.pr.bi x)) S.pr.tb (M (S.tb p)) (S.cu.sg p) ∧ S.pr.sa p < N ∧ |κ| * (2 + 2 * ↑S.pr.sym) * |S.pr.vr (S.pr.ai p)| * β (S.pr.sa p) ≤ 1 / 2 ^ cfg 6 * 2 ^ S.cu.e * fval (S.cu.mu p) / 2 ^ 48
  simp only [cu_sg, cu_T, cu_e, cu_mu, pr_vr, pr_ai, pr_bi, pr_sa, pr_tb, pr_sym, idn, mu, sg p l]
  --> ⊢ SegB S.T.t (fun p => |S.vr p| * β (S.tb p)) (s (S.tb p)) ∧ Prod.Lists N (fun x => S.vr x) S.tb (M (S.tb p)) (s (S.tb p)) ∧ S.sa p < N ∧ |κ| * (2 + 2 * ↑1) * |S.vr p| * β (S.sa p) ≤ 1 / 2 ^ cfg 6 * 2 ^ S.e * fval (fmul S.wt (S.c p (s (S.sa p)))) / 2 ^ 48
  refine ⟨B (fun p => by rw [Scan.succ, T_f, tf]) (fun p l => ⟨(g p l).2.2.1, (sg p l).1 ▸ c p _ l⟩) _, L _, (b p l).1, ?_⟩
  --> ⊢ |κ| * (2 + 2 * ↑1) * |S.vr p| * β (S.sa p) ≤ 1 / 2 ^ cfg 6 * 2 ^ S.e * fval (fmul S.wt (S.c p (s (S.sa p)))) / 2 ^ 48
  grw [mul_assoc, c p _ l, hκ, ← (fmul_up ..).le, e_def, pow_add _ (cfg _)]; field_simp; /-> ⊢ 1 + ↑1 ≤ 2 -/ norm_num

end Leaf
end G
end
end

section -- A.Tree

noncomputable section
set_option maxHeartbeats 400000
namespace G
open Finset Numerics

def Inc (n : ℕ) (key : ℕ → ℕ) := ∀ i j, i < j → j < n → key i < key j
lemma Inc.of {n key} (h : ∀ i, i + 1 < n → key i < key (i + 1)) : Inc n key := fun i j a b => by have := inc_le (f := (key ·)) (by simpa) i j a.le b; om
namespace Merge
variable (S : Merge)
def K (t : ℕ) := S.ky (S.sc.t t) (S.sc.t (t + 1))
def V (t : ℕ) := S.vl (S.sc.t t) (S.sc.t (t + 1))
lemma spec (n : S.m ≤ S.n ∧ S.n < 2 ^ 27) (s : Inc S.n S.key) (h : ∀ i < S.n, S.key i < 2 * S.d ∧ (i < S.m ↔ S.key i < S.d)) :
    S.l ≤ S.n ∧ Inc S.l S.K ∧ (∀ t < S.l, ∃ i < S.n, S.K t = S.key i % S.d) ∧ ∀ f : ℕ → ℝ → ℝ, (∀ k x y, f k (x + y) ≤ f k x + f k y) →
      ∑ t ∈ range S.l, f (S.K t) (zv (S.V t)) ≤ ∑ i ∈ range S.n, f (S.key i % S.d) (zv (S.val i)) := by
  obtain ⟨i, j, k, e⟩ : ∃ i j k : ℕ → ℕ, ∀ t, S.sc.t t % IX = i t ∧ S.sc.t t / IX = j t ∧ S.key t % S.d = k t := ⟨_, _, _, fun _ => ⟨rfl, rfl, rfl⟩⟩
  replace h (t) : (t < S.m → k t = S.key t ∧ k t < S.d) ∧ (S.m ≤ t → t < S.n → k t + S.d = S.key t ∧ k t < S.d) := by
    have := h t; rw [← (e t).2.2]; /-> this : t < S.n → S.key t < 2 * S.d ∧ (t < S.m ↔ S.key t < S.d)  ⊢ (t < S.m → S.key t % S.d = S.key t ∧ S.key t % S.d < S.d) ∧ (S.m ≤ t → t < S.n → S.key t % S.d + S.d = S.key t ∧ S.key t % S.d < S.d) -/ exact ⟨fun _ => by rw [Nat.mod_eq_of_lt] <;> om, fun _ _ => by rw [Nat.mod_eq_sub_mod, Nat.mod_eq_of_lt] <;> om⟩
  have st (t) (l : i t ≤ S.m ∧ S.m ≤ j t ∧ j t ≤ S.n) : (i (t + 1) = i t + if i t < S.m ∧ (j t < S.n → k (i t) ≤ k (j t)) then 1 else 0) ∧
      j (t + 1) = j t + if j t < S.n ∧ (i t < S.m → k (j t) ≤ k (i t)) then 1 else 0 := by
    have x := S.sc.succ t; simp only [sc_f, nx, e] at x
    --> x : S.sc.t (t + 1) = if min (if i t < S.m then S.key (i t) else S.d) (if j t < S.n then S.key (j t) - S.d else S.d) = S.d then S.sc.t t else S.sc.t t + (1 - ((if i t < S.m then S.key (i t) else S.d) - if j t < S.n then S.key (j t) - S.d else S.d)) + (1 - ((if j t < S.n then S.key (j t) - S.d else S.d) - if i t < S.m then S.key (i t) else S.d)) * 1073741824
    have a := (h (i t)).1; have b := (h (j t)).2 l.2.1; have ⟨c, d, _⟩ := e t; rw [← (e (t + 1)).1, ← (e (t + 1)).2.1]
    --> a : i t < S.m → k (i t) = S.key (i t) ∧ k (i t) < S.d
    --> b : j t < S.n → k (j t) + S.d = S.key (j t) ∧ k (j t) < S.d;  c : S.sc.t t % 1073741824 = i t
    --> d : S.sc.t t / 1073741824 = j t;  right✝ : S.key t % S.d = k t
    --> ⊢ (S.sc.t (t + 1) % 1073741824 = …) ∧ S.sc.t (t + 1) / 1073741824 = …
    clear * - x a b c d l n; grind
  have z : i 0 = 0 ∧ j 0 = S.m := by simp [← (e 0).1, ← (e 0).2.1]
  have b (t) : (i t ≤ S.m ∧ S.m ≤ j t ∧ j t ≤ S.n) ∧ S.m + min t S.n ≤ i t + j t := by
    induction t with | zero => om | succ t ih => have := st t ih.1; clear * - this ih; /-> ih : (i t ≤ S.m ∧ S.m ≤ j t ∧ j t ≤ S.n) ∧ S.m + min t S.n ≤ i t + j t;  this : (i (t + 1) = i t + if i t < S.m ∧ (j t < S.n → k (i t) ≤ k (j t)) then 1 else 0) ∧ j (t + 1) = j t + if j t < S.n ∧ (i t < S.m → k (j t) ≤ k (i t)) then 1 else 0  ⊢ (i (t + 1) ≤ S.m ∧ S.m ≤ j (t + 1) ∧ j (t + 1) ≤ S.n) ∧ S.m + min (t + 1) S.n ≤ i (t + 1) + j (t + 1) -/ grind
  replace st (t) := st t (b t).1
  --> st : ∀ (t : ℕ), (i (t + 1) = i t + if i t < S.m ∧ (j t < S.n → k (i t) ≤ k (j t)) then 1 else 0) ∧ j (t + 1) = j t + if j t < S.n ∧ (i t < S.m → k (j t) ≤ k (i t)) then 1 else 0
  have mo : Monotone fun t => i t + j t := monotone_nat_of_le_succ fun t => by rw [(st t).1, (st t).2]; /-> t : ℕ  ⊢ i t + j t ≤ (i t + if i t < S.m ∧ (j t < S.n → k (i t) ≤ k (j t)) then 1 else 0) + (j t + if j t < S.n ∧ (i t < S.m → k (j t) ≤ k (i t)) then 1 else 0) -/ gcongr <;> simp
  have ⟨l0, l1, l2⟩ : S.l ≤ S.n ∧ (i S.l = S.m ∧ j S.l = S.n) ∧ ∀ t < S.l, i t + j t < S.m + S.n := by
    have x := S.fi.spec (S.n * IX + S.m) 0 0 (n := S.n + 1) n.2
    --> x : have r := S.fi.out (S.n * 1073741824 + S.m) 0 0 (S.n + 1); 0 ≤ r ∧ r ≤ 0 + (S.n + 1 - 1) ∧ (r = 0 ∨ S.fi.f (S.n * 1073741824 + S.m) 0 r = 0) ∧ (0 + (S.n + 1) ≤ r + 1 ∨ S.fi.f (S.n * 1073741824 + S.m) 0 (r + 1) ≠ 0)
    have y (t) : S.fi.f (S.n * IX + S.m) 0 t = 0 ↔ i (t - 1) + j (t - 1) < S.m + S.n := by rw [fi_f, gt]; have := (b (t - 1)).1; have := e (t - 1); /-> this✝ : i (t - 1) ≤ S.m ∧ S.m ≤ j (t - 1) ∧ j (t - 1) ≤ S.n;  this : S.sc.t (t - 1) % 1073741824 = i (t - 1) ∧ S.sc.t (t - 1) / 1073741824 = j (t - 1) ∧ S.key (t - 1) % S.d = k (t - 1)  ⊢ S.sc.t (t - 1) + 1 - (S.n * 1073741824 + S.m) = 0 ↔ i (t - 1) + j (t - 1) < S.m + S.n -/ om
    simp only [← l_def, Ne, y, Nat.add_sub_cancel] at x; have := b S.l
    --> x : 0 ≤ S.l ∧ S.l ≤ 0 + S.n ∧ (S.l = 0 ∨ i (S.l - 1) + j (S.l - 1) < S.m + S.n) ∧ (0 + (S.n + 1) ≤ S.l + 1 ∨ ¬i S.l + j S.l < S.m + S.n)
    --> this : (i S.l ≤ S.m ∧ S.m ≤ j S.l ∧ j S.l ≤ S.n) ∧ S.m + min S.l S.n ≤ i S.l + j S.l
    exact ⟨by om, by om, fun t _ => (@mo t (S.l - 1) (by om)).trans_lt (by om)⟩
  have c (t) (l : t < S.l) : i t < S.m ∧ i (t + 1) = i t + 1 ∧ S.K t = k (i t) ∧ (j (t + 1) = j t ∧ (j t < S.n → S.K t < k (j t)) ∨ j t < S.n ∧ j (t + 1) = j t + 1 ∧ k (j t) = k (i t)) ∨
      j t < S.n ∧ j (t + 1) = j t + 1 ∧ S.K t = k (j t) ∧ i (t + 1) = i t ∧ (i t < S.m → S.K t < k (i t)) := by
    have b := (b t).1; have a := (h (i t)).1; have c := (h (j t)).2 b.2.1; have d := st t; have l := l2 t l
    --> b : i t ≤ S.m ∧ S.m ≤ j t ∧ j t ≤ S.n;  a : i t < S.m → k (i t) = S.key (i t) ∧ k (i t) < S.d
    --> c : j t < S.n → k (j t) + S.d = S.key (j t) ∧ k (j t) < S.d
    --> d : (i (t + 1) = i t + if i t < S.m ∧ (j t < S.n → k (i t) ≤ k (j t)) then 1 else 0) ∧ j (t + 1) = j t + if j t < S.n ∧ (i t < S.m → k (j t) ≤ k (i t)) then 1 else 0
    --> l : i t + j t < S.m + S.n
    simp only [K, ky, e]; clear * - a b c d l; grind (splits := 99)
  refine ⟨l0, .of fun t l => ?_, fun t l => ?_, fun f a => ?_⟩
  --> t : ℕ;  l : t + 1 < S.l  ⊢ S.K t < S.K (t + 1)
  · have x := c t (by om); have y := c _ l; have b := (b t).1
    --> x : i t < S.m ∧ i (t + 1) = i t + 1 ∧ S.K t = k (i t) ∧ (j (t + 1) = j t ∧ (j t < S.n → S.K t < k (j t)) ∨ j t < S.n ∧ j (t + 1) = j t + 1 ∧ k (j t) = k (i t)) ∨ j t < S.n ∧ j (t + 1) = j t + 1 ∧ S.K t = k (j t) ∧ i (t + 1) = i t ∧ (i t < S.m → S.K t < k (i t))
    --> y : i (t + 1) < S.m ∧ i (t + 1 + 1) = i (t + 1) + 1 ∧ S.K (t + 1) = k (i (t + 1)) ∧ (j (t + 1 + 1) = j (t + 1) ∧ (j (t + 1) < S.n → S.K (t + 1) < k (j (t + 1))) ∨ j (t + 1) < S.n ∧ j (t + 1 + 1) = j (t + 1) + 1 ∧ k (j (t + 1)) = k (i (t + 1))) ∨ j (t + 1) < S.n ∧ j (t + 1 + 1) = j (t + 1) + 1 ∧ S.K (t + 1) = k (j (t + 1)) ∧ i (t + 1 + 1) = i (t + 1) ∧ (i (t + 1) < S.m → S.K (t + 1) < k (i (t + 1)))
    --> b : i t ≤ S.m ∧ S.m ≤ j t ∧ j t ≤ S.n
    have u : i t + 1 < S.m → k (i t) < k (i t + 1) := by have := s (i t) (i t + 1); have := (h (i t)).1; have := (h (i t + 1)).1; clear x y; /-> this✝¹ : i t < i t + 1 → i t + 1 < S.n → S.key (i t) < S.key (i t + 1);  this✝ : i t < S.m → k (i t) = S.key (i t) ∧ k (i t) < S.d;  this : i t + 1 < S.m → k (i t + 1) = S.key (i t + 1) ∧ k (i t + 1) < S.d -/ om
    have v : j t + 1 < S.n → k (j t) < k (j t + 1) := by have := s (j t) (j t + 1); have := (h (j t)).2; have := (h (j t + 1)).2; clear x y; /-> this✝¹ : j t < j t + 1 → j t + 1 < S.n → S.key (j t) < S.key (j t + 1);  this✝ : S.m ≤ j t → j t < S.n → k (j t) + S.d = S.key (j t) ∧ k (j t) < S.d;  this : S.m ≤ j t + 1 → j t + 1 < S.n → k (j t + 1) + S.d = S.key (j t + 1) ∧ k (j t + 1) < S.d -/ om
    clear * - x y u v; grind
  --> t : ℕ;  l : t < S.l  ⊢ ∃ i < S.n, S.K t = S.key i % S.d
  · simp only [e]; obtain c | c := c t l; /-> c : i t < S.m ∧ i (t + 1) = i t + 1 ∧ S.K t = k (i t) ∧ (j (t + 1) = j t ∧ (j t < S.n → S.K t < k (j t)) ∨ j t < S.n ∧ j (t + 1) = j t + 1 ∧ k (j t) = k (i t))  ⊢ ∃ i < S.n, S.K t = k i -/ exacts [⟨_, by om, c.2.2.1⟩, ⟨_, c.1, c.2.2.1⟩]
  --> f : ℕ → ℝ → ℝ;  a : ∀ (k : ℕ) (x y : ℝ), f k (x + y) ≤ f k x + f k y
  suffices ∀ t ≤ S.l, let g (n) := ∑ i ∈ range n, f (k i) (zv (S.val i)); ∑ t ∈ range t, f (S.K t) (zv (S.V t)) + g S.m ≤ g (j t) + g (i t) by simpa [l1, e] using this _ le_rfl
  dsimp only; intro t l; induction t with
  --> l : 0 ≤ S.l
  --> ⊢ ∑ t ∈ range 0, f (S.K t) (zv (S.V t)) + ∑ i ∈ range S.m, f (k i) (zv (S.val i)) ≤ ∑ i ∈ range (j 0), f (k i) (zv (S.val i)) + ∑ i ∈ range (i 0), f (k i) (zv (S.val i))
  | zero => simp [z]
  | succ t ih =>
    --> t : ℕ
    --> ih : t ≤ S.l → ∑ t ∈ range t, f (S.K t) (zv (S.V t)) + ∑ i ∈ range S.m, f (k i) (zv (S.val i)) ≤ ∑ i ∈ range (j t), f (k i) (zv (S.val i)) + ∑ i ∈ range (i t), f (k i) (zv (S.val i))
    --> l : t + 1 ≤ S.l
    --> ⊢ ∑ t ∈ range (t + 1), f (S.K t) (zv (S.V t)) + ∑ i ∈ range S.m, f (k i) (zv (S.val i)) ≤ ∑ i ∈ range (j (t + 1)), f (k i) (zv (S.val i)) + ∑ i ∈ range (i (t + 1)), f (k i) (zv (S.val i))
    obtain ⟨_, x, y, ⟨c, _⟩ | c⟩ | ⟨_, x, y, c, _⟩ := c t l <;> rw [sum_range_succ, V, vl, zv_add] <;> simp [sum_range_succ, e, x, y, c] <;>
      linarith only [ih (by om), a (k (i t)) (zv (S.val (i t))) (zv (S.val (j t)))]
end Merge

scoped notation "KA" => (70368744177664 : ℕ)
variable {J z u n : ℕ} {key val : ℕ → ℕ}
def PP (J a b : ℕ) := ∑ s ∈ range NX, |mat (lF J s a) b|
def Vk (J k : ℕ) := (ka k ≤ kb k ∧ kb k < chi J) ∧ k % 16384 = min (fw (fsl J) (ka k) (kb k)) 16383
structure Good (J z n : ℕ) (key val : ℕ → ℕ) : Prop where
  l : n < 2 ^ 27
  s : Inc n key
  k : ∀ i < n, key i < KA * 2 ^ z ∧ Vk J (key i)
  p : ∀ a < chi J, ∀ b < chi J, tm (fsl J) n key (|zv <| val ·|) a b ≤ PP J a b
def WW (J s0 s1 s : ℕ) : ℝ := if s0 ≤ s ∧ s < s1 then cf (256 * J + 2 * eng J s) * mult s * par (2 + J) else 0
def Val (J s0 s1 s z n : ℕ) (key val : ℕ → ℕ) := ∑ t ∈ range (2 ^ z), WW J s0 s1 (s + t) * tr4 (chi J) (tm (fsl J) n key fun i => sbs (key i / KA) t * zv (val i))
def NodeOk (z J s0 s1 s n : ℕ) (key val : ℕ → ℕ) (x : ℝ) :=
  J < 2 ∧ |par (2 + J)| = 1 → Good J z n key val → 2 ^ z ∣ s → s + 2 ^ z ≤ NX ∧ s < s1 ∧ s0 < s + 2 ^ z → Val J s0 s1 s z n key val ≤ x
lemma sbs_add {a t b c} (h : z < 16) (x : a < 2 ^ z) (y : t < 2 ^ z) (u : b < 2) (v : c < 2) : sbs (2 ^ z * b + a) (2 ^ z * c + t) = if b ≤ c then sbs a t else 0 := by
  have e (i) (l : z ≤ i) := Nat.testBit_lt_two_pow (x.trans_le (Nat.pow_le_pow_right two_pos l))
  --> e : ∀ (i : ℕ), z ≤ i → a.testBit i = false
  simp only [sbs_eq, ← ite_and, Nat.testBit_two_pow_mul_add _ x, Nat.testBit_two_pow_mul_add _ y]; refine if_congr ?_ rfl rfl
  --> ⊢ (∀ z_1 ∈ range 18, (if z_1 < z then a.testBit z_1 else b.testBit (z_1 - z)) = true → (if z_1 < z then t.testBit z_1 else c.testBit (z_1 - z)) = true) ↔ b ≤ c ∧ ∀ z ∈ range 18, a.testBit z = true → t.testBit z = true
  interval_cases b <;> interval_cases c <;> simp [Nat.testBit_one_eq_true_iff_self_eq_zero] <;> first | exact ⟨z, by simpa⟩ | grind
lemma low_eq (k z) : ka (k % (KA * 2 ^ z)) = ka k ∧ kb (k % (KA * 2 ^ z)) = kb k ∧ k % (KA * 2 ^ z) % 16384 = k % 16384 := by
  have := Nat.mod_mul_right_mod k KA (2 ^ z); generalize k % (_ * _) = x at *; unfold ka kb; /-> x : ℕ;  this : x % 70368744177664 = k % 70368744177664  ⊢ x / 16384 % 65536 = k / 16384 % 65536 ∧ x / 1073741824 % 65536 = k / 1073741824 % 65536 ∧ x % 16384 = k % 16384 -/ om

variable [F : Fact Facts]
lemma pi_le (J s) : |cf (256 * J + 2 * eng J s) * mult s| ≤ 2 ^ 25 * fval (df (128 * J + eng J s)) := by
  have := (cf_up (256 * J + 2 * eng J s)).2.le
  --> this : |cf (256 * J + 2 * eng J s)| / 2 ^ 24 ≤ fval (df ((256 * J + 2 * eng J s) / 2))
  rw [show (256 * J + 2 * eng J s) / 2 = 128 * J + eng J s by om] at this
  --> this : |cf (256 * J + 2 * eng J s)| / 2 ^ 24 ≤ fval (df (128 * J + eng J s))
  grw [← this, abs_mul, Nat.abs_cast, show mult s ≤ 2 by unfold mult; split_ifs <;> simp]; push_cast; /-> ⊢ |cf (256 * J + 2 * eng J s)| * 2 ≤ 2 ^ 25 * (|cf (256 * J + 2 * eng J s)| / 2 ^ 24) -/ linarith only
lemma pf_le (j : J < 2 ∧ |par (2 + J)| = 1) (s0 s1) {a} (h : z ≤ 16) (x : a < 2 ^ z) (y : 2 ^ z * u + 2 ^ z ≤ NX) :
    ∑ t ∈ range (2 ^ z), |WW J s0 s1 (2 ^ z * u + t)| * sbs a t ≤ 2 ^ 25 * fval (pf J z (2 ^ z * u + a)) := by
  induction z generalizing u a with
  | zero =>
    --> h : 0 ≤ 16;  x : a < 2 ^ 0;  y : 2 ^ 0 * u + 2 ^ 0 ≤ 65536
    --> ⊢ ∑ t ∈ range (2 ^ 0), |WW J s0 s1 (2 ^ 0 * u + t)| * ↑(sbs a t) ≤ 2 ^ 25 * fval (pf J 0 (2 ^ 0 * u + a))
    obtain rfl : a = 0 := by om
    --> ⊢ ∑ t ∈ range (2 ^ 0), |WW J s0 s1 (2 ^ 0 * u + t)| * ↑(sbs 0 t) ≤ 2 ^ 25 * fval (pf J 0 (2 ^ 0 * u + 0))
    rw [pf]; simp only [WW, pow_zero, sum_range_one, sbs, sb9_self, if_true, one_mul, add_zero]
    --> ⊢ |if s0 ≤ u ∧ u < s1 then cf (256 * J + 2 * eng J u) * ↑(mult u) * par (2 + J) else 0| * ↑1 ≤ 2 ^ 25 * fval (if rev u < u then 12610078956637388800 else df (128 * J + eng J u))
    split_ifs with _ e; simp [mult, e.not_gt, e.ne', (fval_pos _).le]; /-> _ : s0 ≤ u ∧ u < s1;  e : ¬rev u < u  ⊢ |cf (256 * J + 2 * eng J u) * ↑(mult u) * par (2 + J)| * ↑1 ≤ 2 ^ 25 * fval (df (128 * J + eng J u)) -/ simpa [j] using pi_le J u
    --> _ : ¬(s0 ≤ u ∧ u < s1);  h✝ : rev u < u  ⊢ |0| * ↑1 ≤ 2 ^ 25 * fval 12610078956637388800
    all_goals simp [(fval_pos _).le]
  | succ z ih =>
    --> ih : ∀ {u a : ℕ}, z ≤ 16 → a < 2 ^ z → 2 ^ z * u + 2 ^ z ≤ 65536 → ∑ t ∈ range (2 ^ z), |WW J s0 s1 (2 ^ z * u + t)| * ↑(sbs a t) ≤ 2 ^ 25 * fval (pf J z (2 ^ z * u + a))
    --> h : z + 1 ≤ 16;  x : a < 2 ^ (z + 1);  y : 2 ^ (z + 1) * u + 2 ^ (z + 1) ≤ 65536
    --> ⊢ ∑ t ∈ range (2 ^ (z + 1)), |WW J s0 s1 (2 ^ (z + 1) * u + t)| * ↑(sbs a t) ≤ 2 ^ 25 * fval (pf J (z + 1) (2 ^ (z + 1) * u + a))
    have p := F.1.2.2.1.2.2.2.2.2.2.2.2 J j.1 (z + 1) (by om) (2 ^ (z + 1) * u + a) (by om)
    --> p : 0 < pf J (z + 1) (2 ^ (z + 1) * u + a)
    obtain ⟨b, c, v, w, rfl⟩ : ∃ b c, b < 2 ∧ c < 2 ^ z ∧ 2 ^ z * b + c = a := ⟨_, _, Nat.div_lt_of_lt_mul x, Nat.mod_lt _ (by simp), Nat.div_add_mod ..⟩
    --> ⊢ ∑ t ∈ range (2 ^ (z + 1)), |WW J s0 s1 (2 ^ (z + 1) * u + t)| * ↑(sbs (2 ^ z * b + c) t) ≤ 2 ^ 25 * fval (pf J (z + 1) (2 ^ (z + 1) * u + (2 ^ z * b + c)))
    have e : (2 ^ (z + 1) * u + (2 ^ z * b + c)) / 2 ^ z % 2 = b := by simp [pow_succ, mul_assoc, Nat.mul_add_div, Nat.div_eq_of_lt w]; /-> ⊢ b ≤ 1 -/ om
    have s (d) (l : d < 2) : ∑ t ∈ range (2 ^ z), |WW J s0 s1 (2 ^ (z + 1) * u + (2 ^ z * d + t))| * sbs (2 ^ z * b + c) (2 ^ z * d + t) ≤
        if b ≤ d then 2 ^ 25 * fval (pf J z (2 ^ (z + 1) * u + (2 ^ z * d + c))) else 0 := by
      rw [rsum_eq fun t k => by rw [sbs_add h w k v l]]; split_ifs; swap; /-> h✝ : ¬b ≤ d  ⊢ ∑ x ∈ range (2 ^ z), |WW J s0 s1 (2 ^ (z + 1) * u + (2 ^ z * d + x))| * ↑0 ≤ 0 -/ simp
      --> h✝ : b ≤ d  ⊢ ∑ x ∈ range (2 ^ z), |WW J s0 s1 (2 ^ (z + 1) * u + (2 ^ z * d + x))| * ↑(sbs c x) ≤ …
      simpa only [pow_succ 2 z, mul_add, mul_assoc, add_assoc] using @ih (2 * u + d) c (by om) w (by grw [← y, Nat.le_of_lt_succ l, pow_succ]; /-> ⊢ 2 ^ z * (2 * u + 1) + 2 ^ z ≤ 2 ^ z * 2 * u + 2 ^ z * 2 -/ linarith only)
    rw [pf] at p ⊢; simp only [z.succ_ne_zero, if_false, Nat.add_sub_cancel, p2_eq, e] at p ⊢
    --> p : 0 < if b = 1 then pf J z (2 ^ (z + 1) * u + (2 ^ z * b + c)) else fadd (pf J z (2 ^ (z + 1) * u + (2 ^ z * b + c))) (pf J z (2 ^ (z + 1) * u + (2 ^ z * b + c) + 2 ^ z))
    --> ⊢ … ≤ 2 ^ 25 * fval (if b = 1 then pf J z (2 ^ (z + 1) * u + (2 ^ z * b + c)) else fadd (pf J z (2 ^ (z + 1) * u + (2 ^ z * b + c))) (pf J z (2 ^ (z + 1) * u + (2 ^ z * b + c) + 2 ^ z)))
    nth_rw 1 [Nat.two_pow_succ, sum_range_add]
    --> ⊢ ∑ x ∈ range (2 ^ z), |WW J s0 s1 (2 ^ (z + 1) * u + x)| * ↑(sbs (2 ^ z * b + c) x) + ∑ x ∈ range (2 ^ z), |WW J s0 s1 (2 ^ (z + 1) * u + (2 ^ z + x))| * ↑(sbs (2 ^ z * b + c) (2 ^ z + x)) ≤ …
    have := add_le_add (s 0 two_pos) (s 1 one_lt_two)
    --> this : ∑ t ∈ range (2 ^ z), |WW J s0 s1 (2 ^ (z + 1) * u + (2 ^ z * 0 + t))| * ↑(sbs (2 ^ z * b + c) (2 ^ z * 0 + t)) + ∑ t ∈ range (2 ^ z), |WW J s0 s1 (2 ^ (z + 1) * u + (2 ^ z * 1 + t))| * ↑(sbs (2 ^ z * b + c) (2 ^ z * 1 + t)) ≤ (if b ≤ 0 then 2 ^ 25 * fval (pf J z (2 ^ (z + 1) * u + (2 ^ z * 0 + c))) else 0) + if b ≤ 1 then 2 ^ 25 * fval (pf J z (2 ^ (z + 1) * u + (2 ^ z * 1 + c))) else 0
    simp only [mul_zero, zero_add, mul_one] at this; refine this.trans ?_
    --> this : ∑ x ∈ range (2 ^ z), |WW J s0 s1 (2 ^ (z + 1) * u + x)| * ↑(sbs (2 ^ z * b + c) x) + ∑ x ∈ range (2 ^ z), |WW J s0 s1 (2 ^ (z + 1) * u + (2 ^ z + x))| * ↑(sbs (2 ^ z * b + c) (2 ^ z + x)) ≤ (if b ≤ 0 then 2 ^ 25 * fval (pf J z (2 ^ (z + 1) * u + c)) else 0) + if b ≤ 1 then 2 ^ 25 * fval (pf J z (2 ^ (z + 1) * u + (2 ^ z + c))) else 0
    --> ⊢ ((if b ≤ 0 then 2 ^ 25 * fval (pf J z (2 ^ (z + 1) * u + c)) else 0) + if b ≤ 1 then 2 ^ 25 * fval (pf J z (2 ^ (z + 1) * u + (2 ^ z + c))) else 0) ≤ …
    interval_cases b; swap; simp
    --> v : 0 < 2;  x : 2 ^ z * 0 + c < 2 ^ (z + 1);  e : (2 ^ (z + 1) * u + (2 ^ z * 0 + c)) / 2 ^ z % 2 = 0
    --> s : ∀ d < 2, ∑ t ∈ range (2 ^ z), … * ↑(sbs (2 ^ z * 0 + c) (2 ^ z * d + t)) ≤ if 0 ≤ d then … else 0
    --> p : 0 < if 0 = 1 then pf J z (2 ^ (z + 1) * u + (2 ^ z * 0 + c)) else fadd (pf J z (2 ^ (z + 1) * u + (2 ^ z * 0 + c))) (pf J z (2 ^ (z + 1) * u + (2 ^ z * 0 + c) + 2 ^ z))
    --> this : ∑ x ∈ range (2 ^ z), |WW J s0 s1 (2 ^ (z + 1) * u + x)| * ↑(sbs (2 ^ z * 0 + c) x) + ∑ x ∈ range (2 ^ z), … * ↑(sbs (2 ^ z * 0 + c) (2 ^ z + x)) ≤ (if 0 ≤ 0 then … else 0) + if 0 ≤ 1 then … else 0
    --> ⊢ ((if 0 ≤ 0 then … else 0) + if 0 ≤ 1 then … else 0) ≤ 2 ^ 25 * fval (if 0 = 1 then pf J z (2 ^ (z + 1) * u + (2 ^ z * 0 + c)) else fadd (pf J z (2 ^ (z + 1) * u + (2 ^ z * 0 + c))) (pf J z (2 ^ (z + 1) * u + (2 ^ z * 0 + c) + 2 ^ z)))
    rw [if_neg zero_ne_one] at p ⊢; grw [← fadd_le p]; /-> p : 0 < fadd (pf J z (2 ^ (z + 1) * u + (2 ^ z * 0 + c))) (pf J z (2 ^ (z + 1) * u + (2 ^ z * 0 + c) + 2 ^ z))  ⊢ … ≤ 2 ^ 25 * (fval … + fval …) -/ simp [mul_add, add_assoc, add_comm c]
omit F in lemma wv_eq (f k) (h : 2 ≤ f := by simp) : wv f k = tw2 ((-1) ^ f * sd (f / 2) k) := by simp (disch := omega) [wv, if_neg, sg_eq]
lemma rsum_mat {l} (w : Wid l (chi J)) (f) : rsum J l f = ∑ b ∈ range (chi J), |mat l b| * wv f (fsl J + b) := w.sum fun x b => |x| * wv f (fsl J + b)
lemma dir_sum0 {a} (j : J < 2) (l : a < chi J) (f : ℕ → ℝ) (z : ∀ s, rl (lF J s a) = 0 → f s = 0) : ∑ i ∈ range (ln (drw J a)), f (dtg J a i) = ∑ s ∈ range NX, f s :=
  row_sum (lK 8 J a) _ f fun s n => ⟨id, fun _ => ⟨_, (Has.f ⟨0, Nat.pos_of_ne_zero (mt (z s) n), rfl, rfl⟩ j l (by om)).1⟩⟩
lemma dir_sum {a} (j : J < 2) (l : a < chi J) (f : ℕ → ℝ) (z : ∀ s, (∀ g, rsum J (lF J s a) g = 0) → f s = 0) : ∑ i ∈ range (ln (drw J a)), f (dtg J a i) = ∑ s ∈ range NX, f s :=
  dir_sum0 j l f fun s e => z s (by simp [rsum, e])
lemma okp_ok {a} (j : J < 2) (l : a < chi J) (f) (h : f < 4 := by simp) : okp J a f = 1 := by
  simpa [Nat.mod_eq_of_lt h] using ((F.1.2.2.2.2.1 J j).2.2.1.2 (a % 250 * 4 + f) (by om) a l).resolve_left (by om)
lemma Good.up (g : Good J z n key val) (j : J < 2) : UpB (chi J) (fsl J) (tm (fsl J) n key fun t => (val t / 2 : ℕ)) := fun a l => by
  --> ⊢ (∑ b ∈ range (chi J), if a < b then tm (fsl J) n key (fun t => ↑(val t / 2)) a b * hw (fsl J) b else 0) ≤ ↑(sd 17 (fsl J + a)) / 2 ^ (58 + uh (fsl J + a) / 64)
  have h : _ ≤ _ := okE (okp_ok j l 3)
  --> h : (∑ i ∈ range (ln (drw J a)), pup J a (row ((fsl J + a) * 131072 + dtg J a i))) * 288230376151711744 ≤ ↑(sd 17 (fsl J + a)) * un (2 * (uh (fsl J + a) / 64))
  have u (k) : un (2 * k) = 1 / 2 ^ (58 + k) := by simp [un]
  rw [dir_sum0 j l (pup J a <| row <| lF J · a) (by simp +contextual [pup]), u, mul_one_div, rsum_eq fun s k => (pup.eq_1 ..).trans <|
    ((syF j k).wid l).sum fun x b => if a < b then |x| * un (2 * (uh (fsl J + b) / 64)) else 0, sum_comm, sum_mul] at h
  --> h : ∑ i ∈ range (chi J), (∑ x ∈ range 65536, if a < i then |mat (lF J x a) i| * un (2 * (uh (fsl J + i) / 64)) else 0) * 288230376151711744 ≤ ↑(sd 17 (fsl J + a)) / 2 ^ (58 + uh (fsl J + a) / 64)
  refine (rsum_le fun b k => ?_).trans h
  --> b : ℕ;  k : b < chi J
  --> ⊢ (if a < b then … else 0) ≤ (∑ x ∈ range 65536, if a < b then |mat (lF J x a) b| * un (2 * (uh (fsl J + b) / 64)) else 0) * 288230376151711744
  split_ifs; swap; /-> h✝ : ¬a < b  ⊢ 0 ≤ (∑ x ∈ range 65536, 0) * 288230376151711744 -/ simp
  --> h✝ : a < b  ⊢ … ≤ (∑ x ∈ range 65536, …) * 288230376151711744
  simp only [← zv_abs]; grw [g.p a l b k, ← sum_mul, u, PP, hw, pow_add]; field_simp; /-> ⊢ (∑ s ∈ range 65536, |mat (lF J s a) b|) * 2 ^ 58 ≤ (∑ s ∈ range 65536, |mat (lF J s a) b|) * 288230376151711744 -/ norm_num
lemma PP_le {a b} (j : J < 2) (x : a < chi J) (y : b < chi J) : mm (chi J) (PP J) (mm (chi J) (PP J) (PP J)) a b ≤ wv 25 (fsl J + a) * 2 ^ 24 * wv 21 (fsl J + b) := by
  have p (a b) : 0 ≤ PP J a b := by unfold PP; /-> ⊢ 0 ≤ ∑ s ∈ range 65536, |mat (lF J s a) b| -/ positivity
  have e {a} (l : a < chi J) (f) : psum J a f = ∑ b ∈ range (chi J), PP J a b * wv f (fsl J + b) := by
    rw [psum, dir_sum j l (fun s => rsum J (lF J s a) f) fun _ h => h _, rsum_eq fun s k => rsum_mat ((syF j k).wid l) f, sum_comm]; /-> ⊢ ∑ y ∈ range (chi J), ∑ x ∈ range 65536, |mat (lF J x a) y| * wv f (fsl J + y) = … -/ simp only [PP, sum_mul]
  have h {a} (l : a < chi J) := And.intro (okE (okp_ok j l 0)) (And.intro (okE (okp_ok j l 1)) (okE (okp_ok j l 2)))
  simp only [reduceIte, Nat.reduceEqDiff] at h
  --> h : ∀ {a : ℕ}, a < chi J → psum J a 3 ≤ 256 * wv 21 (fsl J + a) ∧ psum J a 2 ≤ 65536 * wv 23 (fsl J + a) ∧ psum J a 23 ≤ wv 25 (fsl J + a)
  simp +contextual only [e] at h
  --> h : ∀ {a : ℕ}, a < chi J → ∑ b ∈ range (chi J), PP J a b * wv 3 (fsl J + b) ≤ 256 * wv 21 (fsl J + a) ∧ ∑ b ∈ range (chi J), PP J a b * wv 2 (fsl J + b) ≤ 65536 * wv 23 (fsl J + a) ∧ ∑ b ∈ range (chi J), PP J a b * wv 23 (fsl J + b) ≤ wv 25 (fsl J + a)
  have w (f k) : 0 < wv (f + 2) k := by rw [wv_eq (f + 2)]; /-> ⊢ 0 < tw2 ((-1) ^ (f + 2) * ↑(sd ((f + 2) / 2) k)) -/ positivity
  have := w 19 (fsl J + b)
  --> this : 0 < wv (19 + 2) (fsl J + b)
  have k {d} (l : d < chi J) : PP J d b ≤ wv 2 (fsl J + d) * (256 * wv 21 (fsl J + b)) := by
    have := w 0 (fsl J + d)
    --> this : 0 < wv (0 + 2) (fsl J + d)
    grw [← (h y).1, ← single_le_sum (fun _ _ => mul_nonneg (p ..) (w ..).le) (mem_range.2 l), mul_left_comm, wv_eq 2, wv_eq 3, tw2_mul]
    --> ⊢ PP J d b ≤ PP J b d * tw2 ((-1) ^ 2 * ↑(sd (2 / 2) (fsl J + d)) + (-1) ^ 3 * ↑(sd (3 / 2) (fsl J + d)))
    norm_num; /-> ⊢ PP J d b ≤ PP J b d -/ exact rsum_le fun s k => by rw [(syF j k).symm l y]
  grw [← (h x).2.2, sum_mul, sum_mul]; refine rsum_le fun c l => ?_
  --> c : ℕ;  l : c < chi J
  --> ⊢ PP J a c * mm (chi J) (PP J) (PP J) c b ≤ PP J a c * wv 23 (fsl J + c) * 2 ^ 24 * wv 21 (fsl J + b)
  have := p a c
  --> this : 0 ≤ PP J a c
  grw [mm, rsum_le fun d l => mul_le_mul_of_nonneg_left (k l) (p ..)]; simp only [← mul_assoc (PP ..), ← sum_mul]; grw [(h l).2.1]; /-> ⊢ PP J a c * (65536 * wv 23 (fsl J + c)) * (256 * wv 21 (fsl J + b)) ≤ … -/ linarith only

lemma Good.drop (g : Good J z n key val) (j : J < 2 ∧ |par (2 + J)| = 1) (s0 s1) (h : z ≤ 16) (y : 2 ^ z * u + 2 ^ z ≤ NX) (c : ℕ → ℕ) :
    Val J s0 s1 (2 ^ z * u) z n key val ≤ Val J s0 s1 (2 ^ z * u) z n key (fun i => if c i = 0 then val i else 0) +
      ∑ i ∈ range n, if c i = 0 then 0 else (val i / 2 : ℕ) / (32 * tw2 (key i % 16384 + pw ((2 * z + J) * FW + 2 ^ z * u + key i / KA) : ℕ)) := by
  have d (t) := G.drop (N := chi J) (u := fun i => sbs (key i / KA) t * zv (val i)) (g.k · · |>.2.1) (fun i => show _ ≤ |zv (val i)| by simp only [sbs_eq]; /-> ⊢ |↑(if ∀ z ∈ range 18, (key i / 70368744177664).testBit z = true → t.testBit z = true then 1 else 0) * zv (val i)| ≤ |zv (val i)| -/ split_ifs <;> simp)
    (fun a x b y => (abs_of_nonneg (by unfold tm; positivity)).trans_le (g.p a x b y)) c
  simp only [← sub_le_iff_le_add', Val, ← sum_sub_distrib, ← mul_sub]
  --> ⊢ ∑ x ∈ range (2 ^ z), WW J s0 s1 (2 ^ z * u + x) * (tr4 (chi J) (tm (fsl J) n key fun i => ↑(sbs (key i / 70368744177664) x) * zv (val i)) - tr4 (chi J) (tm (fsl J) n key fun i => ↑(sbs (key i / 70368744177664) x) * zv (if c i = 0 then val i else 0))) ≤ …
  simp only [apply_ite zv, zv_zero, mul_ite, mul_zero]
  --> ⊢ ∑ x ∈ range (2 ^ z), WW J s0 s1 (2 ^ z * u + x) * (… - tr4 (chi J) (tm (fsl J) n key fun i => if c i = 0 then ↑(sbs (key i / 70368744177664) x) * zv (val i) else 0)) ≤ …
  grw [rsum_le fun t _ => (le_abs_self _).trans ((abs_mul ..).trans_le (mul_le_mul_of_nonneg_left (d t) (abs_nonneg _)))]
  --> ⊢ ∑ i ∈ range (2 ^ z), |WW J s0 s1 (2 ^ z * u + i)| * ∑ t ∈ range n, (if c t = 0 then 0 else |↑(sbs (key t / 70368744177664) i) * zv (val t)|) * (8 * scl (fsl J) (key t) * mm (chi J) (PP J) (mm (chi J) (PP J) (PP J)) (ka (key t)) (kb (key t))) ≤ …
  simp only [mul_sum (range n)]; rw [sum_comm]; refine rsum_le fun i l => ?_
  --> i : ℕ;  l : i < n
  --> ⊢ ∑ x ∈ range (2 ^ z), |WW J s0 s1 (2 ^ z * u + x)| * ((if c i = 0 then 0 else |↑(sbs (key i / 70368744177664) x) * zv (val i)|) * (8 * scl (fsl J) (key i) * mm (chi J) (PP J) (mm (chi J) (PP J) (PP J)) (ka (key i)) (kb (key i)))) ≤ …
  split_ifs; /-> h✝ : c i = 0  ⊢ ∑ x ∈ range (2 ^ z), |WW J s0 s1 (2 ^ z * u + x)| * (0 * …) ≤ 0 -/ simp
  --> h✝ : ¬c i = 0  ⊢ ∑ x ∈ range (2 ^ z), |WW J s0 s1 (2 ^ z * u + x)| * (… * …) ≤ …
  have ⟨a, b, k⟩ := g.k i l
  --> a : key i < 70368744177664 * 2 ^ z;  b : ka (key i) ≤ kb (key i) ∧ kb (key i) < chi J
  --> k : key i % 16384 = min (fw (fsl J) (ka (key i)) (kb (key i))) 16383
  replace a := Nat.div_lt_of_lt_mul a; generalize key i / KA = A at a
  --> A : ℕ;  a : A < 2 ^ z
  --> ⊢ ∑ x ∈ range (2 ^ z), |WW J s0 s1 (2 ^ z * u + x)| * (|↑(sbs A x) * zv (val i)| * …) ≤ ↑(val i / 2) / (32 * tw2 ↑(key i % 16384 + pw ((2 * z + J) * 131072 + 2 ^ z * u + A)))
  simp only [abs_mul, Nat.abs_cast, ← mul_assoc |WW ..|, ← sum_mul]
  --> ⊢ (∑ i ∈ range (2 ^ z), |WW J s0 s1 (2 ^ z * u + i)| * ↑(sbs A i)) * |zv (val i)| * … ≤ …
  grw [PP_le j.1 (by om) b.2, wv_eq 25, wv_eq 21, pf_le j s0 s1 h a y, flog_le, zv_abs, mul_right_comm, mul_comm, div_eq_mul_one_div]; gcongr _ * ?_
  --> ⊢ 2 ^ 25 * tw2 (64 - ↑(flog (pf J z (2 ^ z * u + A)))) * (8 * scl (fsl J) (key i) * (tw2 ((-1) ^ 25 * ↑(sd (25 / 2) (fsl J + ka (key i)))) * 2 ^ 24 * tw2 ((-1) ^ 21 * ↑(sd (21 / 2) (fsl J + kb (key i)))))) ≤ 1 / …
  generalize 2 ^ z * u = s at y
  --> s : ℕ;  y : s + 2 ^ z ≤ 65536
  --> ⊢ 2 ^ 25 * tw2 (64 - ↑(flog (pf J z (s + A)))) * … ≤ 1 / (32 * tw2 ↑(key i % 16384 + pw ((2 * z + J) * 131072 + s + A)))
  grw [k, min_le_left, add_assoc, pw, Nat.mul_add_mod_of_lt (by om), show ((2 * z + J) * FW + (s + A)) / FW = 2 * z + J by om, if_pos (by rw [H]; /-> ⊢ s + A < 65536 ∧ (2 * z + J) / 2 ≤ 16 -/ om),
    show (2 * z + J) % 2 = J by om, show (2 * z + J) / 2 = z by om, scl_eq, fw, show (8 : ℝ) = 2 ^ 3 by norm_num, show (32 : ℝ) = 2 ^ 5 by norm_num, le_div_iff₀ (by positivity)]
  --> ⊢ … * (2 ^ 3 * (1 / 2 ^ (58 + hh (fsl J) (ka (key i)) (kb (key i)))) * …) * (2 ^ 5 * tw2 ↑(sd 12 (fsl J + ka (key i)) + sd 10 (fsl J + kb (key i)) + 64 * hh (fsl J) (ka (key i)) (kb (key i)) + flog (pf J z (s + A)))) ≤ 1
  simp only [mul_one_div, two_tw, tw2_div, tw2_mul]; /-> ⊢ tw2 (↑25 * 64 + (64 - ↑(flog (pf J z (s + A)))) + (↑3 * 64 - ↑… * 64 + ((-1) ^ 25 * ↑(sd (25 / 2) (fsl J + ka (key i))) + ↑24 * 64 + (-1) ^ 21 * ↑(sd (21 / 2) (fsl J + kb (key i))))) + (↑5 * 64 + …)) ≤ 1 -/ exact (tw2_le (by push_cast; linarith only)).trans tw2_zero.le

theorem Node0.ok (S : Node0) : NodeOk 0 S.J S.s0 S.s1 S.s S.n S.key S.val (S.out 0) := fun j g _ y => by
  --> ⊢ Val S.J S.s0 S.s1 S.s 0 S.n S.key S.val ≤ S.out 0
  have a (i) (l : i < S.n) : S.key i / KA = 0 := Nat.div_eq_of_lt (g.k i l).1
  rw [out]; split_ifs with e; /-> e : rev S.s < S.s  ⊢ Val S.J S.s0 S.s1 S.s 0 S.n S.key S.val ≤ 0 -/ simp [Val, WW, mult, e.not_gt, e.ne']
  --> e : ¬rev S.s < S.s  ⊢ Val S.J S.s0 S.s1 S.s 0 S.n S.key S.val ≤ S.go 0
  have k : (S.go_i 0).key = S.key ∧ (S.go_i 0).val = S.val := by simp [funext_iff, Leaf.key, Leaf.val]
  rw [go, Leaf.out, two_dot]; split_ifs with c
  --> ⊢ … ≤ cf (256 * (S.go_i 0).J + 2 * eng (S.go_i 0).J (S.go_i 0).s) * ↑(mult (S.go_i 0).s) * par (2 + (S.go_i 0).J) * (S.go_i 0).pr.out + ↑(S.go_i 0).cu.err / 2 ^ cfg 6 + ↑(S.go_i 0).t.err / 2 ^ cfg 5
  · refine le_trans ?_ ((S.go_i 0).spec (N := chi S.J) ?_ (by simpa [k, Leaf.o] using g.up j.1) (chi_bd j.1).2 (by simpa [j, Leaf.wt] using pi_le S.J S.s) c) <;> simp only [Leaf.t_key, Leaf.t_val, k]
    --> ⊢ … ≤ … * tr4 (chi S.J) (tm (S.go_i 0).t.o (S.go_i 0).t.n S.key fun x => zv (S.val x))
    · simp [Val, WW, show S.s0 ≤ S.s by om, y, Leaf.o]; refine (congrArg (_ * tr4 _ ·) (funext₂ fun _ _ => rsum_eq fun i l => ?_)).le
      --> x✝¹ x✝ i : ℕ;  l : i < S.n
      --> ⊢ (if At (S.key i) x✝¹ x✝ then (fun i => ↑(sbs (S.key i / 70368744177664) 0) * zv (S.val i)) i * scl (fsl S.J) (S.key i) else 0) = if At (S.key i) x✝¹ x✝ then (fun x => zv (S.val x)) i * scl (fsl S.J) (S.key i) else 0
      simp [a i l, sbs]
    --> ⊢ Tri (chi S.J) (S.go_i 0).t.n S.key
    refine ⟨(g.k · · |>.2.1), fun i j x y => by have := (g.k j y).1; have : S.key i ≤ S.key j := (Nat.eq_or_lt_of_le x).elim (fun e => e ▸ le_rfl) (g.s i j · y |>.le); unfold kb; om, fun _ _ i x j y u v => ?_⟩
    --> x✝¹ x✝ i : ℕ;  x : i < (S.go_i 0).t.n;  j : ℕ;  y : j < (S.go_i 0).t.n;  u : At (S.key i) x✝¹ x✝
    --> v : At (S.key j) x✝¹ x✝  ⊢ i = j
    have ⟨a, _, b⟩ := g.k i x; have ⟨c, _, d⟩ := g.k j y
    --> a : S.key i < 70368744177664 * 2 ^ 0;  left✝¹ : ka (S.key i) ≤ kb (S.key i) ∧ kb (S.key i) < chi S.J
    --> b : S.key i % 16384 = min (fw (fsl S.J) (ka (S.key i)) (kb (S.key i))) 16383
    --> c : S.key j < 70368744177664 * 2 ^ 0;  left✝ : ka (S.key j) ≤ kb (S.key j) ∧ kb (S.key j) < chi S.J
    --> d : S.key j % 16384 = min (fw (fsl S.J) (ka (S.key j)) (kb (S.key j))) 16383
    have e := u.1.symm.trans v.1; have f := u.2.symm.trans v.2
    --> e : kb (S.key i) = kb (S.key j);  f : ka (S.key i) = ka (S.key j)
    rw [e, f, ← d] at b; unfold ka at f; unfold kb at e
    --> b : S.key i % 16384 = S.key j % 16384
    --> e : S.key i / 1073741824 % 65536 = S.key j / 1073741824 % 65536
    --> f : S.key i / 16384 % 65536 = S.key j / 16384 % 65536
    have : S.key i = S.key j := by clear * - a b c e f; om
    exact le_antisymm (not_lt.1 (g.s j i · x |>.ne' this)) (not_lt.1 (g.s i j · y |>.ne this))
  --> ⊢ Val S.J S.s0 S.s1 S.s 0 S.n S.key S.val ≤ ↑(∑ i ∈ range (S.go_i 0).n, (S.go_i 0).val i)
  have := g.drop (u := S.s) j S.s0 S.s1 (by simp) (by om) fun _ => 1
  --> this : Val S.J S.s0 S.s1 (2 ^ 0 * S.s) 0 S.n S.key S.val ≤ (Val S.J S.s0 S.s1 (2 ^ 0 * S.s) 0 S.n S.key fun i => if 1 = 0 then S.val i else 0) + ∑ i ∈ range S.n, if 1 = 0 then 0 else ↑(S.val i / 2) / (32 * tw2 ↑(S.key i % 16384 + pw ((2 * 0 + S.J) * 131072 + 2 ^ 0 * S.s + S.key i / 70368744177664)))
  rw [pow_zero, one_mul] at this; refine this.trans ?_
  --> this : Val S.J S.s0 S.s1 S.s 0 S.n S.key S.val ≤ (Val S.J S.s0 S.s1 S.s 0 S.n S.key …) + ∑ i ∈ range S.n, if 1 = 0 then 0 else ↑(S.val i / 2) / (32 * tw2 ↑(S.key i % 16384 + pw ((2 * 0 + S.J) * 131072 + S.s + S.key i / 70368744177664)))
  --> ⊢ ((Val S.J S.s0 S.s1 S.s 0 S.n S.key fun i => if 1 = 0 then S.val i else 0) + ∑ i ∈ range S.n, if 1 = 0 then 0 else ↑(S.val i / 2) / (32 * tw2 ↑(S.key i % 16384 + pw ((2 * 0 + S.J) * 131072 + S.s + S.key i / 70368744177664)))) ≤ …
  simp [Val, tr4, tr2, mm, tm, k]; refine rsum_le fun i _ => ?_
  --> i : ℕ;  x✝ : i < S.n
  --> ⊢ ↑(S.val i / 2) / (32 * tw2 (↑(S.key i % 16384) + ↑(pw (S.J * 131072 + S.s + S.key i / 70368744177664)))) ≤ ↑(S.val i)
  grw [Nat.div_le_self (S.val i), ← tw2_le (x := 0) (by positivity)]; /-> ⊢ ↑(S.val i) / (32 * tw2 0) ≤ ↑(S.val i) -/ exact div_le_self (by simp) (by simp)

theorem Half.ok (S : Half) {s0 s1 x} (j : S.J < 2 ∧ |par (2 + S.J)| = 1) (h : S.z < 16) (g : Good S.J (S.z + 1) S.n S.key S.val) (b : S.b < 2)
    (m : S.m ≤ S.n ∧ ∀ i < S.n, i < S.m ↔ S.key i < KA * 2 ^ S.z) (k : NodeOk S.z S.J s0 s1 S.s (if S.b = 0 then S.m else S.mg.ex.tot) S.ko S.vo x)
    (d : 2 ^ S.z ∣ S.s) (y : S.s + 2 ^ S.z ≤ NX ∧ S.s < s1 ∧ s0 < S.s + 2 ^ S.z) : ∑ t ∈ range (2 ^ S.z), WW S.J s0 s1 (S.s + t) *
      tr4 (chi S.J) (tm (fsl S.J) S.n S.key fun i => sbs (S.key i / KA) (2 ^ S.z * S.b + t) * zv (S.val i)) ≤ x + S.mg.err * ue := by
  have u0 : 0 < ue := by rw [ue]; /-> ⊢ 0 < 1 / 2.0 ^ cfg 4 -/ positivity
  have s {i t} (l : i < S.n) (x : t < 2 ^ S.z) : sbs (S.key i / KA) (2 ^ S.z * S.b + t) = if S.b = 0 → i < S.m then sbs (S.key i % (KA * 2 ^ S.z) / KA) t else 0 := by
    have : S.key i / KA / 2 ^ S.z < 2 := Nat.div_lt_of_lt_mul (Nat.div_lt_of_lt_mul (g.k i l).1)
    rw [← Nat.div_add_mod (S.key i / KA) (2 ^ S.z), sbs_add h (Nat.mod_lt _ (by simp)) x this b, Nat.mod_mul_right_div_self]
    --> ⊢ (if S.key i / 70368744177664 / 2 ^ S.z ≤ S.b then sbs (S.key i / 70368744177664 % 2 ^ S.z) t else 0) = if S.b = 0 → i < S.m then sbs (S.key i / 70368744177664 % 2 ^ S.z) t else 0
    exact if_congr (by rw [m.2 i l, ← Nat.div_lt_one_iff (by simp), ← Nat.div_div_eq_div_mul]; generalize _ / 2 ^ _ = q at *; om) rfl rfl
  obtain b | b : S.b = 0 ∨ S.b = 1 := by om
  all_goals simp only [funext (ko_def S), funext (vo_def S), b, if_true, one_ne_zero, if_false] at k s ⊢
  --> k : NodeOk S.z S.J s0 s1 S.s S.m (fun x => S.key x) (fun x => S.val x) x
  --> s : ∀ {i t : ℕ}, i < S.n → t < 2 ^ S.z → sbs (S.key i / 70368744177664) (2 ^ S.z * 0 + t) = if True → i < S.m then … else 0
  --> ⊢ ∑ x ∈ range (2 ^ S.z), WW S.J s0 s1 (S.s + x) * tr4 (chi S.J) (tm (fsl S.J) S.n S.key fun i => ↑(sbs (S.key i / 70368744177664) (2 ^ S.z * 0 + x)) * zv (S.val i)) ≤ x + ↑S.mg.err * ue
  · refine le_add_of_le_of_nonneg (le_trans (rsum_eq fun t x => congrArg (_ * tr4 _ ·) (funext₂ fun _ _ => ?_)).le (k j ⟨m.1.trans_lt g.l, fun _ _ a _ => g.s _ _ a (by om),
      fun i l => ⟨(m.2 i (by om)).1 l, (g.k i (by om)).2⟩, fun a x b y => le_trans ?_ (g.p a x b y)⟩ d y)) (by positivity)
    --> k : NodeOk S.z S.J s0 s1 S.s S.m (fun x => S.key x) (fun x => S.val x) x✝²;  t : ℕ;  x : t < 2 ^ S.z
    --> ⊢ tm (fsl S.J) S.n S.key (fun i => ↑(sbs (S.key i / 70368744177664) (2 ^ S.z * 0 + t)) * zv (S.val i)) x✝¹ x✝ = tm (fsl S.J) S.m (fun x => S.key x) (fun i => ↑(sbs ((fun x => S.key x) i / 70368744177664) t) * zv ((fun x => S.val x) i)) x✝¹ x✝
    · refine (sum_subset_zero_on_sdiff (range_mono m.1) (fun i l => ?_) fun i l => ?_).symm <;> simp only [mem_sdiff, mem_range] at l <;> dsimp only <;> rw [s (by om) x]
      --> i : ℕ;  l : i < S.n ∧ ¬i < S.m
      --> ⊢ (if At (S.key i) x✝¹ x✝ then ↑(if True → i < S.m then sbs (S.key i % (70368744177664 * 2 ^ S.z) / 70368744177664) t else 0) * zv (S.val i) * scl (fsl S.J) (S.key i) else 0) = 0
      exacts [by simp [l], by simp [l, Nat.mod_eq_of_lt ((m.2 i (by om)).1 l)]]
    --> k : NodeOk S.z S.J s0 s1 S.s S.m (fun x => S.key x) (fun x => S.val x) x✝;  a : ℕ;  x : a < chi S.J
    --> b : ℕ;  y : b < chi S.J
    --> ⊢ tm (fsl S.J) S.m (fun x => S.key x) (fun x => |zv (S.val x)|) a b ≤ tm (fsl S.J) S.n S.key (fun x => |zv (S.val x)|) a b
    exact sum_le_sum_of_subset_of_nonneg (range_mono m.1) fun _ _ _ => by positivity
  --> b : S.b = 1;  k : NodeOk S.z S.J s0 s1 S.s S.mg.ex.tot (fun x => S.mg.ko x) (fun x => S.mg.vo x) x
  --> s : ∀ {i t : ℕ}, i < S.n → t < 2 ^ S.z → sbs (S.key i / 70368744177664) (2 ^ S.z * 1 + t) = if False → i < S.m then … else 0
  --> ⊢ ∑ x ∈ range (2 ^ S.z), WW S.J s0 s1 (S.s + x) * tr4 (chi S.J) (tm (fsl S.J) S.n S.key fun i => ↑(sbs (S.key i / 70368744177664) (2 ^ S.z * 1 + x)) * zv (S.val i)) ≤ x + ↑S.mg.err * ue
  have := S.mg.spec
  simp only [mg_m, mg_n, mg_key, mg_val, mg_d, b, one_mul, show S.d = KA * 2 ^ S.z by simp [Half.d, pow_add]] at this
  have ⟨l, i, e, f⟩ := this ⟨m.1, g.l⟩ g.s fun i l => ⟨by have := (g.k i l).1; om, m.2 i l⟩
  --> l : S.mg.l ≤ S.n;  i : Inc S.mg.l S.mg.K
  --> e : ∀ t < S.mg.l, ∃ i < S.n, S.mg.K t = S.key i % (70368744177664 * 2 ^ S.z)
  --> f : ∀ (f : ℕ → ℝ → ℝ), (∀ (k : ℕ) (x y : ℝ), f k (x + y) ≤ f k x + f k y) → ∑ t ∈ range S.mg.l, f (S.mg.K t) (zv (S.mg.V t)) ≤ ∑ x ∈ range S.n, f (S.key x % (70368744177664 * 2 ^ S.z)) (zv (S.val x))
  replace l := l.trans_lt g.l
  --> l : S.mg.l < 2 ^ 27
  have G : Good S.J S.z S.mg.l S.mg.K S.mg.V := ⟨l, i, fun t l => by
    --> t : ℕ;  l : t < S.mg.l  ⊢ S.mg.K t < 70368744177664 * 2 ^ S.z ∧ Vk S.J (S.mg.K t)
    have ⟨i, l, e⟩ := e t l
    --> i : ℕ;  l : i < S.n;  e : S.mg.K t = S.key i % (70368744177664 * 2 ^ S.z)
    rw [e]; exact ⟨Nat.mod_lt _ (by simp), by simpa only [Vk, low_eq] using (g.k i l).2⟩, fun a x b y =>
    (f (fun k v => if At k a b then |v| * scl (fsl S.J) k else 0) fun _ _ _ => by split_ifs; grw [abs_add_le, add_mul]; simp).trans (by simpa only [tm, At, scl, low_eq] using g.p a x b y)⟩
  have o (i) : S.mg.ko i = S.mg.K (S.mg.ex.own i) ∧ S.mg.vo i = S.mg.V (S.mg.ex.own i) := ⟨Merge.ko_def .., Merge.vo_def ..⟩
  have t (f : ℕ → ℕ → ℝ) (a b) : tm (fsl S.J) S.mg.ex.tot S.mg.ko (fun i => f (S.mg.ko i) (S.mg.vo i)) a b =
      tm (fsl S.J) S.mg.l S.mg.K (fun i => if S.mg.sz i = 0 then f (S.mg.K i) (S.mg.V i) else 0) a b := by
    simp only [tm, o]; refine (S.mg.ex.sum' l.le fun i => if At (S.mg.K i) a b then f (S.mg.K i) (S.mg.V i) * scl _ (S.mg.K i) else 0).trans (rsum_eq fun i _ => ?_)
    --> i : ℕ;  x✝ : i < S.mg.ex.n
    --> ⊢ (↑(S.mg.ex.c i) * if At (S.mg.K i) a b then f (S.mg.K i) (S.mg.V i) * scl (fsl S.J) (S.mg.K i) else 0) = if At (S.mg.K i) a b then (if S.mg.sz i = 0 then f (S.mg.K i) (S.mg.V i) else 0) * scl (fsl S.J) (S.mg.K i) else 0
    cases e : S.mg.sz i <;> simp [Merge.kp, e]
  refine le_trans (rsum_eq fun t x => congrArg (_ * tr4 _ ·) (funext₂ fun a b => ?_)).le (?_ : Val S.J s0 s1 S.s S.z S.mg.l S.mg.K S.mg.V ≤ _)
  --> k : NodeOk S.z S.J s0 s1 S.s S.mg.ex.tot (fun x => S.mg.ko x) (fun x => S.mg.vo x) x✝;  t : ℕ
  --> x : t < 2 ^ S.z;  a b : ℕ
  --> ⊢ tm (fsl S.J) S.n S.key (fun i => ↑(sbs (S.key i / 70368744177664) (2 ^ S.z * 1 + t)) * zv (S.val i)) a b = tm (fsl S.J) S.mg.l S.mg.K (fun i => ↑(sbs (S.mg.K i / 70368744177664) t) * zv (S.mg.V i)) a b
  · have this (c : ℝ) := f (fun k v => c * if At k a b then sbs (k / KA) t * v * scl (fsl S.J) k else 0) fun _ _ _ => by split_ifs <;> linarith only
    --> this : ∀ (c : ℝ), (∑ t_1 ∈ range S.mg.l, c * if At (S.mg.K t_1) a b then ↑(sbs (S.mg.K t_1 / 70368744177664) t) * zv (S.mg.V t_1) * scl (fsl S.J) (S.mg.K t_1) else 0) ≤ ∑ x ∈ range S.n, c * if At (S.key x % (70368744177664 * 2 ^ S.z)) a b then ↑(sbs (S.key x % (70368744177664 * 2 ^ S.z) / 70368744177664) t) * zv (S.val x) * scl (fsl S.J) (S.key x % (70368744177664 * 2 ^ S.z)) else 0
    simp only [← mul_sum] at this
    --> this : ∀ (c : ℝ), (c * ∑ i ∈ range S.mg.l, if At (S.mg.K i) a b then ↑(sbs (S.mg.K i / 70368744177664) t) * zv (S.mg.V i) * scl (fsl S.J) (S.mg.K i) else 0) ≤ c * ∑ i ∈ range S.n, if At (S.key i % (70368744177664 * 2 ^ S.z)) a b then ↑(sbs (S.key i % (70368744177664 * 2 ^ S.z) / 70368744177664) t) * zv (S.val i) * scl (fsl S.J) (S.key i % (70368744177664 * 2 ^ S.z)) else 0
    refine .trans (rsum_eq fun i l => ?_) (le_antisymm (neg_le_neg_iff.1 (by simpa only [neg_one_mul] using this (-1))) (by simpa only [one_mul] using this 1) : _ = ∑ i ∈ _, _)
    --> i : ℕ;  l : i < S.n
    --> ⊢ (if At (S.key i) a b then … i * scl (fsl S.J) (S.key i) else 0) = if At (S.key i % (70368744177664 * 2 ^ S.z)) a b then ↑(sbs (S.key i % (70368744177664 * 2 ^ S.z) / 70368744177664) t) * zv (S.val i) * scl (fsl S.J) (S.key i % (70368744177664 * 2 ^ S.z)) else 0
    simp only [s l x, At, scl, low_eq, false_imp_iff, if_true]
  --> ⊢ Val S.J s0 s1 S.s S.z S.mg.l S.mg.K S.mg.V ≤ x + ↑S.mg.err * ue
  grw [← k j ⟨(S.mg.ex.tot_le (by simp [Merge.kp])).trans_lt l, fun a b x y => ?_, fun i x => ?_, fun a x b y => le_trans ?_ (G.p a x b y)⟩ d y]
  --> ⊢ … ≤ (Val S.J s0 s1 S.s S.z S.mg.ex.tot (fun x => S.mg.ko x) fun x => S.mg.vo x) + ↑S.mg.err * ue
  · obtain ⟨u, d⟩ := d
    --> u : ℕ;  d : S.s = 2 ^ S.z * u
    rw [d] at y ⊢; refine (G.drop j s0 s1 h.le y.1 S.mg.sz).trans (add_le_add (rsum_eq fun τ _ => congrArg (_ * tr4 _ ·) (funext₂ fun a b => ?_)).le ?_)
    --> y : 2 ^ S.z * u + 2 ^ S.z ≤ 65536 ∧ 2 ^ S.z * u < s1 ∧ s0 < 2 ^ S.z * u + 2 ^ S.z;  τ : ℕ
    --> x✝ : τ < 2 ^ S.z;  a b : ℕ
    --> ⊢ tm (fsl S.J) S.mg.l S.mg.K (fun i => ↑(sbs (S.mg.K i / 70368744177664) τ) * zv ((fun i => if S.mg.sz i = 0 then S.mg.V i else 0) i)) a b = tm (fsl S.J) S.mg.ex.tot (fun x => S.mg.ko x) (fun i => ↑(sbs ((fun x => S.mg.ko x) i / 70368744177664) τ) * zv ((fun x => S.mg.vo x) i)) a b
    · rw [t fun k v => sbs (k / KA) τ * zv v]; /-> ⊢ … = tm (fsl S.J) S.mg.l S.mg.K (fun i => if S.mg.sz i = 0 then ↑(sbs (S.mg.K i / 70368744177664) τ) * zv (S.mg.V i) else 0) a b -/ simp [apply_ite zv]
    --> y : 2 ^ S.z * u + 2 ^ S.z ≤ 65536 ∧ 2 ^ S.z * u < s1 ∧ s0 < 2 ^ S.z * u + 2 ^ S.z
    --> ⊢ (∑ i ∈ range S.mg.l, if S.mg.sz i = 0 then 0 else ↑(S.mg.V i / 2) / (32 * tw2 ↑(S.mg.K i % 16384 + pw ((2 * S.z + S.J) * 131072 + 2 ^ S.z * u + S.mg.K i / 70368744177664)))) ≤ ↑S.mg.err * ue
    rw [Merge.err, Nat.cast_sum, sum_mul]; refine rsum_le fun i _ => ?_
    --> i : ℕ;  x✝ : i < S.mg.l  ⊢ (if S.mg.sz i = 0 then 0 else …) ≤ ↑(S.mg.sz i) * ue
    have e := Merge.sz_def S.mg i
    --> e : S.mg.sz i = have x := S.mg.sc.t i; have y := S.mg.sc.t (i + 1); have k := S.mg.ky x y; have u := unit (min (k % 16384 + pw (S.mg.o + k / 70368744177664)) 32767); have v := S.mg.vl x y / 2; if u ≤ v / 256 then 0 else v / u + 1
    simp only [← Merge.K.eq_1, ← Merge.V.eq_1, mg_o, Half.o, d] at e
    --> e : S.mg.sz i = if unit (min (S.mg.K i % 16384 + pw ((2 * S.z + S.J) * 131072 + 2 ^ S.z * u + S.mg.K i / 70368744177664)) 32767) ≤ S.mg.V i / 2 / 256 then 0 else S.mg.V i / 2 / unit (min (S.mg.K i % 16384 + pw ((2 * S.z + S.J) * 131072 + 2 ^ S.z * u + S.mg.K i / 70368744177664)) 32767) + 1
    generalize _ % _ + pw _ = w at e; generalize S.mg.V i / 2 = v at e
    --> w v : ℕ;  e : S.mg.sz i = if unit (min w 32767) ≤ v / 256 then 0 else v / unit (min w 32767) + 1
    --> ⊢ (if S.mg.sz i = 0 then 0 else ↑v / (32 * tw2 ↑w)) ≤ ↑(S.mg.sz i) * ue
    split_ifs at e ⊢ <;> first | positivity | contradiction | skip
    --> h✝¹ : ¬S.mg.sz i = 0;  h✝ : ¬unit (min w 32767) ≤ v / 256;  e : S.mg.sz i = v / unit (min w 32767) + 1
    --> ⊢ ↑v / (32 * tw2 ↑w) ≤ ↑(S.mg.sz i) * ue
    grw [div_le_iff₀ (by positivity), Nat.lt_mul_div_succ v (show 0 < unit (min w 32767) by om), ← e, Nat.cast_mul, F.1.2.2.1.2.2.2.2.2.1 _ (by om), min_le_left]; /-> ⊢ 32 * tw2 ↑w * ue * ↑(S.mg.sz i) ≤ ↑(S.mg.sz i) * ue * (32 * tw2 ↑w) -/ linarith only
  --> k : NodeOk S.z S.J s0 s1 S.s S.mg.ex.tot (fun x => S.mg.ko x) (fun x => S.mg.vo x) x✝;  a b : ℕ
  --> x : a < b;  y : b < S.mg.ex.tot  ⊢ S.mg.ko a < S.mg.ko b
  · simp only [o]; /-> ⊢ S.mg.K (S.mg.ex.own a) < S.mg.K (S.mg.ex.own b) -/ exact i _ _ ((S.mg.ex.mono l.le x y).2 (by simp [Merge.kp])) (S.mg.ex.pos l.le y).1
  --> k : NodeOk S.z S.J s0 s1 S.s S.mg.ex.tot (fun x => S.mg.ko x) (fun x => S.mg.vo x) x✝;  i : ℕ
  --> x : i < S.mg.ex.tot  ⊢ S.mg.ko i < 70368744177664 * 2 ^ S.z ∧ Vk S.J (S.mg.ko i)
  · simp only [o]; /-> ⊢ S.mg.K (S.mg.ex.own i) < 70368744177664 * 2 ^ S.z ∧ Vk S.J (S.mg.K (S.mg.ex.own i)) -/ exact G.k _ (S.mg.ex.pos l.le x).1
  --> k : NodeOk S.z S.J s0 s1 S.s S.mg.ex.tot (fun x => S.mg.ko x) (fun x => S.mg.vo x) x✝;  a : ℕ
  --> x : a < chi S.J;  b : ℕ;  y : b < chi S.J
  --> ⊢ tm (fsl S.J) S.mg.ex.tot (fun x => S.mg.ko x) (fun x => |zv (S.mg.vo x)|) a b ≤ tm (fsl S.J) S.mg.l S.mg.K (fun x => |zv (S.mg.V x)|) a b
  rw [t fun _ v => |zv v|]; unfold tm; gcongr 1; dsimp only; split_ifs <;> simp; /-> t : ℕ;  a✝ : t ∈ range S.mg.l;  h✝¹ : At (S.mg.K t) a b;  h✝ : ¬S.mg.sz t = 0  ⊢ 0 ≤ |zv (S.mg.V t)| * scl (fsl S.J) (S.mg.K t) -/ positivity

lemma node_ok {s0 s1 s} (L : Lower) (m) (go : ℕ → ℕ → ℝ) {x} (h : z < 16 ∧ L.n = n ∧ L.key = key ∧ m = L.out (KA * 2 ^ z))
    (e : x = ∑ b ∈ range 2, if n = 0 ∨ s1 ≤ s + b * 2 ^ z ∨ s + (b + 1) * 2 ^ z ≤ s0 then 0 else go (s + b * 2 ^ z) b)
    (k : ∀ t b, let S : Half := ⟨J, z, t, b, m, n, key, val⟩; NodeOk z J s0 s1 t (if b = 0 then m else S.mg.ex.tot) S.ko S.vo (go t b - S.mg.err * ue)) :
    NodeOk (z + 1) J s0 s1 s n key val x := fun j g d y => by
  --> ⊢ Val J s0 s1 s (z + 1) n key val ≤ x
  obtain ⟨h, rfl, rfl, rfl⟩ := h
  --> h : z < 16
  --> e : x = ∑ b ∈ range 2, if L.n = 0 ∨ s1 ≤ s + b * 2 ^ z ∨ s + (b + 1) * 2 ^ z ≤ s0 then 0 else go (s + b * 2 ^ z) b
  --> g : Good J (z + 1) L.n L.key val
  --> k : ∀ (t b : ℕ), let S := { J := J, z := z, s := t, b := b, m := L.out (70368744177664 * 2 ^ z), n := L.n, key := L.key, val := val }; NodeOk z J s0 s1 t (if b = 0 then L.out (70368744177664 * 2 ^ z) else S.mg.ex.tot) S.ko S.vo (go t b - ↑S.mg.err * ue)
  --> ⊢ Val J s0 s1 s (z + 1) L.n L.key val ≤ x
  by_cases n : L.n = 0; /-> n : L.n = 0 -/ simp [e, n, Val, tr4, tr2, mm, tm]
  --> n : ¬L.n = 0
  rw [e, Val, pow_succ]; refine .trans (.trans (by simp only [Nat.div_add_mod, le_rfl]) (sum_grid (2 ^ z) 2 fun b t => WW J s0 s1 (s + (2 ^ z * b + t)) *
    tr4 (chi J) (tm (fsl J) L.n L.key fun i => sbs (L.key i / KA) (2 ^ z * b + t) * zv (val i))).le) (rsum_le fun b l => ?_)
  --> b : ℕ;  l : b < 2
  --> ⊢ ∑ j ∈ range (2 ^ z), WW J s0 s1 (s + (2 ^ z * b + j)) * tr4 (chi J) (tm (fsl J) L.n L.key fun i => ↑(sbs (L.key i / 70368744177664) (2 ^ z * b + j)) * zv (val i)) ≤ if L.n = 0 ∨ s1 ≤ s + b * 2 ^ z ∨ s + (b + 1) * 2 ^ z ≤ s0 then 0 else go (s + b * 2 ^ z) b
  simp only [add_one_mul, mul_comm b]; split_ifs with c
  --> c : L.n = 0 ∨ s1 ≤ s + 2 ^ z * b ∨ s + (2 ^ z * b + 2 ^ z) ≤ s0
  --> ⊢ ∑ j ∈ range (2 ^ z), WW J s0 s1 (s + (2 ^ z * b + j)) * tr4 (chi J) (tm (fsl J) L.n L.key fun i => ↑(sbs (L.key i / 70368744177664) (2 ^ z * b + j)) * zv (val i)) ≤ 0
  · exact (sum_eq_zero fun t l => by rw [WW, if_neg (by simp at l; om), zero_mul]).le
  --> c : ¬(L.n = 0 ∨ s1 ≤ s + 2 ^ z * b ∨ s + (2 ^ z * b + 2 ^ z) ≤ s0)  ⊢ … ≤ go (s + 2 ^ z * b) b
  simpa only [add_assoc, sub_add_cancel] using Half.ok ⟨J, z, s + 2 ^ z * b, b, _, _, _, val⟩ j h g l (L.spec g.l (fun i j a b => by have := g.s i j; grind) _) (k _ _)
    (((dvd_mul_right ..).trans d).add (by simp)) (by dsimp only; /-> ⊢ s + 2 ^ z * b + 2 ^ z ≤ 65536 ∧ s + 2 ^ z * b < s1 ∧ s0 < s + 2 ^ z * b + 2 ^ z -/ interval_cases b <;> om)
theorem Node1.ok (S : Node1) : NodeOk 1 S.J S.s0 S.s1 S.s S.n S.key S.val (S.out 0) := node_ok S.lo S.m S.go (by simp [m]) (by simp only [out, Nat.reducePow])
  fun t b => by simpa [go, Kid0.h] using (S.go_i t b).k.ok

-- Left out here: 15 repetitive declarations (ok, ok, ok, …, ok).
end G
namespace G
open Finset Numerics Matrix

lemma tr2_mm {N} {P Q : ℕ → ℕ → ℝ} (A B : Matrix (Fin N) (Fin N) ℝ) (p : ∀ a b : Fin N, P a b = A a b) (q : ∀ a b : Fin N, Q a b = B a b) : tr2 N (mm N P Q) = ((A * B) ^ 2).trace := by
  simp only [tr2, mm, sum_range, p, q, sq]; /-> ⊢ ∑ x, ∑ x_1, (∑ x_2, A x x_2 * B x_2 x_1) * ∑ x_2, A x_1 x_2 * B x_2 x = (A * B * (A * B)).trace -/ rfl
lemma sum_mult {f : ℕ → ℝ} {g : X → ℝ} (e : ∀ A, f (num A) = g A) (h : ∀ A, g (rx A) = g A) : ∑ s ∈ range NX, mult s * f s = ∑ A, g A := by
  have m (A) : (mult (num (rx A)) : ℝ) = 2 - mult (num A) := eq_sub_of_add_eq (by norm_cast; simp only [mult, ← num_rx, rx_rx]; /-> A : X  ⊢ ((if num (rx A) < num A then 2 else if num (rx A) = num A then 1 else 0) + if num A < num (rx A) then 2 else if num A = num (rx A) then 1 else 0) = 2 -/ om)
  have := rx.sum_comp fun A => mult (num A) * g A
  --> this : ∑ i, ↑(mult (num (rx i))) * g (rx i) = ∑ i, ↑(mult (num i)) * g i
  simp only [sum_num, e, h, m, sub_mul, sum_sub_distrib, ← mul_sum] at this ⊢; /-> this : 2 * ∑ i, g i - ∑ x, ↑(mult (num x)) * g x = ∑ i, ↑(mult (num i)) * g i  ⊢ ∑ x, ↑(mult (num x)) * g x = ∑ A, g A -/ linarith
def z11 (J t : ℕ) := pi J t * ((∑ s ∈ range NX, (sbs s t : ℝ) • mx J (lF J s)) ^ 4).trace
variable [F : Fact Facts] {J : ℕ} (hJ : J < 2) (p : |par (2 + J)| = 1)
include hJ p
lemma tree_ok {s0 s1} (h : s1 ≤ NX) : par (2 + J) * ∑ t ∈ Ico s0 s1, mult t * z11 J t ≤ tree J s0 s1 := by
  simp only [tree_eq]
  --> ⊢ par (2 + J) * ∑ t ∈ Ico s0 s1, ↑(mult t) * z11 J t ≤ (tree_i J s0 s1).k.out 0
  by_cases z : 0 < s1 ∧ s0 < NX; swap
  --> z : ¬(0 < s1 ∧ s0 < 65536)
  · rw [Ico_eq_empty (by om), Node16.out, rsum_eq fun _ _ => if_pos (by simp; om)]; /-> ⊢ par (2 + J) * ∑ t ∈ ∅, ↑(mult t) * z11 J t ≤ ∑ i ∈ range 2, 0 -/ simp
  --> z : 0 < s1 ∧ s0 < 65536
  have ok := (tree_i J s0 s1).k.ok
  --> ok : NodeOk 16 (tree_i J s0 s1).k.J (tree_i J s0 s1).k.s0 (tree_i J s0 s1).k.s1 (tree_i J s0 s1).k.s (tree_i J s0 s1).k.n (tree_i J s0 s1).k.key (tree_i J s0 s1).k.val ((tree_i J s0 s1).k.out 0)
  have f := F.1.2.2.2.1 J hJ
  --> f : ∀ i < rst (J + 1) - rst J, i < 100000000 ∧ okk J (rk (rst J + i)) (rv (rst J + i)) = 1 ∧ (i = 0 ∨ rk (rst J + (i - 1)) < rk (rst J + i))
  have k (i) : rk (rst J + i) = (tree_i J s0 s1).key i ∧ rv (rst J + i) = (tree_i J s0 s1).val i := by simp [Tree.key, Tree.val, Tree.o]
  simp [Tree.o] at ok; simp only [k] at f
  --> ok : NodeOk 16 J s0 s1 0 (rst (J + 1) - rst J) (tree_i J s0 s1).key (tree_i J s0 s1).val ((tree_i J s0 s1).k.out 0)
  --> f : ∀ i < rst (J + 1) - rst J, i < 100000000 ∧ okk J ((tree_i J s0 s1).key i) ((tree_i J s0 s1).val i) = 1 ∧ (i = 0 ∨ (tree_i J s0 s1).key (i - 1) < (tree_i J s0 s1).key i)
  generalize Tree.key _ = key, Tree.val _ = val, hn : rst (J + 1) - rst J = n at k f ok
  --> key val : ℕ → ℕ;  n : ℕ;  hn : rst (J + 1) - rst J = n
  --> k : ∀ (i : ℕ), rk (rst J + i) = key i ∧ rv (rst J + i) = val i
  --> f : ∀ i < n, i < 100000000 ∧ okk J (key i) (val i) = 1 ∧ (i = 0 ∨ key (i - 1) < key i)
  --> ok : NodeOk 16 J s0 s1 0 n key val ((tree_i J s0 s1).k.out 0)
  replace k (i) := (k i).1.symm.trans (rk.eq_1 _)
  --> k : ∀ (i : ℕ), key i = rkey (rst J + i) * 16384 + min (fw (if rst J + i < rst 1 then 16 else FS1) (rkey (rst J + i) % 65536) (rkey (rst J + i) / 65536 % 65536)) 16383
  have o (i l) := okE (f i l).2.1
  --> o : ∀ i < n, ka (key i) ≤ kb (key i) ∧ kb (key i) < chi J ∧ key i < 4611686018427387904 ∧ 0 < rc (fsl J) (key i) ∧ ↑(val i / 2) * un (2 * hh (fsl J) (ka (key i)) (kb (key i)) + val i % 2) = cf (rc (fsl J) (key i) - 1)
  have s : Inc n key := .of fun i l => (f _ l).2.2.resolve_left (by simp)
  have v (i) (l : i < n) : Vk J (key i) := by
    have k := k i
    --> k : key i = rkey (rst J + i) * 16384 + min (fw (if rst J + i < rst 1 then 16 else FS1) (rkey (rst J + i) % 65536) (rkey (rst J + i) / 65536 % 65536)) 16383
    rw [show (if rst J + i < rst 1 then 16 else FS1) = fsl J by interval_cases J <;> simp [fsl, FS1] <;> om] at k
    --> k : key i = rkey (rst J + i) * 16384 + min (fw (fsl J) (rkey (rst J + i) % 65536) (rkey (rst J + i) / 65536 % 65536)) 16383
    exact ⟨by simp [o i l], by rw [show ka (key i) = rkey (rst J + i) % NX by rw [ka]; om, show kb (key i) = rkey (rst J + i) / NX % NX by rw [kb]; om]; /-> ⊢ key i % 16384 = min (fw (fsl J) (rkey (rst J + i) % 65536) (rkey (rst J + i) / 65536 % 65536)) 16383 -/ om⟩
  have e {a b} (x : a < chi J) (y : b < chi J) (g : ℕ → ℝ → ℝ) (z : ∀ s, g s 0 = 0) :
      ∑ i ∈ range n, (if At (key i) a b then g (key i / KA) (zv (val i) * scl (fsl J) (key i)) else 0) = ∑ s ∈ range NX, g s (mat (lF J s a) b) := by
    have m {s} (l : s < NX) : mat (lF J s a) b = mat (lF J s (max a b)) (min a b) := by obtain h | h := le_total a b <;> simp [h, (syF hJ l).symm x y]
    rw [← sum_filter]; refine sum_of_injOn (key · / KA) (fun i u j w e => ?_) (fun i u => ?_) (fun s l c => of_not_not fun u => c ?_) fun i u => ?_ <;>
      simp only [mem_coe, mem_filter, mem_range, Set.mem_image] at *
    --> i j : ℕ;  e : key i / 70368744177664 = key j / 70368744177664;  u : i < n ∧ At (key i) a b
    --> w : j < n ∧ At (key j) a b  ⊢ i = j
    · have d := (v i u.1).2; rw [← u.2.1, ← u.2.2, w.2.1, w.2.2, ← (v j w.1).2] at d
      --> d : key i % 16384 = key j % 16384
      have f := s i j; have c := s j i; unfold At ka kb at u w; clear * - d f c e u w; generalize max a b = x, min a b = y at u w; /-> f : i < j → j < n → key i < key j;  c : j < i → i < n → key j < key i;  x y : ℕ;  u : i < n ∧ x = key i / 1073741824 % 65536 ∧ y = key i / 16384 % 65536;  w : j < n ∧ x = key j / 1073741824 % 65536 ∧ y = key j / 16384 % 65536 -/ om
    --> i : ℕ;  u : i < n ∧ At (key i) a b  ⊢ key i / 70368744177664 < 65536
    · have := (o i u.1).2.2.1; /-> this : key i < 4611686018427387904 -/ om
    --> s : ℕ;  u : ¬g s (mat (lF J s a) b) = 0;  l : s < 65536
    --> c : ¬∃ x, (x < n ∧ At (key x) a b) ∧ key x / 70368744177664 = s
    --> ⊢ ∃ x, (x < n ∧ At (key x) a b) ∧ key x / 70368744177664 = s
    · have ⟨_, c⟩ := mat_has (l := lF J s (max a b)) (t := min a b) fun e => u (by rw [m l, e, z])
      --> c : Has (lF J s (max a b)) (min a b) w✝
      have ⟨u, a, b, c⟩ := (c.f hJ (max_lt x y) (by om)).2.2.2 min_le_max
      --> x : a✝ < chi J;  y : b✝ < chi J
      --> m : ∀ {s : ℕ}, s < 65536 → mat (lF J s a✝) b✝ = mat (lF J s (max a✝ b✝)) (min a✝ b✝)
      --> u✝ : ¬g s (mat (lF J s a✝) b✝) = 0
      --> c✝¹ : ¬∃ x, (x < n ∧ At (key x) a✝ b✝) ∧ key x / 70368744177664 = s
      --> c✝ : Has (lF J s (max a✝ b✝)) (min a✝ b✝) w✝;  u : ℕ;  a : rst J ≤ u;  b : u < rst (J + 1)
      --> c : rkey u = (s * 65536 + max a✝ b✝) * 65536 + min a✝ b✝
      --> ⊢ ∃ x, (x < n ∧ At (key x) a✝ b✝) ∧ key x / 70368744177664 = s
      obtain ⟨i, rfl⟩ := Nat.exists_eq_add_of_le a
      --> u : ¬g s (mat (lF J s a✝) b✝) = 0;  i : ℕ;  a : rst J ≤ rst J + i;  b : rst J + i < rst (J + 1)
      --> c : rkey (rst J + i) = (s * 65536 + max a✝ b✝) * 65536 + min a✝ b✝
      have k := k i; have := chi_bd hJ; use i; unfold At ka kb; clear * - k b c hn x y this; /-> a : ℕ;  x : a < chi J;  c : rkey (rst J + i) = (s * 65536 + max a b✝) * 65536 + min a b✝;  k : key i = rkey (rst J + i) * 16384 + min (fw (if rst J + i < rst 1 then 16 else FS1) (rkey (rst J + i) % 65536) (rkey (rst J + i) / 65536 % 65536)) 16383;  this : 0 < chi J ∧ chi J ≤ 65536  ⊢ (i < n ∧ max a b✝ = key i / 1073741824 % 65536 ∧ min a b✝ = key i / 16384 % 65536) ∧ key i / 70368744177664 = s -/ om
    --> i : ℕ;  u : i < n ∧ At (key i) a b
    --> ⊢ … = g (key i / 70368744177664) (mat (lF J (key i / 70368744177664) a) b)
    have ⟨_, _, a, b, c⟩ := o i u.1
    --> x : a✝ < chi J;  y : b✝ < chi J
    --> m : ∀ {s : ℕ}, s < 65536 → mat (lF J s a✝) b✝ = mat (lF J s (max a✝ b✝)) (min a✝ b✝)
    --> u : i < n ∧ At (key i) a✝ b✝;  left✝¹ : ka (key i) ≤ kb (key i);  left✝ : kb (key i) < chi J
    --> a : key i < 4611686018427387904;  b : 0 < rc (fsl J) (key i)
    --> c : ↑(val i / 2) * un (2 * hh (fsl J) (ka (key i)) (kb (key i)) + val i % 2) = cf (rc (fsl J) (key i) - 1)
    --> ⊢ … = g (key i / 70368744177664) (mat (lF J (key i / 70368744177664) a✝) b✝)
    rw [m (by om), u.2.1, u.2.2, (get_has b).mat, ← rc, ← c, scl_eq]; simp [un, zv, sg_eq, Nat.mul_add_div]; /-> ⊢ g (key i / 70368744177664) ((1 - 2 * ↑(val i % 2)) * ↑(val i / 2) * (2 ^ (58 + hh (fsl J) (ka (key i)) (kb (key i))))⁻¹) = g (key i / 70368744177664) (↑(val i / 2) * ((1 - 2 * ↑(val i % 2)) / 2 ^ (58 + hh (fsl J) (ka (key i)) (kb (key i))))) -/ ring_nf
  refine le_trans ?_ (ok ⟨hJ, p⟩ ⟨by have := (f (10 ^ 8) · |>.1); om, s, fun i l => ⟨(o i l).2.2.1, v i l⟩, fun a x b y => by
    --> a : ℕ;  x : a < chi J;  b : ℕ;  y : b < chi J
    --> ⊢ tm (fsl J) n key (fun x => |zv (val x)|) a b ≤ PP J a b
    simpa [tm, PP, abs_of_pos (scl_pos ..)] using (e x y (fun _ => abs) (by simp)).le⟩ (by simp) (by om))
  --> ⊢ par (2 + J) * ∑ t ∈ Ico s0 s1, ↑(mult t) * z11 J t ≤ Val J s0 s1 0 16 n key val
  rw [← inter_eq_right.2 (show Ico s0 s1 ⊆ range (2 ^ 16) from fun _ => by simp; om), ← sum_ite_mem, mul_sum]; refine rsum_le fun t _ => ?_
  --> t : ℕ;  x✝ : t < 2 ^ 16
  --> ⊢ (par (2 + J) * if t ∈ Ico s0 s1 then ↑(mult t) * z11 J t else 0) ≤ WW J s0 s1 (0 + t) * tr4 (chi J) (tm (fsl J) n key fun i => ↑(sbs (key i / 70368744177664) t) * zv (val i))
  have this (a b : Fin (chi J)) : tm (fsl J) n key (fun i => sbs (key i / KA) t * zv (val i)) a b = (∑ s ∈ range NX, (sbs s t : ℝ) • mx J (lF J s)) a b := by
    simpa [tm, mul_assoc, Matrix.sum_apply, mx] using e a.2 b.2 (sbs · t * ·) (by simp)
  rw [tr4, tr2_mm _ _ this this, ← sq, ← pow_mul, z11, pi, ← cf_pi hJ]; simp only [WW, zero_add, mem_Ico]; /-> ⊢ (par (2 + J) * if s0 ≤ t ∧ t < s1 then ↑(mult t) * (cf (2 * (128 * J + eng J t)) * ((∑ s ∈ range 65536, ↑(sbs s t) • mx J (lF J s)) ^ 4).trace) else 0) ≤ (if s0 ≤ t ∧ t < s1 then cf (256 * J + 2 * eng J t) * ↑(mult t) * par (2 + J) else 0) * ((∑ s ∈ range 65536, ↑(sbs s t) • mx J (lF J s)) ^ (2 * 2)).trace -/ split_ifs <;> ring_nf <;> rfl

theorem eps_ok (e : 1 / 10 ^ 9 < Chance.law.real {d | Passes d}) : let c := cor J
    par (2 + J) * (∑ t, c.w t * (c.g t ^ 4).trace + (c.C ^ 4).trace - 2 * ∑ A, ((c.C * c.G A) ^ 2).trace) ≤ par (22 + J) := by
  have ⟨d, e⟩ : ∃ d, Passes d := by contrapose! e; /-> e : ∀ (d : Chance.Draw), ¬Passes d  ⊢ Chance.law.real {d | Passes d} ≤ 1 / 10 ^ 9 -/ simp [e]
  have ⟨j, t, _⟩ := F.1.2.2.2.2.2.2.2.1
  --> j : ∀ j < 130, jo 0 (jo 1 j) = j
  --> t : ∀ J < 2, tp J 0 = 0 ∧ tp J 32 = 65536 ∧ ∀ k < 32, tp J k ≤ tp J (k + 1)
  --> right✝ : ∀ i < 8, 0 < jq i 0 ∧ 0 < jq i 1 ∧ jp i 0 = 0 ∧ jp i 8 = chi (i / 4) ∧ ∀ k < 8, jp i k ≤ jp i (k + 1)
  have ⟨t0, t1, t⟩ := t J hJ
  --> t0 : tp J 0 = 0;  t1 : tp J 32 = 65536;  t : ∀ k < 32, tp J k ≤ tp J (k + 1)
  have a (k) (l : k ≤ 32) : par (2 + J) * ∑ t ∈ range (tp J k), mult t * z11 J t ≤ ∑ i ∈ range k, djob J (i + 1) := by
    induction k with
    --> l : 0 ≤ 32  ⊢ par (2 + J) * ∑ t ∈ range (tp J 0), ↑(mult t) * z11 J t ≤ ∑ i ∈ range 0, djob J (i + 1)
    | zero => simp [t0]
    --> ih : k ≤ 32 → par (2 + J) * ∑ t ∈ range (tp J k), ↑(mult t) * z11 J t ≤ ∑ i ∈ range k, djob J (i + 1)
    --> l : k + 1 ≤ 32
    --> ⊢ par (2 + J) * ∑ t ∈ range (tp J (k + 1)), ↑(mult t) * z11 J t ≤ ∑ i ∈ range (k + 1), djob J (i + 1)
    | succ k ih => grw [← sum_range_add_sum_Ico _ (t k l), mul_add, ih (by om), tree_ok hJ p (t1 ▸ mono_on t _ _ l le_rfl), sum_range_succ]; /-> ⊢ ∑ i ∈ range k, djob J (i + 1) + tree J (tp J k) (tp J (k + 1)) ≤ ∑ x ∈ range k, djob J (x + 1) + djob J (k + 1) -/ simp [djob]
  have a := a _ le_rfl; have b := zten_ok hJ p
  --> a : par (2 + J) * ∑ t ∈ range (tp J 32), ↑(mult t) * z11 J t ≤ ∑ i ∈ range 32, djob J (i + 1)
  --> b : par (2 + J) * (tr2 (chi J) (mm (chi J) (fun x => mat (lK 9 J x)) fun x => mat (lK 9 J x)) - 2 * ∑ s ∈ range 65536, ↑(mult s) * z10 J s) ≤ zten J
  have ⟨m, s, g, r, f⟩ := mr_alg hJ
  --> m : Mx J ≃ₐ[ℝ] Mx J;  s : ∀ (M : Mx J) (a b : Fin (chi J)), m M a b = M ((mr hJ) a) ((mr hJ) b)
  --> g : m (cor J).C = (cor J).C ∧ m (cor J).B = (cor J).B ∧ ∀ (A : X), m ((cor J).G A) = (cor J).G (rx A)
  --> r : ∀ (t : X), (cor J).w (rx t) = (cor J).w t ∧ ∀ (A : X), (cor J).R (rx t) (rx A) = (cor J).R t A
  --> f : ∀ (t : X), m ((cor J).g t) = (cor J).g (rx t)
  replace s (M : Mx J) : M.trace = (m M).trace := ((mr hJ).sum_comp _).symm.trans (by simp [trace, s])
  intro c
  --> c : Ising.Cor X (Fin (chi J))
  --> ⊢ par (2 + J) * (∑ t, c.w t * (c.g t ^ 4).trace + (c.C ^ 4).trace - 2 * ∑ A, ((c.C * c.G A) ^ 2).trace) ≤ par (22 + J)
  rw [t1, sum_mult (g := fun t => c.w t * (c.g t ^ 4).trace) (fun t => ?_) fun t => congr($((r t).1) * $(.trans (by simp [c, f]) (s _).symm))] at a
  --> a : par (2 + J) * ∑ A, c.w A * (c.g A ^ 4).trace ≤ ∑ i ∈ range 32, djob J (i + 1)
  rw [sum_mult (g := fun A => ((c.C * c.G A) ^ 2).trace) (fun A => ?_) fun A => .trans (by simp [c, g]) (s _).symm, tr2_mm c.C c.C (fun _ _ => rfl) fun _ _ => rfl, ← sq, ← pow_mul] at b
  --> b : par (2 + J) * ((c.C ^ (2 * 2)).trace - 2 * ∑ A, ((c.C * c.G A) ^ 2).trace) ≤ zten J
  · grw [← (okE e.1).2 J hJ, rsum_eq (g := djob J) fun k l => by dsimp only; rw [j _ (by om), rjob, if_pos (by om)]; congr 1 <;> om, sum_range_succ', ← a, djob, if_pos rfl, ← b]; /-> ⊢ … ≤ par (2 + J) * ∑ A, c.w A * (c.g A ^ 4).trace + par (2 + J) * ((c.C ^ (2 * 2)).trace - 2 * ∑ A, ((c.C * c.G A) ^ 2).trace) -/ linarith only
  --> A : X  ⊢ z10 J (num A) = ((c.C * c.G A) ^ 2).trace
  · rw [z10, tr2_mm c.C (mF J A) (fun _ _ => rfl) fun _ _ => rfl]; /-> ⊢ xi2 ^ pc (num A) * ((c.C * mF J A) ^ 2).trace = ((c.C * c.G A) ^ 2).trace -/ simp [c, cor, smul_pow, xi_bd.2, pow_right_comm]
  --> a : par (2 + J) * ∑ t ∈ range 65536, ↑(mult t) * z11 J t ≤ ∑ i ∈ range 32, djob J (i + 1);  t : X
  --> ⊢ z11 J (num t) = c.w t * (c.g t ^ 4).trace
  have := xe_bd.1
  --> this : 0 < xe
  simp only [c, cor_g, z11, sum_num, smul_pow, trace_smul]; simp only [cor, mf, mF, sb, smul_eq_mul]; /-> ⊢ pi J (num t) * ((∑ A, ↑(sbs (num A) (num t)) • mx J (lF J (num A))) ^ 4).trace = pi J (num t) / (xe ^ pc (num t)) ^ 4 * ((xe ^ pc (num t)) ^ 4 * ((∑ A, ↑(sbs (num A) (num t)) • mx J (lF J (num A))) ^ 4).trace) -/ field_simp

end G
end
end

section -- A.Gaps


noncomputable section
set_option maxHeartbeats 400000
namespace G
open Finset Numerics Matrix

lemma frame {T U : Type} [Fintype T] [DecidableEq T] [Fintype U] {ρ : T → U → ℝ} {l} (W h : T → ℝ) (l0 : 0 ≤ l) (p : ∀ t, 0 ≤ W t ∧ 0 < h t ∧ ∀ s, 0 ≤ ρ t ⬝ᵥ ρ s)
    (k : ∀ t, ∑ s, ρ t ⬝ᵥ ρ s * (W s * h s) ≤ l * h t) (x) : ∑ t, W t * (ρ t ⬝ᵥ x) ^ 2 ≤ l * ∑ u, x u ^ 2 := by
  set S := ∑ t, W t * _
  --> ⊢ S ≤ l * ∑ u, x u ^ 2
  obtain z | z := le_or_gt S 0; /-> z : S ≤ 0 -/ exact z.trans (by positivity)
  --> z : 0 < S
  let v := ∑ t, (W t * ρ t ⬝ᵥ x) • ρ t
  suffices ∑ u, v u ^ 2 ≤ l * S by
    --> this : ∑ u, v u ^ 2 ≤ l * S
    have c := sum_mul_sq_le_sq_mul_sq univ v x
    --> c : (∑ i, v i * x i) ^ 2 ≤ (∑ i, v i ^ 2) * ∑ i, x i ^ 2
    grw [this, ← dotProduct, show v ⬝ᵥ x = S by simp [v, S, sum_dotProduct, sq, mul_assoc]] at c; /-> c : S ^ 2 ≤ l * S * ∑ i, x i ^ 2 -/ nlinarith
  refine le_trans (le_trans ?_ ((le_abs_self _).trans (Ising.schur (M := fun a b => W a * (ρ a ⬝ᵥ ρ b * W b)) (fun a b => by rw [dotProduct_comm]; ring) h (p · |>.2.1) (ρ · ⬝ᵥ x)))) ?_
  --> ⊢ ∑ u, v u ^ 2 ≤ ∑ a, ∑ b, ρ a ⬝ᵥ x * (W a * (ρ a ⬝ᵥ ρ b * W b) * ρ b ⬝ᵥ x)
  · simp only [sq]; rw [← dotProduct, sum_dotProduct]; simp [v, dotProduct_sum]; gcongr 2; /-> x✝ : T;  a✝¹ : x✝ ∈ univ;  x : T;  a✝ : x ∈ univ  ⊢ W x * ρ x ⬝ᵥ x✝¹ * (W x✝ * ρ x✝ ⬝ᵥ x✝¹ * ρ x✝ ⬝ᵥ ρ x) ≤ ρ x✝ ⬝ᵥ x✝¹ * (W x✝ * (ρ x✝ ⬝ᵥ ρ x * W x) * ρ x ⬝ᵥ x✝¹) -/ linarith only
  --> ⊢ ∑ a, (∑ b, |W a * (ρ a ⬝ᵥ ρ b * W b)| * h b) / h a * (ρ a ⬝ᵥ x) ^ 2 ≤ l * S
  rw [mul_sum]; gcongr 1 with t; have ⟨_, _, _⟩ := p t
  --> t : T;  a✝ : t ∈ univ;  left✝¹ : 0 ≤ W t;  left✝ : 0 < h t;  right✝ : ∀ (s : T), 0 ≤ ρ t ⬝ᵥ ρ s
  --> ⊢ (∑ b, |W t * (ρ t ⬝ᵥ ρ b * W b)| * h b) / h t * (ρ t ⬝ᵥ x) ^ 2 ≤ l * (W t * (ρ t ⬝ᵥ x) ^ 2)
  simp only [abs_mul, abs_of_nonneg, p, mul_assoc, ← mul_sum]; grw [k]; field_simp; /-> ⊢ W t * l * (ρ t ⬝ᵥ x) ^ 2 ≤ W t * l * (ρ t ⬝ᵥ x) ^ 2 -/ rfl
lemma tensor0 {N} (T : ℕ → (Fin N → Bool) → ℝ) (k : Bool → ℝ) (h : ∀ (n : Fin N) A, T (n + 1) A = T n A + k (A n) * T n (Function.update A n !A n)) (A) :
    T N A = ∑ B, (∏ z, if A z = B z then 1 else k (A z)) * T 0 B := by
  suffices ∀ n ≤ N, T n A = ∑ B, (∏ z, if A z = B z then 1 else if z < n then k (A z) else 0) * T 0 B by simpa using this N le_rfl
  intro n l; induction n generalizing A with
  --> l : 0 ≤ N  ⊢ T 0 A = ∑ B, (∏ z, if A z = B z then 1 else if ↑z < 0 then k (A z) else 0) * T 0 B
  | zero => simp [Fintype.prod_boole, ← funext_iff]
  | succ n ih =>
    --> n : ℕ
    --> ih : ∀ (A : Fin N → Bool), n ≤ N → T n A = ∑ B, (∏ z, if A z = B z then 1 else if ↑z < n then k (A z) else 0) * T 0 B
    --> l : n + 1 ≤ N
    --> ⊢ T (n + 1) A = ∑ B, (∏ z, if A z = B z then 1 else if ↑z < n + 1 then k (A z) else 0) * T 0 B
    lift n to Fin N using l
    --> n : Fin N
    --> ih : ∀ (A : Fin N → Bool), ↑n ≤ N → T (↑n) A = ∑ B, (∏ z, if A z = B z then 1 else if ↑z < ↑n then k (A z) else 0) * T 0 B
    --> ⊢ T (↑n + 1) A = ∑ B, (∏ z, if A z = B z then 1 else if ↑z < ↑n + 1 then k (A z) else 0) * T 0 B
    rw [h, ih _ n.2.le, ih _ n.2.le, mul_sum, ← sum_add_distrib]; congr! 1 with B
    --> B : Fin N → Bool;  a✝ : B ∈ univ
    --> ⊢ (∏ z, if A z = B z then 1 else if ↑z < ↑n then k (A z) else 0) * T 0 B + k (A n) * ((∏ z, if Function.update A n (!A n) z = B z then 1 else if ↑z < ↑n then k (Function.update A n (!A n) z) else 0) * T 0 B) = …
    simp only [Fintype.prod_eq_mul_prod_compl n]
    --> ⊢ ((if A n = B n then 1 else if ↑n < ↑n then k (A n) else 0) * ∏ z ∈ {n}ᶜ, …) * T 0 B + k (A n) * (((if Function.update A n (!A n) n = B n then 1 else if ↑n < ↑n then k (Function.update A n (!A n) n) else 0) * ∏ z ∈ {n}ᶜ, …) * T 0 B) = ((if A n = B n then 1 else if ↑n < ↑n + 1 then k (A n) else 0) * ∏ z ∈ {n}ᶜ, …) * T 0 B
    have e (C : Fin N → Bool) (m : ℕ) (h : ∀ z ≠ n, C z = A z ∧ (z < m ↔ z < n)) : ∏ z ∈ {n}ᶜ, (if C z = B z then 1 else if z < m then k (C z) else 0) =
      ∏ z ∈ {n}ᶜ, if A z = B z then 1 else if z < n then k (A z) else 0 := prod_congr rfl (by simp +contextual [h])
    rw [e A (n + 1) (by grind), e (Function.update A n !A n) n (by grind)]; simp; /-> ⊢ ((if A n = B n then (∏ x ∈ {n}ᶜ, if A x = B x then 1 else if x < n then k (A x) else 0) * T 0 B else 0) + if A n = !B n then k (A n) * ((∏ x ∈ {n}ᶜ, if A x = B x then 1 else if x < n then k (A x) else 0) * T 0 B) else 0) = if A n = B n then (∏ x ∈ {n}ᶜ, if A x = B x then 1 else if x < n then k (A x) else 0) * T 0 B else (k (A n) * ∏ x ∈ {n}ᶜ, if A x = B x then 1 else if x < n then k (A x) else 0) * T 0 B -/ cases A n <;> cases B n <;> simp [mul_assoc]
lemma tensor (T : ℕ → ℕ → ℝ) (k : Bool → ℝ) (h : ∀ z s, T (z + 1) s = T z s + k (s.testBit z) * T z (if s.testBit z then s - 2 ^ z else s + 2 ^ z)) (A) :
    T 16 (num A) = ∑ B : X, (∏ z, if A z = B z then 1 else k (A z)) * T 0 (num B) := by
  rw [← H_eq]; refine tensor0 (T · <| num ·) k (fun n A => ?_) A
  --> n : Fin H;  A : Fin H → Bool
  --> ⊢ T (↑n + 1) (num A) = T (↑n) (num A) + k (A n) * T (↑n) (num (Function.update A n !A n))
  have : (if A n then num A - 2 ^ n.1 else num A + 2 ^ n.1) = num (Function.update A n !A n) := by
    simp only [num_eq, Fintype.sum_eq_add_sum_compl n]; nth_rw 3 [sum_congr rfl fun z h => by rw [Function.update_of_ne (by simpa using h)]]
    --> ⊢ (if A n = true then (A n).toNat * 2 ^ ↑n + ∑ z ∈ {n}ᶜ, (A z).toNat * 2 ^ ↑z - 2 ^ ↑n else (A n).toNat * 2 ^ ↑n + ∑ z ∈ {n}ᶜ, (A z).toNat * 2 ^ ↑z + 2 ^ ↑n) = (Function.update A n (!A n) n).toNat * 2 ^ ↑n + ∑ z ∈ {n}ᶜ, (A z).toNat * 2 ^ ↑z
    cases A n <;> simp [add_comm]
  rw [h, num_bit, this]
def kk (s t : X) := ∏ z, if s z = t z then 1 else xe
lemma kk_pos (s t) : 0 ≤ kk s t := by have := xe_bd.1; unfold kk; /-> this : 0 < xe  ⊢ 0 ≤ ∏ z, if s z = t z then 1 else xe -/ positivity
lemma zt_eq (J p A) : zt J p 16 (num A) = ∑ B, sb B A * dc J p (num B) := by
  rw [tensor (zt J p) (if · then 1 else 0) fun z s => by rw [zt]; simp [bit_eq]; cases s.testBit z <;> simp]; congr! 2 with B; swap; /-> B : X;  a✝ : B ∈ univ  ⊢ zt J p 0 (num B) = dc J p (num B) -/ rw [zt, if_pos rfl]
  --> B : X;  a✝ : B ∈ univ  ⊢ (∏ z, if A z = B z then 1 else if A z = true then 1 else 0) = sb B A
  rw [sb_eq]; convert Fintype.prod_boole (M₀ := ℝ) (p := fun z => B z → A z) using 2 with z; /-> z : Fin H;  a✝ : z ∈ univ  ⊢ (if A z = B z then 1 else if A z = true then 1 else 0) = if B z = true → A z = true then 1 else 0 -/ grind
lemma kt_eq (J p A) : kt J p 16 (num A) = ∑ B, kk A B * gb J p (num B) := by
  rw [tensor (kt J p) (fun _ => xe) fun z s => by rw [kt]; simp [bit_eq]; cases s.testBit z <;> simp]; congr! 2; /-> a✝ : x✝ ∈ univ  ⊢ kt J p 0 (num x✝) = gb J p (num x✝) -/ rw [kt, if_pos rfl]
@[simp] lemma dgs_eq (J l) : dgs J l = rsum J l 32 := by rw [dgs]; split_ifs with h; rw [dgr, h, if_neg (by simp), Nat.add_sub_cancel, rsum]; /-> h : ¬rj (Numerics.row l) = J + 1  ⊢ rsum J l 32 = rsum J l 32 -/ rfl
variable [F : Fact Facts] {J : ℕ} (hJ : J < 2)
include hJ
lemma dg_eq (a : Fin (chi J)) (A) : dg J a (num A) = (∑ b, |mF J A a b| * wv 32 (fsl J + b)) / wv 32 (fsl J + a) / D1 J a := by
  rw [dg, dgs_eq, rsum_mat ((syF hJ (num_lt A)).wid a.2), sum_range]; /-> ⊢ (∑ i, |mat (lF J (num A) ↑a) ↑i| * wv 32 (fsl J + ↑i)) / wv 32 (fsl J + ↑a) / D1 J ↑a = … -/ rfl
lemma dg_pos (a : Fin (chi J)) (A) : 0 ≤ dg J a (num A) := by have := (okE (st_ok hJ a.2)).2.2.2.2.1; simp only [dg_eq hJ, wv_eq 32]; /-> this : 0 < D1 J ↑a  ⊢ 0 ≤ (∑ x, |mF J A a x| * tw2 ((-1) ^ 32 * ↑(sd (32 / 2) (fsl J + ↑x)))) / tw2 ((-1) ^ 32 * ↑(sd (32 / 2) (fsl J + ↑a))) / D1 J ↑a -/ positivity
lemma gb_pos (p A) : 0 ≤ ze J p (num A) ∧ 0 ≤ gb J p (num A) := by
  have z : 0 ≤ zt J p 16 (num A) := zt_eq .. ▸ sum_nonneg fun B _ => by have := dg_pos hJ ⟨0, (chi_bd hJ).1⟩ B; unfold dc sb; /-> B : X;  x✝ : B ∈ univ;  this : 0 ≤ dg J (↑⟨0, ⋯⟩) (num B)  ⊢ 0 ≤ ↑(sbs (num B) (num A)) * if p = 0 then dg J 0 (num B) else tw2 (↑(nu J (num B)) - 2048.0) -/ positivity
  replace z : 0 ≤ ze J p (num A) := by unfold ze; /-> ⊢ 0 ≤ if p = 0 ∨ zm J (num A) = 0 then zt J p 16 (num A) else ↑(zm J (num A)) / 1024 -/ positivity
  have := xe_bd.1; have := (F.1.2.2.2.2.2.2.1 J hJ).2.2.2.1; /-> this✝ : 0 < xe;  this : 1.01 ≤ kap J -/ exact ⟨z, by unfold gb; /-> ⊢ 0 ≤ if p < 2 then xe ^ eng J (num A) / kap J / (xe ^ pc (num A)) ^ 3 * ze J p (num A) else ↑(if num A = 0 then 1 else 0) -/ positivity⟩
lemma ds_le (t a) : 0 ≤ (cor J).ds t a ∧ (cor J).ds t a ≤ xe ^ pc (num t) * ze J (min a 1) (num t) := by
  have := xe_bd.1; have := xi_bd.1
  --> this✝ : 0 < xe;  this : 0 < ξ
  rw [show (cor J).ds t a = xe ^ pc (num t) * ∑ B, sb B t * dg J a (num B) by simp only [Ising.Cor.ds, cor, RR, mul_sum]; congr! 1; field_simp, ze, zt_eq]
  --> ⊢ 0 ≤ xe ^ pc (num t) * ∑ B, sb B t * dg J (↑a) (num B) ∧ xe ^ pc (num t) * ∑ B, sb B t * dg J (↑a) (num B) ≤ xe ^ pc (num t) * if min (↑a) 1 = 0 ∨ zm J (num t) = 0 then ∑ B, sb B t * dc J (min (↑a) 1) (num B) else ↑(zm J (num t)) / 1024
  refine ⟨mul_nonneg (by positivity) (sum_nonneg fun _ _ => mul_nonneg (by simp [sb]) (dg_pos hJ ..)), ?_⟩
  --> ⊢ xe ^ pc (num t) * ∑ B, sb B t * dg J (↑a) (num B) ≤ xe ^ pc (num t) * if min (↑a) 1 = 0 ∨ zm J (num t) = 0 then ∑ B, sb B t * dc J (min (↑a) 1) (num B) else ↑(zm J (num t)) / 1024
  obtain z | z := eq_or_ne a.1 0; /-> z : ↑a = 0 -/ simp [z, dc]
  --> z : ↑a ≠ 0
  have h := ((okE (st_ok hJ a.2)).2.2.2.2.2.2.1.resolve_left z).2
  --> h : dg J (↑a) 0 + ∑ i ∈ range (ln (drw J ↑a)), max (dg J (↑a) (dtg J (↑a) i) - dc J 1 (dtg J (↑a) i)) 0 ≤ dc J 1 0
  rw [dir_sum hJ a.2 (fun s => max (dg J a s - dc J 1 s) 0) (by simp +contextual [dg, dc, (tw2_pos _).le]), sum_num] at h
  --> h : dg J (↑a) 0 + ∑ A, max (dg J (↑a) (num A) - dc J 1 (num A)) 0 ≤ dc J 1 0
  rw [min_eq_right (by om)]; gcongr _ * ?_
  --> ⊢ ∑ B, sb B t * dg J (↑a) (num B) ≤ if 1 = 0 ∨ zm J (num t) = 0 then ∑ B, sb B t * dc J 1 (num B) else ↑(zm J (num t)) / 1024
  by_cases m : 1 = 0 ∨ zm J (num t) = 0; rw [if_pos m]; swap
  --> m : ¬(1 = 0 ∨ zm J (num t) = 0)
  · rw [if_neg m]; refine le_trans ?_ (((F.1.2.2.2.2.2.1.2.2.2 J hJ a a.2 _ (num_lt t)).resolve_left z).resolve_left (m ∘ .inr))
    --> ⊢ ∑ B, sb B t * dg J (↑a) (num B) ≤ (∑ j ∈ range (nsb (num t)), dgs J ((fsl J + ↑a) * 131072 + pdep (num t) j)) / wv 32 (fsl J + ↑a) / D1 J ↑a
    rw [(pdep_ok (by have := num_lt t; om)).2 _ (num_lt t) (by om) fun s => dgs J (lF J s a), sum_num]; /-> ⊢ ∑ B, sb B t * dg J (↑a) (num B) ≤ (∑ A, ↑(sbs (num A) (num t)) * dgs J (lF J (num A) ↑a)) / wv 32 (fsl J + ↑a) / D1 J ↑a -/ simp only [dg, sum_div, mul_div_assoc, sb, le_rfl]
  --> m : 1 = 0 ∨ zm J (num t) = 0  ⊢ ∑ B, sb B t * dg J (↑a) (num B) ≤ ∑ B, sb B t * dc J 1 (num B)
  refine (sum_le_sum fun B _ => ?_).trans (?_ : ∑ B, (let x := dg J a (num B) - dc J 1 (num B); sb B t * dc J 1 (num B) + (if B = ee then x else 0) + max x 0) ≤ _)
  --> B : X;  x✝ : B ∈ univ
  --> ⊢ sb B t * dg J (↑a) (num B) ≤ let x := dg J (↑a) (num B) - dc J 1 (num B); (sb B t * dc J 1 (num B) + if B = ee then x else 0) + max x 0
  · by_cases e : B = ee; /-> e : B = ee -/ simp [sb_eq, e, ee]
    --> e : ¬B = ee
    simp only [sb_eq]; /-> ⊢ (if ∀ (z : Fin H), B z = true → t z = true then 1 else 0) * dg J (↑a) (num B) ≤ ((if ∀ (z : Fin H), B z = true → t z = true then 1 else 0) * dc J 1 (num B) + if B = ee then dg J (↑a) (num B) - dc J 1 (num B) else 0) + max (dg J (↑a) (num B) - dc J 1 (num B)) 0 -/ split_ifs <;> grind
  --> ⊢ (∑ B, let x := dg J (↑a) (num B) - dc J 1 (num B); (sb B t * dc J 1 (num B) + if B = ee then x else 0) + max x 0) ≤ ∑ B, sb B t * dc J 1 (num B)
  simp [sum_add_distrib]; /-> ⊢ ∑ x, sb x t * dc J 1 (num x) + (dg J (↑a) 0 - dc J 1 0) + ∑ x, max (dg J (↑a) (num x) - dc J 1 (num x)) 0 ≤ ∑ x, sb x t * dc J 1 (num x) -/ linarith only [h]
lemma gap_ok {t} (l : t < 8) (x : X × X → ℝ) (z : t % 4 = 0 → ∑ A, RR ee A.1 * RR ee A.2 * x A = 0) :
    ∑ s : X × X, ga J t (num s.1) * (kk s.1 s.2 * gb J (gq t) (num s.2)) * (∑ A, RR s.1 A.1 * RR s.2 A.2 * x A) ^ 2 ≤ gam J (2 - t / 4) * ∑ A, x A ^ 2 := by
  have ⟨n, f, g, _⟩ := F.1.2.2.2.2.2.1
  --> n : ∀ J < 2, ∀ t < 8, nm J t ≤ NM
  --> f : ∀ J < 2, ∀ i < NM, top J i < 65536 ∧ (∀ j < i, top J j ≠ top J i) ∧ ∀ t < 8, ∀ j < nm J t, nm J t ≤ i ∨ ∑ k ∈ range (nm J t), gk J i k * gz J t k j ≤ (gam J (2 - t / 4) - grest J t) * tw2 ↑(yd J t i j)
  --> g : ∀ J < 2, ∀ t < 8, grest J t ≤ gam J (2 - t / 4)
  --> right✝ : ∀ J < 2, ∀ a < chi J, ∀ s < 65536, a = 0 ∨ zm J s = 0 ∨ (∑ j ∈ range (nsb s), dgs J ((fsl J + a) * 131072 + pdep s j)) / wv 32 (fsl J + a) / D1 J a ≤ ↑(zm J s) / 1024
  replace f (i : Fin (nm J t)) := f J hJ i (i.2.trans_le (n J hJ t l))
  --> f : ∀ (i : Fin (nm J t)), top J ↑i < 65536 ∧ (∀ j < ↑i, top J j ≠ top J ↑i) ∧ ∀ t_1 < 8, ∀ j < nm J t_1, nm J t_1 ≤ ↑i ∨ ∑ k ∈ range (nm J t_1), gk J (↑i) k * gz J t_1 k j ≤ (gam J (2 - t_1 / 4) - grest J t_1) * tw2 ↑(yd J t_1 (↑i) j)
  obtain ⟨T, e⟩ : ∃ T : Fin (nm J t) → X, ∀ i : Fin _, top J i = num (T i) := ⟨fun i z => (top J i).testBit z, fun i => by rw [num, Nat.ofBits_testBit, H_eq, Nat.mod_eq_of_lt (f i).1]⟩
  --> T : Fin (nm J t) → X;  e : ∀ (i : Fin (nm J t)), top J ↑i = num (T i)
  have i : T.Injective := .of_lt_imp_ne fun i j a b => (f j).2.1 i a (by simp [e, b])
  let ρ (s A : X × X) := RR s.1 A.1 * RR s.2 A.2
  have d (s u) : ρ s ⬝ᵥ ρ u = kk s.1 u.1 * kk s.2 u.2 := by
    simp only [kk, ← RR_dot, dotProduct, sum_mul_sum, Fintype.sum_prod_type, ρ]; congr! 2; /-> x✝¹ : X;  a✝¹ : x✝¹ ∈ univ;  x✝ : X;  a✝ : x✝ ∈ univ  ⊢ RR s.1 x✝¹ * RR s.2 x✝ * (RR u.1 x✝¹ * RR u.2 x✝) = RR s.1 x✝¹ * RR u.1 x✝¹ * (RR s.2 x✝ * RR u.2 x✝) -/ ring
  have k (i j : Fin _) : gk J i j = kk (T i) (T j) := by
    rw [gk, ← H_eq, prod_range]; refine prod_congr rfl fun z _ => ?_; simp [e, bit_eq]; /-> z : Fin H;  x✝ : z ∈ univ  ⊢ (if (T i z).toNat = (T j z).toNat then 1 else xe) = if T i z = T j z then 1 else xe -/ cases T i z <;> cases T j z <;> simp
  let W (s : X × X) := ga J t (num s.1) * (kk s.1 s.2 * gb J (gq t) (num s.2))
  have p (s) : 0 ≤ W s := by simp only [W, ga]; /-> ⊢ 0 ≤ (gb J (t / 2 % 2) (num s.1) * if t < 4 then 1 else ze J (t % 2) (num s.1)) * (kk s.1 s.2 * gb J (gq t) (num s.2)) -/ split_ifs <;> simp [mul_nonneg, gb_pos hJ, kk_pos]
  have a := frame (ρ := fun s => ρ (.map T T s)) (fun s => if t % 4 = 0 ∧ T s.1 = ee ∧ T s.2 = ee then 0 else W (s.map T T)) (fun s => tw2 (yd J t s.1 s.2)) (sub_nonneg.2 (g J hJ t l))
    (fun s => ⟨by split_ifs <;> simp [p], tw2_pos _, by simp [d, mul_nonneg, kk_pos]⟩) (fun s => le_trans (by
      --> s : Fin (nm J t) × Fin (nm J t)
      --> ⊢ ∑ s_1, ρ (Prod.map T T s) ⬝ᵥ ρ (Prod.map T T s_1) * ((if t % 4 = 0 ∧ T s_1.1 = ee ∧ T s_1.2 = ee then 0 else W (Prod.map T T s_1)) * tw2 ↑(yd J t ↑s_1.1 ↑s_1.2)) ≤ ∑ k ∈ range (nm J t), gk J (↑s.1) k * gz J t k ↑s.2
      simp [d, Fintype.sum_prod_type, sum_range, gz, gy, gw, k, e, W, mul_sum, mul_assoc, num_zero, fun i : Fin (nm J t) => i.2.not_ge]) (((f s.1).2.2 t l _ s.2.2).resolve_left s.1.2.not_ge)) x
  --> a : ∑ t_1, (if t % 4 = 0 ∧ T t_1.1 = ee ∧ T t_1.2 = ee then 0 else W (Prod.map T T t_1)) * (ρ (Prod.map T T t_1) ⬝ᵥ x) ^ 2 ≤ (gam J (2 - t / 4) - grest J t) * ∑ u, x u ^ 2
  have b := sum_le_univ_sum_of_nonneg (s := univ.map ⟨_, i.prodMap i⟩) fun s => mul_nonneg (p s) (sub_nonneg.2 (sum_mul_sq_le_sq_mul_sq univ (ρ s) x))
  --> b : ∑ x_1 ∈ Finset.map { toFun := Prod.map T T, inj' := ⋯ } univ, W x_1 * ((∑ i, ρ x_1 i ^ 2) * ∑ i, x i ^ 2 - (∑ i, ρ x_1 i * x i) ^ 2) ≤ ∑ x_1, W x_1 * ((∑ i, ρ x_1 i ^ 2) * ∑ i, x i ^ 2 - (∑ i, ρ x_1 i * x i) ^ 2)
  have c (s) : ∑ A, ρ s A ^ 2 = 1 := by simpa [kk, dotProduct, sq] using d s s
  rw [show grest J t = ∑ s, W s - ∑ s, W (.map T T s) by rw [grest, sum_num]; /-> ⊢ ∑ A, ga J t (num A) * kt J (gq t) 16 (num A) - ∑ i ∈ range (nm J t), ∑ j ∈ range (nm J t), gw J t i j = ∑ s, W s - ∑ s, W (Prod.map T T s) -/ simp [kt_eq, sum_range, gw, k, e, W, Fintype.sum_prod_type, mul_sum],
    sum_congr rfl (g := fun s => W (.map T T s) * (∑ A, ρ (.map T T s) A * x A) ^ 2) fun s _ => by split_ifs with h; simp [ρ, h, z]; rfl] at a
  --> a : ∑ s, W (Prod.map T T s) * (∑ A, ρ (Prod.map T T s) A * x A) ^ 2 ≤ (gam J (2 - t / 4) - (∑ s, W s - ∑ s, W (Prod.map T T s))) * ∑ u, x u ^ 2
  simp only [sum_map, c, mul_sub, sum_sub_distrib, ← sum_mul, Function.Embedding.coeFn_mk] at b; /-> b : (∑ x, W (Prod.map T T x)) * (1 * ∑ i, x i ^ 2) - ∑ x_1, W (Prod.map T T x_1) * (∑ x_2, ρ (Prod.map T T x_1) x_2 * x x_2) ^ 2 ≤ (∑ i, W i) * (1 * ∑ i, x i ^ 2) - ∑ x_1, W x_1 * (∑ i, ρ x_1 i * x i) ^ 2 -/ linarith only [a, b]

end G
end
end

section -- A.Cert



noncomputable section
set_option maxHeartbeats 400000
namespace G
open Finset Numerics Matrix
open Ising (Cor qd wn rm)

variable [F : Fact Facts] {J : ℕ}
lemma ger_le (hJ : J < 2) (f g y) (h : 2 ≤ f ∧ 2 ≤ g) : ∑ a : Fin _, ger J a f g * y a ^ 2 ≤ ∑ a : Fin _, wv g (fsl J + a) / wv f (fsl J + a) * y a * ((cor J).C *ᵥ y) a := by
  have p (f) (h : 2 ≤ f) : ∃ u : Fin (chi J) → ℝ, ∀ a : Fin _, wv f (fsl J + a) = u a ∧ 0 < u a := ⟨_, fun a => ⟨wv_eq f _ h, tw2_pos _⟩⟩
  --> p : ∀ (f : ℕ), 2 ≤ f → ∃ u, ∀ (a : Fin (chi J)), wv f (fsl J + ↑a) = u a ∧ 0 < u a
  have ⟨u, x⟩ := p f h.1; have ⟨v, z⟩ := p g h.2
  --> u : Fin (chi J) → ℝ;  x : ∀ (a : Fin (chi J)), wv f (fsl J + ↑a) = u a ∧ 0 < u a;  v : Fin (chi J) → ℝ
  --> z : ∀ (a : Fin (chi J)), wv g (fsl J + ↑a) = v a ∧ 0 < v a
  let C := (cor J).C
  trans ∑ a, ∑ b, ((if a = b then 2 * v a / u a * C a a * y a ^ 2 else 0) - v a / u a ^ 2 * y a ^ 2 / 2 * (|C a b| * u b) - y b ^ 2 / u b / 2 * (|C b a| * v a))
  --> ⊢ ∑ a, ger J (↑a) f g * y a ^ 2 ≤ ∑ a, ∑ b, ((if a = b then 2 * v a / u a * C a a * y a ^ 2 else 0) - v a / u a ^ 2 * y a ^ 2 / 2 * (|C a b| * u b) - y b ^ 2 / u b / 2 * (|C b a| * v a))
  · simp only [sum_sub_distrib]; nth_rw 3 [sum_comm]; simp only [← mul_sum, sum_ite_eq]; simp only [← sum_sub_distrib]; gcongr 1 with a
    --> a : Fin (chi J);  a✝ : a ∈ univ
    --> ⊢ ger J (↑a) f g * y a ^ 2 ≤ (if a ∈ univ then 2 * v a / u a * C a a * y a ^ 2 else 0) - v a / u a ^ 2 * y a ^ 2 / 2 * ∑ i, |C a i| * u i - y a ^ 2 / u a / 2 * ∑ i, |C a i| * v i
    simp [ger, rsum_mat ((syK hJ 9).wid a.2), sum_range, x, z, C, cor, mx, cdg, (get_has (okE (st_ok hJ a.2)).2.2.2.1).mat]; /-> ⊢ (4 * v a * cf (Numerics.get ((9 + 4 * J) * 131072 + ↑a) ↑a - 1) - v a / u a * ∑ x, |mat (lK 9 J ↑a) ↑x| * u x - ∑ x, |mat (lK 9 J ↑a) ↑x| * v x) / (2 * u a) * y a ^ 2 ≤ 2 * v a / u a * cf (Numerics.get ((9 + 4 * J) * 131072 + ↑a) ↑a - 1) * y a ^ 2 - v a / u a ^ 2 * y a ^ 2 / 2 * ∑ x, |mat (lK 9 J ↑a) ↑x| * u x - y a ^ 2 / u a / 2 * ∑ x, |mat (lK 9 J ↑a) ↑x| * v x -/ exact le_of_eq (by ring)
  --> ⊢ ∑ a, ∑ b, ((if a = b then 2 * v a / u a * C a a * y a ^ 2 else 0) - v a / u a ^ 2 * y a ^ 2 / 2 * (|C a b| * u b) - y b ^ 2 / u b / 2 * (|C b a| * v a)) ≤ …
  simp only [mulVec, dotProduct, mul_sum, x, z]; gcongr 2 with a _ b
  --> a : Fin (chi J);  a✝¹ : a ∈ univ;  b : Fin (chi J);  a✝ : b ∈ univ
  --> ⊢ … - y b ^ 2 / u b / 2 * (|C b a| * v a) ≤ v a / u a * y a * ((cor J).C a b * y b)
  have := (x a).2; have := (x b).2; have := (z a).2
  --> this✝¹ : 0 < u a;  this✝ : 0 < u b;  this : 0 < v a
  rw [show C b a = C a b from (syK hJ 9).symm b.2 a.2]; unfold C; split_ifs with e
  --> e : a = b
  --> ⊢ 2 * v a / u a * (cor J).C a a * y a ^ 2 - v a / u a ^ 2 * y a ^ 2 / 2 * (|(cor J).C a b| * u b) - y b ^ 2 / u b / 2 * (|(cor J).C a b| * v a) ≤ …
  · subst e; field_simp; /-> this : 0 < u a  ⊢ y a ^ 2 * (2 ^ 2 * (cor J).C a a - |(cor J).C a a| - |(cor J).C a a|) ≤ 2 * (cor J).C a a * y a ^ 2 -/ nlinarith only [le_abs_self (C a a), sq_nonneg (y a)]
  --> e : ¬a = b
  --> ⊢ 0 - v a / u a ^ 2 * y a ^ 2 / 2 * (|(cor J).C a b| * u b) - y b ^ 2 / u b / 2 * (|(cor J).C a b| * v a) ≤ …
  rw [zero_sub]; field_simp; /-> ⊢ |(cor J).C a b| * (-(y a ^ 2 * u b ^ 2) - u a ^ 2 * y b ^ 2) ≤ u a * y a * 2 * u b * y b * (cor J).C a b -/ obtain ⟨e, p⟩ | ⟨e, p⟩ := abs_cases ((cor J).C a b) <;> rw [e] <;> nlinarith only [p, sq_nonneg (y a * u b + y b * u a), sq_nonneg (y a * u b - y b * u a)]
lemma cor_ok (hJ : J < 2) : (cor J).Ok ⟨0, (chi_bd hJ).1⟩ := by
  have k (a : Fin _) := okE (st_ok hJ a.2)
  have ⟨g, r, c, _, _, _, _, _, _, _, _, _, c2, c3⟩ := F.1.2.2.2.2.2.2.1 J hJ
  --> g : ∀ i < 3, 0 < gam J i ∧ gam J i ≤ 0.99;  r : rr2 J ≤ 1e-7;  c : 1 ≤ cdg J 0;  left✝⁸ : 1.01 ≤ kap J
  --> left✝⁷ : 0 ≤ par (22 + J);  left✝⁶ : 0 < par (18 + J)
  --> left✝⁵ : (par (18 + J) + 1e-4) ^ 2 * ∑ a ∈ range (chi J), rsum J ((9 + 4 * J) * 131072 + a) 1 ^ 2 ≤ (D1 J 0 * mat (fsl J * 131072) 0) ^ 2
  --> left✝⁴ : 0 < er2 J;  left✝³ : okq J 6 5e-2 1.24 = 1
  --> left✝² : okq J 7 (par (16 + J)) (par (20 + J)) = 1
  --> left✝¹ : Real.log (wb 6 ^ 2 * 1.24) * er2 J / (5e-2 - er2 J) ≤ 1e-6
  --> left✝ : 1.0001 / par (18 + J) ^ 2 * (kap J * Real.exp (1.005 * par (22 + J))) ≤ wb 7 ^ 2
  --> c2 : nb (4 * J) / par (6 + J) < par (6 + J);  c3 : 0 < nb (4 * J)
  have c0 := (F.1.2.2.2.2.1 J hJ).2.2.1.1; have x0 := xe_bd.1; have x1 := xi_bd.1
  --> c0 : 0 < par (6 + J);  x0 : 0 < xe;  x1 : 0 < ξ
  have s (p h) := SS_le hJ (p := p) h F.1.2.2.2.2.2.2.2.2.2.2.1
  --> s : ∀ p < 4, ∑ a, ∑ b, wgt J (2 * p) ↑a * wgt J (2 * p + 1) ↑b * SS J p a b ≤ nb (4 * J + p) ^ 2
  have w (t) : 0 ≤ (cor J).w t := by simp only [cor, pi]; /-> ⊢ 0 ≤ xe ^ eng J (num t) / kap J / (xe ^ pc (num t)) ^ 4 -/ positivity
  have n (a : Fin (chi J)) : 0 ≤ nn J a := by have ⟨_, _, _, _, _, _, _⟩ := k a; unfold nn; positivity
  have i (p) [Decidable p] (M : Mx J) (a b) : (if p then M else 0) a b = if p then M a b else 0 := by split_ifs <;> rfl
  have z {u : Fin _ → ℝ} (h : ∀ a, 0 ≤ u a ∧ u a ≤ wgt J 0 a) : wn u u (cor J).t0 ≤ nb (4 * J) ^ 2 := by
    refine le_trans ?_ (s 0 (by simp)); unfold wn; gcongr ∑ a, ∑ b, ?_ with a _ b
    --> a : Fin (chi J);  a✝¹ : a ∈ univ;  b : Fin (chi J);  a✝ : b ∈ univ
    --> ⊢ u a * u b * (cor J).t0 a b ^ 2 ≤ wgt J (2 * 0) ↑a * wgt J (2 * 0 + 1) ↑b * SS J 0 a b
    have := (h b).1; have := (h a).1.trans (h a).2; grw [(h a).2, (h b).2]; /-> this✝ : 0 ≤ u b;  this : 0 ≤ wgt J 0 ↑a  ⊢ wgt J 0 ↑a * wgt J 0 ↑b * (cor J).t0 a b ^ 2 ≤ wgt J (2 * 0) ↑a * wgt J (2 * 0 + 1) ↑b * SS J 0 a b -/ simp [SS, Ising.sn, tt, wgt, i]
  have d (t a) : (cor J).w t * (cor J).ds t a ≤ gb J (min a 1) (num t) := by grw [(ds_le hJ t a).2, gb, if_pos (by simp)]; simp only [cor, pi]; field_simp; rfl; /-> ⊢ 0 ≤ (cor J).w t -/ apply w
  refine ⟨fun _ => ((cor_tr hJ).2.2 _).1, (cor_tr hJ).1, by simp only [cor, RR, sb]; intros; positivity, w, (k · |>.2.2.2.2.1), (k · |>.2.2.2.2.2.1), c0, fun _ => Real.sqrt_nonneg _,
    fun y => ?_, fun y => ?_, c2, z fun a => ⟨n a, le_max_left ..⟩, le_trans ?_ (s 1 (by simp)), le_trans (by simp [SS, tt, Ising.sn, wgt, show (cor J).D = (D1 J ·.1) from rfl]) (s 2 (by simp)), le_trans ?_ (s 3 (by simp)), fun A => ?_, fun a b h => ?_,
    fun a b x h => ?_, fun a b x h => ?_, (g · · |>.2), r, c.trans (get_has (k ⟨0, _⟩).2.2.2.1).mat.ge, c3⟩
  --> y : Fin (chi J) → ℝ  ⊢ qd (cor J).D y ≤ y ⬝ᵥ (cor J).C *ᵥ y
  · simpa [qd, cor, D1, wv_eq 26, (tw2_pos _).ne', dotProduct] using ger_le hJ 26 26 y (by simp)
  --> y : Fin (chi J) → ℝ  ⊢ qd (cor J).E y ≤ y ⬝ᵥ ((cor J).C * (cor J).C) *ᵥ y
  · rw [← mulVec_mulVec, dotProduct_mulVec, ← mulVec_transpose, (cor_tr hJ).1]
    --> ⊢ qd (cor J).E y ≤ (cor J).C *ᵥ y ⬝ᵥ (cor J).C *ᵥ y
    refine le_of_add_le_add_right ((add_le_add_right (mul_le_mul_of_nonneg_left (neg_le_neg (ger_le hJ 28 30 y (by simp))) zero_le_two) _).trans ?_)
    --> ⊢ qd (cor J).E y + 2 * -∑ a, ger J (↑a) 28 30 * y a ^ 2 ≤ (cor J).C *ᵥ y ⬝ᵥ (cor J).C *ᵥ y + 2 * -∑ a, wv 30 (fsl J + ↑a) / wv 28 (fsl J + ↑a) * y a * ((cor J).C *ᵥ y) a
    simp only [qd, dotProduct, ← sum_neg_distrib, mul_sum, ← sum_add_distrib]; gcongr 1 with a
    --> a : Fin (chi J);  a✝ : a ∈ univ
    --> ⊢ (cor J).E a * y a ^ 2 + 2 * -(ger J (↑a) 28 30 * y a ^ 2) ≤ ((cor J).C *ᵥ y) a * ((cor J).C *ᵥ y) a + 2 * -(… * ((cor J).C *ᵥ y) a)
    rw [show (cor J).E a = _ from if_pos a.2]; /-> ⊢ (2 * ger J (↑a) 28 30 - (wv 30 (fsl J + ↑a) / wv 28 (fsl J + ↑a)) ^ 2) * y a ^ 2 + 2 * -(ger J (↑a) 28 30 * y a ^ 2) ≤ … -/ linarith only [sq_nonneg (wv 30 (fsl J + a) / wv 28 (fsl J + a) * y a - ((cor J).C *ᵥ y) a)]
  --> ⊢ ∑ A, wn (fun x => 1 / (cor J).D x) (cor J).n ((cor J).t1 A) ≤ ∑ a, ∑ b, wgt J (2 * 1) ↑a * wgt J (2 * 1 + 1) ↑b * SS J 1 a b
  iterate 2 (simp only [wn, SS, Ising.sn, Nat.reduceEqDiff, if_false, tt, mul_sum, sum_comm (α := Fin _) (γ := X)]; simp [i, wgt, show (cor J).D = (D1 J ·.1) ∧ (cor J).n = (nn J ·.1) from ⟨rfl, rfl⟩])
  --> A : X  ⊢ Ising.Dom ((cor J).G A) (diagonal fun a => (cor J).d A a * (cor J).D a)
  · convert Ising.dom_diag ((cor_tr hJ).2.2 A).1 (wv 32 <| fsl J + ·) (by simp [wv_eq 32, tw2_pos]) with a
    --> a : Fin (chi J)
    --> ⊢ (cor J).d A a * (cor J).D a = (∑ b, |(cor J).G A a b| * wv 32 (fsl J + ↑b)) / wv 32 (fsl J + ↑a)
    have := (k a).2.2.2.2.1; simp [cor, dg_eq hJ, abs_of_pos x1, mul_assoc, ← mul_sum]; /-> this : 0 < D1 J ↑a  ⊢ ξ ^ pc (num A) * ((∑ b, |mF J A a b| * wv 32 (fsl J + ↑b)) / wv 32 (fsl J + ↑a) / D1 J ↑a * D1 J ↑a) = (ξ ^ pc (num A) * ∑ i, |mF J A a i| * wv 32 (fsl J + ↑i)) / wv 32 (fsl J + ↑a) -/ field_simp
  --> a b : Fin (chi J);  h : ¬(a = ⟨0, ⋯⟩ ∧ b = ⟨0, ⋯⟩)
  --> ⊢ ∑ A, (cor J).d A a * (cor J).d A b ≤ (cor J).γ 0
  · have e (a : Fin _) : ∑ A, (cor J).d A a ^ 2 = sq0 J a := by
      rw [sq0, dir_sum hJ a.2 (fun s => xi2 ^ pc s * dg J a s ^ 2) (by simp +contextual [dg]), sum_num]; /-> ⊢ ∑ A, (cor J).d A a ^ 2 = ∑ A, xi2 ^ pc (num A) * dg J (↑a) (num A) ^ 2 -/ simp [cor, mul_pow, xi_bd.2, pow_right_comm]
    refine le_of_sq_le_sq ((sum_mul_sq_le_sq_mul_sq ..).trans ?_) (g 0 (by simp)).1.le
    --> ⊢ (∑ i, (cor J).d i a ^ 2) * ∑ i, (cor J).d i b ^ 2 ≤ (cor J).γ 0 ^ 2
    have this (a b : Fin (chi J)) (n : a.1 ≠ 0) (l : sq0 J b ≤ max (sq0 J a) (sq0 J 0)) : sq0 J a * sq0 J b ≤ gam J 0 ^ 2 :=
      (mul_le_mul_of_nonneg_left l (by rw [← e]; positivity)).trans ((k a).2.2.2.2.2.2.1.resolve_left n).1
    have u := this a b; have v := this b a; simp only [e, Fin.ext_iff] at h ⊢; change _ ≤ gam J 0 ^ 2; clear * - u v h; /-> u : ↑a ≠ 0 → sq0 J ↑b ≤ max (sq0 J ↑a) (sq0 J 0) → sq0 J ↑a * sq0 J ↑b ≤ gam J 0 ^ 2;  v : ↑b ≠ 0 → sq0 J ↑a ≤ max (sq0 J ↑b) (sq0 J 0) → sq0 J ↑b * sq0 J ↑a ≤ gam J 0 ^ 2;  h : ¬(↑a = 0 ∧ ↑b = 0)  ⊢ sq0 J ↑a * sq0 J ↑b ≤ gam J 0 ^ 2 -/ grind
  --> a b : Fin (chi J);  x : X → ℝ;  h : a = ⟨0, ⋯⟩ → b = ⟨0, ⋯⟩ → ∑ A, (cor J).R (cor J).e A * x A = 0
  --> ⊢ ∑ t, (cor J).w t * ((cor J).ds t a * (cor J).ds t b * (∑ A, (cor J).R t A * x A) ^ 2) ≤ (cor J).γ 1 * ∑ A, x A ^ 2
  · have := gap_ok hJ (t := 4 + 2 * min a.1 1 + min b.1 1) (by om) fun A => x A.1 * RR ee A.2
    --> this : ((4 + 2 * min (↑a) 1 + min (↑b) 1) % 4 = 0 → ∑ A, RR ee A.1 * RR ee A.2 * (x A.1 * RR ee A.2) = 0) → ∑ s, ga J (4 + 2 * min (↑a) 1 + min (↑b) 1) (num s.1) * (kk s.1 s.2 * gb J (gq (4 + 2 * min (↑a) 1 + min (↑b) 1)) (num s.2)) * (∑ A, RR s.1 A.1 * RR s.2 A.2 * (x A.1 * RR ee A.2)) ^ 2 ≤ gam J (2 - (4 + 2 * min (↑a) 1 + min (↑b) 1) / 4) * ∑ A, (x A.1 * RR ee A.2) ^ 2
    have e : ∑ A, RR ee A ^ 2 = 1 := by simpa [dotProduct, sq] using RR_dot ee ee
    generalize u : 4 + _ + _ = t at this
    --> t : ℕ;  u : 4 + 2 * min (↑a) 1 + min (↑b) 1 = t
    --> this : (t % 4 = 0 → …) → ∑ s, ga J t (num s.1) * (kk s.1 s.2 * gb J (gq t) (num s.2)) * … ≤ gam J (2 - t / 4) * ∑ A, (x A.1 * RR ee A.2) ^ 2
    replace u : ¬t < 4 ∧ t / 4 = 1 ∧ t / 2 % 2 = min a.1 1 ∧ t % 2 = min b.1 1 ∧ (t % 4 = 0 ↔ a.1 = 0 ∧ b.1 = 0) := by om
    simp [Fintype.sum_prod_type, gq, ga, u, gb.eq_1 J 2, num_zero, mul_mul_mul_comm (RR ..), ← sq, mul_pow, ← mul_sum, e] at this
    --> this : (↑a = 0 → ↑b = 0 → ∑ x_1, RR ee x_1 * x x_1 = 0) → ∑ x_1, gb J (min (↑a) 1) (num x_1) * ze J (min (↑b) 1) (num x_1) * kk x_1 ee * (∑ x_2, RR x_1 x_2 * x x_2) ^ 2 ≤ gam J 1 * ∑ x_1, x x_1 ^ 2
    refine (sum_le_sum fun t _ => ?_).trans (this fun x y => h (Fin.ext x) (Fin.ext y))
    --> u : ¬t✝ < 4 ∧ t✝ / 4 = 1 ∧ t✝ / 2 % 2 = min (↑a) 1 ∧ t✝ % 2 = min (↑b) 1 ∧ (t✝ % 4 = 0 ↔ ↑a = 0 ∧ ↑b = 0)
    --> t : X;  x✝ : t ∈ univ
    --> ⊢ … ≤ gb J (min (↑a) 1) (num t) * ze J (min (↑b) 1) (num t) * kk t ee * (∑ x_1, RR t x_1 * x x_1) ^ 2
    have := (ds_le hJ t b).1; have := (gb_pos hJ (min a 1) t).2
    --> this✝ : 0 ≤ (cor J).ds t b;  this : 0 ≤ gb J (min (↑a) 1) (num t)
    grw [← mul_assoc, ← mul_assoc, d, (ds_le hJ t b).2, show kk t ee = xe ^ pc (num t) by
      rw [pc_num, ← prod_pow_eq_pow_sum]; exact prod_congr rfl fun z _ => by cases t z <;> simp [ee]]; simp only [cor]; /-> ⊢ gb J (min (↑a) 1) (num t) * (xe ^ pc (num t) * ze J (min (↑b) 1) (num t)) * (∑ A, RR t A * x A) ^ 2 ≤ … * xe ^ pc (num t) * (∑ x_1, RR t x_1 * x x_1) ^ 2 -/ linarith only
  --> a b : Fin (chi J);  x : X × X → ℝ
  --> h : a = ⟨0, ⋯⟩ → b = ⟨0, ⋯⟩ → ∑ A, (cor J).R (cor J).e A.1 * (cor J).R (cor J).e A.2 * x A = 0
  --> ⊢ ∑ t, (cor J).w t.1 * (cor J).w t.2 * (cor J).R t.1 ⬝ᵥ (cor J).R t.2 * ((cor J).ds t.1 a * (cor J).ds t.2 b * (∑ A, (cor J).R t.1 A.1 * (cor J).R t.2 A.2 * x A) ^ 2) ≤ (cor J).γ 2 * ∑ A, x A ^ 2
  have := gap_ok hJ (t := 2 * min a.1 1 + min b.1 1) (by om) x fun _ => h (Fin.ext (by simp only; om)) (Fin.ext (by simp only; /-> x✝ : (2 * min (↑a) 1 + min (↑b) 1) % 4 = 0  ⊢ ↑b = 0 -/ om))
  --> this : ∑ s, ga J (2 * min (↑a) 1 + min (↑b) 1) (num s.1) * (kk s.1 s.2 * gb J (gq (2 * min (↑a) 1 + min (↑b) 1)) (num s.2)) * (∑ A, RR s.1 A.1 * RR s.2 A.2 * x A) ^ 2 ≤ gam J (2 - (2 * min (↑a) 1 + min (↑b) 1) / 4) * ∑ A, x A ^ 2
  generalize u : 2 * min a.1 1 + _ = t at this
  --> t : ℕ;  u : 2 * min (↑a) 1 + min (↑b) 1 = t
  --> this : ∑ s, ga J t (num s.1) * (kk s.1 s.2 * gb J (gq t) (num s.2)) * … ≤ gam J (2 - t / 4) * ∑ A, x A ^ 2
  replace u : t < 4 ∧ t / 4 = 0 ∧ t / 2 % 2 = min a.1 1 ∧ t % 2 = min b.1 1 := by om
  simp only [gq, ga, u, if_true] at this; refine (sum_le_sum fun t _ => ?_).trans this
  --> u : t✝ < 4 ∧ t✝ / 4 = 0 ∧ t✝ / 2 % 2 = min (↑a) 1 ∧ t✝ % 2 = min (↑b) 1
  --> this : ∑ x_1, gb J (min (↑a) 1) (num x_1.1) * 1 * (kk x_1.1 x_1.2 * gb J (min (↑b) 1) (num x_1.2)) * (∑ A, RR x_1.1 A.1 * RR x_1.2 A.2 * x A) ^ 2 ≤ gam J (2 - 0) * ∑ A, x A ^ 2
  --> t : X × X;  x✝ : t ∈ univ
  --> ⊢ … ≤ gb J (min (↑a) 1) (num t.1) * 1 * (kk t.1 t.2 * gb J (min (↑b) 1) (num t.2)) * (∑ A, RR t.1 A.1 * RR t.2 A.2 * x A) ^ 2
  have := (gb_pos hJ (min b 1) t.2).2; have := kk_pos t.1 t.2; have := w t.1; have := (ds_le hJ t.1 a).1
  --> this✝² : 0 ≤ gb J (min (↑b) 1) (num t.2);  this✝¹ : 0 ≤ kk t.1 t.2;  this✝ : 0 ≤ (cor J).w t.1
  --> this : 0 ≤ (cor J).ds t.1 a
  grw [← d, ← d, show (cor J).R t.1 ⬝ᵥ (cor J).R t.2 = kk .. from RR_dot ..]; simp only [show (cor J).R = RR from rfl]; /-> ⊢ (cor J).w t.1 * (cor J).w t.2 * kk t.1 t.2 * ((cor J).ds t.1 a * (cor J).ds t.2 b * (∑ x_1, RR t.1 x_1.1 * RR t.2 x_1.2 * x x_1) ^ 2) ≤ (cor J).w t.1 * (cor J).ds t.1 a * 1 * (kk t.1 t.2 * ((cor J).w t.2 * (cor J).ds t.2 b)) * (∑ x_1, RR t.1 x_1.1 * RR t.2 x_1.2 * x x_1) ^ 2 -/ linarith only

lemma ring_ok (j : Bool) (e : j.toNat = J) (p : |par (2 + J)| = 1) : par (2 + J) * Real.log (rm H j H).κ ≤ ringb J := by
  have hJ : J < 2 := e ▸ j.toNat_lt
  have ⟨g, _, _, k, z, a, b, e0, q1, q2, e1, r, _⟩ := F.1.2.2.2.2.2.2.1 J hJ
  --> g : ∀ i < 3, 0 < gam J i ∧ gam J i ≤ 0.99;  left✝¹ : rr2 J ≤ 1e-7;  left✝ : 1 ≤ cdg J 0
  --> k : 1.01 ≤ kap J;  z : 0 ≤ par (22 + J);  a : 0 < par (18 + J)
  --> b : (par (18 + J) + 1e-4) ^ 2 * ∑ a ∈ range (chi J), rsum J ((9 + 4 * J) * 131072 + a) 1 ^ 2 ≤ (D1 J 0 * mat (fsl J * 131072) 0) ^ 2
  --> e0 : 0 < er2 J;  q1 : okq J 6 5e-2 1.24 = 1;  q2 : okq J 7 (par (16 + J)) (par (20 + J)) = 1
  --> e1 : Real.log (wb 6 ^ 2 * 1.24) * er2 J / (5e-2 - er2 J) ≤ 1e-6
  --> r : 1.0001 / par (18 + J) ^ 2 * (kap J * Real.exp (1.005 * par (22 + J))) ≤ wb 7 ^ 2
  --> right✝ : nb (4 * J) / par (6 + J) < par (6 + J) ∧ 0 < nb (4 * J)
  have k0 : 0 < kap J := by linarith
  obtain ⟨x, x0, t, h⟩ := (cor_ok hJ).trial (rm H j H) (RR_fac j) (fun _ z h => absurd h (by simpa using z.2.ne)) rfl (fun A => by
    --> A : X  ⊢ Real.exp (-(rm H j H).V A) = kap J * (cor J).w A
    simp only [cor, pi]; field_simp; simp only [xe, ← Real.exp_nat_mul, ← Real.exp_sub, ← e]; congr 1; linarith only [V_eq j A]) k0 (g · · |>.1.le) a (by
    --> ⊢ (par (18 + J) + 1e-4) ^ 2 * ∑ a, ∑ b, ((cor J).C * (cor J).C) a b ^ 2 ≤ ((cor J).D ⟨0, ⋯⟩ * (cor J).g (cor J).e ⟨0, ⋯⟩ ⟨0, ⋯⟩) ^ 2
    have this (A) : sb A ee = if A = ee then 1 else 0 := by simp [sb_eq, funext_iff, ee]
    refine le_trans ?_ (b.trans (by rw [show (cor J).e = ee from rfl, cor_g]; /-> ⊢ (D1 J 0 * mat (fsl J * 131072) 0) ^ 2 ≤ ((cor J).D ⟨0, ⋯⟩ * (xe ^ pc (num ee) • mf J ee) ⟨0, ⋯⟩ ⟨0, ⋯⟩) ^ 2 -/ simp [mf, this, mF, mx, cor, pc, lF]))
    --> ⊢ … ≤ (par (18 + J) + 1e-4) ^ 2 * ∑ a ∈ range (chi J), rsum J ((9 + 4 * J) * 131072 + a) 1 ^ 2
    rw [sum_range]; gcongr with a; simp only [← sq_abs ((_ * _ : Mx J) _ _)]; simp only [Matrix.mul_apply]
    --> a : Fin (chi J);  a✝ : a ∈ univ
    --> ⊢ ∑ x, |∑ j, (cor J).C a j * (cor J).C j x| ^ 2 ≤ rsum J ((9 + 4 * J) * 131072 + ↑a) 1 ^ 2
    grw [sum_sq_le_sq_sum_of_nonneg (by simp), sum_le_sum fun b _ =>  abs_sum_le_sum_abs (fun k => (cor J).C a k * (cor J).C k b) _, sum_comm, rsum_mat ((syK hJ 9).wid a.2), sum_range]; gcongr with b
    --> b : Fin (chi J);  a✝ : b ∈ univ
    --> ⊢ ∑ x, |(cor J).C a b * (cor J).C b x| ≤ |mat (lK 9 J ↑a) ↑b| * wv 1 (fsl J + ↑b)
    simp [wv, sj_fsl hJ b.2, ((syK hJ 9).wid b.2).sum fun x _ => |x|, cor, mx, ← mul_sum]; /-> ⊢ |mat (lK 9 J ↑a) ↑b| * ∑ i, |mat (lK 9 J ↑b) ↑i| ≤ |mat (lK 9 J ↑a) ↑b| * ∑ t ∈ range (chi J), |mat (lK 9 J ↑b) t| -/ rw [sum_range])
  --> x : ℝ;  x0 : 0.999 ≤ x
  --> t : (rm H j H).Trial (par (18 + J) ^ 2) (kap J * x) (1.005 * ((cor J).r 0 ^ 2 / (1 - (cor J).γ 0) + (cor J).r 1 ^ 2 + (cor J).rr ^ 2 / (1 - (cor J).γ 2)))
  --> h : ∀ (ζ : ℝ), 0 ≤ ζ → (∑ t, (cor J).w t * ((cor J).g t ^ 4).trace + ((cor J).C ^ 4).trace - 2 * ∑ A, (((cor J).C * (cor J).G A) ^ 2).trace ≤ ζ → Real.log x ≤ 1.005 * ζ) ∧ (-(∑ t, (cor J).w t * ((cor J).g t ^ 4).trace + ((cor J).C ^ 4).trace - 2 * ∑ A, (((cor J).C * (cor J).G A) ^ 2).trace) ≤ ζ → -Real.log x ≤ 1.005 * (ζ + ((cor J).r 0 ^ 2 / (1 - (cor J).γ 0) + (cor J).r 1 ^ 2) + (cor J).r 0 ^ 2))
  have ⟨u, v⟩ := Ising.ring_bound F.1 t (by nlinarith only [k, x0]) e0 (okE q1) (okE q2) e1
  --> u : Real.log (kap J * x) ≤ Real.log (rm H j H).κ
  --> v : 1.0001 / par (18 + J) ^ 2 * (kap J * x) ≤ wb 7 ^ 2 → Real.log (rm H j H).κ ≤ Real.log (kap J * x) + Real.log (1.0001 / par (18 + J) ^ 2 * par (20 + J)) * (1.005 * ((cor J).r 0 ^ 2 / (1 - (cor J).γ 0) + (cor J).r 1 ^ 2 + (cor J).rr ^ 2 / (1 - (cor J).γ 2))) / (par (16 + J) - 1.005 * ((cor J).r 0 ^ 2 / (1 - (cor J).γ 0) + (cor J).r 1 ^ 2 + (cor J).rr ^ 2 / (1 - (cor J).γ 2)))
  rw [Real.log_mul k0.ne' (by linarith)] at u v
  --> u : Real.log (kap J) + Real.log x ≤ Real.log (rm H j H).κ
  --> v : … → Real.log (rm H j H).κ ≤ Real.log (kap J) + Real.log x + …
  have s := eps_ok hJ p F.1.2.2.2.2.2.2.2.2.2.2.1
  --> s : have c := cor J; par (2 + J) * (∑ t, c.w t * (c.g t ^ 4).trace + (c.C ^ 4).trace - 2 * ∑ A, ((c.C * c.G A) ^ 2).trace) ≤ par (22 + J)
  change _ → _ ≤ _ + _ * er2 J / (_ - er2 J) at v
  --> v : … → Real.log (rm H j H).κ ≤ Real.log (kap J) + Real.log x + … * er2 J / (par (16 + J) - er2 J)
  obtain p | p := eq_or_eq_neg_of_abs_eq p <;> simp only [ringb, p, one_mul, neg_one_mul, if_true] at s ⊢
  --> p : par (2 + J) = 1
  --> s : ∑ t, (cor J).w t * ((cor J).g t ^ 4).trace + ((cor J).C ^ 4).trace - 2 * ∑ A, (((cor J).C * (cor J).G A) ^ 2).trace ≤ par (22 + J)
  --> ⊢ Real.log (rm H j H).κ ≤ Real.log (kap J) + 1.005 * par (22 + J) + Real.log (1.0001 / par (18 + J) ^ 2 * par (20 + J)) * er2 J / (par (16 + J) - er2 J)
  · have l := (h _ z).1 s
    --> l : Real.log x ≤ 1.005 * par (22 + J)
    linarith only [l, v (by grw [← r, ← l, Real.exp_log (by linarith only [x0])])]
  --> p : par (2 + J) = -1
  --> s : -(∑ t, (cor J).w t * ((cor J).g t ^ 4).trace + ((cor J).C ^ 4).trace - 2 * ∑ A, (((cor J).C * (cor J).G A) ^ 2).trace) ≤ par (22 + J)
  --> ⊢ -Real.log (rm H j H).κ ≤ -Real.log (kap J) + 1.005 * par (22 + J) + if -1 = 1 then Real.log (1.0001 / par (18 + J) ^ 2 * par (20 + J)) * er2 J / (par (16 + J) - er2 J) else 1.005 * (er0 J + nb (4 * J) ^ 2)
  have : _ ≤ _ * (_ + er0 J + nb (4 * J) ^ 2) := (h _ z).2 s
  --> this : -Real.log x ≤ 1.005 * (par (22 + J) + er0 J + nb (4 * J) ^ 2)
  rw [if_neg (by norm_num)]; /-> ⊢ -Real.log (rm H j H).κ ≤ -Real.log (kap J) + 1.005 * par (22 + J) + 1.005 * (er0 J + nb (4 * J) ^ 2) -/ linarith only [u, this]
theorem bound : par 2 * value ≤ claim 0 + claim 1 := by
  have ⟨p, q, h⟩ := F.1.2.2.2.2.2.2.2.2.1
  --> p : |par 2| = 1;  q : par 3 = -par 2
  --> h : 1.2 * par 2 + ringb 0 + ringb 1 + 4 * (Real.exp (-62) + (62 + 7.2) * delta) ≤ claim 0 + claim 1
  have := Ising.rings (l := 62) (Ising.walk_rare F.1) (by simp) (by simp [H_eq]) ⟨le_rfl, (add_zero _).ge⟩ ⟨le_rfl, (add_zero _).ge⟩
  --> this : |value - (6 / 5 - (Real.log (rm H true H).κ - Real.log (rm H false H).κ + (0 - 0) / 2))| ≤ (0 + 0) / 2 + 4 * (Real.exp (-62) + (62 + 7.2) * delta)
  grw [← one_mul |_|, ← p, ← abs_mul, ← le_abs_self] at this
  --> this : par 2 * (value - …) ≤ …
  have a := ring_ok (J := 1) true rfl (by simp [p, q]); rw [q] at a
  --> a : -par 2 * Real.log (rm H true H).κ ≤ ringb 1
  linarith only [this, h, a, ring_ok (J := 0) false rfl p]

end G
end
end

section -- A.Main

theorem main : Facts → Lower (1.18121494022563584319892383121045) := fun h => by
  --> ⊢ Lower 1.18121494022563584319892383121045
  have := G.job_eq; have := G.tree_eq; have := G.zten_eq; have := G.nrm_eq -- nanoda is slow unless these are exported first
  --> this✝² : Numerics.job = fun d j => (G.job_i d j).jb.out
  --> this✝¹ : Numerics.tree = fun J s0 s1 => (G.tree_i J s0 s1).k.out 0
  --> this✝ : Numerics.zten = fun J => (G.zten_i J).out
  --> this : Numerics.nrm = fun p l => (G.nrm_i p l).out / 2
  have a := @G.bound ⟨h⟩
  --> a : Numerics.par 2 * value ≤ Numerics.claim 0 + Numerics.claim 1
  have ⟨b, c⟩ := h.2.2.2.2.2.2.2.2.2.1
  --> b : Numerics.par 2 = -1
  --> c : Numerics.claim 0 + Numerics.claim 1 ≤ -1.18121494022563584319892383121045
  rw [b] at a; simp only [_root_.Lower, Upper]; /-> a : -1 * value ≤ Numerics.claim 0 + Numerics.claim 1  ⊢ 1.18121494022563584319892383121045 ≤ value -/ linarith only [a, c]

end
```

## Numerical facts for the upper bound

The proof assumes some finite numerical facts, as the proposition `Facts`, with their definitions in the namespace `Numerics`. They were checked in ball arithmetic by a generated program, which isn't shown.

Some assertions are random. `Passes d` says that those hold for a draw `d` of independent uniform numbers, whose law is `Chance.law`. Of them, `Facts` says only that they hold with probability above 10⁻⁹.

## Proof for the upper bound

What is the same as in the lower bound's proof, or nearly so, is left out.

```lean
-- Left out here: 2391 repetitive declarations (M, tr, sy, …, bound).
section

theorem main : Facts → Upper (1.18121494022563584319892891906931) := fun h => by
  --> ⊢ Upper 1.18121494022563584319892891906931
  have := G.job_eq; have := G.tree_eq; have := G.zten_eq; have := G.nrm_eq -- nanoda is slow unless these are exported first
  --> this✝² : Numerics.job = fun d j => (G.job_i d j).jb.out
  --> this✝¹ : Numerics.tree = fun J s0 s1 => (G.tree_i J s0 s1).k.out 0
  --> this✝ : Numerics.zten = fun J => (G.zten_i J).out
  --> this : Numerics.nrm = fun p l => (G.nrm_i p l).out / 2
  have a := @G.bound ⟨h⟩
  --> a : Numerics.par 2 * value ≤ Numerics.claim 0 + Numerics.claim 1
  have ⟨b, c⟩ := h.2.2.2.2.2.2.2.2.2.1
  --> b : Numerics.par 2 = 1;  c : Numerics.claim 0 + Numerics.claim 1 ≤ 1.18121494022563584319892891906931
  rw [b] at a; simp only [_root_.Lower, Upper]; /-> a : 1 * value ≤ Numerics.claim 0 + Numerics.claim 1  ⊢ value ≤ 1.18121494022563584319892891906931 -/ linarith only [a, c]

end
```
